# SiO¹⁸⁺: fourth level: bounds proved in Lean

## Problem

I want rigorous lower and upper bounds on the fourth lowest energy level, in hartree, of SiO¹⁸⁺ with its nuclei 1.5 bohr apart, among states with the symmetry ³Σ⁺ (total spin 1, orbital angular momentum 0 about the axis, even under reflection in a plane that contains the axis). Each multiplet counts as one level. The Hamiltonian is the nonrelativistic Coulomb one, with fixed point nuclei, and the energy includes their repulsion. The Lean file below gives their positions in bohr.

## Result

The exact value is between -176.42583562 and -176.42503570. The bounds differ by 0.00045% of the size of the lower one.

## The claim in Lean 4

```lean
import Mathlib

open MeasureTheory

abbrev Space := EuclideanSpace ℝ (Fin 3)

/-- `N` quantum particles: their masses, their potential energy, and a condition on their wave function. -/
structure Particles (N : ℕ) where
  mass : Fin N → ℝ
  potential : (Fin N → Space) → ℝ
  Allowed : ((Fin N → Space) → ℝ) → Prop

def Particles.IsState {N : ℕ} (S : Particles N) (ψ : (Fin N → Space) → ℝ) : Prop :=
  ContDiff ℝ (⊤ : ℕ∞) ψ ∧ HasCompactSupport ψ ∧ S.Allowed ψ ∧ ∫ x, ψ x ^ 2 = 1

noncomputable def kinetic {N : ℕ} (mass : Fin N → ℝ) (ψ : (Fin N → Space) → ℝ)
    (x : Fin N → Space) : ℝ :=
  ∑ i, ∑ k, fderiv ℝ ψ x (Pi.single i (EuclideanSpace.single k 1)) ^ 2 / (2 * mass i)

noncomputable def Particles.energy {N : ℕ} (S : Particles N) (ψ : (Fin N → Space) → ℝ) : ℝ :=
  ∫ x, (kinetic S.mass ψ x + S.potential x * ψ x ^ 2)

noncomputable def Particles.groundEnergy {N : ℕ} (S : Particles N) : ℝ :=
  sInf (S.energy '' {ψ | S.IsState ψ})

/-- The Pauli principle for electrons, of which the first `up` have spin up and the rest spin down. -/
def Pauli {N : ℕ} (up : ℕ) (ψ : (Fin N → Space) → ℝ) : Prop :=
  ∀ i j : Fin N, i ≠ j → (i.val < up ↔ j.val < up) → ∀ x, ψ (x ∘ Equiv.swap i j) = -ψ x

/-- The Coulomb energy of electrons at `x`, among nuclei given as (charge, position). -/
noncomputable def coulomb {N : ℕ} (nuclei : List (ℝ × Space)) (x : Fin N → Space) : ℝ :=
  ∑ i, ((∑ j ∈ Finset.Iio i, 1 / ‖x i - x j‖) - (nuclei.map fun n => n.1 / ‖x i - n.2‖).sum)

/-- The Coulomb repulsion of the nuclei, with each pair counted once. -/
noncomputable def nuclearRepulsion : List (ℝ × Space) → ℝ
  | [] => 0
  | n :: rest => (rest.map fun m => n.1 * m.1 / ‖n.2 - m.2‖).sum + nuclearRepulsion rest

/-- `N` electrons, `up` of them with spin up, among fixed nuclei. -/
noncomputable def molecule (N up : ℕ) (nuclei : List (ℝ × Space)) : Particles N where
  mass _ := 1
  potential x := coulomb nuclei x + nuclearRepulsion nuclei
  Allowed := Pauli up

/-- The same particles, with a further condition on their wave function. -/
def Particles.restrict {N : ℕ} (S : Particles N) (P : ((Fin N → Space) → ℝ) → Prop) : Particles N :=
  { S with Allowed := fun ψ => S.Allowed ψ ∧ P ψ }

/-- The same particles, with `V` added to their potential energy. -/
def Particles.perturb {N : ℕ} (S : Particles N) (V : (Fin N → Space) → ℝ) : Particles N :=
  { S with potential := fun x => S.potential x + V x }

/-- The energy levels, by the min-max principle. They are counted from 0, with multiplicity. -/
noncomputable def Particles.level {N : ℕ} (S : Particles N) (k : ℕ) : ℝ :=
  sInf {E | ∃ ψ : Fin (k + 1) → (Fin N → Space) → ℝ, ∀ c : Fin (k + 1) → ℝ, ∑ a, c a ^ 2 = 1 →
    S.IsState (∑ a, c a • ψ a) ∧ S.energy (∑ a, c a • ψ a) ≤ E}

noncomputable def mean {N : ℕ} (f ψ : (Fin N → Space) → ℝ) : ℝ :=
  ∫ x, f x * ψ x ^ 2

/-- The value of `A` in the ground state, or its least value if there are several: the lower limit of
`A ψ` as the energy of `ψ` tends to the lowest. -/
noncomputable def Particles.groundValue {N : ℕ} (S : Particles N) (A : ((Fin N → Space) → ℝ) → ℝ) : ℝ :=
  sSup {a | ∃ ε > 0, ∀ ψ, S.IsState ψ → S.energy ψ ≤ S.groundEnergy + ε → a ≤ A ψ}

/-- Fock's condition that the spin can't be raised. With `Pauli up`, it makes the total spin exactly `up - N / 2`. -/
def PureSpin {N : ℕ} (up : ℕ) (ψ : (Fin N → Space) → ℝ) : Prop :=
  ∀ j : Fin N, up ≤ j.val → ∀ x, ψ x = ∑ i : Fin N with i.val < up, ψ (x ∘ Equiv.swap i j)

/-- Applying `g` to all the positions at once multiplies `ψ` by `s`. -/
def HasSign {N : ℕ} (g : Space → Space) (s : ℝ) (ψ : (Fin N → Space) → ℝ) : Prop :=
  ∀ x, ψ (g ∘ x) = s * ψ x

noncomputable def rotateAboutZ (θ : ℝ) (r : Space) : Space :=
  !₂[Real.cos θ * r 0 - Real.sin θ * r 1, Real.sin θ * r 0 + Real.cos θ * r 1, r 2]

/-- `ψ` combines only the total orbital angular momenta `m` and `-m` about the z axis. -/
def HasAxialMomentum {N : ℕ} (m : ℕ) (ψ : (Fin N → Space) → ℝ) : Prop :=
  ∀ θ x, ψ (rotateAboutZ θ ∘ x) + ψ (rotateAboutZ (-θ) ∘ x) = 2 * Real.cos (m * θ) * ψ x

noncomputable def nuclei : List (ℝ × Space) :=
  [(14, !₂[0, 0, -0.545]), (8, !₂[0, 0, 0.955])]

noncomputable def states : Particles 4 :=
  (molecule 4 3 nuclei).restrict fun ψ =>
    PureSpin 3 ψ ∧
    HasAxialMomentum 0 ψ ∧
    HasSign (fun r => !₂[r 0, -r 1, r 2]) 1 ψ

noncomputable def quantity : ℝ :=
  states.level 3

def Claim (bound : ℝ) : Prop :=
  bound ≤ quantity
```

## Numerical facts

These assertions were checked in ball arithmetic. The proof assumes them, as the proposition `Facts` about exact real numbers, with their definitions in the namespace `Numerics`. A body of `...` stands for an array in the certificate.

```python
bits = 128
def rc(h:Nat,f:Nat,m:Nat,n:Nat,c:Nat)->Real: ...
def nd(f:Nat,i:Nat)->Real: ...
def eg(h:Nat,m:Nat,k:Nat,n:Nat)->Real: ...
def yc(h:Nat,m:Nat,k:Nat,n:Nat)->Real: ...
def raw(k:Nat,i:Nat,j:Nat)->Real: ...
def tc(t:Nat)->Real: ...
def size()->Nat: ...
def mk(k:Nat)->Nat: ...
def to(t:Nat,s:Nat)->Nat: ...
def th(N:Nat,j:Nat)->Real:
    return (2*real(j)+1)/(2*real(N))*pi
def cx(N:Nat,j:Nat)->Real:
    return cos(th(N,j))
def sx(N:Nat,j:Nat)->Real:
    return (cx(N,j)+1)/2
def cw(N:Nat,j:Nat)->Real:
    return sum((real(1) if k==0 else 2)/N*cos(k*th(N,j))*(2/(1-real(k)**2) if k%2==0 else 0) for k in range(N))
def ra(s:Real,e:Real)->Real:
    return 3/4*(2/s-1+e)
def rb(s:Real,e:Real)->Real:
    return 3/4*(2/s-1-e)
def zz(s:Real,e:Real)->Real:
    return 3/4*(2/s-1)*e
def rh(s:Real,e:Real)->Real:
    return 3/2*(sqrt(1-s)*sqrt(1-e**2))/s
def jac(s:Real,e:Real)->Real:
    return ra(s,e)*rb(s,e)/s**2
@table(3,310)
def gs(g:Nat,i:Nat)->Real:
    return nd(0,i) if g==0 else sx(53,i) if g==1 else sx(310,i)
@table(3,310)
def ge(g:Nat,i:Nat)->Real:
    return nd(1,i) if g==0 else cx(53,i) if g==1 else cx(172,i)
@table(4,310)
def w1(g:Nat,i:Nat)->Real:
    return cw(53 if g==0 else 53 if g==1 else 310 if g==2 else 172,i)
@table(53,53)
def qw(i:Nat,j:Nat)->Real:
    return 3/2*pi*w1(0,i)*w1(1,j)*jac(gs(1,i),ge(1,j))
@table(310,172)
def bw(i:Nat,j:Nat)->Real:
    return 3/2*pi*w1(2,i)*w1(3,j)*jac(gs(2,i),ge(2,j))
@table(3,11,124,4)
def rr(f:Nat,m:Nat,n:Nat,c:Nat)->Real:
    return rc(0,f,m,n,c)+rc(1,f,m,n,c)
@table(3,8,310,19,3)
def po(g:Nat,m:Nat,i:Nat,n:Nat,d:Nat)->Real:
    return (rr(0,m,0,3) if d==0 else 0) if n==0 else (rr(0,m,n-1,0)*gs(g,i)+rr(0,m,n-1,1))*po(g,m,i,n-1,d)+d*rr(0,m,n-1,0)*po(g,m,i,n-1,d-1)-rr(0,m,n-1,2)*po(g,m,i,n-2,d)
@table(3,11,172,52,3)
def pe0(g:Nat,m:Nat,i:Nat,n:Nat,d:Nat)->Real:
    return (rr(1,m,0,3) if d==0 else 0) if n==0 else (rr(1,m,n-1,0)*ge(g,i)+rr(1,m,n-1,1))*pe0(g,m,i,n-1,d)+d*rr(1,m,n-1,0)*pe0(g,m,i,n-1,d-1)-rr(1,m,n-1,2)*pe0(g,m,i,n-2,d)
@table(11,310,124,3)
def pr(m:Nat,i:Nat,n:Nat,d:Nat)->Real:
    return (rr(2,m,0,3) if d==0 else 0) if n==0 else (rr(2,m,n-1,0)*gs(2,i)+rr(2,m,n-1,1))*pr(m,i,n-1,d)+d*rr(2,m,n-1,0)*pr(m,i,n-1,d-1)-rr(2,m,n-1,2)*pr(m,i,n-2,d)
@table(3,11,172,52,3)
def pe(g:Nat,m:Nat,i:Nat,n:Nat,d:Nat)->Real:
    return sum((yc(0,m,n,k)+yc(1,m,n,k))*pe0(g,m,i,k,d) for k in range(n+1))
@table(3,11,310)
def fs(g:Nat,m:Nat,i:Nat)->Real:
    return sqrt(1-gs(g,i))**m
@table(3,11,310)
def fe(g:Nat,m:Nat,i:Nat)->Real:
    return sqrt(1-ge(g,i)**2)**m
def Le(g:Nat,m:Nat,j:Nat,n:Nat)->Real:
    return (1-ge(g,j)**2)*pe(g,m,j,n,2)-2*(real(m)+1)*ge(g,j)*pe(g,m,j,n,1)-m*(real(m)+1)*pe(g,m,j,n,0)
def Ls(m:Nat,k:Nat,s:Real,u0:Real,u1:Real,u2:Real)->Real:
    return (1-s)*(s**k*(u2+2*real(k)*u1/s+k*(real(k)-1)*u0/s**2))-(real(m)+1)*(s**k*(u1+k*u0/s))
assert all(i==j or nd(0,i)!=nd(0,j) for i in range(43) for j in range(43))
assert all(i==j or nd(1,i)!=nd(1,j) for i in range(52) for j in range(52))
assert all(0<nd(0,i) and nd(0,i)<1 for i in range(43))
assert all(-1<nd(1,i) and nd(1,i)<1 for i in range(52))
def lag(N:Nat,f:Nat,i:Nat,x:Real)->Real:
    return prod(real(1) if j==i else (x-nd(f,j))/(nd(f,i)-nd(f,j)) for j in range(N))
@table(43,310)
def l0(i:Nat,x:Nat)->Real:
    return lag(43,0,i,gs(2,x))
@table(52,172)
def l1(i:Nat,x:Nat)->Real:
    return lag(52,1,i,ge(2,x))
@table(11,43,310)
def ls(m:Nat,i:Nat,x:Nat)->Real:
    return fs(2,m,x)*((gs(2,x)**9*l0(i,x))/(fs(0,m,i)*gs(0,i)**9))
@table(11,52,172)
def le(m:Nat,j:Nat,x:Nat)->Real:
    return fe(2,m,x)*(l1(j,x)/fe(0,m,j))
@table(11,172,52)
def yb(m:Nat,x:Nat,l:Nat)->Real:
    return fe(2,m,x)*pe(2,m,x,l,0)
@table(11,52,52)
def xi(m:Nat,l:Nat,j:Nat)->Real:
    return sum(w1(3,x)*(le(m,j,x)*yb(m,x,l)) for x in range(172))
@table(11,52,52)
def xf(m:Nat,l:Nat,j:Nat)->Real:
    return sum(xi(m,l,k)*((real(1) if j==k else 0)+(real(1) if l%2==0 else -1)*(real(1) if j==51-k else 0)) for k in range(26))
@table(11,310,124,3)
def ps(m:Nat,x:Nat,k:Nat,d:Nat)->Real:
    return sum((eg(0,m,k,n)+eg(1,m,k,n))*pr(m,x,n,d) for n in range(124))
@table(11,310,124)
def p0(m:Nat,x:Nat,k:Nat)->Real:
    return fs(2,m,x)*ps(m,x,k,0)
@table(11,310,124)
def p2(m:Nat,x:Nat,k:Nat)->Real:
    return fs(2,m,x)*Ls(m,2,gs(2,x),ps(m,x,k,0),ps(m,x,k,1),ps(m,x,k,2))
@table(11,52,43)
def al(m:Nat,l:Nat,i:Nat)->Real:
    return sum(w1(2,x)*ls(m,i,x) for x in range(310))/2 if m+l==0 else 0
@table(11,44,124)
def pc(m:Nat,i:Nat,k:Nat)->Real:
    return sum(w1(2,x)*gs(2,x)**2*p0(m,x,k)*(ls(m,i,x) if i<43 else 1) for x in range(310))/2
def mu(m:Nat,l:Nat)->Real:
    return real((m+l)*(m+l+1))
@table(11,52,43,124)
def cf(m:Nat,l:Nat,i:Nat,k:Nat)->Real:
    return (pc(m,i,k)-al(m,l,i)*pc(m,43,k))/(eg(0,m,k,124)+eg(1,m,k,124)+mu(m,l))
@table(11,52,310,43)
def pp(m:Nat,l:Nat,x:Nat,i:Nat)->Real:
    return sum(cf(m,l,i,k)*p0(m,x,k) for k in range(124))
@table(11,52,310,43)
def ub(m:Nat,l:Nat,x:Nat,i:Nat)->Real:
    return 4*pi*(gs(2,x)**2*pp(m,l,x,i)+al(m,l,i)*(fs(2,m,x)*gs(2,x)))
@table(11,52)
def sy(m:Nat,l:Nat)->Real:
    return sqrt(2*sum((yb(m,x,l))**2 for x in range(172)))
@table(11,52)
def sr(m:Nat,l:Nat)->Real:
    return sqrt(2*sum((fe(2,m,x)*Le(2,m,x,l)+mu(m,l)*yb(m,x,l))**2 for x in range(172)))
@table(11,43)
def sl(m:Nat,i:Nat)->Real:
    return sqrt(2*sum((ls(m,i,x))**2 for x in range(310)))
@table(11,52)
def se(m:Nat,j:Nat)->Real:
    return sqrt(2*sum((le(m,j,x))**2 for x in range(172)))
@table(11,52)
def sd(m:Nat,j:Nat)->Real:
    return sqrt(2*sum((le(m,j,x)-sum(xf(m,l,j)*yb(m,x,l) for l in range(52)))**2 for x in range(172)))
@table(11,52,43)
def es(m:Nat,l:Nat,i:Nat)->Real:
    return sqrt(2*sum((ls(m,i,x)+sum(cf(m,l,i,k)*p2(m,x,k) for k in range(124))-al(m,l,i)*fs(2,m,x)-mu(m,l)*pp(m,l,x,i))**2 for x in range(310)))*sy(m,l)+sqrt(2*sum((pp(m,l,x,i))**2 for x in range(310)))*sr(m,l)
@table(43,52)
def lj(i:Nat,j:Nat)->Real:
    return jac(gs(0,i),ge(0,j))
@table(11,43,310)
def lw(m:Nat,i:Nat,x:Nat)->Real:
    return 3/2*pi*w1(2,x)*ls(m,i,x)
@table(11,52,43,43)
def gk(m:Nat,l:Nat,i:Nat,j:Nat)->Real:
    return sum(lw(m,i,x)*ub(m,l,x,j) for x in range(310))
@table(11,52,43)
def ga(m:Nat,l:Nat,i:Nat)->Real:
    return sum(abs(gk(m,l,j,i))/(1+sl(m,j)) for j in range(43))
@table(11,43,52)
def ek(m:Nat,i:Nat,j:Nat)->Real:
    return 4*pi*(sl(m,i)*sd(m,j)+sum(abs(xf(m,l,j))*es(m,l,i) for l in range(52)))+sum(abs(xf(m,l,j))*ga(m,l,i) for l in range(52))/10**19
@table(11,43,52)
def nk(m:Nat,i:Nat,j:Nat)->Real:
    return sum((1+sl(m,i))*abs(xi(m,l,j)-xf(m,l,j)) for l in range(52))*10**19
@table(2,43,43)
def lg(m:Nat,i:Nat,k:Nat)->Real:
    return (real(1) if k==i else 2)*sum(ls(m,i,x)*ls(m,k,x) for x in range(310))
def rM(m:Nat,t:Nat)->Nat:
    return m+1 if t==3 else (1 if m==0 else m-1) if t==4 else m
def fL(t:Nat,s:Real,e:Real)->Real:
    return zz(s,e)**2+rh(s,e)**2 if t==0 else zz(s,e) if t==2 else rh(s,e) if t==3 or t==4 else 1
def fR(t:Nat,s:Real,e:Real)->Real:
    return zz(s,e)**2+rh(s,e)**2 if t==1 else -2*zz(s,e) if t==2 else -rh(s,e) if t==3 or t==4 else 1
@table(1,6,43,52)
def mL(g:Nat,t:Nat,i:Nat,j:Nat)->Real:
    return fL(t,gs(g,i),ge(g,j))
@table(3,6,310,172)
def mR(g:Nat,t:Nat,i:Nat,j:Nat)->Real:
    return fR(t,gs(g,i),ge(g,j))
def oc(o:Nat,c:Nat)->Real: ...
def hc(t:Nat)->Real: ...
def nkin()->Nat: ...
def nop()->Nat: ...
def fr(j:Nat,c:Nat)->Nat: ...
def he(t:Nat,c:Nat)->Nat: ...
def hx(t:Nat,q:Nat)->Nat: ...
def hn(t:Nat,c:Nat)->Nat: ...
def mm(k:Nat)->Nat:
    return 0 if k<4 else min(mk(k),7)
@table(3,8,310,19)
def b0(g:Nat,m:Nat,i:Nat,n:Nat)->Real:
    return fs(g,m,i)*(gs(g,i)**8*po(g,m,i,n,0))
@table(2,8,53,19)
def b2(g:Nat,m:Nat,i:Nat,n:Nat)->Real:
    return fs(g,m,i)*(gs(g,i)**2*Ls(m,8,gs(g,i),po(g,m,i,n,0),po(g,m,i,n,1),po(g,m,i,n,2)))
@table(3,8,172,24)
def c0(g:Nat,m:Nat,j:Nat,n:Nat)->Real:
    return fe(g,m,j)*pe(g,m,j,n,0)
@table(2,8,53,24)
def c2(g:Nat,m:Nat,j:Nat,n:Nat)->Real:
    return fe(g,m,j)*Le(g,m,j,n)
@table(4,53,53)
def rv(k:Nat,i:Nat,j:Nat)->Real:
    return sum(b0(1,0,i,p)*sum(raw(k,p,q)*c0(1,0,j,q) for q in range(24-0)) for p in range((36-0)//2+1))
@table(4,4)
def rg(k:Nat,l:Nat)->Real:
    return sum(qw(qi,qj)*(rv(k,qi,qj)*rv(l,qi,qj)) for qi in range(53) for qj in range(53))
g10=rg(0,1)/rg(0,0)
g20=rg(0,2)/rg(0,0)
d1=rg(1,1)-g10*rg(0,1)
g21=(rg(1,2)-g10*rg(0,2))/d1
d2=rg(2,2)-g20*rg(0,2)-g21*g21*d1
assert 0<rg(0,0) and 0<d1 and 0<d2 and 0<rg(3,3)
@table(size(),19,24)
def co(k:Nat,p:Nat,q:Nat)->Real:
    return 1/sqrt(rg(0,0))*raw(0,p,q) if k==0 else 1/sqrt(d1)*(raw(1,p,q)-g10*raw(0,p,q)) if k==1 else 1/sqrt(d2)*(raw(2,p,q)-g20*raw(0,p,q)-g21*(raw(1,p,q)-g10*raw(0,p,q))) if k==2 else 1/sqrt(rg(3,3))*raw(3,p,q) if k==3 else raw(k,p,q)
def h0(g:Nat,k:Nat,j:Nat,p:Nat)->Real:
    return sum(co(k,p,q)*c0(g,mm(k),j,q) for q in range(24-mm(k)))
@table(size(),2,53,19)
def t0(k:Nat,g:Nat,j:Nat,p:Nat)->Real:
    return h0(g,k,j,p)
@table(nkin(),2,53,19)
def t2(k:Nat,g:Nat,j:Nat,p:Nat)->Real:
    return sum(co(k,p,q)*c2(g,mm(k),j,q) for q in range(24-mm(k)))
@table(2,nop(),53,53)
def ow(g:Nat,o:Nat,i:Nat,j:Nat)->Real:
    return oc(o,1)/ra(gs(g,i),ge(g,j))+oc(o,2)/rb(gs(g,i),ge(g,j))+oc(o,3)+oc(o,4)*ra(gs(g,i),ge(g,j))+oc(o,5)*rb(gs(g,i),ge(g,j))
@table(2,53,53)
def jj(g:Nat,i:Nat,j:Nat)->Real:
    return ra(gs(g,i),ge(g,j))*rb(gs(g,i),ge(g,j))
@table(size(),43,52)
def v0(k:Nat,i:Nat,j:Nat)->Real:
    return sum(b0(0,mm(k),i,p)*t0(k,0,j,p) for p in range((36-mm(k))//2+1))
@table(nkin(),43,52)
def k0(k:Nat,i:Nat,j:Nat)->Real:
    return -(1/2)*(sum(b2(0,mm(k),i,p)*t0(k,0,j,p)+b0(0,mm(k),i,p)*t2(k,0,j,p) for p in range((36-mm(k))//2+1))/jj(0,i,j))
def f0(o:Nat,k:Nat,i:Nat,j:Nat)->Real:
    return ow(0,o,i,j)*v0(k,i,j) if oc(o,0)==0 else oc(o,0)*k0(k,i,j)+ow(0,o,i,j)*v0(k,i,j)
@table(size(),53,53)
def v1(k:Nat,i:Nat,j:Nat)->Real:
    return sum(b0(1,mm(k),i,p)*t0(k,1,j,p) for p in range((36-mm(k))//2+1))
@table(nkin(),53,53)
def k1(k:Nat,i:Nat,j:Nat)->Real:
    return -(1/2)*(sum(b2(1,mm(k),i,p)*t0(k,1,j,p)+b0(1,mm(k),i,p)*t2(k,1,j,p) for p in range((36-mm(k))//2+1))/jj(1,i,j))
def f1(o:Nat,k:Nat,i:Nat,j:Nat)->Real:
    return ow(1,o,i,j)*v1(k,i,j) if oc(o,0)==0 else oc(o,0)*k1(k,i,j)+ow(1,o,i,j)*v1(k,i,j)
@table(2,53,53)
def wj(w:Nat,i:Nat,j:Nat)->Real:
    return 1 if w==0 else 2/3*jj(1,i,j)
def ip(o:Nat,k:Nat,l:Nat)->Real:
    return sum(qw(qi,qj)*(v1(k,qi,qj)*f1(o,l,qi,qj)) for qi in range(53) for qj in range(53))
def ov(k:Nat,l:Nat)->Real:
    return sum(qw(qi,qj)*(v1(k,qi,qj)*v1(l,qi,qj)) for qi in range(53) for qj in range(53))
def tm(t:Nat)->Nat:
    return mm(to(t,0))
def ta(t:Nat,s:Nat)->Nat:
    return to(t,s) if mm(to(t,s))==tm(t) else to(t,0)
def nu(m:Nat)->Real:
    return 1 if m==0 else 1/2
def cp2(t:Nat,s:Nat,u:Nat,r:Nat)->Real:
    return tc(t)*tc(u)*nu(tm(t))*ov(ta(t,1-s),ta(u,1-r))
def sf(o:Nat,p:Nat,n:Nat,s:Nat,q:Nat,l:Nat,r:Nat)->Real:
    return sum(cp2(p+t,s,q+u,r)*ip(o,ta(p+t,s),ta(q+u,r)) if tm(p+t)==tm(q+u) else 0 for t in range(n) for u in range(l))
def n3(w:Nat,s:Nat,oa:Nat,pa:Nat,na:Nat,ob:Nat,pb:Nat,nb:Nat,od:Nat,pd:Nat,nc:Nat)->Real:
    def ix(t:Nat)->Nat:
        return pa+t if t<na else pb+(t-na) if t<na+nb else pd+(t-(na+nb))
    @table(na+nb+nc,53,53)
    def F(t:Nat,i:Nat,j:Nat)->Real:
        return f1(oa if t<na else ob if t<na+nb else od,ta(ix(t),s),i,j)
    @table(na+nb+nc,53,53)
    def G(t:Nat,i:Nat,j:Nat)->Real:
        return qw(i,j)*wj(w,i,j)*F(t,i,j)
    return sum((real(1) if u==t else 2)*(cp2(ix(t),s,ix(u),s)*sum(G(t,i,j)*F(u,i,j) for i in range(53) for j in range(53)) if tm(ix(t))==tm(ix(u)) else 0) for t in range(na+nb+nc) for u in range(t+1))
def kcV(cM:Nat,ct:Nat,o:Nat,r:Nat,s:Nat,t:Nat,u:Nat)->Real:
    @table(43,52)
    def tf1(ci:Nat,cj:Nat)->Real:
        return (mL(0,ct,ci,cj)*(v0(ta(t,s),ci,cj)*f0(o,ta(u,s),ci,cj)))*lj(ci,cj)
    @table(2,43,26)
    def tf2(cp:Nat,ci:Nat,cj:Nat)->Real:
        return tf1(ci,cj)+tf1(ci,51-cj) if cp==0 else tf1(ci,cj)-tf1(ci,51-cj)
    @table(52,43)
    def tf(cl:Nat,ci:Nat)->Real:
        return sum(xi(cM,cl,cj)*tf2(cl%2,ci,cj) for cj in range(26))
    @table(43,52)
    def tg1(ci:Nat,cj:Nat)->Real:
        return (mR(0,ct,ci,cj)*(v0(ta(t,1-s),ci,cj)*f0(r,ta(u,1-s),ci,cj)))*lj(ci,cj)
    @table(2,43,26)
    def tg2(cp:Nat,ci:Nat,cj:Nat)->Real:
        return tg1(ci,cj)+tg1(ci,51-cj) if cp==0 else tg1(ci,cj)-tg1(ci,51-cj)
    @table(52,43)
    def tg(cl:Nat,ci:Nat)->Real:
        return sum(xi(cM,cl,cj)*tg2(cl%2,ci,cj) for cj in range(26))
    return sum(tg(cl,ci)*sum(gk(cM,cl,ci,cj)*tf(cl,cj) for cj in range(43)) for cl in range(52) for ci in range(43))
def kcN(cM:Nat,ct:Nat,o:Nat,r:Nat,s:Nat,t:Nat,u:Nat)->Real:
    @table(52,43)
    def tg(cj:Nat,ci:Nat)->Real:
        return (mR(0,ct,ci,cj)*(v0(ta(t,1-s),ci,cj)*f0(r,ta(u,1-s),ci,cj)))*lj(ci,cj)
    return sum(sqrt(2*sum(tg(cj,ci)*sum(lg(cM%2,ci,ck)*tg(cj,ck) for ck in range(ci+1)) for ci in range(43)))*se(cM%2,cj) for cj in range(52))*(6*pi)+sum(nk(cM,ci,cj)*abs(tg(cj,ci)) for ci in range(43) for cj in range(52))
def kcC(cm:Nat,cM:Nat,ct:Nat,o:Nat,r:Nat,s:Nat,t:Nat,u:Nat)->Real:
    return kcV(cM,ct,o,r,s,t,u) if cm==0 else sum(ek(cM,ci,cj)*abs((mL(0,ct,ci,cj)*(v0(ta(t,s),ci,cj)*f0(o,ta(u,s),ci,cj)))*lj(ci,cj)) for ci in range(43) for cj in range(52))*kcN(cM,ct,o,r,s,t,u)
def kc(cm:Nat,cr:Nat,cM:Nat,o:Nat,r:Nat,s:Nat,t:Nat,u:Nat)->Real:
    return kcC(cm,cM,5,o,r,s,t,u) if cr==0 else sum(kcC(cm,rM(cM,ct),ct,o,r,s,t,u) for ct in range(5))
def sg(md:Nat,c:Real)->Real:
    return c if md==0 else abs(c)
def kt(md:Nat,rk:Nat,o:Nat,r:Nat,s:Nat,t:Nat,u:Nat)->Real:
    return sg(md,tc(t)*tc(u))*(kc(md,rk,tm(t)+tm(u),o,r,s,t,u) if tm(t)*tm(u)==0 else (kc(md,rk,tm(t)+tm(u),o,r,s,t,u)+kc(md,rk,(tm(t)-tm(u))+(tm(u)-tm(t)),o,r,s,t,u))/2)
def kf(md:Nat,rk:Nat,o:Nat,r:Nat,s:Nat,p:Nat,n:Nat,q:Nat,l:Nat)->Real:
    return sum(kt(md,rk,o,r,s,p+t,q+u) for u in range(l) for t in range(n))
def ks(md:Nat,rk:Nat,p:Nat,n:Nat)->Real:
    return sum((real(1) if u==t else 2)*kt(md,rk,0,0,0,p+t,p+u) for t in range(n) for u in range(t+1))
def q2(o:Nat,r:Nat,s:Nat,t:Nat,u:Nat)->Real:
    return tc(t)*tc(u)*sum(sum(qw(qi,qj)*(fL(c,gs(1,qi),ge(1,qj))*(v1(ta(t,s),qi,qj)*f1(o,ta(u,s),qi,qj))) for qi in range(53) for qj in range(53))*sum(qw(qi,qj)*(fR(c,gs(1,qi),ge(1,qj))*(v1(ta(t,1-s),qi,qj)*f1(r,ta(u,1-s),qi,qj))) for qi in range(53) for qj in range(53)) for c in range(3))
def r2f(o:Nat,r:Nat,s:Nat,p:Nat,n:Nat)->Real:
    return sum(q2(o,r,s,p+t,p+u) for t in range(n) for u in range(n))
def s2f(o:Nat,r:Nat,s:Nat,p:Nat,n:Nat,q:Nat,l:Nat)->Real:
    return sum(tc(p+t)*tc(q+u)*nu(tm(p+t))*(ip(o,ta(p+t,s),ta(q+u,s))*ip(r,ta(p+t,1-s),ta(q+u,1-s))) if tm(p+t)==tm(q+u) else 0 for t in range(n) for u in range(l))
def erV(cM:Nat,ct:Nat,a:Nat,b:Nat,c:Nat,d:Nat)->Real:
    @table(43,52)
    def tf1(ci:Nat,cj:Nat)->Real:
        return (mL(0,ct,ci,cj)*(v0(a,ci,cj)*v0(b,ci,cj)))*lj(ci,cj)
    @table(2,43,26)
    def tf2(cp:Nat,ci:Nat,cj:Nat)->Real:
        return tf1(ci,cj)+tf1(ci,51-cj) if cp==0 else tf1(ci,cj)-tf1(ci,51-cj)
    @table(52,43)
    def tf(cl:Nat,ci:Nat)->Real:
        return sum(xi(cM,cl,cj)*tf2(cl%2,ci,cj) for cj in range(26))
    @table(43,52)
    def tg1(ci:Nat,cj:Nat)->Real:
        return (mR(0,ct,ci,cj)*(v0(c,ci,cj)*v0(d,ci,cj)))*lj(ci,cj)
    @table(2,43,26)
    def tg2(cp:Nat,ci:Nat,cj:Nat)->Real:
        return tg1(ci,cj)+tg1(ci,51-cj) if cp==0 else tg1(ci,cj)-tg1(ci,51-cj)
    @table(52,43)
    def tg(cl:Nat,ci:Nat)->Real:
        return sum(xi(cM,cl,cj)*tg2(cl%2,ci,cj) for cj in range(26))
    return sum(tg(cl,ci)*sum(gk(cM,cl,ci,cj)*tf(cl,cj) for cj in range(43)) for cl in range(52) for ci in range(43))
def erN(cM:Nat,ct:Nat,a:Nat,b:Nat,c:Nat,d:Nat)->Real:
    @table(52,43)
    def tg(cj:Nat,ci:Nat)->Real:
        return (mR(0,ct,ci,cj)*(v0(c,ci,cj)*v0(d,ci,cj)))*lj(ci,cj)
    return sum(sqrt(2*sum(tg(cj,ci)*sum(lg(cM%2,ci,ck)*tg(cj,ck) for ck in range(ci+1)) for ci in range(43)))*se(cM%2,cj) for cj in range(52))*(6*pi)+sum(nk(cM,ci,cj)*abs(tg(cj,ci)) for ci in range(43) for cj in range(52))
def erC(cm:Nat,cM:Nat,ct:Nat,a:Nat,b:Nat,c:Nat,d:Nat)->Real:
    return erV(cM,ct,a,b,c,d) if cm==0 else sum(ek(cM,ci,cj)*abs((mL(0,ct,ci,cj)*(v0(a,ci,cj)*v0(b,ci,cj)))*lj(ci,cj)) for ci in range(43) for cj in range(52))*erN(cM,ct,a,b,c,d)
def er(cm:Nat,cr:Nat,cM:Nat,a:Nat,b:Nat,c:Nat,d:Nat)->Real:
    return erC(cm,cM,5,a,b,c,d) if cr==0 else sum(erC(cm,rM(cM,ct),ct,a,b,c,d) for ct in range(5))
def jf(md:Nat,rk:Nat,p:Nat,n:Nat,s:Nat,q:Nat,l:Nat,r:Nat,a:Nat,b:Nat)->Real:
    @table(n,l)
    def C(t:Nat,u:Nat)->Real:
        return cp2(p+t,s,q+u,r) if tm(p+t)==tm(q+u) else 0
    @table(n,43,52)
    def F(t:Nat,i:Nat,j:Nat)->Real:
        return sum(C(t,u)*v0(ta(q+u,r),i,j) if tm(p+t)==tm(q+u) else 0 for u in range(l))
    @table(43,52)
    def G(i:Nat,j:Nat)->Real:
        return sum(v0(ta(p+t,s),i,j)*F(t,i,j) for t in range(n))
    def XV(cM:Nat,ct:Nat)->Real:
        @table(43,52)
        def tf1(ci:Nat,cj:Nat)->Real:
            return (mL(0,ct,ci,cj)*(v0(a,ci,cj)*v0(b,ci,cj)))*lj(ci,cj)
        @table(2,43,26)
        def tf2(cp:Nat,ci:Nat,cj:Nat)->Real:
            return tf1(ci,cj)+tf1(ci,51-cj) if cp==0 else tf1(ci,cj)-tf1(ci,51-cj)
        @table(52,43)
        def tf(cl:Nat,ci:Nat)->Real:
            return sum(xi(cM,cl,cj)*tf2(cl%2,ci,cj) for cj in range(26))
        @table(43,52)
        def tg1(ci:Nat,cj:Nat)->Real:
            return (mR(0,ct,ci,cj)*(G(ci,cj)))*lj(ci,cj)
        @table(2,43,26)
        def tg2(cp:Nat,ci:Nat,cj:Nat)->Real:
            return tg1(ci,cj)+tg1(ci,51-cj) if cp==0 else tg1(ci,cj)-tg1(ci,51-cj)
        @table(52,43)
        def tg(cl:Nat,ci:Nat)->Real:
            return sum(xi(cM,cl,cj)*tg2(cl%2,ci,cj) for cj in range(26))
        return sum(tg(cl,ci)*sum(gk(cM,cl,ci,cj)*tf(cl,cj) for cj in range(43)) for cl in range(52) for ci in range(43))
    def XN(cM:Nat,ct:Nat)->Real:
        @table(52,43)
        def tg(cj:Nat,ci:Nat)->Real:
            return (mR(0,ct,ci,cj)*(G(ci,cj)))*lj(ci,cj)
        return sum(sqrt(2*sum(tg(cj,ci)*sum(lg(cM%2,ci,ck)*tg(cj,ck) for ck in range(ci+1)) for ci in range(43)))*se(cM%2,cj) for cj in range(52))*(6*pi)+sum(nk(cM,ci,cj)*abs(tg(cj,ci)) for ci in range(43) for cj in range(52))
    def XC(cm:Nat,cM:Nat,ct:Nat)->Real:
        return XV(cM,ct) if cm==0 else sum(ek(cM,ci,cj)*abs((mL(0,ct,ci,cj)*(v0(a,ci,cj)*v0(b,ci,cj)))*lj(ci,cj)) for ci in range(43) for cj in range(52))*XN(cM,ct)
    def X(cm:Nat,cr:Nat,cM:Nat)->Real:
        return XC(cm,cM,5) if cr==0 else sum(XC(cm,rM(cM,ct),ct) for ct in range(5))
    return X(md,rk,0)
def kx(md:Nat,p:Nat,n:Nat,s:Nat,q:Nat,l:Nat,r:Nat,a:Nat,b:Nat)->Real:
    @table(n,l)
    def C(t:Nat,u:Nat)->Real:
        return cp2(p+t,s,q+u,r) if tm(p+t)==tm(q+u) else 0
    @table(n,43,52)
    def F(t:Nat,i:Nat,j:Nat)->Real:
        return sum(C(t,u)*v0(ta(q+u,r),i,j) if tm(p+t)==tm(q+u) else 0 for u in range(l))
    def XV(cM:Nat,ct:Nat,t:Nat)->Real:
        @table(43,52)
        def tf1(ci:Nat,cj:Nat)->Real:
            return (mL(0,ct,ci,cj)*(v0(ta(p+t,s),ci,cj)*v0(a,ci,cj)))*lj(ci,cj)
        @table(2,43,26)
        def tf2(cp:Nat,ci:Nat,cj:Nat)->Real:
            return tf1(ci,cj)+tf1(ci,51-cj) if cp==0 else tf1(ci,cj)-tf1(ci,51-cj)
        @table(52,43)
        def tf(cl:Nat,ci:Nat)->Real:
            return sum(xi(cM,cl,cj)*tf2(cl%2,ci,cj) for cj in range(26))
        @table(43,52)
        def tg1(ci:Nat,cj:Nat)->Real:
            return (mR(0,ct,ci,cj)*(F(t,ci,cj)*v0(b,ci,cj)))*lj(ci,cj)
        @table(2,43,26)
        def tg2(cp:Nat,ci:Nat,cj:Nat)->Real:
            return tg1(ci,cj)+tg1(ci,51-cj) if cp==0 else tg1(ci,cj)-tg1(ci,51-cj)
        @table(52,43)
        def tg(cl:Nat,ci:Nat)->Real:
            return sum(xi(cM,cl,cj)*tg2(cl%2,ci,cj) for cj in range(26))
        return sum(tg(cl,ci)*sum(gk(cM,cl,ci,cj)*tf(cl,cj) for cj in range(43)) for cl in range(52) for ci in range(43))
    def XN(cM:Nat,ct:Nat,t:Nat)->Real:
        @table(52,43)
        def tg(cj:Nat,ci:Nat)->Real:
            return (mR(0,ct,ci,cj)*(F(t,ci,cj)*v0(b,ci,cj)))*lj(ci,cj)
        return sum(sqrt(2*sum(tg(cj,ci)*sum(lg(cM%2,ci,ck)*tg(cj,ck) for ck in range(ci+1)) for ci in range(43)))*se(cM%2,cj) for cj in range(52))*(6*pi)+sum(nk(cM,ci,cj)*abs(tg(cj,ci)) for ci in range(43) for cj in range(52))
    def XC(cm:Nat,cM:Nat,ct:Nat,t:Nat)->Real:
        return XV(cM,ct,t) if cm==0 else sum(ek(cM,ci,cj)*abs((mL(0,ct,ci,cj)*(v0(ta(p+t,s),ci,cj)*v0(a,ci,cj)))*lj(ci,cj)) for ci in range(43) for cj in range(52))*XN(cM,ct,t)
    def X(cm:Nat,cr:Nat,cM:Nat,t:Nat)->Real:
        return XC(cm,cM,5,t) if cr==0 else sum(XC(cm,rM(cM,ct),ct,t) for ct in range(5))
    return sum(X(md,0,tm(p+t),t) for t in range(n))
def pn(rk:Nat,s:Nat,p:Nat,n:Nat,q:Nat,l:Nat,k:Nat,f:Nat,c:Real)->Real:
    def ty(y:Nat)->Nat:
        return 5 if rk==0 else y
    ny=1 if rk==0 else 5
    @table(n,ny,43,52)
    def tf1(t:Nat,y:Nat,ci:Nat,cj:Nat)->Real:
        return (mL(0,ty(y),ci,cj)*(v0(ta(p+t,1-s),ci,cj)*v0(k,ci,cj)))*lj(ci,cj)
    @table(n,ny,2,43,26)
    def tf2(t:Nat,y:Nat,cp:Nat,ci:Nat,cj:Nat)->Real:
        return tf1(t,y,ci,cj)+tf1(t,y,ci,51-cj) if cp==0 else tf1(t,y,ci,cj)-tf1(t,y,ci,51-cj)
    @table(n,ny,52,43)
    def tf(t:Nat,y:Nat,cl:Nat,ci:Nat)->Real:
        return sum(xi(rM(tm(p+t),ty(y)),cl,cj)*tf2(t,y,cl%2,ci,cj) for cj in range(26))
    @table(n,ny,310,52)
    def pu(t:Nat,y:Nat,ci:Nat,cl:Nat)->Real:
        return sum(ub(rM(tm(p+t),ty(y)),cl,ci,cj)*tf(t,y,cl,cj) for cj in range(43))
    @table(n,172,19)
    def Ah(t:Nat,bj:Nat,bp:Nat)->Real:
        return h0(2,ta(p+t,s),bj,bp)
    @table(n,310,172)
    def A(t:Nat,bi:Nat,bj:Nat)->Real:
        return sum(b0(2,mm(ta(p+t,s)),bi,bp)*Ah(t,bj,bp) for bp in range((36-mm(ta(p+t,s)))//2+1))
    @table(l)
    def O(t:Nat)->Real:
        return tc(q+t)*ov(ta(q+t,1-s),k) if tm(q+t)==0 else 0
    @table(19,24)
    def Z(a:Nat,b:Nat)->Real:
        return sum(O(t)*co(ta(q+t,s),a,b) for t in range(l))-c*co(f,a,b)
    @table(172,19)
    def Zh(j:Nat,a:Nat)->Real:
        return sum(Z(a,b)*c0(2,0,j,b) for b in range(24-0))
    return sqrt(sum(bw(qi,qj)*((sum(b0(2,0,qi,a)*Zh(qj,a) for a in range((36-0)//2+1))+sum(tc(p+t)*(mR(2,ty(y),qi,qj)*A(t,qi,qj))*sum(pu(t,y,qi,cl)*yb(rM(tm(p+t),ty(y)),qj,cl) for cl in range(52)) for t in range(n) for y in range(ny)))**2) for qi in range(310) for qj in range(172)))+sum(abs(tc(p+t))*sum(ek(rM(tm(p+t),ty(y)),ci,cj)*abs((mL(0,ty(y),ci,cj)*(v0(ta(p+t,1-s),ci,cj)*v0(k,ci,cj)))*lj(ci,cj)) for ci in range(43) for cj in range(52))*sqrt(sum(bw(qi,qj)*((mR(2,ty(y),qi,qj)*A(t,qi,qj))**2) for qi in range(310) for qj in range(172))) for t in range(n) for y in range(ny))
def jfit(s:Nat,p:Nat,q:Nat,n:Nat,a:Nat,b:Nat,c:Real)->Real:
    @table(43,52)
    def tf1(ci:Nat,cj:Nat)->Real:
        return (v0(a,ci,cj)*v0(a,ci,cj)+v0(b,ci,cj)*v0(b,ci,cj))*lj(ci,cj)
    @table(2,43,26)
    def tf2(cp:Nat,ci:Nat,cj:Nat)->Real:
        return tf1(ci,cj)+tf1(ci,51-cj) if cp==0 else tf1(ci,cj)-tf1(ci,51-cj)
    @table(52,43)
    def tf(cl:Nat,ci:Nat)->Real:
        return sum(xi(0,cl,cj)*tf2(cl%2,ci,cj) for cj in range(26))
    @table(310,52)
    def pu(ci:Nat,cl:Nat)->Real:
        return sum(ub(0,cl,ci,cj)*tf(cl,cj) for cj in range(43))
    @table(310,172)
    def U(qi:Nat,qj:Nat)->Real:
        return sum(pu(qi,cl)*yb(0,qj,cl) for cl in range(52))-c
    E=sum(ek(0,ci,cj)*abs((v0(a,ci,cj)*v0(a,ci,cj)+v0(b,ci,cj)*v0(b,ci,cj))*lj(ci,cj)) for ci in range(43) for cj in range(52))
    def X(k:Nat,f:Nat)->Real:
        @table(172,19)
        def Ah(bj:Nat,bp:Nat)->Real:
            return h0(2,k,bj,bp)
        @table(310,172)
        def A(bi:Nat,bj:Nat)->Real:
            return sum(b0(2,mm(k),bi,bp)*Ah(bj,bp) for bp in range((36-mm(k))//2+1))
        @table(172,19)
        def Bh(bj:Nat,bp:Nat)->Real:
            return h0(2,f,bj,bp)
        @table(310,172)
        def B(bi:Nat,bj:Nat)->Real:
            return sum(b0(2,mm(f),bi,bp)*Bh(bj,bp) for bp in range((36-mm(f))//2+1))
        return sqrt(sum(bw(qi,qj)*((U(qi,qj)*A(qi,qj)-B(qi,qj))**2) for qi in range(310) for qj in range(172)))+E*sqrt(ov(k,k))
    return sum(abs(tc(p+t))*(X(ta(p+t,s),ta(q+t,s))*sqrt(ov(ta(p+t,1-s),ta(p+t,1-s)))) for t in range(n))
def hfit(o:Nat,k:Nat,f:Nat)->Real:
    return sum(qw(qi,qj)*(wj(1,qi,qj)*(f1(o,k,qi,qj)-v1(f,qi,qj))**2) for qi in range(53) for qj in range(53))
def lin(i0:Nat,i1:Nat,i2:Nat,i3:Nat,i4:Nat,i5:Nat,i6:Nat,i7:Nat,i8:Nat,i9:Nat,x0:Real,x1:Real,x2:Real,x3:Real,x4:Real,x5:Real,x6:Real,x7:Real,x8:Real,x9:Real)->Real:
    return sum(qw(qi,qj)*((x0*v1(i0,qi,qj)+x1*v1(i1,qi,qj)+x2*v1(i2,qi,qj)+x3*v1(i3,qi,qj)+x4*v1(i4,qi,qj)+x5*v1(i5,qi,qj)+x6*v1(i6,qi,qj)+x7*v1(i7,qi,qj)+x8*v1(i8,qi,qj)+x9*v1(i9,qi,qj))**2) for qi in range(53) for qj in range(53))
def an(k:Nat,t:Nat,u:Nat)->Real:
    return (real(1) if t==0 and u==0 else 0) if mm(k)==0 else (1/2 if (t==0 and u==0) or (t!=0 and u!=0) else 0)
def rp(o:Nat,k:Nat,t:Nat,l:Nat,u:Nat)->Real:
    return an(k,t,u)*ip(o,k,l) if mm(k)==mm(l) else 0
def eo(o:Nat,n:Nat,j:Nat)->Nat:
    return o+1 if j<30 else o+2 if j<60 else 0 if j<63 else 1 if j<66 else 2 if j<67 else 0 if j<68+n else o
def ei(p:Nat,q:Nat,n:Nat,c:Nat,f:Nat,j:Nat)->Nat:
    return fr(p+j,0) if j<60 else c+(j-60) if j<63 else c+(j-63) if j<66 else c if j<67 else f if j<68 else fr(q+(j-68),0) if j<68+n else fr(p+(j-(68+n)),2)
def et(p:Nat,q:Nat,n:Nat,j:Nat)->Nat:
    return fr(p+j,1) if j<60 else 0 if j<68 else fr(q+(j-68),1) if j<68+n else fr(p+(j-(68+n)),1)
def ec(c:Nat,l:Nat,i:Nat,j:Nat,ka:Real,ne:Real,gm:Real,x0:Real,x1:Real,x2:Real)->Real:
    return ((x0 if i==0 else x1 if i==1 else x2) if i==j else 0)+(2*ka if j==i+3 else 0)-(ka*rp(1,c+i,0,c+j,0) if j<l else 0)+((2*ne if j==6 else 2*gm if j==7 else -ne*rp(2,c,0,c,0) if j==0 else 0) if i==0 else 0) if i<l else 0
def fw(o:Nat,p:Nat,q:Nat,n:Nat,c:Nat,f:Nat,i:Nat,j:Nat)->Real:
    return rp(eo(o,n,j),fr(p+i,2),fr(p+i,1),ei(p,q,n,c,f,j),et(p,q,n,j))
def eres(o:Nat,p:Nat,q:Nat,n:Nat,c:Nat,f:Nat,l:Nat,ka:Real,ne:Real,gm:Real,x0:Real,x1:Real,x2:Real)->Real:
    @table(8,8)
    def C(a:Nat,b:Nat)->Real:
        return (ec(c,l,a,b,ka,ne,gm,x0,x1,x2)+ec(c,l,b,a,ka,ne,gm,x0,x1,x2))/2
    @table(68,68+n)
    def X(i:Nat,j:Nat)->Real:
        return fw(o,p,q,n,c,f,i,j)
    @table(68+n+68,53,53)
    def F(j:Nat,a:Nat,b:Nat)->Real:
        return f1(eo(o,n,j),ei(p,q,n,c,f,j),a,b)
    @table(68+n+68,68+n+68)
    def G(i:Nat,j:Nat)->Real:
        return an(ei(p,q,n,c,f,i),et(p,q,n,i),et(p,q,n,j))*sum(qw(qi,qj)*(wj(1,qi,qj)*F(i,qi,qj)*F(j,qi,qj)) for qi in range(53) for qj in range(53)) if mm(ei(p,q,n,c,f,i))==mm(ei(p,q,n,c,f,j)) else 0
    @table(68,68+n+68)
    def Z(i:Nat,j:Nat)->Real:
        return (real(1) if j==68+n+i else 0)-(real(1) if j==i else 0)+sum(sum(X(i,60+a)*C(a,b) for a in range(8)) if j==60+b else 0 for b in range(8))+sum(X(i,68+a) if j==68+a else 0 for a in range(n))
    return sum((1 if i<60 else sum(abs(C(i-60,b)) for b in range(8)))*sum(Z(i,a)*G(a,b)*Z(i,b) for a in range(68+n+68) for b in range(68+n+68)) for i in range(68))
def rv1(md:Nat,k:Nat,x:Nat,i:Nat,j:Nat)->Real:
    return (an(fr(i,0),fr(i,1),fr(j,1)) if md==0 else 1)*(er(md,1,0,k,k,fr(i,0),fr(j,0))+(0 if x==0 else sg(md,-1)*er(md,1,mm(fr(i,0)),fr(j,0),k,fr(i,0),k))) if mm(fr(i,0))==mm(fr(j,0)) else 0
@table(46,46,53)
def a2(a:Nat,b:Nat,x:Nat)->Real:
    return sum(w1(1,y)*(((1+gs(1,x)*ge(1,y))/2)**a*((1-gs(1,x)*ge(1,y))/2)**b) for y in range(53))
@table(11,11,46,46,46)
def am(i:Nat,j:Nat,a:Nat,b:Nat,k:Nat)->Real:
    return 0 if a+b+k+i+j>45 else 2*pi**2*sum(w1(0,x)*(gs(1,x)**(k+1)*a2(a,b,x)) for x in range(53)) if i+j==0 else real(j-1)*(am(i,j-2,a,b+2,k) if j>1 else 0)/(i+j+1) if i==0 else (real(i-1)*(am(i-2,j,a+2,b,k) if i>1 else 0)+j*((am(i-1,j-1,a+2,b,k)+am(i-1,j-1,a,b+2,k)-am(i-1,j-1,a,b,k+2))/2 if j>0 else 0))/(i+j+1)
def sh(r:Nat,c:Nat,x:Nat)->Nat:
    return (x+1-2 if r==1 or r==5 else x if r==2 or r==7 else x+2 if r==6 else x+1) if c==0 else (x+3 if r==5 or r==7 else x+1) if c==1 else (x if r==9 else x+1-2 if r==3 or r>4 else x+1) if c==2 else (x-2 if r==4 else x-1 if r==8 else x) if c==3 else (x+1 if r==8 else x)
def sw(c:Nat)->Nat:
    return 1 if c==0 else 0 if c==1 else 2 if c==2 else 4 if c==3 else 3
def oe(t:Nat,q:Nat,c:Nat)->Nat:
    return sh(q,c,he(t,c)) if q<10 else sh(q-10,sw(c),he(t,c))
def oq(r:Nat,p:Nat,k:Nat,n:Nat,z:Real,u:Real,Z:Real,w:Real,e:Real)->Real:
    return e/2-u*z**2/2 if r==0 else -u*real(p*(p+1+2*n+k))/2 if r==1 else u*z*real(2*p+2+2*n+k)/2-Z if r==2 else -u*real(k*(k+1+2*n+p))/2 if r==3 else -u*real(n*(n-1))/2 if r==4 else u*real(p*k)/2 if r==5 else u*z*k/2 if r==6 else -u*z*k/2 if r==7 else u*real(k*n) if r==8 else w/2
def of(t:Nat,q:Nat,z:Real,u:Real,Z:Real,w:Real,e:Real)->Real:
    return hc(t)*(oq(q,he(t,0),he(t,2),he(t,3),z,u,Z,w,e) if q<10 else oq(q-10,he(t,1),he(t,2),he(t,4),z,u,Z,w,e))
def hb(p:Nat,n:Nat,z:Real,u:Real,e:Real)->Real:
    @table(48)
    def R(d:Nat)->Real:
        return factorial(d+2-0)/(2*z)**(d+2-0+1)
    def M(a:Nat,b:Nat,k:Nat,i:Nat,j:Nat)->Real:
        return am(i,j,a,b,k)*R(a+b+k+i+j)
    @table(n,20,5)
    def E(t:Nat,q:Nat,c:Nat)->Nat:
        return oe(p+t,q,c)
    return sum(0 if of(p+t,q,z,u,0,0,e)==0 else of(p+t,q,z,u,0,0,e)*sum(hc(p+r)*M(he(p+r,0)+E(t,q,0),he(p+r,1)+E(t,q,1),he(p+r,2)+E(t,q,2),he(p+r,3)+E(t,q,3),he(p+r,4)+E(t,q,4)) for r in range(n)) for t in range(n) for q in range(20))
def hr(p:Nat,n:Nat,l:Nat,h:Nat,N:Nat,z:Real,Z:Real)->Real:
    @table(48)
    def R(d:Nat)->Real:
        return factorial(d+2-2)/(2*z)**(d+2-2+1)
    def M(a:Nat,b:Nat,k:Nat,i:Nat,j:Nat)->Real:
        return am(i,j,a,b,k)*R(a+b+k+i+j)
    @table(N)
    def C(v:Nat)->Real:
        return sum(real(0) if sum(1 if hx(p+t,q)==v else 0 for q in range(20))==0 else sum((of(p+t,q,z,1,Z,1,Z**2) if t<n else of(p+t,q,z,0,0,0,-1)) if hx(p+t,q)==v else 0 for q in range(20)) for t in range(n+l))
    return sum(C(v)*sum(C(r)*M(hn(h+v,0)+hn(h+r,0),hn(h+v,1)+hn(h+r,1),hn(h+v,2)+hn(h+r,2),hn(h+v,3)+hn(h+r,3),hn(h+v,4)+hn(h+r,4)) for r in range(N)) for v in range(N))
@table(400)
def x4(j:Nat)->Real:
    return cx(400,j)
@table(400)
def w4(j:Nat)->Real:
    return cw(400,j)
@table(400,196)
def tt(j:Nat,k:Nat)->Real:
    return cos(k*th(400,j))
@table(400,196)
def td(j:Nat,k:Nat)->Real:
    return k*sin(k*th(400,j))/sin(th(400,j))
@table(53,400)
def dj(j:Nat,x:Nat)->Real:
    return sum((real(1) if k==0 else 2)/53*cos(k*th(53,j))*tt(x,k) for k in range(53))
def yf(d:Nat,z:Real,g:Real,x:Real)->Real:
    return exp(-(3/2*z)*(2/(x+1)-1))/((x+1)/2)**7 if d==0 else exp(-(3/4*z)*(1-g*x))
@table(13,22)
def kp(p:Nat,m:Nat)->Real:
    return 0 if p<m else 1 if p==0 else (kp(p-1,m+1)+kp(p-1,rM(m,4)))/2
def rX(c:Nat,s:Real,e:Real)->Real:
    return ra(s,e) if c==0 else rb(s,e)
def zX(c:Nat,s:Real,e:Real)->Real:
    return zz(s,e)-3/4*(-1 if c==0 else real(1))
def hl(md:Nat,c:Nat,D:Nat,p:Nat,n:Nat,q:Nat,l:Nat,z:Real,u:Real,e:Real)->Real:
    g=-1 if c==0 else real(1)
    @table(2,400)
    def Y(d:Nat,x:Nat)->Real:
        return yf(d,z,g,x4(x))
    @table(2,196)
    def K(d:Nat,k:Nat)->Real:
        return (real(1) if k==0 else 2)/400*sum(Y(d,x)*tt(x,k) for x in range(400))
    @table(2,400)
    def P(d:Nat,x:Nat)->Real:
        return sum(K(d,k)*tt(x,k) for k in range(196))
    @table(2,53)
    def Q(d:Nat,j:Nat)->Real:
        return sum(w4(x)*(P(d,x)*dj(j,x)) for x in range(400))
    @table(2)
    def E(d:Nat)->Real:
        return 4*(sqrt(2*sum((((x4(x)+1)**2/2 if d==0 else g)*sum(K(d,k)*td(x,k) for k in range(196))-(3/2*z-7*((x4(x)+1)/2) if d==0 else 3/4*z)*P(d,x))**2 for x in range(400)))+abs(sum(K(d,k)*(1 if d==0 else g)**k for k in range(196))-1))
    @table(53,53)
    def J(x:Nat,y:Nat)->Real:
        return gs(1,x)**5*rX(1-c,gs(1,x),ge(1,y))
    @table(D,53,53)
    def R1(a:Nat,x:Nat,y:Nat)->Real:
        return rX(c,gs(1,x),ge(1,y))**a
    @table(D,53,53)
    def R2(a:Nat,x:Nat,y:Nat)->Real:
        return zX(c,gs(1,x),ge(1,y))**a
    @table(D,53,53)
    def R3(a:Nat,x:Nat,y:Nat)->Real:
        return rh(gs(1,x),ge(1,y))**a
    @table(53,53)
    def QQ(x:Nat,y:Nat)->Real:
        return 3/2*pi*(Q(0,x)*Q(1,y))
    @table(D*(1-md),D,D,53,53)
    def U(m:Nat,a:Nat,i:Nat,x:Nat,y:Nat)->Real:
        return QQ(x,y)*(J(x,y)*(R1(a,x,y)*R2(i,x,y)*R3(m,x,y))) if m+a+i<D else 0
    @table(D,53,53)
    def RB(d:Nat,x:Nat,y:Nat)->Real:
        return abs(J(x,y))*max(abs(rX(c,gs(1,x),ge(1,y))),max(abs(zX(c,gs(1,x),ge(1,y))),abs(rh(gs(1,x),ge(1,y)))))**d
    @table(D,53,53)
    def V(d:Nat,x:Nat,y:Nat)->Real:
        return 3/2*pi*(E(0)*abs(Q(1,y))+(abs(Q(0,x))+E(0))*E(1))*RB(d,x,y)
    @table(D,53,53)
    def VH(d:Nat,x:Nat,y:Nat)->Real:
        return abs(QQ(x,y))*RB(d,x,y)
    @table(2,D,D,D,l)
    def M(s:Nat,m:Nat,a:Nat,i:Nat,t:Nat)->Real:
        return sum(U(m,a,i,x,y)*v1(ta(q+t,s),x,y) for x in range(53) for y in range(53)) if md==0 and m+a+i<D and kp(m,tm(q+t))!=0 else 0
    @table(2*md,D,l)
    def N(s:Nat,d:Nat,t:Nat)->Real:
        return sum(V(d,x,y)*abs(v1(ta(q+t,s),x,y)) for x in range(53) for y in range(53))
    @table(2*md,D,l)
    def H(s:Nat,d:Nat,t:Nat)->Real:
        return sum(VH(d,x,y)*abs(v1(ta(q+t,s),x,y)) for x in range(53) for y in range(53))
    @table(D*md,D)
    def X(d:Nat,f:Nat)->Real:
        return sum(abs(tc(q+t))*(N(0,d,t)*H(1,f,t)+(H(0,d,t)+N(0,d,t))*N(1,f,t)) for t in range(l))
    @table(D,D,D,D,D)
    def B(m:Nat,a:Nat,i:Nat,b:Nat,j:Nat)->Real:
        return (sum(tc(q+t)*kp(m,tm(q+t))*(M(0,m,a,i,t)*M(1,m,b,j,t)) for t in range(l)) if md==0 else X(m+a+i,m+b+j)) if m+a+i<D and m+b+j<D else 0
    def C(t:Nat,a:Nat,i:Nat,b:Nat,j:Nat)->Real:
        return sum(sg(md,choose(t,f)*choose(f,h)*choose(t-f,m)*(-2)**(t-f))*B(m,a+2*h,i+(t-f-m),b+2*(f-h),j+(t-f-m)) for f in range(t+1) for h in range(f+1) for m in range(t-f+1))
    return sum(0 if of(p+t,r,z,u,0,0,e)==0 else sg(md,of(p+t,r,z,u,0,0,e))*C(oe(p+t,r,2)//2,oe(p+t,r,0),oe(p+t,r,3),oe(p+t,r,1),oe(p+t,r,4)) for t in range(n) for r in range(20))
assert oc(0,0)==(0) and oc(0,1)==(0) and oc(0,2)==(0) and oc(0,3)==(1) and oc(0,4)==(0) and oc(0,5)==(0)
assert oc(1,0)==(1) and oc(1,1)==(0) and oc(1,2)==(0) and oc(1,3)==(0) and oc(1,4)==(0) and oc(1,5)==(0)
assert oc(2,0)==(1) and oc(2,1)==(-(14)) and oc(2,2)==(-(8)) and oc(2,3)==(0) and oc(2,4)==(0) and oc(2,5)==(0)
u0x=ip(1,0,0)
assert u0x<=real(137/10)**2/2
assert oc(3,0)==(1) and oc(3,1)==(-(14)) and oc(3,2)==(-(8)) and oc(3,3)==(413/4) and oc(3,4)==(0) and oc(3,5)==(0)
u1x=hfit(3,0,1637)
assert 0<4 and mm(1637)==0 and sqrt(u1x)<=(9/31250)
assert mm(1637)==0
u2x=ov(1637,1637)
assert u2x<=100
u3x=ip(1,1,1)
assert u3x<=real(399/50)**2/2
assert oc(4,0)==(1) and oc(4,1)==(-(14)) and oc(4,2)==(-(8)) and oc(4,3)==(331/8) and oc(4,4)==(0) and oc(4,5)==(0)
u4x=hfit(4,1,1638)
assert 1<4 and mm(1638)==0 and sqrt(u4x)<=(121/100000000)
assert mm(1638)==0
u5x=ov(1638,1638)
assert u5x<=100
u6x=ip(1,2,2)
assert u6x<=real(77/20)**2/2
assert oc(5,0)==(1) and oc(5,1)==(-(14)) and oc(5,2)==(-(8)) and oc(5,3)==(127/8) and oc(5,4)==(0) and oc(5,5)==(0)
u7x=hfit(5,2,1639)
assert 2<4 and mm(1639)==0 and sqrt(u7x)<=(29/250000)
assert mm(1639)==0
u8x=ov(1639,1639)
assert u8x<=100
u9x=ip(1,3,3)
assert u9x<=real(137/10)**2/2
assert oc(6,0)==(1) and oc(6,1)==(-(14)) and oc(6,2)==(-(8)) and oc(6,3)==(413/4) and oc(6,4)==(0) and oc(6,5)==(0)
u10x=hfit(6,3,1640)
assert 3<4 and mm(1640)==0 and sqrt(u10x)<=(9/31250)
assert mm(1640)==0
u11x=ov(1640,1640)
assert u11x<=100
assert tc(0)==1 and ta(0,0)==0 and ta(0,1)==3 and 0<4
u12x=ks(0,0,0,1)
u13x=ks(0,1,1,2)
u14x=sf(0,0,1,0,1,2,0)
u15x=ks(1,0,0,1)
u16x=ks(1,1,1,2)
assert u12x+u13x-2*u14x+(u15x+u16x)<=(29/25)**2
assert all((ta(1+t,0)<3 or ta(1+t,1)==3) and tm(1+t)==0 for t in range(2))
assert (tc(3)==0.5 and ta(3,0)==1 and ta(3,1)==2 and 1<4) and tc(3+1)==-0.5 and ta(3+1,0)==2 and ta(3+1,1)==1 and 2<4
u17x=ks(0,0,3,2)
u18x=ks(0,1,5,4)
u19x=sf(0,3,2,0,5,4,0)
u20x=ks(1,0,3,2)
u21x=ks(1,1,5,4)
assert u17x+u18x-2*u19x+(u20x+u21x)<=(33/200)**2
assert all((ta(5+t,0)<3 or ta(5+t,1)<3) and tm(5+t)==0 for t in range(4))
assert tc(9)==1 and ta(9,0)==2 and ta(9,1)==3 and 2<4
u22x=ks(0,0,9,1)
u23x=ks(0,1,10,2)
u24x=sf(0,9,1,0,10,2,0)
u25x=ks(1,0,9,1)
u26x=ks(1,1,10,2)
assert u22x+u23x-2*u24x+(u25x+u26x)<=(933/10000)**2
assert all((ta(10+t,0)<3 or ta(10+t,1)==3) and tm(10+t)==0 for t in range(2))
assert (tc(12)==0.5 and ta(12,0)==0 and ta(12,1)==2 and 0<4) and tc(12+1)==-0.5 and ta(12+1,0)==2 and ta(12+1,1)==0 and 2<4
u27x=ks(0,0,12,2)
u28x=ks(0,1,14,4)
u29x=sf(0,12,2,0,14,4,0)
u30x=ks(1,0,12,2)
u31x=ks(1,1,14,4)
assert u27x+u28x-2*u29x+(u30x+u31x)<=(53/1000)**2
assert all((ta(14+t,0)<3 or ta(14+t,1)<3) and tm(14+t)==0 for t in range(4))
assert (tc(18)==0.5 and ta(18,0)==0 and ta(18,1)==1 and 0<4) and tc(18+1)==-0.5 and ta(18+1,0)==1 and ta(18+1,1)==0 and 1<4
u32x=ks(0,0,18,2)
u33x=ks(0,1,20,4)
u34x=sf(0,18,2,0,20,4,0)
u35x=ks(1,0,18,2)
u36x=ks(1,1,20,4)
assert u32x+u33x-2*u34x+(u35x+u36x)<=(611/100000)**2
assert all((ta(20+t,0)<3 or ta(20+t,1)<3) and tm(20+t)==0 for t in range(4))
assert tc(24)==1 and ta(24,0)==1 and ta(24,1)==3 and 1<4
u37x=ks(0,0,24,1)
u38x=ks(0,1,25,2)
u39x=sf(0,24,1,0,25,2,0)
u40x=ks(1,0,24,1)
u41x=ks(1,1,25,2)
assert u37x+u38x-2*u39x+(u40x+u41x)<=(27/3125)**2
assert all((ta(25+t,0)<3 or ta(25+t,1)==3) and tm(25+t)==0 for t in range(2))
u42x=pn(0,0,27,1,0,0,3,1653,1)
assert (tc(27)==1 and ta(27,0)==0 and ta(27,1)==3 and 0<4) and 3<4 and mm(1653)==0 and u42x<=(499/1000000)
u43x=pn(0,0,28,1,0,0,0,1654,1)
assert (tc(28)==1 and ta(28,0)==3 and ta(28,1)==0 and 3<4) and 0<4 and mm(1654)==0 and u43x<=(499/1000000)
assert oc(7,0)==(0) and oc(7,1)==(0) and oc(7,2)==(0) and oc(7,3)==(-(1)) and oc(7,4)==(0) and oc(7,5)==(0)
assert oc(8,0)==(1) and oc(8,1)==(-(14)) and oc(8,2)==(0) and oc(8,3)==(98) and oc(8,4)==(0) and oc(8,5)==(0)
assert oc(9,0)==(0) and oc(9,1)==(0) and oc(9,2)==(-(8)) and oc(9,3)==(34967983/33554432) and oc(9,4)==(0) and oc(9,5)==(0)
assert oc(10,0)==(0) and oc(10,1)==(0) and oc(10,2)==(4) and oc(10,3)==(-(9/2)) and oc(10,4)==(0) and oc(10,5)==(121/64)
assert oc(11,0)==(17/16) and oc(11,1)==(0) and oc(11,2)==(0) and oc(11,3)==(100) and oc(11,4)==(0) and oc(11,5)==(0)
assert oc(12,0)==(1) and oc(12,1)==(-(14)) and oc(12,2)==(-(8)) and oc(12,3)==(3323302319/33554432) and oc(12,4)==(0) and oc(12,5)==(0)
assert all(tm(77+t)==0 for t in range(3))
assert all(he(0+t,0)+he(0+t,1)+he(0+t,2)+he(0+t,3)+he(0+t,4)<=22 and all(oe(0+t,q,0)+oe(0+t,q,1)+oe(0+t,q,2)+oe(0+t,q,3)+oe(0+t,q,4)<=23 for q in range(20)) for t in range(1258+351+10+13))
assert all(hx(0+t,q)<3961 and all(hn(0+hx(0+t,q),d)==oe(0+t,q,d) for d in range(5)) for t in range(1258+351+10+13) for q in range(20))
assert all(hn(0+v,0)+hn(0+v,1)+hn(0+v,2)+hn(0+v,3)+hn(0+v,4)<=22 for v in range(3961))
assert all(of(0+1258+t,r,(16),1.0625,0,0,(200))==0 or (oe(0+1258+t,r,2)+0==2*(oe(0+1258+t,r,2)//2)+1 and oe(0+1258+t,r,0)+oe(0+1258+t,r,3)+2*(oe(0+1258+t,r,2)//2)<13 and oe(0+1258+t,r,1)+oe(0+1258+t,r,4)+2*(oe(0+1258+t,r,2)//2)<13) for t in range(351) for r in range(20))
assert all(of(0+1258+351+t,r,(16),1.0625,0,0,(200))==0 or (oe(0+1258+351+t,r,2)+1==2*(oe(0+1258+351+t,r,2)//2)+1 and oe(0+1258+351+t,r,0)+oe(0+1258+351+t,r,3)+2*(oe(0+1258+351+t,r,2)//2)<13 and oe(0+1258+351+t,r,1)+oe(0+1258+351+t,r,4)+2*(oe(0+1258+351+t,r,2)//2)<13) for t in range(10) for r in range(20))
assert all(of(0+(1258+351+10)+t,r,(16),0,0,0,1)==0 or (oe(0+(1258+351+10)+t,r,2)+0==2*(oe(0+(1258+351+10)+t,r,2)//2)+1 and oe(0+(1258+351+10)+t,r,0)+oe(0+(1258+351+10)+t,r,3)+2*(oe(0+(1258+351+10)+t,r,2)//2)<13 and oe(0+(1258+351+10)+t,r,1)+oe(0+(1258+351+10)+t,r,4)+2*(oe(0+(1258+351+10)+t,r,2)//2)<13) for t in range(13) for r in range(20))
assert all(tc((256+76+42)+t)==tc(146+t) and ta((256+76+42)+t,1-0)==ta(146+t,1-0) for t in range(90))
assert all(tc((256+76+42+90)+t)==tc(146+t) and ta((256+76+42+90)+t,1-1)==ta(146+t,1-1) for t in range(90))
u44x=n3(1,0,8,80,66,9,146,90,7,256,76)
assert (u44x)<=(147/250000)**2
u45x=n3(1,1,8,80,66,9,146,90,0,256,76+42+90+90+18+4)
assert (u45x)<=(147/250000)**2
u46x=sf(0,0,1,0,0,1,0)
u47x=sf(0,80,66,0,80,66,0)
u48x=sf(0,236,20,0,236,20,0)
u49x=sf(0,0,1,0,80,66,0)
u50x=sf(0,0,1,0,236,20,0)
u51x=sf(0,80,66,0,236,20,0)
assert (u46x+u47x+u48x+2*u49x-2*u50x-2*u51x)<=(623/100000000)**2
u52x=ks(0,0,236,20)
u53x=ks(0,1,(256+76+42+90+90),18)
u54x=sf(0,236,20,0,(256+76+42+90+90),18,0)
u55x=ks(1,0,236,20)
u56x=ks(1,1,(256+76+42+90+90),18)
assert (u52x+u53x-2*u54x)+(u55x+u56x)<=(69/50000)**2
u57x=hb(0,1258,(16),1.0625,(200))
assert (u57x)<=(169/200000)**2
u58x=hb(0+1258,351,(16),1.0625,(200))
u59x=sf(11,29,48,0,29,48,0)
u60x=sf(11,29,48,1,29,48,1)
u61x=sf(11,80,66,0,80,66,0)
u62x=sf(11,80,66,1,80,66,1)
u63x=sf(11,29,48,0,80,66,0)
u64x=sf(11,29,48,1,80,66,1)
u65x=hl(0,0,13,0+1258,351,29,48,(16),1.0625,(200))
u66x=hl(0,0,13,0+1258,351,80,66,(16),1.0625,(200))
u67x=hl(1,0,13,0+1258,351,29,48,(16),1.0625,(200))
u68x=hl(1,0,13,0+1258,351,80,66,(16),1.0625,(200))
assert (u58x+(u59x+u60x)+(u61x+u62x)-2*(u63x+u64x)-2*(u65x-u66x))+2*(u67x+u68x)<=(79/250000)**2
u69x=hb(0+1258+351,10,(16),1.0625,(200))
u70x=sf(0,77,3,0,77,3,0)
u71x=r2f(11,0,0,77,3)
u72x=r2f(11,0,1,77,3)
u73x=hl(0,0,13,0+1258+351,10,77,3,(16),1.0625,(200))
u74x=hl(1,0,13,0+1258+351,10,77,3,(16),1.0625,(200))
assert (u69x+(1.0625*u70x+(u71x+u72x))-2*u73x)+2*(u74x)<=(469/100000000)**2
u75x=hb(0+(1258+351+10),13,(16),0,1)
u76x=sf(0,(256+76),42,0,(256+76),42,0)
u77x=hl(0,0,13,0+(1258+351+10),13,(256+76),42,(16),0,1)
u78x=hl(1,0,13,0+(1258+351+10),13,(256+76),42,(16),0,1)
assert (u75x+u76x-2*u77x)+2*(u78x)<=(367/500000000)**2
u79x=hr(0,1258+351+10,13,0,3961,(16),(14))
assert (u79x)<=(423/1000000)**2
u80x=s2f(10,10,0,29,48,29,48)
u81x=s2f(10,10,0,146,90,146,90)
u82x=s2f(10,10,0,29,48,146,90)
u83x=r2f(10,10,0,77,3)
u84x=kf(0,1,10,10,0,77,3,29,48)
u85x=kf(0,1,10,10,0,77,3,146,90)
u86x=kf(1,1,10,10,0,77,3,29,48)
u87x=kf(1,1,10,10,0,77,3,146,90)
assert (u80x+u81x-2*u82x+u83x+2*(u84x-u85x))+2*(u86x+u87x)<=(149/500000)**2
u88x=jfit(0,146,(256+76+42),90,1,2,(14487181721/10000000000))
assert (u88x)<=(41/62500)
u89x=jfit(1,146,(256+76+42+90),90,1,2,(2897435453/2000000000))
assert (u89x)<=(41/62500)
u90x=sf(0,(256+76+42),90+90,0,(256+76+42),90+90,0)
assert (u90x)<=(31/20000)**2
u91x=sf(0,146,90,0,146,90,0)
assert (u91x)<=(117/10000)**2
u92x=sf(12,29,48,0,29,48,0)
u93x=sf(12,29,48,1,29,48,1)
u94x=r2f(12,0,0,77,3)
u95x=r2f(12,0,1,77,3)
u96x=sf(0,29,48,0,77,3,0)
u97x=kf(0,1,12,0,0,77,3,29,48)
u98x=kf(0,1,12,0,1,77,3,29,48)
u99x=ks(0,0,29,48)
u100x=ks(0,1,77,3)
u101x=sf(0,0,1,0,77,3,0)
u102x=sf(0,(256+76+42+90+90+18),4,0,29,48,0)
u103x=kf(0,0,0,0,0,0,1,29,48)
u104x=kf(0,1,0,0,0,77,3,(256+76+42+90+90+18),4)
u105x=sf(0,146,90,0,(256+76+42),90+90,0)
u106x=kf(1,1,12,0,0,77,3,29,48)
u107x=kf(1,1,12,0,1,77,3,29,48)
u108x=ks(1,0,29,48)
u109x=ks(1,1,77,3)
u110x=kf(1,0,0,0,0,0,1,29,48)
u111x=kf(1,1,0,0,0,77,3,(256+76+42+90+90+18),4)
assert abs((((u92x+u93x)+(real(1)*u70x+(u94x+u95x))+2*u96x)+(2*(u97x+u98x)+u99x+u100x)+((2*u101x+2*u102x)+(2*u103x+2*u104x))+u105x)-(-(459243219/10000000000)))+(2*(u106x+u107x)+u108x+u109x+(2*u110x+2*u111x))<=(221/1000000000000)
assert (-(459243219/10000000000))+(221/1000000000000)-((2*u101x+2*u102x)+(2*u103x+2*u104x)+u105x)+(2*u110x+2*u111x)<=0.049
u112x=pn(0,1,0,1,572,4,0,0,0)
assert u112x<=0.4
u113x=pn(0,1,0,1,572,4,1,0,0)
assert u113x<=0.4
u114x=pn(0,1,0,1,572,4,2,0,0)
assert u114x<=0.4
u115x=pn(1,1,77,3,29,48,0,0,0)
assert u115x<=(97/250000000)
u116x=pn(1,1,77,3,29,48,1,0,0)
assert u116x<=(119/100000000000)
u117x=pn(1,1,77,3,29,48,2,0,0)
assert u117x<=(41/2000000000)
u118x=pn(0,0,0,1,572,4,3,0,0)
assert u118x<=0.4
u119x=pn(1,0,77,3,29,48,3,0,0)
assert u119x<=(97/250000000)
u120x=jf(0,0,146,90,0,146,90,0,1,1)
u121x=jf(0,0,146,90,0,146,90,0,2,2)
u122x=jf(0,0,146,90,1,146,90,1,1,1)
u123x=jf(0,0,146,90,1,146,90,1,2,2)
u124x=jf(1,0,146,90,0,146,90,0,1,1)
u125x=jf(1,0,146,90,0,146,90,0,2,2)
u126x=jf(1,0,146,90,1,146,90,1,1,1)
u127x=jf(1,0,146,90,1,146,90,1,2,2)
assert abs(u120x+u121x+u122x+u123x-((14487181721/10000000000)+(2897435453/2000000000))*u91x-u105x)+(u124x+u125x+u126x+u127x)<=(101/100000000000)
assert all((ta(572+t,0)<3 or ta(572+t,1)==3) and tm(572+t)==0 for t in range(4))
assert oc(13,0)==(1) and oc(13,1)==(0) and oc(13,2)==(-(8)) and oc(13,3)==(32) and oc(13,4)==(0) and oc(13,5)==(0)
assert oc(14,0)==(0) and oc(14,1)==(-(14)) and oc(14,2)==(0) and oc(14,3)==(-(33721349/8388608)) and oc(14,4)==(0) and oc(14,5)==(0)
# Left out here: 29 repetitive lines.

u141x=hb(1632,4216,(83/10),1.0625,(68))
assert (u141x)<=(13/100000)**2
u142x=hb(1632+4216,2146,(83/10),1.0625,(68))
u143x=sf(16,576,78,0,576,78,0)
u144x=sf(16,576,78,1,576,78,1)
u145x=sf(16,658,116,0,658,116,0)
u146x=sf(16,658,116,1,658,116,1)
u147x=sf(16,576,78,0,658,116,0)
u148x=sf(16,576,78,1,658,116,1)
u149x=hl(0,1,12,1632+4216,2146,576,78,(83/10),1.0625,(68))
u150x=hl(0,1,12,1632+4216,2146,658,116,(83/10),1.0625,(68))
u151x=hl(1,1,12,1632+4216,2146,576,78,(83/10),1.0625,(68))
u152x=hl(1,1,12,1632+4216,2146,658,116,(83/10),1.0625,(68))
assert (u142x+(u143x+u144x)+(u145x+u146x)-2*(u147x+u148x)-2*(u149x-u150x))+2*(u151x+u152x)<=(143/1000000)**2
u153x=hb(1632+4216+2146,114,(83/10),1.0625,(68))
u154x=sf(0,654,4,0,654,4,0)
u155x=r2f(16,0,0,654,4)
u156x=r2f(16,0,1,654,4)
u157x=hl(0,1,12,1632+4216+2146,114,654,4,(83/10),1.0625,(68))
u158x=hl(1,1,12,1632+4216+2146,114,654,4,(83/10),1.0625,(68))
assert (u153x+(1.0625*u154x+(u155x+u156x))-2*u157x)+2*(u158x)<=(91/5000000)**2
u159x=hb(1632+(4216+2146+114),146,(83/10),0,1)
u160x=sf(0,(938+126),46,0,(938+126),46,0)
u161x=hl(0,1,12,1632+(4216+2146+114),146,(938+126),46,(83/10),0,1)
u162x=hl(1,1,12,1632+(4216+2146+114),146,(938+126),46,(83/10),0,1)
assert (u159x+u160x-2*u161x)+2*(u162x)<=(67/500000)**2
u163x=hr(1632,4216+2146+114,146,3961,7973,(83/10),(8))
# Left out here: 64 repetitive lines.

assert all(tc(576+(2*t+1))==-tc(576+2*t) and ta(576+(2*t+1),0)==ta(576+2*t,1) and ta(576+(2*t+1),1)==ta(576+2*t,0) for t in range(39))
assert all(tc(654+(2*t+1))==-tc(654+2*t) and ta(654+(2*t+1),0)==ta(654+2*t,1) and ta(654+(2*t+1),1)==ta(654+2*t,0) for t in range(2))
assert all((ta(1394+t,0)<3 or ta(1394+t,1)<3) and tm(1394+t)==0 for t in range(6))
assert oc(18,0)==(1) and oc(18,1)==(-(14)) and oc(18,2)==(0) and oc(18,3)==(98) and oc(18,4)==(0) and oc(18,5)==(0)
assert oc(19,0)==(0) and oc(19,1)==(0) and oc(19,2)==(-(8)) and oc(19,3)==(-(1299795629/33554432)) and oc(19,4)==(0) and oc(19,5)==(0)
# Left out here: 248 repetitive lines.

assert oc(29,0)==(0) and oc(29,1)==(-(14)) and oc(29,2)==(0) and oc(29,3)==(336007839/8388608) and oc(29,4)==(0) and oc(29,5)==(0)
# Left out here: 243 repetitive lines.

assert 0<=1 and mm(3534)==0 and u531x<=(21/400000)
u532x=pn(0,0,2399,1,0,0,1,3535,1)
assert (tc(2399)==1 and ta(2399,0)==3 and ta(2399,1)==1 and 3<4) and 1<4 and mm(3535)==0 and u532x<=(519/1000000000)
u533x=pn(0,0,2400,1,0,0,2,3536,1)
assert (tc(2400)==1 and ta(2400,0)==3 and ta(2400,1)==2 and 3<4) and 2<4 and mm(3536)==0 and u533x<=(3/5000000)
u534x=lin(3,1640,3535,3536,3537,0,0,0,0,0,(-(1420328909/1000000000)),(1),(1),(1),(-(1)),(0),(0),(0),(0),(0))
assert mm(3)+mm(1640)+mm(3535)+mm(3536)+mm(3537)+mm(0)+mm(0)+mm(0)+mm(0)+mm(0)==0 and sqrt(u534x)<=(101/100000000000)
u535x=ov(3537,3537)
assert mm(3537)==0 and sqrt(u535x)<=(129/50)
u536x=pn(0,0,0,0,146,90,3537,3538,1)
assert mm(3538)==0 and u536x<=(101/100000000000)
u537x=pn(0,0,2401,1,0,0,1,3539,1)
assert (tc(2401)==1 and ta(2401,0)==2 and ta(2401,1)==0 and 2<4) and 1<4 and mm(3539)==0 and u537x<=(123/20000000000)
u538x=pn(0,0,2402,1,0,0,2,3540,1)
assert (tc(2402)==1 and ta(2402,0)==1 and ta(2402,1)==0 and 1<4) and 2<4 and mm(3540)==0 and u538x<=(697/100000000000)
u539x=lin(3539,3540,1,2,3541,0,0,0,0,0,(-(2)),(2),(719063/1000000000),(-(62509/1000000000)),(-(1)),(0),(0),(0),(0),(0))
assert mm(3539)+mm(3540)+mm(1)+mm(2)+mm(3541)+mm(0)+mm(0)+mm(0)+mm(0)+mm(0)==0 and sqrt(u539x)<=(101/100000000000)
u540x=ov(3541,3541)
assert mm(3541)==0 and sqrt(u540x)<=(217/1000000)
u541x=pn(0,0,0,0,774,124,3541,3542,1)
assert mm(3542)==0 and u541x<=(101/100000000000)
u542x=pn(0,0,2403,1,0,0,2,3543,1)
assert (tc(2403)==1 and ta(2403,0)==3 and ta(2403,1)==0 and 3<4) and 2<4 and mm(3543)==0 and u542x<=(23/1250000)
u543x=lin(3543,3,3544,0,0,0,0,0,0,0,(-(1)),(158031367/1000000000),(-(1)),(0),(0),(0),(0),(0),(0),(0))
assert mm(3543)+mm(3)+mm(3544)+mm(0)+mm(0)+mm(0)+mm(0)+mm(0)+mm(0)+mm(0)==0 and sqrt(u543x)<=(101/100000000000)
u544x=ov(3544,3544)
assert mm(3544)==0 and sqrt(u544x)<=(101/1000)
u545x=pn(0,0,0,0,1512,58,3544,3545,1)
assert mm(3545)==0 and u545x<=(101/100000000000)
u546x=pn(0,0,1866,24,1890,8,2,3546,1)
assert 0<=1 and mm(3546)==0 and u546x<=(13/400000000)
u547x=pn(0,0,2404,1,0,0,1,3547,1)
assert (tc(2404)==1 and ta(2404,0)==2 and ta(2404,1)==1 and 2<4) and 1<4 and mm(3547)==0 and u547x<=(907/1000000000)
u548x=pn(0,0,2405,1,0,0,3,3548,1)
assert (tc(2405)==1 and ta(2405,0)==2 and ta(2405,1)==3 and 2<4) and 3<4 and mm(3548)==0 and u548x<=(9/625000)
u549x=pn(0,0,2406,1,0,0,2,3549,1)
assert (tc(2406)==1 and ta(2406,0)==1 and ta(2406,1)==1 and 1<4) and 2<4 and mm(3549)==0 and u549x<=(179/2000000000)
u550x=lin(2,1639,3547,3548,3549,0,1,3550,0,0,(-(4208178797/1000000000)),(2),(2),(2),(-(2)),(-(1379/250000000)),(-(25308569/500000000)),(-(1)),(0),(0))
assert mm(2)+mm(1639)+mm(3547)+mm(3548)+mm(3549)+mm(0)+mm(1)+mm(3550)+mm(0)+mm(0)==0 and sqrt(u550x)<=(101/100000000000)
u551x=ov(3550,3550)
assert mm(3550)==0 and sqrt(u551x)<=(973/1000)
u552x=pn(0,0,0,0,1952,30,3550,3551,1)
assert mm(3551)==0 and u552x<=(101/100000000000)
u553x=pn(0,0,2204,12,2216,0,1,3552,1)
assert 0<=1 and mm(3552)==0 and u553x<=(51/50000000000)
u554x=pn(0,0,2407,1,0,0,2,3553,1)
assert (tc(2407)==1 and ta(2407,0)==1 and ta(2407,1)==2 and 1<4) and 2<4 and mm(3553)==0 and u554x<=(83/1000000000)
u555x=pn(0,0,2408,1,0,0,3,3554,1)
assert (tc(2408)==1 and ta(2408,0)==1 and ta(2408,1)==3 and 1<4) and 3<4 and mm(3554)==0 and u555x<=(181/1000000000)
u556x=pn(0,0,2409,1,0,0,2,3555,1)
assert (tc(2409)==1 and ta(2409,0)==2 and ta(2409,1)==1 and 2<4) and 2<4 and mm(3555)==0 and u556x<=(51/500000000)
u557x=lin(1,1638,3553,3554,3555,0,2,3556,0,0,(-(807962657/200000000)),(2),(2),(2),(-(2)),(647/500000000),(-(25308733/500000000)),(-(1)),(0),(0))
assert mm(1)+mm(1638)+mm(3553)+mm(3554)+mm(3555)+mm(0)+mm(2)+mm(3556)+mm(0)+mm(0)==0 and sqrt(u557x)<=(101/100000000000)
u558x=ov(3556,3556)
assert mm(3556)==0 and sqrt(u558x)<=(53/500)
u559x=pn(0,0,0,0,2228,12,3556,3557,1)
assert mm(3557)==0 and u559x<=(101/100000000000)
u560x=pn(0,0,2410,1,0,0,1,3558,1)
assert (tc(2410)==1 and ta(2410,0)==3 and ta(2410,1)==0 and 3<4) and 1<4 and mm(3558)==0 and u560x<=(199/1000000000)
u561x=lin(3558,3,3559,0,0,0,0,0,0,0,(-(1)),(-(1348703/1000000000)),(-(1)),(0),(0),(0),(0),(0),(0),(0))
assert mm(3558)+mm(3)+mm(3559)+mm(0)+mm(0)+mm(0)+mm(0)+mm(0)+mm(0)+mm(0)==0 and sqrt(u561x)<=(101/100000000000)
u562x=ov(3559,3559)
assert mm(3559)==0 and sqrt(u562x)<=(851/1000000)
u563x=pn(0,0,0,0,2328,12,3559,3560,1)
assert mm(3560)==0 and u563x<=(101/100000000000)
u564x=pn(0,0,2411,1,0,0,1,3561,1)
assert (tc(2411)==1 and ta(2411,0)==0 and ta(2411,1)==1 and 0<4) and 1<4 and mm(3561)==0 and u564x<=(259/500000000)
u565x=pn(0,0,2412,1,0,0,2,3562,1)
assert (tc(2412)==1 and ta(2412,0)==0 and ta(2412,1)==2 and 0<4) and 2<4 and mm(3562)==0 and u565x<=(3/5000000)
u566x=pn(0,0,2413,1,0,0,1,3563,1)
assert (tc(2413)==1 and ta(2413,0)==1 and ta(2413,1)==0 and 1<4) and 1<4 and mm(3563)==0 and u566x<=(663/100000000000)
u567x=pn(0,0,2414,1,0,0,2,3564,1)
assert (tc(2414)==1 and ta(2414,0)==2 and ta(2414,1)==0 and 2<4) and 2<4 and mm(3564)==0 and u567x<=(59/125000000)
u568x=lin(0,1637,3561,3562,1653,3563,3564,3534,3538,3565,(-(9895989667/1000000000)),(1),(1),(1),(1),(-(1)),(-(1)),(1),(1),(-(1)))
assert mm(0)+mm(1637)+mm(3561)+mm(3562)+mm(1653)+mm(3563)+mm(3564)+mm(3534)+mm(3538)+mm(3565)==0 and sqrt(u568x)<=(101/100000000000)
u569x=lin(3542,3545,3546,3551,3552,3557,3560,1,2,3565,(1),(1),(2),(1),(2),(1),(1),(-(2347/500000000)),(147259/125000000),(1))
# Left out here: 29 repetitive lines.

u584x=lin(3576,3539,0,2,3577,0,0,0,0,0,(2),(-(2)),(50629017/1000000000),(-(62509/1000000000)),(-(1)),(0),(0),(0),(0),(0))
assert mm(3576)+mm(3539)+mm(0)+mm(2)+mm(3577)+mm(0)+mm(0)+mm(0)+mm(0)+mm(0)==0 and sqrt(u584x)<=(101/100000000000)
u585x=ov(3577,3577)
assert mm(3577)==0 and sqrt(u585x)<=(539/100000)
u586x=pn(0,0,0,0,1952,30,3577,3578,1)
assert mm(3578)==0 and u586x<=(101/100000000000)
u587x=pn(0,0,2204,12,2216,0,0,3579,1)
assert 0<=1 and mm(3579)==0 and u587x<=(1/500000000)
u588x=lin(0,1637,3562,1653,3564,1,2,3580,0,0,(9272074051/500000000),(-(2)),(-(2)),(-(2)),(2),(-(2361/200000000)),(28937/40000000),(-(1)),(0),(0))
# Left out here: 63 repetitive lines.

u620x=lin(2,1639,3569,3547,3548,3549,3570,3589,3590,3603,(-(359276177/125000000)),(1),(1),(1),(1),(-(1)),(-(1)),(1),(-(2)),(-(1)))
assert mm(2)+mm(1639)+mm(3569)+mm(3547)+mm(3548)+mm(3549)+mm(3570)+mm(3589)+mm(3590)+mm(3603)==0 and sqrt(u620x)<=(101/100000000000)
u621x=lin(3592,3593,3595,3596,3598,3600,3602,0,1,3603,(1),(1),(1),(-(2)),(1),(1),(1),(131681/100000000),(729/250000000),(1))
assert mm(3592)+mm(3593)+mm(3595)+mm(3596)+mm(3598)+mm(3600)+mm(3602)+mm(0)+mm(1)+mm(3603)==0 and sqrt(u621x)<=(209/5000000)
u622x=pn(0,1,29,48,77,3,0,3604,1)
assert 1<=1 and mm(3604)==0 and u622x<=(21/400000)
u623x=lin(0,1637,3561,3562,3563,3564,1,2,3605,0,(-(707251491/500000000)),(1),(1),(1),(-(1)),(-(1)),(-(1342801/1000000000)),(79014593/500000000),(-(1)),(0))
assert mm(0)+mm(1637)+mm(3561)+mm(3562)+mm(3563)+mm(3564)+mm(1)+mm(2)+mm(3605)+mm(0)==0 and sqrt(u623x)<=(101/100000000000)
u624x=ov(3605,3605)
assert mm(3605)==0 and sqrt(u624x)<=(129/50)
u625x=pn(0,1,0,0,146,90,3605,3606,1)
assert mm(3606)==0 and u625x<=(101/100000000000)
u626x=pn(0,1,1400,36,1436,4,2,3607,1)
assert 1<=1 and mm(3607)==0 and u626x<=(139/1000000000)
u627x=lin(2,1639,3569,3547,3549,3570,0,1,3608,0,(-(2098448937/1000000000)),(1),(1),(1),(-(1)),(-(1)),(158028609/1000000000),(-(25350857/1000000000)),(-(1)),(0))
assert mm(2)+mm(1639)+mm(3569)+mm(3547)+mm(3549)+mm(3570)+mm(0)+mm(1)+mm(3608)+mm(0)==0 and sqrt(u627x)<=(101/100000000000)
u628x=ov(3608,3608)
assert mm(3608)==0 and sqrt(u628x)<=(539/1000)
u629x=pn(0,1,0,0,1512,58,3608,3609,1)
assert mm(3609)==0 and u629x<=(101/100000000000)
u630x=pn(0,1,2304,12,2316,0,1,3610,1)
assert 1<=1 and mm(3610)==0 and u630x<=(111/100000000000)
u631x=lin(1,1638,3585,3553,3555,3586,0,2,3611,0,(-(2019906217/1000000000)),(1),(1),(1),(-(1)),(-(1)),(-(168507/125000000)),(-(25351021/1000000000)),(-(1)),(0))
assert mm(1)+mm(1638)+mm(3585)+mm(3553)+mm(3555)+mm(3586)+mm(0)+mm(2)+mm(3611)+mm(0)==0 and sqrt(u631x)<=(101/100000000000)
u632x=ov(3611,3611)
assert mm(3611)==0 and sqrt(u632x)<=(33/625)
u633x=pn(0,1,0,0,2328,12,3611,3612,1)
assert mm(3612)==0 and u633x<=(101/100000000000)
u634x=lin(3,1640,1654,3535,3536,3604,3606,3607,3609,3613,(-(4950843359/500000000)),(1),(1),(1),(1),(1),(1),(1),(1),(-(1)))
assert mm(3)+mm(1640)+mm(1654)+mm(3535)+mm(3536)+mm(3604)+mm(3606)+mm(3607)+mm(3609)+mm(3613)==0 and sqrt(u634x)<=(101/100000000000)
u635x=lin(3610,3612,3613,0,0,0,0,0,0,0,(1),(1),(1),(0),(0),(0),(0),(0),(0),(0))
assert mm(3610)+mm(3612)+mm(3613)+mm(0)+mm(0)+mm(0)+mm(0)+mm(0)+mm(0)+mm(0)==0 and sqrt(u635x)<=(147/100000)
u636x=ov(3614,3614)
u637x=jf(0,0,774,124,0,774,124,0,0,0)
u638x=jf(1,0,774,124,0,774,124,0,0,0)
u639x=ov(0,3614)
u640x=sf(0,774,124,0,1110,124,0)
u641x=jf(0,1,774,124,0,774,124,0,3614,3614)
u642x=jf(1,1,774,124,0,774,124,0,3614,3614)
u643x=jf(0,1,774,124,0,1110,124,0,3614,0)
u644x=jf(1,1,774,124,0,1110,124,0,3614,0)
u645x=jf(0,1,1110,124,0,1110,124,0,0,0)
u646x=jf(1,1,1110,124,0,1110,124,0,0,0)
assert mm(3614)==0 and sqrt(u636x)<=(361/500) and sqrt(u637x+u638x-2*(u175x*u639x+real(4786697/10000000)*u640x)+(u641x+u642x)+2*(real(4786697/10000000)*u643x+abs(real(4786697/10000000))*u644x)+real(4786697/10000000)**2*(u645x+u646x))<=(333/1000000)
u647x=lin(0,1637,1653,3614,1,2,0,0,0,0,(-(19882031291/1000000000)),(2),(2),(4),(-(5447/31250000)),(-(28419/1000000000)),(0),(0),(0),(0))
assert mm(0)+mm(1637)+mm(1653)+mm(3614)+mm(1)+mm(2)+mm(0)+mm(0)+mm(0)+mm(0)==0 and sqrt(u647x)<=(79/5000)
assert sqrt(u175x)<=(557/100000)
u648x=lin(0,1637,1653,3614,1,2,0,0,0,0,(19882031291/1000000000),(-(2)),(-(2)),(-(4)),(5447/31250000),(28419/1000000000),(0),(0),(0),(0))
assert mm(0)+mm(1637)+mm(1653)+mm(3614)+mm(1)+mm(2)+mm(0)+mm(0)+mm(0)+mm(0)==0 and sqrt(u648x)<=(79/5000)
assert mm(0)+mm(1637)+mm(1653)+mm(3614)+mm(1)+mm(2)+mm(0)+mm(0)+mm(0)+mm(0)==0 and sqrt(u647x)<=(79/5000)
u649x=ov(3615,3615)
u650x=jf(0,0,1952,30,0,1952,30,0,1,1)
u651x=jf(1,0,1952,30,0,1952,30,0,1,1)
u652x=ov(1,3615)
u653x=sf(0,1952,30,0,2116,0,0)
u654x=jf(0,1,1952,30,0,1952,30,0,3615,3615)
u655x=jf(1,1,1952,30,0,1952,30,0,3615,3615)
u656x=jf(0,1,1952,30,0,2116,0,0,3615,1)
u657x=jf(1,1,1952,30,0,2116,0,0,3615,1)
u658x=jf(0,1,2116,0,0,2116,0,0,1,1)
u659x=jf(1,1,2116,0,0,2116,0,0,1,1)
assert mm(3615)==0 and sqrt(u649x)<=(663/1000) and sqrt(u650x+u651x-2*(u339x*u652x+real(0)*u653x)+(u654x+u655x)+2*(real(0)*u656x+abs(real(0))*u657x)+real(0)**2*(u658x+u659x))<=(141/1000000)
# Left out here: 45 repetitive lines.

u694x=lin(1,1638,3553,3555,3617,3618,0,2,0,0,(-(1342763231/500000000)),(1),(1),(-(1)),(1),(1),(71973/1000000000),(-(377041/500000000)),(0),(0))
assert mm(1)+mm(1638)+mm(3553)+mm(3555)+mm(3617)+mm(3618)+mm(0)+mm(2)+mm(0)+mm(0)==0 and sqrt(u694x)<=(121/125000)
assert sqrt(u91x)<=(117/10000)
u695x=lin(1,1638,3553,3555,3617,3618,0,2,0,0,(1342763231/500000000),(-(1)),(-(1)),(1),(-(1)),(-(1)),(-(71973/1000000000)),(377041/500000000),(0),(0))
assert mm(1)+mm(1638)+mm(3553)+mm(3555)+mm(3617)+mm(3618)+mm(0)+mm(2)+mm(0)+mm(0)==0 and sqrt(u695x)<=(121/125000)
u696x=lin(3543,3,0,0,0,0,0,0,0,0,(2),(-(158031367/500000000)),(0),(0),(0),(0),(0),(0),(0),(0))
assert mm(3543)+mm(3)+mm(0)+mm(0)+mm(0)+mm(0)+mm(0)+mm(0)+mm(0)+mm(0)==0 and sqrt(u696x)<=(201/1000)
u697x=lin(3576,3540,0,1,0,0,0,0,0,0,(-(1)),(1),(-(6328627/250000000)),(359531/1000000000),(0),(0),(0),(0),(0),(0))
assert mm(3576)+mm(3540)+mm(0)+mm(1)+mm(0)+mm(0)+mm(0)+mm(0)+mm(0)+mm(0)==0 and sqrt(u697x)<=(137/50000)
assert sqrt(u255x)<=(77/50000)
u698x=lin(3576,3540,0,1,0,0,0,0,0,0,(1),(-(1)),(6328627/250000000),(-(359531/1000000000)),(0),(0),(0),(0),(0),(0))
assert mm(3576)+mm(3540)+mm(0)+mm(1)+mm(0)+mm(0)+mm(0)+mm(0)+mm(0)+mm(0)==0 and sqrt(u698x)<=(137/50000)
u699x=lin(3573,3,0,0,0,0,0,0,0,0,(-(2)),(-(6339199/125000000)),(0),(0),(0),(0),(0),(0),(0),(0))
assert mm(3573)+mm(3)+mm(0)+mm(0)+mm(0)+mm(0)+mm(0)+mm(0)+mm(0)+mm(0)==0 and sqrt(u699x)<=(109/20000)
u700x=ov(3619,3619)
u701x=jf(0,0,2228,12,0,2228,12,0,3,3)
u702x=jf(1,0,2228,12,0,2228,12,0,3,3)
u703x=ov(3,3619)
u704x=jf(0,1,2228,12,0,2228,12,0,3619,3619)
u705x=jf(1,1,2228,12,0,2228,12,0,3619,3619)
u706x=jf(0,1,2228,12,0,2266,0,0,3619,3)
u707x=jf(1,1,2228,12,0,2266,0,0,3619,3)
u708x=jf(0,1,2266,0,0,2266,0,0,3,3)
u709x=jf(1,1,2266,0,0,2266,0,0,3,3)
assert mm(3619)==0 and sqrt(u700x)<=(7/5) and sqrt(u701x+u702x-2*(u419x*u703x+real(0)*u666x)+(u704x+u705x)+2*(real(0)*u706x+abs(real(0))*u707x)+real(0)**2*(u708x+u709x))<=(313/5000000)
u710x=lin(3,1640,3536,3619,0,0,0,0,0,0,(-(203466109/31250000)),(2),(2),(4),(0),(0),(0),(0),(0),(0))
# Left out here: 97 repetitive lines.

u787x=lin(3539,3540,1,2,0,0,0,0,0,0,(1),(-(1)),(-(359531/1000000000)),(6251/200000000),(0),(0),(0),(0),(0),(0))
# Left out here: 62 repetitive lines.

u837x=er(0,0,0,2,0,2,0)
u838x=er(1,0,0,2,0,2,0)
u839x=sf(1,774,124,0,774,124,0)
assert 0<real(8) and sqrt((u837x+u838x)*(u839x/8+8/2*u175x))<=(29/25000)
u840x=ip(2,0,2)
assert abs(u840x-(-(197085349/1250000000)))<=1/100000000
u841x=er(0,0,0,0,2,3,3)
u842x=er(1,0,0,0,2,3,3)
assert abs(u841x-(158031367/1000000000))+u842x<=1/100000000
u843x=kx(0,1952,30,0,1952,30,0,2,2)
u844x=kx(1,1952,30,0,1952,30,0,2,2)
assert sqrt(u843x+u844x)<=(149/1000000)
u845x=er(0,0,0,2,1,2,1)
u846x=er(1,0,0,2,1,2,1)
u847x=sf(1,1952,30,0,1952,30,0)
assert 0<real(11) and sqrt((u845x+u846x)*(u847x/11+11/2*u339x))<=(757/1000000)
u848x=ip(2,1,2)
assert abs(u848x-(101331063/2000000000))<=1/100000000
u849x=er(0,0,0,1,2,3,3)
u850x=er(1,0,0,1,2,3,3)
assert abs(u849x-(-(253567961/10000000000)))+u850x<=1/100000000
u851x=kx(0,2228,12,0,2228,12,0,2,2)
u852x=kx(1,2228,12,0,2228,12,0,2,2)
assert sqrt(u851x+u852x)<=(53/5000000)
u853x=ip(2,2,2)
assert abs(u853x-(-(79401113043/5000000000)))<=1/100000000
u854x=ip(2,3,3)
assert abs(u854x-(-(516391708189/5000000000)))<=1/100000000
u855x=er(0,0,0,2,2,3,3)
u856x=er(1,0,0,2,2,3,3)
assert abs(u855x-(3893760173/5000000000))+u856x<=1/100000000
u857x=kx(0,2328,12,1,2328,12,1,3,3)
u858x=kx(1,2328,12,1,2328,12,1,3,3)
assert sqrt(u857x+u858x)<=(131/2500000)
u859x=kx(0,2228,12,0,146,90,1,1,3)
u860x=kx(1,2228,12,0,146,90,1,1,3)
assert abs(u859x-(-(217/250000000000)))+u860x<=(201/100000000000000)
u861x=kx(0,2228,12,0,2228,12,0,1,1)
u862x=kx(1,2228,12,0,2228,12,0,1,1)
assert sqrt(u861x+u862x)<=(207/10000000)
u863x=kx(0,146,90,1,146,90,1,3,3)
u864x=kx(1,146,90,1,146,90,1,3,3)
assert sqrt(u863x+u864x)<=(147/10000)
u865x=kx(0,2228,12,0,774,124,0,0,2)
u866x=kx(1,2228,12,0,774,124,0,0,2)
assert abs(u865x-(-(567/500000000000)))+u866x<=(201/100000000000000)
u867x=kx(0,2228,12,0,2228,12,0,0,0)
u868x=kx(1,2228,12,0,2228,12,0,0,0)
assert sqrt(u867x+u868x)<=(261/10000000)
u869x=kx(0,774,124,0,774,124,0,2,2)
u870x=kx(1,774,124,0,774,124,0,2,2)
assert sqrt(u869x+u870x)<=(59/25000)
u871x=jf(0,0,2228,12,0,774,124,0,2,0)
u872x=jf(1,0,2228,12,0,774,124,0,2,0)
assert abs(u871x-(7/500000000000))+u872x<=(201/100000000000000)
u873x=sf(1,2228,12,0,2228,12,0)
assert 0<real(9) and sqrt((u837x+u838x)*(u873x/9+9/2*u419x))<=(103/10000000)
u874x=sf(0,2228,12,0,774,124,0)
assert abs(u874x-(1901/200000000000))<=(201/100000000000000)
u875x=kx(0,2228,12,0,1952,30,0,1,2)
u876x=kx(1,2228,12,0,1952,30,0,1,2)
assert abs(u875x-(97/250000000000))+u876x<=(201/100000000000000)
u877x=jf(0,0,2228,12,0,1952,30,0,2,1)
u878x=jf(1,0,2228,12,0,1952,30,0,2,1)
assert abs(u877x-(337/1000000000000))+u878x<=(201/100000000000000)
assert 0<real(9) and sqrt((u845x+u846x)*(u873x/9+9/2*u419x))<=(411/10000000)
u879x=sf(0,2228,12,0,1952,30,0)
assert abs(u879x-(-(1141/250000000000)))<=(201/100000000000000)
# Left out here: 279 repetitive lines.

assert fr(0,0)==3632 and fr(0,1)==0
assert mm(3632)==0
u1033x=ov(3632,3632)
assert u1033x<=(123/100)**2
u1034x=ov(0,3632)
u1035x=ov(1,3632)
u1036x=ov(2,3632)
assert abs(u1034x)+abs(u1035x)+abs(u1036x)<=1/1000000
assert oc(38,0)==(3389/4096) and oc(38,1)==(-(14)) and oc(38,2)==(-(8)) and oc(38,3)==(39677/1024) and oc(38,4)==(0) and oc(38,5)==(0)
assert oc(39,0)==(1) and oc(39,1)==(-(40)) and oc(39,2)==(0) and oc(39,3)==(32) and oc(39,4)==(0) and oc(39,5)==(0)
assert oc(40,0)==(1) and oc(40,1)==(0) and oc(40,2)==(-(40)) and oc(40,3)==(32) and oc(40,4)==(0) and oc(40,5)==(0)
@table(68,68)
def EXA(i:Nat,j:Nat)->Real:
    return fw(38,54,0,0,0,1653,i,j)
@table(8,8)
def ECA(a:Nat,b:Nat)->Real:
    return (ec(0,3,a,b,(707/4096),(0),(0),(4251/64),(339/128),(-(5311/256)))+ec(0,3,b,a,(707/4096),(0),(0),(4251/64),(339/128),(-(5311/256))))/2
assert psd(68,lambda i,m:rp(38,fr(54+i,2),fr(54+i,1),fr(54+m,2),fr(54+m,1))+sum(sum(EXA(m,60+a)*ECA(a,b) for a in range(8))*EXA(i,60+b) for b in range(8))+sum(EXA(m,68+a)*EXA(i,68+a) for a in range(0))-(0.000000000000000000001 if i==m else 0))
assert psd(30,lambda a,b:-rp(39,fr(54+a,0),fr(54+a,1),fr(54+b,0),fr(54+b,1))-(real(1) if a==b else 0))
assert psd(30,lambda a,b:-rp(40,fr(54+(30+a),0),fr(54+(30+a),1),fr(54+(30+b),0),fr(54+(30+b),1))-(real(1) if a==b else 0))
u1037x=eres(38,54,0,0,0,1653,3,(707/4096),(0),(0),(4251/64),(339/128),(-(5311/256)))
assert u1037x<=(81/50)
assert oc(41,0)==(3571/4096) and oc(41,1)==(-(14)) and oc(41,2)==(-(8)) and oc(41,3)==(35653/1024) and oc(41,4)==(0) and oc(41,5)==(0)
assert oc(42,0)==(1) and oc(42,1)==(-(40)) and oc(42,2)==(0) and oc(42,3)==(32) and oc(42,4)==(0) and oc(42,5)==(0)
assert oc(43,0)==(1) and oc(43,1)==(0) and oc(43,2)==(-(40)) and oc(43,3)==(32) and oc(43,4)==(0) and oc(43,5)==(0)
@table(68,68)
def EXB(i:Nat,j:Nat)->Real:
    return fw(41,122,0,0,0,1653,i,j)
@table(8,8)
def ECB(a:Nat,b:Nat)->Real:
    return (ec(0,3,a,b,(525/4096),(0),(0),(5391/32),(839/128),(-(263/16)))+ec(0,3,b,a,(525/4096),(0),(0),(5391/32),(839/128),(-(263/16))))/2
assert psd(68,lambda i,m:rp(41,fr(122+i,2),fr(122+i,1),fr(122+m,2),fr(122+m,1))+sum(sum(EXB(m,60+a)*ECB(a,b) for a in range(8))*EXB(i,60+b) for b in range(8))+sum(EXB(m,68+a)*EXB(i,68+a) for a in range(0))-(0.000000000000000000001 if i==m else 0))
assert psd(30,lambda a,b:-rp(42,fr(122+a,0),fr(122+a,1),fr(122+b,0),fr(122+b,1))-(real(1) if a==b else 0))
assert psd(30,lambda a,b:-rp(43,fr(122+(30+a),0),fr(122+(30+a),1),fr(122+(30+b),0),fr(122+(30+b),1))-(real(1) if a==b else 0))
u1038x=eres(41,122,0,0,0,1653,3,(525/4096),(0),(0),(5391/32),(839/128),(-(263/16)))
assert u1038x<=(39/25)
assert oc(44,0)==(1697/2048) and oc(44,1)==(-(14)) and oc(44,2)==(-(8)) and oc(44,3)==(18963/512) and oc(44,4)==(0) and oc(44,5)==(0)
assert oc(45,0)==(1) and oc(45,1)==(-(40)) and oc(45,2)==(0) and oc(45,3)==(32) and oc(45,4)==(0) and oc(45,5)==(0)
assert oc(46,0)==(1) and oc(46,1)==(0) and oc(46,2)==(-(40)) and oc(46,3)==(32) and oc(46,4)==(0) and oc(46,5)==(0)
@table(68,68)
def EXC(i:Nat,j:Nat)->Real:
    return fw(44,190,0,0,0,1653,i,j)
@table(8,8)
def ECC(a:Nat,b:Nat)->Real:
    return (ec(0,3,a,b,(351/2048),(0),(1),(12599/256),(279/64),(-(591/32)))+ec(0,3,b,a,(351/2048),(0),(1),(12599/256),(279/64),(-(591/32))))/2
assert psd(68,lambda i,m:rp(44,fr(190+i,2),fr(190+i,1),fr(190+m,2),fr(190+m,1))+sum(sum(EXC(m,60+a)*ECC(a,b) for a in range(8))*EXC(i,60+b) for b in range(8))+sum(EXC(m,68+a)*EXC(i,68+a) for a in range(0))-(0.000000000000000000001 if i==m else 0))
assert psd(30,lambda a,b:-rp(45,fr(190+a,0),fr(190+a,1),fr(190+b,0),fr(190+b,1))-(real(1) if a==b else 0))
assert psd(30,lambda a,b:-rp(46,fr(190+(30+a),0),fr(190+(30+a),1),fr(190+(30+b),0),fr(190+(30+b),1))-(real(1) if a==b else 0))
u1039x=eres(44,190,0,0,0,1653,3,(351/2048),(0),(1),(12599/256),(279/64),(-(591/32)))
assert u1039x<=(161/100)
assert oc(47,0)==(3571/4096) and oc(47,1)==(-(14)) and oc(47,2)==(-(8)) and oc(47,3)==(11795/256) and oc(47,4)==(0) and oc(47,5)==(0)
assert oc(48,0)==(1) and oc(48,1)==(-(40)) and oc(48,2)==(0) and oc(48,3)==(32) and oc(48,4)==(0) and oc(48,5)==(0)
assert oc(49,0)==(1) and oc(49,1)==(0) and oc(49,2)==(-(40)) and oc(49,3)==(32) and oc(49,4)==(0) and oc(49,5)==(0)
@table(68,68)
def EXD(i:Nat,j:Nat)->Real:
    return fw(47,258,0,0,3,1654,i,j)
@table(8,8)
def ECD(a:Nat,b:Nat)->Real:
    return (ec(3,1,a,b,(525/4096),(0),(1),(2571/64),(0),(0))+ec(3,1,b,a,(525/4096),(0),(1),(2571/64),(0),(0)))/2
assert psd(68,lambda i,m:rp(47,fr(258+i,2),fr(258+i,1),fr(258+m,2),fr(258+m,1))+sum(sum(EXD(m,60+a)*ECD(a,b) for a in range(8))*EXD(i,60+b) for b in range(8))+sum(EXD(m,68+a)*EXD(i,68+a) for a in range(0))-(0.000000000000000000001 if i==m else 0))
assert psd(30,lambda a,b:-rp(48,fr(258+a,0),fr(258+a,1),fr(258+b,0),fr(258+b,1))-(real(1) if a==b else 0))
assert psd(30,lambda a,b:-rp(49,fr(258+(30+a),0),fr(258+(30+a),1),fr(258+(30+b),0),fr(258+(30+b),1))-(real(1) if a==b else 0))
u1040x=eres(47,258,0,0,3,1654,1,(525/4096),(0),(1),(2571/64),(0),(0))
assert u1040x<=(203/100)
assert oc(50,0)==(2637/4096) and oc(50,1)==(-(14)) and oc(50,2)==(-(8)) and oc(50,3)==(60969/1024) and oc(50,4)==(0) and oc(50,5)==(0)
assert oc(51,0)==(1) and oc(51,1)==(-(40)) and oc(51,2)==(0) and oc(51,3)==(32) and oc(51,4)==(0) and oc(51,5)==(0)
assert oc(52,0)==(1) and oc(52,1)==(0) and oc(52,2)==(-(40)) and oc(52,3)==(32) and oc(52,4)==(0) and oc(52,5)==(0)
@table(68,68)
def EXE(i:Nat,j:Nat)->Real:
    return fw(50,326,0,0,3,1654,i,j)
@table(8,8)
def ECE(a:Nat,b:Nat)->Real:
    return (ec(3,1,a,b,(1459/4096),(0),(0),(11829/256),(0),(0))+ec(3,1,b,a,(1459/4096),(0),(0),(11829/256),(0),(0)))/2
assert psd(68,lambda i,m:rp(50,fr(326+i,2),fr(326+i,1),fr(326+m,2),fr(326+m,1))+sum(sum(EXE(m,60+a)*ECE(a,b) for a in range(8))*EXE(i,60+b) for b in range(8))+sum(EXE(m,68+a)*EXE(i,68+a) for a in range(0))-(0.000000000000000000001 if i==m else 0))
assert psd(30,lambda a,b:-rp(51,fr(326+a,0),fr(326+a,1),fr(326+b,0),fr(326+b,1))-(real(1) if a==b else 0))
assert psd(30,lambda a,b:-rp(52,fr(326+(30+a),0),fr(326+(30+a),1),fr(326+(30+b),0),fr(326+(30+b),1))-(real(1) if a==b else 0))
u1041x=eres(50,326,0,0,3,1654,1,(1459/4096),(0),(0),(11829/256),(0),(0))
assert u1041x<=(139/100)
assert oc(53,0)==(1023/1024) and oc(53,1)==(-(14)) and oc(53,2)==(-(8)) and oc(53,3)==(12789/1024) and oc(53,4)==(0) and oc(53,5)==(0)
assert oc(54,0)==(1) and oc(54,1)==(-(25)) and oc(54,2)==(0) and oc(54,3)==(25/2) and oc(54,4)==(0) and oc(54,5)==(0)
assert oc(55,0)==(1) and oc(55,1)==(0) and oc(55,2)==(-(25)) and oc(55,3)==(25/2) and oc(55,4)==(0) and oc(55,5)==(0)
@table(68,121)
def EX1(i:Nat,j:Nat)->Real:
    return fw(53,394,1,53,0,1653,i,j)
@table(8,8)
def EC1(a:Nat,b:Nat)->Real:
    return (ec(0,3,a,b,(1/1024),(0),(0),(12001/64),(5601/64),(1121/64))+ec(0,3,b,a,(1/1024),(0),(0),(12001/64),(5601/64),(1121/64)))/2
assert psd(68,lambda i,m:rp(53,fr(394+i,2),fr(394+i,1),fr(394+m,2),fr(394+m,1))+sum(sum(EX1(m,60+a)*EC1(a,b) for a in range(8))*EX1(i,60+b) for b in range(8))+sum(EX1(m,68+a)*EX1(i,68+a) for a in range(53))-(0.000000000000000000001 if i==m else 0))
assert psd(30,lambda a,b:-rp(54,fr(394+a,0),fr(394+a,1),fr(394+b,0),fr(394+b,1))-(real(1) if a==b else 0))
assert psd(30,lambda a,b:-rp(55,fr(394+(30+a),0),fr(394+(30+a),1),fr(394+(30+b),0),fr(394+(30+b),1))-(real(1) if a==b else 0))
u1042x=eres(53,394,1,53,0,1653,3,(1/1024),(0),(0),(12001/64),(5601/64),(1121/64))
assert u1042x<=(29/100)
assert oc(56,0)==(497/512) and oc(56,1)==(-(14)) and oc(56,2)==(-(8)) and oc(56,3)==(25209/1024) and oc(56,4)==(0) and oc(56,5)==(0)
assert oc(57,0)==(1) and oc(57,1)==(-(25)) and oc(57,2)==(0) and oc(57,3)==(25/2) and oc(57,4)==(0) and oc(57,5)==(0)
assert oc(58,0)==(1) and oc(58,1)==(0) and oc(58,2)==(-(25)) and oc(58,3)==(25/2) and oc(58,4)==(0) and oc(58,5)==(0)
@table(68,98)
def EX2(i:Nat,j:Nat)->Real:
    return fw(56,462,0,30,0,1653,i,j)
@table(8,8)
def EC2(a:Nat,b:Nat)->Real:
    return (ec(0,3,a,b,(15/512),(0),(0),(44899/256),(3947/256),(-(857/128)))+ec(0,3,b,a,(15/512),(0),(0),(44899/256),(3947/256),(-(857/128))))/2
assert psd(68,lambda i,m:rp(56,fr(462+i,2),fr(462+i,1),fr(462+m,2),fr(462+m,1))+sum(sum(EX2(m,60+a)*EC2(a,b) for a in range(8))*EX2(i,60+b) for b in range(8))+sum(EX2(m,68+a)*EX2(i,68+a) for a in range(30))-(0.000000000000000000001 if i==m else 0))
assert psd(30,lambda a,b:-rp(57,fr(462+a,0),fr(462+a,1),fr(462+b,0),fr(462+b,1))-(real(1) if a==b else 0))
assert psd(30,lambda a,b:-rp(58,fr(462+(30+a),0),fr(462+(30+a),1),fr(462+(30+b),0),fr(462+(30+b),1))-(real(1) if a==b else 0))
u1043x=eres(56,462,0,30,0,1653,3,(15/512),(0),(0),(44899/256),(3947/256),(-(857/128)))
assert u1043x<=(3/4)
assert all(mm(fr(1+i,0))<=1 and all(rv1(1,0,1,1+i,1+j)<=0.00001 for j in range(i+1)) for i in range(14))
@table(14,14)
def RV0(i:Nat,j:Nat)->Real:
    return rv1(0,0,1,1+i,1+j) if j<=i else 0
assert psd(14,lambda i,j:(0.999 if i==j else 0)-RV0(max(i,j),min(i,j)))
assert all(mm(fr(15+i,0))<=1 and all(rv1(1,3,0,15+i,15+j)<=0.00001 for j in range(i+1)) for i in range(15))
@table(15,15)
def RV1(i:Nat,j:Nat)->Real:
    return rv1(0,3,0,15+i,15+j) if j<=i else 0
assert psd(15,lambda i,j:(0.999 if i==j else 0)-RV1(max(i,j),min(i,j)))
assert all(mm(fr(30+i,0))<=1 and all(rv1(1,1,1,30+i,30+j)<=0.00001 for j in range(i+1)) for i in range(9))
@table(9,9)
def RV2(i:Nat,j:Nat)->Real:
    return rv1(0,1,1,30+i,30+j) if j<=i else 0
assert psd(9,lambda i,j:(0.999 if i==j else 0)-RV2(max(i,j),min(i,j)))
assert all(ta(1+t,0)==0 or ta(1+t,1)==3 for t in range(2))
assert oc(59,0)==(17/16) and oc(59,1)==(-(14)) and oc(59,2)==(-(8)) and oc(59,3)==(0) and oc(59,4)==(0) and oc(59,5)==(0)
assert all(a<3 or mm(fr(39+a,0))!=0 for a in range(15))
assert all(mm(i)==0 and all(er(1,0,0,i,j,0,0)+er(1,0,0,i,j,1,1)+er(1,0,0,i,j,3,3)<=0.00001 for j in range(7)) for i in range(7))
assert psd(7,lambda i,j:(-0.002 if i==j else 0)-(ip(59,i,j)+(141/10)*ov(i,j)-100*(ov(0,i)*ov(0,j)+ov(1,i)*ov(1,j)+ov(2,i)*ov(2,j))-(real(1000) if i==3 and j==3 else 0)+(er(0,0,0,i,j,0,0)+er(0,0,0,i,j,1,1)+er(0,0,0,i,j,3,3))))
```

The certificate's arrays, by value or by size: rc: 2 × 3 × 16 × 124 × 4; eg: 2 × 11 × 124 × 125; nd: 2 × 320; yc: 2 × 11 × 52 × 52; raw: 3678 × 19 × 24; tc: 2421; to: 2421 × 2; size = 3678; nkin = 1637; nop = 60; mk: 3678; oc: 60 × 6; fr: 530 × 3; hc: 17213; he: 17213 × 5; hx: 17213 × 20; hn: 22873 × 5.

## Proof

Comments that start with `-->` or `/->` are Lean's own output: what is new in the first goal and its hypotheses before the next tactic, apart from very long entries. In them, … is a subterm that hasn't changed since that goal or hypothesis was last shown.

```lean
/-! ## Basic -/
section Basic
open MeasureTheory Filter Asymptotics Topology
noncomputable section
namespace Sol

def cA : Space := !₂[0, 0, -0.545]
def cB : Space := !₂[0, 0, 0.955]
def ee (i : Fin 3) : Space := EuclideanSpace.single i 1
def ss (x : Space) : ℝ := 3 * (‖x - cA‖ + ‖x - cB‖ + 3 / 2)⁻¹
def et (x : Space) : ℝ := 2 / 3 * (‖x - cA‖ - ‖x - cB‖)
def om (x : Space) : ℝ := ‖x - cA‖⁻¹ + ‖x - cB‖⁻¹
def pd (i : Fin 3) (f : Space → ℝ) (x : Space) : ℝ := fderiv ℝ f x (ee i)

lemma nsq (x y : Space) : ‖x - y‖ ^ 2 = (x 0 - y 0) ^ 2 + (x 1 - y 1) ^ 2 + (x 2 - y 2) ^ 2 := by
  simp [EuclideanSpace.norm_sq_eq, Fin.sum_univ_three]
lemma nsqA (x : Space) : ‖x - cA‖ ^ 2 = x 0 ^ 2 + x 1 ^ 2 + (x 2 + 0.545) ^ 2 := by
  rw [nsq]; simp [cA]
lemma nsqB (x : Space) : ‖x - cB‖ ^ 2 = x 0 ^ 2 + x 1 ^ 2 + (x 2 - 0.955) ^ 2 := by
  rw [nsq]; simp [cB]
lemma dAB : ‖cA - cB‖ = 3 / 2 := by
  rw [← sq_eq_sq₀ (norm_nonneg _) (by norm_num), nsqB]; simp [cA]; /-> ⊢ (-0.545 - 0.955) ^ 2 = (3 / 2) ^ 2 -/ norm_num
lemma tri (x y z : Space) : ‖x - z‖ ≤ ‖x - y‖ + ‖y - z‖ := norm_sub_le_norm_sub_add_norm_sub x y z
lemma triAB (x : Space) : 3 / 2 ≤ ‖x - cA‖ + ‖x - cB‖ ∧ ‖x - cA‖ ≤ ‖x - cB‖ + 3 / 2 ∧
    ‖x - cB‖ ≤ ‖x - cA‖ + 3 / 2 := by
  refine ⟨?_, ?_, ?_⟩ <;>
    linarith [tri cA x cB, tri x cB cA, tri x cA cB, dAB, norm_sub_rev cA x, norm_sub_rev cA cB]
lemma ss_pos (x) : 0 < ss x := by unfold ss; /-> ⊢ 0 < 3 * (‖x - cA‖ + ‖x - cB‖ + 3 / 2)⁻¹ -/ positivity
lemma ss_mul (x) : ss x * (‖x - cA‖ + ‖x - cB‖ + 3 / 2) = 3 := by unfold ss; /-> ⊢ 3 * (‖x - cA‖ + ‖x - cB‖ + 3 / 2)⁻¹ * (‖x - cA‖ + ‖x - cB‖ + 3 / 2) = 3 -/ field_simp
lemma ss_le (x) : ss x ≤ 1 := by nlinarith [ss_mul x, ss_pos x, (triAB x).1]
lemma et_le (x) : |et x| ≤ 1 := by
  obtain ⟨-, a, b⟩ := triAB x
  --> a : ‖x - cA‖ ≤ ‖x - cB‖ + 3 / 2;  b : ‖x - cB‖ ≤ ‖x - cA‖ + 3 / 2
  rw [abs_le, et]; /-> ⊢ -1 ≤ 2 / 3 * (‖x - cA‖ - ‖x - cB‖) ∧ 2 / 3 * (‖x - cA‖ - ‖x - cB‖) ≤ 1 -/ constructor <;> linarith
lemma om_nn (x) : 0 ≤ om x := by unfold om; /-> ⊢ 0 ≤ ‖x - cA‖⁻¹ + ‖x - cB‖⁻¹ -/ positivity
@[fun_prop] lemma ss_cont : Continuous ss := by
  unfold ss; /-> ⊢ Continuous fun x => 3 * (‖x - cA‖ + ‖x - cB‖ + 3 / 2)⁻¹ -/ exact continuous_const.mul (Continuous.inv₀ (by fun_prop) fun x => by positivity)
@[fun_prop] lemma et_cont : Continuous et := by unfold et; fun_prop
@[fun_prop] lemma om_meas : Measurable om := by unfold om; fun_prop
@[fun_prop] lemma pd_meas (i f) : Measurable (pd i f) := measurable_fderiv_apply_const ℝ f _
lemma coord_le (x y : Space) (i) : |x i - y i| ≤ ‖x - y‖ := by
  simpa using PiLp.norm_apply_le (x - y) i
lemma dist_ss (x y : Space) : ‖x - y‖ * (ss x * ss y) ≤ 6 := by
  have h : ∀ x, ‖x - cA‖ * ss x ≤ 3 := fun x => by
    --> ⊢ ‖x - cA‖ * ss x ≤ 3
    nlinarith [ss_mul x, ss_pos x, norm_nonneg (x - cB)]
  have := tri x cA y
  --> this : ‖x - y‖ ≤ ‖x - cA‖ + ‖cA - y‖
  rw [norm_sub_rev cA] at this
  --> this : ‖x - y‖ ≤ ‖x - cA‖ + ‖y - cA‖
  have hx := ss_pos x; have hy := ss_pos y
  --> hx : 0 < ss x;  hy : 0 < ss y
  nlinarith [mul_le_mul_of_nonneg_right this (mul_pos hx hy).le,
    mul_le_mul_of_nonneg_right (h x) hy.le, mul_le_mul_of_nonneg_right (h y) hx.le, ss_le x, ss_le y]

lemma ae_cof {p : Space → Prop} (h : ∀ᶠ x in cofinite, p x) : ∀ᵐ x, p x :=
  Set.Finite.measure_zero h _

/-- Measurable, and dominated off a finite set. -/
def Bd (w f : Space → ℝ) : Prop := Measurable f ∧ f =O[cofinite] w

variable {f g w w' : Space → ℝ} {x y : Space} {i : Fin 3} {k l : ℤ}

lemma Bd.of (C : ℝ) (h : ∀ x, |f x| ≤ C * w x) (hw : ∀ x, 0 ≤ w x) (m : Measurable f := by fun_prop) :
    Bd w f := ⟨m, IsBigO.of_bound C (.of_forall fun x => by simpa [abs_of_nonneg (hw x)] using h x)⟩
lemma Bd.add (a : Bd w f) (b : Bd w g) : Bd w fun x => f x + g x := ⟨a.1.add b.1, a.2.add b.2⟩
lemma Bd.sub (a : Bd w f) (b : Bd w g) : Bd w fun x => f x - g x := ⟨a.1.sub b.1, a.2.sub b.2⟩
lemma Bd.cmul (c : ℝ) (a : Bd w f) : Bd w fun x => c * f x := ⟨a.1.const_mul c, a.2.const_mul_left c⟩
lemma Bd.mul (a : Bd w f) (b : Bd w' g) : Bd (fun x => w x * w' x) fun x => f x * g x :=
  ⟨a.1.mul b.1, a.2.mul b.2⟩
lemma Bd.trans (a : Bd w f) (b : Bd w' w) : Bd w' f := ⟨a.1, a.2.trans b.2⟩
lemma Bd.zero : Bd w fun _ => 0 := ⟨measurable_const, isBigO_zero _ _⟩
lemma Bd.refl (m : Measurable w := by fun_prop) : Bd w w := ⟨m, isBigO_refl _ _⟩
lemma Bd.congr (a : Bd w f) (h : ∀ᶠ x in cofinite, g x = f x) : Bd w g :=
  ⟨a.1.measurable_of_countable_ne (Set.Finite.countable (h.mono fun _ e => e.symm)),
    a.2.congr' (h.mono fun _ e => e.symm) .rfl⟩
lemma Bd.cg (a : Bd w f) (h : ∀ x, g x = f x := by intro x; ring) : Bd w g := a.congr (.of_forall h)
lemma Bd.cw (a : Bd w f) (h : ∀ x, w' x = w x := by intro x; ring) : Bd w' f := by rwa [funext h]
lemma Bd.sum {ι} (s : Finset ι) {f : ι → Space → ℝ} (h : ∀ i ∈ s, Bd w (f i)) :
    Bd w fun x => ∑ i ∈ s, f i x := by
  classical
  induction s using Finset.induction with
  --> h : ∀ i ∈ ∅, Bd w (f i)  ⊢ Bd w fun x => ∑ i ∈ ∅, f i x
  | empty => simpa using Bd.zero
  | insert a s ha ih =>
    --> a : ι;  ha : a ∉ s;  ih : (∀ i ∈ s, Bd w (f i)) → Bd w fun x => ∑ i ∈ s, f i x
    --> h : ∀ i ∈ insert a s, Bd w (f i)  ⊢ Bd w fun x => ∑ i ∈ insert a s, f i x
    simpa [ha] using (h a (by simp)).add (ih fun i hi => h i (by simp [hi]))
lemma Bd.bound (a : Bd w f) (hw : ∀ x, 0 ≤ w x) : ∃ C > 0, ∀ᶠ x in cofinite, |f x| ≤ C * w x := by
  obtain ⟨C, h, hC⟩ := a.2.exists_pos
  --> C : ℝ;  h : C > 0;  hC : IsBigOWith C cofinite f w
  exact ⟨C, h, hC.bound.mono fun x hx => by simpa [abs_of_nonneg (hw x)] using hx⟩
lemma Bd.int (a : Bd w f) (h : Integrable w) : Integrable f := by
  obtain ⟨C, hC⟩ := a.2.bound
  --> C : ℝ;  hC : ∀ᶠ (x : Space) in cofinite, ‖f x‖ ≤ C * ‖w x‖
  exact (h.norm.const_mul C).mono' a.1.aestronglyMeasurable (ae_cof hC)

abbrev B0 (k : ℤ) := Bd fun x => ss x ^ k
abbrev B1 (k : ℤ) := Bd fun x => ss x ^ k * om x

lemma ssz (x) (k : ℤ) : 0 < ss x ^ k := zpow_pos (ss_pos x) k
lemma ssz_add (x) (k l : ℤ) : ss x ^ (k + l) = ss x ^ k * ss x ^ l := zpow_add₀ (ss_pos x).ne' k l
lemma b0_pow (h : l ≤ k) : B0 l fun x => ss x ^ k :=
  Bd.of 1 (fun x => by
    --> ⊢ |ss x ^ k| ≤ 1 * ss x ^ l
    rw [abs_of_pos (ssz x k), one_mul]; /-> ⊢ ss x ^ k ≤ ss x ^ l -/ exact zpow_le_zpow_right_of_le_one₀ (ss_pos x) (ss_le x) h)
    fun x => (ssz x l).le
lemma Bd.le0 (a : B0 k f) (l : ℤ) (h : l ≤ k := by omega) : B0 l f := a.trans (b0_pow h)
lemma Bd.le1 (a : B1 k f) (l : ℤ) (h : l ≤ k := by omega) : B1 l f := a.trans ((b0_pow h).mul .refl)
lemma Bd.m00 (a : B0 k f) (b : B0 l g) (n : ℤ) (h : n ≤ k + l := by omega) :
    B0 n fun x => f x * g x := Bd.le0 ((a.mul b).cw fun x => ssz_add x k l) n h
lemma Bd.m01 (a : B0 k f) (b : B1 l g) (n : ℤ) (h : n ≤ k + l := by omega) :
    B1 n fun x => f x * g x := Bd.le1 ((a.mul b).cw fun x => by rw [ssz_add x k l]; ring) n h
lemma b0_const (c : ℝ) : B0 0 fun _ => c := Bd.of |c| (by simp) (by simp)
lemma b0_ss : B0 1 ss := by simpa using b0_pow (le_refl 1)
lemma b0_dist (y) : B0 (-1) fun x => ‖x - y‖ :=
  Bd.of (6 / ss y) (fun x => by
    --> ⊢ |‖x - y‖| ≤ 6 / ss y * ss x ^ (-1)
    have := ss_pos x; have := ss_pos y; have := dist_ss x y
    --> this✝¹ : 0 < ss x;  this✝ : 0 < ss y;  this : ‖x - y‖ * (ss x * ss y) ≤ 6
    simp only [abs_norm, zpow_neg_one]; field_simp; linarith) fun x => (ssz x _).le
lemma b0_co (y : Space) (i) : B0 (-1) fun x => x i - y i :=
  (Bd.of 1 (fun x => by simpa using coord_le x y i) fun x => norm_nonneg (x - y)).trans (b0_dist y)
def un (y : Space) (i : Fin 3) (x : Space) : ℝ := (x i - y i) * ‖x - y‖⁻¹
lemma un_le (y i x) : |un y i x| ≤ 1 := by
  rw [un, abs_mul, abs_inv, abs_norm]; /-> ⊢ |x.ofLp i - y.ofLp i| * ‖x - y‖⁻¹ ≤ 1 -/ exact mul_inv_le_one_of_le₀ (coord_le x y i) (norm_nonneg _)
lemma un_sq (h : x ≠ y) : un y 0 x ^ 2 + un y 1 x ^ 2 + un y 2 x ^ 2 = 1 := by
  have : ‖x - y‖ ≠ 0 := by simpa [sub_eq_zero]
  unfold un; field_simp; /-> ⊢ (x.ofLp 0 - y.ofLp 0) ^ 2 + (x.ofLp 1 - y.ofLp 1) ^ 2 + (x.ofLp 2 - y.ofLp 2) ^ 2 = ‖x - y‖ ^ 2 -/ rw [nsq]
lemma b0_un (y i) : B0 0 (un y i) := Bd.of 1 (by simpa using un_le y i) (by simp) (by unfold un; /-> ⊢ Measurable fun x => (x.ofLp i - y.ofLp i) * ‖x - y‖⁻¹ -/ fun_prop)
lemma b1_inv (h : y = cA ∨ y = cB) : B1 0 fun x => ‖x - y‖⁻¹ :=
  Bd.of 1 (fun x => by rcases h with rfl | rfl <;> simp [om]) (by simpa using om_nn)
lemma Bd.to1 (a : B0 k f) (n : ℤ) (h : n ≤ k - 1 := by omega) : B1 n f :=
  ((a.m00 (b0_dist cA) (k - 1)).m01 (b1_inv (.inl rfl)) n).congr <|
    (eventually_cofinite_ne cA).mono fun x hx => by
      --> ⊢ f x = f x * ‖x - cA‖ * ‖x - cA‖⁻¹
      have : ‖x - cA‖ ≠ 0 := by simpa [sub_eq_zero]
      field_simp

lemma ss_dec (x) : ss x ≤ (6 / ss 0 + 1) * (1 + ‖x‖)⁻¹ := by
  have := ss_pos x; have := ss_pos 0; have h := dist_ss x 0; have := ss_le x
  --> this✝¹ : 0 < ss x;  this✝ : 0 < ss 0;  h : ‖x - 0‖ * (ss x * ss 0) ≤ 6;  this : ss x ≤ 1
  rw [sub_zero] at h; field_simp; /-> h : ‖x‖ * (ss x * ss 0) ≤ 6  ⊢ ss x * ss 0 * (1 + ‖x‖) ≤ 6 + ss 0 -/ nlinarith
lemma int_ss4 : Integrable fun x => ss x ^ (4 : ℤ) := by
  refine Bd.int (Bd.of ((6 / ss 0 + 1) ^ 4) (fun x => ?_) fun x => by positivity)
    (integrable_one_add_norm (E := Space) (r := 4) (by simp; /-> ⊢ 3 < 4 -/ norm_num))
  --> x : Space  ⊢ |ss x ^ 4| ≤ (6 / ss 0 + 1) ^ 4 * (1 + ‖x‖) ^ (-4)
  rw [abs_of_pos (ssz x 4), Real.rpow_neg (by positivity)]
  --> ⊢ ss x ^ 4 ≤ (6 / ss 0 + 1) ^ 4 * ((1 + ‖x‖) ^ 4)⁻¹
  have := pow_le_pow_left₀ (ss_pos x).le (ss_dec x) 4
  --> this : ss x ^ 4 ≤ ((6 / ss 0 + 1) * (1 + ‖x‖)⁻¹) ^ 4
  rw [mul_pow, inv_pow] at this
  --> this : ss x ^ 4 ≤ (6 / ss 0 + 1) ^ 4 * ((1 + ‖x‖) ^ 4)⁻¹
  exact_mod_cast this
lemma Bd.i0 (a : B0 4 f) : Integrable f := a.int int_ss4
def sg (x : Space) : ℝ := (Metric.ball 0 1).indicator (fun x => ‖x‖⁻¹ ^ 2) x
lemma sg_int : Integrable sg := by
  refine (integrable_indicator_iff measurableSet_ball).2 ?_
  --> ⊢ IntegrableOn (fun x => ‖x‖⁻¹ ^ 2) (Metric.ball 0 1) volume
  refine integrableOn_ball_of_norm_le_rpow (C := 1) (α := 2) (by simp) (by simp; /-> ⊢ 2 < 3 -/ norm_num)
    (.of_forall fun x => ?_) (Measurable.aestronglyMeasurable (by fun_prop))
  --> x : Space  ⊢ ‖‖x‖⁻¹ ^ 2‖ ≤ 1 * ‖x‖ ^ (-2)
  rw [Real.rpow_neg (by positivity)]; /-> ⊢ ‖‖x‖⁻¹ ^ 2‖ ≤ 1 * (‖x‖ ^ 2)⁻¹ -/ simp
lemma sg_le (x y) : ss x ^ 2 * ‖x - y‖⁻¹ ^ 2 ≤ sg (x - y) + ss x ^ 4 + 4 * (1 + ‖x - y‖) ^ (-4 : ℝ) := by
  have h1 := ss_pos x; have h2 := ss_le x
  --> h1 : 0 < ss x;  h2 : ss x ≤ 1
  have e : (1 + ‖x - y‖) ^ (-4 : ℝ) = (1 + ‖x - y‖)⁻¹ ^ 4 := by
    rw [Real.rpow_neg (by positivity)]; /-> ⊢ ((1 + ‖x - y‖) ^ 4)⁻¹ = (1 + ‖x - y‖)⁻¹ ^ 4 -/ simp
  rw [e, sg]
  --> ⊢ ss x ^ 2 * ‖x - y‖⁻¹ ^ 2 ≤ (Metric.ball 0 1).indicator (fun x => ‖x‖⁻¹ ^ 2) (x - y) + ss x ^ 4 + 4 * (1 + ‖x - y‖)⁻¹ ^ 4
  by_cases h : ‖x - y‖ < 1
  --> h : ‖x - y‖ < 1
  · rw [Set.indicator_of_mem (by simpa)]
    --> ⊢ ss x ^ 2 * ‖x - y‖⁻¹ ^ 2 ≤ ‖x - y‖⁻¹ ^ 2 + ss x ^ 4 + 4 * (1 + ‖x - y‖)⁻¹ ^ 4
    have : ss x ^ 2 * ‖x - y‖⁻¹ ^ 2 ≤ ‖x - y‖⁻¹ ^ 2 := mul_le_of_le_one_left (by positivity) (by nlinarith)
    have : 0 ≤ ss x ^ 4 + 4 * (1 + ‖x - y‖)⁻¹ ^ 4 := by positivity
    linarith
  --> h : ¬‖x - y‖ < 1
  · rw [Set.indicator_of_notMem (by simpa using h)]
    --> ⊢ ss x ^ 2 * ‖x - y‖⁻¹ ^ 2 ≤ 0 + ss x ^ 4 + 4 * (1 + ‖x - y‖)⁻¹ ^ 4
    have h0 : 0 < ‖x - y‖ := by linarith
    have : ‖x - y‖⁻¹ ≤ 2 * (1 + ‖x - y‖)⁻¹ := by field_simp; /-> ⊢ 1 + ‖x - y‖ ≤ ‖x - y‖ * 2 -/ linarith
    have : ss x ^ 2 * ‖x - y‖⁻¹ ^ 2 ≤ ss x ^ 2 * (2 * (1 + ‖x - y‖)⁻¹) ^ 2 := by gcongr
    nlinarith [sq_nonneg (ss x ^ 2 - 2 * (1 + ‖x - y‖)⁻¹ ^ 2)]
lemma int_r2 : ∃ C, ∀ y, Integrable (fun x => ss x ^ 2 * ‖x - y‖⁻¹ ^ 2) ∧
    ∫ x, ss x ^ 2 * ‖x - y‖⁻¹ ^ 2 ≤ C := by
  have h4 : Integrable fun x => ss x ^ 4 := by exact_mod_cast int_ss4
  have h := sg_int.add ((integrable_one_add_norm (E := Space) (μ := volume) (r := 4)
    (by simp; norm_num)).const_mul 4)
  --> h : Integrable (sg + fun x => 4 * (1 + ‖x‖) ^ (-4)) volume
  refine ⟨(∫ x, (sg + fun x : Space => 4 * (1 + ‖x‖) ^ (-4 : ℝ)) x) + ∫ x, ss x ^ 4, fun y => ?_⟩
  --> y : Space
  --> ⊢ … ∧ … ≤ (∫ (x : Space), (sg + fun x => 4 * (1 + ‖x‖) ^ (-4)) x) + ∫ (x : Space), ss x ^ 4
  have h' := (h.comp_sub_right y).add h4
  --> h' : Integrable ((fun t => (sg + fun x => 4 * (1 + ‖x‖) ^ (-4)) (t - y)) + fun x => ss x ^ 4) volume
  have i : Integrable (fun x => ss x ^ 2 * ‖x - y‖⁻¹ ^ 2) :=
    h'.mono' (Measurable.aestronglyMeasurable (by fun_prop)) (.of_forall fun x => by
      --> x : Space
      --> ⊢ ‖ss x ^ 2 * ‖x - y‖⁻¹ ^ 2‖ ≤ ((fun t => (sg + fun x => 4 * (1 + ‖x‖) ^ (-4)) (t - y)) + fun x => ss x ^ 4) x
      rw [Real.norm_of_nonneg (by positivity)]; simp only [Pi.add_apply]; /-> ⊢ ss x ^ 2 * ‖x - y‖⁻¹ ^ 2 ≤ sg (x - y) + 4 * (1 + ‖x - y‖) ^ (-4) + ss x ^ 4 -/ linarith [sg_le x y])
  refine ⟨i, (integral_mono i h' fun x => ?_).trans ?_⟩
  --> x : Space
  --> ⊢ ss x ^ 2 * ‖x - y‖⁻¹ ^ 2 ≤ ((fun t => (sg + fun x => 4 * (1 + ‖x‖) ^ (-4)) (t - y)) + fun x => ss x ^ 4) x
  · simp only [Pi.add_apply]; linarith [sg_le x y]
  --> ⊢ ∫ (x : Space), ((fun t => … (t - y)) + fun x => ss x ^ 4) x ≤ (∫ (x : Space), (sg + fun x => 4 * (1 + ‖x‖) ^ (-4)) x) + ∫ (x : Space), ss x ^ 4
  · rw [integral_add' (h.comp_sub_right y) h4, integral_sub_right_eq_self _ y]
lemma Bd.i2 (a : B0 2 f) (y z) : Integrable fun x => f x * (‖x - y‖⁻¹ * ‖x - z‖⁻¹) := by
  obtain ⟨C, h⟩ := int_r2
  --> C : ℝ
  --> h : ∀ (y : Space), Integrable (fun x => ss x ^ 2 * ‖x - y‖⁻¹ ^ 2) volume ∧ ∫ (x : Space), ss x ^ 2 * ‖x - y‖⁻¹ ^ 2 ≤ C
  refine ((a.mul (w' := fun x => ‖x - y‖⁻¹ ^ 2 + ‖x - z‖⁻¹ ^ 2) (Bd.of 1 (fun x => ?_)
    fun x => by positivity)).cw fun x => ?_).int ((h y).1.add (h z).1)
  --> x : Space  ⊢ |‖x - y‖⁻¹ * ‖x - z‖⁻¹| ≤ 1 * (‖x - y‖⁻¹ ^ 2 + ‖x - z‖⁻¹ ^ 2)
  · rw [abs_of_nonneg (by positivity)]
    --> ⊢ ‖x - y‖⁻¹ * ‖x - z‖⁻¹ ≤ 1 * (‖x - y‖⁻¹ ^ 2 + ‖x - z‖⁻¹ ^ 2)
    nlinarith [sq_nonneg (‖x - y‖⁻¹ - ‖x - z‖⁻¹), sq_nonneg ‖x - y‖⁻¹, sq_nonneg ‖x - z‖⁻¹]
  --> x : Space
  --> ⊢ ((fun x => ss x ^ 2 * ‖x - y‖⁻¹ ^ 2) + fun x => ss x ^ 2 * ‖x - z‖⁻¹ ^ 2) x = ss x ^ 2 * (‖x - y‖⁻¹ ^ 2 + ‖x - z‖⁻¹ ^ 2)
  · simp [zpow_ofNat, mul_add]
lemma Bd.i1r (a : B1 2 f) (y) : Integrable fun x => f x * ‖x - y‖⁻¹ :=
  ((a.mul .refl).cw fun x => by simp only [om, Pi.add_apply]; ring).int
    (((b0_pow (le_refl 2)).i2 cA y).add ((b0_pow (le_refl 2)).i2 cB y))
lemma Bd.i0r (a : B0 3 f) (y) : Integrable fun x => f x * ‖x - y‖⁻¹ := (a.to1 2).i1r y
lemma Bd.i1 (a : B1 3 f) : Integrable f :=
  (a.cw fun x => by simp only [om, Pi.add_apply]; ring).int
    (((b0_pow (le_refl 3)).i0r cA).add ((b0_pow (le_refl 3)).i0r cB))

lemma inv_lim (y : Space) : Tendsto (fun x : Space => ‖x - y‖⁻¹) (cocompact _) (𝓝 0) := by
  simpa [dist_eq_norm] using! (tendsto_dist_right_cocompact_atTop y).inv_tendsto_atTop
lemma Bd.limr (a : B0 0 f) (y) : Tendsto (fun x => f x * ‖x - y‖⁻¹) (cocompact _) (𝓝 0) :=
  ((a.mul (.refl (w := fun x => ‖x - y‖⁻¹))).2.mono cocompact_le_cofinite).trans_tendsto
    (by simpa using inv_lim y)
lemma Bd.lim (a : B0 1 f) : Tendsto f (cocompact _) (𝓝 0) :=
  ((a.to1 0).2.mono cocompact_le_cofinite).trans_tendsto
    (by simpa [om] using (inv_lim cA).add (inv_lim cB))

/-- `f` is differentiable at `x` with partial derivative `d`. -/
def PD (i : Fin 3) (f : Space → ℝ) (d : ℝ) (x : Space) : Prop :=
  ∃ L : Space →L[ℝ] ℝ, HasFDerivAt f L x ∧ L (ee i) = d

variable {d e : ℝ}
lemma PD.pd (a : PD i f d x) : pd i f x = d := by obtain ⟨L, h, rfl⟩ := a; /-> L : Space →L[ℝ] ℝ;  h : HasFDerivAt f L x  ⊢ Sol.pd i f x = L (ee i) -/ rw [Sol.pd, h.fderiv]
lemma PD.of (h : DifferentiableAt ℝ f x) : PD i f (Sol.pd i f x) x := ⟨_, h.hasFDerivAt, rfl⟩
lemma PD.const (c : ℝ) : PD i (fun _ => c) 0 x := ⟨_, hasFDerivAt_const c x, rfl⟩
lemma PD.cg (a : PD i f d x) (h : e = d := by ring) : PD i f e x := h ▸ a
lemma PD.add (a : PD i f d x) (b : PD i g e x) : PD i (fun x => f x + g x) (d + e) x := by
  obtain ⟨L, h, rfl⟩ := a; obtain ⟨M, h', rfl⟩ := b; /-> L : Space →L[ℝ] ℝ;  h : HasFDerivAt f L x;  M : Space →L[ℝ] ℝ;  h' : HasFDerivAt g M x  ⊢ PD i (fun x => f x + g x) (L (ee i) + M (ee i)) x -/ exact ⟨_, h.add h', rfl⟩
lemma PD.sub (a : PD i f d x) (b : PD i g e x) : PD i (fun x => f x - g x) (d - e) x := by
  obtain ⟨L, h, rfl⟩ := a; obtain ⟨M, h', rfl⟩ := b; /-> L : Space →L[ℝ] ℝ;  h : HasFDerivAt f L x;  M : Space →L[ℝ] ℝ;  h' : HasFDerivAt g M x  ⊢ PD i (fun x => f x - g x) (L (ee i) - M (ee i)) x -/ exact ⟨_, h.sub h', rfl⟩
lemma PD.mul (a : PD i f d x) (b : PD i g e x) : PD i (fun x => f x * g x) (d * g x + f x * e) x := by
  obtain ⟨L, h, rfl⟩ := a; obtain ⟨M, h', rfl⟩ := b; /-> L : Space →L[ℝ] ℝ;  h : HasFDerivAt f L x;  M : Space →L[ℝ] ℝ;  h' : HasFDerivAt g M x  ⊢ PD i (fun x => f x * g x) (L (ee i) * g x + f x * M (ee i)) x -/ exact ⟨_, h.mul h', by simp; /-> ⊢ f x * M (ee i) + g x * L (ee i) = L (ee i) * g x + f x * M (ee i) -/ ring⟩
lemma PD.cmul (c : ℝ) (a : PD i f d x) : PD i (fun x => c * f x) (c * d) x := ((PD.const c).mul a).cg
lemma PD.comp (a : PD i f d x) {u : ℝ → ℝ} (b : HasDerivAt u e (f x)) :
    PD i (fun x => u (f x)) (e * d) x := by
  obtain ⟨L, h, rfl⟩ := a; /-> L : Space →L[ℝ] ℝ;  h : HasFDerivAt f L x  ⊢ PD i (fun x => u (f x)) (e * L (ee i)) x -/ exact ⟨_, b.comp_hasFDerivAt x h, rfl⟩
lemma PD.inv (a : PD i f d x) (h : f x ≠ 0) : PD i (fun x => (f x)⁻¹) (-(f x)⁻¹ ^ 2 * d) x :=
  (a.comp (hasDerivAt_inv h)).cg
lemma PD.congr (a : PD i f d x) (h : g =ᶠ[𝓝 x] f) : PD i g d x := by
  obtain ⟨L, h', rfl⟩ := a; /-> L : Space →L[ℝ] ℝ;  h' : HasFDerivAt f L x  ⊢ PD i g (L (ee i)) x -/ exact ⟨L, h'.congr_of_eventuallyEq h, rfl⟩
lemma PD.co (j : Fin 3) : PD i (fun x => x j) (if j = i then 1 else 0) x :=
  ⟨_, (EuclideanSpace.proj j : Space →L[ℝ] ℝ).hasFDerivAt, by simp [ee]⟩
lemma PD.co' (c : ℝ) : PD i (fun x => x i - c) 1 x := ((PD.co i).sub (.const c)).cg (by simp)
lemma nne (h : x ≠ y) : ‖x - y‖ ≠ 0 := by simpa [sub_eq_zero]
lemma PD.dist (h : x ≠ y) : PD i (fun x => ‖x - y‖) (un y i x) x := by
  have h1 : PD i (fun x => ‖x - y‖ ^ 2) (2 * (x i - y i)) x :=
    ⟨_, ((hasFDerivAt_id x).sub_const y).norm_sq, by simp [ee, EuclideanSpace.inner_single_right]⟩
  have := h1.comp (Real.hasDerivAt_sqrt (pow_ne_zero 2 (nne h)))
  --> this : PD i (fun x => √(‖x - y‖ ^ 2)) (1 / (2 * √(‖x - y‖ ^ 2)) * (2 * (x.ofLp i - y.ofLp i))) x
  simp only [Real.sqrt_sq (norm_nonneg _)] at this
  --> this : PD i (fun x => ‖x - y‖) (1 / (2 * ‖x - y‖) * (2 * (x.ofLp i - y.ofLp i))) x
  exact this.cg (by unfold un; /-> ⊢ (x.ofLp i - y.ofLp i) * ‖x - y‖⁻¹ = 1 / (2 * ‖x - y‖) * (2 * (x.ofLp i - y.ofLp i)) -/ ring)
lemma PD.idist (h : x ≠ y) : PD i (fun x => ‖x - y‖⁻¹) (-‖x - y‖⁻¹ ^ 2 * un y i x) x :=
  (PD.dist h).inv (nne h)
lemma PD.unit (h : x ≠ y) : PD i (un y i) ((1 - un y i x ^ 2) * ‖x - y‖⁻¹) x :=
  ((PD.co' (y i)).mul (PD.idist h)).cg (by unfold un; /-> ⊢ (1 - ((x.ofLp i - y.ofLp i) * ‖x - y‖⁻¹) ^ 2) * ‖x - y‖⁻¹ = 1 * ‖x - y‖⁻¹ + (x.ofLp i - y.ofLp i) * (-‖x - y‖⁻¹ ^ 2 * ((x.ofLp i - y.ofLp i) * ‖x - y‖⁻¹)) -/ ring)

lemma ibp0 (i : Fin 3) (h : ∀ᶠ x in cofinite, PD i f (g x) x) (hg : Integrable g)
    (hf : Tendsto f (cocompact _) (𝓝 0)) : ∫ x, g x = 0 := by
  let E : ℝ × (Fin 2 → ℝ) ≃ᵐ Space :=
    (MeasurableEquiv.piFinSuccAbove (fun _ => ℝ) i).symm.trans (MeasurableEquiv.toLp 2 _)
  have mp : MeasurePreserving E (volume.prod volume) volume :=
    (PiLp.volume_preserving_toLp (Fin 3)).comp (volume_preserving_piFinSuccAbove (fun _ => ℝ) i).symm
  have hE : ∀ t z, E (t, z) = E (0, z) + t • ee i := fun t z => by
    --> t : ℝ;  z : Fin 2 → ℝ  ⊢ E (t, z) = E (0, z) + t • ee i
    ext j
    --> j : Fin 3  ⊢ (E (t, z)).ofLp j = (E (0, z) + t • ee i).ofLp j
    change Fin.insertNth (α := fun _ => ℝ) i t z j = Fin.insertNth (α := fun _ => ℝ) i 0 z j + t * ee i j
    --> ⊢ i.insertNth t z j = i.insertNth 0 z j + t * (ee i).ofLp j
    induction j using Fin.succAboveCases i <;> simp [ee]
  have hi := (mp.integrable_comp_emb E.measurableEmbedding).2 hg
  --> hi : Integrable (g ∘ ⇑E) (volume.prod volume)
  rw [← mp.integral_comp', integral_prod_symm (fun x => g (E x)) hi]
  --> ⊢ ∫ (y : Fin 2 → ℝ) (x : ℝ), g (E (x, y)) = 0
  refine integral_eq_zero_of_ae ?_
  --> ⊢ (fun y => ∫ (x : ℝ), g (E (x, y))) =ᵐ[volume] 0
  have fin := (Set.Finite.image (fun x => (E.symm x).2) h).countable.ae_notMem volume
  --> fin : ∀ᵐ (x : Fin 2 → ℝ), x ∉ (fun x => (E.symm x).2) '' {x | (fun x => PD i f (g x) x) x}ᶜ
  filter_upwards [hi.prod_left_ae, fin] with z hz hn
  --> z : Fin 2 → ℝ;  hz : Integrable (fun x => (g ∘ ⇑E) (x, z)) volume
  --> hn : z ∉ (fun x => (E.symm x).2) '' {x | PD i f (g x) x}ᶜ  ⊢ ∫ (x : ℝ), g (E (x, z)) = 0 z
  have hc : Tendsto (fun t => E (t, z)) (cocompact ℝ) (cocompact _) := by
    refine (Isometry.isClosedEmbedding (Isometry.of_dist_eq fun s t => ?_)).tendsto_cocompact
    --> s t : ℝ  ⊢ dist (E (s, z)) (E (t, z)) = dist s t
    rw [hE s, hE t]; /-> ⊢ dist (E (0, z) + s • ee i) (E (0, z) + t • ee i) = dist s t -/ simp [dist_eq_norm, ← sub_smul, norm_smul, ee]
  --> hc : Tendsto (fun t => E (t, z)) (cocompact ℝ) (cocompact Space)
  have := integral_of_hasDerivAt_of_tendsto (fun t => ?_) hz ((hf.comp hc).mono_left atBot_le_cocompact)
    ((hf.comp hc).mono_left atTop_le_cocompact)
  --> this : ∫ (x : ℝ), (g ∘ ⇑E) (x, z) = 0 - 0
  · simpa using this
  --> t : ℝ  ⊢ HasDerivAt (f ∘ fun t => E (t, z)) ((g ∘ ⇑E) (t, z)) t
  obtain ⟨L, hL, e⟩ : PD i f (g (E (t, z))) (E (t, z)) := by
    by_contra hh; /-> hh : ¬PD i f (g (E (t, z))) (E (t, z))  ⊢ False -/ exact hn ⟨_, hh, by simp⟩
  have : HasDerivAt (fun t => E (t, z)) (ee i) t := by
    rw [funext fun t => hE t z]; /-> ⊢ HasDerivAt (fun t => E (0, z) + t • ee i) (ee i) t -/ simpa using ((hasDerivAt_id t).smul_const (ee i))
  simpa [e] using hL.comp_hasDerivAt t this

lemma ibp {F G : Fin 3 → Space → ℝ} (h : ∀ i, ∀ᶠ x in cofinite, PD i (F i) (G i x) x)
    (hg : ∀ i, Integrable (G i)) (hf : ∀ i, Tendsto (F i) (cocompact _) (𝓝 0))
    (e : ∀ᶠ x in cofinite, g x = G 0 x + G 1 x + G 2 x) : Integrable g ∧ ∫ x, g x = 0 := by
  have e' : g =ᵐ[volume] G 0 + G 1 + G 2 := ae_cof e
  refine ⟨(((hg 0).add (hg 1)).add (hg 2)).congr e'.symm, ?_⟩
  --> ⊢ ∫ (x : Space), g x = 0
  rw [integral_congr_ae e', integral_add' ((hg 0).add (hg 1)) (hg 2), integral_add' (hg 0) (hg 1)]
  --> ⊢ ∫ (a : Space), G 0 a ∂volume + ∫ (a : Space), G 1 a ∂volume + ∫ (a : Space), G 2 a ∂volume = 0
  simp [fun i => ibp0 i (h i) (hg i) (hf i)]

end Sol
end
end Basic


/-! ## Gr -/
section Gr
open MeasureTheory Filter Asymptotics Topology
noncomputable section
namespace Sol

variable {f g u : Space → ℝ} {x y : Space} {i : Fin 3} {k l : ℤ}

def Reg (x : Space) : Prop := x ≠ cA ∧ x ≠ cB
lemma reg_cof : ∀ᶠ x in cofinite, Reg x := (eventually_cofinite_ne _).and (eventually_cofinite_ne _)
lemma Reg.near (h : Reg x) : ∀ᶠ z in 𝓝 x, Reg z := (eventually_ne_nhds h.1).and (eventually_ne_nhds h.2)
lemma Reg.ne (h : Reg x) (hy : y = cA ∨ y = cB) : x ≠ y := by rcases hy with rfl | rfl; /-> ⊢ x ≠ cA -/ exacts [h.1, h.2]

/-- Symbols: smooth off the nuclei, and decaying like `ss ^ k`. -/
structure Gr (k : ℤ) (f : Space → ℝ) : Prop where
  sm : ∀ x, Reg x → ContDiffAt ℝ (⊤ : ℕ∞) f x
  b0 : B0 k f
  b1 : ∀ i, B0 (k + 1) (pd i f)
  b2 : ∀ i, B1 (k + 1) (pd i (pd i f))

lemma Gr.d1 (a : Gr k f) (h : Reg x) : PD i f (pd i f x) x := .of ((a.sm x h).differentiableAt (by simp))
lemma Gr.d2 (a : Gr k f) (h : Reg x) : PD i (pd i f) (pd i (pd i f) x) x :=
  .of ((((a.sm x h).fderiv_right (m := 1) (by norm_cast)).differentiableAt (by simp)).clm_apply
    (differentiableAt_const _))
lemma pd2 {d : ℝ} (h1 : ∀ x, Reg x → PD i f (g x) x) (h : Reg x) (h2 : PD i g d x) :
    pd i (pd i f) x = d := (h2.congr (h.near.mono fun z hz => (h1 z hz).pd)).pd
lemma Gr.of {g h : Fin 3 → Space → ℝ} (sm : ∀ x, Reg x → ContDiffAt ℝ (⊤ : ℕ∞) f x) (b0 : B0 k f)
    (b1 : ∀ i, B0 (k + 1) (g i)) (b2 : ∀ i, B1 (k + 1) (h i))
    (d1 : ∀ i x, Reg x → PD i f (g i x) x) (d2 : ∀ i x, Reg x → PD i (g i) (h i x) x) : Gr k f :=
  ⟨sm, b0, fun i => (b1 i).congr (reg_cof.mono fun x hx => (d1 i x hx).pd),
    fun i => (b2 i).congr (reg_cof.mono fun x hx => pd2 (d1 i) hx (d2 i x hx))⟩
lemma Gr.le (a : Gr k f) (l : ℤ) (h : l ≤ k := by omega) : Gr l f :=
  ⟨a.sm, a.b0.le0 _, fun i => (a.b1 i).le0 _, fun i => (a.b2 i).le1 _⟩
lemma Gr.cg (a : Gr k f) (h : ∀ x, g x = f x := by intro x; ring) : Gr k g := by rwa [funext h]
lemma Gr.zero : Gr k fun _ => 0 :=
  .of (fun _ _ => contDiffAt_const) .zero (fun _ => .zero) (fun _ => .zero) (fun _ _ _ => .const _)
    fun _ _ _ => .const _
lemma Gr.const (c : ℝ) : Gr 0 fun _ => c :=
  .of (fun _ _ => contDiffAt_const) (b0_const c) (fun _ => .zero) (fun _ => .zero)
    (fun _ _ _ => .const _) fun _ _ _ => .const _
lemma Gr.add (a : Gr k f) (b : Gr k g) : Gr k fun x => f x + g x :=
  .of (fun x h => (a.sm x h).add (b.sm x h)) (a.b0.add b.b0) (fun i => (a.b1 i).add (b.b1 i))
    (fun i => (a.b2 i).add (b.b2 i)) (fun _ _ h => (a.d1 h).add (b.d1 h))
    fun _ _ h => (a.d2 h).add (b.d2 h)
lemma Gr.mul (a : Gr k f) (b : Gr l g) (n : ℤ) (h : n ≤ k + l := by omega) : Gr n fun x => f x * g x :=
  .of (fun x h => (a.sm x h).mul (b.sm x h)) (a.b0.m00 b.b0 n)
    (fun i => ((a.b1 i).m00 b.b0 (n + 1)).add (a.b0.m00 (b.b1 i) (n + 1)))
    (fun i => ((b.b0.m01 (a.b2 i) (n + 1)).add (a.b0.m01 (b.b2 i) (n + 1))).add
      ((((a.b1 i).m00 (b.b1 i) (n + 2)).to1 (n + 1)).cmul 2))
    (fun _ _ h => (a.d1 h).mul (b.d1 h))
    fun _ _ h => (((a.d2 h).mul (b.d1 h)).add ((a.d1 h).mul (b.d2 h))).cg
lemma Gr.cmul (c : ℝ) (a : Gr k f) : Gr k fun x => c * f x := (Gr.const c).mul a k
lemma Gr.sub (a : Gr k f) (b : Gr k g) : Gr k fun x => f x - g x := (a.add (b.cmul (-1))).cg
lemma Gr.pow (a : Gr k f) (n : ℕ) : Gr (n * k) fun x => f x ^ n := by
  induction n with
  --> ⊢ Gr (↑0 * k) fun x => f x ^ 0
  | zero => simpa using Gr.const 1
  --> ih : Gr (↑n * k) fun x => f x ^ n  ⊢ Gr (↑(n + 1) * k) fun x => f x ^ (n + 1)
  | succ n ih => exact (ih.mul a _ (by push_cast; linarith)).cg
lemma Gr.sum {ι} (s : Finset ι) {f : ι → Space → ℝ} (h : ∀ i ∈ s, Gr k (f i)) :
    Gr k fun x => ∑ i ∈ s, f i x := by
  classical
  induction s using Finset.induction with
  --> h : ∀ i ∈ ∅, Gr k (f i)  ⊢ Gr k fun x => ∑ i ∈ ∅, f i x
  | empty => simpa using Gr.zero
  --> a : ι;  ha : a ∉ s;  ih : (∀ i ∈ s, Gr k (f i)) → Gr k fun x => ∑ i ∈ s, f i x
  --> h : ∀ i ∈ insert a s, Gr k (f i)  ⊢ Gr k fun x => ∑ i ∈ insert a s, f i x
  | insert a s ha ih => simpa [ha] using (h a (by simp)).add (ih fun i hi => h i (by simp [hi]))
lemma Gr.co (j : Fin 3) : Gr (-1) fun x => x j :=
  .of (fun _ _ => by fun_prop) (by simpa using b0_co 0 j) (fun i => b0_const _) (fun _ => .zero)
    (fun _ _ _ => .co j) fun _ _ _ => .const _
lemma Gr.co' (j : Fin 3) (c : ℝ) : Gr (-1) fun x => x j - c := (Gr.co j).sub ((Gr.const c).le _)
lemma Gr.dist (hy : y = cA ∨ y = cB) : Gr (-1) fun x => ‖x - y‖ :=
  .of (fun _ h => (contDiffAt_id.sub contDiffAt_const).norm ℝ (sub_ne_zero.2 (h.ne hy))) (b0_dist y)
    (b0_un y) (fun i => ((b0_const 1).sub ((b0_un y i).m00 (b0_un y i) 0)).m01 (b1_inv hy) _)
    (fun _ _ h => .dist (h.ne hy)) fun _ _ h => (PD.unit (h.ne hy)).cg
lemma grA : Gr (-1) fun x => ‖x - cA‖ := .dist (.inl rfl)
lemma grB : Gr (-1) fun x => ‖x - cB‖ := .dist (.inr rfl)
lemma gr_ss : Gr 1 ss := by
  have a := (grA.add grB).add ((Gr.const (3 / 2)).le (-1))
  --> a : Gr (-1) fun x => ‖x - cA‖ + ‖x - cB‖ + 3 / 2
  have b : B0 1 fun x => (‖x - cA‖ + ‖x - cB‖ + 3 / 2)⁻¹ := (b0_ss.cmul (1 / 3)).cg fun x => by unfold ss; /-> x : Space  ⊢ (‖x - cA‖ + ‖x - cB‖ + 3 / 2)⁻¹ = 1 / 3 * (3 * (‖x - cA‖ + ‖x - cB‖ + 3 / 2)⁻¹) -/ ring
  have b2 := b.m00 b 2
  --> b2 : B0 2 fun x => (‖x - cA‖ + ‖x - cB‖ + 3 / 2)⁻¹ * (‖x - cA‖ + ‖x - cB‖ + 3 / 2)⁻¹
  have n : ∀ x, ‖x - cA‖ + ‖x - cB‖ + 3 / 2 ≠ 0 := fun x => by positivity
  refine Gr.cmul 3 (.of (fun x h => (a.sm x h).inv (n x)) b (fun i => (b2.m00 (a.b1 i) _).cmul (-1))
    (fun i => (((((b2.m00 b 3).m00 (a.b1 i) 3).m00 (a.b1 i) 3).to1 _).cmul 2).sub (b2.m01 (a.b2 i) _))
    (fun _ x h => ((a.d1 h).inv (n x)).cg) fun _ x h => ?_)
  --> x✝ : Fin 3;  x : Space;  h : Reg x  ⊢ (long)
  exact (((((a.d1 h).inv (n x)).mul ((a.d1 h).inv (n x))).mul (a.d2 h)).cmul (-1)).cg
lemma et_eq (x) : et x * (‖x - cA‖ + ‖x - cB‖) = 2 * (x 2 - 0.205) := by
  unfold et; /-> ⊢ 2 / 3 * (‖x - cA‖ - ‖x - cB‖) * (‖x - cA‖ + ‖x - cB‖) = 2 * (x.ofLp 2 - 0.205) -/ linear_combination 2 / 3 * (nsqA x - nsqB x)
lemma Gr.inv (a : Gr (-1) f) (n : ∀ x, f x ≠ 0) (b : B0 1 fun x => (f x)⁻¹) : Gr 1 fun x => (f x)⁻¹ := by
  have b2 := b.m00 b 2
  --> b2 : B0 2 fun x => (f x)⁻¹ * (f x)⁻¹
  refine .of (fun x h => (a.sm x h).inv (n x)) b (fun i => (b2.m00 (a.b1 i) _).cmul (-1))
    (fun i => (((((b2.m00 b 3).m00 (a.b1 i) 3).m00 (a.b1 i) 3).to1 _).cmul 2).sub (b2.m01 (a.b2 i) _))
    (fun _ x h => ((a.d1 h).inv (n x)).cg) fun _ x h => ?_
  --> x✝ : Fin 3;  x : Space;  h : Reg x
  --> ⊢ PD x✝ (fun x => -1 * ((f x)⁻¹ * (f x)⁻¹ * pd x✝ f x)) (2 * ((f x)⁻¹ * (f x)⁻¹ * (f x)⁻¹ * pd x✝ f x * pd x✝ f x) - (f x)⁻¹ * (f x)⁻¹ * pd x✝ (pd x✝ f) x) x
  exact (((((a.d1 h).inv (n x)).mul ((a.d1 h).inv (n x))).mul (a.d2 h)).cmul (-1)).cg
lemma gr_et : Gr 0 et := by
  have n : ∀ x, 0 < ‖x - cA‖ + ‖x - cB‖ := fun x => by linarith [(triAB x).1]
  refine ((((grA.add grB).inv (fun x => (n x).ne') (Bd.of 1 (fun x => ?_) fun x => (ssz x _).le)).mul
    (Gr.co' 2 0.205) 0).cmul 2).cg fun x => ?_
  --> x : Space  ⊢ |(‖x - cA‖ + ‖x - cB‖)⁻¹| ≤ 1 * ss x ^ 1
  · have := n x
    --> this : 0 < ‖x - cA‖ + ‖x - cB‖
    rw [abs_of_pos (by positivity), zpow_one, ss]; field_simp; /-> ⊢ (‖x - cA‖ + ‖x - cB‖) * 2 + 3 ≤ (‖x - cA‖ + ‖x - cB‖) * 3 * 2 -/ linarith [(triAB x).1]
  --> x : Space  ⊢ et x = 2 * ((‖x - cA‖ + ‖x - cB‖)⁻¹ * (x.ofLp 2 - 0.205))
  · have := n x; have := et_eq x; field_simp; /-> this✝ : 0 < ‖x - cA‖ + ‖x - cB‖;  this : et x * (‖x - cA‖ + ‖x - cB‖) = 2 * (x.ofLp 2 - 0.205)  ⊢ et x * (‖x - cA‖ + ‖x - cB‖) = 2 * (x.ofLp 2 - 0.205) -/ linarith
lemma gr_exp (hy : y = cA ∨ y = cB) {c : ℝ} (hc : 0 < c) (n : ℕ) :
    Gr n fun x => Real.exp (-c * ‖x - y‖) := by
  have a := (Gr.dist hy).cmul (-c)
  --> a : Gr (-1) fun x => -c * ‖x - y‖
  have b : B0 (n + 2 : ℕ) fun x => Real.exp (-c * ‖x - y‖) := by
    generalize n + 2 = m
    --> m : ℕ  ⊢ B0 ↑m fun x => Real.exp (-c * ‖x - y‖)
    refine Bd.of (m.factorial * Real.exp (c * 2) / c ^ m) (fun x => ?_) fun x => (ssz x _).le
    --> x : Space  ⊢ |Real.exp (-c * ‖x - y‖)| ≤ ↑m.factorial * Real.exp (c * 2) / c ^ m * ss x ^ ↑m
    have h1 := Real.pow_div_factorial_le_exp (x := c * (2 + ‖x - y‖)) (by positivity) m
    --> h1 : (c * (2 + ‖x - y‖)) ^ m / ↑m.factorial ≤ Real.exp (c * (2 + ‖x - y‖))
    have h2 : 1 ≤ ((2 + ‖x - y‖) * ss x) ^ m := one_le_pow₀ (by
      --> ⊢ 1 ≤ (2 + ‖x - y‖) * ss x
      obtain ⟨-, p, q⟩ := triAB x
      --> p : ‖x - cA‖ ≤ ‖x - cB‖ + 3 / 2;  q : ‖x - cB‖ ≤ ‖x - cA‖ + 3 / 2
      rcases hy with rfl | rfl <;> nlinarith [ss_mul x, ss_pos x, norm_nonneg (x - cA), norm_nonneg (x - cB)])
    have := ss_pos x
    --> this : 0 < ss x
    rw [div_le_iff₀ (by positivity), mul_pow, mul_add, Real.exp_add] at h1
    --> h1 : c ^ m * (2 + ‖x - y‖) ^ m ≤ Real.exp (c * 2) * Real.exp (c * ‖x - y‖) * ↑m.factorial
    rw [Real.abs_exp, zpow_natCast, neg_mul, Real.exp_neg]
    --> ⊢ (Real.exp (c * ‖x - y‖))⁻¹ ≤ ↑m.factorial * Real.exp (c * 2) / c ^ m * ss x ^ m
    rw [mul_pow] at h2
    --> h2 : 1 ≤ (2 + ‖x - y‖) ^ m * ss x ^ m
    field_simp
    --> ⊢ c ^ m ≤ Real.exp (c * ‖x - y‖) * ↑m.factorial * Real.exp (c * 2) * ss x ^ m
    nlinarith [mul_le_mul_of_nonneg_right h1 (pow_pos this m).le, pow_pos hc m]
  have d : ∀ i x, Reg x → PD i (fun x => Real.exp (-c * ‖x - y‖)) _ x := fun i x h =>
    (a.d1 (i := i) h).comp (Real.hasDerivAt_exp _)
  --> d : ∀ (i : Fin 3) (x : Space), Reg x → PD i (fun x => Real.exp (-c * ‖x - y‖)) (Real.exp (-c * ‖x - y‖) * pd i (fun x => -c * ‖x - y‖) x) x
  exact .of (fun x h => (a.sm x h).exp) (b.le0 _) (fun i => b.m00 (a.b1 i) _)
    (fun i => (((b.m00 (a.b1 i) (n + 2)).m00 (a.b1 i) (n + 2)).to1 _).add (b.m01 (a.b2 i) _)) d
    fun i x h => (d i x h).mul (a.d2 h)

def gd (f g : Space → ℝ) (x : Space) : ℝ := pd 0 f x * pd 0 g x + pd 1 f x * pd 1 g x + pd 2 f x * pd 2 g x
def lap (f : Space → ℝ) (x : Space) : ℝ := pd 0 (pd 0 f) x + pd 1 (pd 1 f) x + pd 2 (pd 2 f) x
def vn (x : Space) : ℝ := -14 * ‖x - cA‖⁻¹ + -8 * ‖x - cB‖⁻¹
def hop (f : Space → ℝ) (x : Space) : ℝ := -(1 / 2) * lap f x + f x * vn x
lemma b1_vn : B1 0 vn := ((b1_inv (.inl rfl)).cmul _).add ((b1_inv (.inr rfl)).cmul _)
lemma Gr.blap (a : Gr k f) : B1 (k + 1) (lap f) := ((a.b2 0).add (a.b2 1)).add (a.b2 2)
lemma Gr.bhop (a : Gr k f) : B1 k (hop f) := ((a.blap.le1 k).cmul _).add (a.b0.m01 b1_vn k)
lemma Gr.bgd (a : Gr k f) (b : Gr l g) : B0 (k + l + 2) (gd f g) :=
  (((a.b1 0).m00 (b.b1 0) _).add ((a.b1 1).m00 (b.b1 1) _)).add ((a.b1 2).m00 (b.b1 2) _)
lemma lap_add (a : Gr k f) (b : Gr l g) (h : Reg x) : lap (fun x => f x + g x) x = lap f x + lap g x := by
  simp only [lap, fun i => pd2 (i := i) (fun _ h => (a.d1 h).add (b.d1 h)) h ((a.d2 h).add (b.d2 h))]; /-> ⊢ pd 0 (pd 0 f) x + pd 0 (pd 0 g) x + (pd 1 (pd 1 f) x + pd 1 (pd 1 g) x) + (pd 2 (pd 2 f) x + pd 2 (pd 2 g) x) = pd 0 (pd 0 f) x + pd 1 (pd 1 f) x + pd 2 (pd 2 f) x + (pd 0 (pd 0 g) x + pd 1 (pd 1 g) x + pd 2 (pd 2 g) x) -/ ring
lemma lap_mul (a : Gr k f) (b : Gr l g) (h : Reg x) :
    lap (fun x => f x * g x) x = lap f x * g x + 2 * gd f g x + f x * lap g x := by
  simp only [lap, gd, fun i => pd2 (i := i) (fun _ h => (a.d1 h).mul (b.d1 h)) h
    (((a.d2 h).mul (b.d1 h)).add ((a.d1 h).mul (b.d2 h)))]; ring
lemma lap_cmul (c : ℝ) (a : Gr k f) (h : Reg x) : lap (fun x => c * f x) x = c * lap f x := by
  simp only [lap, fun i => pd2 (i := i) (fun _ h => (a.d1 h).cmul c) h ((a.d2 h).cmul c)]; /-> ⊢ c * pd 0 (pd 0 f) x + c * pd 1 (pd 1 f) x + c * pd 2 (pd 2 f) x = c * (pd 0 (pd 0 f) x + pd 1 (pd 1 f) x + pd 2 (pd 2 f) x) -/ ring
@[simp] lemma pd_const (c : ℝ) : pd i (fun _ => c) = fun _ => 0 := funext fun _ => (PD.const c).pd
@[simp] lemma lap_const (c : ℝ) : lap (fun _ => c) x = 0 := by simp [lap]
lemma lap_sum {ι} (s : Finset ι) {f : ι → Space → ℝ} (a : ∀ j, Gr k (f j)) (h : Reg x) :
    lap (fun x => ∑ j ∈ s, f j x) x = ∑ j ∈ s, lap (f j) x := by
  classical
  induction s using Finset.induction with
  --> ⊢ lap (fun x => ∑ j ∈ ∅, f j x) x = ∑ j ∈ ∅, lap (f j) x
  | empty => simp
  --> j : ι;  ha : j ∉ s;  ih : lap (fun x => ∑ j ∈ s, f j x) x = ∑ j ∈ s, lap (f j) x
  --> ⊢ lap (fun x => ∑ j ∈ insert j s, f j x) x = ∑ j ∈ insert j s, lap (f j) x
  | insert j s ha ih => simp [ha, lap_add (a j) (Gr.sum s fun j _ => a j) h, ih]
lemma pd_sum {ι} (s : Finset ι) {f : ι → Space → ℝ} (a : ∀ j, Gr k (f j)) (h : Reg x) :
    pd i (fun x => ∑ j ∈ s, f j x) x = ∑ j ∈ s, pd i (f j) x := by
  classical
  induction s using Finset.induction with
  --> ⊢ pd i (fun x => ∑ j ∈ ∅, f j x) x = ∑ j ∈ ∅, pd i (f j) x
  | empty => simp
  --> j : ι;  ha : j ∉ s;  ih : pd i (fun x => ∑ j ∈ s, f j x) x = ∑ j ∈ s, pd i (f j) x
  --> ⊢ pd i (fun x => ∑ j ∈ insert j s, f j x) x = ∑ j ∈ insert j s, pd i (f j) x
  | insert j s ha ih => simp [ha, (((a j).d1 (i := i) h).add ((Gr.sum s fun j _ => a j).d1 h)).pd, ih]
lemma lap_comp (a : Gr k f) {p p' p'' : ℝ → ℝ} (h1 : ∀ t, HasDerivAt p (p' t) t)
    (h2 : ∀ t, HasDerivAt p' (p'' t) t) (h : Reg x) :
    lap (fun x => p (f x)) x = p'' (f x) * gd f f x + p' (f x) * lap f x := by
  simp only [lap, gd, fun i => pd2 (i := i) (fun _ h => (a.d1 h).comp (h1 _)) h
    (((a.d1 h).comp (h2 _)).mul (a.d2 h))]; /-> ⊢ p'' (f x) * pd 0 f x * pd 0 f x + p' (f x) * pd 0 (pd 0 f) x + (p'' (f x) * pd 1 f x * pd 1 f x + p' (f x) * pd 1 (pd 1 f) x) + (p'' (f x) * pd 2 f x * pd 2 f x + p' (f x) * pd 2 (pd 2 f) x) = p'' (f x) * (pd 0 f x * pd 0 f x + pd 1 f x * pd 1 f x + pd 2 f x * pd 2 f x) + p' (f x) * (pd 0 (pd 0 f) x + pd 1 (pd 1 f) x + pd 2 (pd 2 f) x) -/ ring
lemma lap_dist (hy : y = cA ∨ y = cB) (h : Reg x) : lap (fun x => ‖x - y‖) x = 2 * ‖x - y‖⁻¹ := by
  simp only [lap, fun i => pd2 (i := i) (fun _ h => PD.dist (h.ne hy)) h (.unit (h.ne hy))]
  --> ⊢ (1 - un y 0 x ^ 2) * ‖x - y‖⁻¹ + (1 - un y 1 x ^ 2) * ‖x - y‖⁻¹ + (1 - un y 2 x ^ 2) * ‖x - y‖⁻¹ = 2 * ‖x - y‖⁻¹
  linear_combination -‖x - y‖⁻¹ * un_sq (h.ne hy)

lemma int_eq (h : Integrable (fun x => f x - g x) ∧ ∫ x, f x - g x = 0) (hg : Integrable g) :
    ∫ x, f x = ∫ x, g x := by
  have := integral_add h.1 hg
  --> this : ∫ (a : Space), f a - g a + g a = (∫ (a : Space), f a - g a) + ∫ (a : Space), g a
  simpa [h.2] using this
lemma int_le (h : Integrable u ∧ ∫ x, u x = 0) (hf : Integrable f) (hg : Integrable g)
    (e : ∀ᶠ x in cofinite, f x ≤ g x + u x) : ∫ x, f x ≤ ∫ x, g x := by
  have := integral_mono_ae hf (hg.add h.1) (ae_cof e)
  --> this : ∫ (x : Space), f x ≤ ∫ (x : Space), (g + u) x
  rwa [integral_add' hg h.1, h.2, add_zero] at this

lemma ibp_lap (a : Gr 2 f) (b : Gr 2 g) : ∫ x, gd f g x = -∫ x, f x * lap g x := by
  rw [← integral_neg]
  --> ⊢ ∫ (x : Space), gd f g x = ∫ (a : Space), -(f a * lap g a)
  refine int_eq (ibp (fun i => reg_cof.mono fun x h => (a.d1 h).mul (b.d2 h))
    (fun i => ((a.b1 i).m00 (b.b1 i) 4).i0.add (a.b0.m01 (b.b2 i) 3).i1)
    (fun i => (a.b0.m00 (b.b1 i) 1).lim) (.of_forall fun x => ?_)) (a.b0.m01 b.blap 3).i1.neg
  --> x : Space
  --> ⊢ gd f g x - -(f x * lap g x) = pd 0 f x * pd 0 g x + f x * pd 0 (pd 0 g) x + (pd 1 f x * pd 1 g x + f x * pd 1 (pd 1 g) x) + (pd 2 f x * pd 2 g x + f x * pd 2 (pd 2 g) x)
  simp only [gd, lap]; /-> ⊢ pd 0 f x * pd 0 g x + pd 1 f x * pd 1 g x + pd 2 f x * pd 2 g x - -(f x * (pd 0 (pd 0 g) x + pd 1 (pd 1 g) x + pd 2 (pd 2 g) x)) = … -/ ring

lemma kato0 (a : Gr 2 f) (y) (t : ℝ) :
    2 * t * ∫ x, f x * f x * ‖x - y‖⁻¹ ≤ (∫ x, gd f f x) + t ^ 2 * ∫ x, f x * f x := by
  have b := a.b0.m00 a.b0 4
  --> b : B0 4 fun x => f x * f x
  have i1 := ((a.bgd a).le0 4).i0
  --> i1 : Integrable (gd f f) volume
  rw [← integral_const_mul, ← integral_const_mul, ← integral_add i1 (b.i0.const_mul _)]
  --> ⊢ ∫ (a : Space), 2 * t * (f a * f a * ‖a - y‖⁻¹) ≤ ∫ (a : Space), gd f f a + t ^ 2 * (f a * f a)
  refine int_le (ibp (fun i => (reg_cof.and (eventually_cofinite_ne y)).mono fun x h =>
      (((a.d1 h.1).mul (a.d1 h.1)).mul (.unit h.2)).cmul t) (fun i => ?_)
    (fun i => ((b.m00 (b0_un y i) 1).cmul t).lim) (.of_forall fun _ => rfl))
    (((b.le0 3).i0r y).const_mul _) (i1.add (b.i0.const_mul _)) ?_
  --> i : Fin 3
  --> ⊢ Integrable (fun x => t * ((pd i f x * f x + f x * pd i f x) * un y i x + f x * f x * ((1 - un y i x ^ 2) * ‖x - y‖⁻¹))) volume
  · refine Integrable.const_mul (.add ((((a.b1 i).m00 a.b0 4).add (a.b0.m00 (a.b1 i) 4)).m00 (b0_un y i) 4).i0 ?_) t
    --> ⊢ Integrable (fun x => f x * f x * ((1 - un y i x ^ 2) * ‖x - y‖⁻¹)) volume
    exact ((b.m00 ((b0_const 1).sub ((b0_un y i).m00 (b0_un y i) 0)) 3).i0r y).congr (.of_forall fun x => by ring)
  --> ⊢ ∀ᶠ (x : Space) in cofinite, 2 * t * (f x * f x * ‖x - y‖⁻¹) ≤ gd f f x + t ^ 2 * (f x * f x) + (t * ((pd 0 f x * f x + f x * pd 0 f x) * un y 0 x + f x * f x * ((1 - un y 0 x ^ 2) * ‖x - y‖⁻¹)) + t * ((pd 1 f x * f x + f x * pd 1 f x) * un y 1 x + f x * f x * ((1 - un y 1 x ^ 2) * ‖x - y‖⁻¹)) + t * ((pd 2 f x * f x + f x * pd 2 f x) * un y 2 x + f x * f x * ((1 - un y 2 x ^ 2) * ‖x - y‖⁻¹)))
  · filter_upwards [eventually_cofinite_ne y] with x h
    --> x : Space;  h : x ≠ y
    have s := fun i => sq_nonneg (pd i f x + t * f x * un y i x)
    --> s : ∀ (i : Fin 3), 0 ≤ (pd i f x + t * f x * un y i x) ^ 2
    have := congrArg (· * (f x ^ 2 * (t ^ 2 + t * ‖x - y‖⁻¹))) (un_sq h)
    --> this : (un y 0 x ^ 2 + un y 1 x ^ 2 + un y 2 x ^ 2) * (f x ^ 2 * (t ^ 2 + t * ‖x - y‖⁻¹)) = 1 * (f x ^ 2 * (t ^ 2 + t * ‖x - y‖⁻¹))
    simp only [gd] at this ⊢; /-> ⊢ 2 * t * (f x * f x * ‖x - y‖⁻¹) ≤ pd 0 f x * pd 0 f x + pd 1 f x * pd 1 f x + pd 2 f x * pd 2 f x + t ^ 2 * (f x * f x) + … -/ linarith [s 0, s 1, s 2]

lemma hardy_div (a : Gr 2 f) (y) : let u := fun x => f x * f x * ‖x - y‖⁻¹ ^ 2 + 2 * f x * ‖x - y‖⁻¹ *
    (pd 0 f x * un y 0 x + pd 1 f x * un y 1 x + pd 2 f x * un y 2 x); Integrable u ∧ ∫ x, u x = 0 := by
  have b := a.b0.m00 a.b0 4
  --> b : B0 4 fun x => f x * f x
  refine ibp (fun i => (reg_cof.and (eventually_cofinite_ne y)).mono fun x h =>
      (((a.d1 h.1).mul (a.d1 h.1)).mul (.unit h.2)).mul (.idist h.2)) (fun i => ?_)
    (fun i => (b.m00 (b0_un y i) 0).limr y) ?_
  --> i : Fin 3
  --> ⊢ Integrable (fun x => ((pd i f x * f x + f x * pd i f x) * un y i x + f x * f x * ((1 - un y i x ^ 2) * ‖x - y‖⁻¹)) * ‖x - y‖⁻¹ + f x * f x * un y i x * (-‖x - y‖⁻¹ ^ 2 * un y i x)) volume
  · exact ((((((a.b1 i).m00 a.b0 4).m00 (b0_un y i) 3).cmul 2).i0r y).add
      ((b.m00 ((b0_const 1).sub (((b0_un y i).m00 (b0_un y i) 0).cmul 2)) 2).i2 y y)).congr
      (.of_forall fun x => by simp only [Pi.add_apply]; /-> x : Space  ⊢ 2 * (pd i f x * f x * un y i x) * ‖x - y‖⁻¹ + f x * f x * (1 - 2 * (un y i x * un y i x)) * (‖x - y‖⁻¹ * ‖x - y‖⁻¹) = … -/ ring)
  · filter_upwards [eventually_cofinite_ne y] with x h
    --> x : Space;  h : x ≠ y  ⊢ (long)
    linear_combination 2 * f x * f x * ‖x - y‖⁻¹ ^ 2 * un_sq h

lemma hardy0 (a : Gr 2 f) (y) : ∫ x, f x * f x * (‖x - y‖⁻¹ * ‖x - y‖⁻¹) ≤ 4 * ∫ x, gd f f x := by
  obtain ⟨h1, h2⟩ := hardy_div a y
  --> h1 : Integrable (fun x => f x * f x * ‖x - y‖⁻¹ ^ 2 + 2 * f x * ‖x - y‖⁻¹ * (pd 0 f x * un y 0 x + pd 1 f x * un y 1 x + pd 2 f x * un y 2 x)) volume
  --> h2 : ∫ (x : Space), (fun x => f x * f x * ‖x - y‖⁻¹ ^ 2 + 2 * f x * ‖x - y‖⁻¹ * (pd 0 f x * un y 0 x + pd 1 f x * un y 1 x + pd 2 f x * un y 2 x)) x = 0
  rw [← integral_const_mul]
  --> ⊢ ∫ (x : Space), f x * f x * (‖x - y‖⁻¹ * ‖x - y‖⁻¹) ≤ ∫ (a : Space), 4 * gd f f a
  refine int_le ⟨h1.const_mul 2, by rw [integral_const_mul, h2]; simp⟩ ((a.b0.m00 a.b0 2).i2 y y)
    (((a.bgd a).le0 4).i0.const_mul _) ?_
  --> ⊢ ∀ᶠ (x : Space) in cofinite, f x * f x * (‖x - y‖⁻¹ * ‖x - y‖⁻¹) ≤ 4 * gd f f x + 2 * (f x * f x * ‖x - y‖⁻¹ ^ 2 + 2 * f x * ‖x - y‖⁻¹ * (pd 0 f x * un y 0 x + pd 1 f x * un y 1 x + pd 2 f x * un y 2 x))
  filter_upwards [eventually_cofinite_ne y] with x h
  --> x : Space;  h : x ≠ y
  have s := fun i => sq_nonneg (2 * pd i f x + ‖x - y‖⁻¹ * f x * un y i x)
  --> s : ∀ (i : Fin 3), 0 ≤ (2 * pd i f x + ‖x - y‖⁻¹ * f x * un y i x) ^ 2
  have := congrArg (· * (f x ^ 2 * ‖x - y‖⁻¹ ^ 2)) (un_sq h)
  --> this : (un y 0 x ^ 2 + un y 1 x ^ 2 + un y 2 x ^ 2) * (f x ^ 2 * ‖x - y‖⁻¹ ^ 2) = 1 * (f x ^ 2 * ‖x - y‖⁻¹ ^ 2)
  simp only [gd] at this ⊢; /-> ⊢ f x * f x * (‖x - y‖⁻¹ * ‖x - y‖⁻¹) ≤ 4 * (pd 0 f x * pd 0 f x + pd 1 f x * pd 1 f x + pd 2 f x * pd 2 f x) + … -/ linarith [s 0, s 1, s 2]

lemma green (a : Gr 1 f) (hy : Reg y) : ∫ x, lap f x * ‖x - y‖⁻¹ = -4 * Real.pi * f y := by
  have hI : ∫ x : Space, Real.exp (-1 * ‖x - y‖) * (‖x - y‖⁻¹ * ‖x - y‖⁻¹) = 4 * Real.pi := by
    rw [integral_sub_right_eq_self (fun x : Space => Real.exp (-1 * ‖x‖) * (‖x‖⁻¹ * ‖x‖⁻¹)) y,
      integral_fun_norm_addHaar volume fun r => Real.exp (-1 * r) * (r⁻¹ * r⁻¹),
      setIntegral_congr_fun measurableSet_Ioi (g := fun r => Real.exp (-r)), integral_exp_neg_Ioi_zero]
    --> ⊢ Module.finrank ℝ Space • volume.real (Metric.ball 0 1) • 1 = 4 * Real.pi
    · simp [Measure.real, ENNReal.toReal_ofReal (show 0 ≤ Real.pi * 4 / 3 by positivity)]; /-> ⊢ 3 * (Real.pi * 4 / 3) = 4 * Real.pi -/ ring
    --> ⊢ Set.EqOn (fun y => y ^ (Module.finrank ℝ Space - 1) • (Real.exp (-1 * y) * (y⁻¹ * y⁻¹))) (fun r => Real.exp (-r)) (Set.Ioi 0)
    · intro r (h : 0 < r); simp; /-> r : ℝ;  h : 0 < r  ⊢ r ^ 2 * (Real.exp (-r) * (r⁻¹ * r⁻¹)) = Real.exp (-r) -/ field_simp
  have hb : B0 3 fun x => Real.exp (-1 * ‖x - y‖) :=
    (Bd.of (Real.exp ‖y - cA‖) (fun x => by
      --> x : Space  ⊢ |Real.exp (-1 * ‖x - y‖)| ≤ Real.exp ‖y - cA‖ * Real.exp (-1 * ‖x - cA‖)
      rw [Real.abs_exp, ← Real.exp_add, Real.exp_le_exp]; /-> ⊢ -1 * ‖x - y‖ ≤ ‖y - cA‖ + -1 * ‖x - cA‖ -/ linarith [tri x y cA])
      fun x => (Real.exp_pos (-1 * ‖x - cA‖)).le).trans (gr_exp (.inl rfl) one_pos 3).b0
  set g := fun x => f x - f y * Real.exp (-1 * ‖x - y‖) with hg
  have g1 : B0 1 g := a.b0.sub ((hb.le0 1).cmul _)
  have g2 : B0 2 fun x => g x * ‖x - y‖⁻¹ := by
    have o1 := ((a.sm y hy).differentiableAt (by simp)).isBigO_sub.norm_right
    --> o1 : (fun x => f x - f y) =O[𝓝 y] fun x => ‖x - y‖
    have o2 := (((show DifferentiableAt ℝ (fun r => f y * Real.exp (-1 * r)) 0 by fun_prop).isBigO_sub).comp_tendsto
      (tendsto_norm_sub_self y))
    --> o2 : ((fun x => f y * Real.exp (-1 * x) - f y * Real.exp (-1 * 0)) ∘ fun a => ‖a - y‖) =O[𝓝 y] ((fun x => x - 0) ∘ fun a => ‖a - y‖)
    have o : g =O[𝓝 y] fun x => ‖x - y‖ :=
      (o1.sub (o2.congr_right (by simp))).congr_left (by simp [g])
    have o' : (fun x => g x * ‖x - y‖⁻¹) =O[𝓝 y] fun x => ss x ^ (2 : ℤ) :=
      ((o.mul (isBigO_refl (fun x => ‖x - y‖⁻¹) _)).trans (isBigO_of_le (g := fun _ => (1 : ℝ)) _ fun x => by
        --> x : Space  ⊢ ‖‖x - y‖ * ‖x - y‖⁻¹‖ ≤ ‖1‖
        simpa using mul_inv_le_one)).trans ((isBigO_const_left_iff_pos_le_norm one_ne_zero).2
          ⟨_, half_pos (ssz y 2), (((ss_cont.tendsto y).zpow₀ 2 (.inr (by simp))).eventually_const_le
            (half_lt_self (ssz y 2))).mono fun x h => h.trans (le_abs_self _)⟩)
    obtain ⟨C, hC⟩ := o'.bound
    --> C : ℝ;  hC : ∀ᶠ (x : Space) in 𝓝 y, ‖g x * ‖x - y‖⁻¹‖ ≤ C * ‖ss x ^ 2‖
    obtain ⟨r, hr, hC⟩ := Metric.eventually_nhds_iff.1 hC
    --> r : ℝ;  hr : r > 0;  hC : ∀ ⦃y_1 : Space⦄, dist y_1 y < r → ‖g y_1 * ‖y_1 - y‖⁻¹‖ ≤ C * ‖ss y_1 ^ 2‖
    obtain ⟨K, hK, h⟩ := g1.bound fun x => (ssz x _).le
    --> K : ℝ;  hK : K > 0;  h : ∀ᶠ (x : Space) in cofinite, |g x| ≤ K * ss x ^ 1
    let L := ‖y - cA‖ + ‖y - cB‖ + 2
    refine ⟨g1.1.mul (by fun_prop), .of_bound (max C (K * (1 + L / r))) (h.mono fun x hx => ?_)⟩
    --> x : Space;  hx : |g x| ≤ K * ss x ^ 1  ⊢ ‖g x * ‖x - y‖⁻¹‖ ≤ max C (K * (1 + L / r)) * ‖ss x ^ 2‖
    by_cases hd : dist x y < r
    --> hd : dist x y < r
    · exact (hC hd).trans (by gcongr; /-> ⊢ C ≤ max C (K * (1 + L / r)) -/ simp)
    --> hd : ¬dist x y < r
    rw [dist_eq_norm, not_lt] at hd
    --> hd : r ≤ ‖x - y‖
    have h0 := hr.trans_le hd; have hs := ss_pos x
    --> h0 : 0 < ‖x - y‖;  hs : 0 < ss x
    have : ‖x - y‖⁻¹ ≤ (1 + L / r) * ss x := by
      have : L ≤ L / r * ‖x - y‖ := by rw [div_mul_eq_mul_div, le_div_iff₀ hr]; /-> ⊢ L * r ≤ L * ‖x - y‖ -/ gcongr
      have h3 : ‖x - cA‖ + ‖x - cB‖ + 3 / 2 ≤ 3 * ((1 + L / r) * ‖x - y‖) := by
        linarith [tri x y cA, tri x y cB, show 0 ≤ L by positivity, show L = ‖y - cA‖ + ‖y - cB‖ + 2 from rfl]
      rw [inv_le_iff_one_le_mul₀ h0]; /-> ⊢ 1 ≤ (1 + L / r) * ss x * ‖x - y‖ -/ nlinarith [ss_mul x]
    calc _ = |g x| * ‖x - y‖⁻¹ := by simp
      _ ≤ K * ss x ^ (1 : ℤ) * ((1 + L / r) * ss x) := by gcongr
      _ = K * (1 + L / r) * ‖ss x ^ (2 : ℤ)‖ := by simp [zpow_ofNat]; /-> ⊢ K * ss x * ((1 + L / r) * ss x) = K * (1 + L / r) * ss x ^ 2 -/ ring
      _ ≤ _ := by gcongr; /-> ⊢ K * (1 + L / r) ≤ max C (K * (1 + L / r)) -/ simp
  rw [show -4 * Real.pi * f y = -f y * (4 * Real.pi) by ring, ← hI, ← integral_const_mul]
  --> ⊢ ∫ (x : Space), lap f x * ‖x - y‖⁻¹ = ∫ (a : Space), -f y * (Real.exp (-1 * ‖a - y‖) * (‖a - y‖⁻¹ * ‖a - y‖⁻¹))
  have u2 := fun i => (b0_un y i).m00 (b0_un y i) 0
  --> u2 : ∀ (i : Fin 3), B0 0 fun x => un y i x * un y i x
  refine int_eq (ibp (F := fun i x => (pd i f x + g x * ‖x - y‖⁻¹ * un y i x) * ‖x - y‖⁻¹)
    (fun i => (reg_cof.and (eventually_cofinite_ne y)).mono fun x h =>
      ((a.d2 h.1).add ((((a.d1 h.1).sub ((((PD.dist h.2).cmul (-1)).comp (Real.hasDerivAt_exp _)).cmul (f y))).mul
        (.idist h.2)).mul (.unit h.2))).mul (.idist h.2)) (fun i => ?_)
    (fun i => (((a.b1 i).le0 0).add (g2.m00 (b0_un y i) 0)).limr y) ?_) (((hb.le0 2).i2 y y).const_mul _)
  --> i : Fin 3
  --> ⊢ Integrable (fun x => (pd i (pd i f) x + (((pd i f x - f y * (Real.exp (-1 * ‖x - y‖) * (-1 * un y i x))) * ‖x - y‖⁻¹ + (f x - f y * Real.exp (-1 * ‖x - y‖)) * (-‖x - y‖⁻¹ ^ 2 * un y i x)) * un y i x + (f x - f y * Real.exp (-1 * ‖x - y‖)) * ‖x - y‖⁻¹ * ((1 - un y i x ^ 2) * ‖x - y‖⁻¹))) * ‖x - y‖⁻¹ + (pd i f x + (f x - f y * Real.exp (-1 * ‖x - y‖)) * ‖x - y‖⁻¹ * un y i x) * (-‖x - y‖⁻¹ ^ 2 * un y i x)) volume
  · exact (((a.b2 i).i1r y).add ((((hb.m00 (u2 i) 2).cmul (f y)).add
      (g2.m00 ((b0_const 1).sub ((u2 i).cmul 3)) 2)).i2 y y)).congr
      (.of_forall fun x => by simp only [Pi.add_apply, g]; /-> x : Space  ⊢ (long) -/ ring)
  · filter_upwards [eventually_cofinite_ne y] with x h
    --> x : Space;  h : x ≠ y  ⊢ (long)
    unfold lap
    linear_combination (3 * (f x - f y * Real.exp (-1 * ‖x - y‖)) * ‖x - y‖⁻¹ ^ 3
      - f y * Real.exp (-1 * ‖x - y‖) * ‖x - y‖⁻¹ ^ 2) * un_sq h

end Sol
end
end Gr


/-! ## FS -/
section FS
noncomputable section
namespace Sol

/-- Finite weighted families. -/
abbrev FS (X : Type) := List (ℝ × X)
variable {X Y Z : Type}
def ev (d : FS X) (F : X → ℝ) : ℝ := (d.map fun p => p.1 * F p.2).sum
def push (d : FS X) (w : X → ℝ) (f : X → Y) : FS Y := d.map fun p => (p.1 * w p.2, f p.2)
def bind (d : FS X) (f : X → FS Y) : FS Y := d.flatMap fun p => push (f p.2) (fun _ => p.1) id
def sm (c : ℝ) (d : FS X) : FS X := push d (fun _ => c) id
def bil (K : X → Y → ℝ) (d : FS X) (e : FS Y) : ℝ := ev d fun x => ev e (K x)

variable {d d' e : FS X} {F G : X → ℝ} {K L : X → X → ℝ}
@[simp] lemma ev_nil : ev [] F = 0 := rfl
@[simp] lemma ev_cons (p) : ev (p :: d) F = p.1 * F p.2 + ev d F := by simp [ev]
@[simp] lemma ev_app : ev (d ++ e) F = ev d F + ev e F := by simp [ev]
@[simp] lemma ev_push (w) (f : X → Y) (H) : ev (push d w f) H = ev d fun x => w x * H (f x) := by
  simp [ev, push, Function.comp_def, mul_assoc]
@[simp] lemma ev_zero : (ev d fun _ => 0) = 0 := by simp [ev]
lemma ev_add : (ev d fun x => F x + G x) = ev d F + ev d G := by
  induction d with
  --> ⊢ (ev [] fun x => F x + G x) = ev [] F + ev [] G
  | nil => simp
  --> p : ℝ × X;  d : List (ℝ × X);  ih : (ev d fun x => F x + G x) = ev d F + ev d G
  --> ⊢ (ev (p :: d) fun x => F x + G x) = ev (p :: d) F + ev (p :: d) G
  | cons p d ih => simp [ih]; /-> ⊢ p.1 * (F p.2 + G p.2) + (ev d F + ev d G) = p.1 * F p.2 + ev d F + (p.1 * G p.2 + ev d G) -/ ring
lemma ev_mul (c : ℝ) : (ev d fun x => c * F x) = c * ev d F := by
  induction d with
  --> ⊢ (ev [] fun x => c * F x) = c * ev [] F
  | nil => simp
  --> p : ℝ × X;  d : List (ℝ × X);  ih : (ev d fun x => c * F x) = c * ev d F
  --> ⊢ (ev (p :: d) fun x => c * F x) = c * ev (p :: d) F
  | cons p d ih => simp [ih]; /-> ⊢ p.1 * (c * F p.2) + c * ev d F = c * (p.1 * F p.2 + ev d F) -/ ring
lemma ev_mul' (c : ℝ) : (ev d fun x => F x * c) = ev d F * c := by simp only [mul_comm _ c, ev_mul]
lemma ev_neg : (ev d fun x => -F x) = -ev d F := by simpa using ev_mul (d := d) (F := F) (-1)
lemma ev_sub : (ev d fun x => F x - G x) = ev d F - ev d G := by simp only [sub_eq_add_neg, ev_add, ev_neg]
@[simp] lemma ev_sm (c) : ev (sm c d) F = c * ev d F := by simp [sm, ev_mul]
@[simp] lemma ev_bind (f : X → FS Y) (H) : ev (bind d f) H = ev d fun x => ev (f x) H := by
  induction d with
  --> ⊢ ev (bind [] f) H = ev [] fun x => ev (f x) H
  | nil => rfl
  --> p : ℝ × X;  d : List (ℝ × X);  ih : ev (bind d f) H = ev d fun x => ev (f x) H
  --> ⊢ ev (bind (p :: d) f) H = ev (p :: d) fun x => ev (f x) H
  | cons p d ih => simp only [bind] at ih; /-> ih : ev (List.flatMap (fun p => push (f p.2) (fun x => p.1) id) d) H = ev d fun x => ev (f x) H -/ simp [bind, ih, ev_mul]
lemma ev_congr (h : ∀ x, F x = G x) : ev d F = ev d G := by rw [funext h]
lemma ev_comm (d : FS X) (e : FS Y) (K : X → Y → ℝ) :
    (ev d fun x => ev e (K x)) = ev e fun y => ev d fun x => K x y := by
  induction d with
  --> ⊢ (ev [] fun x => ev e (K x)) = ev e fun y => ev [] fun x => K x y
  | nil => simp
  --> p : ℝ × X;  d : List (ℝ × X);  ih : (ev d fun x => ev e (K x)) = ev e fun y => ev d fun x => K x y
  --> ⊢ (ev (p :: d) fun x => ev e (K x)) = ev e fun y => ev (p :: d) fun x => K x y
  | cons p d ih => simp [ih, ev_add, ev_mul]
lemma ev_sum {ι} (s : Finset ι) (F : ι → X → ℝ) : (ev d fun x => ∑ i ∈ s, F i x) = ∑ i ∈ s, ev d (F i) := by
  induction d with
  --> ⊢ (ev [] fun x => ∑ i ∈ s, F i x) = ∑ i ∈ s, ev [] (F i)
  | nil => simp
  --> p : ℝ × X;  d : List (ℝ × X);  ih : (ev d fun x => ∑ i ∈ s, F i x) = ∑ i ∈ s, ev d (F i)
  --> ⊢ (ev (p :: d) fun x => ∑ i ∈ s, F i x) = ∑ i ∈ s, ev (p :: d) (F i)
  | cons p d ih => simp [ih, Finset.mul_sum, Finset.sum_add_distrib]
lemma ev_fin (d : FS X) (F) : ev d F = ∑ i : Fin d.length, d[i].1 * F d[i].2 := by
  simp [ev, ← Fin.sum_univ_fun_getElem]

@[simp] lemma bil_app_l {K : X → Y → ℝ} {e} : bil K (d ++ d') e = bil K d e + bil K d' e := ev_app
@[simp] lemma bil_app_r {K : Y → X → ℝ} {e} : bil K e (d ++ d') = bil K e d + bil K e d' := by simp [bil, ev_add]
@[simp] lemma bil_sm_l {K : X → Y → ℝ} {e c} : bil K (sm c d) e = c * bil K d e := ev_sm c
@[simp] lemma bil_sm_r {K : Y → X → ℝ} {e c} : bil K e (sm c d) = c * bil K e d := by simp [bil, ev_mul]
lemma bil_add {K L : X → Y → ℝ} {e} : bil (fun x y => K x y + L x y) d e = bil K d e + bil L d e := by
  simp [bil, ev_add]
lemma bil_sub {K L : X → Y → ℝ} {e} : bil (fun x y => K x y - L x y) d e = bil K d e - bil L d e := by
  simp [bil, ev_sub]
lemma bil_mul {K : X → Y → ℝ} {e c} : bil (fun x y => c * K x y) d e = c * bil K d e := by simp [bil, ev_mul]
lemma bil_congr {K L : X → Y → ℝ} {e} (h : ∀ x y, K x y = L x y) : bil K d e = bil L d e := by
  rw [funext₂ h]
lemma bil_rank (F : X → ℝ) (G : Y → ℝ) {e} : bil (fun x y => F x * G y) d e = ev d F * ev e G := by
  simp [bil, ev_mul, ev_mul']
lemma bil_symm (h : ∀ x y, K x y = K y x) (d e) : bil K d e = bil K e d := by
  unfold bil; rw [ev_comm]; /-> ⊢ (ev e fun y => ev d fun x => K x y) = ev e fun x => ev d (K x) -/ exact ev_congr fun x => ev_congr fun y => h y x
lemma bil_push {K : Y → Y → ℝ} (w w' : X → ℝ) (f f' : X → Y) :
    bil K (push d w f) (push e w' f') = bil (fun x y => w x * w' y * K (f x) (f' y)) d e := by
  simp only [bil, ev_push, ← ev_mul, mul_assoc]

/-- Positive semidefinite kernels. -/
def PSD (K : X → X → ℝ) : Prop := (∀ x y, K x y = K y x) ∧ ∀ d, 0 ≤ bil K d d
lemma PSD.rank (F : X → ℝ) : PSD fun x y => F x * F y :=
  ⟨fun _ _ => mul_comm _ _, fun d => by rw [bil_rank]; /-> ⊢ 0 ≤ ev d F * ev d F -/ exact mul_self_nonneg _⟩
lemma PSD.add (a : PSD K) (b : PSD L) : PSD fun x y => K x y + L x y :=
  ⟨fun x y => by simp only [a.1 x y, b.1 x y], fun d => by rw [bil_add]; /-> ⊢ 0 ≤ bil K d d + bil L d d -/ exact add_nonneg (a.2 d) (b.2 d)⟩
lemma PSD.cmul (a : PSD K) {c : ℝ} (h : 0 ≤ c) : PSD fun x y => c * K x y :=
  ⟨fun x y => by simp only [a.1 x y], fun d => by rw [bil_mul]; /-> ⊢ 0 ≤ c * bil K d d -/ exact mul_nonneg h (a.2 d)⟩
lemma PSD.cg (a : PSD K) (h : ∀ x y, L x y = K x y) : PSD L := by rwa [funext₂ h]
lemma PSD.comp (a : PSD K) (f : Y → X) : PSD fun x y => K (f x) (f y) :=
  ⟨fun _ _ => a.1 _ _, fun d => by simpa [bil_push] using a.2 (push d (fun _ => 1) f)⟩
lemma PSD.mat (a : PSD K) {n} (f : Fin n → X) : (Matrix.of fun i j => K (f i) (f j)).PosSemidef := by
  refine .of_dotProduct_mulVec_nonneg (by ext i j; simpa using a.1 _ _) fun c => ?_
  --> c : Fin n → ℝ  ⊢ 0 ≤ star c ⬝ᵥ (Matrix.of fun i j => K (f i) (f j)).mulVec c
  simpa [bil, ev, Fin.sum_ofFn, dotProduct, Matrix.mulVec, mul_comm] using a.2 (List.ofFn fun i => (c i, f i))
lemma PSD.mul (a : PSD K) (b : PSD L) : PSD fun x y => K x y * L x y := by
  refine ⟨fun x y => by simp only [a.1 x y, b.1 x y], fun d => ?_⟩
  --> d : FS X  ⊢ 0 ≤ bil (fun x y => K x y * L x y) d d
  have := (((a.mat fun i : Fin d.length => d[i].2).kronecker (b.mat fun i : Fin d.length => d[i].2)).submatrix
    fun i => (i, i)).dotProduct_mulVec_nonneg fun i => d[i].1
  --> this : 0 ≤ (star fun i => d[i].1) ⬝ᵥ ((Matrix.kroneckerMap (fun x1 x2 => x1 * x2) (Matrix.of fun i j => K d[i].2 d[j].2) (Matrix.of fun i j => L d[i].2 d[j].2)).submatrix (fun i => (i, i)) fun i => (i, i)).mulVec fun i => d[i].1
  simpa [bil, ev_fin, dotProduct, Matrix.mulVec, mul_comm] using this

lemma cs_of {a b c : ℝ} (h : ∀ t : ℝ, 0 ≤ a * (t * t) + 2 * b * t + c) : b ^ 2 ≤ a * c := by
  have := discrim_le_zero h; unfold discrim at this; /-> this : (2 * b) ^ 2 - 4 * a * c ≤ 0 -/ linarith
lemma abs_le_of_sq {a b c : ℝ} (ha : 0 ≤ a) (h : b ^ 2 ≤ a * c) : |b| ≤ √a * √c := by
  rw [← Real.sqrt_mul ha]; /-> ⊢ |b| ≤ √(a * c) -/ exact Real.abs_le_sqrt h
lemma PSD.cs (a : PSD K) (d e) : bil K d e ^ 2 ≤ bil K d d * bil K e e :=
  cs_of fun t => by
    --> ⊢ 0 ≤ bil K d d * (t * t) + 2 * bil K d e * t + bil K e e
    have := a.2 (sm t d ++ e)
    --> this : 0 ≤ bil K (sm t d ++ e) (sm t d ++ e)
    simp only [bil_app_l, bil_app_r, bil_sm_l, bil_sm_r, bil_symm a.1 e d] at this; /-> this : 0 ≤ t * (t * bil K d d + bil K d e) + (t * bil K d e + bil K e e) -/ linarith
def nm (K : X → X → ℝ) (d : FS X) : ℝ := √(bil K d d)
lemma nm_nn (K : X → X → ℝ) (d) : 0 ≤ nm K d := Real.sqrt_nonneg _
lemma PSD.sq (a : PSD K) (d) : nm K d ^ 2 = bil K d d := Real.sq_sqrt (a.2 d)
lemma PSD.abs (a : PSD K) (d e) : |bil K d e| ≤ nm K d * nm K e := abs_le_of_sq (a.2 d) (a.cs d e)
lemma PSD.tri (a : PSD K) (d e) : nm K (d ++ e) ≤ nm K d + nm K e := by
  refine Real.sqrt_le_iff.2 ⟨add_nonneg (nm_nn _ _) (nm_nn _ _), ?_⟩
  --> ⊢ bil K (d ++ e) (d ++ e) ≤ (nm K d + nm K e) ^ 2
  simp only [bil_app_l, bil_app_r, bil_symm a.1 e d]
  --> ⊢ bil K d d + bil K d e + (bil K d e + bil K e e) ≤ (nm K d + nm K e) ^ 2
  linarith [a.sq d, a.sq e, (abs_le.1 (a.abs d e)).2]
lemma nm_sm (c) : nm K (sm c d) = |c| * nm K d := by
  simp [nm, ← mul_assoc, Real.sqrt_mul (mul_self_nonneg c), Real.sqrt_mul_self_eq_abs]
lemma nm_le {c : ℝ} (h : bil K d d ≤ c ^ 2) (hc : 0 ≤ c) : nm K d ≤ c := Real.sqrt_le_iff.2 ⟨hc, h⟩

variable {M : Type} [AddCommGroup M] [Module ℝ M]
def tot (d : FS M) : M := (d.map fun p => p.1 • p.2).sum
lemma ev_lin (d : FS M) (l : M →ₗ[ℝ] ℝ) : ev d l = l (tot d) := by
  induction d with
  --> ⊢ ev [] ⇑l = l (tot [])
  | nil => simp [tot]
  --> p : ℝ × M;  d : List (ℝ × M);  ih : ev d ⇑l = l (tot d)  ⊢ ev (p :: d) ⇑l = l (tot (p :: d))
  | cons p d ih => simp [tot, ih]
lemma bil_lin (B : LinearMap.BilinForm ℝ M) (d e : FS M) : bil (fun x y => B x y) d e = B (tot d) (tot e) := by
  simp only [bil, ev_lin e]; /-> ⊢ (ev d fun x => (B x) (tot e)) = (B (tot d)) (tot e) -/ exact ev_lin d (B.flip (tot e))
lemma PSD.form (B : LinearMap.BilinForm ℝ M) (s : ∀ x y, B x y = B y x) (h : ∀ x, 0 ≤ B x x) :
    PSD fun x y => B x y := ⟨s, fun d => by rw [bil_lin]; /-> ⊢ 0 ≤ (B (tot d)) (tot d) -/ exact h _⟩

end Sol
end
end FS


/-! ## Forms -/
section Forms
open MeasureTheory Filter Asymptotics Topology
noncomputable section
namespace Sol

abbrev P2 := Space × Space
def rr (z : P2) : ℝ := ‖z.1 - z.2‖
lemma rr_nn (z) : 0 ≤ rr z := norm_nonneg _
@[fun_prop] lemma rr_cont : Continuous rr := by unfold rr; fun_prop
lemma ae_fst {p : Space → Prop} (h : ∀ᶠ x in cofinite, p x) : ∀ᵐ z : P2, p z.1 :=
  Measure.quasiMeasurePreserving_fst.ae (ae_cof h)
lemma ae_snd {p : Space → Prop} (h : ∀ᶠ x in cofinite, p x) : ∀ᵐ z : P2, p z.2 :=
  Measure.quasiMeasurePreserving_snd.ae (ae_cof h)
lemma rr_pos : ∀ᵐ z : P2, 0 < rr z :=
  (Measure.ae_prod_iff_ae_ae (measurableSet_lt measurable_const rr_cont.measurable)).2 <| .of_forall fun x =>
    ae_cof <| (eventually_cofinite_ne x).mono fun y h => (rr_nn _).lt_of_ne' (nne h.symm)

def Pot (f : Space → ℝ) (y : Space) : ℝ := ∫ x, f x * ‖x - y‖⁻¹
section
variable {f g : Space → ℝ}
lemma Bd.abs {w} (a : Bd w f) : Bd w fun x => |f x| := ⟨continuous_abs.measurable.comp a.1, a.2.abs_left⟩
lemma Bd.pot (a : B1 2 f) : B0 0 (Pot f) := by
  obtain ⟨C, h⟩ := int_r2
  --> C : ℝ
  --> h : ∀ (y : Space), Integrable (fun x => ss x ^ 2 * ‖x - y‖⁻¹ ^ 2) volume ∧ ∫ (x : Space), ss x ^ 2 * ‖x - y‖⁻¹ ^ 2 ≤ C
  obtain ⟨K, hK, hb⟩ := a.bound fun x => mul_nonneg (ssz x _).le (om_nn x)
  --> K : ℝ;  hK : K > 0;  hb : ∀ᶠ (x : Space) in cofinite, |f x| ≤ K * (ss x ^ 2 * om x)
  have := a.1
  --> this : Measurable f
  refine Bd.of (K * (C + C + C)) (fun y => ?_) (by simp)
    (StronglyMeasurable.integral_prod_right (Measurable.stronglyMeasurable (by fun_prop))).measurable
  --> y : Space  ⊢ |Pot f y| ≤ K * (C + C + C) * ss y ^ 0
  refine (norm_integral_le_of_norm_le (f := fun x => f x * ‖x - y‖⁻¹) ((((h cA).1.add (h cB).1).add (h y).1).const_mul K)
    (ae_cof (hb.mono fun x hx => ?_))).trans ?_
  --> x : Space;  hx : |f x| ≤ K * (ss x ^ 2 * om x)
  --> ⊢ ‖f x * ‖x - y‖⁻¹‖ ≤ K * (((fun x => ss x ^ 2 * ‖x - cA‖⁻¹ ^ 2) + fun x => ss x ^ 2 * ‖x - cB‖⁻¹ ^ 2) + fun x => ss x ^ 2 * ‖x - y‖⁻¹ ^ 2) x
  · have : om x * ‖x - y‖⁻¹ ≤ ‖x - cA‖⁻¹ ^ 2 + ‖x - cB‖⁻¹ ^ 2 + ‖x - y‖⁻¹ ^ 2 := by
      unfold om
      --> ⊢ (‖x - cA‖⁻¹ + ‖x - cB‖⁻¹) * ‖x - y‖⁻¹ ≤ ‖x - cA‖⁻¹ ^ 2 + ‖x - cB‖⁻¹ ^ 2 + ‖x - y‖⁻¹ ^ 2
      nlinarith [sq_nonneg (‖x - cA‖⁻¹ - ‖x - y‖⁻¹), sq_nonneg (‖x - cB‖⁻¹ - ‖x - y‖⁻¹),
        sq_nonneg ‖x - cA‖⁻¹, sq_nonneg ‖x - cB‖⁻¹]
    simp only [norm_mul, Real.norm_eq_abs, abs_inv, abs_norm, Pi.add_apply, zpow_ofNat] at hx ⊢
    --> ⊢ |f x| * ‖x - y‖⁻¹ ≤ K * (ss x ^ 2 * ‖x - cA‖⁻¹ ^ 2 + ss x ^ 2 * ‖x - cB‖⁻¹ ^ 2 + ss x ^ 2 * ‖x - y‖⁻¹ ^ 2)
    linarith [mul_le_mul_of_nonneg_right hx (show 0 ≤ ‖x - y‖⁻¹ by positivity),
      mul_le_mul_of_nonneg_left this (show 0 ≤ K * ss x ^ 2 by positivity)]
  --> ⊢ ∫ (x : Space), K * (((fun x => ss x ^ 2 * ‖x - cA‖⁻¹ ^ 2) + fun x => ss x ^ 2 * ‖x - cB‖⁻¹ ^ 2) + fun x => ss x ^ 2 * ‖x - y‖⁻¹ ^ 2) x ∂volume ≤ K * (C + C + C) * ss y ^ 0
  · rw [integral_const_mul, integral_add' ((h cA).1.add (h cB).1) (h y).1, integral_add' (h cA).1 (h cB).1,
      zpow_zero, mul_one]
    --> ⊢ K * (∫ (a : Space), ss a ^ 2 * ‖a - cA‖⁻¹ ^ 2 ∂volume + ∫ (a : Space), ss a ^ 2 * ‖a - cB‖⁻¹ ^ 2 ∂volume + ∫ (a : Space), ss a ^ 2 * ‖a - y‖⁻¹ ^ 2 ∂volume) ≤ K * (C + C + C)
    gcongr <;> exact (h _).2
lemma int_coul (a : B1 3 f) (b : B1 3 g) : Integrable fun z : P2 => f z.1 * g z.2 * (rr z)⁻¹ := by
  have := a.1; have := b.1
  --> this✝ : Measurable f;  this : Measurable g
  refine (integrable_prod_iff' (Measurable.aestronglyMeasurable (by fun_prop))).2 ⟨.of_forall fun y => ?_, ?_⟩
  --> y : Space  ⊢ Integrable (fun x => f (x, y).1 * g (x, y).2 * (rr (x, y))⁻¹) volume
  · exact (((a.le1 2).i1r y).mul_const (g y)).congr (.of_forall fun x => by simp only [rr]; /-> x : Space  ⊢ f x * ‖x - y‖⁻¹ * g y = f x * g y * ‖x - y‖⁻¹ -/ ring)
  --> ⊢ Integrable (fun y => ∫ (x : Space), ‖f (x, y).1 * g (x, y).2 * (rr (x, y))⁻¹‖) volume
  · refine (((a.le1 2).abs.pot).m01 b.abs 3).i1.congr (.of_forall fun y => ?_)
    --> y : Space  ⊢ (fun x => Pot (fun x => |f x|) x * |g x|) y = … y
    simp only [Pot, ← integral_mul_const]; congr 1; ext x; simp [rr]; /-> x : Space  ⊢ |f x| * ‖x - y‖⁻¹ * |g y| = |f x| * |g y| * ‖x - y‖⁻¹ -/ ring
lemma coul_eq (a : B1 3 f) (b : B1 3 g) : ∫ z : P2, f z.1 * g z.2 * (rr z)⁻¹ = ∫ y, Pot f y * g y := by
  rw [Measure.volume_eq_prod, integral_prod_symm _ (int_coul a b)]
  --> ⊢ ∫ (y : Space) (x : Space), f (x, y).1 * g (x, y).2 * (rr (x, y))⁻¹ = ∫ (y : Space), Pot f y * g y
  simp only [Pot, ← integral_mul_const, rr, mul_right_comm]
lemma int_swap (F : P2 → ℝ) : ∫ z : P2, F z.swap = ∫ z, F z := integral_prod_swap F
@[simp] lemma rr_swap (z : P2) : rr z.swap = rr z := norm_sub_rev _ _
lemma coul_symm (a : B1 3 f) (b : B1 3 g) : ∫ y, Pot f y * g y = ∫ y, Pot g y * f y := by
  rw [← coul_eq a b, ← coul_eq b a, ← int_swap]; /-> ⊢ ∫ (z : P2), f (Prod.swap z).1 * g (Prod.swap z).2 * (rr (Prod.swap z))⁻¹ = ∫ (z : P2), g z.1 * f z.2 * (rr z)⁻¹ -/ simp [mul_comm]

lemma riesz : ∃ c > 0, ∀ x y : Space, x ≠ y → ∫ z, ‖z - x‖⁻¹ ^ 2 * ‖z - y‖⁻¹ ^ 2 = c * ‖x - y‖⁻¹ := by
  refine ⟨3 / 2 * ∫ z, ‖z - cA‖⁻¹ ^ 2 * ‖z - cB‖⁻¹ ^ 2, mul_pos (by norm_num) ?_, fun x y h => ?_⟩
  --> ⊢ 0 < ∫ (z : Space), ‖z - cA‖⁻¹ ^ 2 * ‖z - cB‖⁻¹ ^ 2
  · have n : ∀ x, 0 < ‖x - cA‖ + ‖x - cB‖ := fun x => by linarith [(triAB x).1]
    have b : B0 1 fun x => (‖x - cA‖ + ‖x - cB‖)⁻¹ := Bd.of 1 (fun x => by
      --> x : Space  ⊢ |(‖x - cA‖ + ‖x - cB‖)⁻¹| ≤ 1 * ss x ^ 1
      have := n x
      --> this : 0 < ‖x - cA‖ + ‖x - cB‖
      rw [abs_of_pos (by positivity), zpow_one, ss]; field_simp; linarith [(triAB x).1]) fun x => (ssz x _).le
    have b2 := b.m00 b 2
    --> b2 : B0 2 fun x => (‖x - cA‖ + ‖x - cB‖)⁻¹ * (‖x - cA‖ + ‖x - cB‖)⁻¹
    have i : Integrable fun z => ‖z - cA‖⁻¹ ^ 2 * ‖z - cB‖⁻¹ ^ 2 :=
      (((b2.i2 cA cA).add (b2.i2 cB cB)).add ((b2.i2 cA cB).const_mul 2)).congr <| ae_cof <|
        reg_cof.mono fun x h => by
          --> x : Space;  h : Reg x
          --> ⊢ (((fun x => (‖x - cA‖ + ‖x - cB‖)⁻¹ * (‖x - cA‖ + ‖x - cB‖)⁻¹ * (‖x - cA‖⁻¹ * ‖x - cA‖⁻¹)) + fun x => (‖x - cA‖ + ‖x - cB‖)⁻¹ * (‖x - cA‖ + ‖x - cB‖)⁻¹ * (‖x - cB‖⁻¹ * ‖x - cB‖⁻¹)) + fun x => 2 * ((‖x - cA‖ + ‖x - cB‖)⁻¹ * (‖x - cA‖ + ‖x - cB‖)⁻¹ * (‖x - cA‖⁻¹ * ‖x - cB‖⁻¹))) x = (fun z => ‖z - cA‖⁻¹ ^ 2 * ‖z - cB‖⁻¹ ^ 2) x
          have := nne h.1; have := nne h.2; have := n x
          --> this✝¹ : ‖x - cA‖ ≠ 0;  this✝ : ‖x - cB‖ ≠ 0;  this : 0 < ‖x - cA‖ + ‖x - cB‖
          simp only [Pi.add_apply]; field_simp; /-> ⊢ ‖x - cB‖ ^ 2 + ‖x - cA‖ ^ 2 + ‖x - cA‖ * ‖x - cB‖ * 2 = (‖x - cA‖ + ‖x - cB‖) ^ 2 -/ ring
    refine (integral_nonneg fun z => by positivity).lt_of_ne' fun h0 => ?_
    --> h0 : ∫ (x : Space), ‖x - cA‖⁻¹ ^ 2 * ‖x - cB‖⁻¹ ^ 2 = 0  ⊢ False
    obtain ⟨x, hx, hr⟩ := (((integral_eq_zero_iff_of_nonneg (fun z => by positivity) i).1 h0).and
      (ae_cof reg_cof)).exists
    --> x : Space;  hx : (fun z => ‖z - cA‖⁻¹ ^ 2 * ‖z - cB‖⁻¹ ^ 2) x = 0 x;  hr : Reg x
    simp [sub_eq_zero, hr.1, hr.2] at hx
  --> x y : Space;  h : x ≠ y  ⊢ … = (3 / 2 * ∫ (z : Space), ‖z - cA‖⁻¹ ^ 2 * ‖z - cB‖⁻¹ ^ 2) * ‖x - y‖⁻¹
  have h0 : 0 < ‖x - y‖ := (norm_nonneg _).lt_of_ne' (nne h)
  set t := 2 / 3 * ‖x - y‖ with ht
  have t0 : 0 < t := by positivity
  obtain ⟨R, hR⟩ : ∃ R : Space ≃ₗᵢ[ℝ] Space, R (t • (cA - cB)) = x - y :=
    ⟨_, Submodule.reflection_sub (by rw [norm_smul, dAB, Real.norm_of_nonneg t0.le, ht]; /-> ⊢ 2 / 3 * ‖x - y‖ * (3 / 2) = ‖x - y‖ -/ ring)⟩
  have e := Measure.integral_comp_smul_of_nonneg volume
    (fun z : Space => ‖z - t • (cA - cB)‖⁻¹ ^ 2 * ‖z‖⁻¹ ^ 2) t (hR := t0.le)
  --> e : ∫ (x : Space), ‖t • x - t • (cA - cB)‖⁻¹ ^ 2 * ‖t • x‖⁻¹ ^ 2 = (t ^ Module.finrank ℝ Space)⁻¹ • ∫ (x : Space), ‖x - t • (cA - cB)‖⁻¹ ^ 2 * ‖x‖⁻¹ ^ 2
  rw [← integral_add_right_eq_self _ y, ← R.measurePreserving.integral_comp R.toHomeomorph.measurableEmbedding,
    ← integral_add_right_eq_self (fun z => ‖z - cA‖⁻¹ ^ 2 * ‖z - cB‖⁻¹ ^ 2) cB]
  --> ⊢ ∫ (x_1 : Space), ‖R x_1 + y - x‖⁻¹ ^ 2 * ‖R x_1 + y - y‖⁻¹ ^ 2 ∂volume = (3 / 2 * ∫ (x : Space), ‖x + cB - cA‖⁻¹ ^ 2 * ‖x + cB - cB‖⁻¹ ^ 2 ∂volume) * ‖x - y‖⁻¹
  simp only [add_sub_cancel_right, ← sub_sub_eq_add_sub, ← hR, ← map_sub, LinearIsometryEquiv.norm_map, sub_self, sub_zero]
  --> ⊢ ∫ (x : Space), ‖x - t • (cA - cB)‖⁻¹ ^ 2 * ‖x‖⁻¹ ^ 2 ∂volume = (3 / 2 * ∫ (x : Space), ‖x - (cA - cB)‖⁻¹ ^ 2 * ‖x‖⁻¹ ^ 2 ∂volume) * ‖t • (cA - cB)‖⁻¹
  simp only [← smul_sub, norm_smul, Real.norm_of_nonneg t0.le, mul_inv, mul_pow,
    mul_mul_mul_comm (t⁻¹ ^ 2) _ (t⁻¹ ^ 2), integral_const_mul, finrank_euclideanSpace_fin, smul_eq_mul] at e
  --> e : t⁻¹ ^ 2 * t⁻¹ ^ 2 * ∫ (a : Space), ‖a - (cA - cB)‖⁻¹ ^ 2 * ‖a‖⁻¹ ^ 2 = (t ^ 3)⁻¹ * …
  generalize ∫ z : Space, ‖z - t • (cA - cB)‖⁻¹ ^ 2 * ‖z‖⁻¹ ^ 2 = A at e ⊢
  --> A : ℝ;  e : t⁻¹ ^ 2 * t⁻¹ ^ 2 * ∫ (a : Space), ‖a - (cA - cB)‖⁻¹ ^ 2 * ‖a‖⁻¹ ^ 2 = (t ^ 3)⁻¹ * A
  --> ⊢ A = (3 / 2 * ∫ (x : Space), ‖x - (cA - cB)‖⁻¹ ^ 2 * ‖x‖⁻¹ ^ 2 ∂volume) * ‖t • (cA - cB)‖⁻¹
  generalize ∫ z : Space, ‖z - (cA - cB)‖⁻¹ ^ 2 * ‖z‖⁻¹ ^ 2 = B at e ⊢
  --> B : ℝ;  e : t⁻¹ ^ 2 * t⁻¹ ^ 2 * B = (t ^ 3)⁻¹ * A  ⊢ A = 3 / 2 * B * ‖t • (cA - cB)‖⁻¹
  rw [norm_smul, dAB, Real.norm_of_nonneg t0.le]
  --> ⊢ A = 3 / 2 * B * (t * (3 / 2))⁻¹
  field_simp at e ⊢; /-> e : B = t * A  ⊢ t * A = B -/ linarith
lemma coul_nn (a : B1 3 f) : 0 ≤ ∫ y, Pot f y * f y := by
  obtain ⟨c, hc, h⟩ := riesz
  --> c : ℝ;  hc : c > 0
  --> h : ∀ (x y : Space), x ≠ y → ∫ (z : Space), ‖z - x‖⁻¹ ^ 2 * ‖z - y‖⁻¹ ^ 2 = c * ‖x - y‖⁻¹
  have h' : ∀ᵐ z : P2, ∫ w, ‖w - z.1‖⁻¹ ^ 2 * ‖w - z.2‖⁻¹ ^ 2 = c * (rr z)⁻¹ :=
    rr_pos.mono fun z hz => h _ _ (by simpa [rr, sub_eq_zero] using hz)
  have := a.1
  --> this : Measurable f
  have i : Integrable (Function.uncurry fun (z : P2) (w : Space) =>
      f z.1 * f z.2 * (‖w - z.1‖⁻¹ ^ 2 * ‖w - z.2‖⁻¹ ^ 2)) (volume.prod volume) := by
    refine (integrable_prod_iff (Measurable.aestronglyMeasurable (by fun_prop))).2 ⟨?_, ?_⟩
    --> ⊢ ∀ᵐ (x : P2), Integrable (fun y => Function.uncurry (fun z w => …) (x, y)) volume
    · filter_upwards [h', rr_pos] with z e p
      --> z : P2;  e : ∫ (w : Space), ‖w - z.1‖⁻¹ ^ 2 * ‖w - z.2‖⁻¹ ^ 2 = c * (rr z)⁻¹;  p : 0 < rr z
      --> ⊢ Integrable (fun y => Function.uncurry … (z, y)) volume
      exact (Integrable.of_integral_ne_zero (by rw [e]; positivity)).const_mul (f z.1 * f z.2)
    --> ⊢ Integrable (fun x => ∫ (y : Space), ‖Function.uncurry (fun z w => …) (x, y)‖) volume
    · refine ((int_coul a.abs a.abs).const_mul c).congr (h'.mono fun z e => ?_)
      --> z : P2;  e : ∫ (w : Space), ‖w - z.1‖⁻¹ ^ 2 * ‖w - z.2‖⁻¹ ^ 2 = c * (rr z)⁻¹
      --> ⊢ (fun x => c * (|f x.1| * |f x.2| * (rr x)⁻¹)) z = … z
      simp only [Function.uncurry, norm_mul, norm_pow, norm_inv, norm_norm, integral_const_mul, e]
      --> ⊢ c * (|f z.1| * |f z.2| * (rr z)⁻¹) = ‖f z.1‖ * ‖f z.2‖ * (c * (rr z)⁻¹)
      simp only [Real.norm_eq_abs]; /-> ⊢ c * (|f z.1| * |f z.2| * (rr z)⁻¹) = |f z.1| * |f z.2| * (c * (rr z)⁻¹) -/ ring
  have e := integral_integral_swap i
  --> e : ∫ (x : P2) (y : Space), f x.1 * f x.2 * (‖y - x.1‖⁻¹ ^ 2 * ‖y - x.2‖⁻¹ ^ 2) = ∫ (y : Space) (x : P2), f x.1 * f x.2 * (‖y - x.1‖⁻¹ ^ 2 * ‖y - x.2‖⁻¹ ^ 2)
  rw [← coul_eq a a, ← mul_nonneg_iff_of_pos_left hc, ← integral_const_mul]
  --> ⊢ 0 ≤ ∫ (a : P2), c * (f a.1 * f a.2 * (rr a)⁻¹)
  refine le_of_le_of_eq (integral_nonneg fun w => ?_) (e.symm.trans (integral_congr_ae (h'.mono fun z e => ?_)))
  --> w : Space  ⊢ 0 w ≤ ∫ (x : P2), f x.1 * f x.2 * (‖w - x.1‖⁻¹ ^ 2 * ‖w - x.2‖⁻¹ ^ 2)
  · simp only [mul_mul_mul_comm (f _) (f _), Pi.zero_apply]
    --> ⊢ 0 ≤ ∫ (x : P2), f x.1 * ‖w - x.1‖⁻¹ ^ 2 * (f x.2 * ‖w - x.2‖⁻¹ ^ 2)
    rw [Measure.volume_eq_prod, integral_prod_mul (fun x => f x * ‖w - x‖⁻¹ ^ 2) fun x => f x * ‖w - x‖⁻¹ ^ 2]
    --> ⊢ 0 ≤ (∫ (x : Space), f x * ‖w - x‖⁻¹ ^ 2 ∂volume) * ∫ (y : Space), f y * ‖w - y‖⁻¹ ^ 2 ∂volume
    exact mul_self_nonneg _
  --> z : P2;  e : ∫ (w : Space), ‖w - z.1‖⁻¹ ^ 2 * ‖w - z.2‖⁻¹ ^ 2 = c * (rr z)⁻¹
  --> ⊢ (fun x => ∫ (y : Space), f x.1 * f x.2 * (‖y - x.1‖⁻¹ ^ 2 * ‖y - x.2‖⁻¹ ^ 2)) z = (fun a => c * (f a.1 * f a.2 * (rr a)⁻¹)) z
  · simp only [integral_const_mul, e]; /-> ⊢ f z.1 * f z.2 * (c * (rr z)⁻¹) = c * (f z.1 * f z.2 * (rr z)⁻¹) -/ ring
end

section
variable {X α : Type} [MeasurableSpace α] {μ : Measure α}
lemma ev_int (d : FS X) {F : X → α → ℝ} (h : ∀ x, Integrable (F x) μ) :
    Integrable (fun a => ev d fun x => F x a) μ ∧ ∫ a, ev d (fun x => F x a) ∂μ = ev d fun x => ∫ a, F x a ∂μ := by
  induction d with
  --> ⊢ Integrable (fun a => ev [] fun x => F x a) μ ∧ ∫ (a : α), ev [] fun x => F x a ∂μ = ev [] fun x => ∫ (a : α), F x a ∂μ
  | nil => simp
  | cons p d ih =>
    --> p : ℝ × X;  d : List (ℝ × X)
    --> ih : Integrable (fun a => ev d fun x => F x a) μ ∧ ∫ (a : α), ev d fun x => F x a ∂μ = ev d fun x => ∫ (a : α), F x a ∂μ
    --> ⊢ Integrable (fun a => ev (p :: d) fun x => F x a) μ ∧ ∫ (a : α), ev (p :: d) fun x => F x a ∂μ = ev (p :: d) fun x => ∫ (a : α), F x a ∂μ
    simp only [ev_cons]
    --> ⊢ Integrable (fun a => p.1 * F p.2 a + ev d fun x => F x a) μ ∧ ∫ (a : α), p.1 * F p.2 a + ev d fun x => F x a ∂μ = p.1 * ∫ (a : α), F p.2 a ∂μ + ev d fun x => ∫ (a : α), F x a ∂μ
    exact ⟨((h _).const_mul _).add ih.1, by rw [integral_add ((h _).const_mul _) ih.1, integral_const_mul, ih.2]⟩
lemma bil_int {Y} (d : FS X) (e : FS Y) {K : X → Y → α → ℝ} (h : ∀ x y, Integrable (K x y) μ) :
    bil (fun x y => ∫ a, K x y a ∂μ) d e = ∫ a, bil (fun x y => K x y a) d e ∂μ :=
  ((ev_int d fun x => (ev_int e (h x)).1).2.trans (ev_congr fun x => (ev_int e (h x)).2)).symm
lemma PSD.int {K : X → X → α → ℝ} (h : ∀ x y, Integrable (K x y) μ) (p : ∀ a, PSD fun x y => K x y a) :
    PSD fun x y => ∫ a, K x y a ∂μ :=
  ⟨fun x y => congrArg _ (funext fun a => (p a).1 x y), fun d => by
    --> ⊢ 0 ≤ bil (fun x y => ∫ (a : α), K x y a ∂μ) d d
    rw [bil_int d d h]; /-> ⊢ 0 ≤ ∫ (a : α), bil (fun x y => K x y a) d d ∂μ -/ exact integral_nonneg fun a => (p a).2 d⟩
lemma int_cs {a b c : α → ℝ} (ha : Integrable a μ) (hc : Integrable c μ)
    (h : ∀ᵐ x ∂μ, 0 ≤ a x ∧ 0 ≤ c x ∧ b x ^ 2 ≤ a x * c x) :
    |∫ x, b x ∂μ| ≤ √(∫ x, a x ∂μ) * √(∫ x, c x ∂μ) := by
  by_cases hb : Integrable b μ
  swap; /-> hb : ¬Integrable b μ -/ · rw [integral_undef hb, abs_zero]; /-> ⊢ 0 ≤ √(∫ (x : α), a x ∂μ) * √(∫ (x : α), c x ∂μ) -/ positivity
  --> hb : Integrable b μ
  refine abs_le_of_sq (integral_nonneg_of_ae (h.mono fun _ h => h.1)) (cs_of fun t => ?_)
  --> t : ℝ  ⊢ 0 ≤ (∫ (x : α), a x ∂μ) * (t * t) + (2 * ∫ (x : α), b x ∂μ) * t + ∫ (x : α), c x ∂μ
  rw [← integral_mul_const, ← integral_const_mul, ← integral_mul_const, ← integral_add (ha.mul_const _)
    ((hb.const_mul _).mul_const _), ← integral_add (by exact (ha.mul_const _).add ((hb.const_mul _).mul_const _)) hc]
  --> ⊢ 0 ≤ ∫ (a_1 : α), a a_1 * (t * t) + 2 * b a_1 * t + c a_1 ∂μ
  refine integral_nonneg_of_ae (h.mono fun x ⟨p, q, r⟩ => ?_)
  --> x : α;  x✝ : 0 ≤ a x ∧ 0 ≤ c x ∧ b x ^ 2 ≤ a x * c x;  p : 0 ≤ a x;  q : 0 ≤ c x
  --> r : b x ^ 2 ≤ a x * c x  ⊢ 0 x ≤ (fun a_1 => a a_1 * (t * t) + 2 * b a_1 * t + c a_1) x
  rcases p.eq_or_lt with p | p
  --> p : 0 = a x
  · have : b x = 0 := by simpa [← p] using r
    simpa [← p, this]
  --> p : 0 < a x
  · refine (mul_nonneg_iff_of_pos_left p).1 ?_
    --> ⊢ 0 ≤ a x * (fun a_1 => a a_1 * (t * t) + 2 * b a_1 * t + c a_1) x
    nlinarith [sq_nonneg (a x * t + b x)]
end

def VS : Submodule ℝ (Space → ℝ) where
  carrier := {f | Gr 4 f}
  add_mem' := Gr.add
  zero_mem' := Gr.zero
  smul_mem' c _ := Gr.cmul c
/-- The orbitals. -/
def V : Type := VS
instance : AddCommGroup V := inferInstanceAs (AddCommGroup VS)
instance : Module ℝ V := inferInstanceAs (Module ℝ VS)
def V.f (a : V) : Space → ℝ := Subtype.val a
instance : CoeFun V fun _ => Space → ℝ := ⟨V.f⟩
lemma V.gr (a : V) : Gr 4 a := Subtype.prop a
lemma V.b (a : V) : B0 4 a := a.gr.b0
@[ext] lemma V.ext {a b : V} (h : ∀ x, a x = b x) : a = b := Subtype.ext (funext h)
@[simp] lemma V.add_f (a b : V) : (a + b).f = fun x => a x + b x := rfl
@[simp] lemma V.sub_f (a b : V) : (a - b).f = fun x => a x - b x := rfl
@[simp] lemma V.smul_f (c : ℝ) (a : V) : (c • a).f = fun x => c * a x := rfl
@[simp] lemma V.zero_f : (0 : V).f = fun _ => 0 := rfl
def V.at (x : Space) : V →ₗ[ℝ] ℝ := ⟨⟨fun a => a x, fun _ _ => rfl⟩, fun _ _ => rfl⟩
@[simp] lemma V.sum_f {ι} (s : Finset ι) (a : ι → V) : (∑ i ∈ s, a i).f = fun x => ∑ i ∈ s, a i x :=
  funext fun x => map_sum (V.at x) a s
lemma V.tot_f (d : FS V) (x) : (tot d).f x = ev d fun a => a x := (ev_lin d (V.at x)).symm
open Classical in
def mkV (f : Space → ℝ) : V := if h : Gr 4 f then (⟨f, h⟩ : VS) else 0
lemma Gr.mk_f {f} (h : Gr 4 f) : (mkV f).f = f := congrArg V.f (dif_pos h)
lemma V.den (a b : V) : B1 3 fun x => a x * b x := (a.b.m00 b.b 4).to1 3

def symForm (B : V → V → ℝ) (s : ∀ a b, B a b = B b a) (h1 : ∀ a b c, B (a + b) c = B a c + B b c)
    (h2 : ∀ (t : ℝ) a b, B (t • a) b = t * B a b) : LinearMap.BilinForm ℝ V :=
  LinearMap.mk₂ ℝ B h1 h2 (fun a b c => by simp only [s a, h1]) fun t a b => by simp only [s a, h2]; /-> ⊢ t * B b a = t • B b a -/ rfl
def wForm (w : Space → ℝ) (h : ∀ a b : V, Integrable fun x => a x * b x * w x) :=
  symForm (fun a b => ∫ x, a x * b x * w x) (fun a b => by simp only [mul_comm])
    (fun a b c => by simp only [V.add_f, add_mul]; /-> ⊢ ∫ (x : Space), a.f x * c.f x * w x + b.f x * c.f x * w x = (∫ (x : Space), a.f x * c.f x * w x) + ∫ (x : Space), b.f x * c.f x * w x -/ exact integral_add (h a c) (h b c))
    fun t a b => by simp only [V.smul_f, mul_assoc, integral_const_mul]
def S := wForm (fun _ => 1) fun a b => (a.den b).i1.mul_const _
def Vn (y : Space) := wForm (fun x => ‖x - y‖⁻¹) fun a b => ((a.den b).le1 2).i1r y
def T := symForm (fun a b => 1 / 2 * ∫ x, gd a b x) (fun a b => by simp only [gd, mul_comm])
  (fun a b c => by
    --> ⊢ 1 / 2 * ∫ (x : Space), gd (a + b).f c.f x = (1 / 2 * ∫ (x : Space), gd a.f c.f x) + 1 / 2 * ∫ (x : Space), gd b.f c.f x
    rw [← mul_add, ← integral_add ((a.gr.bgd c.gr).le0 4).i0 ((b.gr.bgd c.gr).le0 4).i0]
    --> ⊢ 1 / 2 * ∫ (x : Space), gd (a + b).f c.f x = 1 / 2 * ∫ (a_1 : Space), gd a.f c.f a_1 + gd b.f c.f a_1
    congr 1; refine integral_congr_ae (ae_cof (reg_cof.mono fun x h => ?_))
    --> x : Space;  h : Reg x  ⊢ gd (a + b).f c.f x = (fun a_1 => gd a.f c.f a_1 + gd b.f c.f a_1) x
    simp only [gd, V.add_f, fun i => ((a.gr.d1 (i := i) h).add (b.gr.d1 h)).pd]; /-> ⊢ (pd 0 a.f x + pd 0 b.f x) * pd 0 c.f x + (pd 1 a.f x + pd 1 b.f x) * pd 1 c.f x + (pd 2 a.f x + pd 2 b.f x) * pd 2 c.f x = pd 0 a.f x * pd 0 c.f x + pd 1 a.f x * pd 1 c.f x + pd 2 a.f x * pd 2 c.f x + (pd 0 b.f x * pd 0 c.f x + pd 1 b.f x * pd 1 c.f x + pd 2 b.f x * pd 2 c.f x) -/ ring)
  fun t a b => by
    --> ⊢ 1 / 2 * ∫ (x : Space), gd (t • a).f b.f x = t * (1 / 2 * ∫ (x : Space), gd a.f b.f x)
    rw [mul_left_comm, ← integral_const_mul t]
    --> ⊢ 1 / 2 * ∫ (x : Space), gd (t • a).f b.f x = 1 / 2 * ∫ (a_1 : Space), t * gd a.f b.f a_1
    congr 1; refine integral_congr_ae (ae_cof (reg_cof.mono fun x h => ?_))
    --> x : Space;  h : Reg x  ⊢ gd (t • a).f b.f x = (fun a_1 => t * gd a.f b.f a_1) x
    simp only [gd, V.smul_f, fun i => ((a.gr.d1 (i := i) h).cmul t).pd]; /-> ⊢ t * pd 0 a.f x * pd 0 b.f x + t * pd 1 a.f x * pd 1 b.f x + t * pd 2 a.f x * pd 2 b.f x = t * (pd 0 a.f x * pd 0 b.f x + pd 1 a.f x * pd 1 b.f x + pd 2 a.f x * pd 2 b.f x) -/ ring
lemma S_eq (a b : V) : S a b = ∫ x, a x * b x := by simp [S, wForm, symForm]
lemma Vn_eq (y) (a b : V) : Vn y a b = ∫ x, a x * b x * ‖x - y‖⁻¹ := rfl
lemma T_eq (a b : V) : T a b = 1 / 2 * ∫ x, gd a b x := rfl
def hh : LinearMap.BilinForm ℝ V := T - (14 : ℝ) • Vn cA - (8 : ℝ) • Vn cB
lemma hh_eq (a b : V) : hh a b = T a b - 14 * Vn cA a b - 8 * Vn cB a b := rfl
attribute [irreducible] S Vn T hh
lemma S_symm (a b : V) : S a b = S b a := by simp only [S_eq, mul_comm]
lemma Vn_symm (y) (a b : V) : Vn y a b = Vn y b a := by simp only [Vn_eq, mul_comm]
lemma T_symm (a b : V) : T a b = T b a := by simp only [T_eq, gd, mul_comm]
lemma hh_symm (a b : V) : hh a b = hh b a := by simp only [hh_eq, T_symm a, Vn_symm _ a]
lemma S_nn (a : V) : 0 ≤ S a a := by rw [S_eq]; /-> ⊢ 0 ≤ ∫ (x : Space), a.f x * a.f x -/ exact integral_nonneg fun x => mul_self_nonneg _
lemma Vn_nn (y) (a : V) : 0 ≤ Vn y a a := by
  rw [Vn_eq]; /-> ⊢ 0 ≤ ∫ (x : Space), a.f x * a.f x * ‖x - y‖⁻¹ -/ exact integral_nonneg fun x => mul_nonneg (mul_self_nonneg _) (by positivity)
lemma T_nn (a : V) : 0 ≤ T a a := by
  rw [T_eq]; /-> ⊢ 0 ≤ 1 / 2 * ∫ (x : Space), gd a.f a.f x -/ exact mul_nonneg (by norm_num) (integral_nonneg fun x => by simp only [gd, ← sq]; /-> x : Space  ⊢ 0 x ≤ pd 0 a.f x ^ 2 + pd 1 a.f x ^ 2 + pd 2 a.f x ^ 2 -/ positivity)
lemma kato (y) (t : ℝ) (a : V) : t * Vn y a a ≤ T a a + t ^ 2 / 2 * S a a := by
  rw [Vn_eq, T_eq, S_eq]; /-> ⊢ t * ∫ (x : Space), a.f x * a.f x * ‖x - y‖⁻¹ ≤ (1 / 2 * ∫ (x : Space), gd a.f a.f x) + t ^ 2 / 2 * ∫ (x : Space), a.f x * a.f x -/ linarith [kato0 (a.gr.le 2) y t]
lemma T_lap (a b : V) : T a b = ∫ x, a x * (-(1 / 2) * lap b x) := by
  simp only [T_eq, ibp_lap (a.gr.le 2) (b.gr.le 2), mul_left_comm (a.f _), integral_const_mul]; /-> ⊢ 1 / 2 * -∫ (x : Space), a.f x * lap b.f x = -(1 / 2) * ∫ (a_1 : Space), a.f a_1 * lap b.f a_1 -/ ring
lemma hh_hop (a b : V) : hh a b = ∫ x, a x * hop b x := by
  have i := fun y c => (((a.den b).le1 2).i1r y).const_mul c
  --> i : ∀ (y : Space) (c : ℝ), Integrable (fun x => c * (a.f x * b.f x * ‖x - y‖⁻¹)) volume
  have j := (a.b.m01 (b.gr.blap.cmul (-(1 / 2))) 3).i1
  --> j : Integrable (fun x => a.f x * (-(1 / 2) * lap b.f x)) volume
  rw [hh_eq, T_lap, Vn_eq, Vn_eq, ← integral_const_mul, ← integral_const_mul, ← integral_sub j (i _ _),
    ← integral_sub (by exact j.sub (i _ _)) (i _ _)]
  --> ⊢ ∫ (a_1 : Space), a.f a_1 * (-(1 / 2) * lap b.f a_1) - 14 * (a.f a_1 * b.f a_1 * ‖a_1 - cA‖⁻¹) - 8 * (a.f a_1 * b.f a_1 * ‖a_1 - cB‖⁻¹) = ∫ (x : Space), a.f x * hop b.f x
  congr 1; ext x; simp only [hop, vn]; /-> x : Space  ⊢ a.f x * (-(1 / 2) * lap b.f x) - 14 * (a.f x * b.f x * ‖x - cA‖⁻¹) - 8 * (a.f x * b.f x * ‖x - cB‖⁻¹) = a.f x * (-(1 / 2) * lap b.f x + b.f x * (-14 * ‖x - cA‖⁻¹ + -8 * ‖x - cB‖⁻¹)) -/ ring
lemma pS : PSD fun a b => S a b := .form _ S_symm S_nn
lemma pT : PSD fun a b => T a b := .form _ T_symm T_nn
lemma pV (y) : PSD fun a b => Vn y a b := .form _ (Vn_symm y) (Vn_nn y)
lemma pKato (y) (t : ℝ) : PSD fun a b => T a b + t ^ 2 / 2 * S a b - t * Vn y a b :=
  PSD.form (T + (t ^ 2 / 2) • S - t • Vn y) (fun a b => by simp [T_symm a, S_symm a, Vn_symm y a])
    fun a => by simpa using kato y t a

def W (a b c d : V) : ℝ := ∫ y, Vn y a b * (c y * d y)
lemma W_int (a b c d : V) : Integrable fun y => Vn y a b * (c y * d y) := by
  simpa only [Vn_eq, Pot] using (((a.den b).le1 2).pot.m01 (c.den d) 3).i1
lemma W_pot (a b c d : V) : W a b c d = ∫ y, Pot (fun x => a x * b x) y * (c y * d y) := by
  simp only [W, Vn_eq, Pot]
lemma W_eq (a b c d : V) : W a b c d = ∫ z : P2, a z.1 * b z.1 * (c z.2 * d z.2) * (rr z)⁻¹ := by
  rw [W_pot, ← coul_eq (a.den b) (c.den d)]
lemma W_12 (a b c d : V) : W a b c d = W b a c d := by simp only [W, Vn_symm _ a]
lemma W_34 (a b c d : V) : W a b c d = W a b d c := by simp only [W, mul_comm]
lemma W_sw (a b c d : V) : W a b c d = W c d a b := by rw [W_pot, W_pot, coul_symm (a.den b) (c.den d)]
def JW (c d : V) := symForm (fun a b => W a b c d) (fun a b => W_12 ..)
  (fun a b e => by simp only [W, map_add, LinearMap.add_apply, add_mul]; /-> ⊢ ∫ (y : Space), ((Vn y) a) e * (c.f y * d.f y) + ((Vn y) b) e * (c.f y * d.f y) = (∫ (y : Space), ((Vn y) a) e * (c.f y * d.f y)) + ∫ (y : Space), ((Vn y) b) e * (c.f y * d.f y) -/ exact integral_add (W_int ..) (W_int ..))
  fun t a b => by simp only [W, map_smul, LinearMap.smul_apply, smul_eq_mul, mul_assoc, integral_const_mul]
@[simp] lemma JW_eq (a b c d : V) : JW c d a b = W a b c d := rfl
section
variable (a a' b c d : V) (t : ℝ)
@[simp] lemma W_add2 : W b (a + a') c d = W b a c d + W b a' c d := (JW c d b).map_add a a'
@[simp] lemma W_smul2 : W b (t • a) c d = t * W b a c d := (JW c d b).map_smul t a
@[simp] lemma W_add1 : W (a + a') b c d = W a b c d + W a' b c d := by rw [W_12, W_add2, W_12 b, W_12 b]
@[simp] lemma W_smul1 : W (t • a) b c d = t * W a b c d := by rw [W_12, W_smul2, W_12 b]
@[simp] lemma W_add3 : W c d (a + a') b = W c d a b + W c d a' b := by rw [W_sw, W_add1, W_sw a, W_sw a']
@[simp] lemma W_smul3 : W c d (t • a) b = t * W c d a b := by rw [W_sw, W_smul1, W_sw a]
@[simp] lemma W_add4 : W c d b (a + a') = W c d b a + W c d b a' := by rw [W_sw, W_add2, W_sw b, W_sw b]
@[simp] lemma W_smul4 : W c d b (t • a) = t * W c d b a := by rw [W_sw, W_smul2, W_sw b]
end

abbrev V2 := V × V
def SS (x y : V2) : ℝ := S x.1 y.1 * S x.2 y.2
def WW (x y : V2) : ℝ := W x.1 y.1 x.2 y.2
def TS (x y : V2) : ℝ := T x.1 y.1 * S x.2 y.2
lemma pSS : PSD SS := (pS.comp _).mul (pS.comp _)
lemma pTS : PSD TS := (pT.comp _).mul (pS.comp _)
lemma pWW : PSD WW := PSD.int (fun _ _ => W_int ..) fun y => ((pV y).comp Prod.fst).mul (.rank fun x : V2 => x.2 y)
lemma pKW (t : ℝ) : PSD fun x y => TS x y + t ^ 2 / 2 * SS x y - t * WW x y := by
  have i := fun (x y : V2) c => (x.2.den y.2).i1.const_mul c
  --> i : ∀ (x y : V2) (c : ℝ), Integrable (fun x_1 => c * (x.2.f x_1 * y.2.f x_1)) volume
  refine (PSD.int (K := fun (x y : V2) z => (T x.1 y.1 + t ^ 2 / 2 * S x.1 y.1) * (x.2 z * y.2 z) -
    t * (Vn z x.1 y.1 * (x.2 z * y.2 z))) (fun x y => (i x y _).sub ((W_int ..).const_mul t)) fun z =>
    (((pKato z t).comp Prod.fst).mul (.rank fun x : V2 => x.2 z)).cg fun x y => by ring).cg fun x y => ?_
  --> x y : V2
  --> ⊢ … = ∫ (a : Space), ((T x.1) y.1 + t ^ 2 / 2 * (S x.1) y.1) * (x.2.f a * y.2.f a) - t * (((Vn a) x.1) y.1 * (x.2.f a * y.2.f a)) ∂volume
  rw [integral_sub (i x y _) ((W_int ..).const_mul t), integral_const_mul, integral_const_mul, ← S_eq]
  --> ⊢ … = … * (S x.2) y.2 - t * ∫ (a : Space), ((Vn a) x.1) y.1 * (x.2.f a * y.2.f a)
  simp only [TS, SS, WW, W]; /-> ⊢ (T x.1) y.1 * (S x.2) y.2 + t ^ 2 / 2 * ((S x.1) y.1 * (S x.2) y.2) - t * ∫ (y_1 : Space), ((Vn y_1) x.1) y.1 * (x.2.f y_1 * y.2.f y_1) = … -/ ring
lemma ev_bd {X w} (d : FS X) {F : X → Space → ℝ} (h : ∀ x, Bd w (F x)) : Bd w fun a => ev d fun x => F x a := by
  simpa only [ev_fin] using Bd.sum _ fun i _ => (h _).cmul _
lemma pCoul : PSD fun x y : V2 => W x.1 x.2 y.1 y.2 := by
  refine ⟨fun _ _ => W_sw .., fun d => ?_⟩
  --> d : FS V2  ⊢ 0 ≤ bil (fun x y => W x.1 x.2 y.1 y.2) d d
  have b := ev_bd d fun x : V2 => x.1.den x.2
  --> b : Bd (fun x => ss x ^ 3 * om x) fun a => ev d fun x => x.1.f a * x.2.f a
  have := coul_nn b
  --> this : 0 ≤ ∫ (y : Space), Pot (fun a => ev d fun x => x.1.f a * x.2.f a) y * ev d fun x => x.1.f y * x.2.f y
  rw [← coul_eq b b] at this
  --> this : 0 ≤ ∫ (z : P2), ((ev d fun x => x.1.f z.1 * x.2.f z.1) * ev d fun x => x.1.f z.2 * x.2.f z.2) * (rr z)⁻¹
  simp only [W_eq]
  --> ⊢ 0 ≤ bil (fun x y => ∫ (z : P2), x.1.f z.1 * x.2.f z.1 * (y.1.f z.2 * y.2.f z.2) * (rr z)⁻¹) d d
  rw [bil_int d d fun x y : V2 => int_coul (x.1.den x.2) (y.1.den y.2)]
  --> ⊢ 0 ≤ ∫ (a : P2), bil (fun x y => x.1.f a.1 * x.2.f a.1 * (y.1.f a.2 * y.2.f a.2) * (rr a)⁻¹) d d
  simpa only [bil, ev_mul, ev_mul'] using this
attribute [irreducible] W

/-- Dominated functions of two points. -/
def PB (k : ℤ) (i j : ℕ) (F : P2 → ℝ) : Prop :=
  AEStronglyMeasurable F volume ∧ F =O[ae volume] fun z => ss z.1 ^ k * om z.1 ^ i * (ss z.2 ^ k * om z.2 ^ j)
section
variable {F G : P2 → ℝ} {f g : Space → ℝ} {k l : ℤ} {i j i' j' : ℕ}
lemma PB.cg (a : PB k i j F) (h : ∀ x, G x = F x := by intro x; ring) : PB k i j G := by rwa [funext h]
lemma PB.zero : PB k i j fun _ => 0 := ⟨aestronglyMeasurable_const, isBigO_zero _ _⟩
lemma PB.add (a : PB k i j F) (b : PB k i j G) : PB k i j fun z => F z + G z := ⟨a.1.add b.1, a.2.add b.2⟩
lemma PB.sub (a : PB k i j F) (b : PB k i j G) : PB k i j fun z => F z - G z := ⟨a.1.sub b.1, a.2.sub b.2⟩
lemma PB.cmul (c : ℝ) (a : PB k i j F) : PB k i j fun z => c * F z := ⟨a.1.const_mul c, a.2.const_mul_left c⟩
lemma PB.ev {X} (d : FS X) {F : X → P2 → ℝ} (h : ∀ x, PB k i j (F x)) : PB k i j fun z => ev d fun x => F x z := by
  induction d with
  --> ⊢ PB k i j fun z => Sol.ev [] fun x => F x z
  | nil => exact .zero
  --> p : ℝ × X;  d : List (ℝ × X);  ih : PB k i j fun z => Sol.ev d fun x => F x z
  --> ⊢ PB k i j fun z => Sol.ev (p :: d) fun x => F x z
  | cons p d ih => simpa using ((h _).cmul _).add ih
lemma PB.sum {ι} (s : Finset ι) {F : ι → P2 → ℝ} (h : ∀ x ∈ s, PB k i j (F x)) :
    PB k i j fun z => ∑ x ∈ s, F x z := by
  classical
  induction s using Finset.induction with
  --> h : ∀ x ∈ ∅, PB k i j (F x)  ⊢ PB k i j fun z => ∑ x ∈ ∅, F x z
  | empty => simpa using PB.zero
  --> a : ι;  ha : a ∉ s;  ih : (∀ x ∈ s, PB k i j (F x)) → PB k i j fun z => ∑ x ∈ s, F x z
  --> h : ∀ x ∈ insert a s, PB k i j (F x)  ⊢ PB k i j fun z => ∑ x ∈ insert a s, F x z
  | insert a s ha ih => simpa [ha] using (h a (by simp)).add (ih fun i hi => h i (by simp [hi]))
abbrev BB (k : ℤ) (i : ℕ) := Bd fun x => ss x ^ k * om x ^ i
lemma Bd.z (a : B0 k f) : BB k 0 f := a.cw
lemma Bd.o (a : B1 k f) : BB k 1 f := a.cw
lemma PB.tp (a : BB k i f) (b : BB k j g) : PB k i j fun z => f z.1 * g z.2 :=
  ⟨((a.1.comp measurable_fst).mul (b.1.comp measurable_snd)).aestronglyMeasurable,
    (a.2.comp_tendsto (show Tendsto Prod.fst (ae (volume : Measure P2)) cofinite from fun _ h => ae_fst h)).mul
      (b.2.comp_tendsto (show Tendsto Prod.snd (ae (volume : Measure P2)) cofinite from fun _ h => ae_snd h))⟩
lemma PB.trans (a : PB k i j F) (p : BB l i' fun x => ss x ^ k * om x ^ i)
    (q : BB l j' fun x => ss x ^ k * om x ^ j) : PB l i' j' F := ⟨a.1, a.2.trans (PB.tp p q).2⟩
lemma bb_le (h : i ≤ i' ∧ i' ≤ 1 ∧ l + i' ≤ k + i) : BB l i' fun x => ss x ^ k * om x ^ i := by
  obtain ⟨h1, h2, h3⟩ := h
  --> h1 : i ≤ i';  h2 : i' ≤ 1;  h3 : l + ↑i' ≤ k + ↑i
  interval_cases i' <;> interval_cases i
  --> h2 : 0 ≤ 1;  h1 : 0 ≤ 0;  h3 : l + ↑0 ≤ k + ↑0  ⊢ BB l 0 fun x => ss x ^ k * om x ^ 0
  · exact (b0_pow (by omega)).mul .refl
  --> h2 : 1 ≤ 1;  h1 : 0 ≤ 1;  h3 : l + ↑1 ≤ k + ↑0  ⊢ BB l 1 fun x => ss x ^ k * om x ^ 0
  · exact ((b0_pow (le_refl k)).to1 l).o.cg
  --> h2 h1 : 1 ≤ 1;  h3 : l + ↑1 ≤ k + ↑1  ⊢ BB l 1 fun x => ss x ^ k * om x ^ 1
  · exact (b0_pow (by omega)).mul .refl
lemma PB.le (a : PB k i j F) (l : ℤ) (i' j' : ℕ)
    (h : (i ≤ i' ∧ i' ≤ 1 ∧ l + i' ≤ k + i) ∧ (j ≤ j' ∧ j' ≤ 1 ∧ l + j' ≤ k + j) := by omega) : PB l i' j' F :=
  a.trans (bb_le h.1) (bb_le h.2)
lemma PB.mul (a : PB k i j F) (b : PB l i' j' G) : PB (k + l) (i + i') (j + j') fun z => F z * G z :=
  ⟨a.1.mul b.1, (a.2.mul b.2).congr_right fun z => by simp only [ssz_add]; /-> ⊢ ss z.1 ^ k * om z.1 ^ i * (ss z.2 ^ k * om z.2 ^ j) * (ss z.1 ^ l * om z.1 ^ i' * (ss z.2 ^ l * om z.2 ^ j')) = ss z.1 ^ k * ss z.1 ^ l * om z.1 ^ (i + i') * (ss z.2 ^ k * ss z.2 ^ l * om z.2 ^ (j + j')) -/ ring⟩
lemma PB.int (a : PB k i j F) (h : i ≤ 1 ∧ j ≤ 1 ∧ 4 ≤ k := by omega) :
    Integrable F ∧ Integrable fun z => F z * (rr z)⁻¹ := by
  have b : B1 3 fun x => ss x ^ (3 : ℤ) * om x ^ 1 := (Bd.refl).cg
  obtain ⟨C, hC⟩ := (a.le 3 1 1).2.bound
  --> C : ℝ;  hC : ∀ᵐ (x : P2), ‖F x‖ ≤ C * ‖ss x.1 ^ 3 * om x.1 ^ 1 * (ss x.2 ^ 3 * om x.2 ^ 1)‖
  refine ⟨((b.i1.mul_prod b.i1).norm.const_mul C).mono' a.1 hC,
    ((int_coul b b).norm.const_mul C).mono' (a.1.mul (Measurable.aestronglyMeasurable (by fun_prop)))
      (hC.mono fun z h => ?_)⟩
  --> z : P2;  h : ‖F z‖ ≤ C * ‖ss z.1 ^ 3 * om z.1 ^ 1 * (ss z.2 ^ 3 * om z.2 ^ 1)‖
  --> ⊢ ‖F z * (rr z)⁻¹‖ ≤ C * ‖ss z.1 ^ 3 * om z.1 ^ 1 * (ss z.2 ^ 3 * om z.2 ^ 1) * (rr z)⁻¹‖
  rw [norm_mul, norm_mul _ (rr z)⁻¹, ← mul_assoc C]; /-> ⊢ ‖F z‖ * ‖(rr z)⁻¹‖ ≤ C * ‖ss z.1 ^ 3 * om z.1 ^ 1 * (ss z.2 ^ 3 * om z.2 ^ 1)‖ * ‖(rr z)⁻¹‖ -/ gcongr
lemma pb_rr : PB (-1) 0 0 rr := ⟨rr_cont.aestronglyMeasurable, .of_bound 6 (.of_forall fun z => by
  --> ⊢ ‖rr z‖ ≤ 6 * ‖ss z.1 ^ (-1) * om z.1 ^ 0 * (ss z.2 ^ (-1) * om z.2 ^ 0)‖
  have h1 := ss_pos z.1; have h2 := ss_pos z.2; have := dist_ss z.1 z.2
  --> h1 : 0 < ss z.1;  h2 : 0 < ss z.2;  this : ‖z.1 - z.2‖ * (ss z.1 * ss z.2) ≤ 6
  simp [rr, abs_of_pos h1, abs_of_pos h2]; field_simp; /-> ⊢ ‖z.1 - z.2‖ * ss z.1 * ss z.2 ≤ 6 -/ linarith)⟩
end

def fn (d : FS V2) (z : P2) : ℝ := ev d fun p => p.1 z.1 * p.2 z.2
lemma pb_fn (d) : PB 4 0 0 (fn d) := PB.ev d fun p => .tp p.1.b.z p.2.b.z
@[simp] lemma fn_app (d e z) : fn (d ++ e) z = fn d z + fn e z := ev_app
@[simp] lemma fn_sm (c d z) : fn (sm c d) z = c * fn d z := ev_sm c
def flp (d : FS V2) : FS V2 := push d (fun _ => 1) Prod.swap
@[simp] lemma ev_flp (d F) : ev (flp d) F = ev d fun p => F p.swap := by simp [flp]
@[simp] lemma fn_flp (d z) : fn (flp d) z = fn d z.swap := by simp [fn, mul_comm]
lemma bil_fun (d e : FS V2) {F G : V2 → P2 → ℝ} {w : P2 → ℝ} (h : ∀ p q, Integrable fun z => F p z * G q z * w z) :
    bil (fun p q => ∫ z, F p z * G q z * w z) d e = ∫ z, ev d (F · z) * ev e (G · z) * w z := by
  rw [bil_int d e h]; /-> ⊢ ∫ (a : P2), bil (fun x y => F x a * G y a * w a) d e ∂volume = … -/ simp only [bil, ev_mul, ev_mul']
lemma int_tp (f g : Space → ℝ) : ∫ z : P2, f z.1 * g z.2 = (∫ x, f x) * ∫ x, g x := integral_prod_mul f g
/-- Forms with one-particle operators. -/
lemma bil_op (d e : FS V2) {A B : V → Space → ℝ} (h : ∀ a b, Integrable fun x => A a x * B b x) :
    bil (fun p q => (∫ x, A p.1 x * B q.1 x) * S p.2 q.2) d e =
      ∫ z : P2, ev d (fun p => A p.1 z.1 * p.2 z.2) * ev e fun p => B p.1 z.1 * p.2 z.2 := by
  have := bil_fun d e (F := fun p z => A p.1 z.1 * p.2 z.2) (G := fun p z => B p.1 z.1 * p.2 z.2) (w := fun _ => 1)
    fun p q => ((h p.1 q.1).mul_prod (p.2.den q.2).i1).congr (.of_forall fun z => by ring)
  --> this : bil (fun p q => ∫ (z : P2), A p.1 z.1 * p.2.f z.2 * (B q.1 z.1 * q.2.f z.2) * 1) d e = ∫ (z : P2), ((ev d fun x => A x.1 z.1 * x.2.f z.2) * ev e fun x => B x.1 z.1 * x.2.f z.2) * 1
  simp only [mul_one] at this
  --> this : bil (fun p q => ∫ (z : P2), …) d e = ∫ (z : P2), … * ev e fun x => B x.1 z.1 * x.2.f z.2
  rw [← this]; refine bil_congr fun p q => ?_
  --> p q : V2
  --> ⊢ (∫ (x : Space), A p.1 x * B q.1 x) * (S p.2) q.2 = ∫ (z : P2), A p.1 z.1 * p.2.f z.2 * (B q.1 z.1 * q.2.f z.2)
  rw [S_eq, ← int_tp]; congr 1; ext z; /-> z : P2  ⊢ A p.1 z.1 * B q.1 z.1 * (p.2.f z.2 * q.2.f z.2) = A p.1 z.1 * p.2.f z.2 * (B q.1 z.1 * q.2.f z.2) -/ ring
lemma SS_fn (d e) : bil SS d e = ∫ z, fn d z * fn e z := by
  have := bil_op d e fun a b => (a.den b).i1
  --> this : bil (fun p q => (∫ (x : Space), p.1.f x * q.1.f x) * (S p.2) q.2) d e = ∫ (z : P2), (ev d fun p => p.1.f z.1 * p.2.f z.2) * ev e fun p => p.1.f z.1 * p.2.f z.2
  simp only [← S_eq] at this; /-> this : bil (fun p q => (S p.1) q.1 * (S p.2) q.2) d e = … -/ exact this
lemma WW_fn (d e) : bil WW d e = ∫ z, fn d z * fn e z * (rr z)⁻¹ := by
  refine Eq.trans (bil_congr fun p q => ?_)
    (bil_fun d e fun p q => ((PB.tp p.1.b.z p.2.b.z).mul (.tp q.1.b.z q.2.b.z)).int.2)
  --> p q : V2  ⊢ WW p q = ∫ (z : P2), p.1.f z.1 * p.2.f z.2 * (q.1.f z.1 * q.2.f z.2) * (rr z)⁻¹
  rw [WW, W_eq]; congr 1; ext z; /-> z : P2  ⊢ p.1.f z.1 * q.1.f z.1 * (p.2.f z.2 * q.2.f z.2) * (rr z)⁻¹ = … -/ ring

end Sol
end
end Forms


/-! ## Hyd -/
section Hyd
open MeasureTheory Filter Finset Topology
noncomputable section
namespace Sol

variable {y : Space} {k : ℝ}
def wt (k : ℝ) (y x : Space) : ℝ := Real.exp (-k * ‖x - y‖)
lemma gr_wt (hy : y = cA ∨ y = cB) (hk : 0 < k) {n : ℤ} {f} (a : Gr n f) (m : ℤ) : Gr m fun x => f x * wt k y x :=
  a.mul (gr_exp hy hk (m - n).toNat) m

/-- Polynomials in the coordinates and the distance, homogeneous of degree `n`. -/
def hom (y : Space) : ℕ → Submodule ℝ (Space → ℝ) := fun n => Submodule.span ℝ
  {f | ∃ a b c j, a + b + c + j = n ∧ f = fun x => (x 0 - y 0) ^ a * (x 1 - y 1) ^ b * (x 2 - y 2) ^ c * ‖x - y‖ ^ j}
def mo (y : Space) (a b c : ℕ) (x : Space) : ℝ := (x 0 - y 0) ^ a * (x 1 - y 1) ^ b * (x 2 - y 2) ^ c
lemma gr_mo (a b c) : Gr (-(a + b + c : ℕ)) (mo y a b c) :=
  (((Gr.co' 0 _).pow a).mul ((Gr.co' 1 _).pow b) (-(a + b))).mul ((Gr.co' 2 _).pow c) _
def hm (k : ℝ) (y : Space) (a b c j : ℕ) : V := mkV fun x => mo y a b c x * ‖x - y‖ ^ j * wt k y x
lemma hm_f (hy : y = cA ∨ y = cB) (hk : 0 < k) (a b c j) :
    (hm k y a b c j).f = fun x => mo y a b c x * ‖x - y‖ ^ j * wt k y x :=
  (gr_wt hy hk ((gr_mo a b c).mul ((Gr.dist hy).pow j) _ le_rfl) 4).mk_f
lemma pd_mo (a b c i x) : PD i (mo y a b c) (![a * mo y (a - 1) b c x, b * mo y a (b - 1) c x, c * mo y a b (c - 1) x] i) x := by
  have h := fun j n => ((PD.co (i := i) (x := x) j).sub (.const (y j))).comp (hasDerivAt_pow n _)
  --> h : ∀ (j : Fin 3) (n : ℕ), PD i (fun x => (x.ofLp j - y.ofLp j) ^ n) (↑n * (x.ofLp j - y.ofLp j) ^ (n - 1) * ((if j = i then 1 else 0) - 0)) x
  exact (((h 0 a).mul (h 1 b)).mul (h 2 c)).cg (by fin_cases i <;> simp [mo] <;> ring)
lemma hm_eig (hy : y = cA ∨ y = cB) (hk : 0 < k) (a b c j) (hj : j ≤ 1) (f : V) :
    (T + (k ^ 2 / 2) • S) f (hm k y a b c j) = Vn y f ((k * (a + b + c + j + 1 : ℕ)) • hm k y a b c j -
      ((j * (a + b + c + 1 : ℝ)) • hm k y a b c 0 + (a * (a - 1 : ℕ) / 2 : ℝ) • hm k y (a - 1 - 1) b c (j + 1) +
      (b * (b - 1 : ℕ) / 2 : ℝ) • hm k y a (b - 1 - 1) c (j + 1) + (c * (c - 1 : ℕ) / 2 : ℝ) • hm k y a b (c - 1 - 1) (j + 1))) := by
  simp only [LinearMap.add_apply, LinearMap.smul_apply, smul_eq_mul]
  --> ⊢ (T f) (hm k y a b c j) + k ^ 2 / 2 * (S f) (hm k y a b c j) = …
  rw [T_lap, S_eq, Vn_eq, ← integral_const_mul, ← integral_add (f.b.m01 ((V.gr _).blap.cmul _) 3).i1 ((f.den _).i1.const_mul _)]
  --> ⊢ ∫ (a_1 : Space), f.f a_1 * (-(1 / 2) * lap (hm k y a b c j).f a_1) + k ^ 2 / 2 * (f.f a_1 * (hm k y a b c j).f a_1) = ∫ (x : Space), f.f x * ….f x * ‖x - y‖⁻¹
  refine integral_congr_ae (ae_cof (reg_cof.mono fun x h => ?_))
  --> x : Space;  h : Reg x  ⊢ (fun a_1 => …) x = (fun x => …) x
  have r0 := nne (h.ne hy)
  --> r0 : ‖x - y‖ ≠ 0
  have e : ∀ t, HasDerivAt (fun t => Real.exp (-k * t)) (Real.exp (-k * t) * (-k * 1)) t := fun t => ((hasDerivAt_id' t).const_mul _).exp
  have l : ∀ t : ℝ, HasDerivAt (fun t : ℝ => j * t + (1 - j)) (j * 1) t := fun t => ((hasDerivAt_id' t).const_mul _).add_const _
  have p : ∀ t : ℝ, t ^ j = j * t + (1 - j) := fun t => by interval_cases j <;> simp
  have d1 := fun t => (l t).fun_mul (e t)
  --> d1 : ∀ (t : ℝ), HasDerivAt (fun i => (↑j * i + (1 - ↑j)) * Real.exp (-k * i)) (↑j * 1 * Real.exp (-k * t) + (↑j * t + (1 - ↑j)) * (Real.exp (-k * t) * (-k * 1))) t
  have d2 := fun t => ((e t).const_mul (j * 1 : ℝ)).fun_add ((l t).fun_mul ((e t).mul_const (-k * 1)))
  --> d2 : ∀ (t : ℝ), HasDerivAt (fun i => ↑j * 1 * Real.exp (-k * i) + (↑j * i + (1 - ↑j)) * (Real.exp (-k * i) * (-k * 1))) (↑j * 1 * (Real.exp (-k * t) * (-k * 1)) + (↑j * 1 * (Real.exp (-k * t) * (-k * 1)) + (↑j * t + (1 - ↑j)) * (Real.exp (-k * t) * (-k * 1) * (-k * 1)))) t
  have g := gr_wt hy hk (((Gr.dist hy).cmul j).add ((Gr.const (1 - j)).le _)) 0
  --> g : Gr 0 fun x => (↑j * ‖x - y‖ + (1 - ↑j)) * wt k y x
  have eu : ∀ (n : ℕ) (t : ℝ), n * t ^ (n - 1) * t = n * t ^ n := fun n t => by cases n <;> simp [pow_succ, mul_assoc]
  have e1 : gd (fun x => ‖x - y‖) (fun x => ‖x - y‖) x = 1 := by
    simp only [gd, (PD.dist (h.ne hy)).pd, ← sq]; /-> ⊢ un y 0 x ^ 2 + un y 1 x ^ 2 + un y 2 x ^ 2 = 1 -/ exact un_sq (h.ne hy)
  have e2 : gd (mo y a b c) (fun x => (j * ‖x - y‖ + (1 - j)) * Real.exp (-k * ‖x - y‖)) x =
      (a + b + c) * mo y a b c x * ‖x - y‖⁻¹ * (j - k * (j * ‖x - y‖ + (1 - j))) * Real.exp (-k * ‖x - y‖) := by
    simp only [gd, fun i => (pd_mo (y := y) a b c i x).pd, fun i => ((PD.dist (i := i) (h.ne hy)).comp (d1 _)).pd, un, mo, Matrix.cons_val]
    linear_combination ‖x - y‖⁻¹ * (j - k * (j * ‖x - y‖ + (1 - j))) * Real.exp (-k * ‖x - y‖) *
      ((x 1 - y 1) ^ b * (x 2 - y 2) ^ c * eu a (x 0 - y 0) + (x 0 - y 0) ^ a * (x 2 - y 2) ^ c * eu b (x 1 - y 1) +
        (x 0 - y 0) ^ a * (x 1 - y 1) ^ b * eu c (x 2 - y 2))
  have e3 : lap (mo y a b c) x = _ := congrArg₂ (· + ·) (congrArg₂ (· + ·)
    (pd2 (fun x _ => pd_mo a b c 0 x) h ((pd_mo (a - 1) b c 0 x).cmul a))
    (pd2 (fun x _ => pd_mo a b c 1 x) h ((pd_mo a (b - 1) c 1 x).cmul b)))
    (pd2 (fun x _ => pd_mo a b c 2 x) h ((pd_mo a b (c - 1) 2 x).cmul c))
  --> e3 : lap (mo y a b c) x = ↑a * ![↑(a - 1) * mo y (a - 1 - 1) b c x, ↑b * mo y (a - 1) (b - 1) c x, ↑c * mo y (a - 1) b (c - 1) x] 0 + ↑b * ![↑a * mo y (a - 1) (b - 1) c x, ↑(b - 1) * mo y a (b - 1 - 1) c x, ↑c * mo y a (b - 1) (c - 1) x] 1 + ↑c * ![↑a * mo y (a - 1) b (c - 1) x, ↑b * mo y a (b - 1) (c - 1) x, ↑(c - 1) * mo y a b (c - 1 - 1) x] 2
  simp only [V.sub_f, V.add_f, V.smul_f, hm_f hy hk, pow_succ _ j, p, wt, mul_assoc (mo y a b c _)] at g ⊢
  --> g : Gr 0 fun x => (↑j * ‖x - y‖ + (1 - ↑j)) * Real.exp (-k * ‖x - y‖)  ⊢ (long)
  rw [lap_mul (gr_mo a b c) g h, lap_comp (Gr.dist hy) d1 d2 h, e1, e2, e3, lap_dist hy h]
  simp only [Matrix.cons_val]
  interval_cases j <;> push_cast <;> field_simp <;> ring

def hF (k : ℝ) (y : Space) (n : ℕ) : Submodule ℝ V := Submodule.span ℝ
  ((fun t : ℕ × ℕ × ℕ × ℕ => hm k y t.1 t.2.1 t.2.2.1 t.2.2.2) ''
    ((range n ×ˢ range n ×ˢ range n ×ˢ range 2).filter fun t => t.1 + t.2.1 + t.2.2.1 + t.2.2.2 < n))
instance (n) : FiniteDimensional ℝ (hF k y n) := .span_of_finite ℝ ((finite_toSet _).image _)
lemma hF_le {n} {U : Submodule ℝ V} (h : ∀ a b c j, j ≤ 1 → a + b + c + j < n → hm k y a b c j ∈ U) : hF k y n ≤ U :=
  Submodule.span_le.2 (by rintro _ ⟨t, ht, rfl⟩; simp at ht; /-> t : ℕ × ℕ × ℕ × ℕ;  ht : (t.1 < n ∧ t.2.1 < n ∧ t.2.2.1 < n ∧ t.2.2.2 ≤ 1) ∧ t.1 + t.2.1 + t.2.2.1 + t.2.2.2 < n  ⊢ (fun t => hm k y t.1 t.2.1 t.2.2.1 t.2.2.2) t ∈ ↑U -/ exact h _ _ _ _ (by omega) (by omega))
lemma hm_mem (hy : y = cA ∨ y = cB) (hk : 0 < k) {a b c j n} (h : a + b + c + j < n) : hm k y a b c j ∈ hF k y n := by
  induction j using Nat.strong_induction_on generalizing a b c with | _ j ih =>
  --> ih : ∀ m < j, ∀ {a b c : ℕ}, a + b + c + m < n → hm k y a b c m ∈ hF k y n
  by_cases hj : j < 2
  --> hj : j < 2
  · exact Submodule.subset_span ⟨(a, b, c, j), by simp; omega, rfl⟩
  --> hj : ¬j < 2
  obtain ⟨j, rfl⟩ : ∃ i, j = i + 2 := ⟨j - 2, by omega⟩
  --> ⊢ hm k y a b c (j + 2) ∈ hF k y n
  have : hm k y a b c (j + 2) = hm k y (a + 2) b c j + hm k y a (b + 2) c j + hm k y a b (c + 2) j := by
    ext x; simp only [V.add_f, hm_f hy hk, pow_add, nsq, mo]; ring
  rw [this]; /-> ⊢ hm k y (a + 2) b c j + hm k y a (b + 2) c j + hm k y a b (c + 2) j ∈ hF k y n -/ exact add_mem (add_mem (ih j (by omega) (by omega)) (ih j (by omega) (by omega))) (ih j (by omega) (by omega))

lemma ex_proj (B : LinearMap.BilinForm ℝ V) (p : PSD fun a b => B a b) (U : Submodule ℝ V) [h : FiniteDimensional ℝ U] (f : V) :
    ∃ u ∈ U, ∀ w ∈ U, B w (f - u) = 0 := by
  obtain ⟨s, rfl⟩ := (Submodule.fg_iff_finiteDimensional U).2 h
  --> s : Finset V;  h : FiniteDimensional ℝ ↥(Submodule.span ℝ ↑s)
  --> ⊢ ∃ u ∈ Submodule.span ℝ ↑s, ∀ w ∈ Submodule.span ℝ ↑s, (B w) (f - u) = 0
  clear h
  suffices ∃ u ∈ Submodule.span ℝ (s : Set V), ∀ w ∈ s, B w (f - u) = 0 by
    --> this : ∃ u ∈ Submodule.span ℝ ↑s, ∀ w ∈ s, (B w) (f - u) = 0
    obtain ⟨u, a, b⟩ := this
    --> u : V;  a : u ∈ Submodule.span ℝ ↑s;  b : ∀ w ∈ s, (B w) (f - u) = 0
    exact ⟨u, a, fun w hw => Submodule.span_le (p := LinearMap.ker (B.flip (f - u))).2 b hw⟩
  classical
  induction s using Finset.induction generalizing f with
  --> ⊢ ∃ u ∈ Submodule.span ℝ ↑∅, ∀ w ∈ ∅, (B w) (f - u) = 0
  | empty => simp
  | insert a s _ ih =>
    --> a : V;  a✝ : a ∉ s;  ih : ∀ (f : V), ∃ u ∈ Submodule.span ℝ ↑s, ∀ w ∈ s, (B w) (f - u) = 0
    --> ⊢ ∃ u ∈ Submodule.span ℝ ↑(insert a s), ∀ w ∈ insert a s, (B w) (f - u) = 0
    obtain ⟨u, u1, u2⟩ := ih f; obtain ⟨v, v1, v2⟩ := ih a
    --> u : V;  u1 : u ∈ Submodule.span ℝ ↑s;  u2 : ∀ w ∈ s, (B w) (f - u) = 0;  v : V
    --> v1 : v ∈ Submodule.span ℝ ↑s;  v2 : ∀ w ∈ s, (B w) (a - v) = 0
    have m := Submodule.span_mono (R := ℝ) (coe_subset.2 (subset_insert a s))
    --> m : Submodule.span ℝ ↑s ≤ Submodule.span ℝ ↑(insert a s)
    set t := B (a - v) (f - u) / B (a - v) (a - v)
    have z : ∀ w ∈ s, B w (f - u - t • (a - v)) = 0 := fun w hw => by rw [map_sub, map_smul, u2 w hw, v2 w hw]; /-> w : V;  hw : w ∈ s  ⊢ 0 - t • 0 = 0 -/ simp
    refine ⟨u + t • (a - v), add_mem (m u1) (Submodule.smul_mem _ _ (sub_mem (Submodule.subset_span (by simp)) (m v1))), ?_⟩
    --> ⊢ ∀ w ∈ insert a s, (B w) (f - (u + t • (a - v))) = 0
    rw [← sub_sub, forall_mem_insert]
    --> ⊢ (B a) (f - u - t • (a - v)) = 0 ∧ ∀ x ∈ s, (B x) (f - u - t • (a - v)) = 0
    have zv : B v (f - u - t • (a - v)) = 0 := Submodule.span_le (p := LinearMap.ker (B.flip _)).2 z v1
    have : B (a - v) (f - u - t • (a - v)) = 0 := by
      rw [(B (a - v)).map_sub (f - u), map_smul, smul_eq_mul, div_mul_cancel_of_imp, sub_self]
      --> ⊢ (B (a - v)) (a - v) = 0 → (B (a - v)) (f - u) = 0
      intro h0
      --> h0 : (B (a - v)) (a - v) = 0
      have := p.cs [(1, a - v)] [(1, f - u)]
      --> this : bil (fun a b => (B a) b) [(1, a - v)] [(1, f - u)] ^ 2 ≤ bil (fun a b => (B a) b) [(1, a - v)] [(1, a - v)] * bil (fun a b => (B a) b) [(1, f - u)] [(1, f - u)]
      simp only [bil, ev_cons, ev_nil, one_mul, add_zero, h0, zero_mul] at this
      --> this : (B (a - v)) (f - u) ^ 2 ≤ 0
      exact sq_nonpos_iff _ |>.1 this
    rw [B.map_sub, LinearMap.sub_apply, zv, sub_zero] at this
    --> this : (B a) (f - u - t • (a - v)) = 0
    exact ⟨this, z⟩

lemma hyd_zero (hy : y = cA ∨ y = cB) (hk : 0 < k) {g : Space → ℝ} (m : AEStronglyMeasurable g volume)
    (i : Integrable fun x => |g x| * Real.exp (k / 2 * ‖x - y‖))
    (h : ∀ (t : Space) (n : ℕ), ∫ x, g x * inner ℝ (x - y) t ^ n = 0) : g =ᵐ[volume] 0 := by
  have key : ∀ t : Space, ∫ x, g x * Complex.exp (inner ℝ (x - y) t * Complex.I) = 0 := fun t => by
    --> t : Space  ⊢ ∫ (x : Space), ↑(g x) * Complex.exp (↑(inner ℝ (x - y) t) * Complex.I) = 0
    let X := fun x : Space => inner ℝ (x - y) t
    obtain ⟨N, hN⟩ := exists_nat_gt (4 * ‖t‖ / k)
    --> N : ℕ;  hN : 4 * ‖t‖ / k < ↑N
    have N0 : (0 : ℝ) < N := lt_of_le_of_lt (by positivity) hN
    have hX : ∀ x, |X x / N| ≤ k / 4 * ‖x - y‖ := fun x => by
      --> x : Space  ⊢ |X x / ↑N| ≤ k / 4 * ‖x - y‖
      rw [abs_div, abs_of_pos N0, div_le_iff₀ N0]; rw [div_lt_iff₀ hk] at hN
      --> hN : 4 * ‖t‖ < ↑N * k  ⊢ |X x| ≤ k / 4 * ‖x - y‖ * ↑N
      nlinarith [abs_real_inner_le_norm (x - y) t, norm_nonneg (x - y)]
    have : ∀ j n : ℕ, ∫ x, g x * ((X x / N : ℝ) ^ n * Complex.exp (j * (X x / N : ℝ) * Complex.I)) = 0 := by
      intro j
      --> j : ℕ
      --> ⊢ ∀ (n : ℕ), ∫ (x : Space), ↑(g x) * (↑(X x / ↑N) ^ n * Complex.exp (↑j * ↑(X x / ↑N) * Complex.I)) = 0
      induction j with
      | zero =>
        --> ⊢ ∀ (n : ℕ), ∫ (x : Space), ↑(g x) * (↑(X x / ↑N) ^ n * Complex.exp (↑0 * ↑(X x / ↑N) * Complex.I)) = 0
        intro n
        --> n : ℕ
        simp only [Nat.cast_zero, zero_mul, Complex.exp_zero, mul_one]
        --> ⊢ ∫ (x : Space), ↑(g x) * ↑(X x / ↑N) ^ n = 0
        norm_cast
        --> ⊢ ∫ (x : Space), g x * (X x / ↑N) ^ n = 0
        simp only [div_pow, ← mul_div_assoc, integral_div, X, h, zero_div]
      | succ j ih =>
        --> ih : ∀ (n : ℕ), ∫ (x : Space), ↑(g x) * (↑(X x / ↑N) ^ n * Complex.exp (↑j * ↑(X x / ↑N) * Complex.I)) = 0
        --> ⊢ ∀ (n : ℕ), ∫ (x : Space), ↑(g x) * (↑(X x / ↑N) ^ n * Complex.exp (↑(j + 1) * ↑(X x / ↑N) * Complex.I)) = 0
        intro n
        --> n : ℕ
        have s := fun x => (NormedSpace.expSeries_div_hasSum_exp |X x / N|).mul_left (|g x| * |X x / N| ^ n)
        --> s : ∀ (x : Space), HasSum (fun i => |g x| * |X x / ↑N| ^ n * (|X x / ↑N| ^ i / ↑i.factorial)) (|g x| * |X x / ↑N| ^ n * NormedSpace.exp |X x / ↑N|)
        have := hasSum_integral_of_dominated_convergence (μ := volume)
          (F := fun (p : ℕ) x => Complex.I ^ p / p.factorial * (g x * ((X x / N : ℝ) ^ (n + p) * Complex.exp (j * (X x / N : ℝ) * Complex.I))))
          (f := fun x => g x * ((X x / N : ℝ) ^ n * Complex.exp ((j + 1 : ℕ) * (X x / N : ℝ) * Complex.I)))
          (fun p x => |g x| * |X x / N| ^ n * (|X x / N| ^ p / p.factorial)) (fun p => by fun_prop)
          (fun p => .of_forall fun x => by
            --> p : ℕ;  x : Space
            --> ⊢ ‖Complex.I ^ p / ↑p.factorial * (↑(g x) * (↑(X x / ↑N) ^ (n + p) * Complex.exp (↑j * ↑(X x / ↑N) * Complex.I)))‖ ≤ |g x| * |X x / ↑N| ^ n * (|X x / ↑N| ^ p / ↑p.factorial)
            rw [← Complex.ofReal_natCast j, ← Complex.ofReal_mul]
            --> ⊢ ‖Complex.I ^ p / ↑p.factorial * (↑(g x) * (↑(X x / ↑N) ^ (n + p) * Complex.exp (↑(↑j * (X x / ↑N)) * Complex.I)))‖ ≤ …
            simp only [norm_mul, Complex.norm_exp_ofReal_mul_I, norm_div, norm_pow, Complex.norm_real, Complex.norm_I]
            --> ⊢ 1 ^ p / ‖↑p.factorial‖ * (‖g x‖ * ((‖X x‖ / ‖↑N‖) ^ (n + p) * 1)) ≤ …
            simp [abs_div]; apply le_of_eq; /-> ⊢ (↑p.factorial)⁻¹ * (|g x| * (|X x| / ↑N) ^ (n + p)) = |g x| * (|X x| / ↑N) ^ n * ((|X x| / ↑N) ^ p / ↑p.factorial) -/ ring)
          (.of_forall fun x => (s x).summable) ?_ (.of_forall fun x => ?_)
        --> this : HasSum (fun n_1 => ∫ (a : Space), Complex.I ^ n_1 / ↑n_1.factorial * (↑(g a) * (↑(X a / ↑N) ^ (n + n_1) * Complex.exp (↑j * ↑(X a / ↑N) * Complex.I)))) (∫ (a : Space), ↑(g a) * (↑(X a / ↑N) ^ n * Complex.exp (↑(j + 1) * ↑(X a / ↑N) * Complex.I)))
        · simp only [integral_const_mul, ih, mul_zero] at this; /-> this : HasSum (fun n => 0) … -/ exact this.unique hasSum_zero
        --> ⊢ Integrable (fun a => ∑' (n_1 : ℕ), |g a| * |X a / ↑N| ^ n * (|X a / ↑N| ^ n_1 / ↑n_1.factorial)) volume
        · simp only [fun x => (s x).tsum_eq, ← Real.exp_eq_exp_ℝ]
          --> ⊢ Integrable (fun a => |g a| * |X a / ↑N| ^ n * Real.exp |X a / ↑N|) volume
          refine (i.const_mul n.factorial).mono' ((m.norm.mul (by fun_prop)).mul (by fun_prop)) (.of_forall fun x => ?_)
          --> x : Space
          --> ⊢ ‖|g x| * |X x / ↑N| ^ n * Real.exp |X x / ↑N|‖ ≤ ↑n.factorial * (|g x| * Real.exp (k / 2 * ‖x - y‖))
          have := (div_le_iff₀ (by positivity)).1 (Real.pow_div_factorial_le_exp _ (abs_nonneg (X x / N)) n)
          --> this : |X x / ↑N| ^ n ≤ Real.exp |X x / ↑N| * ↑n.factorial
          rw [Real.norm_of_nonneg (by positivity)]
          --> ⊢ |g x| * |X x / ↑N| ^ n * Real.exp |X x / ↑N| ≤ ↑n.factorial * (|g x| * Real.exp (k / 2 * ‖x - y‖))
          calc _ ≤ |g x| * (Real.exp |X x / N| * n.factorial) * Real.exp |X x / N| := by gcongr
            _ = n.factorial * (|g x| * Real.exp (|X x / N| + |X x / N|)) := by rw [Real.exp_add]; /-> ⊢ … = ↑n.factorial * (|g x| * (Real.exp |X x / ↑N| * Real.exp |X x / ↑N|)) -/ ring
            _ ≤ _ := by gcongr; /-> ⊢ |X x / ↑N| + |X x / ↑N| ≤ k / 2 * ‖x - y‖ -/ linarith [hX x]
        --> x : Space
        --> ⊢ HasSum (fun n_1 => Complex.I ^ n_1 / ↑n_1.factorial * (↑(g x) * (↑(X x / ↑N) ^ (n + n_1) * Complex.exp (↑j * ↑(X x / ↑N) * Complex.I)))) (↑(g x) * …)
        · have := (NormedSpace.expSeries_div_hasSum_exp ((X x / N : ℝ) * Complex.I)).mul_left
            (g x * ((X x / N : ℝ) ^ n * Complex.exp (j * (X x / N : ℝ) * Complex.I)))
          --> this : HasSum (fun i => ↑(g x) * (↑(X x / ↑N) ^ n * Complex.exp (↑j * ↑(X x / ↑N) * Complex.I)) * ((↑(X x / ↑N) * Complex.I) ^ i / ↑i.factorial)) (↑(g x) * (↑(X x / ↑N) ^ n * Complex.exp (↑j * ↑(X x / ↑N) * Complex.I)) * NormedSpace.exp (↑(X x / ↑N) * Complex.I))
          rw [← Complex.exp_eq_exp_ℂ] at this
          --> this : HasSum … (… * Complex.exp (↑(X x / ↑N) * Complex.I))
          convert! this using 1
          --> ⊢ … = fun i => ↑(g x) * (↑(X x / ↑N) ^ n * Complex.exp (↑j * ↑(X x / ↑N) * Complex.I)) * ((↑(X x / ↑N) * Complex.I) ^ i / ↑i.factorial)
          · ext p; /-> p : ℕ  ⊢ Complex.I ^ p / ↑p.factorial * (↑(g x) * (↑(X x / ↑N) ^ (n + p) * …)) = … * ((↑(X x / ↑N) * Complex.I) ^ p / ↑p.factorial) -/ ring
          --> ⊢ ↑(g x) * … = ↑(g x) * (↑(X x / ↑N) ^ n * Complex.exp (↑j * ↑(X x / ↑N) * Complex.I)) * Complex.exp (↑(X x / ↑N) * Complex.I)
          · rw [Nat.cast_succ, add_mul, add_mul, Complex.exp_add, one_mul]; /-> ⊢ ↑(g x) * (↑(X x / ↑N) ^ n * (… * …)) = ↑(g x) * (↑(X x / ↑N) ^ n * Complex.exp (↑j * ↑(X x / ↑N) * Complex.I)) * Complex.exp (↑(X x / ↑N) * Complex.I) -/ ring
    have hN : (N : ℂ) ≠ 0 := by exact_mod_cast N0.ne'
    simpa [mul_div_cancel₀ _ hN] using this N 0
  have ig : Integrable g := i.mono' m (.of_forall fun x => le_mul_of_one_le_right (abs_nonneg _) (Real.one_le_exp (by positivity)))
  have := isFiniteMeasure_withDensity_ofReal ig.2
  --> this : IsFiniteMeasure (volume.withDensity fun x => ENNReal.ofReal (g x))
  have := isFiniteMeasure_withDensity_ofReal ig.neg.2
  --> this : IsFiniteMeasure (volume.withDensity fun x => ENNReal.ofReal ((-g) x))
  have e : volume.withDensity (fun x => .ofReal (g x)) = volume.withDensity fun x => .ofReal ((-g) x) := by
    refine Measure.ext_of_charFun (funext fun t => ?_)
    --> t : Space  ⊢ charFun … t = charFun (volume.withDensity fun x => ENNReal.ofReal ((-g) x)) t
    have j : ∀ {g : Space → ℝ}, Integrable g → Integrable fun x => (ENNReal.ofReal (g x)).toReal • Complex.exp (inner ℝ x t * Complex.I) :=
      fun h => h.pos_part.smul_bdd 1 (by fun_prop) (.of_forall fun x => by simp)
    rw [charFun_apply, charFun_apply, integral_withDensity_eq_integral_toReal_smul₀ m.aemeasurable.ennreal_ofReal (by simp),
      integral_withDensity_eq_integral_toReal_smul₀ m.neg.aemeasurable.ennreal_ofReal (by simp), ← sub_eq_zero,
      ← integral_sub (j ig) (j ig.neg), ← zero_mul (Complex.exp (inner ℝ y t * Complex.I)), ← key t, ← integral_mul_const]
    --> ⊢ ∫ (a : Space), (ENNReal.ofReal (g a)).toReal • Complex.exp (↑(inner ℝ a t) * Complex.I) - (ENNReal.ofReal ((-g) a)).toReal • Complex.exp (↑(inner ℝ a t) * Complex.I) ∂volume = ∫ (a : Space), ↑(g a) * Complex.exp (↑(inner ℝ (a - y) t) * Complex.I) * Complex.exp (↑(inner ℝ y t) * Complex.I)
    congr 1; ext x
    --> x : Space
    --> ⊢ (ENNReal.ofReal (g x)).toReal • Complex.exp (↑(inner ℝ x t) * Complex.I) - (ENNReal.ofReal ((-g) x)).toReal • Complex.exp (↑(inner ℝ x t) * Complex.I) = ↑(g x) * Complex.exp (↑(inner ℝ (x - y) t) * Complex.I) * …
    rw [← sub_smul, mul_assoc, ← Complex.exp_add]; /-> ⊢ ((ENNReal.ofReal (g x)).toReal - (ENNReal.ofReal ((-g) x)).toReal) • … = ↑(g x) * Complex.exp (↑(inner ℝ (x - y) t) * Complex.I + ↑(inner ℝ y t) * Complex.I) -/ simp [ENNReal.toReal_ofReal', inner_sub_left, sub_mul]
  filter_upwards [(withDensity_eq_iff_of_sigmaFinite m.aemeasurable.ennreal_ofReal m.neg.aemeasurable.ennreal_ofReal).1 e] with x hx
  --> x : Space;  hx : ENNReal.ofReal (g x) = ENNReal.ofReal ((-g) x)  ⊢ g x = 0 x
  have := sub_eq_zero.2 (congrArg ENNReal.toReal hx)
  --> this : (ENNReal.ofReal (g x)).toReal - (ENNReal.ofReal ((-g) x)).toReal = 0
  simpa [ENNReal.toReal_ofReal'] using this

lemma hyd_dense (hy : y = cA ∨ y = cB) (hk : 0 < k) (f : V) {ε : ℝ} (hε : 0 < ε) :
    ∃ n, ∃ p ∈ hF k y n, Vn y (f - p) (f - p) ≤ ε := by
  have sq : ∀ x : Space, √‖x - y‖⁻¹ * √‖x - y‖⁻¹ = ‖x - y‖⁻¹ := fun x => Real.mul_self_sqrt (by positivity)
  have ml : ∀ {a}, B0 4 a → MemLp (fun x => a x * √‖x - y‖⁻¹) 2 := fun {a} h =>
    (memLp_two_iff_integrable_sq (h.1.mul (by fun_prop)).aestronglyMeasurable).2
      (((h.m00 h 3).i0r y).congr (.of_forall fun x => by simp only [Pi.mul_apply]; /-> a : Space → ℝ;  h : B0 4 a;  x : Space  ⊢ a x * a x * ‖x - y‖⁻¹ = (a x * √‖x - y‖⁻¹) ^ 2 -/ linear_combination -a x ^ 2 * sq x))
  let J : V →ₗ[ℝ] Lp ℝ 2 (volume : Measure Space) := ⟨⟨fun a => (ml a.b).toLp _, fun a b => by
    --> a b : V
    --> ⊢ MemLp.toLp (fun x => (a + b).f x * √‖x - y‖⁻¹) ⋯ = MemLp.toLp (fun x => a.f x * √‖x - y‖⁻¹) ⋯ + MemLp.toLp (fun x => b.f x * √‖x - y‖⁻¹) ⋯
    rw [← MemLp.toLp_add]; congr 1; ext x; simp [add_mul]⟩, fun c a => by
    --> c : ℝ;  a : V
    --> ⊢ { toFun := fun a => MemLp.toLp (fun x => a.f x * √‖x - y‖⁻¹) ⋯, map_add' := ⋯ }.toFun (c • a) = (RingHom.id ℝ) c • { toFun := fun a => MemLp.toLp (fun x => a.f x * √‖x - y‖⁻¹) ⋯, map_add' := ⋯ }.toFun a
    simp only [RingHom.id_apply]; rw [← MemLp.toLp_const_smul]; congr 1; ext x; /-> x : Space  ⊢ (c • a).f x * √‖x - y‖⁻¹ = (c • fun x => a.f x * √‖x - y‖⁻¹) x -/ simp [mul_assoc]⟩
  have hJ : ∀ a, J a =ᵐ[volume] fun x => a x * √‖x - y‖⁻¹ := fun a => (ml a.b).coeFn_toLp
  have mono : Monotone (hF k y) := fun a b h => hF_le fun _ _ _ _ _ h' => hm_mem hy hk (by omega)
  have top : ((⨆ n, hF k y n).map J).topologicalClosure = ⊤ := by
    rw [Submodule.topologicalClosure_eq_top_iff, Submodule.eq_bot_iff]
    --> ⊢ ∀ x ∈ (Submodule.map J (⨆ n, hF k y n))ᗮ, x = 0
    intro g hg
    --> g : ↥(Lp ℝ 2 volume);  hg : g ∈ (Submodule.map J (⨆ n, hF k y n))ᗮ  ⊢ g = 0
    have ii : ∀ {a}, B0 4 a → Integrable fun x => g x * (a x * √‖x - y‖⁻¹) := fun h => (Lp.memLp g).integrable_mul (ml h)
    have z := hyd_zero hy hk (g := fun x => g x * (wt k y x * √‖x - y‖⁻¹)) (ii (gr_exp hy hk 4).b0).1 ?_ fun t n => ?_
    --> z : (fun x => ↑↑g x * (wt k y x * √‖x - y‖⁻¹)) =ᵐ[volume] 0
    · refine Lp.eq_zero_iff_ae_eq_zero.2 ?_
      --> ⊢ ↑↑g =ᵐ[volume] 0
      filter_upwards [z, ae_cof (eventually_cofinite_ne y)] with x a b
      --> x : Space;  a : ↑↑g x * (wt k y x * √‖x - y‖⁻¹) = 0 x;  b : x ≠ y  ⊢ ↑↑g x = 0 x
      simpa [wt, sub_eq_zero, b] using a
    --> ⊢ Integrable (fun x => |↑↑g x * (wt k y x * √‖x - y‖⁻¹)| * Real.exp (k / 2 * ‖x - y‖)) volume
    · refine (ii (gr_exp hy (half_pos hk) 4).b0).abs.congr (.of_forall fun x => ?_)
      --> x : Space  ⊢ (fun a => |↑↑g a * (Real.exp (-(k / 2) * ‖a - y‖) * √‖a - y‖⁻¹)|) x = … x
      simp only [abs_mul, wt, Real.abs_exp]
      --> ⊢ |↑↑g x| * (Real.exp (-(k / 2) * ‖x - y‖) * |√‖x - y‖⁻¹|) = |↑↑g x| * (Real.exp (-k * ‖x - y‖) * |√‖x - y‖⁻¹|) * Real.exp (k / 2 * ‖x - y‖)
      rw [show -(k / 2) * ‖x - y‖ = -k * ‖x - y‖ + k / 2 * ‖x - y‖ by ring, Real.exp_add]; /-> ⊢ |↑↑g x| * (Real.exp (-k * ‖x - y‖) * Real.exp (k / 2 * ‖x - y‖) * |√‖x - y‖⁻¹|) = … -/ ring
    --> t : Space;  n : ℕ  ⊢ ∫ (x : Space), ↑↑g x * (wt k y x * √‖x - y‖⁻¹) * inner ℝ (x - y) t ^ n = 0
    · suffices ∀ a b c, let F := fun x => g x * (wt k y x * √‖x - y‖⁻¹) * inner ℝ (x - y) t ^ n * mo y a b c x
          Integrable F ∧ ∫ x, F x = 0 by simpa [mo] using (this 0 0 0).2
      induction n with
      | zero =>
        --> ⊢ ∀ (a b c : ℕ), let F := fun x => ↑↑g x * (wt k y x * √‖x - y‖⁻¹) * inner ℝ (x - y) t ^ 0 * mo y a b c x; …
        intro a b c
        --> a b c : ℕ
        refine ⟨(ii (hm k y a b c 0).b).congr (.of_forall fun x => by simp only [hm_f hy hk]; ring), ?_⟩
        --> ⊢ ∫ (x : Space), (fun x => ↑↑g x * (wt k y x * √‖x - y‖⁻¹) * inner ℝ (x - y) t ^ 0 * mo y a b c x) x = 0
        rw [← hg _ ⟨hm k y a b c 0, Submodule.mem_iSup_of_mem _ (hm_mem hy hk (Nat.lt_succ_self _)), rfl⟩, L2.inner_def]
        --> ⊢ … = ∫ (a_1 : Space), inner ℝ (↑↑(J (hm k y a b c 0)) a_1) (↑↑g a_1)
        exact integral_congr_ae ((hJ (hm k y a b c 0)).mono fun x e => by simp only [e, hm_f hy hk, Real.inner_apply]; /-> x : Space;  e : ↑↑(J (hm k y a b c 0)) x = (fun x => (hm k y a b c 0).f x * √‖x - y‖⁻¹) x  ⊢ … = mo y a b c x * ‖x - y‖ ^ 0 * wt k y x * √‖x - y‖⁻¹ * ↑↑g x -/ ring)
      | succ n ih =>
        --> ih : ∀ (a b c : ℕ), let F := fun x => ↑↑g x * (wt k y x * √‖x - y‖⁻¹) * inner ℝ (x - y) t ^ n * mo y a b c x; Integrable F volume ∧ ∫ (x : Space), F x = 0
        --> ⊢ ∀ (a b c : ℕ), let F := fun x => ↑↑g x * (wt k y x * √‖x - y‖⁻¹) * inner ℝ (x - y) t ^ (n + 1) * mo y a b c x; …
        intro a b c
        --> a b c : ℕ
        obtain ⟨i0, e0⟩ := ih (a + 1) b c; obtain ⟨i1, e1⟩ := ih a (b + 1) c; obtain ⟨i2, e2⟩ := ih a b (c + 1)
        --> i0 : Integrable (fun x => ↑↑g x * (wt k y x * √‖x - y‖⁻¹) * inner ℝ (x - y) t ^ n * mo y (a + 1) b c x) volume
        --> e0 : ∫ (x : Space), (fun x => ↑↑g x * (wt k y x * √‖x - y‖⁻¹) * inner ℝ (x - y) t ^ n * mo y (a + 1) b c x) x = 0
        --> i1 : Integrable (fun x => ↑↑g x * (wt k y x * √‖x - y‖⁻¹) * inner ℝ (x - y) t ^ n * mo y a (b + 1) c x) volume
        --> e1 : ∫ (x : Space), (fun x => ↑↑g x * (wt k y x * √‖x - y‖⁻¹) * inner ℝ (x - y) t ^ n * mo y a (b + 1) c x) x = 0
        --> i2 : Integrable (fun x => ↑↑g x * (wt k y x * √‖x - y‖⁻¹) * inner ℝ (x - y) t ^ n * mo y a b (c + 1) x) volume
        --> e2 : ∫ (x : Space), (fun x => ↑↑g x * (wt k y x * √‖x - y‖⁻¹) * inner ℝ (x - y) t ^ n * mo y a b (c + 1) x) x = 0
        have i3 := (i0.const_mul (t 0)).add (i1.const_mul (t 1))
        --> i3 : Integrable ((fun x => t.ofLp 0 * (↑↑g x * (wt k y x * √‖x - y‖⁻¹) * inner ℝ (x - y) t ^ n * mo y (a + 1) b c x)) + fun x => t.ofLp 1 * (↑↑g x * (wt k y x * √‖x - y‖⁻¹) * inner ℝ (x - y) t ^ n * mo y a (b + 1) c x)) volume
        have := And.intro (i3.add (i2.const_mul (t 2))) (integral_add' i3 (i2.const_mul (t 2)))
        rw [integral_add' (i0.const_mul (t 0)) (i1.const_mul (t 1)), integral_const_mul, integral_const_mul,
          integral_const_mul, e0, e1, e2] at this
        simp only [mul_zero, add_zero] at this
        convert! this using 3 <;> (try funext x) <;>
          simp only [Pi.add_apply, mo, pow_succ, PiLp.inner_apply, Fin.sum_univ_three, Real.inner_apply, PiLp.sub_apply] <;> ring
  obtain ⟨_, ⟨p, hp, rfl⟩, d⟩ := Metric.mem_closure_iff.1
    (show J f ∈ ((⨆ n, hF k y n).map J).topologicalClosure from top ▸ trivial) _ (Real.sqrt_pos.2 hε)
  --> p : V;  hp : p ∈ ↑(⨆ n, hF k y n);  d : dist (J f) (J p) < √ε
  obtain ⟨n, hn⟩ := (Submodule.mem_iSup_of_directed _ mono.directed_le).1 hp
  --> n : ℕ;  hn : p ∈ hF k y n
  rw [dist_eq_norm, ← map_sub, Real.lt_sqrt (norm_nonneg _), ← real_inner_self_eq_norm_sq, L2.inner_def] at d
  --> d : ∫ (a : Space), inner ℝ (↑↑(J (f - p)) a) (↑↑(J (f - p)) a) < ε
  refine ⟨n, p, hn, le_of_eq_of_le ?_ d.le⟩
  --> ⊢ ((Vn y) (f - p)) (f - p) = ∫ (a : Space), inner ℝ (↑↑(J (f - p)) a) (↑↑(J (f - p)) a)
  rw [Vn_eq]
  --> ⊢ ∫ (x : Space), (f - p).f x * (f - p).f x * ‖x - y‖⁻¹ = …
  exact integral_congr_ae ((hJ (f - p)).mono fun x e => by
    --> x : Space;  e : ↑↑(J (f - p)) x = (fun x => (f - p).f x * √‖x - y‖⁻¹) x
    --> ⊢ (fun x => (f - p).f x * (f - p).f x * ‖x - y‖⁻¹) x = (fun a => inner ℝ (↑↑(J (f - p)) a) (↑↑(J (f - p)) a)) x
    simp only [e, Real.inner_apply]; /-> ⊢ (f - p).f x * (f - p).f x * ‖x - y‖⁻¹ = (f - p).f x * √‖x - y‖⁻¹ * ((f - p).f x * √‖x - y‖⁻¹) -/ linear_combination -(f - p).f x ^ 2 * sq x)

lemma hyd_count (hy : y = cA ∨ y = cB) (hk : 0 < k) : ∃ U : Submodule ℝ V, FiniteDimensional ℝ U ∧ Module.finrank ℝ U ≤ 30 ∧
    ∀ f, (∀ u ∈ U, Vn y u f = 0) → 5 * k * Vn y f f ≤ T f f + k ^ 2 / 2 * S f f := by
  classical
  refine ⟨hF k y 4, inferInstance, ?_, fun f hf => ?_⟩
  --> ⊢ Module.finrank ℝ ↥(hF k y 4) ≤ 30
  · rw [hF, ← coe_image]; /-> ⊢ Module.finrank ℝ ↥(Submodule.span ℝ ↑(image (fun t => hm k y t.1 t.2.1 t.2.2.1 t.2.2.2) ({t ∈ range 4 ×ˢ range 4 ×ˢ range 4 ×ˢ range 2 | t.1 + t.2.1 + t.2.2.1 + t.2.2.2 < 4}))) ≤ 30 -/ exact (finrank_span_finset_le_card _).trans (card_image_le.trans (by decide))
  --> f : V;  hf : ∀ u ∈ hF k y 4, ((Vn y) u) f = 0
  obtain ⟨A, hA⟩ : ∃ A, A = T + (k ^ 2 / 2) • S := ⟨_, rfl⟩
  have As : ∀ a b, A a b = A b a := fun a b => by simp [hA, T_symm a, S_symm a]
  have An : ∀ a, 0 ≤ A a a := fun a => by have := T_nn a; have := S_nn a; simp [hA]; /-> a : V;  this✝ : 0 ≤ (T a) a;  this : 0 ≤ (S a) a  ⊢ 0 ≤ (T a) a + k ^ 2 / 2 * (S a) a -/ positivity
  have mono : Monotone (hF k y) := fun a b h => hF_le fun _ _ _ _ _ h' => hm_mem hy hk (by omega)
  have tri : ∀ n, ∀ p ∈ hF k y (n + 1), ∃ q ∈ hF k y n, ∀ g, A g p = k * (n + 1) * Vn y g p - Vn y g q := by
    intro n p hp
    --> n : ℕ;  p : V;  hp : p ∈ hF k y (n + 1)
    induction hp using Submodule.span_induction with
    --> ⊢ ∃ q ∈ hF k y n, ∀ (g : V), (A g) 0 = k * (↑n + 1) * ((Vn y) g) 0 - ((Vn y) g) q
    | zero => exact ⟨0, by simp⟩
    | add a b _ _ x z =>
      --> a b : V
      --> hx✝ : a ∈ Submodule.span ℝ ((fun t => hm k y t.1 t.2.1 t.2.2.1 t.2.2.2) '' ↑({t ∈ range (n + 1) ×ˢ range (n + 1) ×ˢ range (n + 1) ×ˢ range 2 | t.1 + t.2.1 + t.2.2.1 + t.2.2.2 < n + 1}))
      --> hy✝ : b ∈ Submodule.span ℝ ((fun t => hm k y t.1 t.2.1 t.2.2.1 t.2.2.2) '' ↑({t ∈ range (n + 1) ×ˢ range (n + 1) ×ˢ range (n + 1) ×ˢ range 2 | t.1 + t.2.1 + t.2.2.1 + t.2.2.2 < n + 1}))
      --> x : ∃ q ∈ hF k y n, ∀ (g : V), (A g) a = k * (↑n + 1) * ((Vn y) g) a - ((Vn y) g) q
      --> z : ∃ q ∈ hF k y n, ∀ (g : V), (A g) b = k * (↑n + 1) * ((Vn y) g) b - ((Vn y) g) q
      --> ⊢ ∃ q ∈ hF k y n, ∀ (g : V), (A g) (a + b) = k * (↑n + 1) * ((Vn y) g) (a + b) - ((Vn y) g) q
      obtain ⟨q, a, b⟩ := x; obtain ⟨r, c, d⟩ := z
      --> hx✝ : a✝ ∈ Submodule.span ℝ ((fun t => hm k y t.1 t.2.1 t.2.2.1 t.2.2.2) '' ↑({t ∈ range (n + 1) ×ˢ range (n + 1) ×ˢ range (n + 1) ×ˢ range 2 | t.1 + t.2.1 + t.2.2.1 + t.2.2.2 < n + 1}))
      --> hy✝ : b✝ ∈ Submodule.span ℝ ((fun t => hm k y t.1 t.2.1 t.2.2.1 t.2.2.2) '' ↑({t ∈ range (n + 1) ×ˢ range (n + 1) ×ˢ range (n + 1) ×ˢ range 2 | t.1 + t.2.1 + t.2.2.1 + t.2.2.2 < n + 1}))
      --> q : V;  a : q ∈ hF k y n;  b : ∀ (g : V), (A g) a✝ = k * (↑n + 1) * ((Vn y) g) a✝ - ((Vn y) g) q
      --> r : V;  c : r ∈ hF k y n;  d : ∀ (g : V), (A g) b✝ = k * (↑n + 1) * ((Vn y) g) b✝ - ((Vn y) g) r
      --> ⊢ ∃ q ∈ hF k y n, ∀ (g : V), (A g) (a✝ + b✝) = k * (↑n + 1) * ((Vn y) g) (a✝ + b✝) - ((Vn y) g) q
      exact ⟨q + r, add_mem a c, fun g => by simp only [map_add, b, d]; /-> g : V  ⊢ k * (↑n + 1) * ((Vn y) g) a✝ - ((Vn y) g) q + (k * (↑n + 1) * ((Vn y) g) b✝ - ((Vn y) g) r) = k * (↑n + 1) * (((Vn y) g) a✝ + ((Vn y) g) b✝) - (((Vn y) g) q + ((Vn y) g) r) -/ ring⟩
    | smul c a _ x =>
      --> c : ℝ;  a : V
      --> hx✝ : a ∈ Submodule.span ℝ ((fun t => hm k y t.1 t.2.1 t.2.2.1 t.2.2.2) '' ↑({t ∈ range (n + 1) ×ˢ range (n + 1) ×ˢ range (n + 1) ×ˢ range 2 | t.1 + t.2.1 + t.2.2.1 + t.2.2.2 < n + 1}))
      --> x : ∃ q ∈ hF k y n, ∀ (g : V), (A g) a = k * (↑n + 1) * ((Vn y) g) a - ((Vn y) g) q
      --> ⊢ ∃ q ∈ hF k y n, ∀ (g : V), (A g) (c • a) = k * (↑n + 1) * ((Vn y) g) (c • a) - ((Vn y) g) q
      obtain ⟨q, a, b⟩ := x
      --> hx✝ : a✝ ∈ Submodule.span ℝ ((fun t => hm k y t.1 t.2.1 t.2.2.1 t.2.2.2) '' ↑({t ∈ range (n + 1) ×ˢ range (n + 1) ×ˢ range (n + 1) ×ˢ range 2 | t.1 + t.2.1 + t.2.2.1 + t.2.2.2 < n + 1}))
      --> q : V;  a : q ∈ hF k y n;  b : ∀ (g : V), (A g) a✝ = k * (↑n + 1) * ((Vn y) g) a✝ - ((Vn y) g) q
      --> ⊢ ∃ q ∈ hF k y n, ∀ (g : V), (A g) (c • a✝) = k * (↑n + 1) * ((Vn y) g) (c • a✝) - ((Vn y) g) q
      exact ⟨c • q, Submodule.smul_mem _ _ a, fun g => by simp only [map_smul, b, smul_eq_mul]; /-> g : V  ⊢ c * (k * (↑n + 1) * ((Vn y) g) a✝ - ((Vn y) g) q) = k * (↑n + 1) * (c * ((Vn y) g) a✝) - c * ((Vn y) g) q -/ ring⟩
    | mem p hp =>
      --> hp : p ∈ (fun t => hm k y t.1 t.2.1 t.2.2.1 t.2.2.2) '' ↑({t ∈ range (n + 1) ×ˢ range (n + 1) ×ˢ range (n + 1) ×ˢ range 2 | t.1 + t.2.1 + t.2.2.1 + t.2.2.2 < n + 1})
      obtain ⟨⟨a, b, c, j⟩, ht, rfl⟩ := hp
      --> a b c j : ℕ
      --> ht : (a, b, c, j) ∈ ↑({t ∈ range (n + 1) ×ˢ range (n + 1) ×ˢ range (n + 1) ×ˢ range 2 | t.1 + t.2.1 + t.2.2.1 + t.2.2.2 < n + 1})
      --> ⊢ ∃ q ∈ hF k y n, ∀ (g : V), (A g) ((fun t => hm k y t.1 t.2.1 t.2.2.1 t.2.2.2) (a, b, c, j)) = k * (↑n + 1) * ((Vn y) g) ((fun t => hm k y t.1 t.2.1 t.2.2.1 t.2.2.2) (a, b, c, j)) - ((Vn y) g) q
      obtain ⟨h1, h2⟩ : j ≤ 1 ∧ a + b + c + j ≤ n := by simp at ht; /-> ht : (a ≤ n ∧ b ≤ n ∧ c ≤ n ∧ j ≤ 1) ∧ a + b + c + j ≤ n -/ omega
      have s : ∀ {t : ℝ} {a b c j}, (n ≤ a + b + c + j → t = 0) → t • hm k y a b c j ∈ hF k y n := fun {t a b c j} h => by
        --> ht : (a✝, b✝, c✝, j✝) ∈ …;  h1 : j✝ ≤ 1;  h2 : a✝ + b✝ + c✝ + j✝ ≤ n;  t : ℝ
        --> h : n ≤ a + b + c + j → t = 0  ⊢ t • hm k y a b c j ∈ hF k y n
        by_cases l : n ≤ a + b + c + j
        --> l : n ≤ a + b + c + j
        exacts [by simp [h l], Submodule.smul_mem _ _ (hm_mem hy hk (by omega))]
      have z : ∀ a : ℕ, a ≤ 1 → (a * (a - 1 : ℕ) / 2 : ℝ) = 0 := fun a h => by simp [Nat.sub_eq_zero_of_le h]
      obtain ⟨q, hq, e⟩ : ∃ q ∈ hF k y n, ∀ g, A g (hm k y a b c j) = Vn y g ((k * (a + b + c + j + 1 : ℕ)) • hm k y a b c j - q) :=
        ⟨_, add_mem (add_mem (add_mem (s fun _ => by simp [show j = 0 by omega]) (s fun _ => z a (by omega)))
          (s fun _ => z b (by omega))) (s fun _ => z c (by omega)), hA ▸ hm_eig hy hk a b c j h1⟩
      refine ⟨q + (k * (n - (a + b + c + j : ℕ))) • hm k y a b c j, add_mem hq (s fun h => by rw [le_antisymm h2 h]; simp), fun g => ?_⟩
      --> g : V  ⊢ … = … - ((Vn y) g) (q + (k * (↑n - ↑(a + b + c + j))) • hm k y a b c j)
      simp [e]; /-> ⊢ k * (↑a + ↑b + ↑c + ↑j + 1) * ((Vn y) g) (hm k y a b c j) - ((Vn y) g) q = k * (↑n + 1) * ((Vn y) g) (hm k y a b c j) - (((Vn y) g) q + k * (↑n - (↑a + ↑b + ↑c + ↑j)) * ((Vn y) g) (hm k y a b c j)) -/ ring
  have main : ∀ n, ∃ p ∈ hF k y n, (∀ w ∈ hF k y n, Vn y w (f - p) = 0) ∧ 5 * k * Vn y p p ≤ A p p := by
    intro n
    --> n : ℕ
    induction n with
    --> ⊢ ∃ p ∈ hF k y 0, (∀ w ∈ hF k y 0, ((Vn y) w) (f - p) = 0) ∧ 5 * k * ((Vn y) p) p ≤ (A p) p
    | zero => exact ⟨0, by simp, fun w h => by simpa using hf w (mono (by omega) h), by simp⟩
    | succ n ih =>
      --> ih : ∃ p ∈ hF k y n, (∀ w ∈ hF k y n, ((Vn y) w) (f - p) = 0) ∧ 5 * k * ((Vn y) p) p ≤ (A p) p
      --> ⊢ ∃ p ∈ hF k y (n + 1), (∀ w ∈ hF k y (n + 1), ((Vn y) w) (f - p) = 0) ∧ 5 * k * ((Vn y) p) p ≤ (A p) p
      by_cases hn : n < 4
      --> hn : n < 4
      · exact ⟨0, by simp, fun w h => by simpa using hf w (mono (by omega) h), by simp⟩
      --> hn : ¬n < 4
      obtain ⟨p, p1, p2, p3⟩ := ih
      --> p : V;  p1 : p ∈ hF k y n;  p2 : ∀ w ∈ hF k y n, ((Vn y) w) (f - p) = 0
      --> p3 : 5 * k * ((Vn y) p) p ≤ (A p) p
      obtain ⟨u, u1, u2⟩ := ex_proj (Vn y) (pV y) (hF k y (n + 1)) (f - p)
      --> u : V;  u1 : u ∈ hF k y (n + 1);  u2 : ∀ w ∈ hF k y (n + 1), ((Vn y) w) (f - p - u) = 0
      obtain ⟨q, q1, q2⟩ := tri n u u1
      --> q : V;  q1 : q ∈ hF k y n;  q2 : ∀ (g : V), (A g) u = k * (↑n + 1) * ((Vn y) g) u - ((Vn y) g) q
      obtain ⟨r, r1, r2⟩ := tri n p (mono n.le_succ p1)
      --> r : V;  r1 : r ∈ hF k y n;  r2 : ∀ (g : V), (A g) p = k * (↑n + 1) * ((Vn y) g) p - ((Vn y) g) r
      have z : ∀ w ∈ hF k y n, Vn y u w = 0 := fun w h => by
        --> w : V;  h : w ∈ hF k y n  ⊢ ((Vn y) u) w = 0
        have := u2 w (mono n.le_succ h); rw [map_sub, p2 w h, Vn_symm] at this; /-> this : 0 - ((Vn y) u) w = 0 -/ linarith
      refine ⟨p + u, add_mem (mono n.le_succ p1) u1, by rwa [← sub_sub], ?_⟩
      --> ⊢ 5 * k * ((Vn y) (p + u)) (p + u) ≤ (A (p + u)) (p + u)
      simp only [map_add, LinearMap.add_apply, As p u, r2 u, q2 u, Vn_symm y p u, z p p1, z q q1, z r r1]
      --> ⊢ 5 * k * (((Vn y) p) p + 0 + (0 + ((Vn y) u) u)) ≤ (A p) p + (k * (↑n + 1) * 0 - 0) + (k * (↑n + 1) * 0 - 0 + (k * (↑n + 1) * ((Vn y) u) u - 0))
      have : (4 : ℝ) ≤ n := by exact_mod_cast not_lt.1 hn
      nlinarith [mul_nonneg hk.le (Vn_nn y u)]
  refine le_of_forall_pos_le_add fun ε hε => ?_
  --> ε : ℝ;  hε : 0 < ε  ⊢ 5 * k * ((Vn y) f) f ≤ (T f) f + k ^ 2 / 2 * (S f) f + ε
  obtain ⟨n, q, q1, q2⟩ := hyd_dense hy hk f (show 0 < ε / (5 * k) by positivity)
  --> n : ℕ;  q : V;  q1 : q ∈ hF k y n;  q2 : ((Vn y) (f - q)) (f - q) ≤ ε / (5 * k)
  obtain ⟨p, p1, p2, p3⟩ := main n
  --> p : V;  p1 : p ∈ hF k y n;  p2 : ∀ w ∈ hF k y n, ((Vn y) w) (f - p) = 0
  --> p3 : 5 * k * ((Vn y) p) p ≤ (A p) p
  obtain ⟨r, r1, r2⟩ := tri n p (mono n.le_succ p1)
  --> r : V;  r1 : r ∈ hF k y n;  r2 : ∀ (g : V), (A g) p = k * (↑n + 1) * ((Vn y) g) p - ((Vn y) g) r
  obtain ⟨g, rfl⟩ : ∃ g, f = g + p := ⟨f - p, by simp⟩
  --> ⊢ 5 * k * ((Vn y) (g + p)) (g + p) ≤ (T (g + p)) (g + p) + k ^ 2 / 2 * (S (g + p)) (g + p) + ε
  rw [add_sub_cancel_right] at p2
  --> p2 : ∀ w ∈ hF k y n, ((Vn y) w) g = 0
  rw [le_div_iff₀ (by positivity), add_sub_assoc] at q2
  --> q2 : ((Vn y) (g + (p - q))) (g + (p - q)) * (5 * k) ≤ ε
  simp only [map_add, LinearMap.add_apply, Vn_symm y g (p - q), p2 _ (sub_mem p1 q1)] at q2
  --> q2 : (((Vn y) g) g + 0 + (0 + ((Vn y) (p - q)) (p - q))) * (5 * k) ≤ ε
  rw [show T (g + p) (g + p) + k ^ 2 / 2 * S (g + p) (g + p) = A (g + p) (g + p) by rw [hA]; /-> ⊢ (T (g + p)) (g + p) + k ^ 2 / 2 * (S (g + p)) (g + p) = ((T + (k ^ 2 / 2) • S) (g + p)) (g + p) -/ rfl]
  --> ⊢ 5 * k * ((Vn y) (g + p)) (g + p) ≤ (A (g + p)) (g + p) + ε
  simp only [map_add, LinearMap.add_apply, As p g, r2 g, Vn_symm y g p, Vn_symm y g r, p2 p p1, p2 r r1]
  --> ⊢ 5 * k * (((Vn y) g) g + 0 + (0 + ((Vn y) p) p)) ≤ (A g) g + (k * (↑n + 1) * 0 - 0) + (k * (↑n + 1) * 0 - 0 + (A p) p) + ε
  linarith [An g, mul_nonneg hk.le (Vn_nn y (p - q))]

end Sol
end
end Hyd


/-! ## Dens -/
section Dens
open MeasureTheory Filter Finset Topology Convolution
noncomputable section
namespace Sol

abbrev C4 := Fin 4 → Space
def wgt (x : C4) : ℝ := ∏ i, ss (x i) ^ 4
lemma wgt_pos (x) : 0 < wgt x := prod_pos fun _ _ => pow_pos (ss_pos _) _
def BC (u : ℕ → C4 → ℝ) (f : C4 → ℝ) : Prop :=
  (∀ n, Measurable (u n)) ∧ (∃ B, ∀ n x, |u n x| ≤ B * wgt x) ∧ ∀ x, Tendsto (u · x) atTop (𝓝 (f x))
def Dv (v : C4) (f : C4 → ℝ) (x : C4) : ℝ := fderiv ℝ f x v
def Conv (u : ℕ → C4 → ℝ) (f : C4 → ℝ) : Prop :=
  (∀ n, Differentiable ℝ (u n)) ∧ Differentiable ℝ f ∧ BC u f ∧ ∀ v, BC (fun n => Dv v (u n)) (Dv v f)
variable {u w : ℕ → C4 → ℝ} {f g : C4 → ℝ}
lemma BC.lin (p : BC u f) (q : BC w g) (a b : ℝ) : BC (fun n x => a * u n x + b * w n x) fun x => a * f x + b * g x := by
  obtain ⟨m, ⟨B, h⟩, t⟩ := p; obtain ⟨m', ⟨B', h'⟩, t'⟩ := q
  --> m : ∀ (n : ℕ), Measurable (u n);  t : ∀ (x : C4), Tendsto (fun x_1 => u x_1 x) atTop (𝓝 (f x));  B : ℝ
  --> h : ∀ (n : ℕ) (x : C4), |u n x| ≤ B * wgt x;  m' : ∀ (n : ℕ), Measurable (w n)
  --> t' : ∀ (x : C4), Tendsto (fun x_1 => w x_1 x) atTop (𝓝 (g x));  B' : ℝ
  --> h' : ∀ (n : ℕ) (x : C4), |w n x| ≤ B' * wgt x
  refine ⟨fun n => ((m n).const_mul a).add ((m' n).const_mul b), ⟨|a| * B + |b| * B', fun n x => (abs_add_le ..).trans ?_⟩,
    fun x => ((t x).const_mul a).add ((t' x).const_mul b)⟩
  --> n : ℕ;  x : C4  ⊢ |a * u n x| + |b * w n x| ≤ (|a| * B + |b| * B') * wgt x
  rw [abs_mul, abs_mul, add_mul, mul_assoc, mul_assoc]; gcongr; /-> ⊢ |u n x| ≤ B * wgt x -/ exacts [h .., h' ..]
lemma Dv_lin (p : Differentiable ℝ f) (q : Differentiable ℝ g) (a b : ℝ) (v) :
    Dv v (fun x => a * f x + b * g x) = fun x => a * Dv v f x + b * Dv v g x := by
  ext x; rw [Dv, (((p x).hasFDerivAt.const_mul a).fun_add ((q x).hasFDerivAt.const_mul b)).fderiv]; /-> x : C4  ⊢ (a • fderiv ℝ f x + b • fderiv ℝ g x) v = a * Dv v f x + b * Dv v g x -/ rfl
lemma Conv.lin (p : Conv u f) (q : Conv w g) (a b : ℝ) : Conv (fun n x => a * u n x + b * w n x) fun x => a * f x + b * g x :=
  ⟨fun n => ((p.1 n).const_mul a).add ((q.1 n).const_mul b), (p.2.1.const_mul a).add (q.2.1.const_mul b), p.2.2.1.lin q.2.2.1 a b, fun v => by
    --> ⊢ BC (fun n => Dv v ((fun n x => a * u n x + b * w n x) n)) (Dv v fun x => a * f x + b * g x)
    simpa only [Dv_lin (p.1 _) (q.1 _), Dv_lin p.2.1 q.2.1] using (p.2.2.2 v).lin (q.2.2.2 v) a b⟩
lemma BC.perm (p : BC u f) (s : Equiv.Perm (Fin 4)) : BC (fun n x => u n (x ∘ s)) fun x => f (x ∘ s) := by
  obtain ⟨m, ⟨B, h⟩, t⟩ := p
  --> m : ∀ (n : ℕ), Measurable (u n);  t : ∀ (x : C4), Tendsto (fun x_1 => u x_1 x) atTop (𝓝 (f x));  B : ℝ
  --> h : ∀ (n : ℕ) (x : C4), |u n x| ≤ B * wgt x
  exact ⟨fun n => (m n).comp (measurable_pi_lambda _ fun i => measurable_pi_apply _),
    ⟨B, fun n x => (h ..).trans_eq (congrArg _ (Equiv.prod_comp s fun i => ss (x i) ^ 4))⟩, fun x => t _⟩
lemma Conv.perm (p : Conv u f) (s : Equiv.Perm (Fin 4)) : Conv (fun n x => u n (x ∘ s)) fun x => f (x ∘ s) := by
  let L : C4 →L[ℝ] C4 := .pi fun i => .proj (s i)
  have e : ∀ {f}, Differentiable ℝ f → ∀ v, Dv v (fun x => f (x ∘ s)) = fun x => Dv (v ∘ s) f (x ∘ s) := fun h v =>
    funext fun x => congrArg (· v) ((h _).hasFDerivAt.comp x L.hasFDerivAt).fderiv
  exact ⟨fun n => (p.1 n).comp L.differentiable, p.2.1.comp L.differentiable, p.2.2.1.perm s, fun v => by
    --> v : C4  ⊢ BC (fun n => Dv v ((fun n x => u n (x ∘ ⇑s)) n)) (Dv v fun x => f (x ∘ ⇑s))
    simpa only [e (p.1 _), e p.2.1] using (p.2.2.2 _).perm s⟩
def Tst {E} [NormedAddCommGroup E] [NormedSpace ℝ E] (f : E → ℝ) : Prop := ContDiff ℝ (⊤ : ℕ∞) f ∧ HasCompactSupport f
lemma Tst.dv (h : Tst f) (v) : Tst (Dv v f) := ⟨(h.1.fderiv_right (by norm_cast)).clm_apply contDiff_const, h.2.fderiv_apply ℝ v⟩
lemma Tst.bd (h : Tst f) : ∃ B R, (∀ x, |f x| ≤ B) ∧ ∀ x, R ≤ ‖x‖ → f x = 0 := by
  obtain ⟨B, a⟩ := h.2.exists_bound_of_continuous h.1.continuous; obtain ⟨R, -, b⟩ := h.2.exists_pos_le_norm; /-> B : ℝ;  a : ∀ (x : C4), ‖f x‖ ≤ B;  R : ℝ;  b : ∀ (x : C4), R ≤ ‖x‖ → f x = 0 -/ exact ⟨B, R, a, b⟩
lemma wgt_bd (B R : ℝ) (a : ∀ n x, |u n x| ≤ B) (b : ∀ n x, R < ‖x‖ → u n x = 0) : ∃ B, ∀ n x, |u n x| ≤ B * wgt x := by
  obtain ⟨c, c0, h⟩ := (isCompact_closedBall (0 : C4) R).exists_forall_le' (Continuous.continuousOn (by unfold wgt; fun_prop)) fun x _ => wgt_pos x
  --> c : ℝ;  c0 : 0 < c;  h : ∀ b ∈ Metric.closedBall 0 R, c ≤ wgt b
  refine ⟨B / c, fun n x => ?_⟩
  --> n : ℕ;  x : C4  ⊢ |u n x| ≤ B / c * wgt x
  have := (abs_nonneg _).trans (a n x); have := wgt_pos x
  --> this✝ : 0 ≤ B;  this : 0 < wgt x
  by_cases l : R < ‖x‖
  --> l : R < ‖x‖
  · rw [b n x l, abs_zero]; /-> ⊢ 0 ≤ B / c * wgt x -/ positivity
  --> l : ¬R < ‖x‖
  · exact (a n x).trans (by rw [div_mul_eq_mul_div, le_div_iff₀ c0]; gcongr; /-> ⊢ c ≤ wgt x -/ exact h x (by simpa using l))
def cv (k g : C4 → ℝ) (x : C4) : ℝ := ∫ y, k y * g (x - y)
instance : (volume : Measure C4).IsNegInvariant := Measure.pi.isNegInvariant fun _ => volume
lemma cv_comm (k g) : cv k g = cv g k := by ext x; rw [cv, ← integral_sub_left_eq_self _ _ x]; /-> x : C4  ⊢ ∫ (x_1 : C4), k (x - x_1) * g (x - (x - x_1)) ∂volume = cv g k x -/ simp [cv, mul_comm]
lemma cv_d (k : Tst f) (h : Tst g) : Differentiable ℝ (cv f g) ∧ ∀ v, Dv v (cv f g) = cv f (Dv v g) := by
  have l := k.1.continuous.locallyIntegrable (μ := volume)
  --> l : LocallyIntegrable f volume
  have d := h.2.hasFDerivAt_convolution_right (.mul ℝ ℝ) l (h.1.of_le (by norm_cast))
  --> d : ∀ (x₀ : C4), HasFDerivAt (f ⋆[ContinuousLinearMap.mul ℝ ℝ, volume] g) ((f ⋆[ContinuousLinearMap.precompR C4 (ContinuousLinearMap.mul ℝ ℝ), volume] fderiv ℝ g) x₀) x₀
  exact ⟨fun x => (d x).differentiableAt, fun v => funext fun x => (congrArg (· v) (d x).fderiv).trans
    (convolution_precompR_apply _ l (h.2.fderiv ℝ) (h.1.continuous_fderiv (by simp)) x v)⟩
lemma conv1 (h : Tst f) : ∃ b : ℕ → Space → ℝ, (∀ n, Tst (b n) ∧ Tst fun x : C4 => ∏ i, b n (x i)) ∧ Conv (fun n => cv f fun x => ∏ i, b n (x i)) f := by
  let β := fun n : ℕ => (⟨1 / (n + 1) / 2, 1 / (n + 1), by positivity, half_lt_self (by positivity)⟩ : ContDiffBump (0 : Space))
  let k := fun n (x : C4) => ∏ i, (β n).normed volume (x i)
  have s : ∀ n x, k n x ≠ 0 → ‖x‖ < 1 / (n + 1) := fun n x h => (pi_norm_lt_iff (by positivity)).2 fun i =>
    mem_ball_zero_iff.1 ((β n).support_normed_eq.subset (prod_ne_zero_iff.1 h i (mem_univ i)))
  have t : ∀ n, Tst (k n) := fun n => ⟨contDiff_prod fun i _ => (β n).contDiff_normed.comp (contDiff_apply ℝ _ i),
    .of_support_subset_isCompact (isCompact_closedBall 0 _) fun x h => mem_closedBall_zero_iff.2 (s n x h).le⟩
  have k0 : ∀ n x, 0 ≤ k n x := fun n x => prod_nonneg fun i _ => (β n).nonneg_normed _
  have k1 : ∀ n, ∫ x, k n x = 1 := fun n => (integral_fintype_prod_volume_eq_prod _).trans (by simp [ContDiffBump.integral_normed])
  have c : ∀ {g}, Tst g → BC (fun n => cv (k n) g) g := fun {g} h => by
    --> g : C4 → ℝ;  h : Tst g  ⊢ BC (fun n => cv (k n) g) g
    obtain ⟨B, R, a, b⟩ := h.bd
    --> B R : ℝ;  a : ∀ (x : C4), |g x| ≤ B;  b : ∀ (x : C4), R ≤ ‖x‖ → g x = 0
    refine ⟨fun n => (cv_d (t n) h).1.continuous.measurable, wgt_bd B (R + 1) (fun n x => ?_) fun n x l => ?_, fun x => ?_⟩
    --> n : ℕ;  x : C4  ⊢ |cv (k n) g x| ≤ B
    · refine (norm_integral_le_of_norm_le (G := ℝ) ((integrable_of_integral_eq_one (k1 n)).mul_const B) (.of_forall fun y => ?_)).trans (by simp [integral_mul_const, k1])
      --> y : C4  ⊢ ‖k n y * g (x - y)‖ ≤ k n y * B
      rw [norm_mul, Real.norm_of_nonneg (k0 ..)]; /-> ⊢ k n y * ‖g (x - y)‖ ≤ k n y * B -/ exact mul_le_mul_of_nonneg_left (a _) (k0 ..)
    --> n : ℕ;  x : C4;  l : R + 1 < ‖x‖  ⊢ cv (k n) g x = 0
    · refine integral_eq_zero_of_ae (.of_forall fun y => mul_eq_zero.2 (or_iff_not_imp_left.2 fun z => b _ ?_))
      --> y : C4;  z : ¬k n y = 0  ⊢ R ≤ ‖x - y‖
      linarith [s n y z, norm_sub_norm_le x y, show 1 / ((n : ℝ) + 1) ≤ 1 from div_le_one_of_le₀ (by simp) (by positivity)]
    --> x : C4  ⊢ Tendsto (fun x_1 => (fun n => cv (k n) g) x_1 x) atTop (𝓝 (g x))
    · refine convolution_tendsto_right (g := fun _ => g) (.of_forall k0) (.of_forall k1) (Metric.nhds_basis_ball.smallSets.tendsto_right_iff.2 fun r r0 => ?_)
        (.of_forall fun _ => h.1.continuous.aestronglyMeasurable) ((h.1.continuous.tendsto x).comp tendsto_snd) tendsto_const_nhds
      --> r : ℝ;  r0 : 0 < r  ⊢ ∀ᶠ (x : ℕ) in atTop, Function.support (k x) ∈ 𝒫 Metric.ball 0 r
      exact (tendsto_one_div_add_atTop_nhds_zero_nat.eventually_lt_const r0).mono fun n l y z => mem_ball_zero_iff.2 ((s n y z).trans l)
  refine ⟨fun n => (β n).normed volume, fun n => ⟨⟨(β n).contDiff_normed, (β n).hasCompactSupport_normed⟩, t n⟩, ?_⟩
  --> ⊢ Conv (fun n => cv f fun x => ∏ i, (fun n => (β n).normed volume) n (x i)) f
  simp only [cv_comm f]
  --> ⊢ Conv (fun n => cv (fun x => ∏ x_1, (β n).normed volume (x x_1)) f) f
  exact ⟨fun n => (cv_d (t n) h).1, h.1.differentiable (by simp), c h, fun v => by
    --> v : C4
    --> ⊢ BC (fun n => Dv v ((fun n => cv (fun x => ∏ x_1, (β n).normed volume (x x_1)) f) n)) (Dv v f)
    convert! c (h.dv v) using 2; /-> x✝ : ℕ  ⊢ Dv v ((fun n => cv (fun x => ∏ x_1, (β n).normed volume (x x_1)) f) x✝) = cv (k x✝) (Dv v f) -/ exact (cv_d (t _) h).2 v⟩
lemma ev_diff {X} (d : FS X) {F : X → C4 → ℝ} (h : ∀ x, Differentiable ℝ (F x)) :
    Differentiable ℝ (fun z => ev d (F · z)) ∧ ∀ v, Dv v (fun z => ev d (F · z)) = fun z => ev d fun x => Dv v (F x) z := by
  induction d with
  --> ⊢ (Differentiable ℝ fun z => ev [] fun x => F x z) ∧ ∀ (v : C4), (Dv v fun z => ev [] fun x => F x z) = fun z => ev [] fun x => Dv v (F x) z
  | nil => simp [Dv, funext_iff]
  | cons p d ih =>
    --> p : ℝ × X;  d : List (ℝ × X)
    --> ih : (Differentiable ℝ fun z => ev d fun x => F x z) ∧ ∀ (v : C4), (Dv v fun z => ev d fun x => F x z) = fun z => ev d fun x => Dv v (F x) z
    --> ⊢ (Differentiable ℝ fun z => ev (p :: d) fun x => F x z) ∧ ∀ (v : C4), (Dv v fun z => ev (p :: d) fun x => F x z) = fun z => ev (p :: d) fun x => Dv v (F x) z
    simp only [ev_cons]
    --> ⊢ (Differentiable ℝ fun z => p.1 * F p.2 z + ev d fun x => F x z) ∧ ∀ (v : C4), (Dv v fun z => p.1 * F p.2 z + ev d fun x => F x z) = fun z => p.1 * Dv v (F p.2) z + ev d fun x => Dv v (F x) z
    exact ⟨((h _).const_mul _).add ih.1, fun v => by simpa only [one_mul, ih.2] using Dv_lin (h p.2) ih.1 p.1 1 v⟩
lemma conv2 (h : Tst f) (k : Tst g) : ∃ d : ℕ → FS C4, Conv (fun n x => ev (d n) fun y => g (x - y)) (cv f g) := by
  obtain ⟨-, R, -, hR⟩ := h.bd
  --> R : ℝ;  hR : ∀ (x : C4), R ≤ ‖x‖ → f x = 0
  have i : Integrable f := h.1.continuous.integrable_of_hasCompactSupport h.2
  obtain ⟨s, s1, s2⟩ : ∃ s : ℕ → SimpleFunc C4 C4, (∀ y, Tendsto (s · y) atTop (𝓝 y)) ∧ ∀ y n, ‖s n y‖ ≤ ‖y‖ + ‖y‖ :=
    ⟨_, fun y => SimpleFunc.tendsto_approxOn measurable_id (Set.mem_univ 0) (by simp), SimpleFunc.norm_approxOn_zero_le measurable_id _⟩
  have m := fun n {G : C4 → ℝ} (c : Continuous G) x => i.1.mul (c.measurable.comp ((s n).measurable.const_sub x)).aestronglyMeasurable
  --> m : ∀ (n : ℕ) {G : C4 → ℝ}, Continuous G → ∀ (x : C4), AEStronglyMeasurable (f * G ∘ fun x_1 => x - (s n) x_1) volume
  have : ∀ n, ∃ d : FS C4, ∀ G, ev d G = ∫ y, f y * G (s n y) := fun n => by
    --> n : ℕ  ⊢ ∃ d, ∀ (G : C4 → ℝ), ev d G = ∫ (y : C4), f y * G ((s n) y)
    classical
    refine ⟨(s n).range.toList.map fun p => (∫ y, (s n ⁻¹' {p}).indicator f y, p), fun G => ?_⟩
    --> G : C4 → ℝ
    --> ⊢ ev (List.map (fun p => (∫ (y : C4), (⇑(s n) ⁻¹' {p}).indicator f y, p)) (s n).range.toList) G = ∫ (y : C4), f y * G ((s n) y)
    simp only [ev, List.map_map, sum_map_toList, Function.comp, ← integral_mul_const]
    --> ⊢ ∑ x ∈ (s n).range, ∫ (a : C4), (⇑(s n) ⁻¹' {x}).indicator f a * G x = ∫ (y : C4), f y * G ((s n) y)
    rw [← integral_finsetSum _ fun p _ => (i.indicator ((s n).measurableSet_fiber p)).mul_const _]; /-> ⊢ ∫ (a : C4), ∑ i ∈ (s n).range, (⇑(s n) ⁻¹' {i}).indicator f a * G i = ∫ (y : C4), f y * G ((s n) y) -/ simp [Set.indicator]
  choose d hd using this
  --> d : ℕ → FS C4;  hd : ∀ (n : ℕ) (G : C4 → ℝ), ev (d n) G = ∫ (y : C4), f y * G ((s n) y)
  have c : ∀ {g}, Tst g → BC (fun n x => ev (d n) fun y => g (x - y)) (cv f g) := fun {g} k => by
    --> k✝ : Tst g✝  ⊢ BC (fun n x => ev (d n) fun y => g (x - y)) (cv f g)
    obtain ⟨B, r, a, b⟩ := k.bd
    --> B r : ℝ;  a : ∀ (x : C4), |g x| ≤ B;  b : ∀ (x : C4), r ≤ ‖x‖ → g x = 0
    have l : ∀ n x, ∀ᵐ y, ‖f y * g (x - s n y)‖ ≤ ‖f y‖ * B := fun n x => .of_forall fun y => by rw [norm_mul]; gcongr; /-> n : ℕ;  x y : C4  ⊢ ‖g (x - (s n) y)‖ ≤ B -/ exact a _
    refine ⟨fun n => (ev_diff (d n) fun y => (k.1.differentiable (by simp)).comp (differentiable_id.sub_const y)).1.continuous.measurable, ?_⟩
    --> ⊢ (∃ B, ∀ (n : ℕ) (x : C4), |… n x| ≤ B * wgt x) ∧ ∀ (x : C4), Tendsto (fun x_1 => (fun n x => ev (d n) fun y => g (x - y)) x_1 x) atTop (𝓝 (cv f g x))
    simp only [hd]
    --> ⊢ (∃ B, ∀ (n : ℕ) (x : C4), |∫ (y : C4), f y * g (x - (s n) y)| ≤ B * wgt x) ∧ ∀ (x : C4), Tendsto (fun x_1 => ∫ (y : C4), f y * g (x - (s x_1) y)) atTop (𝓝 (cv f g x))
    refine ⟨wgt_bd _ (R + R + r) (fun n x => norm_integral_le_of_norm_le (i.norm.mul_const B) (l n x)) fun n x l =>
      integral_eq_zero_of_ae (.of_forall fun y => mul_eq_zero.2 ((le_total R ‖y‖).imp (hR y) fun _ => b _ ?_)), fun x =>
      tendsto_integral_of_dominated_convergence _ (fun n => m n k.1.continuous x) (i.norm.mul_const B) (l · x)
        (.of_forall fun y => ((k.1.continuous.tendsto _).comp ((s1 y).const_sub x)).const_mul _)⟩
    --> n : ℕ;  x : C4;  l : R + R + r < ‖x‖;  y : C4;  x✝ : ‖y‖ ≤ R  ⊢ r ≤ ‖x - (s n) y‖
    linarith [s2 y n, norm_sub_norm_le x (s n y)]
  have e := fun n => ev_diff (d n) (F := fun y x => g (x - y)) fun y => (k.1.differentiable (by simp)).comp (differentiable_id.sub_const y)
  --> e : ∀ (n : ℕ), (Differentiable ℝ fun z => ev (d n) fun x => g (z - x)) ∧ ∀ (v : C4), (Dv v fun z => ev (d n) fun x => g (z - x)) = fun z => ev (d n) fun x => Dv v (fun x_1 => g (x_1 - x)) z
  refine ⟨d, fun n => (e n).1, (cv_d h k).1, c k, fun v => ?_⟩
  --> v : C4  ⊢ BC (fun n => Dv v ((fun n x => ev (d n) fun y => g (x - y)) n)) (Dv v (cv f g))
  simp only [(e _).2, (cv_d h k).2]; /-> ⊢ BC (fun n z => ev (d n) fun x => Dv v (fun x_1 => g (x_1 - x)) z) (cv f (Dv v g)) -/ simpa only [Dv, fderiv_comp_sub] using c (k.dv v)
lemma BC.int (p : BC u f) (q : BC w g) {k : C4 → ℝ} (m : Measurable k) (i : Integrable fun x => k x * (wgt x * wgt x)) :
    (∀ n, Integrable fun x => k x * (u n x * w n x)) ∧ (Integrable fun x => k x * (f x * g x)) ∧
    Tendsto (fun n => ∫ x, k x * (u n x * w n x)) atTop (𝓝 (∫ x, k x * (f x * g x))) := by
  obtain ⟨m1, ⟨B, h⟩, t⟩ := p; obtain ⟨m2, ⟨B', h'⟩, t'⟩ := q
  --> m1 : ∀ (n : ℕ), Measurable (u n);  t : ∀ (x : C4), Tendsto (fun x_1 => u x_1 x) atTop (𝓝 (f x))
  --> B : ℝ;  h : ∀ (n : ℕ) (x : C4), |u n x| ≤ B * wgt x;  m2 : ∀ (n : ℕ), Measurable (w n)
  --> t' : ∀ (x : C4), Tendsto (fun x_1 => w x_1 x) atTop (𝓝 (g x));  B' : ℝ
  --> h' : ∀ (n : ℕ) (x : C4), |w n x| ≤ B' * wgt x
  have M := fun n => (m.mul ((m1 n).mul (m2 n))).aestronglyMeasurable (μ := volume)
  --> M : ∀ (n : ℕ), AEStronglyMeasurable (k * (u n * w n)) volume
  have l : ∀ n x, ‖k x * (u n x * w n x)‖ ≤ B * B' * ‖k x * (wgt x * wgt x)‖ := fun n x => by
    --> n : ℕ;  x : C4  ⊢ ‖k x * (u n x * w n x)‖ ≤ B * B' * ‖k x * (wgt x * wgt x)‖
    simp only [norm_mul, Real.norm_eq_abs, abs_of_pos (wgt_pos x)]
    --> ⊢ |k x| * (|u n x| * |w n x|) ≤ B * B' * (|k x| * (wgt x * wgt x))
    linarith [mul_le_mul_of_nonneg_left (mul_le_mul (h n x) (h' n x) (abs_nonneg _) ((abs_nonneg _).trans (h n x))) (abs_nonneg (k x))]
  have T := fun x => ((t x).mul (t' x)).const_mul (k x)
  --> T : ∀ (x : C4), Tendsto (fun x_1 => k x * (u x_1 x * w x_1 x)) atTop (𝓝 (k x * (f x * g x)))
  exact ⟨fun n => (i.norm.const_mul _).mono' (M n) (.of_forall (l n)), (i.norm.const_mul _).mono'
    (aestronglyMeasurable_of_tendsto_ae _ M (.of_forall T)) (.of_forall fun x => le_of_tendsto' (T x).norm (l · x)),
    tendsto_integral_of_dominated_convergence _ M (i.norm.const_mul _) (fun n => .of_forall (l n)) (.of_forall T)⟩

lemma Tst.pd {f : Space → ℝ} (h : Tst f) (i) : Tst (pd i f) := ⟨(h.1.fderiv_right (by norm_cast)).clm_apply contDiff_const, h.2.fderiv_apply ℝ _⟩
lemma Tst.b0 {f : Space → ℝ} (h : Tst f) (k) : B0 k f := by
  obtain ⟨B, a⟩ := (h.2.mul_right (f' := fun x => (ss x ^ k)⁻¹)).exists_bound_of_continuous
    (h.1.continuous.mul ((ss_cont.zpow₀ k fun x => .inl (ss_pos x).ne').inv₀ fun x => (ssz x k).ne'))
  --> B : ℝ;  a : ∀ (x : Space), ‖(f * fun x => (ss x ^ k)⁻¹) x‖ ≤ B
  exact Bd.of B (fun x => (mul_inv_le_iff₀ (ssz x k)).1 (by simpa [abs_of_pos (ss_pos x)] using a x)) (fun x => (ssz x k).le) h.1.continuous.measurable
lemma Tst.gr {f : Space → ℝ} (h : Tst f) (k) : Gr k f := ⟨fun _ _ => h.1.contDiffAt, h.b0 _, fun i => (h.pd i).b0 _, fun i => (((h.pd i).pd i).b0 (k + 2)).to1 _⟩
/-- Symmetric cutoffs that vanish near the nuclei and at infinity. -/
lemma cutoff : ∃ c : ℕ → ℝ → ℝ → ℝ, ∀ a : V, let u := fun n x => c n ‖x - cA‖ ‖x - cB‖ * a x
    (∀ n, Tst (u n)) ∧ Tendsto (fun n => T (mkV (u n) - a) (mkV (u n) - a) + S (mkV (u n) - a) (mkV (u n) - a)) atTop (𝓝 0) := by
  let β : ContDiffBump (0 : ℝ) := ⟨1, 2, one_pos, one_lt_two⟩
  let r := fun x => ‖x - cA‖ + (‖x - cA‖⁻¹ + ‖x - cB‖⁻¹)
  refine ⟨fun n p q => β (1 / (n + 1) * (p + (p⁻¹ + q⁻¹))) * (p / p * (q / q)), fun a => ?_⟩
  --> a : V
  --> ⊢ let u := fun n x => (fun n p q => ↑β (1 / (↑n + 1) * (p + (p⁻¹ + q⁻¹))) * (p / p * (q / q))) n ‖x - cA‖ ‖x - cB‖ * a.f x; …
  intro u
  --> u : ℕ → Space → ℝ
  --> ⊢ (∀ (n : ℕ), Tst (u n)) ∧ Tendsto (fun n => (T (mkV (u n) - a)) (mkV (u n) - a) + (S (mkV (u n) - a)) (mkV (u n) - a)) atTop (𝓝 0)
  have e : ∀ n x, Reg x → u n =ᶠ[𝓝 x] fun x => β (1 / (n + 1) * r x) * a x := fun n x h => h.near.mono fun y h => by
    --> n : ℕ;  x : Space;  h✝ : Reg x;  y : Space;  h : Reg y
    --> ⊢ u n y = (fun x => ↑β (1 / (↑n + 1) * r x) * a.f x) y
    simp only [u, r, div_self (nne h.1), div_self (nne h.2), mul_one]
  have z : ∀ (n : ℕ) x, 2 * (n + 1) ≤ r x → u n x = 0 := fun n x h => by
    --> n : ℕ;  x : Space;  h : 2 * (↑n + 1) ≤ r x  ⊢ u n x = 0
    have : β (1 / (n + 1) * r x) = 0 := β.zero_of_le_dist (by
      --> ⊢ β.rOut ≤ dist (1 / (↑n + 1) * r x) 0
      rw [dist_zero_right]; /-> ⊢ β.rOut ≤ ‖1 / (↑n + 1) * r x‖ -/ exact le_trans (show 2 ≤ _ by field_simp; linarith) (le_abs_self _))
    simp only [r] at this; /-> this : ↑β (1 / (↑n + 1) * (‖x - cA‖ + (‖x - cA‖⁻¹ + ‖x - cB‖⁻¹))) = 0 -/ simp only [u, this, zero_mul]
  have t : ∀ n, Tst (u n) := fun n => by
    --> n : ℕ  ⊢ Tst (u n)
    refine ⟨contDiff_iff_contDiffAt.2 fun x => ?_, .intro (isCompact_closedBall cA (2 * (n + 1))) fun x h =>
      z n x (le_add_of_le_of_nonneg (not_le.1 (mt mem_closedBall_iff_norm.2 h)).le (by positivity))⟩
    --> x : Space  ⊢ ContDiffAt ℝ (↑⊤) (u n) x
    by_cases h : Reg x
    --> h : Reg x
    · exact ((β.contDiffAt.comp x (contDiffAt_const.mul ((grA.sm x h).add (((grA.sm x h).inv (nne h.1)).add ((grB.sm x h).inv (nne h.2)))))).mul
        (a.gr.sm x h)).congr_of_eventuallyEq (e n x h)
    --> h : ¬Reg x
    refine (contDiffAt_const (c := 0)).congr_of_eventuallyEq (Metric.eventually_nhds_iff.2 ⟨(2 * (n + 1))⁻¹, by positivity, fun y d => ?_⟩)
    --> y : Space;  d : dist y x < (2 * (↑n + 1))⁻¹  ⊢ u n y = (fun x => 0) y
    by_cases s : y = x
    --> s : y = x
    · rcases not_and_or.1 h with h | h <;> simp [u, s, not_not.1 h]
    --> s : ¬y = x
    have := lt_inv_of_lt_inv₀ (dist_pos.2 s) d
    --> this : 2 * (↑n + 1) < (dist y x)⁻¹
    rw [dist_eq_norm] at this
    --> this : 2 * (↑n + 1) < ‖y - x‖⁻¹
    refine z n y (this.le.trans (le_add_of_nonneg_of_le (norm_nonneg _) ?_))
    --> ⊢ ‖y - x‖⁻¹ ≤ ‖y - cA‖⁻¹ + ‖y - cB‖⁻¹
    rcases not_and_or.1 h with h | h <;> simp [not_not.1 h]
  refine ⟨t, ?_⟩
  --> ⊢ Tendsto (fun n => (T (mkV (u n) - a)) (mkV (u n) - a) + (S (mkV (u n) - a)) (mkV (u n) - a)) atTop (𝓝 0)
  obtain ⟨B, hB⟩ := (β.hasCompactSupport.deriv.mul_right (f' := id)).exists_bound_of_continuous (((β.contDiff (n := 1)).continuous_deriv le_rfl).mul continuous_id)
  --> B : ℝ;  hB : ∀ (x : ℝ), ‖(deriv ↑β * id) x‖ ≤ B
  have I := fun f : V => ((f.gr.bgd f.gr).le0 4).i0.const_mul (1 / 2)
  --> I : ∀ (f : V), Integrable (fun x => 1 / 2 * gd f.f f.f x) volume
  simp only [T_eq, S_eq, ← integral_const_mul, fun f : V => (integral_add (I f) (f.den f).i1).symm]
  --> ⊢ Tendsto (fun n => ∫ (a_1 : Space), 1 / 2 * gd (mkV (u n) - a).f (mkV (u n) - a).f a_1 + (mkV (u n) - a).f a_1 * (mkV (u n) - a).f a_1) atTop (𝓝 0)
  have i := fun n => (I (mkV (u n) - a)).add (V.den (mkV (u n) - a) (mkV (u n) - a)).i1
  --> i : ∀ (n : ℕ), Integrable ((fun x => 1 / 2 * gd (mkV (u n) - a).f (mkV (u n) - a).f x) + fun x => (mkV (u n) - a).f x * (mkV (u n) - a).f x) volume
  simp only [V.sub_f, ((t _).gr 4).mk_f] at i ⊢
  --> i : ∀ (n : ℕ), Integrable ((fun x => 1 / 2 * gd (fun x => u n x - a.f x) (fun x => u n x - a.f x) x) + fun x => (u n x - a.f x) * (u n x - a.f x)) volume
  --> ⊢ Tendsto (fun n => ∫ (a_1 : Space), 1 / 2 * gd (fun x => u n x - a.f x) (fun x => u n x - a.f x) a_1 + (u n a_1 - a.f a_1) * (u n a_1 - a.f a_1)) atTop (𝓝 0)
  have d := fun (n : ℕ) i x (h : Reg x) => (((((((PD.dist (i := i) h.1).add ((PD.idist h.1).add (.idist h.2))).cmul (1 / (n + 1))).comp
    ((β.contDiff (n := 1)).differentiable (by simp) _).hasDerivAt).mul (a.gr.d1 h)).congr (e n x h)).sub (a.gr.d1 h)).pd
  --> d : ∀ (n : ℕ) (i : Fin 3) (x : Space), Reg x → pd i (fun x => u n x - a.f x) x = deriv (↑β) (1 / (↑n + 1) * (‖x - cA‖ + (‖x - cA‖⁻¹ + ‖x - cB‖⁻¹))) * (1 / (↑n + 1) * (un cA i x + (-‖x - cA‖⁻¹ ^ 2 * un cA i x + -‖x - cB‖⁻¹ ^ 2 * un cB i x))) * a.f x + ↑β (1 / (↑n + 1) * (‖x - cA‖ + (‖x - cA‖⁻¹ + ‖x - cB‖⁻¹))) * pd i a.f x - pd i a.f x
  have b2 := a.b.m00 a.b 2
  --> b2 : B0 2 fun x => a.f x * a.f x
  rw [← integral_zero Space ℝ (μ := volume)]
  --> ⊢ Tendsto … atTop (𝓝 (∫ (x : Space), 0))
  refine tendsto_integral_of_dominated_convergence _ (fun n => (i n).1) ((((a.gr.bgd a.gr).le0 4).i0.add (a.den a).i1).add
    ((((b2.i2 cA cA).add (b2.i2 cB cB)).add ((b2.i2 cA cB).const_mul 2)).const_mul (3 * B ^ 2)))
    (fun n => ae_cof (reg_cof.mono fun x h => ?_)) (ae_cof (reg_cof.mono fun x h => ?_))
  --> n : ℕ;  x : Space;  h : Reg x
  --> ⊢ ‖1 / 2 * gd (fun x => u n x - a.f x) (fun x => u n x - a.f x) x + (u n x - a.f x) * (u n x - a.f x)‖ ≤ ((gd a.f a.f + fun x => a.f x * a.f x) + fun x => 3 * B ^ 2 * (((fun x => a.f x * a.f x * (‖x - cA‖⁻¹ * ‖x - cA‖⁻¹)) + fun x => a.f x * a.f x * (‖x - cB‖⁻¹ * ‖x - cB‖⁻¹)) + fun x => 2 * (a.f x * a.f x * (‖x - cA‖⁻¹ * ‖x - cB‖⁻¹))) x) x
  · have b : (β (1 / (n + 1) * r x) - 1) ^ 2 ≤ 1 := by nlinarith [β.nonneg' (1 / (n + 1) * r x), β.le_one (x := 1 / (n + 1) * r x)]
    have k : ∀ i, pd i (fun x => u n x - a x) x ^ 2 ≤ 2 * pd i a x ^ 2 + 2 * (B * om x) ^ 2 * a x ^ 2 := fun i => by
      --> i : Fin 3
      --> ⊢ pd i (fun x => u n x - a.f x) x ^ 2 ≤ 2 * pd i a.f x ^ 2 + 2 * (B * om x) ^ 2 * a.f x ^ 2
      have l : |un cA i x + (-‖x - cA‖⁻¹ ^ 2 * un cA i x + -‖x - cB‖⁻¹ ^ 2 * un cB i x)| ≤ r x * om x := by
        have p := abs_le.1 (un_le cA i x); have q := abs_le.1 (un_le cB i x); have := mul_inv_cancel₀ (nne h.1)
        --> p : -1 ≤ un cA i x ∧ un cA i x ≤ 1;  q : -1 ≤ un cB i x ∧ un cB i x ≤ 1
        --> this : ‖x - cA‖ * ‖x - cA‖⁻¹ = 1
        have : 0 ≤ (‖x - cA‖ + 2 * ‖x - cA‖⁻¹) * ‖x - cB‖⁻¹ := by positivity
        simp only [r, om, abs_le]; /-> ⊢ -((‖x - cA‖ + (‖x - cA‖⁻¹ + ‖x - cB‖⁻¹)) * (‖x - cA‖⁻¹ + ‖x - cB‖⁻¹)) ≤ … ∧ un cA i x + (-‖x - cA‖⁻¹ ^ 2 * un cA i x + -‖x - cB‖⁻¹ ^ 2 * un cB i x) ≤ (‖x - cA‖ + (‖x - cA‖⁻¹ + ‖x - cB‖⁻¹)) * (‖x - cA‖⁻¹ + ‖x - cB‖⁻¹) -/ constructor <;> nlinarith [sq_nonneg ‖x - cA‖⁻¹, sq_nonneg ‖x - cB‖⁻¹]
      rw [d n i x h]; generalize un cA i x + _ = g at l
      --> g : ℝ;  l : |g| ≤ r x * om x
      --> ⊢ (deriv (↑β) (1 / (↑n + 1) * (‖x - cA‖ + (‖x - cA‖⁻¹ + ‖x - cB‖⁻¹))) * (1 / (↑n + 1) * g) * a.f x + ↑β (1 / (↑n + 1) * (‖x - cA‖ + (‖x - cA‖⁻¹ + ‖x - cB‖⁻¹))) * pd i a.f x - pd i a.f x) ^ 2 ≤ …
      have : |deriv β (1 / (n + 1) * r x) * (1 / (n + 1) * g)| ≤ B * om x := by
        refine le_trans ?_ (mul_le_mul_of_nonneg_right (hB (1 / (n + 1) * r x)) (om_nn x))
        --> ⊢ |deriv (↑β) (1 / (↑n + 1) * r x) * (1 / (↑n + 1) * g)| ≤ ‖(deriv ↑β * id) (1 / (↑n + 1) * r x)‖ * om x
        simp only [Pi.mul_apply, id, Real.norm_eq_abs, abs_mul, mul_assoc, abs_of_nonneg (show 0 ≤ r x by positivity)]; /-> ⊢ |deriv (↑β) (1 / (↑n + 1) * r x)| * (|1 / (↑n + 1)| * |g|) ≤ |deriv (↑β) (1 / (↑n + 1) * r x)| * (|1 / (↑n + 1)| * (r x * om x)) -/ gcongr
      have := pow_le_pow_left₀ (abs_nonneg _) this 2; rw [sq_abs] at this
      --> this : (deriv (↑β) (1 / (↑n + 1) * r x) * (1 / (↑n + 1) * g)) ^ 2 ≤ (B * om x) ^ 2
      have s := sq_nonneg (deriv β (1 / (n + 1) * r x) * (1 / (n + 1) * g) * a x - (β (1 / (n + 1) * r x) - 1) * pd i a x)
      --> s : 0 ≤ (deriv (↑β) (1 / (↑n + 1) * r x) * (1 / (↑n + 1) * g) * a.f x - (↑β (1 / (↑n + 1) * r x) - 1) * pd i a.f x) ^ 2
      simp only [r] at this b s
      --> b : (↑β (1 / (↑n + 1) * (‖x - cA‖ + (‖x - cA‖⁻¹ + ‖x - cB‖⁻¹))) - 1) ^ 2 ≤ 1
      --> this : (deriv (↑β) (1 / (↑n + 1) * (‖x - cA‖ + (‖x - cA‖⁻¹ + ‖x - cB‖⁻¹))) * (1 / (↑n + 1) * g)) ^ 2 ≤ (B * om x) ^ 2
      --> s : 0 ≤ (deriv (↑β) (1 / (↑n + 1) * (‖x - cA‖ + (‖x - cA‖⁻¹ + ‖x - cB‖⁻¹))) * (1 / (↑n + 1) * g) * a.f x - (↑β (1 / (↑n + 1) * (‖x - cA‖ + (‖x - cA‖⁻¹ + ‖x - cB‖⁻¹))) - 1) * pd i a.f x) ^ 2
      linarith [mul_le_mul_of_nonneg_right this (sq_nonneg (a x)), mul_le_mul_of_nonneg_right b (sq_nonneg (pd i a x))]
    simp only [gd, ← sq, Pi.add_apply, om] at k ⊢
    --> k : ∀ (i : Fin 3), pd i (fun x => u n x - a.f x) x ^ 2 ≤ 2 * pd i a.f x ^ 2 + 2 * (B * (‖x - cA‖⁻¹ + ‖x - cB‖⁻¹)) ^ 2 * a.f x ^ 2
    --> ⊢ ‖1 / 2 * (pd 0 (fun x => u n x - a.f x) x ^ 2 + pd 1 (fun x => u n x - a.f x) x ^ 2 + pd 2 (fun x => u n x - a.f x) x ^ 2) + (u n x - a.f x) ^ 2‖ ≤ pd 0 a.f x ^ 2 + pd 1 a.f x ^ 2 + pd 2 a.f x ^ 2 + a.f x ^ 2 + 3 * B ^ 2 * (a.f x ^ 2 * ‖x - cA‖⁻¹ ^ 2 + a.f x ^ 2 * ‖x - cB‖⁻¹ ^ 2 + 2 * (a.f x ^ 2 * (‖x - cA‖⁻¹ * ‖x - cB‖⁻¹)))
    rw [Real.norm_of_nonneg (by positivity), (e n x h).self_of_nhds]
    --> ⊢ … + ((fun x => ↑β (1 / (↑n + 1) * r x) * a.f x) x - a.f x) ^ 2 ≤ …
    linarith [k 0, k 1, k 2, mul_le_mul_of_nonneg_right b (sq_nonneg (a x))]
  --> x : Space;  h : Reg x
  --> ⊢ Tendsto (fun n => 1 / 2 * gd (fun x => u n x - a.f x) (fun x => u n x - a.f x) x + (u n x - a.f x) * (u n x - a.f x)) atTop (𝓝 0)
  refine tendsto_const_nhds.congr' ?_
  --> ⊢ (fun x => 0) =ᶠ[atTop] fun n => …
  have := (tendsto_one_div_add_atTop_nhds_zero_nat (𝕜 := ℝ)).mul_const (r x); rw [zero_mul] at this
  --> this : Tendsto (fun x_1 => 1 / (↑x_1 + 1) * r x) atTop (𝓝 0)
  filter_upwards [this.eventually β.eventuallyEq_one, this.eventually β.eventuallyEq_one.deriv] with n p q
  --> n : ℕ;  p : ↑β (1 / (↑n + 1) * r x) = 1 (1 / (↑n + 1) * r x)
  --> q : deriv (↑β) (1 / (↑n + 1) * r x) = deriv 1 (1 / (↑n + 1) * r x)
  --> ⊢ 0 = 1 / 2 * gd (fun x => u n x - a.f x) (fun x => u n x - a.f x) x + (u n x - a.f x) * (u n x - a.f x)
  simp only [r] at p q
  --> p : ↑β (1 / (↑n + 1) * (‖x - cA‖ + (‖x - cA‖⁻¹ + ‖x - cB‖⁻¹))) = 1 (1 / (↑n + 1) * r x)
  --> q : deriv (↑β) (1 / (↑n + 1) * (‖x - cA‖ + (‖x - cA‖⁻¹ + ‖x - cB‖⁻¹))) = deriv 1 (1 / (↑n + 1) * (‖x - cA‖ + (‖x - cA‖⁻¹ + ‖x - cB‖⁻¹)))
  simp only [gd, d n _ x h, (e n x h).self_of_nhds, r, p, q]; simp

end Sol
end
end Dens


/-! ## Hy -/
section Hy
open MeasureTheory Filter Finset Topology
noncomputable section
namespace Sol

lemma ibp1 {f g : Space → ℝ} (i : Fin 3) (h : ∀ᶠ x in cofinite, PD i f (g x) x) (hg : Integrable g)
    (hf : Integrable f) : ∫ x, g x = 0 := …  -- left out, as it's much like another proof

def Rg (z : P2) : Prop := Reg z.1 ∧ z.1 ≠ z.2
lemma rg_ae : ∀ᵐ z : P2, Rg z := (ae_fst reg_cof).and (rr_pos.mono fun z h => by simpa [rr, sub_eq_zero] using h)
def D2 (i : Fin 3) (F G : P2 → ℝ) : Prop := ∀ z, Rg z → PD i (fun x => F (x, z.2)) (G z) z.1
variable {F G : P2 → ℝ} {i : Fin 3}
lemma ibp2 {F G : Fin 3 → P2 → ℝ} {u v : P2 → ℝ} (h : ∀ i, D2 i (F i) (G i)) (hg : ∀ i, Integrable (G i)) (hf : ∀ i, Integrable (F i))
    (hv : Integrable v) (e : ∀ z, Rg z → u z = v z + ∑ i, G i z) : ∫ z, u z = ∫ z, v z := by
  rw [integral_congr_ae (rg_ae.mono e), integral_add hv (integrable_finsetSum _ fun i _ => hg i),
    integral_finsetSum _ fun i _ => hg i, add_eq_left]
  --> ⊢ ∑ i, ∫ (a : P2), G i a ∂volume = 0
  refine sum_eq_zero fun i _ => (integral_prod_symm _ (hg i)).trans (integral_eq_zero_of_ae ?_)
  --> i : Fin 3;  x✝ : i ∈ univ  ⊢ (fun y => ∫ (x : Space), G i (x, y)) =ᵐ[volume] 0
  filter_upwards [(hg i).prod_left_ae, (hf i).prod_left_ae] with y a b
  --> y : Space;  a : Integrable (fun x => G i (x, y)) volume;  b : Integrable (fun x => F i (x, y)) volume
  --> ⊢ ∫ (x : Space), G i (x, y) = 0 y
  exact ibp1 i ((reg_cof.and (eventually_cofinite_ne y)).mono fun x hx => h i (x, y) hx) a b

def H1 (F : P2 → ℝ) : Prop := PB 2 0 0 F ∧ ∀ i, ∃ G, PB 2 0 0 G ∧ D2 i F G
def d1 (i : Fin 3) (F : P2 → ℝ) (z : P2) : ℝ := pd i (fun x => F (x, z.2)) z.1
lemma PB.ae {k i j} (a : PB k i j F) (h : F =ᵐ[volume] G) : PB k i j G := ⟨a.1.congr h, a.2.congr' h .rfl⟩
lemma D2.eq (a : D2 i F G) {z} (h : Rg z) : d1 i F z = G z := (a z h).pd
lemma H1.d (a : H1 F) : D2 i F (d1 i F) := fun z h => by obtain ⟨G, -, d⟩ := a.2 i; rw [d.eq h]; /-> G : P2 → ℝ;  d : D2 i F G  ⊢ PD i (fun x => F (x, z.2)) (G z) z.1 -/ exact d z h
lemma H1.b (a : H1 F) (i) : PB 2 0 0 (d1 i F) := by
  obtain ⟨G, b, d⟩ := a.2 i; /-> G : P2 → ℝ;  b : PB 2 0 0 G;  d : D2 i F G -/ exact b.ae (rg_ae.mono fun z h => (d.eq h).symm)
lemma D2.ev {X} (d : FS X) {F G : X → P2 → ℝ} (h : ∀ x, D2 i (F x) (G x)) :
    D2 i (fun z => ev d (F · z)) fun z => ev d (G · z) := fun z hz => by
  --> ⊢ PD i (fun x => (fun z => Sol.ev d fun x => F x z) (x, z.2)) ((fun z => Sol.ev d fun x => G x z) z) z.1
  induction d with
  --> ⊢ PD i (fun x => (fun z => Sol.ev [] fun x => F x z) (x, z.2)) ((fun z => Sol.ev [] fun x => G x z) z) z.1
  | nil => exact .const 0
  --> p : ℝ × X;  d : List (ℝ × X)
  --> ih : PD i (fun x => (fun z => Sol.ev d fun x => F x z) (x, z.2)) ((fun z => Sol.ev d fun x => G x z) z) z.1
  --> ⊢ PD i (fun x => (fun z => Sol.ev (p :: d) fun x => F x z) (x, z.2)) ((fun z => Sol.ev (p :: d) fun x => G x z) z) z.1
  | cons p d ih => simpa using ((h _ z hz).cmul _).add ih
lemma H1.ev {X} (d : FS X) {F : X → P2 → ℝ} (h : ∀ x, H1 (F x)) : H1 fun z => ev d (F · z) :=
  ⟨.ev d fun x => (h x).1, fun i => ⟨_, .ev d fun x => (h x).b i, .ev d fun x => (h x).d⟩⟩
/-- Pair functions of finite energy. -/
@[ext] structure HF where
  f : P2 → ℝ
  l : H1 f
  r : H1 fun z => f z.swap
def HF.sw (x : HF) : HF := ⟨fun z => x.f z.swap, x.r, x.l⟩
def HF.tot (d : FS HF) : HF := ⟨fun z => ev d (·.f z), .ev d (·.l), .ev d (·.r)⟩
def kS (x y : HF) : ℝ := ∫ z, x.f z * y.f z
def kV (c : Space → Space) (x y : HF) : ℝ := ∫ z, x.f z * y.f z * ‖z.1 - c z.2‖⁻¹
def k1 (x y : HF) : ℝ := ∫ z, 1 / 2 * ∑ i, d1 i x.f z * d1 i y.f z
def kT (x y : HF) : ℝ := k1 x y + k1 x.sw y.sw
def Cen (c : Space → Space) : Prop := c = id ∨ ∃ y, (y = cA ∨ y = cB) ∧ c = fun _ => y
variable {c : Space → Space}
lemma pb_l {f} (a : B1 0 f) : PB 0 1 0 fun z => f z.1 := (PB.tp a.o (b0_const 1).z).cg
lemma Cen.int (h : Cen c) (a : PB 4 0 0 F) : Integrable fun z => F z * ‖z.1 - c z.2‖⁻¹ := by
  rcases h with rfl | ⟨y, h, rfl⟩; /-> ⊢ Integrable (fun z => F z * ‖z.1 - id z.2‖⁻¹) volume -/ exacts [a.int.2, (a.mul (pb_l (b1_inv h))).int.1]
lemma Cen.un (h : Cen c) (i) : PB 0 0 0 fun z => un (c z.2) i z.1 :=
  ⟨Measurable.aestronglyMeasurable (by unfold Sol.un; /-> ⊢ Measurable fun z => (z.1.ofLp i - (c z.2).ofLp i) * ‖z.1 - c z.2‖⁻¹ -/ rcases h with rfl | ⟨y, h, rfl⟩ <;> fun_prop),
    .of_bound 1 (.of_forall fun z => by simpa using un_le ..)⟩
lemma k1_int (x y : HF) : Integrable fun z => 1 / 2 * ∑ i, d1 i x.f z * d1 i y.f z :=
  ((PB.sum _ fun i _ => (x.l.b i).mul (y.l.b i)).cmul _).int.1
lemma pkS : PSD kS := .int (fun x y => (x.l.1.mul y.l.1).int.1) fun z => .rank fun x : HF => x.f z
lemma pkV (h : Cen c) : PSD (kV c) := .int (fun x y => h.int (x.l.1.mul y.l.1)) fun z =>
  ((PSD.rank fun x : HF => x.f z).cmul (c := ‖z.1 - c z.2‖⁻¹) (by positivity)).cg fun _ _ => mul_comm _ _
lemma PSD.sq3 {X} (F : Fin 3 → X → ℝ) : PSD fun x y => 1 / 2 * ∑ i, F i x * F i y := by
  simp only [Fin.sum_univ_three]; /-> ⊢ PSD fun x y => 1 / 2 * (F 0 x * F 0 y + F 1 x * F 1 y + F 2 x * F 2 y) -/ exact (((PSD.rank _).add (.rank _)).add (.rank _)).cmul (by norm_num)
lemma pk1 : PSD k1 := .int k1_int fun z => .sq3 fun i (x : HF) => d1 i x.f z
lemma pkT : PSD kT := pk1.add (pk1.comp _)
@[simp] lemma kS_sw (x y : HF) : kS x.sw y.sw = kS x y := int_swap fun z => x.f z * y.f z
@[simp] lemma kW_sw (x y : HF) : kV id x.sw y.sw = kV id x y := by
  unfold kV; rw [← int_swap]; /-> ⊢ ∫ (z : P2), x.sw.f (Prod.swap z) * y.sw.f (Prod.swap z) * ‖(Prod.swap z).1 - id (Prod.swap z).2‖⁻¹ = ∫ (z : P2), x.f z * y.f z * ‖z.1 - id z.2‖⁻¹ -/ simp [HF.sw, norm_sub_rev]
lemma pkK (h : Cen c) (t : ℝ) : PSD fun x y => k1 x y + t ^ 2 / 2 * kS x y - t * kV c x y := by
  have b := fun (x : HF) i => (x.l.b i).add ((x.l.1.mul (h.un i)).cmul t)
  --> b : ∀ (x : HF) (i : Fin 3), PB 2 0 0 fun z => d1 i x.f z + t * (x.f z * un (c z.2) i z.1)
  refine (PSD.int (fun x y => ((PB.sum univ fun i _ => (b x i).mul (b y i)).cmul (1 / 2)).int.1) fun z =>
    .sq3 fun i (x : HF) => d1 i x.f z + t * (x.f z * un (c z.2) i z.1)).cg fun x y => ?_
  --> x y : HF
  --> ⊢ … = ∫ (a : P2), 1 / 2 * ∑ x_1, (d1 x_1 x.f a + t * (x.f a * un (c a.2) x_1 a.1)) * (d1 x_1 y.f a + t * (y.f a * un (c a.2) x_1 a.1))
  have p := x.l.1.mul y.l.1
  --> p : PB (2 + 2) (0 + 0) (0 + 0) fun z => x.f z * y.f z
  have i1 := (k1_int x y).add (p.int.1.const_mul (t ^ 2 / 2))
  --> i1 : Integrable ((fun z => 1 / 2 * ∑ i, d1 i x.f z * d1 i y.f z) + fun x_1 => t ^ 2 / 2 * (x.f x_1 * y.f x_1)) volume
  rw [k1, kS, kV, ← integral_const_mul, ← integral_const_mul, ← integral_add' (k1_int x y) (p.int.1.const_mul _),
    ← integral_sub i1 ((h.int p).const_mul _)]
  --> ⊢ ∫ (a : P2), ((fun z => 1 / 2 * ∑ i, d1 i x.f z * d1 i y.f z) + fun x_1 => t ^ 2 / 2 * (x.f x_1 * y.f x_1)) a - t * (x.f a * y.f a * ‖a.1 - c a.2‖⁻¹) = …
  refine (ibp2 (F := fun i z => t / 2 * (x.f z * y.f z * un (c z.2) i z.1))
    (G := fun i z => t / 2 * ((d1 i x.f z * y.f z + x.f z * d1 i y.f z) * un (c z.2) i z.1 +
      (x.f z * y.f z - x.f z * y.f z * un (c z.2) i z.1 * un (c z.2) i z.1) * ‖z.1 - c z.2‖⁻¹)) (fun i z r => ?_)
    (fun i => (((((x.l.b i).mul y.l.1).add (x.l.1.mul (y.l.b i))).mul (h.un i)).int.1.add
      (h.int (p.sub ((p.mul (h.un i)).mul (h.un i))))).const_mul _)
    (fun i => ((p.mul (h.un i)).cmul _).int.1) (i1.sub ((h.int p).const_mul t)) fun z r => ?_).symm
  --> i : Fin 3;  z : P2;  r : Rg z
  --> ⊢ PD i (fun x_1 => (fun z => t / 2 * (x.f z * y.f z * un (c z.2) i z.1)) (x_1, z.2)) ((fun z => t / 2 * ((d1 i x.f z * y.f z + x.f z * d1 i y.f z) * un (c z.2) i z.1 + (x.f z * y.f z - x.f z * y.f z * un (c z.2) i z.1 * un (c z.2) i z.1) * ‖z.1 - c z.2‖⁻¹)) z) z.1
  all_goals have n : z.1 ≠ c z.2 := by rcases h with rfl | ⟨y, h, rfl⟩; exacts [r.2, r.1.ne h]
  --> n : z.1 ≠ c z.2
  · exact ((((x.l.d z r).mul (y.l.d z r)).mul (.unit n)).cmul _).cg
  --> n : z.1 ≠ c z.2
  --> ⊢ 1 / 2 * ∑ x_1, (d1 x_1 x.f z + t * (x.f z * un (c z.2) x_1 z.1)) * (d1 x_1 y.f z + t * (y.f z * un (c z.2) x_1 z.1)) = (((fun z => 1 / 2 * ∑ i, d1 i x.f z * d1 i y.f z) + fun x_1 => t ^ 2 / 2 * (x.f x_1 * y.f x_1)) - fun x_1 => t * (x.f x_1 * y.f x_1 * ‖x_1.1 - c x_1.2‖⁻¹)) z + ∑ i, …
  · simp only [Fin.sum_univ_three, Pi.add_apply, Pi.sub_apply]
    linear_combination x.f z * y.f z * (t ^ 2 + t * ‖z.1 - c z.2‖⁻¹) / 2 * un_sq n
lemma kS_tot (d e) : bil kS d e = kS (.tot d) (.tot e) := by
  refine (bil_int d e fun x y : HF => (x.l.1.mul y.l.1).int.1).trans ?_
  --> ⊢ ∫ (a : P2), bil (fun x y => x.f a * y.f a) d e = kS (HF.tot d) (HF.tot e)
  simp only [bil_rank]; /-> ⊢ (∫ (a : P2), (ev d fun x => x.f a) * ev e fun x => x.f a) = kS (HF.tot d) (HF.tot e) -/ rfl
lemma kV_tot (h : Cen c) (d e) : bil (kV c) d e = kV c (.tot d) (.tot e) := by
  refine (bil_int d e fun x y : HF => h.int (x.l.1.mul y.l.1)).trans ?_
  --> ⊢ ∫ (a : P2), bil (fun x y => x.f a * y.f a * ‖a.1 - c a.2‖⁻¹) d e = kV c (HF.tot d) (HF.tot e)
  simp only [bil, ev_mul, ev_mul']; /-> ⊢ ∫ (a : P2), ((ev d fun x => x.f a) * ev e fun x => x.f a) * ‖a.1 - c a.2‖⁻¹ = kV c (HF.tot d) (HF.tot e) -/ rfl
lemma k1_tot (d e) : bil k1 d e = k1 (.tot d) (.tot e) := by
  refine (bil_int d e k1_int).trans (integral_congr_ae (rg_ae.mono fun z h => ?_))
  --> z : P2;  h : Rg z
  --> ⊢ (fun a => bil (fun x y => 1 / 2 * ∑ i, d1 i x.f a * d1 i y.f a) d e) z = (fun z => 1 / 2 * ∑ i, d1 i (HF.tot d).f z * d1 i (HF.tot e).f z) z
  simp only [Fin.sum_univ_three, bil_mul, bil_add, bil_rank, HF.tot, fun i d => (D2.ev (i := i) d fun x : HF => x.l.d).eq h]
lemma kT_tot (d e) : bil kT d e = kT (.tot d) (.tot e) := by
  have : ∀ d, (HF.tot d).sw = .tot (push d (fun _ => 1) HF.sw) := fun d => by ext z; /-> z : P2  ⊢ (HF.tot d).sw.f z = (HF.tot (push d (fun x => 1) HF.sw)).f z -/ simp [HF.tot, HF.sw]
  --> this : ∀ (d : FS HF), (HF.tot d).sw = HF.tot (push d (fun x => 1) HF.sw)
  rw [kT, this, this, ← k1_tot, ← k1_tot, bil_push, ← bil_add]; simp only [one_mul]; /-> ⊢ bil kT d e = bil (fun x y => k1 x y + k1 x.sw y.sw) d e -/ rfl

section
variable {a b : Space → ℝ} {n : ℤ}
lemma pb_pow (k : ℕ) : PB (-k) 0 0 fun z => rr z ^ k := by
  induction k with
  --> ⊢ PB (-↑0) 0 0 fun z => rr z ^ 0
  | zero => exact (PB.tp (b0_const 1).z (b0_const 1).z).cg
  --> ih : PB (-↑k) 0 0 fun z => rr z ^ k  ⊢ PB (-↑(k + 1)) 0 0 fun z => rr z ^ (k + 1)
  | succ k ih => exact ((ih.mul pb_rr).le _ 0 0).cg
def at3 (k : ℕ) (a b : Space → ℝ) (z : P2) : ℝ := rr z ^ k * (a z.1 * b z.2)
lemma pb_at (k : ℕ) (p : B0 n a) (q : B0 n b) (h : k + 2 ≤ n := by omega) : PB 2 0 0 (at3 k a b) :=
  ((pb_pow k).mul (.tp p.z q.z)).le 2 0 0
lemma d_at (k : ℕ) {a' : Space → ℝ} (p : ∀ x, Reg x → PD i a (a' x) x) (b) :
    D2 i (at3 k a b) fun z => k * (at3 (k - 1) a b z * un z.2 i z.1) + at3 k a' b z := fun z h =>
  (((PD.dist h.2).comp (hasDerivAt_pow k _)).mul ((p _ h.1).mul (.const (b z.2)))).cg (by simp only [at3, rr]; /-> ⊢ ↑k * (‖z.1 - z.2‖ ^ (k - 1) * (a z.1 * b z.2) * un z.2 i z.1) + ‖z.1 - z.2‖ ^ k * (a' z.1 * b z.2) = ↑k * ‖z.1 - z.2‖ ^ (k - 1) * un z.2 i z.1 * (a z.1 * b z.2) + ‖z.1 - z.2‖ ^ k * (a' z.1 * b z.2 + a z.1 * 0) -/ ring)
lemma h1_at (k : ℕ) (p : Gr n a) (q : Gr n b) (h : k + 2 ≤ n) : H1 (at3 k a b) :=
  ⟨pb_at k p.b0 q.b0, fun i => ⟨_, (((pb_at (k - 1) p.b0 q.b0).mul (Cen.un (.inl rfl) i)).cmul k).add
    (pb_at k ((p.b1 i).le0 n) q.b0), d_at k (fun _ => p.d1) b⟩⟩
def atom (k : ℕ) (p : Gr n a) (q : Gr n b) (h : k + 2 ≤ n := by omega) : HF :=
  ⟨at3 k a b, h1_at k p q h, by convert! h1_at k q p h using 2; /-> x✝ : P2  ⊢ at3 k a b (Prod.swap x✝) = at3 k b a x✝ -/ simp [at3, mul_comm]⟩
lemma atom_sw (k : ℕ) (p : Gr n a) (q : Gr n b) (h) : (atom k p q h).sw = atom k q p h := by
  ext z; /-> z : P2  ⊢ (atom k p q h).sw.f z = (atom k q p h).f z -/ simp [HF.sw, atom, at3, mul_comm]
def tat (k : ℕ) (a b : Space → ℝ) (z : P2) : ℝ := -(1 / 2) * (at3 k (lap a) b z +
  k * (k + 1) * at3 (k - 1) a b z * (rr z)⁻¹ + 2 * k * ∑ i, at3 (k - 1) (pd i a) b z * un z.2 i z.1)
lemma k1_atom (x : HF) (k : ℕ) (p : Gr n a) (q : Gr n b) (h) : k1 x (atom k p q h) = ∫ z, x.f z * tat k a b z := by
  have u := Cen.un (.inl rfl)
  --> u : ∀ (i : Fin 3), PB 0 0 0 fun z => un (id z.2) i z.1
  have p1 := fun i => (p.b1 i).le0 n
  --> p1 : ∀ (i : Fin 3), B0 n (pd i a)
  have g := fun i => (((pb_at (k - 1) p.b0 q.b0).mul (u i)).cmul k).add (pb_at k (p1 i) q.b0)
  --> g : ∀ (i : Fin 3), PB (2 + 0) (0 + 0) (0 + 0) fun z => ↑k * (at3 (k - 1) a b z * un (id z.2) i z.1) + at3 k (pd i a) b z
  refine (ibp2 (F := fun i z => -(1 / 2) * (x.f z * (k * (at3 (k - 1) a b z * un z.2 i z.1) + at3 k (pd i a) b z)))
    (fun i z r => ((x.l.d z r).mul ((((d_at (k - 1) (fun _ => p.d1) b z r).mul (.unit r.2)).cmul k).add
      (d_at k (fun _ => p.d2) b z r))).cmul _) (fun i => ?_) (fun i => ((x.l.1.mul (g i)).cmul _).int.1) (k1_int _ _) fun z r => ?_).symm
  --> i : Fin 3  ⊢ (long)
  · have i1 := (((x.l.b i).mul (g i)).add (x.l.1.mul ((((((pb_at (k - 1 - 1) p.b0 q.b0).mul (u i)).cmul (k - 1 : ℕ)).add
      ((pb_at (k - 1) (p1 i) q.b0).cmul 2)).mul (u i)).cmul k))).int.1
    --> i1 : Integrable (fun z => d1 i x.f z * (↑k * (at3 (k - 1) a b z * un (id z.2) i z.1) + at3 k (pd i a) b z) + x.f z * (↑k * ((↑(k - 1) * (at3 (k - 1 - 1) a b z * un (id z.2) i z.1) + 2 * at3 (k - 1) (pd i a) b z) * un (id z.2) i z.1))) volume
    --> ⊢ (long)
    have i2 := (x.l.1.mul ((pb_pow k).mul (.tp ((p.b2 i).le1 n).o q.b0.z))).int.1
    --> i2 : Integrable (fun z => x.f z * (rr z ^ k * (pd i (pd i a) z.1 * b z.2))) volume  ⊢ (long)
    have w := (x.l.1.mul (pb_at (k - 1) p.b0 q.b0)).cmul k
    --> w : PB (2 + 2) (0 + 0) (0 + 0) fun z => ↑k * (x.f z * at3 (k - 1) a b z)  ⊢ (long)
    exact (((i1.add i2).add (w.sub ((w.mul (u i)).mul (u i))).int.2).const_mul (-(1 / 2))).congr
      (.of_forall fun z => by simp only [Pi.add_apply, at3, id, rr]; /-> z : P2  ⊢ (long) -/ ring)
  --> z : P2;  r : Rg z  ⊢ (long)
  · have : (k : ℝ) * ((k - 1 : ℕ) * at3 (k - 1 - 1) a b z) = k * (k - 1) * at3 (k - 1) a b z * (rr z)⁻¹ := by
      have : rr z ≠ 0 := nne r.2
      rcases k with _ | _ | k <;> simp only [at3] <;> push_cast <;> field_simp <;> ring
    simp only [Fin.sum_univ_three, tat, atom, fun i => (d_at (i := i) k (fun _ => p.d1) b).eq r, rr] at this ⊢
    --> this : ↑k * (↑(k - 1) * at3 (k - 1 - 1) a b z) = ↑k * (↑k - 1) * at3 (k - 1) a b z * ‖z.1 - z.2‖⁻¹
    --> ⊢ (long)
    simp only [at3, lap] at this ⊢
    --> this : ↑k * (↑(k - 1) * (rr z ^ (k - 1 - 1) * (a z.1 * b z.2))) = ↑k * (↑k - 1) * (rr z ^ (k - 1) * (a z.1 * b z.2)) * ‖z.1 - z.2‖⁻¹
    --> ⊢ (long)
    linear_combination x.f z / 2 * (un z.2 0 z.1 ^ 2 + un z.2 1 z.1 ^ 2 + un z.2 2 z.1 ^ 2) * this +
      x.f z / 2 * k * (k - 2) * (rr z ^ (k - 1) * (a z.1 * b z.2)) * ‖z.1 - z.2‖⁻¹ * un_sq r.2
lemma k1_rr {a' b'} (p : Gr 6 a) (q : Gr 6 b) (p' : Gr 6 a') (q' : Gr 6 b') :
    k1 (atom 1 p q) (atom 1 p' q') = ∫ z, 1 / 2 * ((a z.1 * a' z.1 +
      rr z ^ 2 * (a z.1 * (-(1 / 2) * lap a' z.1) + a' z.1 * (-(1 / 2) * lap a z.1))) * (b z.2 * b' z.2)) := by
  have g := p.mul p' 12; have g' := q.b0.m00 q'.b0 12
  --> g : Gr 12 fun x => a x * a' x;  g' : B0 12 fun x => b x * b' x
  refine (ibp2 (F := fun i z => -(1 / 4) * at3 2 (pd i fun x => a x * a' x) (fun x => b x * b' x) z)
    (fun i z r => (d_at 2 (fun _ => g.d2) _ z r).cmul _) (fun i => by exact Integrable.const_mul (.add (((((pb_pow 1).mul (.tp ((g.b1 i).le0 12).z g'.z)).mul (Cen.un (.inl rfl) i)).cmul _).int.1) ((pb_pow 2).mul (.tp ((g.b2 i).le1 12).o g'.z)).int.1) _)
    (fun i => (((pb_pow 2).mul (.tp ((g.b1 i).le0 12).z g'.z)).cmul _).int.1) (k1_int _ _) fun z r => ?_).symm
  --> z : P2;  r : Rg z
  --> ⊢ … = 1 / 2 * ∑ i, d1 i (atom 1 p q ⋯).f z * d1 i (atom 1 p' q' ⋯).f z + ∑ i, -(1 / 4) * (fun z => ↑2 * (at3 (2 - 1) (pd i fun x => a x * a' x) (fun x => b x * b' x) z * un z.2 i z.1) + at3 2 (pd i (pd i fun x => a x * a' x)) (fun x => b x * b' x) z) z
  have := lap_mul p p' r.1
  --> this : lap (fun x => a x * a' x) z.1 = lap a z.1 * a' z.1 + 2 * gd a a' z.1 + a z.1 * lap a' z.1
  rw [lap, gd] at this
  --> this : pd 0 (pd 0 fun x => a x * a' x) z.1 + pd 1 (pd 1 fun x => a x * a' x) z.1 + pd 2 (pd 2 fun x => a x * a' x) z.1 = lap a z.1 * a' z.1 + 2 * (pd 0 a z.1 * pd 0 a' z.1 + pd 1 a z.1 * pd 1 a' z.1 + pd 2 a z.1 * pd 2 a' z.1) + a z.1 * lap a' z.1
  simp only [Fin.sum_univ_three, atom, fun i => (d_at (i := i) 1 (fun _ => p.d1) b).eq r,
    fun i => (d_at (i := i) 1 (fun _ => p'.d1) b').eq r]
  simp only [at3, fun i => ((p.d1 (i := i) r.1).mul (p'.d1 r.1)).pd]
  push_cast
  linear_combination rr z ^ 2 * b z.2 * b' z.2 / 4 * this - a z.1 * a' z.1 * b z.2 * b' z.2 / 2 * un_sq r.2
end

def ofV (p : V2) : HF := atom 0 p.1.gr p.2.gr
@[simp] lemma ofV_f (p z) : (ofV p).f z = p.1 z.1 * p.2 z.2 := by simp [ofV, atom, at3]
lemma ofV_sw (p) : (ofV p).sw = ofV p.swap := atom_sw ..
def lift (d : FS V2) : FS HF := push d (fun _ => 1) ofV
@[simp] lemma ev_lift (d F) : ev (lift d) F = ev d fun p => F (ofV p) := by simp [lift]
lemma bil_lift (K d e) : bil K (lift d) (lift e) = bil (fun p q => K (ofV p) (ofV q)) d e := by simp [bil]
lemma kS_ofV (p q) : kS (ofV p) (ofV q) = SS p q := by
  rw [SS, S_eq, S_eq, ← int_tp]; simp only [kS, ofV_f]; congr 1; ext z; /-> z : P2  ⊢ p.1.f z.1 * p.2.f z.2 * (q.1.f z.1 * q.2.f z.2) = p.1.f z.1 * q.1.f z.1 * (p.2.f z.2 * q.2.f z.2) -/ ring
lemma kW_ofV (p q) : kV id (ofV p) (ofV q) = WW p q := by
  rw [WW, W_eq]; simp only [kV, ofV_f, rr, id]; congr 1; ext z; /-> z : P2  ⊢ p.1.f z.1 * p.2.f z.2 * (q.1.f z.1 * q.2.f z.2) * ‖z.1 - z.2‖⁻¹ = p.1.f z.1 * q.1.f z.1 * (p.2.f z.2 * q.2.f z.2) * ‖z.1 - z.2‖⁻¹ -/ ring
lemma kV_ofV (y p q) : kV (fun _ => y) (ofV p) (ofV q) = Vn y p.1 q.1 * S p.2 q.2 := by
  rw [Vn_eq, S_eq, ← int_tp]; simp only [kV, ofV_f]; congr 1; ext z; /-> z : P2  ⊢ p.1.f z.1 * p.2.f z.2 * (q.1.f z.1 * q.2.f z.2) * ‖z.1 - y‖⁻¹ = p.1.f z.1 * q.1.f z.1 * ‖z.1 - y‖⁻¹ * (p.2.f z.2 * q.2.f z.2) -/ ring
lemma k1_V (x q) : k1 x (ofV q) = ∫ z, x.f z * (-(1 / 2) * lap q.1 z.1 * q.2 z.2) := by
  rw [ofV, k1_atom]; /-> ⊢ ∫ (z : P2), x.f z * tat 0 q.1.f q.2.f z = ∫ (z : P2), x.f z * (-(1 / 2) * lap q.1.f z.1 * q.2.f z.2) -/ simp [tat, at3, mul_assoc]
lemma k1_ofV (p q) : k1 (ofV p) (ofV q) = TS p q := by
  rw [TS, T_lap, S_eq, ← int_tp, k1_V]; simp only [ofV_f]; congr 1; ext z; /-> z : P2  ⊢ p.1.f z.1 * p.2.f z.2 * (-(1 / 2) * lap q.1.f z.1 * q.2.f z.2) = p.1.f z.1 * (-(1 / 2) * lap q.1.f z.1) * (p.2.f z.2 * q.2.f z.2) -/ ring

lemma sqrt_ap {ε : ℝ} (h : 0 < ε) : ∃ (p : Polynomial ℝ) (g : ℝ → ℝ), ∀ v, HasDerivAt (fun v => p.eval (v ^ 2) - v) (g v) v ∧
    (0 ≤ v → v ≤ 6 → g v ^ 2 * v ≤ ε ∧ (p.eval (v ^ 2) - v) ^ 2 ≤ 24 * ε) := by
  obtain ⟨e, e0, e1, e2⟩ : ∃ e, 0 < e ∧ e ≤ 1 ∧ e ≤ ε / 2000 := ⟨min 1 (ε / 2000), by positivity, by simp, by simp⟩
  obtain ⟨q, hq⟩ := exists_polynomial_near_of_continuousOn 0 36 (fun t => (2 * (√t + e))⁻¹)
    (Continuous.inv₀ (by fun_prop) fun t => by positivity).continuousOn e e0
  --> q : Polynomial ℝ;  hq : ∀ x ∈ Set.Icc 0 36, |Polynomial.eval x q - (2 * (√x + e))⁻¹| < e
  obtain ⟨p, p0, rfl⟩ : ∃ p : Polynomial ℝ, p.eval 0 = 0 ∧ p.derivative = q := by
    clear hq
    induction q using Polynomial.induction_on' with
    --> a b : Polynomial ℝ;  x : ∃ p, Polynomial.eval 0 p = 0 ∧ Polynomial.derivative p = a
    --> y : ∃ p, Polynomial.eval 0 p = 0 ∧ Polynomial.derivative p = b
    --> ⊢ ∃ p, Polynomial.eval 0 p = 0 ∧ Polynomial.derivative p = a + b
    | add a b x y => obtain ⟨p, a, b⟩ := x; obtain ⟨q, c, d⟩ := y; /-> p : Polynomial ℝ;  a : Polynomial.eval 0 p = 0;  b : Polynomial.derivative p = a✝;  c : Polynomial.eval 0 q = 0;  d : Polynomial.derivative q = b✝  ⊢ ∃ p, Polynomial.eval 0 p = 0 ∧ Polynomial.derivative p = a✝ + b✝ -/ exact ⟨p + q, by simp [*]⟩
    --> n : ℕ;  a : ℝ  ⊢ ∃ p, Polynomial.eval 0 p = 0 ∧ Polynomial.derivative p = (Polynomial.monomial n) a
    | monomial n a => exact ⟨.monomial (n + 1) (a / (n + 1)), by simp, by simp [Polynomial.derivative_monomial]; /-> ⊢ (Polynomial.monomial n) (a / (↑n + 1) * (↑n + 1)) = (Polynomial.monomial n) a -/ field_simp⟩
  have d : ∀ v, HasDerivAt (fun v => p.eval (v ^ 2) - v) (2 * v * p.derivative.eval (v ^ 2) - 1) v := fun v =>
    (((p.hasDerivAt _).comp v (hasDerivAt_pow 2 v)).sub (hasDerivAt_id' v)).congr_deriv (by simp; /-> v : ℝ  ⊢ Polynomial.eval (v ^ 2) (Polynomial.derivative p) * (2 * v) = 2 * v * Polynomial.eval (v ^ 2) (Polynomial.derivative p) -/ ring)
  have b : ∀ v, 0 ≤ v → v ≤ 6 → (2 * v * p.derivative.eval (v ^ 2) - 1) ^ 2 * v ≤ ε := fun v a b => by
    --> v : ℝ;  a : 0 ≤ v;  b : v ≤ 6
    --> ⊢ (2 * v * Polynomial.eval (v ^ 2) (Polynomial.derivative p) - 1) ^ 2 * v ≤ ε
    have := (hq (v ^ 2) ⟨sq_nonneg v, by nlinarith⟩).le
    --> this : |Polynomial.eval (v ^ 2) (Polynomial.derivative p) - (2 * (√(v ^ 2) + e))⁻¹| ≤ e
    rw [Real.sqrt_sq a] at this
    --> this : |Polynomial.eval (v ^ 2) (Polynomial.derivative p) - (2 * (v + e))⁻¹| ≤ e
    have h1 : (2 * v * |p.derivative.eval (v ^ 2) - (2 * (v + e))⁻¹|) ^ 2 * v ≤ (2 * 6 * e) ^ 2 * 6 := by gcongr
    have h2 : (2 * v * (2 * (v + e))⁻¹ - 1) ^ 2 * v ≤ e := by
      field_simp; /-> ⊢ v * (v - (v + e)) ^ 2 ≤ e * (v + e) ^ 2 -/ nlinarith [mul_nonneg e0.le (sq_nonneg v), pow_pos e0 3, mul_nonneg a (sq_nonneg e)]
    rw [mul_pow, sq_abs] at h1
    --> h1 : (2 * v) ^ 2 * (… - (2 * (v + e))⁻¹) ^ 2 * v ≤ (2 * 6 * e) ^ 2 * 6
    generalize (2 * (v + e))⁻¹ = t at h1 h2
    --> t : ℝ
    --> h1 : (2 * v) ^ 2 * (Polynomial.eval (v ^ 2) (Polynomial.derivative p) - t) ^ 2 * v ≤ (2 * 6 * e) ^ 2 * 6
    --> h2 : (2 * v * t - 1) ^ 2 * v ≤ e
    linarith [mul_nonneg a (sq_nonneg (2 * v * (p.derivative.eval (v ^ 2) - t) - (2 * v * t - 1))), mul_le_of_le_one_left e0.le e1]
  refine ⟨p, _, fun v => ⟨d v, fun a c => ⟨b v a c, ?_⟩⟩⟩
  --> v : ℝ;  a : 0 ≤ v;  c : v ≤ 6  ⊢ (Polynomial.eval (v ^ 2) p - v) ^ 2 ≤ 24 * ε
  rcases a.eq_or_lt with rfl | a
  --> a : 0 ≤ 0;  c : 0 ≤ 6  ⊢ (Polynomial.eval (0 ^ 2) p - 0) ^ 2 ≤ 24 * ε
  · simpa [p0] using h.le
  --> a : 0 < v
  obtain ⟨w, ⟨w0, w1⟩, hw⟩ := exists_hasDerivAt_eq_slope _ _ (Real.sqrt_pos.2 a) (Continuous.continuousOn (by fun_prop))
    fun w _ => (d (w ^ 2)).comp w (hasDerivAt_pow 2 w)
  --> w : ℝ
  --> hw : (2 * w ^ 2 * Polynomial.eval ((w ^ 2) ^ 2) (Polynomial.derivative p) - 1) * (↑2 * w ^ (2 - 1)) = (((fun v => Polynomial.eval (v ^ 2) p - v) ∘ fun x => x ^ 2) √v - ((fun v => Polynomial.eval (v ^ 2) p - v) ∘ fun x => x ^ 2) 0) / (√v - 0)
  --> w0 : 0 < w;  w1 : w < √v
  rw [eq_div_iff (by simpa using (Real.sqrt_pos.2 a).ne')] at hw
  --> hw : … * (√v - 0) = … - …
  simp [Real.sq_sqrt a.le, p0] at hw
  --> hw : … * (2 * w) * √v = Polynomial.eval (v ^ 2) p - v
  rw [← hw, mul_pow, Real.sq_sqrt a.le]
  --> ⊢ ((2 * w ^ 2 * Polynomial.eval ((w ^ 2) ^ 2) (Polynomial.derivative p) - 1) * (2 * w)) ^ 2 * v ≤ 24 * ε
  have := b (w ^ 2) (sq_nonneg w) (((Real.lt_sqrt w0.le).1 w1).le.trans c)
  --> this : (2 * w ^ 2 * Polynomial.eval ((w ^ 2) ^ 2) (Polynomial.derivative p) - 1) ^ 2 * w ^ 2 ≤ ε
  linarith [mul_le_mul this c a.le h.le]

def Mult (F : P2 → ℝ) : Prop := ∀ d, ∃ e, ∀ z, fn e z = F z * fn d z
lemma Mult.tp {a b} (p : Gr 0 a) (q : Gr 0 b) : Mult fun z => a z.1 * b z.2 := fun d =>
  ⟨push d (fun _ => 1) fun x => (mkV fun t => a t * x.1 t, mkV fun t => b t * x.2 t), fun z => by
    --> ⊢ fn (push d (fun x => 1) fun x => (mkV fun t => a t * x.1.f t, mkV fun t => b t * x.2.f t)) z = (fun z => a z.1 * b z.2) z * fn d z
    simp only [fn, ev_push, ← ev_mul, (p.mul (V.gr _) 4).mk_f, (q.mul (V.gr _) 4).mk_f]; /-> ⊢ (ev d fun x => 1 * (a z.1 * x.1.f z.1 * (b z.2 * x.2.f z.2))) = ev d fun x => a z.1 * b z.2 * (x.1.f z.1 * x.2.f z.2) -/ exact ev_congr fun x => by ring⟩
lemma Mult.add (a : Mult F) (b : Mult G) : Mult fun z => F z + G z := fun d => by
  --> ⊢ ∃ e, ∀ (z : P2), fn e z = (fun z => F z + G z) z * fn d z
  obtain ⟨e, h⟩ := a d; obtain ⟨e', h'⟩ := b d; /-> e : FS V2;  h : ∀ (z : P2), fn e z = F z * fn d z;  e' : FS V2;  h' : ∀ (z : P2), fn e' z = G z * fn d z -/ exact ⟨e ++ e', by simp [h, h', add_mul]⟩
lemma Mult.mul (a : Mult F) (b : Mult G) : Mult fun z => F z * G z := fun d => by
  --> ⊢ ∃ e, ∀ (z : P2), fn e z = (fun z => F z * G z) z * fn d z
  obtain ⟨e, h⟩ := b d; obtain ⟨e', h'⟩ := a e; /-> e : FS V2;  h : ∀ (z : P2), fn e z = G z * fn d z;  e' : FS V2;  h' : ∀ (z : P2), fn e' z = F z * fn e z -/ exact ⟨e', by simp [h, h', mul_assoc]⟩
lemma Mult.cg (a : Mult F) (h : ∀ z, G z = F z) : Mult G := by rwa [funext h]
lemma mult_poly (p : Polynomial ℝ) : Mult fun z => p.eval ((rr z * (ss z.1 * ss z.2)) ^ 2) := by
  have m := fun i => (Mult.tp (gr_ss.mul (.co i) 0) (gr_ss.le 0)).add (.tp ((gr_ss.le 0).cmul (-1)) (gr_ss.mul (.co i) 0))
  --> m : ∀ (i : Fin 3), Mult fun z => ss z.1 * z.1.ofLp i * ss z.2 + -1 * ss z.1 * (ss z.2 * z.2.ofLp i)
  have t := (((m 0).mul (m 0)).add ((m 1).mul (m 1))).add ((m 2).mul (m 2))
  induction p using Polynomial.induction_on with
  --> a : ℝ  ⊢ Mult fun z => Polynomial.eval ((rr z * (ss z.1 * ss z.2)) ^ 2) (Polynomial.C a)
  | C a => exact (Mult.tp (.const a) (.const 1)).cg (by simp)
  --> q : Polynomial ℝ;  a : Mult fun z => Polynomial.eval ((rr z * (ss z.1 * ss z.2)) ^ 2) p
  --> b : Mult fun z => Polynomial.eval ((rr z * (ss z.1 * ss z.2)) ^ 2) q
  --> ⊢ Mult fun z => Polynomial.eval ((rr z * (ss z.1 * ss z.2)) ^ 2) (p + q)
  | add p q a b => exact (a.add b).cg (by simp)
  | monomial n a h =>
    --> n : ℕ;  a : ℝ
    --> h : Mult fun z => Polynomial.eval ((rr z * (ss z.1 * ss z.2)) ^ 2) (Polynomial.C a * Polynomial.X ^ n)
    --> ⊢ Mult fun z => Polynomial.eval ((rr z * (ss z.1 * ss z.2)) ^ 2) (Polynomial.C a * Polynomial.X ^ (n + 1))
    refine (h.mul t).cg fun z => ?_
    --> z : P2  ⊢ (long)
    simp only [Polynomial.eval_mul, pow_succ _ n, Polynomial.eval_X, mul_assoc]; congr 2
    rw [mul_pow, rr, nsq]; ring
lemma approx (x : HF) (B : FS V2) (hx : ∀ z, x.f z = rr z * (ss z.1 * ss z.2) * fn B z) {ε : ℝ} (hε : 0 < ε) :
    ∃ (d : FS V2) (φ : ℝ → ℝ), (∀ z, fn d z = φ (rr z * (ss z.1 * ss z.2)) * fn B z) ∧
      bil kT ((-1, x) :: lift d) ((-1, x) :: lift d) + bil kS ((-1, x) :: lift d) ((-1, x) :: lift d) ≤ ε := by
  have key : ∀ b : HF, PB 4 0 0 b.f → ∃ C, ∀ (y : HF) (δ g : ℝ → ℝ) ε, (∀ z, y.f z = δ (rr z * (ss z.1 * ss z.2)) * b.f z) →
      (∀ v, HasDerivAt δ (g v) v ∧ (0 ≤ v → v ≤ 6 → g v ^ 2 * v ≤ ε ∧ δ v ^ 2 ≤ 24 * ε)) → k1 y y + kS y y ≤ ε * C := by
    intro b hb
    --> b : HF;  hb : PB 4 0 0 b.f
    have is : B0 (-1) fun x => (ss x)⁻¹ := (b0_pow le_rfl).cg (by simp)
    have v := fun i => ((((Cen.un (.inl rfl) i).mul (.tp b0_ss.z b0_ss.z)).le 0 0 0).add
      (pb_rr.mul (.tp ((gr_ss.b1 i).le0 1).z b0_ss.z))).mul hb
    --> v : ∀ (i : Fin 3), PB (0 + 4) (0 + 0) (0 + 0) fun z => (un (id z.2) i z.1 * (ss z.1 * ss z.2) + rr z * (pd i ss z.1 * ss z.2)) * b.f z
    have I := (integrable_finsetSum univ fun i _ => (((v i).mul (v i)).mul (.tp is.z is.z)).int.2.add
      (((b.l.b i).mul (b.l.b i)).cmul 24).int.1).add ((hb.mul hb).cmul 24).int.1
    --> I : Integrable ((fun a => ∑ i, ((fun z => (un (id z.2) i z.1 * (ss z.1 * ss z.2) + rr z * (pd i ss z.1 * ss z.2)) * b.f z * ((un (id z.2) i z.1 * (ss z.1 * ss z.2) + rr z * (pd i ss z.1 * ss z.2)) * b.f z) * ((ss z.1)⁻¹ * (ss z.2)⁻¹) * (rr z)⁻¹) + fun z => 24 * (d1 i b.f z * d1 i b.f z)) a) + fun z => 24 * (b.f z * b.f z)) volume
    refine ⟨(fun {w : P2 → ℝ} (_ : Integrable w) => ∫ z, w z) I, fun y δ g ε hy h => ?_⟩
    --> hε : 0 < ε✝;  y : HF;  δ g : ℝ → ℝ;  hy : ∀ (z : P2), y.f z = δ (rr z * (ss z.1 * ss z.2)) * b.f z
    --> h : ∀ (v : ℝ), HasDerivAt δ (g v) v ∧ (0 ≤ v → v ≤ 6 → g v ^ 2 * v ≤ ε ∧ δ v ^ 2 ≤ 24 * ε)
    --> ⊢ k1 y y + kS y y ≤ ε * (fun {w} x => ∫ (z : P2), w z) I
    rw [k1, kS, ← integral_add' (k1_int y y) (y.l.1.mul y.l.1).int.1]
    --> ⊢ ∫ (a : P2), ((fun z => 1 / 2 * ∑ i, d1 i y.f z * d1 i y.f z) + fun z => y.f z * y.f z) a ≤ …
    refine (integral_mono_ae ((k1_int y y).add (y.l.1.mul y.l.1).int.1) (I.const_mul ε)
      (rg_ae.mono fun z r => ?_)).trans_eq (integral_const_mul _ _)
    --> z : P2;  r : Rg z
    --> ⊢ … z ≤ (fun x => ε * ((fun a => ∑ i, ((fun z => (un (id z.2) i z.1 * (ss z.1 * ss z.2) + rr z * (pd i ss z.1 * ss z.2)) * b.f z * ((un (id z.2) i z.1 * (ss z.1 * ss z.2) + rr z * (pd i ss z.1 * ss z.2)) * b.f z) * ((ss z.1)⁻¹ * (ss z.2)⁻¹) * (rr z)⁻¹) + fun z => 24 * (d1 i b.f z * d1 i b.f z)) a) + fun z => 24 * (b.f z * b.f z)) x) z
    have := ss_pos z.1; have := ss_pos z.2
    --> this✝ : 0 < ss z.1;  this : 0 < ss z.2
    have r0 : 0 < rr z := (rr_nn z).lt_of_ne' (nne r.2)
    obtain ⟨h1, h2⟩ := (h (rr z * (ss z.1 * ss z.2))).2 (by positivity) (dist_ss _ _)
    --> h1 : g (rr z * (ss z.1 * ss z.2)) ^ 2 * (rr z * (ss z.1 * ss z.2)) ≤ ε
    --> h2 : δ (rr z * (ss z.1 * ss z.2)) ^ 2 ≤ 24 * ε
    rw [← le_div_iff₀ (by positivity), div_eq_mul_inv, mul_inv, mul_inv] at h1
    --> h1 : g (rr z * (ss z.1 * ss z.2)) ^ 2 ≤ ε * ((rr z)⁻¹ * ((ss z.1)⁻¹ * (ss z.2)⁻¹))
    simp only [Pi.add_apply]
    --> ⊢ … + y.f z * y.f z ≤ ε * (∑ x, ((un (id z.2) x z.1 * (ss z.1 * ss z.2) + rr z * (pd x ss z.1 * ss z.2)) * b.f z * ((un (id z.2) x z.1 * (ss z.1 * ss z.2) + rr z * (pd x ss z.1 * ss z.2)) * b.f z) * ((ss z.1)⁻¹ * (ss z.2)⁻¹) * (rr z)⁻¹ + 24 * (d1 x b.f z * d1 x b.f z)) + 24 * (b.f z * b.f z))
    rw [mul_add, mul_sum, mul_sum]
    --> ⊢ ∑ i, 1 / 2 * (d1 i y.f z * d1 i y.f z) + y.f z * y.f z ≤ ∑ i, ε * ((un (id z.2) i z.1 * (ss z.1 * ss z.2) + rr z * (pd i ss z.1 * ss z.2)) * b.f z * ((un (id z.2) i z.1 * (ss z.1 * ss z.2) + rr z * (pd i ss z.1 * ss z.2)) * b.f z) * ((ss z.1)⁻¹ * (ss z.2)⁻¹) * (rr z)⁻¹ + 24 * (d1 i b.f z * d1 i b.f z)) + ε * (24 * (b.f z * b.f z))
    refine add_le_add (sum_le_sum fun i _ => ?_) (by rw [hy]; /-> ⊢ δ (rr z * (ss z.1 * ss z.2)) * b.f z * (δ (rr z * (ss z.1 * ss z.2)) * b.f z) ≤ ε * (24 * (b.f z * b.f z)) -/ nlinarith [mul_le_mul_of_nonneg_right h2 (sq_nonneg (b.f z))])
    --> i : Fin 3;  x✝ : i ∈ univ  ⊢ 1 / 2 * (d1 i y.f z * d1 i y.f z) ≤ …
    have e : d1 i y.f z = g (rr z * (ss z.1 * ss z.2)) * ((un z.2 i z.1 * (ss z.1 * ss z.2) + rr z * (pd i ss z.1 * ss z.2)) * b.f z) +
        δ (rr z * (ss z.1 * ss z.2)) * d1 i b.f z := by
      rw [funext hy]
      --> ⊢ d1 i (fun x => δ (rr x * (ss x.1 * ss x.2)) * b.f x) z = …
      exact (((((PD.dist r.2).mul ((gr_ss.d1 r.1).mul (.const (ss z.2)))).comp (h _).1).mul (b.l.d z r)).cg (by simp only [rr]; ring)).pd
    rw [e, id]
    generalize (un z.2 i z.1 * (ss z.1 * ss z.2) + rr z * (pd i ss z.1 * ss z.2)) * b.f z = w
    --> w : ℝ
    --> ⊢ 1 / 2 * ((g (rr z * (ss z.1 * ss z.2)) * w + δ (rr z * (ss z.1 * ss z.2)) * d1 i b.f z) * (g (rr z * (ss z.1 * ss z.2)) * w + δ (rr z * (ss z.1 * ss z.2)) * d1 i b.f z)) ≤ ε * (w * w * ((ss z.1)⁻¹ * (ss z.2)⁻¹) * (rr z)⁻¹ + 24 * (d1 i b.f z * d1 i b.f z))
    linarith [mul_le_mul_of_nonneg_right h1 (sq_nonneg w), mul_le_mul_of_nonneg_right h2 (sq_nonneg (d1 i b.f z)),
      sq_nonneg (g (rr z * (ss z.1 * ss z.2)) * w - δ (rr z * (ss z.1 * ss z.2)) * d1 i b.f z)]
  have f : ∀ B, (HF.tot (lift B)).f = fn B := fun B => by ext z; /-> hx : ∀ (z : P2), x.f z = rr z * (ss z.1 * ss z.2) * fn B✝ z;  z : P2  ⊢ (HF.tot (lift B)).f z = fn B z -/ simp [HF.tot, fn]
  obtain ⟨C, hC⟩ := key (.tot (lift B)) (f B ▸ pb_fn B)
  --> C : ℝ
  --> hC : ∀ (y : HF) (δ g : ℝ → ℝ) (ε : ℝ), (∀ (z : P2), y.f z = δ (rr z * (ss z.1 * ss z.2)) * (HF.tot (lift B)).f z) → (∀ (v : ℝ), HasDerivAt δ (g v) v ∧ (0 ≤ v → v ≤ 6 → g v ^ 2 * v ≤ ε ∧ δ v ^ 2 ≤ 24 * ε)) → k1 y y + kS y y ≤ ε * C
  obtain ⟨D, hD⟩ := key (.tot (lift (flp B))) (f _ ▸ pb_fn _)
  --> D : ℝ
  --> hD : ∀ (y : HF) (δ g : ℝ → ℝ) (ε : ℝ), (∀ (z : P2), y.f z = δ (rr z * (ss z.1 * ss z.2)) * (HF.tot (lift (flp B))).f z) → (∀ (v : ℝ), HasDerivAt δ (g v) v ∧ (0 ≤ v → v ≤ 6 → g v ^ 2 * v ≤ ε ∧ δ v ^ 2 ≤ 24 * ε)) → k1 y y + kS y y ≤ ε * D
  obtain ⟨e, e0, e1⟩ := exists_pos_mul_lt hε (C + D)
  --> e : ℝ;  e0 : 0 < e;  e1 : (C + D) * e < ε
  obtain ⟨p, g, h⟩ := sqrt_ap e0
  --> p : Polynomial ℝ;  g : ℝ → ℝ
  --> h : ∀ (v : ℝ), HasDerivAt (fun v => Polynomial.eval (v ^ 2) p - v) (g v) v ∧ (0 ≤ v → v ≤ 6 → g v ^ 2 * v ≤ e ∧ (Polynomial.eval (v ^ 2) p - v) ^ 2 ≤ 24 * e)
  obtain ⟨d, hd⟩ := mult_poly p B
  --> d : FS V2
  --> hd : ∀ (z : P2), fn d z = (fun z => Polynomial.eval ((rr z * (ss z.1 * ss z.2)) ^ 2) p) z * fn B z
  refine ⟨d, fun v => p.eval (v ^ 2), hd, ?_⟩
  --> ⊢ bil kT ((-1, x) :: lift d) ((-1, x) :: lift d) + bil kS ((-1, x) :: lift d) ((-1, x) :: lift d) ≤ ε
  have y : ∀ z, (HF.tot ((-1, x) :: lift d)).f z = fn d z - x.f z := fun z => by simp [HF.tot, fn]; /-> z : P2  ⊢ (-x.f z + ev d fun p => p.1.f z.1 * p.2.f z.2) = (ev d fun p => p.1.f z.1 * p.2.f z.2) - x.f z -/ ring
  have a := hC (.tot ((-1, x) :: lift d)) _ g e (fun z => by rw [y, hd, hx, f]; ring) h
  --> a : k1 (HF.tot ((-1, x) :: lift d)) (HF.tot ((-1, x) :: lift d)) + kS (HF.tot ((-1, x) :: lift d)) (HF.tot ((-1, x) :: lift d)) ≤ e * C
  have b := hD (HF.tot ((-1, x) :: lift d)).sw _ g e (fun z => by
    --> z : P2
    --> ⊢ (HF.tot ((-1, x) :: lift d)).sw.f z = (Polynomial.eval ((rr z * (ss z.1 * ss z.2)) ^ 2) p - rr z * (ss z.1 * ss z.2)) * (HF.tot (lift (flp B))).f z
    simp only [HF.sw, y, hd, hx, f, rr_swap, fn_flp, Prod.fst_swap, Prod.snd_swap, mul_comm (ss z.2)]; ring) h
  --> b : k1 (HF.tot ((-1, x) :: lift d)).sw (HF.tot ((-1, x) :: lift d)).sw + kS (HF.tot ((-1, x) :: lift d)).sw (HF.tot ((-1, x) :: lift d)).sw ≤ e * D
  have := pkS.2 ((-1, x) :: lift d)
  --> this : 0 ≤ bil kS ((-1, x) :: lift d) ((-1, x) :: lift d)
  rw [kS_tot] at this
  --> this : 0 ≤ kS (HF.tot ((-1, x) :: lift d)) (HF.tot ((-1, x) :: lift d))
  rw [kS_sw] at b
  --> b : … + kS (HF.tot ((-1, x) :: lift d)) (HF.tot ((-1, x) :: lift d)) ≤ e * D
  rw [kT_tot, kS_tot, kT]; /-> ⊢ k1 (HF.tot ((-1, x) :: lift d)) (HF.tot ((-1, x) :: lift d)) + k1 (HF.tot ((-1, x) :: lift d)).sw (HF.tot ((-1, x) :: lift d)).sw + kS (HF.tot ((-1, x) :: lift d)) (HF.tot ((-1, x) :: lift d)) ≤ ε -/ linarith

end Sol
end
end Hy


/-! ## Sm -/
section Sm
open MeasureTheory Filter Finset
noncomputable section
namespace Sol

section
variable {X Y : Type} {K L : X → X → ℝ} {F G : X → ℝ} {a b : ℝ}
/-- The functional `F` has norm at most `a` for the kernel `K`. -/
def Sm (K : X → X → ℝ) (F : X → ℝ) (a : ℝ) : Prop := 0 ≤ a ∧ ∀ d, |ev d F| ≤ a * nm K d
lemma Sm.zero : Sm K (fun _ => 0) 0 := by simp [Sm]
lemma Sm.add (p : Sm K F a) (q : Sm K G b) : Sm K (fun x => F x + G x) (a + b) :=
  ⟨add_nonneg p.1 q.1, fun d => by rw [ev_add]; /-> ⊢ |ev d F + ev d G| ≤ (a + b) * nm K d -/ linarith [abs_add_le (ev d F) (ev d G), p.2 d, q.2 d]⟩
lemma Sm.cmul (c : ℝ) (p : Sm K F a) : Sm K (fun x => c * F x) (|c| * a) :=
  ⟨mul_nonneg (abs_nonneg c) p.1, fun d => by rw [ev_mul, abs_mul, mul_assoc]; gcongr; /-> ⊢ |ev d F| ≤ a * nm K d -/ exact p.2 d⟩
lemma Sm.cg (p : Sm K F a) (h : ∀ x, G x = F x) : Sm K G a := by rwa [funext h]
lemma Sm.le (p : Sm K F a) (h : a ≤ b) : Sm K F b :=
  ⟨p.1.trans h, fun d => (p.2 d).trans (mul_le_mul_of_nonneg_right h (nm_nn ..))⟩
lemma Sm.neg (p : Sm K F a) : Sm K (fun x => -F x) a := by simpa using p.cmul (-1)
lemma Sm.sub (p : Sm K F a) (q : Sm K G b) : Sm K (fun x => F x - G x) (a + b) := p.add q.neg
lemma Sm.sum {ι} (s : Finset ι) {F : ι → X → ℝ} {a : ι → ℝ} (h : ∀ i ∈ s, Sm K (F i) (a i)) :
    Sm K (fun x => ∑ i ∈ s, F i x) (∑ i ∈ s, a i) := by
  classical
  induction s using Finset.induction with
  --> h : ∀ i ∈ ∅, Sm K (F i) (a i)  ⊢ Sm K (fun x => ∑ i ∈ ∅, F i x) (∑ i ∈ ∅, a i)
  | empty => simpa using Sm.zero
  --> a : ι;  ha : a ∉ s
  --> ih : (∀ i ∈ s, Sm K (F i) (a✝ i)) → Sm K (fun x => ∑ i ∈ s, F i x) (∑ i ∈ s, a✝ i)
  --> h : ∀ i ∈ insert a s, Sm K (F i) (a✝ i)
  --> ⊢ Sm K (fun x => ∑ i ∈ insert a s, F i x) (∑ i ∈ insert a s, a✝ i)
  | insert a s ha ih => simpa [ha] using (h a (by simp)).add (ih fun i hi => h i (by simp [hi]))
lemma PSD.sm (p : PSD K) (e) : Sm K (fun x => ev e (K x)) (nm K e) :=
  ⟨nm_nn .., fun d => (p.abs d e).trans_eq (mul_comm ..)⟩
lemma Sm.comp (p : Sm K F a) (f : Y → X) : Sm (fun x y => K (f x) (f y)) (fun x => F (f x)) a :=
  ⟨p.1, fun d => by simpa [nm, bil_push] using p.2 (push d (fun _ => 1) f)⟩
lemma nm_mono {c : ℝ} {d : FS X} (hc : 0 ≤ c) (h : bil K d d ≤ c ^ 2 * bil L d d) : nm K d ≤ c * nm L d := by
  have := Real.sqrt_le_sqrt h
  --> this : √(bil K d d) ≤ √(c ^ 2 * bil L d d)
  rwa [Real.sqrt_mul (sq_nonneg c), Real.sqrt_sq hc] at this
lemma Sm.mono (p : Sm K F a) (c : ℝ) (hc : 0 ≤ c) (h : ∀ d, bil K d d ≤ c ^ 2 * bil L d d) : Sm L F (a * c) :=
  ⟨mul_nonneg p.1 hc, fun d => (p.2 d).trans (by rw [mul_assoc]; /-> ⊢ a * nm K d ≤ a * (c * nm L d) -/ exact mul_le_mul_of_nonneg_left (nm_mono hc (h d)) p.1)⟩
lemma Sm.ck (p : Sm K F a) (h : ∀ x y, L x y = K x y) : Sm L F a := by rwa [funext₂ h]
lemma Sm.sq (p : Sm K F a) (k : PSD K) (d) : ev d F ^ 2 ≤ a ^ 2 * bil K d d := by
  rw [← k.sq, ← mul_pow, ← sq_abs]; /-> ⊢ |ev d F| ^ 2 ≤ (a * nm K d) ^ 2 -/ exact pow_le_pow_left₀ (abs_nonneg _) (p.2 d) 2
lemma Sm.of (ha : 0 ≤ a) (h : ∀ d, ev d F ^ 2 ≤ a ^ 2 * bil K d d) : Sm K F a :=
  ⟨ha, fun d => by simpa only [Real.sqrt_sq ha, nm] using abs_le_of_sq (sq_nonneg a) (h d)⟩
lemma Sm.psd (p : Sm K F a) (k : PSD K) : PSD fun x y => a ^ 2 * K x y - F x * F y :=
  ⟨fun x y => by simp only [k.1 x y, mul_comm], fun d => by rw [bil_sub, bil_mul, bil_rank]; /-> ⊢ 0 ≤ a ^ 2 * bil K d d - ev d F * ev d F -/ linarith [p.sq k d]⟩
lemma Sm.mul (p : Sm K F a) (q : Sm L G b) (k : PSD K) (l : PSD L) :
    Sm (fun x y => K x y * L x y) (fun x => F x * G x) (a * b) := .of (mul_nonneg p.1 q.1) fun d => by
  --> ⊢ (ev d fun x => F x * G x) ^ 2 ≤ (a * b) ^ 2 * bil (fun x y => K x y * L x y) d d
  have := ((((p.psd k).mul (l.cmul (sq_nonneg b))).add ((PSD.rank F).mul (q.psd l))).cg
    (L := fun x y => (a * b) ^ 2 * (K x y * L x y) - (F x * G x) * (F y * G y)) fun x y => by ring).2 d
  --> this : 0 ≤ bil (fun x y => (a * b) ^ 2 * (K x y * L x y) - F x * G x * (F y * G y)) d d
  rw [bil_sub, bil_mul, bil_rank (fun x => F x * G x) fun x => F x * G x] at this; /-> this : 0 ≤ (a * b) ^ 2 * bil (fun x y => K x y * L x y) d d - (ev d fun x => F x * G x) * ev d fun x => F x * G x -/ linarith
lemma Sm.lin (p : Sm K F a) (k : PSD K) (d) {t : ℝ} (h : 0 < t) : 0 ≤ 2 * ev d F + t * bil K d d + a ^ 2 / t := by
  have : 0 ≤ (t * nm K d - a) ^ 2 / t := by positivity
  rw [show (t * nm K d - a) ^ 2 / t = t * nm K d ^ 2 - 2 * a * nm K d + a ^ 2 / t by field_simp; ring, k.sq] at this
  --> this : 0 ≤ t * bil K d d - 2 * a * nm K d + a ^ 2 / t
  linarith [(abs_le.1 (p.2 d)).1]
lemma Sm.at (p : Sm K F a) {d} (h : nm K d ≤ b) : |ev d F| ≤ a * b := (p.2 d).trans (mul_le_mul_of_nonneg_left h p.1)
end

abbrev S1 (a b : V) : ℝ := S a b
def OM (a b : V) : ℝ := Vn cA a b + Vn cB a b
def OS (x y : V2) : ℝ := OM x.1 y.1 * S x.2 y.2
lemma pOM : PSD OM := (pV _).add (pV _)
lemma b1_om : B1 0 om := (b1_inv (.inl rfl)).add (b1_inv (.inr rfl))
lemma OM_eq (a b : V) : OM a b = ∫ x, a x * (b x * om x) := by
  rw [OM, Vn_eq, Vn_eq, ← integral_add (((a.den b).le1 2).i1r _) (((a.den b).le1 2).i1r _)]
  --> ⊢ ∫ (a_1 : Space), a.f a_1 * b.f a_1 * ‖a_1 - cA‖⁻¹ + a.f a_1 * b.f a_1 * ‖a_1 - cB‖⁻¹ = …
  congr 1; ext x; rw [om]; /-> x : Space  ⊢ a.f x * b.f x * ‖x - cA‖⁻¹ + a.f x * b.f x * ‖x - cB‖⁻¹ = a.f x * (b.f x * (‖x - cA‖⁻¹ + ‖x - cB‖⁻¹)) -/ ring
lemma sm_l2 {g G : Space → ℝ} (a : B0 2 g) (b : B0 2 G) (h : ∀ x, Reg x → |g x| ≤ |G x|) :
    Sm S1 (fun f => ∫ x, f x * g x) √(∫ x, G x ^ 2) := ⟨Real.sqrt_nonneg _, fun d => by
  --> ⊢ |ev d fun f => ∫ (x : Space), f.f x * g x| ≤ √(∫ (x : Space), G x ^ 2) * nm S1 d
  rw [← (ev_int d fun f : V => (f.b.m00 a 4).i0).2, nm, bil_lin, S_eq]
  --> ⊢ |∫ (a : Space), ev d fun x => x.f a * g a| ≤ √(∫ (x : Space), G x ^ 2) * √(∫ (x : Space), (tot d).f x * (tot d).f x)
  simp only [ev_mul', ← V.tot_f]
  --> ⊢ |∫ (a : Space), (tot d).f a * g a| ≤ √(∫ (x : Space), G x ^ 2) * √(∫ (x : Space), (tot d).f x * (tot d).f x)
  exact int_cs (b.m00 b 4).cg.i0 (V.den _ _).i1 (ae_cof (reg_cof.mono fun x r => ⟨sq_nonneg _, mul_self_nonneg _, by
    --> x : Space;  r : Reg x  ⊢ ((tot d).f x * g x) ^ 2 ≤ G x ^ 2 * ((tot d).f x * (tot d).f x)
    linarith [mul_le_mul_of_nonneg_right (sq_le_sq.2 (h x r)) (sq_nonneg ((tot d).f x))]⟩))⟩
def wj (x : Space) : ℝ := 2 / 3 * (‖x - cA‖ * ‖x - cB‖)
lemma wj_cs {x} (h : Reg x) (f g : ℝ) : 0 ≤ wj x * g ^ 2 ∧ 0 ≤ f * (f * om x) ∧ (f * g) ^ 2 ≤ wj x * g ^ 2 * (f * (f * om x)) := by
  have := nne h.1; have := nne h.2; have := om_nn x
  --> this✝¹ : ‖x - cA‖ ≠ 0;  this✝ : ‖x - cB‖ ≠ 0;  this : 0 ≤ om x
  have : 1 ≤ wj x * om x := by unfold wj om; field_simp; /-> ⊢ 3 ≤ 2 * (‖x - cB‖ + ‖x - cA‖) -/ linarith [(triAB x).1]
  exact ⟨by unfold wj; positivity, by rw [← mul_assoc, ← sq]; positivity, by nlinarith [sq_nonneg (f * g)]⟩
lemma sm_om {g : Space → ℝ} (a : B1 2 g) (b : Integrable fun x => wj x * g x ^ 2) :
    Sm OM (fun f => ∫ x, f x * g x) √(∫ x, wj x * g x ^ 2) := ⟨Real.sqrt_nonneg _, fun d => by
  --> ⊢ |ev d fun f => ∫ (x : Space), f.f x * g x| ≤ √(∫ (x : Space), wj x * g x ^ 2) * nm OM d
  rw [← (ev_int d fun f : V => (f.b.m01 a 3).i1).2, nm, show bil OM d d = OM (tot d) (tot d) from bil_lin (Vn cA + Vn cB) d d, OM_eq]
  --> ⊢ |∫ (a : Space), ev d fun x => x.f a * g a| ≤ √(∫ (x : Space), wj x * g x ^ 2) * √(∫ (x : Space), (tot d).f x * ((tot d).f x * om x))
  simp only [ev_mul', ← V.tot_f]
  --> ⊢ |∫ (a : Space), (tot d).f a * g a| ≤ …
  exact int_cs b ((V.b _).m01 ((V.b _).m01 b1_om 4) 3).i1 (ae_cof (reg_cof.mono fun x r => wj_cs r _ _))⟩
lemma ev_pair (d : FS V2) {E : P2 → ℝ} (h : ∀ p : V2, Integrable fun z => p.1 z.1 * p.2 z.2 * E z) :
    (ev d fun p => ∫ z, p.1 z.1 * p.2 z.2 * E z) = ∫ z, fn d z * E z := by
  rw [← (ev_int d h).2]; /-> ⊢ ∫ (a : P2), ev d fun x => x.1.f a.1 * x.2.f a.2 * E a ∂volume = ∫ (z : P2), fn d z * E z -/ simp only [ev_mul', fn]
lemma pb_V (p : V2) : PB 4 0 0 fun z => p.1 z.1 * p.2 z.2 := .tp p.1.b.z p.2.b.z
lemma OS_fn (d) : bil OS d d = ∫ z, fn d z * (fn d z * om z.1) := by
  have := bil_op d d fun a b : V => (a.b.m01 (b.b.m01 b1_om 4) 3).i1
  --> this : bil (fun p q => (∫ (x : Space), p.1.f x * (q.1.f x * om x)) * (S p.2) q.2) d d = ∫ (z : P2), (ev d fun p => p.1.f z.1 * p.2.f z.2) * ev d fun p => p.1.f z.1 * om z.1 * p.2.f z.2
  simp only [← OM_eq, mul_right_comm _ (om _), ev_mul' (om _)] at this; /-> this : bil (fun p q => OM p.1 q.1 * (S p.2) q.2) d d = ∫ (z : P2), … * ((ev d fun x => x.1.f z.1 * x.2.f z.2) * om z.1) -/ exact this
lemma sm_os {E w : P2 → ℝ} (a : PB 1 1 1 E) (b : Integrable w)
    (h : ∀ z : P2, Reg z.1 → Reg z.2 → 0 ≤ w z ∧ E z ^ 2 ≤ w z * om z.1) :
    Sm OS (fun p => ∫ z, p.1 z.1 * p.2 z.2 * E z) √(∫ z, w z) := ⟨Real.sqrt_nonneg _, fun d => by
  --> ⊢ |ev d fun p => ∫ (z : P2), p.1.f z.1 * p.2.f z.2 * E z| ≤ √(∫ (z : P2), w z) * nm OS d
  rw [ev_pair d fun p => ((pb_V p).mul a).int.1, nm, OS_fn]
  --> ⊢ |∫ (z : P2), fn d z * E z| ≤ √(∫ (z : P2), w z) * √(∫ (z : P2), fn d z * (fn d z * om z.1))
  refine int_cs b (((pb_fn d).mul ((pb_fn d).mul (.tp b1_om.o (b0_const 1).z))).cg).int.1 ?_
  --> ⊢ ∀ᵐ (x : P2), 0 ≤ w x ∧ 0 ≤ fn d x * (fn d x * om x.1) ∧ (fn d x * E x) ^ 2 ≤ w x * (fn d x * (fn d x * om x.1))
  filter_upwards [ae_fst reg_cof, ae_snd reg_cof] with z r s
  --> z : P2;  r : Reg z.1;  s : Reg z.2
  --> ⊢ 0 ≤ w z ∧ 0 ≤ fn d z * (fn d z * om z.1) ∧ (fn d z * E z) ^ 2 ≤ w z * (fn d z * (fn d z * om z.1))
  have := om_nn z.1
  --> this : 0 ≤ om z.1
  exact ⟨(h z r s).1, by rw [← mul_assoc, ← sq]; positivity, by nlinarith [mul_le_mul_of_nonneg_right (h z r s).2 (sq_nonneg (fn d z))]⟩⟩
lemma sm_hardy (e : FS V2) : Sm TS (fun x => ev e (WW x)) (nm SS e * 2.83) := by
  have i1 := fun (p q : V2) y => (p.1.b.m00 q.1.b 2).i2 y y
  --> i1 : ∀ (p q : V2) (y : Space), Integrable (fun x => p.1.f x * q.1.f x * (‖x - y‖⁻¹ * ‖x - y‖⁻¹)) volume
  have i : ∀ p q : V2, Integrable fun z : P2 => p.1 z.1 * p.2 z.2 * (q.1 z.1 * q.2 z.2) * (rr z)⁻¹ ^ 2 := fun p q => by
    --> p q : V2
    --> ⊢ Integrable (fun z => p.1.f z.1 * p.2.f z.2 * (q.1.f z.1 * q.2.f z.2) * (rr z)⁻¹ ^ 2) volume
    have := p.1.b.1; have := p.2.b.1; have := q.1.b.1; have := q.2.b.1
    --> this✝² : Measurable p.1.f;  this✝¹ : Measurable p.2.f;  this✝ : Measurable q.1.f
    --> this : Measurable q.2.f
    obtain ⟨C, h⟩ := int_r2
    --> C : ℝ
    --> h : ∀ (y : Space), Integrable (fun x => ss x ^ 2 * ‖x - y‖⁻¹ ^ 2) volume ∧ ∫ (x : Space), ss x ^ 2 * ‖x - y‖⁻¹ ^ 2 ≤ C
    have j : Integrable fun z : P2 => ss z.1 ^ 2 * (rr z)⁻¹ ^ 2 * ss z.2 ^ (4 : ℤ) := by
      have m : Measurable fun z : P2 => ss z.1 ^ 2 * (rr z)⁻¹ ^ 2 * ss z.2 ^ (4 : ℤ) := by fun_prop
      refine (integrable_prod_iff' m.aestronglyMeasurable).2 ⟨.of_forall fun y => (h y).1.mul_const (ss y ^ (4 : ℤ)),
        (int_ss4.const_mul C).mono' m.norm.stronglyMeasurable.integral_prod_left'.aestronglyMeasurable (.of_forall fun y => ?_)⟩
      --> y : Space
      --> ⊢ ‖∫ (x : Space), ‖ss (x, y).1 ^ 2 * (rr (x, y))⁻¹ ^ 2 * ss (x, y).2 ^ 4‖ ∂volume‖ ≤ C * ss y ^ 4
      rw [Real.norm_of_nonneg (by positivity)]
      --> ⊢ ∫ (x : Space), ‖ss (x, y).1 ^ 2 * (rr (x, y))⁻¹ ^ 2 * ss (x, y).2 ^ 4‖ ∂volume ≤ C * ss y ^ 4
      simp only [norm_mul, integral_mul_const, Real.norm_of_nonneg (sq_nonneg _), Real.norm_of_nonneg (ssz y 4).le]
      --> ⊢ (∫ (a : Space), ss a ^ 2 * (rr (a, y))⁻¹ ^ 2 ∂volume) * ss y ^ 4 ≤ C * ss y ^ 4
      exact mul_le_mul_of_nonneg_right (h y).2 (ssz y 4).le
    obtain ⟨K, K0, hK⟩ := (((pb_V p).mul (pb_V q)).le 4 0 0).2.exists_pos
    --> K : ℝ;  K0 : K > 0
    --> hK : Asymptotics.IsBigOWith K (ae volume) (fun z => p.1.f z.1 * p.2.f z.2 * (q.1.f z.1 * q.2.f z.2)) fun z => ss z.1 ^ 4 * om z.1 ^ 0 * (ss z.2 ^ 4 * om z.2 ^ 0)
    refine (j.const_mul K).mono' (Measurable.aestronglyMeasurable (by fun_prop)) (hK.bound.mono fun z hz => ?_)
    --> z : P2
    --> hz : ‖p.1.f z.1 * p.2.f z.2 * (q.1.f z.1 * q.2.f z.2)‖ ≤ K * ‖ss z.1 ^ 4 * om z.1 ^ 0 * (ss z.2 ^ 4 * om z.2 ^ 0)‖
    --> ⊢ ‖…‖ ≤ K * (ss z.1 ^ 2 * (rr z)⁻¹ ^ 2 * ss z.2 ^ 4)
    have := ss_pos z.1; have := ss_pos z.2
    --> this✝ : 0 < ss z.1;  this : 0 < ss z.2
    simp only [pow_zero, mul_one] at hz
    --> hz : ‖p.1.f z.1 * p.2.f z.2 * (q.1.f z.1 * q.2.f z.2)‖ ≤ K * ‖ss z.1 ^ 4 * ss z.2 ^ 4‖
    rw [Real.norm_of_nonneg (mul_pos (ssz z.1 4) (ssz z.2 4)).le] at hz
    --> hz : ‖p.1.f z.1 * p.2.f z.2 * (q.1.f z.1 * q.2.f z.2)‖ ≤ K * (ss z.1 ^ 4 * ss z.2 ^ 4)
    rw [norm_mul, Real.norm_of_nonneg (sq_nonneg _)]
    --> ⊢ ‖…‖ * (rr z)⁻¹ ^ 2 ≤ …
    calc _ ≤ K * (ss z.1 ^ 2 * ss z.2 ^ (4 : ℤ)) * (rr z)⁻¹ ^ 2 := by
          gcongr; refine hz.trans ?_; gcongr; /-> ⊢ ss z.1 ^ 4 ≤ ss z.1 ^ 2 -/ exact pow_le_pow_of_le_one (n := 4) (ss_pos _).le (ss_le _) (by norm_num)
      _ = _ := by ring
  refine Sm.mono (K := fun p q => ∫ z : P2, p.1 z.1 * p.2 z.2 * (q.1 z.1 * q.2 z.2) * (rr z)⁻¹ ^ 2)
    ⟨nm_nn .., fun d => ?_⟩ _ (by norm_num) fun d => ?_
  --> d : FS V2
  --> ⊢ |ev d fun x => ev e (WW x)| ≤ nm SS e * nm (fun p q => ∫ (z : P2), p.1.f z.1 * p.2.f z.2 * (q.1.f z.1 * q.2.f z.2) * (rr z)⁻¹ ^ 2) d
  · rw [← bil, WW_fn, nm, SS_fn, nm, bil_fun d d i]
    --> ⊢ |∫ (z : P2), fn d z * fn e z * (rr z)⁻¹| ≤ √(∫ (z : P2), fn e z * fn e z) * √(∫ (z : P2), ((ev d fun x => x.1.f z.1 * x.2.f z.2) * ev d fun x => x.1.f z.1 * x.2.f z.2) * (rr z)⁻¹ ^ 2)
    refine int_cs ((pb_fn e).mul (pb_fn e)).int.1 ?_ (.of_forall fun z => ⟨mul_self_nonneg _, by rw [← sq]; positivity, by
      --> z : P2  ⊢ (fn d z * fn e z * (rr z)⁻¹) ^ 2 ≤ fn e z * fn e z * (… * (rr z)⁻¹ ^ 2)
      simp only [fn]; apply le_of_eq; /-> ⊢ (((ev d fun p => p.1.f z.1 * p.2.f z.2) * ev e fun p => p.1.f z.1 * p.2.f z.2) * (rr z)⁻¹) ^ 2 = ((ev e fun p => p.1.f z.1 * p.2.f z.2) * ev e fun p => p.1.f z.1 * p.2.f z.2) * (((ev d fun p => p.1.f z.1 * p.2.f z.2) * ev d fun p => p.1.f z.1 * p.2.f z.2) * (rr z)⁻¹ ^ 2) -/ ring⟩)
    --> ⊢ Integrable (fun z => …) volume
    simpa only [ev_mul, ev_mul'] using (ev_int d fun p => (ev_int d (i p)).1).1
  --> d : FS V2
  --> ⊢ bil (fun p q => ∫ (z : P2), p.1.f z.1 * p.2.f z.2 * (q.1.f z.1 * q.2.f z.2) * (rr z)⁻¹ ^ 2) d d ≤ 2.83 ^ 2 * bil TS d d
  have j := fun (p q : V2) => (p.2.den q.2).i1.const_mul (8 * T p.1 q.1)
  --> j : ∀ (p q : V2), Integrable (fun x => 8 * (T p.1) q.1 * (p.2.f x * q.2.f x)) volume
  have := (PSD.int (fun p q : V2 => (j p q).sub (i p q).integral_prod_right) fun y => ?_).2 d
  --> this : 0 ≤ bil (fun x y => ∫ (a : Space), ((fun x_1 => 8 * (T x.1) y.1 * (x.2.f x_1 * y.2.f x_1)) - fun y_1 => ∫ (x_1 : Space), x.1.f (x_1, y_1).1 * x.2.f (x_1, y_1).2 * (y.1.f (x_1, y_1).1 * y.2.f (x_1, y_1).2) * (rr (x_1, y_1))⁻¹ ^ 2) a) d d
  · simp only [fun p q => integral_sub' (j p q) (i p q).integral_prod_right, fun p q => (integral_prod_symm _ (i p q)).symm] at this
    --> this : 0 ≤ bil (fun x y => (∫ (x_1 : Space), …) - ∫ (z : Space × Space), x.1.f z.1 * x.2.f z.2 * (y.1.f z.1 * y.2.f z.2) * (rr z)⁻¹ ^ 2 ∂volume.prod volume) d d
    simp only [integral_const_mul, ← S_eq, bil_sub, mul_assoc (8 : ℝ), bil_mul] at this
    --> this : 0 ≤ 8 * bil (fun x y => (T x.1) y.1 * (S x.2) y.2) d d - bil (fun x y => …) d d
    exact (sub_nonneg.1 this).trans (mul_le_mul_of_nonneg_right (by norm_num) (pTS.2 d))
  --> y : Space
  --> ⊢ PSD fun x y_1 => ((fun x_1 => 8 * (T x.1) y_1.1 * (x.2.f x_1 * y_1.2.f x_1)) - fun y => ∫ (x_1 : Space), x.1.f (x_1, y).1 * x.2.f (x_1, y).2 * (y_1.1.f (x_1, y).1 * y_1.2.f (x_1, y).2) * (rr (x_1, y))⁻¹ ^ 2) y
  refine (((PSD.form ((8 : ℝ) • T - wForm _ fun a b => (a.b.m00 b.b 2).i2 y y) (fun a b => ?_) fun a => ?_).comp Prod.fst).mul
    (.rank fun x : V2 => x.2 y)).cg fun p q => ?_
  --> a b : V
  --> ⊢ ((8 • T - wForm (fun x => ‖x - y‖⁻¹ * ‖x - y‖⁻¹) ⋯) a) b = ((8 • T - wForm (fun x => ‖x - y‖⁻¹ * ‖x - y‖⁻¹) ⋯) b) a
  · simp [wForm, symForm, T_symm a, mul_comm]
  --> a : V  ⊢ 0 ≤ ((8 • T - wForm (fun x => ‖x - y‖⁻¹ * ‖x - y‖⁻¹) ⋯) a) a
  · have := hardy0 (a.gr.le 2) y
    --> this : ∫ (x : Space), a.f x * a.f x * (‖x - y‖⁻¹ * ‖x - y‖⁻¹) ≤ 4 * ∫ (x : Space), gd a.f a.f x
    simp [wForm, symForm, T_eq]; /-> ⊢ ∫ (x : Space), a.f x * a.f x * (‖x - y‖⁻¹ * ‖x - y‖⁻¹) ≤ 8 * (2⁻¹ * ∫ (x : Space), gd a.f a.f x) -/ linarith
  --> p q : V × V
  --> ⊢ ((fun x => 8 * (T p.1) q.1 * (p.2.f x * q.2.f x)) - fun y => ∫ (x : Space), p.1.f (x, y).1 * p.2.f (x, y).2 * (q.1.f (x, y).1 * q.2.f (x, y).2) * (rr (x, y))⁻¹ ^ 2) y = ((8 • T - wForm (fun x => ‖x - y‖⁻¹ * ‖x - y‖⁻¹) ⋯) p.1) q.1 * (p.2.f y * q.2.f y)
  · simp [wForm, symForm, sub_mul, ← integral_mul_const, rr]; congr 1; ext x; /-> x : Space  ⊢ p.1.f x * p.2.f y * (q.1.f x * q.2.f y) * (‖x - y‖ ^ 2)⁻¹ = p.1.f x * q.1.f x * (‖x - y‖⁻¹ * ‖x - y‖⁻¹) * (p.2.f y * q.2.f y) -/ ring

def RW (a b c d : V) : ℝ := ∫ z : P2, a z.1 * b z.1 * (c z.2 * d z.2) * rr z
def RR (x y : V2) : ℝ := RW x.1 y.1 x.2 y.2
lemma RR_eq (p q : V2) : RR p q = ∫ z : P2, p.1 z.1 * p.2 z.2 * (q.1 z.1 * q.2 z.2) * rr z := by
  rw [RR, RW]; congr 1; ext z; /-> z : P2  ⊢ p.1.f z.1 * q.1.f z.1 * (p.2.f z.2 * q.2.f z.2) * rr z = … -/ ring
lemma RW_12 (a b c d : V) : RW a b c d = RW b a c d := by simp only [RW, mul_comm (a.f _)]
lemma RW_34 (a b c d : V) : RW a b c d = RW a b d c := by simp only [RW, mul_comm (c.f _)]
lemma RW_sw (a b c d : V) : RW a b c d = RW c d a b := by rw [RW, ← int_swap]; /-> ⊢ ∫ (z : P2), a.f (Prod.swap z).1 * b.f (Prod.swap z).1 * (c.f (Prod.swap z).2 * d.f (Prod.swap z).2) * rr (Prod.swap z) = RW c d a b -/ simp [RW, mul_comm]
lemma RR_fn (d e) : bil RR d e = ∫ z, fn d z * fn e z * rr z :=
  (bil_congr RR_eq).trans (bil_fun d e fun p q => (((pb_V p).mul (pb_V q)).mul pb_rr).int.1)
/-- The Gram kernel of `α / √r + β √r`. -/
def BK (x y : (ℝ × ℝ) × V2) : ℝ := x.1.1 * y.1.1 * WW x.2 y.2 + (x.1.1 * y.1.2 + x.1.2 * y.1.1) * SS x.2 y.2 + x.1.2 * y.1.2 * RR x.2 y.2
lemma pBK : PSD BK := by
  have p := fun x y : (ℝ × ℝ) × V2 => (pb_V x.2).mul (pb_V y.2)
  --> p : ∀ (x y : (ℝ × ℝ) × V2), PB (4 + 4) (0 + 0) (0 + 0) fun z => x.2.1.f z.1 * x.2.2.f z.2 * (y.2.1.f z.1 * y.2.2.f z.2)
  have i1 := fun x y => (p x y).int.2.const_mul (x.1.1 * y.1.1)
  --> i1 : ∀ (x y : (ℝ × ℝ) × V2), Integrable (fun x_1 => x.1.1 * y.1.1 * (x.2.1.f x_1.1 * x.2.2.f x_1.2 * (y.2.1.f x_1.1 * y.2.2.f x_1.2) * (rr x_1)⁻¹)) volume
  have i2 := fun x y => (p x y).int.1.const_mul (x.1.1 * y.1.2 + x.1.2 * y.1.1)
  --> i2 : ∀ (x y : (ℝ × ℝ) × V2), Integrable (fun x_1 => (x.1.1 * y.1.2 + x.1.2 * y.1.1) * (x.2.1.f x_1.1 * x.2.2.f x_1.2 * (y.2.1.f x_1.1 * y.2.2.f x_1.2))) volume
  have i3 := fun x y => ((p x y).mul pb_rr).int.1.const_mul (x.1.2 * y.1.2)
  --> i3 : ∀ (x y : (ℝ × ℝ) × V2), Integrable (fun x_1 => x.1.2 * y.1.2 * (x.2.1.f x_1.1 * x.2.2.f x_1.2 * (y.2.1.f x_1.1 * y.2.2.f x_1.2) * rr x_1)) volume
  let f := fun (x : (ℝ × ℝ) × V2) (z : P2) => (x.1.1 + x.1.2 * rr z) * (x.2.1 z.1 * x.2.2 z.2)
  have e := fun x y => show (fun {w : P2 → ℝ} (_ : Integrable w) => w) (((i1 x y).add (i2 x y)).add (i3 x y)) =ᵐ[volume]
    fun z => (rr z)⁻¹ * (f x z * f y z) from rr_pos.mono fun z h => by simp only [Pi.add_apply, f]; field_simp; /-> x y : (ℝ × ℝ) × V2;  z : P2;  h : 0 < rr z  ⊢ x.2.1.f z.1 * x.2.2.f z.2 * y.2.1.f z.1 * y.2.2.f z.2 * (x.1.1 * y.1.1 + rr z * (x.1.1 * y.1.2 + y.1.1 * x.1.2) + rr z ^ 2 * y.1.2 * x.1.2) = x.2.1.f z.1 * x.2.2.f z.2 * y.2.1.f z.1 * y.2.2.f z.2 * (x.1.1 + rr z * x.1.2) * (y.1.1 + rr z * y.1.2) -/ ring
  --> e : ∀ (x y : (ℝ × ℝ) × V2), (fun {w} x => w) ⋯ =ᵐ[volume] fun z => (rr z)⁻¹ * (f x z * f y z)
  refine (PSD.int (fun x y => (((i1 x y).add (i2 x y)).add (i3 x y)).congr (e x y)) fun z =>
    (PSD.rank (f · z)).cmul (inv_nonneg.2 (rr_nn z))).cg fun x y => ?_
  --> x y : (ℝ × ℝ) × V2  ⊢ BK x y = ∫ (a : P2), (rr a)⁻¹ * (f x a * f y a)
  have a := WW_fn [(1, x.2)] [(1, y.2)]; have b := SS_fn [(1, x.2)] [(1, y.2)]
  --> a : bil WW [(1, x.2)] [(1, y.2)] = ∫ (z : P2), fn [(1, x.2)] z * fn [(1, y.2)] z * (rr z)⁻¹
  --> b : bil SS [(1, x.2)] [(1, y.2)] = ∫ (z : P2), fn [(1, x.2)] z * fn [(1, y.2)] z
  simp only [bil, fn, ev_cons, ev_nil, one_mul, add_zero] at a b
  --> a : WW x.2 y.2 = ∫ (z : P2), x.2.1.f z.1 * x.2.2.f z.2 * (y.2.1.f z.1 * y.2.2.f z.2) * (rr z)⁻¹
  --> b : SS x.2 y.2 = ∫ (z : P2), x.2.1.f z.1 * x.2.2.f z.2 * (y.2.1.f z.1 * y.2.2.f z.2)
  rw [← integral_congr_ae (e x y), integral_add' ((i1 x y).add (i2 x y)) (i3 x y), integral_add' (i1 x y) (i2 x y)]
  --> ⊢ BK x y = ((∫ (a : P2), x.1.1 * y.1.1 * (x.2.1.f a.1 * x.2.2.f a.2 * (y.2.1.f a.1 * y.2.2.f a.2) * (rr a)⁻¹)) + ∫ (a : P2), (x.1.1 * y.1.2 + x.1.2 * y.1.1) * (x.2.1.f a.1 * x.2.2.f a.2 * (y.2.1.f a.1 * y.2.2.f a.2))) + ∫ (a : P2), x.1.2 * y.1.2 * (x.2.1.f a.1 * x.2.2.f a.2 * (y.2.1.f a.1 * y.2.2.f a.2) * rr a)
  simp only [integral_const_mul, BK, a, b, RR_eq]
lemma sm_raw {X : Type} {L : X → X → ℝ} (l : PSD L) (f : X → V2) (u v : FS X) :
    Sm (fun x y => WW (f x) (f y) * L x y) (fun x => ev u (fun y => WW (f x) (f y) * L x y) - ev v fun y => SS (f x) (f y) * L x y)
      √(bil (fun x y => WW (f x) (f y) * L x y) u u - 2 * bil (fun x y => SS (f x) (f y) * L x y) u v +
        bil (fun x y => RR (f x) (f y) * L x y) v v) := by
  have := (((pBK.comp fun x : (ℝ × ℝ) × X => (x.1, f x.2)).mul (l.comp Prod.snd)).sm
    (push u (fun _ => 1) (fun x => ((1, 0), x)) ++ push v (fun _ => -1) fun x => ((0, 1), x))).comp fun x : X => ((1, 0), x)
  refine ((this.ck fun x y => by simp [BK]).cg fun x => by simp [BK, ev_neg, sub_eq_add_neg]).le (le_of_eq (congrArg Real.sqrt ?_))
  --> ⊢ bil (fun x y => BK (x.1, f x.2) (y.1, f y.2) * L x.2 y.2) ((push u (fun x => 1) fun x => ((1, 0), x)) ++ push v (fun x => -1) fun x => ((0, 1), x)) ((push u (fun x => 1) fun x => ((1, 0), x)) ++ push v (fun x => -1) fun x => ((0, 1), x)) = … + …
  have := bil_symm ((pSS.comp f).mul l).1 v u
  --> this : bil (fun x y => SS (f x) (f y) * L x y) v u = bil (fun x y => SS (f x) (f y) * L x y) u v
  simp only [bil] at this
  --> this : (ev v fun x => ev u fun y => SS (f x) (f y) * L x y) = ev u fun x => ev v fun y => SS (f x) (f y) * L x y
  simp [bil, BK, ev_neg, ev_add, this]; /-> ⊢ ((ev u fun x => ev u fun x_1 => WW (f x) (f x_1) * L x x_1) + -ev u fun x => ev v fun y => SS (f x) (f y) * L x y) + ((ev v fun x => ev v fun x_1 => RR (f x) (f x_1) * L x x_1) + -ev u fun x => ev v fun y => SS (f x) (f y) * L x y) = ((ev u fun x => ev u fun x_1 => WW (f x) (f x_1) * L x x_1) - 2 * ev u fun x => ev v fun y => SS (f x) (f y) * L x y) + ev v fun x => ev v fun x_1 => RR (f x) (f x_1) * L x x_1 -/ ring

lemma ten (N M B : LinearMap.BilinForm ℝ V) (n : PSD fun a b => N a b) (m : PSD fun a b => M a b)
    (h : ∀ x a, B x a ^ 2 ≤ N x x * M a a) (e : FS V2) :
    Sm (fun x y : V2 => N x.1 y.1 * S x.2 y.2) (fun x => ev e fun y => B x.1 y.1 * S x.2 y.2)
      (nm (fun x y : V2 => M x.1 y.1 * S x.2 y.2) e) := by
  have p : PSD fun x y : V2 => N x.1 y.1 + M x.2 y.2 + B x.1 y.2 + B.flip x.2 y.1 := by
    refine ⟨fun x y => by have := n.1 x.1 y.1; have := m.1 x.2 y.2; simp only [LinearMap.BilinForm.flip_apply] at *; linarith, fun d => ?_⟩
    --> d : FS V2  ⊢ 0 ≤ bil (fun x y => (N x.1) y.1 + (M x.2) y.2 + (B x.1) y.2 + (B.flip x.2) y.1) d d
    have l := fun B (f g : V2 → V) => (bil_push (d := d) (e := d) (fun _ => 1) (fun _ => 1) f g).symm.trans (bil_lin B _ _)
    --> l : ∀ (B : LinearMap.BilinForm ℝ V) (f g : V2 → V), bil (fun x y => 1 * 1 * (B (f x)) (g y)) d d = (B (tot (push d (fun x => 1) f))) (tot (push d (fun x => 1) g))
    simp only [one_mul] at l
    --> l : ∀ (B : LinearMap.BilinForm ℝ V) (f g : V2 → V), bil (fun x y => (B (f x)) (g y)) d d = …
    have a := (n.comp Prod.fst).2 d; have b := (m.comp Prod.snd).2 d
    --> a : 0 ≤ bil (fun x y => (N x.1) y.1) d d;  b : 0 ≤ bil (fun x y => (M x.2) y.2) d d
    simp only [bil_add, l] at a b ⊢
    --> a : 0 ≤ (N (tot (push d (fun x => 1) Prod.fst))) (tot (push d (fun x => 1) Prod.fst))
    --> b : 0 ≤ (M (tot (push d (fun x => 1) Prod.snd))) (tot (push d (fun x => 1) Prod.snd))
    --> ⊢ 0 ≤ (N (tot (push d (fun x => 1) Prod.fst))) (tot (push d (fun x => 1) Prod.fst)) + (M (tot (push d (fun x => 1) Prod.snd))) (tot (push d (fun x => 1) Prod.snd)) + (B (tot (push d (fun x => 1) Prod.fst))) (tot (push d (fun x => 1) Prod.snd)) + (B.flip (tot (push d (fun x => 1) Prod.snd))) (tot (push d (fun x => 1) Prod.fst))
    generalize tot (push d (fun _ => 1) Prod.fst) = x, tot (push d (fun _ => 1) Prod.snd) = y at *
    --> x y : V;  a : 0 ≤ (N x) x;  b : 0 ≤ (M y) y  ⊢ 0 ≤ (N x) x + (M y) y + (B x) y + (B.flip y) x
    rw [LinearMap.BilinForm.flip_apply]
    --> ⊢ 0 ≤ (N x) x + (M y) y + (B x) y + (B x) y
    nlinarith [h x y, sq_nonneg (N x x - M y y)]
  refine ⟨nm_nn .., fun d => ?_⟩
  --> d : FS V2  ⊢ |ev d fun x => …| ≤ nm … e * nm (fun x y => (N x.1) y.1 * (S x.2) y.2) d
  simpa [nm, bil, mul_comm] using ((p.comp Prod.fst).mul (pS.comp Prod.snd)).abs
    (push d (fun _ => 1) fun x => ((x.1, 0), x.2)) (push e (fun _ => 1) fun x => ((0, x.1), x.2))

end Sol
end
end Sm


/-! ## Pair -/
section Pair
open MeasureTheory Filter Finset Topology
noncomputable section
namespace Sol

def N2 (μ : ℝ) (x y : V2) : ℝ := TS x y + TS x.swap y.swap + μ * SS x y
def aF (e : ℝ) (x y : V2) : ℝ := hh x.1 y.1 * S x.2 y.2 + S x.1 y.1 * hh x.2 y.2 + WW x y + e * SS x y
lemma SS_sw (x y : V2) : SS x.swap y.swap = SS x y := mul_comm ..
lemma WW_sw (x y : V2) : WW x.swap y.swap = WW x y := W_sw ..
lemma pN2 {μ} (h : 0 ≤ μ) : PSD (N2 μ) := (pTS.add (pTS.comp _)).add (pSS.cmul h)
lemma PSD.le {X} {K L M : X → X → ℝ} (p : PSD M) (h : ∀ x y, L x y = K x y + M x y) (d) : bil K d d ≤ bil L d d := by
  rw [bil_congr h, bil_add]; /-> ⊢ bil K d d ≤ bil K d d + bil M d d -/ linarith [p.2 d]
lemma Sm.mon {X} {K L M : X → X → ℝ} {F a} (p : Sm K F a) (c : ℝ) (hc : 0 ≤ c) (q : PSD M) (h : ∀ x y, c ^ 2 * L x y = K x y + M x y) :
    Sm L F (a * c) := p.mono c hc fun d => by rw [← bil_mul]; /-> ⊢ bil K d d ≤ bil (fun x y => c ^ 2 * L x y) d d -/ exact q.le h d
lemma Sm.two {X} {K L : X → X → ℝ} {F G a} (p : Sm K F a) (q : Sm L G a) (k : PSD K) (l : PSD L) :
    Sm (fun x y => 2 * (K x y + L x y)) (fun x => F x + G x) a := .of p.1 fun d => by
  --> ⊢ (ev d fun x => F x + G x) ^ 2 ≤ a ^ 2 * bil (fun x y => 2 * (K x y + L x y)) d d
  rw [ev_add, bil_mul, bil_add]; /-> ⊢ (ev d F + ev d G) ^ 2 ≤ a ^ 2 * (2 * (bil K d d + bil L d d)) -/ linarith [p.sq k d, q.sq l d, sq_nonneg (ev d F - ev d G)]
lemma pW2 (t : ℝ) : PSD fun x y => N2 (t ^ 2) x y - 2 * t * WW x y :=
  ((pKW t).add ((pKW t).comp Prod.swap)).cg fun x y => by simp only [N2, SS_sw, WW_sw]; /-> ⊢ TS x y + TS (Prod.swap x) (Prod.swap y) + t ^ 2 * SS x y - 2 * t * WW x y = TS x y + t ^ 2 / 2 * SS x y - t * WW x y + (TS (Prod.swap x) (Prod.swap y) + t ^ 2 / 2 * SS x y - t * WW x y) -/ ring
lemma pV2 (y) (t : ℝ) : PSD fun p q : V2 => N2 (t ^ 2) p q - t * (Vn y p.1 q.1 * S p.2 q.2 + Vn y p.2 q.2 * S p.1 q.1) :=
  ((((pKato y t).comp Prod.fst).mul (pS.comp Prod.snd)).add (((pKato y t).comp Prod.snd).mul (pS.comp Prod.fst))).cg
    fun x y => by simp [N2, TS, SS]; /-> ⊢ (T x.1) y.1 * (S x.2) y.2 + (T x.2) y.2 * (S x.1) y.1 + t ^ 2 * ((S x.1) y.1 * (S x.2) y.2) - t * (((Vn y✝) x.1) y.1 * (S x.2) y.2 + ((Vn y✝) x.2) y.2 * (S x.1) y.1) = ((T x.1) y.1 + t ^ 2 / 2 * (S x.1) y.1 - t * ((Vn y✝) x.1) y.1) * (S x.2) y.2 + ((T x.2) y.2 + t ^ 2 / 2 * (S x.2) y.2 - t * ((Vn y✝) x.2) y.2) * (S x.1) y.1 -/ ring
lemma pJ (f : V) : PSD fun a b => W a b f f := pWW.comp fun a => (a, f)
lemma pJ1 {f : V} (h : S f f = 1) (t : ℝ) : PSD fun a b => T a b + t ^ 2 / 2 * S a b - t * W a b f f :=
  ((pKW t).comp fun a => (a, f)).cg fun x y => by simp [TS, SS, WW, h]
lemma pJ2 {f : V} (h : S f f = 1) {t : ℝ} (t0 : 0 < t) (l : T f f ≤ t ^ 2 / 2) : PSD fun a b => t * S a b - W a b f f :=
  ((((pKW t).comp fun a => (f, a)).add (pS.cmul (sub_nonneg.2 l))).cmul (inv_pos.2 t0).le).cg fun x y => by
    --> ⊢ t * (S x) y - W x y f f = t⁻¹ * (TS (f, x) (f, y) + t ^ 2 / 2 * SS (f, x) (f, y) - t * WW (f, x) (f, y) + (t ^ 2 / 2 - (T f) f) * (S x) y)
    simp only [TS, SS, WW, h, W_sw x]; field_simp; /-> ⊢ t * (t * (S x) y - W f f x y) * 2 = (S x) y * ((T f) f * 2 + t ^ 2) - t * W f f x y * 2 + (S x) y * (t ^ 2 - (T f) f * 2) -/ ring
section
variable {F G : V2 → ℝ} {a τ : ℝ} (h : 0 < τ)
include h
lemma Sm.ofS (p : Sm SS F a) : Sm (N2 (τ ^ 4)) F (a * (1 / τ ^ 2)) :=
  p.mon _ (by positivity) ((pN2 le_rfl).cmul (c := 1 / τ ^ 4) (by positivity)) fun x y => by simp only [N2]; field_simp; /-> ⊢ TS x y + TS (Prod.swap x) (Prod.swap y) + τ ^ 4 * SS x y = τ ^ 4 * SS x y + (TS x y + TS (Prod.swap x) (Prod.swap y) + SS x y * 0) -/ ring
lemma Sm.ofW (p : Sm WW F a) : Sm (N2 (τ ^ 4)) F (a * (0.71 / τ)) :=
  p.mon _ (by positivity) (((pW2 (τ ^ 2)).cmul (sq_nonneg (0.71 / τ))).add (pWW.cmul (c := 0.0082) (by norm_num))) fun x y => by
    --> ⊢ (0.71 / τ) ^ 2 * N2 (τ ^ 4) x y = WW x y + ((0.71 / τ) ^ 2 * (N2 ((τ ^ 2) ^ 2) x y - 2 * τ ^ 2 * WW x y) + 82e-4 * WW x y)
    simp only [N2]; field_simp; /-> ⊢ 0.71 ^ 2 * (TS x y + TS (Prod.swap x) (Prod.swap y) + τ ^ 4 * SS x y) = τ ^ 2 * WW x y + (0.71 ^ 2 * (TS x y + TS (Prod.swap x) (Prod.swap y) + τ ^ 4 * SS x y - τ ^ 2 * WW x y * 2) + τ ^ 2 * WW x y * 82e-4) -/ ring
lemma Sm.ofT (p : Sm TS F a) : Sm (N2 (τ ^ 4)) F (a * 1) :=
  p.mon _ zero_le_one ((pTS.comp Prod.swap).add (pSS.cmul (c := τ ^ 4) (by positivity))) fun x y => by simp only [N2]; /-> ⊢ 1 ^ 2 * (TS x y + TS (Prod.swap x) (Prod.swap y) + τ ^ 4 * SS x y) = TS x y + (TS (Prod.swap x) (Prod.swap y) + τ ^ 4 * SS x y) -/ ring
end

section
variable (φ : ℕ → V)
def qq (s : Finset ℕ) : V →ₗ[ℝ] V := .id - ∑ m ∈ s, (S (φ m)).smulRight (φ m)
lemma qq_eq (s f) : qq φ s f = f - ∑ m ∈ s, S (φ m) f • φ m := by simp [qq]
/-- An orthonormal set of near-eigenfunctions. -/
structure ON (s : Finset ℕ) : Prop where
  o : ∀ i ∈ s, ∀ j ∈ s, S (φ i) (φ j) = if i = j then 1 else 0
  t : ∀ i ∈ s, T (φ i) (φ i) ≤ 98
  c : s.card ≤ 3
  h : ∀ i ∈ s, ∃ e f, Sm OM (fun x => hh x (φ i) + e * S x (φ i) - S x f) 0.1 ∧ S f f ≤ 100
variable {φ} {s r : Finset ℕ}
lemma ON.z (h : ON φ s) {m} (hm : m ∈ s) (f) : S (φ m) (qq φ s f) = 0 := by
  rw [qq_eq, map_sub, map_sum, sum_congr rfl fun j hj => by rw [map_smul, h.o m hm j hj]]; /-> ⊢ ((S (φ m)) f - ∑ j ∈ s, (S (φ j)) f • if m = j then 1 else 0) = 0 -/ simp [hm]
lemma ON.z' (h : ON φ s) {m} (hm : m ∈ s) (f) : S (qq φ s f) (φ m) = 0 := by rw [S_symm, h.z hm]
lemma ON.S (h : ON φ s) (f g) : S (qq φ s f) (qq φ s g) = S f g - ∑ m ∈ s, S (φ m) f * S (φ m) g := by
  rw [qq_eq φ s g, map_sub, map_sum, sum_eq_zero fun m hm => by simp [h.z' hm], qq_eq]; /-> ⊢ (Sol.S (f - ∑ m ∈ s, (Sol.S (φ m)) f • φ m)) g - 0 = (Sol.S f) g - ∑ m ∈ s, (Sol.S (φ m)) f * (Sol.S (φ m)) g -/ simp
lemma PSD.sum {X ι} (s : Finset ι) {K : ι → X → X → ℝ} (h : ∀ i, PSD (K i)) : PSD fun x y => ∑ i ∈ s, K i x y :=
  ⟨fun x y => sum_congr rfl fun i _ => (h i).1 x y, fun d => by simp only [bil, ev_sum]; /-> ⊢ 0 ≤ ∑ i ∈ s, ev d fun x => ev d (K i x) -/ exact sum_nonneg fun i _ => (h i).2 d⟩
lemma ON.pS (h : ON φ s) : PSD fun f g => Sol.S f g - Sol.S (qq φ s f) (qq φ s g) :=
  (PSD.sum s fun m => .rank fun f => Sol.S (φ m) f).cg fun f g => by rw [h.S]; /-> ⊢ (Sol.S f) g - ((Sol.S f) g - ∑ m ∈ s, (Sol.S (φ m)) f * (Sol.S (φ m)) g) = ∑ i ∈ s, (Sol.S (φ i)) f * (Sol.S (φ i)) g -/ ring
lemma PSD.at {X} {K : X → X → ℝ} (p : PSD K) (x) : 0 ≤ K x x := by simpa [bil] using p.2 [(1, x)]
lemma PSD.sm1 {X} {K : X → X → ℝ} (p : PSD K) {y c} (h : K y y ≤ c ^ 2) (hc : 0 ≤ c) : Sm K (fun x => K x y) c := by
  simpa using (p.sm [(1, y)]).le (nm_le (by simpa [bil]) hc)
lemma Sm.at1 {X} {K : X → X → ℝ} {F a} (p : Sm K F a) (k : PSD K) (x) : F x ^ 2 ≤ a ^ 2 * K x x := by simpa [bil] using p.sq k [(1, x)]
lemma ON.pT (h : ON φ s) : PSD fun f g => 2 * T f g + 600 * Sol.S f g - T (qq φ s f) (qq φ s g) := by
  refine PSD.form ((2 : ℝ) • T + (600 : ℝ) • Sol.S - T.compl₁₂ (qq φ s) (qq φ s)) (fun f g => by simp [T_symm f, S_symm f, T_symm (qq φ s f)]) fun f => ?_
  --> f : V  ⊢ 0 ≤ ((2 • T + 600 • Sol.S - LinearMap.compl₁₂ T (qq φ s) (qq φ s)) f) f
  have b := S_nn (qq φ s f); rw [h.S] at b
  --> b : 0 ≤ (Sol.S f) f - ∑ m ∈ s, (Sol.S (φ m)) f * (Sol.S (φ m)) f
  have c : T (∑ m ∈ s, Sol.S (φ m) f • φ m) (∑ m ∈ s, Sol.S (φ m) f • φ m) ≤ s.card * (98 * ∑ m ∈ s, Sol.S (φ m) f * Sol.S (φ m) f) := by
    rw [map_sum T, LinearMap.sum_apply]; simp only [map_sum]
    --> ⊢ ∑ x ∈ s, ∑ x_1 ∈ s, (T ((Sol.S (φ x)) f • φ x)) ((Sol.S (φ x_1)) f • φ x_1) ≤ …
    refine (sum_le_sum fun i a => sum_le_sum (g := fun j => 49 * (Sol.S (φ i) f * Sol.S (φ i) f) + 49 * (Sol.S (φ j) f * Sol.S (φ j) f)) fun j b => ?_).trans_eq ?_
    --> i : ℕ;  a : i ∈ s;  j : ℕ;  b : j ∈ s
    --> ⊢ (T ((Sol.S (φ i)) f • φ i)) ((Sol.S (φ j)) f • φ j) ≤ 49 * ((Sol.S (φ i)) f * (Sol.S (φ i)) f) + 49 * ((Sol.S (φ j)) f * (Sol.S (φ j)) f)
    · have := T_nn (Sol.S (φ i) f • φ i - Sol.S (φ j) f • φ j)
      --> this : 0 ≤ (T ((Sol.S (φ i)) f • φ i - (Sol.S (φ j)) f • φ j)) ((Sol.S (φ i)) f • φ i - (Sol.S (φ j)) f • φ j)
      simp [T_symm (φ j) (φ i)] at this ⊢
      --> this : (Sol.S (φ j)) f * ((Sol.S (φ i)) f * (T (φ i)) (φ j) - (Sol.S (φ j)) f * (T (φ j)) (φ j)) ≤ (Sol.S (φ i)) f * ((Sol.S (φ i)) f * (T (φ i)) (φ i) - (Sol.S (φ j)) f * (T (φ i)) (φ j))
      --> ⊢ (Sol.S (φ j)) f * ((Sol.S (φ i)) f * (T (φ i)) (φ j)) ≤ …
      nlinarith [mul_le_mul_of_nonneg_left (h.t i a) (sq_nonneg (Sol.S (φ i) f)), mul_le_mul_of_nonneg_left (h.t j b) (sq_nonneg (Sol.S (φ j) f))]
    --> ⊢ ∑ i ∈ s, ∑ i_1 ∈ s, (49 * ((Sol.S (φ i)) f * (Sol.S (φ i)) f) + 49 * ((Sol.S (φ i_1)) f * (Sol.S (φ i_1)) f)) = …
    · simp [sum_add_distrib, ← mul_sum]; /-> ⊢ ↑(#s) * (49 * ∑ i ∈ s, (Sol.S (φ i)) f * (Sol.S (φ i)) f) + ↑(#s) * (49 * ∑ i ∈ s, (Sol.S (φ i)) f * (Sol.S (φ i)) f) = ↑(#s) * (98 * ∑ i ∈ s, (Sol.S (φ i)) f * (Sol.S (φ i)) f) -/ ring
  have n : 0 ≤ ∑ m ∈ s, Sol.S (φ m) f * Sol.S (φ m) f := sum_nonneg fun _ _ => mul_self_nonneg _
  have : (s.card : ℝ) ≤ 3 := by exact_mod_cast h.c
  show 0 ≤ 2 * T f f + 600 * Sol.S f f - T (qq φ s f) (qq φ s f)
  rw [qq_eq]; generalize ∑ m ∈ s, Sol.S (φ m) f • φ m = p at *
  --> p : V;  c : (T p) p ≤ ↑(#s) * (98 * ∑ m ∈ s, (Sol.S (φ m)) f * (Sol.S (φ m)) f)
  --> ⊢ 0 ≤ 2 * (T f) f + 600 * (Sol.S f) f - (T (f - p)) (f - p)
  have := T_nn (f + p)
  --> this : 0 ≤ (T (f + p)) (f + p)
  simp at this ⊢; /-> this : 0 ≤ (T f) f + (T f) p + ((T p) f + (T p) p)  ⊢ (T f) f ≤ 2 * (T f) f + 600 * (Sol.S f) f + ((T p) f - (T p) p) + (T f) p -/ nlinarith
variable (φ) in
def q2 (s r : Finset ℕ) (x : V2) : V2 := (qq φ s x.1, qq φ r x.2)
def Bil (F : V2 → ℝ) : Prop := ∃ B : LinearMap.BilinForm ℝ V, ∀ x, F x = B x.1 x.2
macro "isbil" F:term : tactic => `(tactic| (refine ⟨LinearMap.mk₂ ℝ (fun a b => $F (a, b)) ?_ ?_ ?_ ?_, fun _ => rfl⟩ <;> intros <;>
  simp only [aF, SS, WW, map_add, map_smul, LinearMap.add_apply, LinearMap.smul_apply, smul_eq_mul, W_add2, W_add4, W_smul2, W_smul4] <;> ring))
lemma bil_eqv {K : V2 → V2 → ℝ} (k : ∀ x, Bil (K x)) {g e : FS V2} (h : ∀ F, Bil F → ev g F = ev e F) (d) : bil K d g = bil K d e :=
  ev_congr fun x => h _ (k x)
/-- The part of `g` that the projection removes. -/
lemma split (hs : ON φ s) (g : FS V2) {η θ : ℕ → ℝ}
    (a : ∀ m ∈ s, Sm S1 (fun f => ev g (SS (φ m, f))) (η m)) (b : ∀ m ∈ r, Sm S1 (fun f => ev g (SS (f, φ m))) (θ m)) :
    ∃ (p : FS V2) (u v : ℕ → V), (∀ F, ev p F = ∑ m ∈ s, F (φ m, u m) + ∑ m ∈ r, F (v m, φ m)) ∧
      (∀ F, Bil F → ev g F = ev (push g (fun _ => 1) (q2 φ s r) ++ p) F) ∧
      (∀ m ∈ s, S (u m) (u m) ≤ η m ^ 2) ∧ ∀ m ∈ r, S (v m) (v m) ≤ θ m ^ 2 := by
  let u := fun m => tot (push g (fun x => S (φ m) x.1) Prod.snd)
  let v := fun m => tot (push g (fun x => S (φ m) x.2) Prod.fst)
  have k : ∀ (u : V) c, S u u ^ 2 ≤ c ^ 2 * S u u → S u u ≤ c ^ 2 := fun u c h => by
    --> u : V;  c : ℝ;  h : (S u) u ^ 2 ≤ c ^ 2 * (S u) u  ⊢ (S u) u ≤ c ^ 2
    by_contra n; /-> n : ¬(S u) u ≤ c ^ 2  ⊢ False -/ nlinarith [sq_nonneg c]
  refine ⟨s.toList.map (fun m => (1, (φ m, u m))) ++ r.toList.map fun m => (1, (qq φ s (v m), φ m)), u, fun m => qq φ s (v m),
    fun F => by simp [ev, Function.comp_def], fun F ⟨B, h⟩ => ?_, fun m hm => k _ _ ?_, fun m hm => (sub_nonneg.1 (hs.pS.at _)).trans (k _ _ ?_)⟩
  --> F : V2 → ℝ;  x✝ : Bil F;  B : LinearMap.BilinForm ℝ V;  h : ∀ (x : V2), F x = (B x.1) x.2
  --> ⊢ ev g F = ev (push g (fun x => 1) (q2 φ s r) ++ (List.map (fun m => (1, φ m, u m)) s.toList ++ List.map (fun m => (1, (qq φ s) (v m), φ m)) r.toList)) F
  · have l : ∀ (s : Finset ℕ) (f : ℕ → V2), ev (s.toList.map fun m => (1, f m)) F = ∑ m ∈ s, F (f m) := fun s f => by simp [ev, Function.comp_def]
    have e := fun m d => (ev_lin d ((B.flip (φ m)).comp (qq φ s))).symm
    --> e : ∀ (m : ℕ) (d : FS V), (B.flip (φ m) ∘ₗ qq φ s) (tot d) = ev d ⇑(B.flip (φ m) ∘ₗ qq φ s)
    simp only [LinearMap.comp_apply, LinearMap.BilinForm.flip_apply] at e
    --> e : ∀ (m : ℕ) (d : FS V), (B ((qq φ s) (tot d))) (φ m) = ev d ⇑(B.flip (φ m) ∘ₗ qq φ s)
    simp only [ev_app, l, h, u, v, e, ← ev_lin _ (B _), ev_push, ← ev_sum, ← ev_add]
    --> ⊢ ev g F = ev g fun x => 1 * (B (q2 φ s r x).1) (q2 φ s r x).2 + (∑ i ∈ s, (S (φ i)) x.1 * (B (φ i)) x.2 + ∑ i ∈ r, (S (φ i)) x.2 * (B.flip (φ i) ∘ₗ qq φ s) x.1)
    refine ev_congr fun x => ?_
    --> x : V2
    --> ⊢ F x = 1 * (B (q2 φ s r x).1) (q2 φ s r x).2 + (∑ i ∈ s, (S (φ i)) x.1 * (B (φ i)) x.2 + ∑ i ∈ r, (S (φ i)) x.2 * (B.flip (φ i) ∘ₗ qq φ s) x.1)
    simp only [h, q2, LinearMap.comp_apply, LinearMap.BilinForm.flip_apply]
    --> ⊢ (B x.1) x.2 = 1 * (B ((qq φ s) x.1)) ((qq φ r) x.2) + (… + ∑ i ∈ r, (S (φ i)) x.2 * (B ((qq φ s) x.1)) (φ i))
    rw [qq_eq φ r]; simp only [map_sub, map_sum, map_smul, smul_eq_mul]
    --> ⊢ (B x.1) x.2 = 1 * ((B ((qq φ s) x.1)) x.2 - ∑ x_1 ∈ r, (S (φ x_1)) x.2 * (B ((qq φ s) x.1)) (φ x_1)) + …
    rw [show B (qq φ s x.1) x.2 = B x.1 x.2 - ∑ m ∈ s, S (φ m) x.1 * B (φ m) x.2 by simp [qq_eq]]; /-> ⊢ (B x.1) x.2 = 1 * ((B x.1) x.2 - ∑ m ∈ s, (S (φ m)) x.1 * (B (φ m)) x.2 - …) + … -/ ring
  --> m : ℕ;  hm : m ∈ s  ⊢ (S (u m)) (u m) ^ 2 ≤ η m ^ 2 * (S (u m)) (u m)
  · convert! (a m hm).at1 pS (u m) using 2; /-> ⊢ (S (u m)) (u m) = ev g (SS (φ m, u m)) -/ exact (ev_lin _ _).symm.trans (ev_push ..)
  --> m : ℕ;  hm : m ∈ r  ⊢ (S (v m)) (v m) ^ 2 ≤ θ m ^ 2 * (S (v m)) (v m)
  · convert! (b m hm).at1 pS (v m) using 2; /-> ⊢ (S (v m)) (v m) = ev g (SS (v m, φ m)) -/ exact (ev_lin _ _).symm.trans ((ev_push ..).trans (ev_congr fun _ => mul_comm ..))
lemma ON.side (hs : ON φ s) {m} (hm : m ∈ s) {u : V} {η : ℝ} (h : Sol.S u u ≤ η ^ 2) (h0 : 0 ≤ η) :
    Sm SS (fun x => SS x (φ m, u)) η ∧ Sm WW (fun x => WW x (φ m, u)) (η * 3.75) ∧
    ∃ F, Sm (N2 (10 ^ 4)) F (η * 0.4) ∧ ∀ e x, Sol.S x.1 (φ m) = 0 → aF e x (φ m, u) = F x := by
  have o : Sol.S (φ m) (φ m) = 1 := by simpa using hs.o m hm m hm
  obtain ⟨e, f, a, b⟩ := hs.h m hm
  --> e : ℝ;  f : V;  a : Sm OM (fun x => (hh x) (φ m) + e * (Sol.S x) (φ m) - (Sol.S x) f) 0.1
  --> b : (Sol.S f) f ≤ 100
  have w : Sm WW (fun x => WW x (φ m, u)) (η * 3.75) := pWW.sm1 (by
    --> ⊢ WW (φ m, u) (φ m, u) ≤ (η * 3.75) ^ 2
    have := (pJ2 o (t := 14) (by norm_num) (by linarith [hs.t m hm])).at u
    --> this : 0 ≤ 14 * (Sol.S u) u - W u u (φ m) (φ m)
    simp only [WW, W_sw (φ m)]; nlinarith) (by positivity)
  have p := ((a.comp Prod.fst).mul ((Sol.pS.sm1 h h0).comp Prod.snd) (pOM.comp _) (Sol.pS.comp _)).mon 0.2 (by norm_num)
    (L := N2 (10 ^ 4)) ((((((pKato cA 50).add (pKato cB 50)).cmul (c := 0.02) (by norm_num)).comp Prod.fst).mul (Sol.pS.comp Prod.snd)).add
      (((pTS.comp Prod.swap).cmul (c := 0.04) (by norm_num)).add (pSS.cmul (c := 350) (by norm_num))))
    fun x y => by simp only [N2, OM, TS, SS]; /-> x y : V2  ⊢ (long) -/ ring
  --> p : Sm (N2 (10 ^ 4)) (fun x => ((hh x.1) (φ m) + e * (Sol.S x.1) (φ m) - (Sol.S x.1) f) * (Sol.S x.2) u) (0.1 * η * 0.2)
  have q := (pSS.sm1 (y := (f, u)) (c := 10 * η) (by simp only [SS]; nlinarith [S_nn u]) (by positivity)).ofS (τ := 10) (by norm_num)
  --> q : Sm (N2 (10 ^ 4)) (fun x => SS x (f, u)) (10 * η * (1 / 10 ^ 2))
  exact ⟨pSS.sm1 (by simpa [SS, o]) h0, w, _, ((p.add q).add (w.ofW (by norm_num))).le (by norm_num; /-> ⊢ 1 / 10 * η * (1 / 5) + 10 * η * (1 / 100) + η * (15 / 4) * (71 / 1000) ≤ η * (2 / 5) -/ linarith),
    fun e x z => by simp [aF, SS, z]; /-> a : Sm OM (fun x => (hh x) (φ m) + e✝ * (Sol.S x) (φ m) - (Sol.S x) f) 0.1;  p : Sm (N2 (10 ^ 4)) (fun x => ((hh x.1) (φ m) + e✝ * (Sol.S x.1) (φ m) - (Sol.S x.1) f) * (Sol.S x.2) u) (0.1 * η * 0.2);  x : V2;  z : (Sol.S x.1) (φ m) = 0  ⊢ (hh x.1) (φ m) * (Sol.S x.2) u = ((hh x.1) (φ m) - (Sol.S x.1) f) * (Sol.S x.2) u + (Sol.S x.1) f * (Sol.S x.2) u -/ ring⟩

lemma aF_symm (e x y) : aF e x y = aF e y x := by simp only [aF, pSS.1 x, pWW.1 x, hh_symm x.1, hh_symm x.2, S_symm x.1, S_symm x.2]
lemma aF_ge {e} (h : 0 ≤ e) (d) : bil (N2 0) d d ≤ 2 * bil (aF e) d d + 1936 * bil SS d d := by
  simp only [← bil_mul, ← bil_add]
  --> ⊢ bil (N2 0) d d ≤ bil (fun x y => 2 * aF e x y + 1936 * SS x y) d d
  exact ((((pV2 cA 44).cmul (c := 7 / 11) (by norm_num)).add ((pV2 cB 44).cmul (c := 4 / 11) (by norm_num))).add
    ((pWW.add (pSS.cmul h)).cmul zero_le_two)).le (fun x y => by simp only [aF, N2, hh_eq, TS, Prod.fst_swap, Prod.snd_swap]; ring) d
lemma N2_eq (μ d) : bil (N2 μ) d d = bil (N2 0) d d + μ * bil SS d d := by
  rw [← bil_mul, ← bil_add]; /-> ⊢ bil (N2 μ) d d = bil (fun x y => N2 0 x y + μ * SS x y) d d -/ exact bil_congr fun x y => by simp [N2]
lemma PSD.nm {X} {K : X → X → ℝ} (k : PSD K) {e a} (p : Sm K (fun x => ev e (K x)) a) : bil K e e ≤ a ^ 2 := by
  have := p.sq k e; rw [← bil] at this; by_contra n; /-> this : bil K e e ^ 2 ≤ a ^ 2 * bil K e e;  n : ¬bil K e e ≤ a ^ 2  ⊢ False -/ nlinarith [sq_nonneg a]
def rho' (e : ℝ) (g ref J : FS V2) (x : V2) : ℝ := ev g (aF e x) + ev ref (WW x) + ev J (SS x)
lemma project (hs : ON φ s) (hr : ON φ r) (g ref J Lg : FS V2) {η θ : ℕ → ℝ} {e H ε : ℝ} (e0 : 0 ≤ e)
    (a : ∀ m ∈ s, Sm S1 (fun f => ev g (SS (φ m, f))) (η m) ∧ Sm S1 (fun f => ev ref (WW (φ m, f)) + ev Lg (SS (φ m, f))) 0.4)
    (b : ∀ m ∈ r, Sm S1 (fun f => ev g (SS (f, φ m))) (θ m) ∧ Sm S1 (fun f => ev ref (WW (f, φ m)) + ev Lg (SS (f, φ m))) 0.4)
    (hH : ∑ m ∈ s, η m + ∑ m ∈ r, θ m ≤ H) (hL : ∀ x, ev Lg (SS (q2 φ s r x)) = 0) (nJ : bil SS J J ≤ 0.1 ^ 2)
    (ng : bil SS g g ≤ 0.00015) (ag : bil (aF e) g g ≤ 0.05) (hρ : Sm (N2 (30 ^ 4)) (rho' e g ref (J ++ Lg)) ε) :
    let G := push g (fun _ => 1) (q2 φ s r)
    Sm SS (fun x => ev g (SS x) - ev G (SS x)) H ∧ Sm WW (fun x => ev g (WW x) - ev G (WW x)) (H * 3.75) ∧
    (∃ F, Sm (N2 (10 ^ 4)) F (H * 0.4) ∧ ∀ x, ev g (aF e (q2 φ s r x)) - ev G (aF e (q2 φ s r x)) = F (q2 φ s r x)) ∧
    |bil (aF e) G G + 2 * bil WW ref G - (bil (aF e) g g + 2 * bil WW ref g + 2 * bil SS Lg g) + ε ^ 2| ≤ ε ^ 2 + 2.5 * H + 410000 * H ^ 2 := by
  intro G
  --> G : FS V2
  --> ⊢ Sm SS (fun x => ev g (SS x) - ev G (SS x)) H ∧ Sm WW (fun x => ev g (WW x) - ev G (WW x)) (H * 3.75) ∧ (∃ F, Sm (N2 (10 ^ 4)) F (H * 0.4) ∧ ∀ (x : V2), ev g (aF e (q2 φ s r x)) - ev G (aF e (q2 φ s r x)) = F (q2 φ s r x)) ∧ |bil (aF e) G G + 2 * bil WW ref G - (bil (aF e) g g + 2 * bil WW ref g + 2 * bil SS Lg g) + ε ^ 2| ≤ ε ^ 2 + 2.5 * H + 410000 * H ^ 2
  obtain ⟨p, u, v, p1, p2, p3, p4⟩ := split hs g (fun m h => (a m h).1) fun m h => (b m h).1
  --> p : FS V2;  u v : ℕ → V;  p1 : ∀ (F : V2 → ℝ), ev p F = ∑ m ∈ s, F (φ m, u m) + ∑ m ∈ r, F (v m, φ m)
  --> p2 : ∀ (F : V2 → ℝ), Bil F → ev g F = ev (push g (fun x => 1) (q2 φ s r) ++ p) F
  --> p3 : ∀ m ∈ s, (S (u m)) (u m) ≤ η m ^ 2;  p4 : ∀ m ∈ r, (S (v m)) (v m) ≤ θ m ^ 2
  have A := fun m h => hs.side h (p3 m h) (a m h).1.1
  --> A : ∀ m ∈ s, Sm SS (fun x => SS x (φ m, u m)) (η m) ∧ Sm WW (fun x => WW x (φ m, u m)) (η m * 3.75) ∧ ∃ F, Sm (N2 (10 ^ 4)) F (η m * 0.4) ∧ ∀ (e : ℝ) (x : V2), (S x.1) (φ m) = 0 → aF e x (φ m, u m) = F x
  have B := fun m h => hr.side h (p4 m h) (b m h).1.1
  --> B : ∀ m ∈ r, Sm SS (fun x => SS x (φ m, v m)) (θ m) ∧ Sm WW (fun x => WW x (φ m, v m)) (θ m * 3.75) ∧ ∃ F, Sm (N2 (10 ^ 4)) F (θ m * 0.4) ∧ ∀ (e : ℝ) (x : V2), (S x.1) (φ m) = 0 → aF e x (φ m, v m) = F x
  have kS : ∀ x, Bil (SS x) := fun x => by isbil (SS x)
  have kW : ∀ x, Bil (WW x) := fun x => by isbil (WW x)
  have kA : ∀ x, Bil (aF e x) := fun x => by isbil (aF e x)
  have le : ∀ c : ℝ, 0 ≤ c → ∑ m ∈ s, η m * c + ∑ m ∈ r, θ m * c ≤ H * c := fun c h => by rw [← sum_mul, ← sum_mul, ← add_mul]; /-> c : ℝ;  h : 0 ≤ c  ⊢ (∑ i ∈ s, η i + ∑ i ∈ r, θ i) * c ≤ H * c -/ gcongr
  have sS : Sm SS (fun x => ev p (SS x)) H := (((Sm.sum s fun m h => (A m h).1).add (.sum r fun m h =>
    ((B m h).1.comp Prod.swap).ck fun x y => (SS_sw x y).symm)).le hH).cg fun x => by simp only [p1, ← SS_sw x (v _, _)]; /-> x : V2  ⊢ ∑ m ∈ s, SS x (φ m, u m) + ∑ x_1 ∈ r, SS (Prod.swap x) (v x_1, φ x_1).swap = ∑ m ∈ s, SS x (φ m, u m) + ∑ i ∈ r, SS (Prod.swap x) (φ i, v i) -/ rfl
  have sW : Sm WW (fun x => ev p (WW x)) (H * 3.75) := (((Sm.sum s fun m h => (A m h).2.1).add (.sum r fun m h =>
    ((B m h).2.1.comp Prod.swap).ck fun x y => (WW_sw x y).symm)).le (le _ (by norm_num))).cg fun x => by simp only [p1, ← WW_sw x (v _, _)]; /-> x : V2  ⊢ ∑ m ∈ s, WW x (φ m, u m) + ∑ x_1 ∈ r, WW (Prod.swap x) (v x_1, φ x_1).swap = ∑ m ∈ s, WW x (φ m, u m) + ∑ i ∈ r, WW (Prod.swap x) (φ i, v i) -/ rfl
  obtain ⟨F, f1, f2⟩ : ∃ F, Sm (N2 (10 ^ 4)) F (H * 0.4) ∧ ∀ x, ev p (aF e (q2 φ s r x)) = F (q2 φ s r x) := by
    choose! F f1 f2 using fun m h => (A m h).2.2
    --> F : ℕ → V2 → ℝ;  f1 : ∀ m ∈ s, Sm (N2 (10 ^ 4)) (F m) (η m * 0.4)
    --> f2 : ∀ m ∈ s, ∀ (e : ℝ) (x : V2), (S x.1) (φ m) = 0 → aF e x (φ m, u m) = F m x
    choose! F' g1 g2 using fun m h => (B m h).2.2
    --> F' : ℕ → V2 → ℝ;  g1 : ∀ m ∈ r, Sm (N2 (10 ^ 4)) (F' m) (θ m * 0.4)
    --> g2 : ∀ m ∈ r, ∀ (e : ℝ) (x : V2), (S x.1) (φ m) = 0 → aF e x (φ m, v m) = F' m x
    refine ⟨_, ((Sm.sum s f1).add (.sum r fun m h => ((g1 m h).comp Prod.swap).ck fun x y => by
      --> m : ℕ;  h : m ∈ r;  x y : V × V  ⊢ N2 (10 ^ 4) x y = N2 (10 ^ 4) x.swap y.swap
      simp only [N2, SS_sw, Prod.swap_swap]; ring)).le (le _ (by norm_num)), fun x => (p1 _).trans
      (congrArg₂ _ (sum_congr rfl fun m h => f2 m h _ _ (hs.z' h _)) (sum_congr rfl fun m h => .trans ?_ (g2 m h e _ (hr.z' h _))))⟩
    --> x : V2;  m : ℕ;  h : m ∈ r  ⊢ aF e (q2 φ s r x) (v m, φ m) = aF e (Prod.swap (q2 φ s r x)) (φ m, v m)
    simp [aF, SS, WW, W_sw _ (v m)]; ring
  refine ⟨sS.cg fun x => by simp [p2 _ (kS x), G], sW.cg fun x => by simp [p2 _ (kW x), G], ⟨F, f1, fun x => by simp [p2 _ (kA _), G, f2]⟩, ?_⟩
  --> ⊢ |bil (aF e) G G + 2 * bil WW ref G - (bil (aF e) g g + 2 * bil WW ref g + 2 * bil SS Lg g) + ε ^ 2| ≤ ε ^ 2 + 2.5 * H + 410000 * H ^ 2
  have H0 := sS.1
  --> H0 : 0 ≤ H
  have bG : ∀ K, bil K G G = bil (fun x y => K (q2 φ s r x) (q2 φ s r y)) g g := fun K => by simp [G, bil_push]
  have nG : bil (N2 (10 ^ 4)) G G ≤ 1.6 ^ 2 := by
    have m := fun {K L : V → V → ℝ} (a : PSD K) (b : PSD L) => (a.comp Prod.fst).mul (b.comp Prod.snd)
    --> m : ∀ {K L : V → V → ℝ}, PSD K → PSD L → PSD fun x y => K x.1 y.1 * L x.2 y.2
    have t := (pT.cmul zero_le_two).add (pS.cmul (c := 600) (by norm_num))
    --> t : PSD fun x y => 2 * (T x) y + 600 * (S x) y
    have := ((((m hs.pT (pS.comp (qq φ r))).add (m t hr.pS)).add ((m (pS.comp (qq φ s)) hr.pT).add (m hs.pS t))).add
      (((m hs.pS (pS.comp (qq φ r))).add (m pS hr.pS)).cmul (c := 10 ^ 4) (by norm_num))).le
      (K := fun x y => N2 (10 ^ 4) (q2 φ s r x) (q2 φ s r y)) (L := fun x y => 2 * N2 5600 x y)
      (fun x y => by simp only [N2, TS, SS, q2, Prod.fst_swap, Prod.snd_swap]; ring) g
    --> this : bil (fun x y => N2 (10 ^ 4) (q2 φ s r x) (q2 φ s r y)) g g ≤ bil (fun x y => 2 * N2 5600 x y) g g
    rw [bil_mul, N2_eq] at this; rw [bG]; have hg := aF_ge e0 g; refine this.trans ?_; norm_num at ng ag ⊢; /-> this : bil (fun x y => N2 (10 ^ 4) (q2 φ s r x) (q2 φ s r y)) g g ≤ 2 * (bil (N2 0) g g + 5600 * bil SS g g);  hg : bil (N2 0) g g ≤ 2 * bil (aF e) g g + 1936 * bil SS g g;  ng : bil SS g g ≤ 3 / 20000;  ag : bil (aF e) g g ≤ 1 / 20  ⊢ 2 * (bil (N2 0) g g + 5600 * bil SS g g) ≤ 64 / 25 -/ linarith only [hg, ng, ag]
  have h1 : |bil (aF e) G p| ≤ H * 0.4 * 1.6 := by simpa [bil, G, f2] using f1.at (nm_le nG (by norm_num))
  have h2 := sS.at (nm_le nJ (by norm_num))
  --> h2 : |ev J fun x => ev p (SS x)| ≤ H * 0.1
  have h3 : |bil WW p ref + bil SS p Lg| ≤ H * 0.4 := by
    have k : ∀ {F : V → ℝ} {u : V} {c : ℝ}, Sm S1 F 0.4 → S u u ≤ c ^ 2 → 0 ≤ c → |F u| ≤ c * 0.4 := fun {F u c} a b h =>
      abs_le.2 (abs_le_of_sq_le_sq' (b := c * 0.4) (a := F u) (by linarith [show F u ^ 2 ≤ 0.4 ^ 2 * S u u from a.at1 pS u]) (by positivity))
    rw [bil, bil, ← ev_add, p1]
    --> ⊢ |∑ m ∈ s, (ev ref (WW (φ m, u m)) + ev Lg (SS (φ m, u m))) + ∑ m ∈ r, (ev ref (WW (v m, φ m)) + ev Lg (SS (v m, φ m)))| ≤ H * 0.4
    exact (abs_add_le ..).trans ((add_le_add ((abs_sum_le_sum_abs ..).trans (sum_le_sum fun m h => k (a m h).2 (p3 m h) (a m h).1.1))
      ((abs_sum_le_sum_abs ..).trans (sum_le_sum fun m h => k (b m h).2 (p4 m h) (b m h).1.1))).trans (le _ (by norm_num)))
  have h4 := hρ.neg.lin (pN2 (by norm_num)) p (t := 1 / 2) (by norm_num)
  --> h4 : 0 ≤ (2 * ev p fun x => -rho' e g ref (J ++ Lg) x) + 1 / 2 * bil (N2 (30 ^ 4)) p p + ε ^ 2 / (1 / 2)
  have h5 := pSS.nm sS; have h6 := aF_ge e0 p; have h7 := (pN2 le_rfl).2 p
  --> h5 : bil SS p p ≤ H ^ 2;  h6 : bil (N2 0) p p ≤ 2 * bil (aF e) p p + 1936 * bil SS p p
  --> h7 : 0 ≤ bil (N2 0) p p
  have h8 : bil SS G Lg = 0 := by simp [bil, G, hL]
  simp only [ev_neg, rho', ev_app, ev_add, N2_eq (30 ^ 4)] at h4
  --> h4 : 0 ≤ 2 * -(((ev p fun x => ev g (aF e x)) + ev p fun x => ev ref (WW x)) + ((ev p fun x => ev J (SS x)) + ev p fun x => ev Lg (SS x))) + 1 / 2 * (bil (N2 0) p p + 30 ^ 4 * bil SS p p) + ε ^ 2 / (1 / 2)
  simp only [← bil.eq_1] at h2 h4
  --> h2 : |bil SS J p| ≤ H * 0.1
  --> h4 : 0 ≤ 2 * -(bil (aF e) p g + bil WW p ref + (bil SS p J + bil SS p Lg)) + … + ε ^ 2 / (1 / 2)
  have E := fun {K} k d => show bil K d g = bil K d (G ++ p) from bil_eqv k p2 d
  --> E : ∀ {K : V2 → V2 → ℝ}, (∀ (x : V2), Bil (K x)) → ∀ (d : FS V2), bil K d g = bil K d (G ++ p)
  rw [E kA] at h4
  --> h4 : 0 ≤ 2 * -(bil (aF e) p (G ++ p) + bil WW p ref + (bil SS p J + bil SS p Lg)) + … + ε ^ 2 / (1 / 2)
  rw [E kA g, bil_symm (aF_symm e) g, E kA, E kW, E kS]
  --> ⊢ |bil (aF e) G G + 2 * bil WW ref G - (bil (aF e) (G ++ p) (G ++ p) + 2 * bil WW ref (G ++ p) + 2 * bil SS Lg (G ++ p)) + ε ^ 2| ≤ ε ^ 2 + 2.5 * H + 410000 * H ^ 2
  simp only [bil_app_l, bil_app_r, bil_symm (aF_symm e) p G, bil_symm pWW.1 ref p, bil_symm pSS.1 Lg, bil_symm pSS.1 J] at h2 h4 ⊢
  --> h2 : |bil SS p J| ≤ H * 0.1
  --> h4 : 0 ≤ 2 * -(bil (aF e) G p + bil (aF e) p p + bil WW p ref + (bil SS p J + bil SS p Lg)) + … + ε ^ 2 / (1 / 2)
  --> ⊢ |bil (aF e) G G + 2 * bil WW ref G - (bil (aF e) G G + bil (aF e) G p + (bil (aF e) G p + bil (aF e) p p) + 2 * (bil WW ref G + bil WW p ref) + 2 * (bil SS G Lg + bil SS p Lg)) + ε ^ 2| ≤ ε ^ 2 + 2.5 * H + 410000 * H ^ 2
  rw [abs_le] at h1 h2 h3 ⊢
  --> h1 : -(H * 0.4 * 1.6) ≤ bil (aF e) G p ∧ bil (aF e) G p ≤ H * 0.4 * 1.6
  --> h3 : -(H * 0.4) ≤ bil WW p ref + bil SS p Lg ∧ bil WW p ref + bil SS p Lg ≤ H * 0.4
  --> h2 : -(H * 0.1) ≤ bil SS p J ∧ bil SS p J ≤ H * 0.1
  --> ⊢ -(ε ^ 2 + 2.5 * H + 410000 * H ^ 2) ≤ … ∧ bil (aF e) G G + 2 * bil WW ref G - (bil (aF e) G G + bil (aF e) G p + (bil (aF e) G p + bil (aF e) p p) + 2 * (bil WW ref G + bil WW p ref) + 2 * (bil SS G Lg + bil SS p Lg)) + ε ^ 2 ≤ ε ^ 2 + 2.5 * H + 410000 * H ^ 2
  constructor <;> linarith [h1.1, h1.2, h2.1, h2.2, h3.1, h3.2, sq_nonneg H]

def Jt (a b : V) (c : ℝ) (x y : V2) : ℝ := (W x.1 y.1 a a + W x.1 y.1 b b - c * S x.1 y.1) * S x.2 y.2
def aJ (e : ℝ) (a b : V) (x y : V2) : ℝ := aF e x y + (Jt a b 0 x y + Jt a b 0 x.swap y.swap)
lemma pJt (a b) : PSD (Jt a b 0) := ((((pJ a).add (pJ b)).comp Prod.fst).mul (pS.comp Prod.snd)).cg (by simp [Jt])
lemma meanf {a b : V} (ha : S a a = 1) (hb : S b b = 1) {ta tb τ c1 c2 eJ χ m : ℝ}
    (n : 0 < ta ∧ 0 < tb ∧ 0 < τ ∧ 0 ≤ m ∧ 2 * (ta + tb) ≤ m ^ 2 ∧ 0 ≤ c1 + c2 ∧ c1 + c2 ≤ m ^ 2) (la : T a a ≤ ta ^ 2 / 2) (lb : T b b ≤ tb ^ 2 / 2)
    {G u J : FS V2} (hχ : nm SS (G ++ sm (-1) u) ≤ χ) (nu : bil SS u u ≤ 0.013 ^ 2)
    (hJ : Sm SS (fun x => ev u (fun y => Jt a b c1 x y + Jt a b c2 x.swap y.swap) - ev J (SS x)) eJ) :
    Sm (N2 (τ ^ 4)) (fun x => ev G (fun y => Jt a b c1 x y + Jt a b c2 x.swap y.swap) - ev J (SS x)) (m * χ * (1.42 / τ) + (eJ + (c1 + c2) * χ) / τ ^ 2) ∧
    |bil (fun x y => Jt a b c1 x y + Jt a b c2 x.swap y.swap) G G - bil SS u J| ≤ eJ * (0.013 + 2 * χ) + 2 * χ * nm SS J + m ^ 2 * χ ^ 2 := by
  obtain ⟨a0, b0, τ0, m0, m1, c0, c3⟩ := n
  --> a0 : 0 < ta;  b0 : 0 < tb;  τ0 : 0 < τ;  m0 : 0 ≤ m;  m1 : 2 * (ta + tb) ≤ m ^ 2;  c0 : 0 ≤ c1 + c2
  --> c3 : c1 + c2 ≤ m ^ 2
  have P := (pJt a b).add ((pJt a b).comp Prod.swap)
  --> P : PSD fun x y => Jt a b 0 x y + Jt a b 0 (Prod.swap x) (Prod.swap y)
  have two := fun {K : V → V → ℝ} (k : PSD K) => ((k.comp Prod.fst).mul (pS.comp Prod.snd)).add ((k.comp Prod.snd).mul (pS.comp Prod.fst))
  --> two : ∀ {K : V → V → ℝ}, PSD K → PSD fun x y => K x.1 y.1 * (S x.2) y.2 + K x.2 y.2 * (S x.1) y.1
  have e : ∀ x y, Jt a b c1 x y + Jt a b c2 x.swap y.swap = (Jt a b 0 x y + Jt a b 0 x.swap y.swap) - (c1 + c2) * SS x y := fun x y => by simp [Jt, SS]; /-> x y : V2  ⊢ (W x.1 y.1 a a + W x.1 y.1 b b - c1 * (S x.1) y.1) * (S x.2) y.2 + (W x.2 y.2 a a + W x.2 y.2 b b - c2 * (S x.2) y.2) * (S x.1) y.1 = (W x.1 y.1 a a + W x.1 y.1 b b) * (S x.2) y.2 + (W x.2 y.2 a a + W x.2 y.2 b b) * (S x.1) y.1 - (c1 + c2) * ((S x.1) y.1 * (S x.2) y.2) -/ ring
  have up := ((two ((pJ2 ha a0 la).add (pJ2 hb b0 lb))).add (pSS.cmul (sub_nonneg.2 m1))).le (L := fun x y => m ^ 2 * SS x y)
    (K := fun x y => Jt a b 0 x y + Jt a b 0 x.swap y.swap) (fun x y => by simp [Jt, SS]; ring) (G ++ sm (-1) u)
  --> up : bil (fun x y => Jt a b 0 x y + Jt a b 0 (Prod.swap x) (Prod.swap y)) (G ++ sm (-1) u) (G ++ sm (-1) u) ≤ bil (fun x y => m ^ 2 * SS x y) (G ++ sm (-1) u) (G ++ sm (-1) u)
  rw [bil_mul] at up
  --> up : … ≤ m ^ 2 * bil SS (G ++ sm (-1) u) (G ++ sm (-1) u)
  have χ0 := (nm_nn ..).trans hχ
  --> χ0 : 0 ≤ χ
  have s1 := ((P.sm _).le ((nm_mono m0 up).trans (mul_le_mul_of_nonneg_left hχ m0))).mon (L := N2 (τ ^ 4)) (1.42 / τ) (by positivity)
    (((two ((pJ1 ha (τ ^ 2)).add (pJ1 hb (τ ^ 2)))).cmul (c := 1.0082 / τ ^ 2) (by positivity)).add (P.cmul (c := 0.0082) (by norm_num)))
    fun x y => by simp only [Jt, N2, TS, SS, Prod.fst_swap, Prod.snd_swap]; field_simp; ring
  --> s1 : Sm (N2 (τ ^ 4)) (fun x => ev (G ++ sm (-1) u) fun y => Jt a b 0 x y + Jt a b 0 (Prod.swap x) (Prod.swap y)) (m * χ * (1.42 / τ))
  simp only [e] at hJ ⊢
  --> hJ : Sm SS (fun x => (ev u fun y => Jt a b 0 x y + Jt a b 0 (Prod.swap x) (Prod.swap y) - (c1 + c2) * SS x y) - ev J (SS x)) eJ
  --> ⊢ Sm (N2 (τ ^ 4)) (fun x => (ev G fun y => Jt a b 0 x y + Jt a b 0 (Prod.swap x) (Prod.swap y) - (c1 + c2) * SS x y) - ev J (SS x)) … ∧ |bil (fun x y => Jt a b 0 x y + Jt a b 0 (Prod.swap x) (Prod.swap y) - (c1 + c2) * SS x y) G G - bil SS u J| ≤ …
  generalize hK : (fun x y : V2 => Jt a b 0 x y + Jt a b 0 x.swap y.swap) = K at P up
  --> K : V2 → V2 → ℝ;  hK : (fun x y => Jt a b 0 x y + Jt a b 0 (Prod.swap x) (Prod.swap y)) = K
  --> P : PSD K
  --> up : bil K (G ++ sm (-1) u) (G ++ sm (-1) u) ≤ m ^ 2 * bil SS (G ++ sm (-1) u) (G ++ sm (-1) u)
  simp only [fun x y => congrFun₂ hK x y] at s1 hJ ⊢
  --> s1 : Sm (N2 (τ ^ 4)) (fun x => ev (G ++ sm (-1) u) fun y => K x y) (m * χ * (1.42 / τ))
  --> hJ : Sm SS (fun x => (ev u fun y => K x y - (c1 + c2) * SS x y) - ev J (SS x)) eJ
  --> ⊢ Sm (N2 (τ ^ 4)) (fun x => (ev G fun y => K x y - (c1 + c2) * SS x y) - ev J (SS x)) … ∧ |bil (fun x y => K x y - (c1 + c2) * SS x y) G G - bil SS u J| ≤ …
  constructor
  --> ⊢ Sm (N2 (τ ^ 4)) (fun x => (ev G fun y => K x y - (c1 + c2) * SS x y) - ev J (SS x)) (m * χ * (1.42 / τ) + (eJ + (c1 + c2) * χ) / τ ^ 2)
  · refine ((s1.add ((hJ.sub (((pSS.sm _).le hχ).cmul (c1 + c2))).ofS τ0)).cg fun x => ?_).le (by rw [abs_of_nonneg c0, mul_one_div])
    --> x : V2
    --> ⊢ … = (ev (G ++ sm (-1) u) fun y => K x y) + ((ev u fun y => K x y - (c1 + c2) * SS x y) - ev J (SS x) - (c1 + c2) * ev (G ++ sm (-1) u) (SS x))
    simp only [ev_sub, ev_mul, ev_app, ev_sm]; /-> ⊢ ev G (K x) - (c1 + c2) * ev G (SS x) - ev J (SS x) = ((ev G fun y => K x y) + -1 * ev u fun y => K x y) + (ev u (K x) - (c1 + c2) * ev u (SS x) - ev J (SS x) - (c1 + c2) * (ev G (SS x) + -1 * ev u (SS x))) -/ ring
  --> ⊢ |bil (fun x y => K x y - (c1 + c2) * SS x y) G G - bil SS u J| ≤ eJ * (13e-3 + 2 * χ) + 2 * χ * nm SS J + m ^ 2 * χ ^ 2
  have h1 := hJ.at (nm_le nu (by norm_num)); have h2 := hJ.at hχ; have h3 := (pSS.sm J).at hχ
  --> h1 : |ev u fun x => (ev u fun y => K x y - (c1 + c2) * SS x y) - ev J (SS x)| ≤ eJ * 13e-3
  --> h2 : |ev (G ++ sm (-1) u) fun x => (ev u fun y => K x y - (c1 + c2) * SS x y) - ev J (SS x)| ≤ eJ * χ
  --> h3 : |ev (G ++ sm (-1) u) fun x => ev J (SS x)| ≤ nm SS J * χ
  have h4 := P.2 (G ++ sm (-1) u); have h5 := pSS.2 (G ++ sm (-1) u)
  --> h4 : 0 ≤ bil K (G ++ sm (-1) u) (G ++ sm (-1) u);  h5 : 0 ≤ bil SS (G ++ sm (-1) u) (G ++ sm (-1) u)
  have h6 := (pSS.sq _).symm.trans_le (pow_le_pow_left₀ (nm_nn ..) hχ 2)
  --> h6 : bil SS (G ++ sm (-1) u) (G ++ sm (-1) u) ≤ χ ^ 2
  have h7 := mul_le_mul_of_nonneg_left h6 (sq_nonneg m); have h8 := mul_le_mul_of_nonneg_right c3 h5; have h9 := mul_nonneg c0 h5
  --> h7 : m ^ 2 * bil SS (G ++ sm (-1) u) (G ++ sm (-1) u) ≤ m ^ 2 * χ ^ 2
  --> h8 : (c1 + c2) * bil SS (G ++ sm (-1) u) (G ++ sm (-1) u) ≤ m ^ 2 * bil SS (G ++ sm (-1) u) (G ++ sm (-1) u)
  --> h9 : 0 ≤ (c1 + c2) * bil SS (G ++ sm (-1) u) (G ++ sm (-1) u)
  simp only [ev_sub, ev_mul] at h1 h2; simp only [← bil.eq_1] at h1 h2 h3
  --> h1 : |bil K u u - (c1 + c2) * bil SS u u - bil SS u J| ≤ eJ * 13e-3
  --> h2 : |bil K (G ++ sm (-1) u) u - (c1 + c2) * bil SS (G ++ sm (-1) u) u - bil SS (G ++ sm (-1) u) J| ≤ eJ * χ
  --> h3 : |bil SS (G ++ sm (-1) u) J| ≤ nm SS J * χ
  simp only [bil_sub, bil_mul, bil_app_l, bil_app_r, bil_sm_l, bil_sm_r, bil_symm P.1 u G, bil_symm pSS.1 u G, abs_le] at h1 h2 h3 h4 h7 h8 h9 up ⊢
  --> h1 : -(eJ * 13e-3) ≤ … ∧ bil K u u - (c1 + c2) * bil SS u u - bil SS u J ≤ eJ * 13e-3
  --> h2 : -(eJ * χ) ≤ bil K G u + -1 * bil K u u - (c1 + c2) * (bil SS G u + -1 * bil SS u u) - (bil SS G J + -1 * bil SS u J) ∧ bil K G u + -1 * bil K u u - (c1 + c2) * (bil SS G u + -1 * bil SS u u) - (bil SS G J + -1 * bil SS u J) ≤ eJ * χ
  --> h3 : -(nm SS J * χ) ≤ bil SS G J + -1 * bil SS u J ∧ bil SS G J + -1 * bil SS u J ≤ nm SS J * χ
  --> h4 : 0 ≤ bil K G G + -1 * bil K G u + -1 * (bil K G u + -1 * bil K u u)
  --> h7 : m ^ 2 * (bil SS G G + -1 * bil SS G u + -1 * (bil SS G u + -1 * bil SS u u)) ≤ m ^ 2 * χ ^ 2
  --> h8 : (c1 + c2) * (bil SS G G + -1 * bil SS G u + -1 * (bil SS G u + -1 * bil SS u u)) ≤ m ^ 2 * (bil SS G G + -1 * bil SS G u + -1 * (bil SS G u + -1 * bil SS u u))
  --> h9 : 0 ≤ (c1 + c2) * (bil SS G G + -1 * bil SS G u + -1 * (bil SS G u + -1 * bil SS u u))
  --> up : bil K G G + -1 * bil K G u + -1 * (bil K G u + -1 * bil K u u) ≤ m ^ 2 * (bil SS G G + -1 * bil SS G u + -1 * (bil SS G u + -1 * bil SS u u))
  --> ⊢ -(… + m ^ 2 * χ ^ 2) ≤ bil K G G - (c1 + c2) * bil SS G G - bil SS u J ∧ bil K G G - (c1 + c2) * bil SS G G - bil SS u J ≤ eJ * (13e-3 + 2 * χ) + 2 * χ * nm SS J + m ^ 2 * χ ^ 2
  constructor <;> linarith [h1.1, h1.2, h2.1, h2.2, h3.1, h3.2]
end

def kO (u a b e : ℝ) (x y : HF) : ℝ := u * k1 x y + a * kV (fun _ => cA) x y + b * kV (fun _ => cB) x y + e * kS x y
def k2 (u a b e : ℝ) (x y : HF) : ℝ := kO u a b e x y + kO u a b e x.sw y.sw
def kF (e : ℝ) (x y : HF) : ℝ := k2 1 (-14) (-8) (e / 2) x y + kV id x y
def kN (x y : HF) : ℝ := kT x y + kS x y
lemma kF_ofV (e p q) : kF e (ofV p) (ofV q) = aF e p q := by
  simp only [kF, k2, kO, ofV_sw, k1_ofV, kV_ofV, kS_ofV, kW_ofV, aF, hh_eq, SS, TS, Prod.fst_swap, Prod.snd_swap]; ring
def Ct (K : HF → HF → ℝ) : Prop := (∀ x y, K x y = K y x) ∧ ∃ C, ∀ e, Sm kN (fun x => ev e (K x)) (C * nm kN e)
lemma Ct.add {K L} (a : Ct K) (b : Ct L) : Ct fun x y => K x y + L x y := by
  obtain ⟨s, C, a⟩ := a; obtain ⟨t, D, b⟩ := b
  --> s : ∀ (x y : HF), K x y = K y x;  C : ℝ;  a : ∀ (e : FS HF), Sm kN (fun x => ev e (K x)) (C * nm kN e)
  --> t : ∀ (x y : HF), L x y = L y x;  D : ℝ;  b : ∀ (e : FS HF), Sm kN (fun x => ev e (L x)) (D * nm kN e)
  exact ⟨fun x y => by simp only [s x, t x], C + D, fun e => by simpa only [ev_add, add_mul] using (a e).add (b e)⟩
lemma Ct.cmul {K} (c : ℝ) (a : Ct K) : Ct fun x y => c * K x y := by
  obtain ⟨s, C, a⟩ := a; /-> s : ∀ (x y : HF), K x y = K y x;  C : ℝ;  a : ∀ (e : FS HF), Sm kN (fun x => ev e (K x)) (C * nm kN e) -/ exact ⟨fun x y => by simp only [s x], |c| * C, fun e => by simpa only [ev_mul, mul_assoc] using (a e).cmul c⟩
lemma Ct.of {K M : HF → HF → ℝ} (k : PSD K) (m : PSD M) (h : ∀ x y, kN x y = K x y + M x y) : Ct K :=
  ⟨k.1, 1, fun e => ((k.sm e).mon 1 zero_le_one m (by simpa)).le (by simpa using! Real.sqrt_le_sqrt (m.le h e))⟩
lemma ctS : Ct kS := .of pkS pkT fun _ _ => add_comm ..
lemma ctV {c} (h : Cen c) : Ct (kV c) ∧ Ct fun x y => kV c x.sw y.sw := by
  have m := (pkK h 1).add ((pk1.comp HF.sw).add (pkS.cmul (c := 1 / 2) (by norm_num)))
  --> m : PSD fun x y => k1 x y + 1 ^ 2 / 2 * kS x y - 1 * kV c x y + (k1 x.sw y.sw + 1 / 2 * kS x y)
  exact ⟨.of (pkV h) m fun x y => by simp only [kN, kT]; ring, .of ((pkV h).comp _) (m.comp HF.sw) fun x y => by
    --> x y : HF
    --> ⊢ kN x y = kV c x.sw y.sw + (k1 x.sw y.sw + 1 ^ 2 / 2 * kS x.sw y.sw - 1 * kV c x.sw y.sw + (k1 x.sw.sw y.sw.sw + 1 / 2 * kS x.sw y.sw))
    simp only [kN, kT, kS_sw, show ∀ x : HF, x.sw.sw = x from fun _ => rfl]; /-> ⊢ k1 x y + k1 x.sw y.sw + kS x y = kV c x.sw y.sw + (k1 x.sw y.sw + 1 ^ 2 / 2 * kS x y - 1 * kV c x.sw y.sw + (k1 x y + 1 / 2 * kS x y)) -/ ring⟩
lemma cenA : Cen fun _ => cA := .inr ⟨_, .inl rfl, rfl⟩
lemma cenB : Cen fun _ => cB := .inr ⟨_, .inr rfl, rfl⟩
lemma ctF (e) : Ct (kF e) :=
  have a : Ct k1 := .of pk1 ((pk1.comp HF.sw).add pkS) fun _ _ => add_assoc ..
  have b := Ct.of (pk1.comp HF.sw) (pk1.add pkS) fun _ _ => by simp only [kN, kT]; /-> ⊢ k1 x✝¹ x✝ + k1 x✝¹.sw x✝.sw + kS x✝¹ x✝ = k1 x✝¹.sw x✝.sw + (k1 x✝¹ x✝ + kS x✝¹ x✝) -/ ring
  (((((a.cmul _).add ((ctV cenA).1.cmul _)).add ((ctV cenB).1.cmul _)).add (ctS.cmul _)).add
    ((((b.cmul _).add ((ctV cenA).2.cmul _)).add ((ctV cenB).2.cmul _)).add (.cmul _ (by simpa using ctS)))).add (ctV (.inl rfl)).1
lemma Ct.near {K} (k : Ct K) (g : FS HF) : ∀ᶠ δ in 𝓝[>] (0 : ℝ), ∀ d, nm kN (lift d ++ sm (-1) g) ≤ δ →
    Sm (N2 1) (fun x => ev d (fun y => K (ofV x) (ofV y)) - ev g (K (ofV x))) 1e-12 ∧
    |bil (fun x y => K (ofV x) (ofV y)) d d - bil K g g| ≤ 1e-12 := by
  obtain ⟨s, C, h⟩ := k
  --> s : ∀ (x y : HF), K x y = K y x;  C : ℝ;  h : ∀ (e : FS HF), Sm kN (fun x => ev e (K x)) (C * nm kN e)
  have t : Tendsto (fun δ => |C| * δ * (1 + δ + 2 * nm kN g)) (𝓝[>] 0) (𝓝 0) :=
    (Continuous.tendsto' (by fun_prop) _ _ (by simp)).mono_left nhdsWithin_le_nhds
  filter_upwards [t.eventually_le_const (u := 1e-12) (by norm_num)] with δ l d hd
  --> δ : ℝ;  l : |C| * δ * (1 + δ + 2 * nm kN g) ≤ 1e-12;  d : FS V2;  hd : nm kN (lift d ++ sm (-1) g) ≤ δ
  have := (nm_nn ..).trans hd; have := nm_nn kN g
  --> this✝ : 0 ≤ δ;  this : 0 ≤ nm kN g
  have p := (h _).le (mul_le_mul (le_abs_self C) hd (nm_nn ..) (abs_nonneg _))
  --> p : Sm kN (fun x => ev (lift d ++ sm (-1) g) (K x)) (|C| * δ)
  refine ⟨(((p.comp ofV).ck fun x y => by simp [N2, kN, kT, ofV_sw, k1_ofV, kS_ofV]).cg fun x => by simp [sub_eq_add_neg]).le (by nlinarith [p.1]), ?_⟩
  --> ⊢ |bil (fun x y => K (ofV x) (ofV y)) d d - bil K g g| ≤ 1e-12
  have a := p.at hd; have b := p.2 g
  --> a : |ev (lift d ++ sm (-1) g) fun x => ev (lift d ++ sm (-1) g) (K x)| ≤ |C| * δ * δ
  --> b : |ev g fun x => ev (lift d ++ sm (-1) g) (K x)| ≤ |C| * δ * nm kN g
  simp only [← bil.eq_1] at a b
  --> a : |bil K (lift d ++ sm (-1) g) (lift d ++ sm (-1) g)| ≤ |C| * δ * δ
  --> b : |bil K g (lift d ++ sm (-1) g)| ≤ |C| * δ * nm kN g
  simp only [bil_app_l, bil_app_r, bil_sm_l, bil_sm_r, bil_symm s g (lift d), bil_lift, abs_le] at a b ⊢
  --> a : -(|C| * δ * δ) ≤ bil (fun p q => K (ofV p) (ofV q)) d d + -1 * bil K (lift d) g + -1 * (bil K (lift d) g + -1 * bil K g g) ∧ bil (fun p q => K (ofV p) (ofV q)) d d + -1 * bil K (lift d) g + -1 * (bil K (lift d) g + -1 * bil K g g) ≤ |C| * δ * δ
  --> b : -(|C| * δ * nm kN g) ≤ bil K (lift d) g + -1 * bil K g g ∧ bil K (lift d) g + -1 * bil K g g ≤ |C| * δ * nm kN g
  --> ⊢ -1e-12 ≤ … ∧ bil (fun x y => K (ofV x) (ofV y)) d d - bil K g g ≤ 1e-12
  constructor <;> linarith [a.1, a.2, b.1, b.2, p.1]

end Sol
end
end Pair


/-! ## Poly -/
section Poly
open Polynomial Finset
noncomputable section
namespace Sol

def P1 (n : ℕ) (f : ℝ → ℝ) : Prop := ∃ p : ℝ[X], p.natDegree ≤ n ∧ f = fun x => p.eval x
variable {n m N : ℕ} {f g : ℝ → ℝ}
lemma P1.le (a : P1 n f) (m) (h : n ≤ m := by omega) : P1 m f := by
  obtain ⟨p, h', e⟩ := a; /-> p : ℝ[X];  h' : p.natDegree ≤ n;  e : f = fun x => eval x p -/ exact ⟨p, h'.trans h, e⟩
lemma P1.const (c : ℝ) : P1 n fun _ => c := ⟨C c, by simp, by simp⟩
lemma P1.id : P1 1 fun x => x := ⟨X, by simp, by simp⟩
lemma P1.add (a : P1 n f) (b : P1 n g) : P1 n fun x => f x + g x := by
  obtain ⟨p, h, rfl⟩ := a; obtain ⟨q, h', rfl⟩ := b; exact ⟨p + q, natDegree_add_le_of_degree_le h h', by simp⟩
lemma P1.mul (a : P1 n f) (b : P1 m g) : P1 (n + m) fun x => f x * g x := by
  obtain ⟨p, h, rfl⟩ := a; obtain ⟨q, h', rfl⟩ := b; exact ⟨p * q, natDegree_mul_le_of_le h h', by simp⟩
lemma P1.cg (a : P1 n f) (h : ∀ x, g x = f x := by intro x; ring) : P1 n g := by rwa [_root_.funext h]
lemma P1.cmul (c : ℝ) (a : P1 n f) : P1 n fun x => c * f x := (a.mul (.const (n := 0) c)).cg
lemma P1.sub (a : P1 n f) (b : P1 n g) : P1 n fun x => f x - g x := (a.add (b.cmul (-1))).cg
lemma P1.lin (a b : ℝ) : P1 1 fun x => a * x + b := (P1.id.cmul a).add (.const b)
lemma P1.pow (a : P1 n f) (k : ℕ) : P1 (n * k) fun x => f x ^ k := by
  induction k with
  | zero => simpa using P1.const 1
  | succ k ih => exact (ih.mul a).cg
lemma P1.sum {ι} (s : Finset ι) {f : ι → ℝ → ℝ} (h : ∀ i ∈ s, P1 n (f i)) : P1 n fun x => ∑ i ∈ s, f i x := by
  classical
  induction s using Finset.induction with
  --> h : ∀ i ∈ ∅, P1 n (f i)  ⊢ P1 n fun x => ∑ i ∈ ∅, f i x
  | empty => simpa using P1.const 0
  --> a : ι;  ha : a ∉ s;  ih : (∀ i ∈ s, P1 n (f i)) → P1 n fun x => ∑ i ∈ s, f i x
  --> h : ∀ i ∈ insert a s, P1 n (f i)  ⊢ P1 n fun x => ∑ i ∈ insert a s, f i x
  | insert a s ha ih => simpa [ha] using (h a (by simp)).add (ih fun i hi => h i (by simp [hi]))
lemma P1.comp (a : P1 n f) (b : P1 1 g) : P1 n fun x => f (g x) := by
  obtain ⟨p, h, rfl⟩ := a; obtain ⟨q, h', rfl⟩ := b
  exact ⟨p.comp q, natDegree_comp_le.trans (by nlinarith), by simp⟩
lemma P1.cont (a : P1 n f) : Continuous f := by obtain ⟨p, -, rfl⟩ := a; fun_prop
def dv (d : ℕ) (p : ℝ[X]) (x : ℝ) : ℝ := (derivative^[d] p).eval x
lemma P1.dv {p : ℝ[X]} (h : p.natDegree ≤ n) (d) : P1 n (dv d p) :=
  ⟨_, (natDegree_iterate_derivative p d).trans (by omega), rfl⟩
lemma dv_sum {ι} (s : Finset ι) (c : ι → ℝ) (p : ι → ℝ[X]) (d x) :
    dv d (∑ i ∈ s, c i • p i) x = ∑ i ∈ s, c i * dv d (p i) x := by
  simp [dv, iterate_derivative_sum, eval_finset_sum]
lemma deg_sum (c : ℕ → ℝ) (p : ℕ → ℝ[X]) (h : ∀ i < N, (p i).natDegree ≤ n) :
    (∑ i ∈ range N, c i • p i).natDegree ≤ n :=
  natDegree_sum_le_of_forall_le _ _ fun i hi => (natDegree_smul_le _ _).trans (h i (mem_range.1 hi))

def th (N j : ℕ) : ℝ := (2 * j + 1) / (2 * N) * Real.pi
def cx (N j : ℕ) : ℝ := Real.cos (th N j)
def cw (N j : ℕ) : ℝ :=
  ∑ k ∈ range N, (if k = 0 then 1 else 2) / N * Real.cos (k * th N j) * if k % 2 = 0 then 2 / (1 - (k : ℝ) ^ 2) else 0
lemma cx_mem {j} (h : j < N) : -1 < cx N j ∧ cx N j < 1 := by
  have h1 : (j : ℝ) + 1 ≤ N := by exact_mod_cast h
  have h0 : (0 : ℝ) < N := by linarith [j.cast_nonneg (α := ℝ)]
  have : 0 < Real.sin (th N j) := Real.sin_pos_of_pos_of_lt_pi (by unfold th; /-> ⊢ 0 < (2 * ↑j + 1) / (2 * ↑N) * Real.pi -/ positivity)
    (mul_lt_of_lt_one_left Real.pi_pos ((div_lt_one (by positivity)).2 (by linarith)))
  unfold cx; /-> ⊢ -1 < Real.cos (th N j) ∧ Real.cos (th N j) < 1 -/ constructor <;> nlinarith [Real.sin_sq_add_cos_sq (th N j)]
lemma cos_sum (k : ℤ) (h : |k| < 2 * N) : ∑ j ∈ range N, Real.cos (k * th N j) = if k = 0 then (N : ℝ) else 0 := by
  split_ifs with h0
  · simp [h0]
  have := Chebyshev.sumZeroes_T_of_not_dvd (n := N) (k := k) fun d => h0 (Int.eq_zero_of_abs_lt_dvd d h)
  have hN : N ≠ 0 := by have := abs_nonneg k; omega
  simpa [Chebyshev.sumZeroes, hN, th] using this
lemma P1.cheb (a : P1 n f) (h : n < N) (x : ℝ) : f x = ∑ j ∈ range N, f (cx N j) *
    ∑ k ∈ range N, (if k = 0 then 1 else 2) / N * Real.cos (k * th N j) * (Chebyshev.T ℝ k).eval x := by
  obtain ⟨p, hp, rfl⟩ := a
  --> p : ℝ[X];  hp : p.natDegree ≤ n
  --> ⊢ (fun x => eval x p) x = ∑ j ∈ range N, (fun x => eval x p) (cx N j) * …
  have hm : p ∈ degreeLT ℝ N := mem_degreeLT.2 (degree_le_natDegree.trans_lt (by exact_mod_cast hp.trans_lt h))
  rw [← Sequence.span_degreeLT (Chebyshev.chebyshevTsequence ℝ) (by simp)] at hm
  --> hm : p ∈ Submodule.span ℝ (↑(Chebyshev.chebyshevTsequence ℝ) '' Set.Iio N)
  clear hp
  induction hm using Submodule.span_induction with
  --> ⊢ (fun x => eval x 0) x = ∑ j ∈ range N, (fun x => eval x 0) (cx N j) * …
  | zero => simp
  --> q : ℝ[X];  hy✝ : q ∈ Submodule.span ℝ (↑(Chebyshev.chebyshevTsequence ℝ) '' Set.Iio N)
  --> a : (fun x => eval x p) x = ∑ j ∈ range N, (fun x => eval x p) (cx N j) * ∑ k ∈ range N, (if k = 0 then 1 else 2) / ↑N * Real.cos (↑k * th N j) * eval x (Chebyshev.T ℝ ↑k)
  --> b : (fun x => eval x q) x = ∑ j ∈ range N, (fun x => eval x q) (cx N j) * ∑ k ∈ range N, (if k = 0 then 1 else 2) / ↑N * Real.cos (↑k * th N j) * eval x (Chebyshev.T ℝ ↑k)
  --> ⊢ (fun x => eval x (p + q)) x = ∑ j ∈ range N, (fun x => eval x (p + q)) (cx N j) * …
  | add p q _ _ a b => simp only [eval_add, add_mul, sum_add_distrib]; /-> ⊢ eval x p + eval x q = ∑ x_1 ∈ range N, eval (cx N x_1) p * ∑ k ∈ range N, (if k = 0 then 1 else 2) / ↑N * Real.cos (↑k * th N x_1) * eval x (Chebyshev.T ℝ ↑k) + ∑ x_1 ∈ range N, eval (cx N x_1) q * ∑ k ∈ range N, (if k = 0 then 1 else 2) / ↑N * Real.cos (↑k * th N x_1) * eval x (Chebyshev.T ℝ ↑k) -/ exact congrArg₂ _ a b
  --> c : ℝ
  --> a : (fun x => eval x p) x = ∑ j ∈ range N, (fun x => eval x p) (cx N j) * ∑ k ∈ range N, (if k = 0 then 1 else 2) / ↑N * Real.cos (↑k * th N j) * eval x (Chebyshev.T ℝ ↑k)
  --> ⊢ (fun x => eval x (c • p)) x = ∑ j ∈ range N, (fun x => eval x (c • p)) (cx N j) * …
  | smul c p _ a => simp only [eval_smul, smul_eq_mul, mul_assoc c, ← mul_sum]; /-> ⊢ c * eval x p = c * ∑ i ∈ range N, eval (cx N i) p * ∑ k ∈ range N, (if k = 0 then 1 else 2) / ↑N * Real.cos (↑k * th N i) * eval x (Chebyshev.T ℝ ↑k) -/ exact congrArg _ a
  | mem p hp =>
    --> hp : p ∈ ↑(Chebyshev.chebyshevTsequence ℝ) '' Set.Iio N
    obtain ⟨l, (hl : l < N), rfl⟩ := hp
    --> l : ℕ;  hl : l < N
    --> ⊢ (fun x => eval x (↑(Chebyshev.chebyshevTsequence ℝ) l)) x = ∑ j ∈ range N, (fun x => eval x (↑(Chebyshev.chebyshevTsequence ℝ) l)) (cx N j) * …
    have hN : (N : ℝ) ≠ 0 := by exact_mod_cast (by omega : N ≠ 0)
    simp only [Chebyshev.chebyshevTsequence, cx, Chebyshev.T_real_cos, mul_sum]
    --> ⊢ eval x (Chebyshev.T ℝ ↑l) = ∑ x_1 ∈ range N, ∑ i ∈ range N, Real.cos (↑↑l * th N x_1) * ((if i = 0 then 1 else 2) / ↑N * Real.cos (↑i * th N x_1) * eval x (Chebyshev.T ℝ ↑i))
    rw [sum_comm, sum_congr rfl (g := fun k => if k = l then (Chebyshev.T ℝ k).eval x else 0)]
    --> ⊢ eval x (Chebyshev.T ℝ ↑l) = ∑ k ∈ range N, if k = l then eval x (Chebyshev.T ℝ ↑k) else 0
    · simp [hl]
    --> ⊢ ∀ x_1 ∈ range N, ∑ x_2 ∈ range N, Real.cos (↑↑l * th N x_2) * ((if x_1 = 0 then 1 else 2) / ↑N * Real.cos (↑x_1 * th N x_2) * eval x (Chebyshev.T ℝ ↑x_1)) = if x_1 = l then eval x (Chebyshev.T ℝ ↑x_1) else 0
    intro k hk
    --> k : ℕ;  hk : k ∈ range N
    --> ⊢ ∑ x_1 ∈ range N, Real.cos (↑↑l * th N x_1) * ((if k = 0 then 1 else 2) / ↑N * Real.cos (↑k * th N x_1) * eval x (Chebyshev.T ℝ ↑k)) = if k = l then eval x (Chebyshev.T ℝ ↑k) else 0
    rw [mem_range] at hk
    --> hk : k < N
    trans (if k = 0 then 1 else 2) / N * (Chebyshev.T ℝ k).eval x / 2 *
      (∑ j ∈ range N, Real.cos ((k + l : ℤ) * th N j) + ∑ j ∈ range N, Real.cos ((k - l : ℤ) * th N j))
    --> ⊢ … = (if k = 0 then 1 else 2) / ↑N * eval x (Chebyshev.T ℝ ↑k) / 2 * (∑ j ∈ range N, Real.cos (↑(↑k + ↑l) * th N j) + ∑ j ∈ range N, Real.cos (↑(↑k - ↑l) * th N j))
    · rw [← sum_add_distrib, mul_sum]; refine sum_congr rfl fun j _ => ?_
      --> j : ℕ;  x✝ : j ∈ range N
      --> ⊢ Real.cos (↑↑l * th N j) * ((if k = 0 then 1 else 2) / ↑N * Real.cos (↑k * th N j) * eval x (Chebyshev.T ℝ ↑k)) = … * (Real.cos (↑(↑k + ↑l) * th N j) + Real.cos (↑(↑k - ↑l) * th N j))
      push_cast; rw [add_mul, sub_mul, Real.cos_add, Real.cos_sub]; /-> ⊢ Real.cos (↑l * th N j) * … = … * (Real.cos (↑k * th N j) * Real.cos (↑l * th N j) - Real.sin (↑k * th N j) * Real.sin (↑l * th N j) + (Real.cos (↑k * th N j) * Real.cos (↑l * th N j) + Real.sin (↑k * th N j) * Real.sin (↑l * th N j))) -/ ring
    --> ⊢ (if k = 0 then 1 else 2) / ↑N * eval x (Chebyshev.T ℝ ↑k) / 2 * (∑ j ∈ range N, Real.cos (↑(↑k + ↑l) * th N j) + ∑ j ∈ range N, Real.cos (↑(↑k - ↑l) * th N j)) = …
    rw [cos_sum _ (by rw [abs_lt]; omega), cos_sum _ (by rw [abs_lt]; /-> ⊢ -(2 * ↑N) < ↑k - ↑l ∧ ↑k - ↑l < 2 * ↑N -/ omega)]
    --> ⊢ … * ((if ↑k + ↑l = 0 then ↑N else 0) + if ↑k - ↑l = 0 then ↑N else 0) = …
    split_ifs <;> first | omega | (field_simp; ring)
lemma int_T (k : ℕ) : ∫ x in (-1 : ℝ)..1, (Chebyshev.T ℝ k).eval x = if k % 2 = 0 then 2 / (1 - (k : ℝ) ^ 2) else 0 := by
  by_cases h1 : k = 1
  --> h1 : k = 1
  · simp [h1]
  --> h1 : ¬k = 1
  have hk : 1 - (k : ℝ) ^ 2 ≠ 0 := by
    rw [sub_ne_zero, ne_comm]; /-> ⊢ ↑k ^ 2 ≠ 1 -/ exact_mod_cast (by simpa using h1 : k ^ 2 ≠ 1)
  have e := intervalIntegral.integral_eq_sub_of_hasDerivAt (a := -1) (b := 1)
    (f' := fun x => (1 - (k : ℝ) ^ 2) * (Chebyshev.T ℝ k).eval x)
    (fun x _ => (Polynomial.hasDerivAt ((1 - X ^ 2) * derivative (Chebyshev.T ℝ k) + X * Chebyshev.T ℝ k) x).congr_deriv (by
      --> x : ℝ;  x✝ : x ∈ Set.uIcc (-1) 1
      --> ⊢ eval x (derivative ((1 - X ^ 2) * derivative (Chebyshev.T ℝ ↑k) + X * Chebyshev.T ℝ ↑k)) = (1 - ↑k ^ 2) * eval x (Chebyshev.T ℝ ↑k)
      have := congrArg (eval x) (Chebyshev.one_sub_X_sq_mul_derivative_derivative_T_eq_poly_in_T (R := ℝ) k)
      --> this : eval x ((1 - X ^ 2) * (⇑derivative)^[2] (Chebyshev.T ℝ ↑k)) = eval x (X * derivative (Chebyshev.T ℝ ↑k) - ↑↑k ^ 2 * Chebyshev.T ℝ ↑k)
      simp at this ⊢; linarith)) (Continuous.intervalIntegrable (by fun_prop) _ _)
  --> e : ∫ (y : ℝ) in -1..1, (1 - ↑k ^ 2) * eval y (Chebyshev.T ℝ ↑k) = eval 1 ((1 - X ^ 2) * derivative (Chebyshev.T ℝ ↑k) + X * Chebyshev.T ℝ ↑k) - eval (-1) ((1 - X ^ 2) * derivative (Chebyshev.T ℝ ↑k) + X * Chebyshev.T ℝ ↑k)
  rw [intervalIntegral.integral_const_mul] at e
  --> e : (1 - ↑k ^ 2) * ∫ (x : ℝ) in -1..1, eval x (Chebyshev.T ℝ ↑k) = …
  rw [← mul_right_inj' hk, e]
  --> ⊢ eval 1 ((1 - X ^ 2) * derivative (Chebyshev.T ℝ ↑k) + X * Chebyshev.T ℝ ↑k) - eval (-1) ((1 - X ^ 2) * derivative (Chebyshev.T ℝ ↑k) + X * Chebyshev.T ℝ ↑k) = (1 - ↑k ^ 2) * …
  rcases Nat.even_or_odd k with h | h
  --> h : Even k
  · simp [Nat.even_iff.1 h, h.neg_one_pow]; field_simp; /-> ⊢ 1 + 1 = 2 -/ ring
  --> h : Odd k
  · simp [Nat.odd_iff.1 h, h.neg_one_pow]
lemma P1.quad (a : P1 n f) (h : n < N) : ∫ x in (-1 : ℝ)..1, f x = ∑ j ∈ range N, cw N j * f (cx N j) := by
  rw [intervalIntegral.integral_congr fun x _ => a.cheb h x,
    intervalIntegral.integral_finset_sum fun j _ => Continuous.intervalIntegrable (by fun_prop) _ _]
  --> ⊢ ∑ i ∈ range N, ∫ (x : ℝ) in -1..1, f (cx N i) * ∑ k ∈ range N, (if k = 0 then 1 else 2) / ↑N * Real.cos (↑k * th N i) * eval x (Chebyshev.T ℝ ↑k) = ∑ j ∈ range N, cw N j * f (cx N j)
  refine sum_congr rfl fun j _ => ?_
  --> j : ℕ;  x✝ : j ∈ range N
  --> ⊢ ∫ (x : ℝ) in -1..1, f (cx N j) * ∑ k ∈ range N, (if k = 0 then 1 else 2) / ↑N * Real.cos (↑k * th N j) * eval x (Chebyshev.T ℝ ↑k) = cw N j * f (cx N j)
  rw [intervalIntegral.integral_const_mul, mul_comm,
    intervalIntegral.integral_finset_sum fun j _ => Continuous.intervalIntegrable (by fun_prop) _ _]
  --> ⊢ (∑ i ∈ range N, ∫ (x : ℝ) in -1..1, (if i = 0 then 1 else 2) / ↑N * Real.cos (↑i * th N j) * eval x (Chebyshev.T ℝ ↑i)) * f (cx N j) = cw N j * f (cx N j)
  simp only [intervalIntegral.integral_const_mul, int_T, cw]
def sx (N j : ℕ) : ℝ := (cx N j + 1) / 2
lemma P1.half (a : P1 n f) : P1 n fun x => f ((x + 1) / 2) := a.comp (P1.lin (1 / 2) (1 / 2)).cg
lemma P1.quad' (a : P1 n f) (h : n < N) : ∫ x in (0 : ℝ)..1, f x = (∑ j ∈ range N, cw N j * f (sx N j)) / 2 := by
  refine Eq.trans ?_ (congrArg (· / 2) (a.half.quad h))
  --> ⊢ ∫ (x : ℝ) in 0..1, f x = (∫ (x : ℝ) in -1..1, f ((x + 1) / 2)) / 2
  simp only [add_div]
  --> ⊢ ∫ (x : ℝ) in 0..1, f x = (∫ (x : ℝ) in -1..1, f (x / 2 + 1 / 2)) / 2
  rw [intervalIntegral.integral_comp_div_add _ two_ne_zero]; /-> ⊢ ∫ (x : ℝ) in 0..1, f x = (2 • ∫ (x : ℝ) in -1 / 2 + 1 / 2..1 / 2 + 1 / 2, f x) / 2 -/ norm_num
def supN (N : ℕ) (f : ℕ → ℝ) : ℝ := √(2 * ∑ j ∈ range N, f j ^ 2)
lemma supN_nn (N f) : 0 ≤ supN N f := Real.sqrt_nonneg _
lemma P1.sup (a : P1 n fun x => g x) (h : n < N) (e : ∀ x, |x| ≤ 1 → f x ^ 2 = g x) {x} (hx : |x| ≤ 1) :
    |f x| ≤ supN N fun j => f (cx N j) := by
  refine Real.abs_le_sqrt ?_
  --> ⊢ f x ^ 2 ≤ 2 * ∑ j ∈ range N, (fun j => f (cx N j)) j ^ 2
  have hN : (0 : ℝ) < N := by exact_mod_cast (by omega : 0 < N)
  rw [e x hx, a.cheb h x, mul_sum]
  --> ⊢ ∑ j ∈ range N, g (cx N j) * ∑ k ∈ range N, (if k = 0 then 1 else 2) / ↑N * Real.cos (↑k * th N j) * eval x (Chebyshev.T ℝ ↑k) ≤ ∑ i ∈ range N, 2 * (fun j => f (cx N j)) i ^ 2
  refine sum_le_sum fun j _ => ?_
  --> j : ℕ;  x✝ : j ∈ range N  ⊢ … ≤ 2 * (fun j => f (cx N j)) j ^ 2
  rw [← e (cx N j) (Real.abs_cos_le_one _), mul_comm]
  --> ⊢ (∑ k ∈ range N, …) * f (cx N j) ^ 2 ≤ 2 * (fun j => f (cx N j)) j ^ 2
  gcongr
  --> ⊢ ∑ k ∈ range N, (if k = 0 then 1 else 2) / ↑N * Real.cos (↑k * th N j) * eval x (Chebyshev.T ℝ ↑k) ≤ 2
  refine (sum_le_sum (g := fun _ => (2 : ℝ) / N * 1 * 1) fun k _ => (le_abs_self _).trans ?_).trans (by simp; field_simp; /-> ⊢ 1 ≤ 1 -/ rfl)
  --> k : ℕ;  x✝ : k ∈ range N
  --> ⊢ |(if k = 0 then 1 else 2) / ↑N * Real.cos (↑k * th N j) * eval x (Chebyshev.T ℝ ↑k)| ≤ 2 / ↑N * 1 * 1
  rw [abs_mul, abs_mul, abs_div, abs_of_pos hN]
  --> ⊢ |if k = 0 then 1 else 2| / ↑N * |Real.cos (↑k * th N j)| * |eval x (Chebyshev.T ℝ ↑k)| ≤ 2 / ↑N * 1 * 1
  gcongr
  --> ⊢ |if k = 0 then 1 else 2| ≤ 2
  · split_ifs <;> norm_num
  --> ⊢ |Real.cos (↑k * th N j)| ≤ 1
  · exact Real.abs_cos_le_one _
  --> ⊢ |eval x (Chebyshev.T ℝ ↑k)| ≤ 1
  · exact Chebyshev.abs_eval_T_real_le_one _ hx
lemma P1.sup' (a : P1 n fun x => g x) (h : n < N) (e : ∀ x, x ≤ 1 → f x ^ 2 = g x) {x} (h0 : 0 ≤ x) (h1 : x ≤ 1) :
    |f x| ≤ supN N fun j => f (sx N j) := by
  have := a.half.sup (f := fun x => f ((x + 1) / 2)) h (fun x hx => e _ (by linarith [(abs_le.1 hx).2]))
    (x := 2 * x - 1) (abs_le.2 ⟨by linarith, by linarith⟩)
  --> this : |f ((2 * x - 1 + 1) / 2)| ≤ supN N fun j => f ((cx N j + 1) / 2)
  simpa [sx] using this

def lag (N : ℕ) (v : ℕ → ℝ) (i : ℕ) (x : ℝ) : ℝ := ∏ j ∈ range N, if j = i then 1 else (x - v j) / (v i - v j)
lemma lag_eq (v i x) : lag N v i x = (Lagrange.basis (range N) v i).eval x := by
  simp [lag, Lagrange.basis, eval_prod, Lagrange.basisDivisor, prod_ite, filter_ne', div_eq_inv_mul]
lemma P1.lag {v i} (hv : Set.InjOn v (range N)) (h : i < N) : P1 (N - 1) (lag N v i) :=
  ⟨_, by simpa using (Lagrange.natDegree_basis hv (mem_range.2 h)).le, _root_.funext (lag_eq v i)⟩
lemma P1.interp {v} (a : P1 n f) (h : n < N) (hv : Set.InjOn v (range N)) (x) :
    f x = ∑ i ∈ range N, f (v i) * Sol.lag N v i x := by
  obtain ⟨p, hp, rfl⟩ := a
  --> p : ℝ[X];  hp : p.natDegree ≤ n
  --> ⊢ (fun x => eval x p) x = ∑ i ∈ range N, (fun x => eval x p) (v i) * Sol.lag N v i x
  have := Lagrange.eq_interpolate (f := p) hv (degree_le_natDegree.trans_lt (by simpa using hp.trans_lt h))
  --> this : p = (Lagrange.interpolate (range N) v) fun i => eval (v i) p
  simpa [eval_finset_sum, lag_eq] using congrArg (eval x) this

def recP (c : ℕ → ℕ → ℝ) (n : ℕ) : ℝ[X] :=
  if n = 0 then C (c 0 3) else c (n - 1) 0 • (X * recP c (n - 1)) + c (n - 1) 1 • recP c (n - 1) - c (n - 1) 2 • recP c (n - 2)
lemma recP_deg (c n) : (recP c n).natDegree ≤ n := by
  induction n using Nat.strong_induction_on with | _ n ih =>
  --> ih : ∀ m < n, (recP c m).natDegree ≤ m
  rw [recP]; split_ifs with h
  --> h : n = 0  ⊢ (C (c 0 3)).natDegree ≤ n
  · simp
  --> h : ¬n = 0
  --> ⊢ (c (n - 1) 0 • (X * recP c (n - 1)) + c (n - 1) 1 • recP c (n - 1) - c (n - 1) 2 • recP c (n - 2)).natDegree ≤ n
  have a := ih (n - 1) (by omega); have b := ih (n - 2) (by omega)
  --> a : (recP c (n - 1)).natDegree ≤ n - 1;  b : (recP c (n - 2)).natDegree ≤ n - 2
  refine (natDegree_sub_le _ _).trans (max_le (natDegree_add_le_of_degree_le ?_ ?_) ?_) <;>
    refine (natDegree_smul_le _ _).trans ?_
  --> ⊢ (X * recP c (n - 1)).natDegree ≤ n
  · exact (natDegree_mul_le_of_le natDegree_X_le a).trans (by omega)
  --> ⊢ (recP c (n - 1)).natDegree ≤ n
  all_goals omega
lemma dv_X (p : ℝ[X]) (d x) : dv d (X * p) x = x * dv d p x + d * dv (d - 1) p x := by
  simp [dv, mul_comm X p, iterate_derivative_mul_X]; /-> ⊢ eval x ((⇑derivative)^[d] p) * x = x * eval x ((⇑derivative)^[d] p) -/ ring
lemma recP_eq (c : ℕ → ℕ → ℝ) (x : ℝ) (F : ℕ → ℕ → ℝ)
    (h : ∀ n d, F n d = if n = 0 then (if d = 0 then c 0 3 else 0) else
      (c (n - 1) 0 * x + c (n - 1) 1) * F (n - 1) d + d * c (n - 1) 0 * F (n - 1) (d - 1) - c (n - 1) 2 * F (n - 2) d) (n d) :
    F n d = dv d (recP c n) x := by
  induction n using Nat.strong_induction_on generalizing d with | _ n ih =>
  --> ih : ∀ m < n, ∀ (d : ℕ), F m d = dv d (recP c m) x
  rw [h, recP]; split_ifs with h0 h1
  --> h0 : n = 0;  h1 : d = 0  ⊢ c 0 3 = dv d (C (c 0 3)) x
  · simp [dv, h1]
  --> h0 : n = 0;  h1 : ¬d = 0  ⊢ 0 = dv d (C (c 0 3)) x
  · simp [dv, iterate_derivative_C (Nat.pos_of_ne_zero h1)]
  --> h0 : ¬n = 0
  --> ⊢ (c (n - 1) 0 * x + c (n - 1) 1) * F (n - 1) d + ↑d * c (n - 1) 0 * F (n - 1) (d - 1) - c (n - 1) 2 * F (n - 2) d = dv d (c (n - 1) 0 • (X * recP c (n - 1)) + c (n - 1) 1 • recP c (n - 1) - c (n - 1) 2 • recP c (n - 2)) x
  have := dv_X (recP c (n - 1)) d x
  --> this : dv d (X * recP c (n - 1)) x = x * dv d (recP c (n - 1)) x + ↑d * dv (d - 1) (recP c (n - 1)) x
  simp only [ih (n - 1) (by omega), ih (n - 2) (by omega), dv, iterate_derivative_sub, iterate_map_add,
    iterate_derivative_smul, eval_sub, eval_add, eval_smul, smul_eq_mul] at this ⊢
  --> this : eval x ((⇑derivative)^[d] (X * recP c (n - 1))) = x * eval x ((⇑derivative)^[d] (recP c (n - 1))) + ↑d * eval x ((⇑derivative)^[d - 1] (recP c (n - 1)))
  --> ⊢ (c (n - 1) 0 * x + c (n - 1) 1) * eval x ((⇑derivative)^[d] (recP c (n - 1))) + ↑d * c (n - 1) 0 * eval x ((⇑derivative)^[d - 1] (recP c (n - 1))) - c (n - 1) 2 * eval x ((⇑derivative)^[d] (recP c (n - 2))) = c (n - 1) 0 * eval x ((⇑derivative)^[d] (X * recP c (n - 1))) + c (n - 1) 1 * eval x ((⇑derivative)^[d] (recP c (n - 1))) - c (n - 1) 2 * eval x ((⇑derivative)^[d] (recP c (n - 2)))
  rw [this]; /-> ⊢ … = c (n - 1) 0 * (x * … + ↑d * eval x ((⇑derivative)^[d - 1] (recP c (n - 1)))) + c (n - 1) 1 * eval x ((⇑derivative)^[d] (recP c (n - 1))) - … -/ ring

structure PP (n m : ℕ) (F : ℝ → ℝ → ℝ) : Prop where
  c : Continuous fun p : ℝ × ℝ => F p.1 p.2
  l : ∀ e, P1 n fun s => F s e
  r : ∀ s, P1 m fun e => F s e
variable {F G : ℝ → ℝ → ℝ} {n' m' : ℕ}
lemma PP.tp (a : P1 n f) (b : P1 m g) : PP n m fun s e => f s * g e :=
  ⟨a.cont.fst'.mul b.cont.snd', fun e => (a.cmul (g e)).cg, fun _ => b.cmul _⟩
lemma PP.add (a : PP n m F) (b : PP n m G) : PP n m fun s e => F s e + G s e :=
  ⟨a.c.add b.c, fun e => (a.l e).add (b.l e), fun e => (a.r e).add (b.r e)⟩
lemma PP.mul (a : PP n m F) (b : PP n' m' G) : PP (n + n') (m + m') fun s e => F s e * G s e :=
  ⟨a.c.mul b.c, fun e => (a.l e).mul (b.l e), fun e => (a.r e).mul (b.r e)⟩
lemma PP.le (a : PP n m F) (n' m') (h : n ≤ n' ∧ m ≤ m' := by omega) : PP n' m' F :=
  ⟨a.c, fun e => (a.l e).le _ h.1, fun e => (a.r e).le _ h.2⟩

end Sol
end
end Poly


/-! ## Cyl -/
section Cyl
open MeasureTheory Filter Asymptotics Topology Set
noncomputable section
namespace Sol

def ww (x : Space) : ℂ := ⟨x 0, x 1⟩
def ph (x : Space) : ℝ := (ww x).arg
def rho (x : Space) : ℝ := ‖ww x‖
lemma rho_sq (x) : rho x ^ 2 = x 0 ^ 2 + x 1 ^ 2 := by simp [rho, Complex.sq_norm, ww]; ring
lemma rho_cos (x) : rho x * Real.cos (ph x) = x 0 := Complex.norm_mul_cos_arg _
lemma rho_sin (x) : rho x * Real.sin (ph x) = x 1 := Complex.norm_mul_sin_arg _
@[fun_prop] lemma ww_cont : Continuous ww := by
  unfold ww; simp only [Complex.mk_eq_add_mul_I]; fun_prop
@[fun_prop] lemma rho_cont : Continuous rho := ww_cont.norm
@[fun_prop] lemma ph_meas : Measurable ph := Complex.measurable_arg.comp ww_cont.measurable

lemma cyl (G : ℝ → ℝ → ℝ) (k : ℝ → ℝ) (h : Integrable fun x : Space => G (rho x ^ 2) (x 2) * k (ph x)) :
    ∫ x : Space, G (rho x ^ 2) (x 2) * k (ph x) =
      (∫ z, ∫ r in Ioi 0, r * G (r ^ 2) z) * ∫ t in -Real.pi..Real.pi, k t := by
  let E : ℝ × ℂ ≃ᵐ Space := ((MeasurableEquiv.refl ℝ).prodCongr Complex.measurableEquivPi).trans
    ((MeasurableEquiv.piFinSuccAbove (fun _ => ℝ) 2).symm.trans (MeasurableEquiv.toLp 2 _))
  have mp : MeasurePreserving E (volume.prod volume) volume :=
    ((PiLp.volume_preserving_toLp (Fin 3)).comp (volume_preserving_piFinSuccAbove (fun _ => ℝ) 2).symm).comp
      ((MeasurePreserving.id volume).prod Complex.volume_preserving_equiv_pi)
  have hi : Integrable (fun p : ℝ × ℂ => G (‖p.2‖ ^ 2) p.1 * k p.2.arg) (volume.prod volume) :=
    (mp.integrable_comp_emb E.measurableEmbedding).2 h
  rw [← mp.integral_comp', ← integral_mul_const]
  --> ⊢ ∫ (x : ℝ × ℂ), G (rho (E x) ^ 2) ((E x).ofLp 2) * k (ph (E x)) ∂volume.prod volume = ∫ (a : ℝ), (∫ (r : ℝ) in Ioi 0, r * G (r ^ 2) a) * ∫ (t : ℝ) in -Real.pi..Real.pi, k t
  refine (integral_prod _ hi).trans (congrArg _ (funext fun z => ?_))
  --> z : ℝ
  --> ⊢ ∫ (y : ℂ), G (‖(z, y).2‖ ^ 2) (z, y).1 * k (z, y).2.arg = (∫ (r : ℝ) in Ioi 0, r * G (r ^ 2) z) * ∫ (t : ℝ) in -Real.pi..Real.pi, k t
  rw [← Complex.integral_comp_polarCoord_symm, intervalIntegral.integral_of_le (by linarith [Real.pi_pos]),
    integral_Ioc_eq_integral_Ioo, ← setIntegral_prod_mul]
  --> ⊢ ∫ (p : ℝ × ℝ) in polarCoord.target, p.1 • (G (‖(z, ↑Complex.polarCoord.symm p).2‖ ^ 2) (z, ↑Complex.polarCoord.symm p).1 * k (z, ↑Complex.polarCoord.symm p).2.arg) = ∫ (z_1 : ℝ × ℝ) in Ioi 0 ×ˢ Ioo (-Real.pi) Real.pi, z_1.1 * G (z_1.1 ^ 2) z * k z_1.2 ∂volume.prod volume
  refine setIntegral_congr_fun polarCoord.open_target.measurableSet fun p hp => ?_
  --> p : ℝ × ℝ;  hp : p ∈ polarCoord.target  ⊢ … = p.1 * G (p.1 ^ 2) z * k p.2
  have := Complex.polarCoord.right_inv (show p ∈ Complex.polarCoord.target from hp)
  --> this : ↑Complex.polarCoord (↑Complex.polarCoord.symm p) = p
  rw [Complex.polarCoord_apply, Prod.ext_iff] at this
  --> this : (‖↑Complex.polarCoord.symm p‖, (↑Complex.polarCoord.symm p).arg).1 = p.1 ∧ (‖↑Complex.polarCoord.symm p‖, (↑Complex.polarCoord.symm p).arg).2 = p.2
  simp only at this
  --> this : ‖↑Complex.polarCoord.symm p‖ = p.1 ∧ (↑Complex.polarCoord.symm p).arg = p.2
  simp only [this.1, this.2, smul_eq_mul, mul_assoc]

/-- Coordinates `r`, `z` about a point of the axis. -/
lemma cyl_r (F : ℝ → ℝ) (z : ℝ) : ∫ r in Ioi 0, r * F √(r ^ 2 + z ^ 2) = ∫ r in Ioi |z|, r * F r := by
  have im : (fun r => √(r ^ 2 + z ^ 2)) '' Ioi 0 = Ioi |z| := by
    ext t; constructor
    --> t : ℝ  ⊢ t ∈ (fun r => √(r ^ 2 + z ^ 2)) '' Ioi 0 → t ∈ Ioi |z|
    · rintro ⟨r, (h : 0 < r), rfl⟩; /-> r : ℝ;  h : 0 < r  ⊢ (fun r => √(r ^ 2 + z ^ 2)) r ∈ Ioi |z| -/ exact Real.lt_sqrt_of_sq_lt (by simp; /-> ⊢ 0 < r ^ 2 -/ positivity)
    --> t : ℝ  ⊢ t ∈ Ioi |z| → t ∈ (fun r => √(r ^ 2 + z ^ 2)) '' Ioi 0
    · intro (h : |z| < t)
      --> h : |z| < t
      have h2 : 0 < t ^ 2 - z ^ 2 := by nlinarith [abs_nonneg z, sq_abs z]
      exact ⟨√(t ^ 2 - z ^ 2), Real.sqrt_pos.2 h2, by
        --> ⊢ (fun r => √(r ^ 2 + z ^ 2)) √(t ^ 2 - z ^ 2) = t
        simp [Real.sq_sqrt h2.le, Real.sqrt_sq ((abs_nonneg z).trans h.le)]⟩
  rw [← im, integral_image_eq_integral_abs_deriv_smul (f' := fun r => r / √(r ^ 2 + z ^ 2)) measurableSet_Ioi]
  --> ⊢ … = ∫ (x : ℝ) in Ioi 0, |x / √(x ^ 2 + z ^ 2)| • (√(x ^ 2 + z ^ 2) * F √(x ^ 2 + z ^ 2))
  · refine setIntegral_congr_fun measurableSet_Ioi fun r (h : 0 < r) => ?_
    --> r : ℝ;  h : 0 < r
    --> ⊢ r * F √(r ^ 2 + z ^ 2) = |r / √(r ^ 2 + z ^ 2)| • (√(r ^ 2 + z ^ 2) * F √(r ^ 2 + z ^ 2))
    rw [abs_of_pos (by positivity), smul_eq_mul]; /-> ⊢ r * F √(r ^ 2 + z ^ 2) = r / √(r ^ 2 + z ^ 2) * (√(r ^ 2 + z ^ 2) * F √(r ^ 2 + z ^ 2)) -/ field_simp
  --> ⊢ ∀ x ∈ Ioi 0, HasDerivWithinAt (fun r => √(r ^ 2 + z ^ 2)) (x / √(x ^ 2 + z ^ 2)) (Ioi 0) x
  · intro r (h : 0 < r)
    --> r : ℝ;  h : 0 < r  ⊢ HasDerivWithinAt (fun r => √(r ^ 2 + z ^ 2)) (r / √(r ^ 2 + z ^ 2)) (Ioi 0) r
    exact ((((hasDerivAt_pow 2 r).add_const (z ^ 2)).sqrt (by positivity)).congr_deriv (by simp; ring)).hasDerivWithinAt
  --> ⊢ InjOn (fun r => √(r ^ 2 + z ^ 2)) (Ioi 0)
  · refine StrictMonoOn.injOn fun a (ha : 0 < a) b _ h => Real.sqrt_lt_sqrt (by positivity) (by nlinarith)

def ax (c : ℝ) : Space := !₂[0, 0, c]
lemma dist_ax (x c) : ‖x - ax c‖ = √(rho x ^ 2 + (x 2 - c) ^ 2) := by
  rw [← Real.sqrt_sq (norm_nonneg _), nsq, rho_sq]; /-> ⊢ √((x.ofLp 0 - (ax c).ofLp 0) ^ 2 + (x.ofLp 1 - (ax c).ofLp 1) ^ 2 + (x.ofLp 2 - (ax c).ofLp 2) ^ 2) = √(x.ofLp 0 ^ 2 + x.ofLp 1 ^ 2 + (x.ofLp 2 - c) ^ 2) -/ simp [ax]
lemma sph (c : ℝ) (F : ℝ → ℝ → ℝ) (k : ℝ → ℝ)
    (h : Integrable fun x : Space => F ‖x - ax c‖ (x 2 - c) * k (ph x)) :
    ∫ x : Space, F ‖x - ax c‖ (x 2 - c) * k (ph x) =
      (∫ z, ∫ r in Ioi |z|, r * F r z) * ∫ t in -Real.pi..Real.pi, k t := by
  simp only [dist_ax] at h ⊢
  --> h : Integrable (fun x => F (√(rho x ^ 2 + (x.ofLp 2 - c) ^ 2)) (x.ofLp 2 - c) * k (ph x)) volume
  --> ⊢ ∫ (x : Space), F (√(rho x ^ 2 + (x.ofLp 2 - c) ^ 2)) (x.ofLp 2 - c) * k (ph x) = …
  rw [cyl (fun q z => F √(q + (z - c) ^ 2) (z - c)) k h,
    integral_sub_right_eq_self (fun z => ∫ r in Ioi 0, r * F √(r ^ 2 + z ^ 2) z) c]
  --> ⊢ (∫ (x : ℝ), ∫ (r : ℝ) in Ioi 0, r * F (√(r ^ 2 + x ^ 2)) x ∂volume) * ∫ (t : ℝ) in -Real.pi..Real.pi, k t = …
  simp only [fun z => cyl_r (F · z) z]

def cone : Set (ℝ × ℝ) := {p | |p.1| < p.2}
lemma cone_int (F : ℝ × ℝ → ℝ) (h : IntegrableOn F cone) : ∫ z, ∫ r in Ioi |z|, F (z, r) = ∫ p in cone, F p := by
  have m : MeasurableSet cone := measurableSet_lt (by fun_prop) measurable_snd
  rw [← integral_indicator m, Measure.volume_eq_prod, integral_prod _ (h.integrable_indicator m)]
  --> ⊢ ∫ (z : ℝ), ∫ (r : ℝ) in Ioi |z|, F (z, r) = ∫ (x : ℝ) (y : ℝ), cone.indicator F (x, y)
  simp only [← integral_indicator measurableSet_Ioi]; /-> ⊢ ∫ (z : ℝ) (x : ℝ), (Ioi |z|).indicator (fun r => F (z, r)) x = ∫ (x : ℝ) (y : ℝ), cone.indicator F (x, y) -/ rfl

def mat2 (a b c d : ℝ) : ℝ × ℝ →L[ℝ] ℝ × ℝ :=
  (Matrix.toLin (.finTwoProd ℝ) (.finTwoProd ℝ) !![a, b; c, d]).toContinuousLinearMap
lemma mat2_det (a b c d) : (mat2 a b c d).det = a * d - b * c := by simp [mat2, LinearMap.det_toLin]
lemma jac2 {s : Set (ℝ × ℝ)} (m : MeasurableSet s) (f g a b c d : ℝ × ℝ → ℝ)
    (df : ∀ p ∈ s, DifferentiableAt ℝ (fun p => (f p, g p)) p)
    (h1 : ∀ p ∈ s, HasDerivAt (fun t => (f (t, p.2), g (t, p.2))) (a p, c p) p.1)
    (h2 : ∀ p ∈ s, HasDerivAt (fun t => (f (p.1, t), g (p.1, t))) (b p, d p) p.2)
    (bij : BijOn (fun p => (f p, g p)) s cone) (F G : ℝ × ℝ → ℝ)
    (e : ∀ p ∈ s, G p = |a p * d p - b p * c p| * F (f p, g p)) (i : IntegrableOn G s) :
    ∫ z, ∫ r in Ioi |z|, F (z, r) = ∫ p in s, G p := by
  have D : ∀ p ∈ s, HasFDerivWithinAt (fun p => (f p, g p)) (mat2 (a p) (b p) (c p) (d p)) s p := fun p hp => by
    --> p : ℝ × ℝ;  hp : p ∈ s  ⊢ HasFDerivWithinAt (fun p => (f p, g p)) (mat2 (a p) (b p) (c p) (d p)) s p
    have H := (df p hp).hasFDerivAt
    --> H : HasFDerivAt (fun p => (f p, g p)) (fderiv ℝ (fun p => (f p, g p)) p) p
    have e1 := (H.comp_hasDerivAt p.1 ((hasDerivAt_id' p.1).prodMk (hasDerivAt_const p.1 p.2))).unique (h1 p hp)
    --> e1 : (fderiv ℝ (fun p => (f p, g p)) p) (1, 0) = (a p, c p)
    have e2 := (H.comp_hasDerivAt p.2 ((hasDerivAt_const p.2 p.1).prodMk (hasDerivAt_id' p.2))).unique (h2 p hp)
    --> e2 : (fderiv ℝ (fun p => (f p, g p)) p) (0, 1) = (b p, d p)
    refine (H.congr_fderiv (ContinuousLinearMap.prod_ext (ContinuousLinearMap.ext_ring ?_)
      (ContinuousLinearMap.ext_ring ?_))).hasFDerivWithinAt
    --> ⊢ (fderiv ℝ (fun p => (f p, g p)) p ∘SL ContinuousLinearMap.inl ℝ ℝ ℝ) 1 = (mat2 (a p) (b p) (c p) (d p) ∘SL ContinuousLinearMap.inl ℝ ℝ ℝ) 1
    · simpa [mat2, Matrix.toLin_finTwoProd_toContinuousLinearMap] using e1
    --> ⊢ (fderiv ℝ (fun p => (f p, g p)) p ∘SL ContinuousLinearMap.inr ℝ ℝ ℝ) 1 = (mat2 (a p) (b p) (c p) (d p) ∘SL ContinuousLinearMap.inr ℝ ℝ ℝ) 1
    · simpa [mat2, Matrix.toLin_finTwoProd_toContinuousLinearMap] using e2
  have e' : EqOn G (fun p => |(mat2 (a p) (b p) (c p) (d p)).det| • F (f p, g p)) s := fun p hp => by
    --> p : ℝ × ℝ;  hp : p ∈ s  ⊢ G p = (fun p => |(mat2 (a p) (b p) (c p) (d p)).det| • F (f p, g p)) p
    simp [e p hp, mat2_det]
  rw [cone_int, ← bij.image_eq, integral_image_eq_integral_abs_det_fderiv_smul volume m D bij.injOn,
    setIntegral_congr_fun m e']
  --> ⊢ IntegrableOn F cone volume
  rw [← bij.image_eq, integrableOn_image_iff_integrableOn_abs_det_fderiv_smul volume m D bij.injOn]
  --> ⊢ IntegrableOn (fun x => |(mat2 (a x) (b x) (c x) (d x)).det| • F (f x, g x)) s volume
  exact i.congr_fun e' m

def ra (s e : ℝ) : ℝ := 3 / 4 * (2 / s - 1 + e)
def rb (s e : ℝ) : ℝ := 3 / 4 * (2 / s - 1 - e)
def zz (s e : ℝ) : ℝ := 3 / 4 * (2 / s - 1) * e
lemma ra_eq (x) : ra (ss x) (et x) = ‖x - cA‖ := by unfold ra ss et; field_simp; /-> ⊢ 2 * (‖x - cA‖ + ‖x - cB‖) + 3 - 3 + 2 * (‖x - cA‖ - ‖x - cB‖) = 4 * ‖x - cA‖ -/ ring
lemma rb_eq (x) : rb (ss x) (et x) = ‖x - cB‖ := by unfold rb ss et; field_simp; /-> ⊢ 2 * (‖x - cA‖ + ‖x - cB‖) + 3 - 3 - 2 * (‖x - cA‖ - ‖x - cB‖) = 4 * ‖x - cB‖ -/ ring
lemma zz_eq (x) : zz (ss x) (et x) = x 2 - 0.205 := by
  have := et_eq x
  --> this : et x * (‖x - cA‖ + ‖x - cB‖) = 2 * (x.ofLp 2 - 0.205)
  rw [← ra_eq, ← rb_eq, ra, rb] at this; unfold zz; /-> this : et x * (3 / 4 * (2 / ss x - 1 + et x) + 3 / 4 * (2 / ss x - 1 - et x)) = 2 * (x.ofLp 2 - 0.205)  ⊢ 3 / 4 * (2 / ss x - 1) * et x = x.ofLp 2 - 0.205 -/ linarith
lemma rho_sq' (x) : rho x ^ 2 = 9 / 4 * (1 - ss x) * (1 - et x ^ 2) / ss x ^ 2 := by
  have h := nsqA x; have := ss_pos x
  --> h : ‖x - cA‖ ^ 2 = x.ofLp 0 ^ 2 + x.ofLp 1 ^ 2 + (x.ofLp 2 + 0.545) ^ 2;  this : 0 < ss x
  rw [← ra_eq, ← rho_sq, show x 2 + 0.545 = zz (ss x) (et x) + 3 / 4 by rw [zz_eq]; ring] at h
  --> h : ra (ss x) (et x) ^ 2 = rho x ^ 2 + (zz (ss x) (et x) + 3 / 4) ^ 2
  rw [eq_sub_of_add_eq h.symm, ra, zz]; field_simp; /-> ⊢ 3 ^ 2 * ((2 - ss x + ss x * et x) ^ 2 - ((2 - ss x) * et x + ss x) ^ 2) = 4 * 9 * (1 - ss x) * (1 - et x ^ 2) -/ ring
def box : Set (ℝ × ℝ) := Ioo 0 1 ×ˢ Ioo (-1) 1
lemma box_m : MeasurableSet box := measurableSet_Ioo.prod measurableSet_Ioo
lemma box_int {G : ℝ × ℝ → ℝ} (h : Continuous G) : IntegrableOn G box :=
  (h.continuousOn.integrableOn_compact (isCompact_Icc.prod isCompact_Icc)).mono_set
    (prod_mono Ioo_subset_Icc_self Ioo_subset_Icc_self)
def jac (s e : ℝ) : ℝ := ra s e * rb s e / s ^ 2

lemma prolate (F : ℝ → ℝ → ℝ) (G : ℝ × ℝ → ℝ) (k : ℝ → ℝ) (hG : Continuous G)
    (e : ∀ p ∈ box, G p = F p.1 p.2 * jac p.1 p.2) (h : Integrable fun x => F (ss x) (et x) * k (ph x)) :
    ∫ x, F (ss x) (et x) * k (ph x) = 3 / 2 * (∫ p in box, G p) * ∫ t in -Real.pi..Real.pi, k t := by
  let q := fun r z : ℝ => √(r ^ 2 - 3 * z + 9 / 4)
  let inv := fun p : ℝ × ℝ => (3 * (p.2 + q p.2 p.1 + 3 / 2)⁻¹, 2 / 3 * (p.2 - q p.2 p.1))
  have hq : ∀ x : Space, q ‖x - ax (-0.545)‖ (x 2 - -0.545) = ‖x - cB‖ := fun x => by
    --> x : Space  ⊢ q ‖x - ax (-0.545)‖ (x.ofLp 2 - -0.545) = ‖x - cB‖
    rw [← Real.sqrt_sq (norm_nonneg (x - cB)), show ax (-0.545) = cA from rfl]
    --> ⊢ q ‖x - cA‖ (x.ofLp 2 - -0.545) = √(‖x - cB‖ ^ 2)
    simp only [q, nsqA, nsqB]; congr 1; /-> ⊢ x.ofLp 0 ^ 2 + x.ofLp 1 ^ 2 + (x.ofLp 2 + 0.545) ^ 2 - 3 * (x.ofLp 2 - -0.545) + 9 / 4 = x.ofLp 0 ^ 2 + x.ofLp 1 ^ 2 + (x.ofLp 2 - 0.955) ^ 2 -/ ring
  have pos : ∀ p ∈ box, 0 < ra p.1 p.2 ∧ 0 < rb p.1 p.2 ∧ 1 < 2 / p.1 - 1 := fun p ⟨⟨a, b⟩, c, d⟩ => by
    --> p : ℝ × ℝ;  x✝ : p ∈ box;  a : 0 < p.1;  b : p.1 < 1;  c : -1 < p.2;  d : p.2 < 1
    --> ⊢ 0 < ra p.1 p.2 ∧ 0 < rb p.1 p.2 ∧ 1 < 2 / p.1 - 1
    have : 2 < 2 / p.1 := by rw [lt_div_iff₀ a]; /-> ⊢ 2 * p.1 < 2 -/ linarith
    unfold ra rb; /-> ⊢ 0 < 3 / 4 * (2 / p.1 - 1 + p.2) ∧ 0 < 3 / 4 * (2 / p.1 - 1 - p.2) ∧ 1 < 2 / p.1 - 1 -/ refine ⟨?_, ?_, ?_⟩ <;> linarith
  have li : ∀ p ∈ box, inv (zz p.1 p.2 + 3 / 4, ra p.1 p.2) = p := fun p hp => by
    --> p : ℝ × ℝ;  hp : p ∈ box  ⊢ inv (zz p.1 p.2 + 3 / 4, ra p.1 p.2) = p
    have : q (ra p.1 p.2) (zz p.1 p.2 + 3 / 4) = rb p.1 p.2 := by
      rw [← Real.sqrt_sq (pos p hp).2.1.le]; simp only [q, ra, rb, zz]; congr 1; /-> ⊢ (3 / 4 * (2 / p.1 - 1 + p.2)) ^ 2 - 3 * (3 / 4 * (2 / p.1 - 1) * p.2 + 3 / 4) + 9 / 4 = (3 / 4 * (2 / p.1 - 1 - p.2)) ^ 2 -/ ring
    simp only [inv, this]
    --> ⊢ (3 * (ra p.1 p.2 + rb p.1 p.2 + 3 / 2)⁻¹, 2 / 3 * (ra p.1 p.2 - rb p.1 p.2)) = p
    rw [show ra p.1 p.2 + rb p.1 p.2 + 3 / 2 = 3 / p.1 by unfold ra rb; ring, inv_div]
    --> ⊢ (3 * (p.1 / 3), 2 / 3 * (ra p.1 p.2 - rb p.1 p.2)) = p
    ext <;> simp only [ra, rb] <;> ring
  have := sph (-0.545) (fun r z => F (inv (z, r)).1 (inv (z, r)).2) k
  --> this : Integrable (fun x => F (inv (x.ofLp 2 - -0.545, ‖x - ax (-0.545)‖)).1 (inv (x.ofLp 2 - -0.545, ‖x - ax (-0.545)‖)).2 * k (ph x)) volume → ∫ (x : Space), F (inv (x.ofLp 2 - -0.545, ‖x - ax (-0.545)‖)).1 (inv (x.ofLp 2 - -0.545, ‖x - ax (-0.545)‖)).2 * k (ph x) = (∫ (z : ℝ), ∫ (r : ℝ) in Ioi |z|, r * F (inv (z, r)).1 (inv (z, r)).2) * ∫ (t : ℝ) in -Real.pi..Real.pi, k t
  simp only [inv, hq] at this
  --> this : Integrable (fun x => F (3 * (‖x - ax (-0.545)‖ + ‖x - cB‖ + 3 / 2)⁻¹) (2 / 3 * (‖x - ax (-0.545)‖ - ‖x - cB‖)) * k (ph x)) volume → ∫ (x : Space), F (3 * (‖x - ax (-0.545)‖ + ‖x - cB‖ + 3 / 2)⁻¹) (2 / 3 * (‖x - ax (-0.545)‖ - ‖x - cB‖)) * k (ph x) = (∫ (z : ℝ), ∫ (r : ℝ) in Ioi |z|, r * F (3 * (r + q r z + 3 / 2)⁻¹) (2 / 3 * (r - q r z))) * ∫ (t : ℝ) in -Real.pi..Real.pi, k t
  rw [← integral_const_mul]
  --> ⊢ … = (∫ (a : ℝ × ℝ) in box, 3 / 2 * G a) * ∫ (t : ℝ) in -Real.pi..Real.pi, k t
  refine (this h).trans (congrArg (· * _) ?_)
  --> ⊢ ∫ (z : ℝ), ∫ (r : ℝ) in Ioi |z|, r * F (3 * (r + q r z + 3 / 2)⁻¹) (2 / 3 * (r - q r z)) = ∫ (a : ℝ × ℝ) in box, 3 / 2 * G a
  have d2 : ∀ s : ℝ, 0 < s → HasDerivAt (fun s => 2 / s - 1) (-2 / s ^ 2) s := fun s h =>
    (((hasDerivAt_const s 2).div (hasDerivAt_id' s) h.ne').sub_const 1).congr_deriv (by ring)
  refine jac2 box_m (fun p => zz p.1 p.2 + 3 / 4) (fun p => ra p.1 p.2) _ _ _ _
    (fun p hp => by have := hp.1.1.ne'; simp only [zz, ra, div_eq_mul_inv]; /-> p : ℝ × ℝ;  hp : p ∈ box;  this : p.1 ≠ 0  ⊢ DifferentiableAt ℝ (fun p => (3 * 4⁻¹ * (2 * p.1⁻¹ - 1) * p.2 + 3 * 4⁻¹, 3 * 4⁻¹ * (2 * p.1⁻¹ - 1 + p.2))) p -/ fun_prop (disch := assumption))
    (fun p hp => ((((d2 _ hp.1.1).const_mul (3 / 4)).mul_const p.2).add_const _).prodMk
      (((d2 _ hp.1.1).add_const p.2).const_mul (3 / 4)))
    (fun p _ => (((hasDerivAt_id' p.2).const_mul (3 / 4 * (2 / p.1 - 1))).add_const _).prodMk
      (((hasDerivAt_id' p.2).const_add (2 / p.1 - 1)).const_mul (3 / 4)))
    ⟨fun p hp => ?_, LeftInvOn.injOn (f₁' := inv) li, ?_⟩ (fun p => p.2 * F (inv p).1 (inv p).2) _ (fun p hp => ?_)
    (box_int (by fun_prop))
  --> p : ℝ × ℝ;  hp : p ∈ box  ⊢ (fun p => (zz p.1 p.2 + 3 / 4, ra p.1 p.2)) p ∈ cone
  · have a := mul_pos (sub_pos.2 (pos p hp).2.2) (sub_pos.2 hp.2.2)
    --> a : 0 < (2 / p.1 - 1 - 1) * (1 - p.2)
    have b := mul_pos (show 0 < 2 / p.1 by linarith [(pos p hp).2.2]) (sub_pos.2 hp.2.1)
    --> b : 0 < 2 / p.1 * (p.2 - -1)
    show |zz p.1 p.2 + 3 / 4| < ra p.1 p.2
    refine abs_lt.2 ⟨?_, ?_⟩ <;> simp only [zz, ra] <;> linarith
  --> ⊢ SurjOn (fun p => (zz p.1 p.2 + 3 / 4, ra p.1 p.2)) box cone
  · rintro ⟨z, r⟩ hz
    --> z r : ℝ;  hz : (z, r) ∈ cone  ⊢ (z, r) ∈ (fun p => (zz p.1 p.2 + 3 / 4, ra p.1 p.2)) '' box
    obtain ⟨a, b⟩ : -r < z ∧ z < r := abs_lt.1 hz
    have l : |r - 3 / 2| < q r z := Real.lt_sqrt_of_sq_lt (by rw [sq_abs]; /-> ⊢ (r - 3 / 2) ^ 2 < r ^ 2 - 3 * z + 9 / 4 -/ linarith)
    have u : q r z < r + 3 / 2 := (Real.sqrt_lt' (by linarith)).2 (by linarith)
    have q2 : q r z ^ 2 = r ^ 2 - 3 * z + 9 / 4 := Real.sq_sqrt (by nlinarith [sq_nonneg (r - 3 / 2)])
    obtain ⟨l1, l2⟩ := abs_lt.1 l
    --> l1 : -q r z < r - 3 / 2;  l2 : r - 3 / 2 < q r z
    have p : 0 < r + q r z + 3 / 2 := by linarith
    have t : 2 / (3 * (r + q r z + 3 / 2)⁻¹) = 2 / 3 * (r + q r z + 3 / 2) := by
      rw [← div_div, div_inv_eq_mul]
    refine ⟨inv (z, r), ⟨⟨mul_pos three_pos (inv_pos.2 p), (mul_inv_lt_iff₀ p).2 (by linarith)⟩, ?_, ?_⟩, ?_⟩
    --> ⊢ -1 < (inv (z, r)).2
    · simp only [inv]; /-> ⊢ -1 < 2 / 3 * (r - q r z) -/ linarith
    --> ⊢ (inv (z, r)).2 < 1
    · simp only [inv]; /-> ⊢ 2 / 3 * (r - q r z) < 1 -/ linarith
    --> ⊢ (fun p => (zz p.1 p.2 + 3 / 4, ra p.1 p.2)) (inv (z, r)) = (z, r)
    · ext <;> simp only [inv, zz, ra, t] <;> linarith
  --> p : ℝ × ℝ;  hp : p ∈ box
  --> ⊢ 3 / 2 * G p = |3 / 4 * (-2 / p.1 ^ 2) * p.2 * (3 / 4 * 1) - 3 / 4 * (2 / p.1 - 1) * 1 * (3 / 4 * (-2 / p.1 ^ 2))| * ((zz p.1 p.2 + 3 / 4, ra p.1 p.2).2 * F (inv (zz p.1 p.2 + 3 / 4, ra p.1 p.2)).1 (inv (zz p.1 p.2 + 3 / 4, ra p.1 p.2)).2)
  · obtain ⟨a, b, -⟩ := pos p hp
    --> a : 0 < ra p.1 p.2;  b : 0 < rb p.1 p.2
    have := hp.1.1
    --> this : 0 < p.1
    simp only [li p hp, e p hp]
    --> ⊢ 3 / 2 * (F p.1 p.2 * jac p.1 p.2) = … * (ra p.1 p.2 * F p.1 p.2)
    rw [show 3 / 4 * (-2 / p.1 ^ 2) * p.2 * (3 / 4 * 1) - 3 / 4 * (2 / p.1 - 1) * 1 * (3 / 4 * (-2 / p.1 ^ 2)) =
      3 / 2 * rb p.1 p.2 / p.1 ^ 2 by unfold rb; ring, abs_of_pos (by positivity), jac]; /-> ⊢ 3 / 2 * (F p.1 p.2 * (ra p.1 p.2 * rb p.1 p.2 / p.1 ^ 2)) = 3 / 2 * rb p.1 p.2 / p.1 ^ 2 * (ra p.1 p.2 * F p.1 p.2) -/ ring

lemma int_cos (M : ℤ) : ∫ t in -Real.pi..Real.pi, Real.cos (M * t) = if M = 0 then 2 * Real.pi else 0 := by
  split_ifs with h
  · simp [h]; ring
  · rw [intervalIntegral.integral_comp_mul_left _ (by simpa)]; simp
lemma int_sin (M : ℝ) : ∫ t in -Real.pi..Real.pi, Real.sin (M * t) = 0 := by
  by_cases h : M = 0
  --> h : M = 0
  · simp [h]
  --> h : ¬M = 0
  · rw [intervalIntegral.integral_comp_mul_left _ h]; /-> ⊢ M⁻¹ • ∫ (x : ℝ) in M * -Real.pi..M * Real.pi, Real.sin x = 0 -/ simp

end Sol
end
end Cyl


/-! ## Orb -/
section Orb
open MeasureTheory Filter Finset
noncomputable section
namespace Sol

variable {x : Space} {i : Fin 3}
def Hm (M : ℕ) (c : ℂ) (x : Space) : ℝ := (c * ww x ^ M).re
lemma gr_Hm (M c) : Gr (-(M : ℕ)) (Hm M c) := by
  induction M generalizing c with
  --> ⊢ Gr (-↑0) (Hm 0 c)
  | zero => exact (Gr.const c.re).cg (by simp [Hm])
  | succ M ih =>
    --> ih : ∀ (c : ℂ), Gr (-↑M) (Hm M c)  ⊢ Gr (-↑(M + 1)) (Hm (M + 1) c)
    exact (((ih c).mul (.co 0) _).add ((ih (c * Complex.I)).mul (.co 1) _)).cg fun x => by
      --> x : Space  ⊢ Hm (M + 1) c x = Hm M c x * x.ofLp 0 + Hm M (c * Complex.I) x * x.ofLp 1
      simp [Hm, pow_succ, ww]; ring
lemma pd_Hm (M c) : pd i (Hm M c) = Hm (M - 1) (c * M * ww (ee i)) := by
  ext x
  --> x : Space  ⊢ pd i (Hm M c) x = Hm (M - 1) (c * ↑M * ww (ee i)) x
  let L : Space →L[ℝ] ℂ := LinearMap.toContinuousLinearMap ⟨⟨ww, fun _ _ => rfl⟩, fun _ _ => by simp [ww, Complex.ext_iff]⟩
  refine PD.pd ⟨_, Complex.reCLM.hasFDerivAt.comp x ((L.hasFDerivAt.pow M).const_mul c), congrArg Complex.re ?_⟩
  --> ⊢ ↑(c • (M • L x ^ (M - 1)) • L) (ee i) = c * ↑M * ww (ee i) * ww x ^ (M - 1)
  simp [show ∀ x, L x = ww x from fun _ => rfl]; /-> ⊢ c * (↑M * ww x ^ (M - 1) * ww (ee i)) = c * ↑M * ww (ee i) * ww x ^ (M - 1) -/ ring
lemma lap_Hm (M c) : lap (Hm M c) x = 0 := by
  simp only [lap, pd_Hm, Hm]; /-> ⊢ (c * ↑M * ww (ee 0) * ↑(M - 1) * ww (ee 0) * ww x ^ (M - 1 - 1)).re + (c * ↑M * ww (ee 1) * ↑(M - 1) * ww (ee 1) * ww x ^ (M - 1 - 1)).re + (c * ↑M * ww (ee 2) * ↑(M - 1) * ww (ee 2) * ww x ^ (M - 1 - 1)).re = 0 -/ simp [ww, ee]
lemma gd_Hm (M c) (y : Space) (h : y 0 = 0 ∧ y 1 = 0) :
    pd 0 (Hm M c) x * un y 0 x + pd 1 (Hm M c) x * un y 1 x + pd 2 (Hm M c) x * un y 2 x = M * Hm M c x * ‖x - y‖⁻¹ := by
  simp only [pd_Hm, Hm, un, h]
  --> ⊢ (c * ↑M * ww (ee 0) * ww x ^ (M - 1)).re * ((x.ofLp 0 - 0) * ‖x - y‖⁻¹) + (c * ↑M * ww (ee 1) * ww x ^ (M - 1)).re * ((x.ofLp 1 - 0) * ‖x - y‖⁻¹) + (c * ↑M * ww (ee 2) * ww x ^ (M - 1)).re * ((x.ofLp 2 - y.ofLp 2) * ‖x - y‖⁻¹) = ↑M * (c * ww x ^ M).re * ‖x - y‖⁻¹
  cases M <;> simp [ww, ee, pow_succ]; ring

def Dom (s e : ℝ) : Prop := 0 < s ∧ s ≤ 1 ∧ |e| ≤ 1 ∧ 0 < ra s e ∧ 0 < rb s e
lemma Reg.dom (h : Reg x) : Dom (ss x) (et x) :=
  ⟨ss_pos x, ss_le x, et_le x, by simpa [ra_eq, sub_eq_zero] using h.1, by simpa [rb_eq, sub_eq_zero] using h.2⟩
lemma box_dom {p} (h : p ∈ box) : Dom p.1 p.2 := by
  obtain ⟨⟨a, b⟩, c, d⟩ := h
  --> a : 0 < p.1;  b : p.1 < 1;  c : -1 < p.2;  d : p.2 < 1
  have : 2 < 2 / p.1 := by rw [lt_div_iff₀ a]; linarith
  refine ⟨a, b.le, abs_le.2 ⟨c.le, d.le⟩, ?_, ?_⟩ <;> simp only [ra, rb] <;> linarith
lemma pd_ss (h : Reg x) : PD i ss (-(1 / 3) * (ss x * ss x * (un cA i x + un cB i x))) x :=
  (((((PD.dist h.1).add (.dist h.2)).add (.const (3 / 2))).inv (by positivity)).cmul 3).cg (by unfold ss; /-> ⊢ -(1 / 3) * (3 * (‖x - cA‖ + ‖x - cB‖ + 3 / 2)⁻¹ * (3 * (‖x - cA‖ + ‖x - cB‖ + 3 / 2)⁻¹) * (un cA i x + un cB i x)) = 3 * (-(‖x - cA‖ + ‖x - cB‖ + 3 / 2)⁻¹ ^ 2 * (un cA i x + un cB i x + 0)) -/ ring)
lemma pd_et (h : Reg x) : PD i et (2 / 3 * (un cA i x - un cB i x)) x := ((PD.dist h.1).sub (.dist h.2)).cmul _

lemma lap_sep (M c) (u v : Polynomial ℝ) (h : Reg x) (gu : Gr 0 fun x => u.eval (ss x)) (gv : Gr 0 fun x => v.eval (et x)) :
    lap (fun x => Hm M c x * (u.eval (ss x) * v.eval (et x))) x = Hm M c x * (‖x - cA‖⁻¹ * ‖x - cB‖⁻¹) *
      ((ss x ^ 2 * (1 - ss x) * dv 2 u (ss x) - (ss x ^ 2 + M * ss x * (2 - ss x)) * dv 1 u (ss x)) * v.eval (et x) +
        u.eval (ss x) * ((1 - et x ^ 2) * dv 2 v (et x) - 2 * (M + 1) * et x * dv 1 v (et x))) := by
  have a := nne h.1; have b := nne h.2
  --> a : ‖x - cA‖ ≠ 0;  b : ‖x - cB‖ ≠ 0
  have uA := un_sq h.1; have uB := un_sq h.2
  --> uA : un cA 0 x ^ 2 + un cA 1 x ^ 2 + un cA 2 x ^ 2 = 1
  --> uB : un cB 0 x ^ 2 + un cB 1 x ^ 2 + un cB 2 x ^ 2 = 1
  have uAB : un cA 0 x * un cB 0 x + un cA 1 x * un cB 1 x + un cA 2 x * un cB 2 x =
      (‖x - cA‖ ^ 2 + ‖x - cB‖ ^ 2 - 9 / 4) / 2 * (‖x - cA‖⁻¹ * ‖x - cB‖⁻¹) := by
    rw [nsqA, nsqB]; simp only [un]
    --> ⊢ (x.ofLp 0 - cA.ofLp 0) * ‖x - cA‖⁻¹ * ((x.ofLp 0 - cB.ofLp 0) * ‖x - cB‖⁻¹) + (x.ofLp 1 - cA.ofLp 1) * ‖x - cA‖⁻¹ * ((x.ofLp 1 - cB.ofLp 1) * ‖x - cB‖⁻¹) + (x.ofLp 2 - cA.ofLp 2) * ‖x - cA‖⁻¹ * ((x.ofLp 2 - cB.ofLp 2) * ‖x - cB‖⁻¹) = (x.ofLp 0 ^ 2 + x.ofLp 1 ^ 2 + (x.ofLp 2 + 0.545) ^ 2 + (x.ofLp 0 ^ 2 + x.ofLp 1 ^ 2 + (x.ofLp 2 - 0.955) ^ 2) - 9 / 4) / 2 * (‖x - cA‖⁻¹ * ‖x - cB‖⁻¹)
    generalize ‖x - cA‖ = p; generalize ‖x - cB‖ = q
    --> p q : ℝ
    --> ⊢ (x.ofLp 0 - cA.ofLp 0) * p⁻¹ * ((x.ofLp 0 - cB.ofLp 0) * q⁻¹) + (x.ofLp 1 - cA.ofLp 1) * p⁻¹ * ((x.ofLp 1 - cB.ofLp 1) * q⁻¹) + (x.ofLp 2 - cA.ofLp 2) * p⁻¹ * ((x.ofLp 2 - cB.ofLp 2) * q⁻¹) = … * (p⁻¹ * q⁻¹)
    simp [cA, cB]; /-> ⊢ x.ofLp 0 * p⁻¹ * (x.ofLp 0 * q⁻¹) + x.ofLp 1 * p⁻¹ * (x.ofLp 1 * q⁻¹) + (x.ofLp 2 + 0.545) * p⁻¹ * ((x.ofLp 2 - 0.955) * q⁻¹) = … -/ ring
  have hA := gd_Hm (x := x) M c cA (by simp [cA]); have hB := gd_Hm (x := x) M c cB (by simp [cB])
  --> hA : pd 0 (Hm M c) x * un cA 0 x + pd 1 (Hm M c) x * un cA 1 x + pd 2 (Hm M c) x * un cA 2 x = ↑M * Hm M c x * ‖x - cA‖⁻¹
  --> hB : pd 0 (Hm M c) x * un cB 0 x + pd 1 (Hm M c) x * un cB 1 x + pd 2 (Hm M c) x * un cB 2 x = ↑M * Hm M c x * ‖x - cB‖⁻¹
  have e1 : gd ss ss x = ss x ^ 4 / 9 * (2 + (‖x - cA‖ ^ 2 + ‖x - cB‖ ^ 2 - 9 / 4) * (‖x - cA‖⁻¹ * ‖x - cB‖⁻¹)) := by
    simp only [gd, (pd_ss h).pd]; /-> ⊢ -(1 / 3) * (ss x * ss x * (un cA 0 x + un cB 0 x)) * (-(1 / 3) * (ss x * ss x * (un cA 0 x + un cB 0 x))) + -(1 / 3) * (ss x * ss x * (un cA 1 x + un cB 1 x)) * (-(1 / 3) * (ss x * ss x * (un cA 1 x + un cB 1 x))) + -(1 / 3) * (ss x * ss x * (un cA 2 x + un cB 2 x)) * (-(1 / 3) * (ss x * ss x * (un cA 2 x + un cB 2 x))) = … -/ linear_combination ss x ^ 4 / 9 * (uA + uB + 2 * uAB)
  have e2 : gd et et x = 4 / 9 * (2 - (‖x - cA‖ ^ 2 + ‖x - cB‖ ^ 2 - 9 / 4) * (‖x - cA‖⁻¹ * ‖x - cB‖⁻¹)) := by
    simp only [gd, (pd_et h).pd]; /-> ⊢ 2 / 3 * (un cA 0 x - un cB 0 x) * (2 / 3 * (un cA 0 x - un cB 0 x)) + 2 / 3 * (un cA 1 x - un cB 1 x) * (2 / 3 * (un cA 1 x - un cB 1 x)) + 2 / 3 * (un cA 2 x - un cB 2 x) * (2 / 3 * (un cA 2 x - un cB 2 x)) = … -/ linear_combination 4 / 9 * (uA + uB - 2 * uAB)
  have e3 : lap ss x = 2 * ss x ^ 3 / 9 * (2 + (‖x - cA‖ ^ 2 + ‖x - cB‖ ^ 2 - 9 / 4) * (‖x - cA‖⁻¹ * ‖x - cB‖⁻¹)) -
      2 / 3 * ss x ^ 2 * (‖x - cA‖⁻¹ + ‖x - cB‖⁻¹) := by
    simp only [lap, fun i => pd2 (i := i) (fun _ h => pd_ss h) h
      ((((pd_ss h).mul (pd_ss h)).mul ((PD.unit h.1).add (.unit h.2))).cmul _)]
    linear_combination 2 * ss x ^ 3 / 9 * (uA + uB + 2 * uAB) + ss x ^ 2 / 3 * (‖x - cA‖⁻¹ * uA + ‖x - cB‖⁻¹ * uB)
  have e4 : lap et x = 4 / 3 * (‖x - cA‖⁻¹ - ‖x - cB‖⁻¹) := by
    simp only [lap, fun i => pd2 (i := i) (fun _ h => pd_et h) h (((PD.unit h.1).sub (.unit h.2)).cmul _)]
    --> ⊢ 2 / 3 * ((1 - un cA 0 x ^ 2) * ‖x - cA‖⁻¹ - (1 - un cB 0 x ^ 2) * ‖x - cB‖⁻¹) + 2 / 3 * ((1 - un cA 1 x ^ 2) * ‖x - cA‖⁻¹ - (1 - un cB 1 x ^ 2) * ‖x - cB‖⁻¹) + 2 / 3 * ((1 - un cA 2 x ^ 2) * ‖x - cA‖⁻¹ - (1 - un cB 2 x ^ 2) * ‖x - cB‖⁻¹) = 4 / 3 * (‖x - cA‖⁻¹ - ‖x - cB‖⁻¹)
    linear_combination -2 / 3 * (‖x - cA‖⁻¹ * uA - ‖x - cB‖⁻¹ * uB)
  have du := fun i => (pd_ss (i := i) h).comp (u.hasDerivAt _)
  --> du : ∀ (i : Fin 3), PD i (fun x => Polynomial.eval (ss x) u) (Polynomial.eval (ss x) (Polynomial.derivative u) * (-(1 / 3) * (ss x * ss x * (un cA i x + un cB i x)))) x
  have dw := fun i => (pd_et (i := i) h).comp (v.hasDerivAt _)
  --> dw : ∀ (i : Fin 3), PD i (fun x => Polynomial.eval (et x) v) (Polynomial.eval (et x) (Polynomial.derivative v) * (2 / 3 * (un cA i x - un cB i x))) x
  have e5 : gd (fun x => u.eval (ss x)) (fun x => v.eval (et x)) x = 0 := by
    simp only [gd, fun i => (du i).pd, fun i => (dw i).pd]
    linear_combination -2 / 9 * ss x ^ 2 * u.derivative.eval (ss x) * v.derivative.eval (et x) * (uA - uB)
  have e6 : gd (Hm M c) (fun x => u.eval (ss x) * v.eval (et x)) x = M * Hm M c x *
      (-ss x ^ 2 / 3 * u.derivative.eval (ss x) * v.eval (et x) * (‖x - cA‖⁻¹ + ‖x - cB‖⁻¹) +
        2 / 3 * u.eval (ss x) * v.derivative.eval (et x) * (‖x - cA‖⁻¹ - ‖x - cB‖⁻¹)) := by
    simp only [gd, fun i => ((du i).mul (dw i)).pd]
    linear_combination -ss x ^ 2 / 3 * u.derivative.eval (ss x) * v.eval (et x) * (hA + hB) +
      2 / 3 * u.eval (ss x) * v.derivative.eval (et x) * (hA - hB)
  rw [lap_mul (gr_Hm M c) (gu.mul gv 0) h, lap_mul gu gv h, lap_Hm, e5, e6,
    lap_comp gr_ss u.hasDerivAt u.derivative.hasDerivAt h, lap_comp gr_et v.hasDerivAt v.derivative.hasDerivAt h,
    e1, e2, e3, e4]
  simp only [dv, Function.iterate_succ, Function.iterate_zero, Function.comp, id]
  generalize u.eval (ss x) = u0, u.derivative.eval (ss x) = u1, u.derivative.derivative.eval (ss x) = u2,
    v.eval (et x) = v0, v.derivative.eval (et x) = v1, v.derivative.derivative.eval (et x) = v2
  --> u0 u1 u2 v0 v1 v2 : ℝ  ⊢ (long)
  unfold ss et; field_simp; ring

def vr (s e : ℝ) : ℝ := √(1 - s) * √(1 - e ^ 2)
lemma vr_sq {s e : ℝ} (a : s ≤ 1) (b : |e| ≤ 1) : vr s e ^ 2 = (1 - s) * (1 - e ^ 2) := by
  rw [vr, mul_pow, Real.sq_sqrt (by linarith), Real.sq_sqrt (by simpa)]
def rh (s e : ℝ) : ℝ := 3 / 2 * vr s e / s
lemma rh_eq (x) : rh (ss x) (et x) = rho x := by
  have := ss_pos x
  --> this : 0 < ss x
  rw [← sq_eq_sq₀ (by unfold rh vr; positivity) (show 0 ≤ rho x from norm_nonneg _), rho_sq', rh, div_pow, mul_pow,
    vr_sq (ss_le x) (et_le x)]; /-> ⊢ (3 / 2) ^ 2 * ((1 - ss x) * (1 - et x ^ 2)) / ss x ^ 2 = 9 / 4 * (1 - ss x) * (1 - et x ^ 2) / ss x ^ 2 -/ ring
/-- A function with axial momentum `M` and phase `a`. -/
def sp (M : ℝ) (a : ℝ) (F : ℝ → ℝ → ℝ) (x : Space) : ℝ := F (ss x) (et x) * Real.cos (M * ph x + a)
lemma Hm_eq (M : ℕ) (a : ℝ) : ∃ c, ∀ x, vr (ss x) (et x) ^ M * Real.cos (M * ph x + a) = Hm M c x * ss x ^ M := by
  refine ⟨((2 / 3) ^ M : ℝ) * Complex.exp (a * Complex.I), fun x => ?_⟩
  --> x : Space  ⊢ … = Hm M (↑((2 / 3) ^ M) * Complex.exp (↑a * Complex.I)) x * ss x ^ M
  have : ((2 / 3) ^ M : ℝ) * Complex.exp (a * Complex.I) * ww x ^ M =
      ((2 / 3 * rho x) ^ M : ℝ) * Complex.exp ((M * ph x + a : ℝ) * Complex.I) := by
    conv_lhs => rw [← Complex.norm_mul_exp_arg_mul_I (ww x)]
    --> ⊢ … * (↑‖ww x‖ * Complex.exp (↑(ww x).arg * Complex.I)) ^ M = …
    push_cast; rw [add_mul, Complex.exp_add, mul_assoc (M : ℂ), Complex.exp_nat_mul, rho, ph, mul_pow, mul_pow]; /-> ⊢ (2 / 3) ^ M * Complex.exp (↑a * Complex.I) * (↑‖ww x‖ ^ M * … ^ M) = (2 / 3) ^ M * ↑‖ww x‖ ^ M * (Complex.exp (↑(ww x).arg * Complex.I) ^ M * Complex.exp (↑a * Complex.I)) -/ ring
  rw [Hm, this, Complex.re_ofReal_mul, Complex.exp_ofReal_mul_I_re, mul_right_comm, ← mul_pow, ← rh_eq, rh]
  --> ⊢ … = (2 / 3 * (3 / 2 * vr (ss x) (et x) / ss x) * ss x) ^ M * Real.cos (↑M * ph x + a)
  have := ss_pos x; congr 2; /-> this : 0 < ss x  ⊢ vr (ss x) (et x) = 2 / 3 * (3 / 2 * vr (ss x) (et x) / ss x) * ss x -/ field_simp
lemma Gr.poly {f} (a : Gr 0 f) (p : Polynomial ℝ) : Gr 0 fun x => p.eval (f x) := by
  simp only [Polynomial.eval_eq_sum_range]; /-> ⊢ Gr 0 fun x => ∑ i ∈ range (p.natDegree + 1), p.coeff i * f x ^ i -/ exact .sum _ fun i _ => ((a.pow i).le 0).cmul _
def Ls (M : ℕ) (u : Polynomial ℝ) (s : ℝ) : ℝ := (1 - s) * dv 2 u s - (M + 1) * dv 1 u s
def Le (M : ℕ) (v : Polynomial ℝ) (e : ℝ) : ℝ :=
  (1 - e ^ 2) * dv 2 v e - 2 * (M + 1) * e * dv 1 v e - M * (M + 1) * dv 0 v e
open Polynomial in
lemma dv_pow (k : ℕ) (u : ℝ[X]) {s : ℝ} (h : s ≠ 0) : dv 0 (X ^ k * u) s = s ^ k * dv 0 u s ∧
    dv 1 (X ^ k * u) s = s ^ k * (dv 1 u s + k * dv 0 u s / s) ∧
    dv 2 (X ^ k * u) s = s ^ k * (dv 2 u s + 2 * k * dv 1 u s / s + k * (k - 1) * dv 0 u s / s ^ 2) := by
  induction k with
  --> ⊢ dv 0 (X ^ 0 * u) s = s ^ 0 * dv 0 u s ∧ dv 1 (X ^ 0 * u) s = s ^ 0 * (dv 1 u s + ↑0 * dv 0 u s / s) ∧ dv 2 (X ^ 0 * u) s = s ^ 0 * (dv 2 u s + 2 * ↑0 * dv 1 u s / s + ↑0 * (↑0 - 1) * dv 0 u s / s ^ 2)
  | zero => simp
  | succ k ih =>
    --> ih : dv 0 (X ^ k * u) s = s ^ k * dv 0 u s ∧ dv 1 (X ^ k * u) s = s ^ k * (dv 1 u s + ↑k * dv 0 u s / s) ∧ dv 2 (X ^ k * u) s = s ^ k * (dv 2 u s + 2 * ↑k * dv 1 u s / s + ↑k * (↑k - 1) * dv 0 u s / s ^ 2)
    --> ⊢ dv 0 (X ^ (k + 1) * u) s = s ^ (k + 1) * dv 0 u s ∧ dv 1 (X ^ (k + 1) * u) s = s ^ (k + 1) * (dv 1 u s + ↑(k + 1) * dv 0 u s / s) ∧ dv 2 (X ^ (k + 1) * u) s = s ^ (k + 1) * (dv 2 u s + 2 * ↑(k + 1) * dv 1 u s / s + ↑(k + 1) * (↑(k + 1) - 1) * dv 0 u s / s ^ 2)
    rw [pow_succ', mul_assoc]
    --> ⊢ dv 0 (X * (X ^ k * u)) s = s ^ (k + 1) * dv 0 u s ∧ dv 1 (X * (X ^ k * u)) s = … ∧ dv 2 (X * (X ^ k * u)) s = …
    refine ⟨?_, ?_, ?_⟩ <;> simp only [dv_X, Nat.reduceSub, ih] <;> push_cast <;> field_simp <;> ring

/-- `F` defines a symbol of order `k`, whose Laplacian is `L / (ra * rb)`. -/
def Lp (M : ℕ) (k : ℤ) (F L : ℝ → ℝ → ℝ) : Prop :=
  ∀ a, Gr k (sp M a F) ∧ ∀ x, Reg x → lap (sp M a F) x = sp M a L x * (‖x - cA‖⁻¹ * ‖x - cB‖⁻¹)
open Polynomial in
lemma Lp.sep (M k : ℕ) (u v : ℝ[X]) : Lp M k (fun s e => vr s e ^ M * (dv 0 (X ^ k * u) s * dv 0 v e))
    fun s e => vr s e ^ M * (s ^ 2 * Ls M (X ^ k * u) s * dv 0 v e + dv 0 (X ^ k * u) s * Le M v e) := by
  intro a
  --> a : ℝ
  --> ⊢ Gr (↑k) (sp (↑M) a fun s e => …) ∧ ∀ (x : Space), Reg x → lap (sp (↑M) a fun s e => vr s e ^ M * (dv 0 (X ^ k * u) s * dv 0 v e)) x = sp (↑M) a (fun s e => …) x * (‖x - cA‖⁻¹ * ‖x - cB‖⁻¹)
  obtain ⟨c, hc⟩ := Hm_eq M a
  --> c : ℂ;  hc : ∀ (x : Space), vr (ss x) (et x) ^ M * Real.cos (↑M * ph x + a) = Hm M c x * ss x ^ M
  have e : sp M a (fun s e => vr s e ^ M * (dv 0 (X ^ k * u) s * dv 0 v e)) =
      fun x => Hm M c x * ((X ^ M * (X ^ k * u)).eval (ss x) * v.eval (et x)) := by
    ext x; rw [sp, mul_right_comm, hc]; simp [dv]; /-> x : Space  ⊢ Hm M c x * ss x ^ M * (ss x ^ k * eval (ss x) u * eval (et x) v) = Hm M c x * (ss x ^ M * (ss x ^ k * eval (ss x) u) * eval (et x) v) -/ ring
  have g := (gr_ss.le 0).poly
  --> g : ∀ (p : ℝ[X]), Gr 0 fun x => eval (ss x) p
  rw [e]
  --> ⊢ (Gr ↑k fun x => Hm M c x * (eval (ss x) (X ^ M * (X ^ k * u)) * eval (et x) v)) ∧ ∀ (x : Space), Reg x → lap (fun x => Hm M c x * (eval (ss x) (X ^ M * (X ^ k * u)) * eval (et x) v)) x = …
  refine ⟨((((gr_Hm M c).mul (gr_ss.pow M) 0).mul (gr_ss.pow k) k).mul ((g u).mul (gr_et.poly v) 0) k).cg
    fun x => by simp; ring, fun x h => ?_⟩
  --> x : Space;  h : Reg x
  have s0 := (ss_pos x).ne'
  --> s0 : ss x ≠ 0
  obtain ⟨e0, e1, e2⟩ := dv_pow M (X ^ k * u) s0
  --> e0 : dv 0 (X ^ M * (X ^ k * u)) (ss x) = ss x ^ M * dv 0 (X ^ k * u) (ss x)
  --> e1 : dv 1 (X ^ M * (X ^ k * u)) (ss x) = ss x ^ M * (dv 1 (X ^ k * u) (ss x) + ↑M * dv 0 (X ^ k * u) (ss x) / ss x)
  --> e2 : dv 2 (X ^ M * (X ^ k * u)) (ss x) = ss x ^ M * (dv 2 (X ^ k * u) (ss x) + 2 * ↑M * dv 1 (X ^ k * u) (ss x) / ss x + ↑M * (↑M - 1) * dv 0 (X ^ k * u) (ss x) / ss x ^ 2)
  rw [lap_sep M c _ v h (g _) (gr_et.poly v), sp, mul_right_comm (_ ^ M), hc, e1, e2]
  simp only [Ls, Le, show ∀ p x, eval x p = dv 0 p x from fun _ _ => rfl, e0]
  generalize ‖x - cA‖⁻¹ * ‖x - cB‖⁻¹ = J
  --> J : ℝ  ⊢ (long)
  field_simp; ring
lemma Lp.cg {M k F L F' L'} (a : Lp M k F L) (h1 : ∀ s e, F' s e = F s e) (h2 : ∀ s e, 0 < s → L' s e = L s e) :
    Lp M k F' L' := by
  rw [funext₂ h1]; /-> ⊢ Lp M k F L' -/ exact fun t => ⟨(a t).1, fun x h => by rw [(a t).2 x h, sp, sp, h2 _ _ (ss_pos x)]⟩
lemma Lp.sum {ι M k} (t : Finset ι) (c : ι → ℝ) {F L : ι → ℝ → ℝ → ℝ} (h : ∀ i, Lp M k (F i) (L i)) :
    Lp M k (fun s e => ∑ i ∈ t, c i * F i s e) fun s e => ∑ i ∈ t, c i * L i s e := by
  intro a
  --> a : ℝ
  --> ⊢ Gr k (sp (↑M) a fun s e => ∑ i ∈ t, c i * F i s e) ∧ ∀ (x : Space), Reg x → lap (sp (↑M) a fun s e => ∑ i ∈ t, c i * F i s e) x = sp (↑M) a (fun s e => ∑ i ∈ t, c i * L i s e) x * (‖x - cA‖⁻¹ * ‖x - cB‖⁻¹)
  have e : ∀ F : ι → ℝ → ℝ → ℝ, sp M a (fun s e => ∑ i ∈ t, c i * F i s e) = fun x => ∑ i ∈ t, c i * sp M a (F i) x :=
    fun F => by ext x; /-> h : ∀ (i : ι), Lp M k (F✝ i) (L i);  x : Space  ⊢ sp (↑M) a (fun s e => ∑ i ∈ t, c i * F i s e) x = ∑ i ∈ t, c i * sp (↑M) a (F i) x -/ simp only [sp, sum_mul, mul_assoc]
  rw [e, e]
  --> ⊢ (Gr k fun x => ∑ i ∈ t, c i * sp (↑M) a (F i) x) ∧ ∀ (x : Space), Reg x → lap (fun x => ∑ i ∈ t, c i * sp (↑M) a (F i) x) x = (fun x => ∑ i ∈ t, c i * sp (↑M) a (L i) x) x * (‖x - cA‖⁻¹ * ‖x - cB‖⁻¹)
  refine ⟨.sum _ fun i _ => (h i a).1.cmul _, fun x hx => ?_⟩
  --> x : Space;  hx : Reg x
  rw [lap_sum t (fun i => (h i a).1.cmul _) hx, sum_mul]
  --> ⊢ ∑ j ∈ t, lap (fun x => c j * sp (↑M) a (F j) x) x = ∑ i ∈ t, c i * sp (↑M) a (L i) x * (‖x - cA‖⁻¹ * ‖x - cB‖⁻¹)
  exact sum_congr rfl fun i _ => by rw [lap_cmul _ (h i a).1 hx, (h i a).2 x hx, mul_assoc]

def Pol (m : ℕ) (lo hi : ℤ) (de : ℕ) (F : ℝ → ℝ → ℝ) : Prop :=
  (∀ s e, Dom s e → F s e = 0) ∨ ∃ p a b, PP a b p ∧ 2 * a + m + 2 * lo ≤ hi ∧ b + m ≤ de ∧
    ∀ s e, Dom s e → F s e = vr s e ^ m * s ^ lo * p s e
variable {m m' de de' : ℕ} {lo hi lo' hi' : ℤ} {F G : ℝ → ℝ → ℝ}
lemma Pol.zero : Pol m lo hi de fun _ _ => 0 := .inl fun _ _ _ => rfl
lemma Pol.congr (a : Pol m lo hi de F) (h : ∀ s e, Dom s e → G s e = F s e) : Pol m lo hi de G := by
  rcases a with a | ⟨p, a, b, h1, h2, h3, h4⟩
  --> a : ∀ (s e : ℝ), Dom s e → F s e = 0
  exacts [.inl fun s e d => (h s e d).trans (a s e d), .inr ⟨p, a, b, h1, h2, h3, fun s e d => (h s e d).trans (h4 s e d)⟩]
lemma Pol.cg (a : Pol m lo hi de F) (h : ∀ s e, G s e = F s e := by intro s e; ring) : Pol m lo hi de G :=
  a.congr fun s e _ => h s e
lemma Pol.add (a : Pol m lo hi de F) (b : Pol m lo hi de G) : Pol m lo hi de fun s e => F s e + G s e := by
  rcases id a with z | ⟨p, i, j, h1, h2, h3, h4⟩
  --> z : ∀ (s e : ℝ), Dom s e → F s e = 0
  · exact b.congr fun s e d => by simp [z s e d]
  --> p : ℝ → ℝ → ℝ;  i j : ℕ;  h1 : PP i j p;  h2 : 2 * ↑i + ↑m + 2 * lo ≤ hi;  h3 : j + m ≤ de
  --> h4 : ∀ (s e : ℝ), Dom s e → F s e = vr s e ^ m * s ^ lo * p s e
  rcases b with z | ⟨q, i', j', g1, g2, g3, g4⟩
  --> z : ∀ (s e : ℝ), Dom s e → G s e = 0
  · exact a.congr fun s e d => by simp [z s e d]
  --> q : ℝ → ℝ → ℝ;  i' j' : ℕ;  g1 : PP i' j' q;  g2 : 2 * ↑i' + ↑m + 2 * lo ≤ hi;  g3 : j' + m ≤ de
  --> g4 : ∀ (s e : ℝ), Dom s e → G s e = vr s e ^ m * s ^ lo * q s e
  exact .inr ⟨_, max i i', max j j', (h1.le _ _).add (g1.le _ _), by omega, by omega, fun s e d => by
    --> s e : ℝ;  d : Dom s e  ⊢ (fun s e => F s e + G s e) s e = vr s e ^ m * s ^ lo * (p s e + q s e)
    simp only [h4 s e d, g4 s e d]; /-> ⊢ vr s e ^ m * s ^ lo * p s e + vr s e ^ m * s ^ lo * q s e = vr s e ^ m * s ^ lo * (p s e + q s e) -/ ring⟩
lemma Pol.mul (a : Pol m lo hi de F) (b : Pol m' lo' hi' de' G) :
    Pol (m + m') (lo + lo') (hi + hi') (de + de') fun s e => F s e * G s e := by
  rcases a with z | ⟨p, i, j, h1, h2, h3, h4⟩
  --> z : ∀ (s e : ℝ), Dom s e → F s e = 0
  · exact .inl fun s e d => by simp [z s e d]
  --> p : ℝ → ℝ → ℝ;  i j : ℕ;  h1 : PP i j p;  h2 : 2 * ↑i + ↑m + 2 * lo ≤ hi;  h3 : j + m ≤ de
  --> h4 : ∀ (s e : ℝ), Dom s e → F s e = vr s e ^ m * s ^ lo * p s e
  rcases b with z | ⟨q, i', j', g1, g2, g3, g4⟩
  --> z : ∀ (s e : ℝ), Dom s e → G s e = 0
  · exact .inl fun s e d => by simp [z s e d]
  --> q : ℝ → ℝ → ℝ;  i' j' : ℕ;  g1 : PP i' j' q;  g2 : 2 * ↑i' + ↑m' + 2 * lo' ≤ hi';  g3 : j' + m' ≤ de'
  --> g4 : ∀ (s e : ℝ), Dom s e → G s e = vr s e ^ m' * s ^ lo' * q s e
  exact .inr ⟨_, _, _, h1.mul g1, by omega, by omega, fun s e d => by
    --> s e : ℝ;  d : Dom s e
    --> ⊢ (fun s e => F s e * G s e) s e = vr s e ^ (m + m') * s ^ (lo + lo') * (p s e * q s e)
    simp only [h4 s e d, g4 s e d, zpow_add₀ d.1.ne']; /-> ⊢ vr s e ^ m * s ^ lo * p s e * (vr s e ^ m' * s ^ lo' * q s e) = vr s e ^ (m + m') * (s ^ lo * s ^ lo') * (p s e * q s e) -/ ring⟩
lemma Pol.le (a : Pol m lo hi de F) (m' lo' hi' de')
    (h : m' ≤ m ∧ (m + m') % 2 = 0 ∧ lo' ≤ lo ∧ hi ≤ hi' ∧ de ≤ de' := by omega) : Pol m' lo' hi' de' F := by
  rcases a with z | ⟨p, i, j, h1, h2, h3, h4⟩
  --> z : ∀ (s e : ℝ), Dom s e → F s e = 0
  · exact .inl z
  --> p : ℝ → ℝ → ℝ;  i j : ℕ;  h1 : PP i j p;  h2 : 2 * ↑i + ↑m + 2 * lo ≤ hi;  h3 : j + m ≤ de
  --> h4 : ∀ (s e : ℝ), Dom s e → F s e = vr s e ^ m * s ^ lo * p s e
  obtain ⟨k, rfl⟩ : ∃ k, m = m' + 2 * k := ⟨(m - m') / 2, by omega⟩
  obtain ⟨l, rfl⟩ := Int.le.dest h.2.2.1
  --> l : ℕ;  h : m' ≤ m' + 2 * k ∧ (m' + 2 * k + m') % 2 = 0 ∧ lo' ≤ lo' + ↑l ∧ hi ≤ hi' ∧ de ≤ de'
  --> h2 : 2 * ↑i + ↑(m' + 2 * k) + 2 * (lo' + ↑l) ≤ hi
  --> h4 : ∀ (s e : ℝ), Dom s e → F s e = vr s e ^ (m' + 2 * k) * s ^ (lo' + ↑l) * p s e
  exact .inr ⟨_, _, _, h1.mul (.tp (((P1.lin (-1) 1).pow k).mul (P1.id.pow l)) (((P1.const 1).sub (P1.id.pow 2)).pow k)),
    by omega, by omega, fun s e d => by
    --> s e : ℝ;  d : Dom s e
    --> ⊢ F s e = vr s e ^ m' * s ^ lo' * (p s e * ((-1 * s + 1) ^ k * s ^ l * (1 - e ^ 2) ^ k))
    rw [h4 s e d, pow_add, pow_mul, vr_sq d.2.1 d.2.2.1, mul_pow, zpow_add₀ d.1.ne', zpow_natCast]; /-> ⊢ vr s e ^ m' * ((1 - s) ^ k * (1 - e ^ 2) ^ k) * (s ^ lo' * s ^ l) * p s e = … -/ ring⟩
lemma Pol.sep {i j f g} (a : P1 i f) (b : P1 j g) (e : ∀ s e, 0 < s → F s e = vr s e ^ m * s ^ lo * (f s * g e))
    (h : 2 * i + m + 2 * lo ≤ hi ∧ j + m ≤ de := by omega) : Pol m lo hi de F :=
  .inr ⟨_, _, _, .tp a b, h.1, h.2, fun s t d => e s t d.1⟩
lemma Pol.const (c : ℝ) : Pol 0 0 0 0 fun _ _ => c := .sep (.const (n := 0) c) (.const (n := 0) 1) (by simp)
lemma Pol.cmul (c : ℝ) (a : Pol m lo hi de F) : Pol m lo hi de fun s e => c * F s e := ((Pol.const c).mul a).le ..
lemma Pol.sub (a : Pol m lo hi de F) (b : Pol m lo hi de G) : Pol m lo hi de fun s e => F s e - G s e :=
  (a.add (b.cmul (-1))).cg
lemma Pol.sum {ι} (t : Finset ι) {F : ι → ℝ → ℝ → ℝ} (h : ∀ i ∈ t, Pol m lo hi de (F i)) :
    Pol m lo hi de fun s e => ∑ i ∈ t, F i s e := by
  classical
  induction t using Finset.induction with
  --> h : ∀ i ∈ ∅, Pol m lo hi de (F i)  ⊢ Pol m lo hi de fun s e => ∑ i ∈ ∅, F i s e
  | empty => simpa using Pol.zero
  --> a : ι;  s : Finset ι;  ha : a ∉ s
  --> ih : (∀ i ∈ s, Pol m lo hi de (F i)) → Pol m lo hi de fun s_1 e => ∑ i ∈ s, F i s_1 e
  --> h : ∀ i ∈ insert a s, Pol m lo hi de (F i)  ⊢ Pol m lo hi de fun s_1 e => ∑ i ∈ insert a s, F i s_1 e
  | insert a s ha ih => simpa [ha] using (h a (by simp)).add (ih fun i hi => h i (by simp [hi]))
lemma Pol.ite {p : Prop} [Decidable p] (h : p → Pol m lo hi de F) : Pol m lo hi de fun s e => if p then F s e else 0 := by
  by_cases c : p <;> simp only [c, if_true, if_false]; /-> c : p  ⊢ Pol m lo hi de fun s e => F s e -/ exacts [h c, .zero]
lemma pol_s (k : ℤ) : Pol 0 k (2 * k) 0 fun s _ => s ^ k := .sep (.const (n := 0) 1) (.const (n := 0) 1) (by simp)
lemma pol_e : Pol 0 0 0 1 fun _ e => e := .sep (.const (n := 0) 1) .id (by simp)
lemma pol_xi : Pol 0 (-1) 0 0 fun s _ => 2 / s - 1 :=
  .sep (.lin (-1) 2) (.const (n := 0) 1) fun s e h => by simp; field_simp; /-> ⊢ 2 - s = -s + 2 -/ ring
lemma pol_ra : Pol 0 (-1) 0 1 ra := ((pol_xi.le 0 (-1) 0 1).add (pol_e.le ..)).cmul _
lemma pol_rb : Pol 0 (-1) 0 1 rb := ((pol_xi.le 0 (-1) 0 1).sub (pol_e.le ..)).cmul _
lemma pol_zz : Pol 0 (-1) 0 1 zz := (pol_xi.cmul _).mul pol_e
lemma pol_rh : Pol 1 (-1) 0 1 rh := .sep (.const (n := 0) (3 / 2)) (.const (n := 0) 1) fun s e h => by simp [rh]; /-> ⊢ 3 / 2 * vr s e / s = vr s e * s⁻¹ * (3 / 2) -/ ring
lemma pol_s2 : Pol 0 (-2) (-4) 0 fun s _ => (s ^ 2)⁻¹ := (pol_s (-2)).cg fun s e => by simp [zpow_ofNat]
lemma pol_jac : Pol 0 (-4) (-4) 2 jac := (pol_ra.mul pol_rb).mul pol_s2
/-- Densities. -/
abbrev Den (m lo hi de) (F : ℝ → ℝ → ℝ) := Pol m lo hi de fun s e => F s e * jac s e
lemma Pol.den (a : Pol m lo hi de F) (b : Den m' lo' hi' de' G) :
    Den (m + m') (lo + lo') (hi + hi') (de + de') fun s e => F s e * G s e := (a.mul b).cg

lemma Pol.bd (a : Pol m lo hi de F) : B0 lo fun x => F (ss x) (et x) := by
  rcases a with z | ⟨p, i, j, h1, h2, h3, h4⟩
  --> z : ∀ (s e : ℝ), Dom s e → F s e = 0
  · exact Bd.zero.congr (reg_cof.mono fun x h => z _ _ h.dom)
  --> p : ℝ → ℝ → ℝ;  i j : ℕ;  h1 : PP i j p;  h2 : 2 * ↑i + ↑m + 2 * lo ≤ hi;  h3 : j + m ≤ de
  --> h4 : ∀ (s e : ℝ), Dom s e → F s e = vr s e ^ m * s ^ lo * p s e
  have c : Continuous fun q : ℝ × ℝ => vr q.1 q.2 ^ m * p q.1 q.2 := Continuous.mul (by unfold vr; fun_prop) h1.c
  obtain ⟨C, hC⟩ := ((isCompact_Icc (a := (0 : ℝ)) (b := 1)).prod (isCompact_Icc (a := (-1 : ℝ)) (b := 1))).exists_bound_of_continuousOn c.continuousOn
  --> C : ℝ;  hC : ∀ x ∈ Set.Icc 0 1 ×ˢ Set.Icc (-1) 1, ‖vr x.1 x.2 ^ m * p x.1 x.2‖ ≤ C
  refine ((b0_pow (le_refl lo)).m00 (l := 0) (Bd.of C (fun x => ?_) (by simp) (c.comp (ss_cont.prodMk et_cont)).measurable) lo).congr
    (reg_cof.mono fun x h => by simp only [h4 _ _ h.dom, Function.comp]; /-> x : Space;  h : Reg x  ⊢ vr (ss x) (et x) ^ m * ss x ^ lo * p (ss x) (et x) = ss x ^ lo * (vr (ss x) (et x) ^ m * p (ss x) (et x)) -/ ring)
  --> x : Space  ⊢ |((fun q => vr q.1 q.2 ^ m * p q.1 q.2) ∘ fun x => (ss x, et x)) x| ≤ C * ss x ^ 0
  rw [zpow_zero, mul_one]; /-> ⊢ |((fun q => vr q.1 q.2 ^ m * p q.1 q.2) ∘ fun x => (ss x, et x)) x| ≤ C -/ exact hC (ss x, et x) ⟨⟨(ss_pos x).le, ss_le x⟩, abs_le.1 (et_le x)⟩
lemma b1_J : B1 1 fun x => ‖x - cA‖⁻¹ * ‖x - cB‖⁻¹ := by
  refine ⟨by fun_prop, .of_bound 1 (reg_cof.mono fun x h => ?_)⟩
  --> x : Space;  h : Reg x  ⊢ ‖‖x - cA‖⁻¹ * ‖x - cB‖⁻¹‖ ≤ 1 * ‖ss x ^ 1 * om x‖
  have a := norm_pos_iff.2 (sub_ne_zero.2 h.1); have b := norm_pos_iff.2 (sub_ne_zero.2 h.2)
  --> a : 0 < ‖x - cA‖;  b : 0 < ‖x - cB‖
  rw [zpow_one, ss, om, Real.norm_of_nonneg (by positivity), Real.norm_of_nonneg (by positivity)]
  --> ⊢ ‖x - cA‖⁻¹ * ‖x - cB‖⁻¹ ≤ 1 * (3 * (‖x - cA‖ + ‖x - cB‖ + 3 / 2)⁻¹ * (‖x - cA‖⁻¹ + ‖x - cB‖⁻¹))
  field_simp; /-> ⊢ (‖x - cA‖ + ‖x - cB‖) * 2 + 3 ≤ 3 * 2 * (‖x - cB‖ + ‖x - cA‖) -/ linarith [(triAB x).1]
lemma Pol.bd1 (a : Den m lo hi de F) : B1 (lo + 3) fun x => F (ss x) (et x) :=
  ((a.bd.m00 (b0_pow (le_refl 2)) (lo + 2)).m01 b1_J _).congr <| reg_cof.mono fun x h => by
    --> ⊢ F (ss x) (et x) = F (ss x) (et x) * jac (ss x) (et x) * ss x ^ 2 * (‖x - cA‖⁻¹ * ‖x - cB‖⁻¹)
    have := nne h.1; have := nne h.2; have := ss_pos x
    --> this✝¹ : ‖x - cA‖ ≠ 0;  this✝ : ‖x - cB‖ ≠ 0;  this : 0 < ss x
    simp only [jac, ra_eq, rb_eq, zpow_ofNat]; /-> ⊢ F (ss x) (et x) = F (ss x) (et x) * (‖x - cA‖ * ‖x - cB‖ / ss x ^ 2) * ss x ^ 2 * (‖x - cA‖⁻¹ * ‖x - cB‖⁻¹) -/ field_simp
lemma b0_ang {k : ℝ → ℝ} (h : Continuous k := by fun_prop) : B0 0 fun x => k (ph x) := by
  obtain ⟨C, hC⟩ := (isCompact_Icc (a := -Real.pi) (b := Real.pi)).exists_bound_of_continuousOn h.continuousOn
  --> C : ℝ;  hC : ∀ x ∈ Set.Icc (-Real.pi) Real.pi, ‖k x‖ ≤ C
  exact Bd.of C (fun x => by simpa using hC (ph x) ⟨(Complex.neg_pi_lt_arg _).le, Complex.arg_le_pi _⟩) (by simp)
    (h.measurable.comp ph_meas)

def avg (k : ℝ → ℝ) : ℝ := (∫ t in -Real.pi..Real.pi, k t) / (2 * Real.pi)
def quad (N K : ℕ) (F : ℝ → ℝ → ℝ) : ℝ := ∑ i ∈ range N, ∑ j ∈ range K,
  3 / 2 * Real.pi * cw N i * cw K j * jac (sx N i) (cx K j) * F (sx N i) (cx K j)
lemma node_box {N K i j} (a : i < N) (b : j < K) : (sx N i, cx K j) ∈ box :=
  ⟨⟨by unfold sx; linarith [(cx_mem a).1], by unfold sx; linarith [(cx_mem a).2]⟩, cx_mem b⟩
lemma Pol.quad (a : Den 0 0 hi de F) (N K : ℕ) {k : ℝ → ℝ} (hk : Continuous k) (h : hi < 2 * N ∧ de < K ∧ 0 < N := by omega) :
    ∫ x, F (ss x) (et x) * k (ph x) = quad N K F * avg k := by
  obtain ⟨p, hp, e⟩ : ∃ p, PP (N - 1) (K - 1) p ∧ ∀ s e, Dom s e → F s e * jac s e = p s e := by
    rcases a with z | ⟨p, i, j, h1, h2, h3, h4⟩
    --> z : ∀ (s e : ℝ), Dom s e → (fun s e => F s e * jac s e) s e = 0
    exacts [⟨_, .tp (.const 0) (.const 0), by simpa only [mul_zero] using z⟩, ⟨p, h1.le _ _, by simpa using h4⟩]
  rw [prolate F _ k hp.c (fun q hq => (e _ _ (box_dom hq)).symm) ((b0_ang hk).m01 a.bd1 3).cg.i1,
    box, Measure.volume_eq_prod, setIntegral_prod _ (box_int hp.c)]
  --> ⊢ (3 / 2 * ∫ (x : ℝ) in Set.Ioo 0 1, ∫ (y : ℝ) in Set.Ioo (-1) 1, p (x, y).1 (x, y).2) * ∫ (t : ℝ) in -Real.pi..Real.pi, k t = Sol.quad N K F * avg k
  simp only [← integral_Ioc_eq_integral_Ioo, ← intervalIntegral.integral_of_le zero_le_one,
    ← intervalIntegral.integral_of_le (show (-1 : ℝ) ≤ 1 by norm_num), fun s => (hp.r s).quad (N := K) (by omega)]
  --> ⊢ (3 / 2 * ∫ (x : ℝ) in 0..1, ∑ j ∈ range K, cw K j * p x (cx K j)) * ∫ (t : ℝ) in -Real.pi..Real.pi, k t = Sol.quad N K F * avg k
  rw [(P1.sum _ fun j _ => (hp.l (cx K j)).cmul (cw K j)).quad' (N := N) (by omega)]
  --> ⊢ 3 / 2 * ((∑ j ∈ range N, cw N j * ∑ i ∈ range K, cw K i * p (sx N j) (cx K i)) / 2) * ∫ (t : ℝ) in -Real.pi..Real.pi, k t = Sol.quad N K F * avg k
  have : Sol.quad N K F = 3 / 2 * Real.pi * ∑ i ∈ range N, cw N i * ∑ j ∈ range K, cw K j * p (sx N i) (cx K j) := by
    simp only [Sol.quad, mul_sum]
    --> ⊢ ∑ i ∈ range N, ∑ j ∈ range K, 3 / 2 * Real.pi * cw N i * cw K j * jac (sx N i) (cx K j) * F (sx N i) (cx K j) = ∑ x ∈ range N, ∑ i ∈ range K, 3 / 2 * Real.pi * (cw N x * (cw K i * p (sx N x) (cx K i)))
    exact sum_congr rfl fun i hi => sum_congr rfl fun j hj => by
      --> a : Den 0 0 hi✝ de F;  h : hi✝ < 2 * ↑N ∧ de < K ∧ 0 < N;  i : ℕ;  hi : i ∈ range N;  j : ℕ
      --> hj : j ∈ range K  ⊢ … = 3 / 2 * Real.pi * (cw N i * (cw K j * p (sx N i) (cx K j)))
      rw [← e _ _ (box_dom (node_box (mem_range.1 hi) (mem_range.1 hj)))]; /-> ⊢ … = 3 / 2 * Real.pi * (cw N i * (cw K j * (F (sx N i, cx K j).1 (sx N i, cx K j).2 * jac (sx N i, cx K j).1 (sx N i, cx K j).2))) -/ ring
  rw [this, avg]; /-> ⊢ … = (3 / 2 * Real.pi * ∑ i ∈ range N, cw N i * ∑ j ∈ range K, cw K j * p (sx N i) (cx K j)) * ((∫ (t : ℝ) in -Real.pi..Real.pi, k t) / (2 * Real.pi)) -/ field_simp
@[simp] lemma avg_const (c : ℝ) : avg (fun _ => c) = c := by simp [avg]; field_simp; ring
lemma Pol.quad0 (a : Den 0 0 hi de F) (N K : ℕ) (h : hi < 2 * N ∧ de < K ∧ 0 < N := by omega) :
    ∫ x, F (ss x) (et x) = Sol.quad N K F := by simpa using a.quad N K (k := fun _ => 1) continuous_const h
lemma avg_cos (M : ℤ) (a : ℝ) : avg (fun t => Real.cos (M * t + a)) = if M = 0 then Real.cos a else 0 := by
  simp only [avg, Real.cos_add]
  --> ⊢ (∫ (t : ℝ) in -Real.pi..Real.pi, Real.cos (↑M * t) * Real.cos a - Real.sin (↑M * t) * Real.sin a) / (2 * Real.pi) = if M = 0 then Real.cos a else 0
  rw [intervalIntegral.integral_sub (Continuous.intervalIntegrable (by fun_prop) _ _) (Continuous.intervalIntegrable (by fun_prop) _ _),
    intervalIntegral.integral_mul_const, intervalIntegral.integral_mul_const, int_cos, int_sin]
  --> ⊢ ((if M = 0 then 2 * Real.pi else 0) * Real.cos a - 0 * Real.sin a) / (2 * Real.pi) = if M = 0 then Real.cos a else 0
  split_ifs <;> simp
lemma avg_cc (m n : ℕ) (a b : ℝ) : avg (fun t => Real.cos (m * t + a) * Real.cos (n * t + b)) =
    if m = n then (Real.cos (a - b) + if m = 0 then Real.cos (a + b) else 0) / 2 else 0 := by
  trans (avg (fun t => Real.cos ((m - n : ℤ) * t + (a - b))) + avg fun t => Real.cos ((m + n : ℤ) * t + (a + b))) / 2
  --> ⊢ … = ((avg fun t => Real.cos (↑(↑m - ↑n) * t + (a - b))) + avg fun t => Real.cos (↑(↑m + ↑n) * t + (a + b))) / 2
  · simp only [avg]
    --> ⊢ (∫ (t : ℝ) in -Real.pi..Real.pi, …) / (2 * Real.pi) = ((∫ (t : ℝ) in -Real.pi..Real.pi, Real.cos (↑(↑m - ↑n) * t + (a - b))) / (2 * Real.pi) + (∫ (t : ℝ) in -Real.pi..Real.pi, Real.cos (↑(↑m + ↑n) * t + (a + b))) / (2 * Real.pi)) / 2
    rw [← add_div, ← intervalIntegral.integral_add (Continuous.intervalIntegrable (by fun_prop) _ _)
      (Continuous.intervalIntegrable (by fun_prop) _ _), div_right_comm, ← intervalIntegral.integral_div 2]
    --> ⊢ … = (∫ (x : ℝ) in -Real.pi..Real.pi, (Real.cos (↑(↑m - ↑n) * x + (a - b)) + Real.cos (↑(↑m + ↑n) * x + (a + b))) / 2) / (2 * Real.pi)
    congr 2; ext t
    --> t : ℝ  ⊢ … = (Real.cos (↑(↑m - ↑n) * t + (a - b)) + Real.cos (↑(↑m + ↑n) * t + (a + b))) / 2
    rw [show (m - n : ℤ) * t + (a - b) = (m * t + a) - (n * t + b) by push_cast; /-> ⊢ (↑m - ↑n) * t + (a - b) = ↑m * t + a - (↑n * t + b) -/ ring,
      show (m + n : ℤ) * t + (a + b) = (m * t + a) + (n * t + b) by push_cast; ring, Real.cos_sub, Real.cos_add (_ + _)]; /-> ⊢ … = (Real.cos (↑m * t + a) * Real.cos (↑n * t + b) + Real.sin (↑m * t + a) * Real.sin (↑n * t + b) + (Real.cos (↑m * t + a) * Real.cos (↑n * t + b) - Real.sin (↑m * t + a) * Real.sin (↑n * t + b))) / 2 -/ ring
  --> ⊢ ((avg fun t => Real.cos (↑(↑m - ↑n) * t + (a - b))) + avg fun t => Real.cos (↑(↑m + ↑n) * t + (a + b))) / 2 = …
  rw [avg_cos, avg_cos]; /-> ⊢ ((if ↑m - ↑n = 0 then Real.cos (a - b) else 0) + if ↑m + ↑n = 0 then Real.cos (a + b) else 0) / 2 = … -/ split_ifs <;> first | omega | simp

end Sol
end
end Orb


/-! ## Ker -/
section Ker
open MeasureTheory Filter Finset
noncomputable section
namespace Sol
open Numerics (gs ge nd pe pr ps p0 p2 cf al mu xi xf yb ub gk ga ek nk sl se sd sy sr es lj rM fL fR)

class Nodes : Prop where
  a : ∀ i < 43, ∀ j < 43, i = j ∨ nd 0 i ≠ nd 0 j
  b : ∀ i < 52, ∀ j < 52, i = j ∨ nd 1 i ≠ nd 1 j
  c : ∀ i < 43, 0 < nd 0 i ∧ nd 0 i < 1
  d : ∀ i < 52, -1 < nd 1 i ∧ nd 1 i < 1

def YP (m l : ℕ) : Polynomial ℝ := ∑ n ∈ range (l + 1), (Numerics.yc 0 m l n + Numerics.yc 1 m l n) • recP (Numerics.rr 1 m) n
lemma YP_deg (m l) : (YP m l).natDegree ≤ l := deg_sum _ _ fun n h => (recP_deg _ n).trans (by omega)
def psP (m k : ℕ) : Polynomial ℝ := ∑ n ∈ range 124, (Numerics.eg 0 m k n + Numerics.eg 1 m k n) • recP (Numerics.rr 2 m) n
def ppP (m l i : ℕ) : Polynomial ℝ := ∑ k ∈ range 124, cf m l i k • psP m k
lemma pe_eq (g m j n d) : pe g m j n d = dv d (YP m n) (ge g j) := by
  simp only [pe, YP, dv_sum, recP_eq (Numerics.rr 1 m) (ge g j) (Numerics.pe0 g m j) fun n d => by rw [Numerics.pe0]]
lemma ps_eq (m x k d) : ps m x k d = dv d (psP m k) (gs 2 x) := by
  simp only [ps, psP, dv_sum, recP_eq (Numerics.rr 2 m) (gs 2 x) (pr m x) fun n d => by rw [pr]]
lemma ppP_deg (m l i) : (ppP m l i).natDegree ≤ 123 :=
  deg_sum _ _ fun _ _ => deg_sum _ _ fun n h => (recP_deg _ n).trans (by omega)
def lsF (m i : ℕ) (s : ℝ) : ℝ := √(1 - s) ^ m * (s ^ 9 * lag 43 (nd 0) i s / (√(1 - nd 0 i) ^ m * nd 0 i ^ 9))
def leF (m j : ℕ) (e : ℝ) : ℝ := √(1 - e ^ 2) ^ m * (lag 52 (nd 1) j e / √(1 - nd 1 j ^ 2) ^ m)
def yF (m l : ℕ) (e : ℝ) : ℝ := √(1 - e ^ 2) ^ m * dv 0 (YP m l) e
def pF (m l i : ℕ) (s : ℝ) : ℝ := √(1 - s) ^ m * dv 0 (ppP m l i) s
def uF (m l i : ℕ) (s : ℝ) : ℝ := 4 * Real.pi * (s ^ 2 * pF m l i s + al m l i * (√(1 - s) ^ m * s))
def rsF (m l i : ℕ) (s : ℝ) : ℝ :=
  lsF m i s + √(1 - s) ^ m * Ls m (.X ^ 2 * ppP m l i) s - al m l i * √(1 - s) ^ m - mu m l * pF m l i s
def reF (m l : ℕ) (e : ℝ) : ℝ := √(1 - e ^ 2) ^ m * Le m (YP m l) e + mu m l * yF m l e
def deF (m j : ℕ) (e : ℝ) : ℝ := leF m j e - ∑ l ∈ range 52, xf m l j * yF m l e
lemma Ls_eq (m k : ℕ) (u) {s : ℝ} (h : s ≠ 0) : Numerics.Ls m k s (dv 0 u s) (dv 1 u s) (dv 2 u s) = Ls m (.X ^ k * u) s := by
  simp only [Ls, Numerics.Ls, dv_pow k u h]
lemma Le_eq (g m j n) : Numerics.Le g m j n = Le m (YP m n) (ge g j) := by simp only [Numerics.Le, pe_eq, Le]
lemma ls_eq (m i x) : Numerics.ls m i x = lsF m i (sx 310 x) := rfl
lemma le_eq (m i x) : Numerics.le m i x = leF m i (cx 172 x) := rfl
lemma yb_eq (m x l) : yb m x l = yF m l (cx 172 x) := by rw [yb, pe_eq]; /-> ⊢ Numerics.fe 2 m x * dv 0 (YP m l) (ge 2 x) = yF m l (cx 172 x) -/ rfl
lemma pp_eq (m l x i) : Numerics.pp m l x i = pF m l i (sx 310 x) := by
  simp only [Numerics.pp, p0, ps_eq, pF, ppP, dv_sum, mul_sum, mul_left_comm (cf _ _ _ _)]; /-> ⊢ ∑ x_1 ∈ range 124, Numerics.fs 2 m x * (cf m l i x_1 * dv 0 (psP m x_1) (gs 2 x)) = ∑ i_1 ∈ range 124, √(1 - sx 310 x) ^ m * (cf m l i i_1 * dv 0 (psP m i_1) (sx 310 x)) -/ rfl
lemma ub_eq (m l x i) : ub m l x i = uF m l i (sx 310 x) := by rw [ub, pp_eq]; /-> ⊢ 4 * Real.pi * (gs 2 x ^ 2 * pF m l i (sx 310 x) + al m l i * (Numerics.fs 2 m x * gs 2 x)) = uF m l i (sx 310 x) -/ rfl

def RS (m n : ℕ) (f : ℝ → ℝ) : Prop := ∃ p, P1 n p ∧ ∀ s, f s = √(1 - s) ^ m * p s
def RE (m : ℕ) (f : ℝ → ℝ) : Prop := ∃ p, P1 53 p ∧ ∀ e, f e = √(1 - e ^ 2) ^ m * p e
lemma RS.sup {m f s e} (a : RS m 126 f) (hm : m < 16) (d : Dom s e) : |f s| ≤ supN 310 fun j => f (sx 310 j) := by
  obtain ⟨p, a, b⟩ := a
  --> p : ℝ → ℝ;  a : P1 126 p;  b : ∀ (s : ℝ), f s = √(1 - s) ^ m * p s
  exact (((P1.lin (-1) 1).pow m).mul (a.mul a)).sup' (by omega) (fun x h => by
    --> x : ℝ;  h : x ≤ 1  ⊢ f x ^ 2 = (-1 * x + 1) ^ m * (p x * p x)
    rw [b, mul_pow, ← pow_mul, mul_comm m, pow_mul, Real.sq_sqrt (by linarith)]; ring) d.1.le d.2.1
lemma RE.sup {m f s e} (a : RE m f) (hm : m < 16) (d : Dom s e) : |f e| ≤ supN 172 fun j => f (cx 172 j) := by
  obtain ⟨p, a, b⟩ := a
  --> p : ℝ → ℝ;  a : P1 53 p;  b : ∀ (e : ℝ), f e = √(1 - e ^ 2) ^ m * p e
  exact ((((P1.const 1).sub (P1.id.pow 2)).pow m).mul (a.mul a)).sup (by omega) (fun x h => by
    --> x : ℝ;  h : |x| ≤ 1  ⊢ f x ^ 2 = (1 - x ^ 2) ^ m * (p x * p x)
    rw [b, mul_pow, ← pow_mul, mul_comm m, pow_mul, Real.sq_sqrt (by simpa)]; ring) d.2.2.1
lemma p1_Ls {n u} (m) (h : Polynomial.natDegree u ≤ n) : P1 (n + 1) (Ls m u) :=
  (((P1.dv h 2).mul (.lin (-1) 1)).sub (((P1.dv h 1).le _).cmul (m + 1))).cg fun x => by unfold Ls; /-> ⊢ (1 - x) * dv 2 u x - (↑m + 1) * dv 1 u x = dv 2 u x * (-1 * x + 1) - (↑m + 1) * dv 1 u x -/ ring
lemma p1_Le {n u} (m) (h : Polynomial.natDegree u ≤ n) : P1 (n + 2) (Le m u) :=
  ((((P1.dv h 2).mul ((P1.const 1).sub (P1.id.pow 2))).sub ((((P1.dv h 1).mul .id).le _).cmul (2 * (m + 1)))).sub
    (((P1.dv h 0).le _).cmul (m * (m + 1)))).cg fun x => by unfold Le; /-> ⊢ (1 - x ^ 2) * dv 2 u x - 2 * (↑m + 1) * x * dv 1 u x - ↑m * (↑m + 1) * dv 0 u x = dv 2 u x * (1 - x ^ 2) - 2 * (↑m + 1) * (dv 1 u x * x) - ↑m * (↑m + 1) * dv 0 u x -/ ring
lemma abs_mul_le {a b c d : ℝ} (h : |a| ≤ c) (g : |b| ≤ d) : |a * b| ≤ c * d := by
  rw [abs_mul]; exact mul_le_mul h g (abs_nonneg _) ((abs_nonneg _).trans h)
lemma abs_add_le' {a b c d : ℝ} (h : |a| ≤ c) (g : |b| ≤ d) : |a + b| ≤ c + d := (abs_add_le _ _).trans (add_le_add h g)
lemma abs_sum_le {n} {f g : ℕ → ℝ} (h : ∀ i < n, |f i| ≤ g i) : |∑ i ∈ range n, f i| ≤ ∑ i ∈ range n, g i :=
  (abs_sum_le_sum_abs _ _).trans (sum_le_sum fun i hi => h i (mem_range.1 hi))
def e0 (m i j : ℕ) : ℝ := 4 * Real.pi * (sl m i * sd m j + ∑ l ∈ range 52, |xf m l j| * es m l i)

lemma lp_u (m l i) : Lp m 1 (fun s e => uF m l i s * yF m l e) fun s e =>
    s ^ 2 * (4 * Real.pi * (rsF m l i s * yF m l e + pF m l i s * reF m l e - lsF m i s * yF m l e)) := by
  intro a
  --> a : ℝ
  --> ⊢ Gr 1 (sp (↑m) a fun s e => uF m l i s * yF m l e) ∧ ∀ (x : Space), Reg x → lap (sp (↑m) a fun s e => uF m l i s * yF m l e) x = sp (↑m) a (fun s e => …) x * (‖x - cA‖⁻¹ * ‖x - cB‖⁻¹)
  obtain ⟨g1, l1⟩ := Lp.sep m 2 (ppP m l i) (YP m l) a
  --> g1 : Gr (↑2) (sp (↑m) a fun s e => vr s e ^ m * (dv 0 (Polynomial.X ^ 2 * ppP m l i) s * dv 0 (YP m l) e))
  --> l1 : ∀ (x : Space), Reg x → lap (sp (↑m) a fun s e => vr s e ^ m * (dv 0 (Polynomial.X ^ 2 * ppP m l i) s * dv 0 (YP m l) e)) x = sp (↑m) a (fun s e => vr s e ^ m * (s ^ 2 * Ls m (Polynomial.X ^ 2 * ppP m l i) s * dv 0 (YP m l) e + dv 0 (Polynomial.X ^ 2 * ppP m l i) s * Le m (YP m l) e)) x * (‖x - cA‖⁻¹ * ‖x - cB‖⁻¹)
  obtain ⟨g2, l2⟩ := Lp.sep m 1 1 (YP m l) a
  --> g2 : Gr (↑1) (sp (↑m) a fun s e => vr s e ^ m * (dv 0 (Polynomial.X ^ 1 * 1) s * dv 0 (YP m l) e))
  --> l2 : ∀ (x : Space), Reg x → lap (sp (↑m) a fun s e => vr s e ^ m * (dv 0 (Polynomial.X ^ 1 * 1) s * dv 0 (YP m l) e)) x = sp (↑m) a (fun s e => vr s e ^ m * (s ^ 2 * Ls m (Polynomial.X ^ 1 * 1) s * dv 0 (YP m l) e + dv 0 (Polynomial.X ^ 1 * 1) s * Le m (YP m l) e)) x * (‖x - cA‖⁻¹ * ‖x - cB‖⁻¹)
  have g3 := (g1.le 1).add (g2.cmul (al m l i))
  --> g3 : Gr 1 fun x => sp (↑m) a (fun s e => vr s e ^ m * (dv 0 (Polynomial.X ^ 2 * ppP m l i) s * dv 0 (YP m l) e)) x + al m l i * sp (↑m) a (fun s e => vr s e ^ m * (dv 0 (Polynomial.X ^ 1 * 1) s * dv 0 (YP m l) e)) x
  have l3 := fun x (h : Reg x) => lap_cmul (4 * Real.pi) g3 h
  refine ⟨(g3.cmul (4 * Real.pi)).cg fun x => ?_, fun x h => Eq.trans (congrArg (lap · x) (funext fun x => ?_)) ((l3 x h).trans ?_)⟩
  --> x : Space
  --> ⊢ sp (↑m) a (fun s e => uF m l i s * yF m l e) x = 4 * Real.pi * (sp (↑m) a (fun s e => vr s e ^ m * (dv 0 (Polynomial.X ^ 2 * ppP m l i) s * dv 0 (YP m l) e)) x + al m l i * sp (↑m) a (fun s e => vr s e ^ m * (dv 0 (Polynomial.X ^ 1 * 1) s * dv 0 (YP m l) e)) x)
  iterate 2 simp [sp, uF, pF, yF, vr, dv]; ring
  --> x : Space;  h : Reg x
  --> ⊢ 4 * Real.pi * lap (fun x => sp (↑m) a (fun s e => vr s e ^ m * (dv 0 (Polynomial.X ^ 2 * ppP m l i) s * dv 0 (YP m l) e)) x + al m l i * sp (↑m) a (fun s e => vr s e ^ m * (dv 0 (Polynomial.X ^ 1 * 1) s * dv 0 (YP m l) e)) x) x = …
  rw [lap_add g1 (g2.cmul _) h, lap_cmul _ g2 h, l1 x h, l2 x h]
  --> ⊢ 4 * Real.pi * (sp (↑m) a (fun s e => vr s e ^ m * (s ^ 2 * Ls m (Polynomial.X ^ 2 * ppP m l i) s * dv 0 (YP m l) e + … * Le m (YP m l) e)) x * (‖x - cA‖⁻¹ * ‖x - cB‖⁻¹) + al m l i * (sp (↑m) a (fun s e => vr s e ^ m * (s ^ 2 * Ls m (Polynomial.X ^ 1 * 1) s * dv 0 (YP m l) e + dv 0 (Polynomial.X ^ 1 * 1) s * Le m (YP m l) e)) x * (‖x - cA‖⁻¹ * ‖x - cB‖⁻¹))) = …
  by_cases z : m + l = 0
  --> z : m + l = 0
  · obtain ⟨rfl, rfl⟩ : m = 0 ∧ l = 0 := by omega
    have e1 : ∀ e, Le 0 (YP 0 0) e = 0 := fun e => by rw [Polynomial.eq_C_of_natDegree_le_zero (YP_deg 0 0)]; /-> e : ℝ  ⊢ Le 0 (Polynomial.C ((YP 0 0).coeff 0)) e = 0 -/ simp [Le, dv]
    have e2 : ∀ s, Ls 0 (.X ^ 1 * 1) s = -1 := fun e => by simp [Ls, dv]
    simp only [sp, rsF, reF, pF, yF, vr, e1, e2]; ring
  --> z : ¬m + l = 0
  · simp only [sp, rsF, reF, pF, yF, vr, show al m l i = 0 from if_neg z, (dv_pow 2 _ (ss_pos x).ne').1]; ring

lemma pot_err {M : ℕ} {F U L : ℝ → ℝ → ℝ} {E : ℝ} (a : Lp M 1 U fun s e => s ^ 2 * L s e) (b : B1 2 fun x => F (ss x) (et x))
    (h : ∀ s e, Dom s e → |4 * Real.pi * (F s e * jac s e) + L s e| ≤ E) (t : ℝ) {y} (hy : Reg y) :
    |Pot (sp M t F) y - sp M t U y| ≤ E := by
  obtain ⟨g, l⟩ := a t
  --> g : Gr 1 (sp (↑M) t U)
  --> l : ∀ (x : Space), Reg x → lap (sp (↑M) t U) x = sp (↑M) t (fun s e => s ^ 2 * L s e) x * (‖x - cA‖⁻¹ * ‖x - cB‖⁻¹)
  have E0 := (abs_nonneg _).trans (h _ _ hy.dom)
  --> E0 : 0 ≤ E
  have i : Integrable fun x => sp M t F x * ‖x - y‖⁻¹ :=
    (((b0_ang (k := fun p => Real.cos (M * p + t))).m01 b 2).cg fun x => mul_comm _ _).i1r y
  have := norm_integral_le_of_norm_le (f := fun x => 4 * Real.pi * (sp M t F x * ‖x - y‖⁻¹) + lap (sp M t U) x * ‖x - y‖⁻¹)
    ((gr_ss.blap.i1r y).const_mul (-E)) (ae_cof (reg_cof.mono fun x hx => ?_))
  --> this : ‖∫ (x : Space), 4 * Real.pi * (sp (↑M) t F x * ‖x - y‖⁻¹) + lap (sp (↑M) t U) x * ‖x - y‖⁻¹‖ ≤ ∫ (x : Space), -E * (lap ss x * ‖x - y‖⁻¹)
  · rw [integral_add (i.const_mul _) (g.blap.i1r y), integral_const_mul, integral_const_mul, green g hy, green gr_ss hy] at this
    --> this : ‖(4 * Real.pi * ∫ (a : Space), sp (↑M) t F a * ‖a - y‖⁻¹) + -4 * Real.pi * sp (↑M) t U y‖ ≤ -E * (-4 * Real.pi * ss y)
    refine le_trans (le_of_mul_le_mul_left ?_ (show 0 < 4 * Real.pi by positivity)) (mul_le_of_le_one_right E0 (ss_le y))
    --> ⊢ 4 * Real.pi * |Pot (sp (↑M) t F) y - sp (↑M) t U y| ≤ 4 * Real.pi * (E * ss y)
    rw [← abs_of_pos (show 0 < 4 * Real.pi by positivity), ← abs_mul, abs_of_pos (show 0 < 4 * Real.pi by positivity), Pot]
    --> ⊢ |4 * Real.pi * ((∫ (x : Space), sp (↑M) t F x * ‖x - y‖⁻¹) - sp (↑M) t U y)| ≤ 4 * Real.pi * (E * ss y)
    convert! this using 1
    --> ⊢ … = ‖(4 * Real.pi * ∫ (a : Space), sp (↑M) t F a * ‖a - y‖⁻¹) + -4 * Real.pi * sp (↑M) t U y‖
    · rw [Real.norm_eq_abs]; congr 1; /-> ⊢ 4 * Real.pi * ((∫ (x : Space), sp (↑M) t F x * ‖x - y‖⁻¹) - sp (↑M) t U y) = (4 * Real.pi * ∫ (a : Space), sp (↑M) t F a * ‖a - y‖⁻¹) + -4 * Real.pi * sp (↑M) t U y -/ ring
    --> ⊢ 4 * Real.pi * (E * ss y) = -E * (-4 * Real.pi * ss y)
    · ring
  --> x : Space;  hx : Reg x
  --> ⊢ ‖4 * Real.pi * (sp (↑M) t F x * ‖x - y‖⁻¹) + lap (sp (↑M) t U) x * ‖x - y‖⁻¹‖ ≤ -E * (lap ss x * ‖x - y‖⁻¹)
  have ls := (Lp.sep 0 1 1 1 0).2 x hx
  --> ls : lap (sp (↑0) 0 fun s e => vr s e ^ 0 * (dv 0 (Polynomial.X ^ 1 * 1) s * dv 0 1 e)) x = sp (↑0) 0 (fun s e => vr s e ^ 0 * (s ^ 2 * Ls 0 (Polynomial.X ^ 1 * 1) s * dv 0 1 e + dv 0 (Polynomial.X ^ 1 * 1) s * Le 0 1 e)) x * (‖x - cA‖⁻¹ * ‖x - cB‖⁻¹)
  unfold sp at ls
  --> ls : lap (fun x => (fun s e => …) (ss x) (et x) * Real.cos (↑0 * ph x + 0)) x = … (ss x) (et x) * Real.cos (↑0 * ph x + 0) * (‖x - cA‖⁻¹ * ‖x - cB‖⁻¹)
  simp [dv, Ls, Le] at ls
  --> ls : lap (fun x => ss x) x = -(ss x ^ 2 * (‖x - cA‖⁻¹ * ‖x - cB‖⁻¹))
  have := nne hx.1; have := nne hx.2; have := ss_pos x
  --> this✝¹ : ‖x - cA‖ ≠ 0;  this✝ : ‖x - cB‖ ≠ 0;  this : 0 < ss x
  rw [l x hx, show lap ss x = _ from ls, Real.norm_eq_abs]
  --> ⊢ |… + sp (↑M) t (fun s e => s ^ 2 * L s e) x * (‖x - cA‖⁻¹ * ‖x - cB‖⁻¹) * ‖x - y‖⁻¹| ≤ -E * (-(ss x ^ 2 * (‖x - cA‖⁻¹ * ‖x - cB‖⁻¹)) * ‖x - y‖⁻¹)
  convert! abs_mul_le (abs_mul_le (h _ _ hx.dom) (Real.abs_cos_le_one (M * ph x + t)))
    (abs_of_nonneg (show 0 ≤ ss x ^ 2 * (‖x - cA‖⁻¹ * ‖x - cB‖⁻¹) * ‖x - y‖⁻¹ by positivity)).le using 1
  --> ⊢ … = |(4 * Real.pi * (F (ss x) (et x) * jac (ss x) (et x)) + L (ss x) (et x)) * Real.cos (↑M * ph x + t) * (ss x ^ 2 * (‖x - cA‖⁻¹ * ‖x - cB‖⁻¹) * ‖x - y‖⁻¹)|
  · congr 1; simp only [sp, jac, ra_eq, rb_eq]; /-> ⊢ 4 * Real.pi * (F (ss x) (et x) * Real.cos (↑M * ph x + t) * ‖x - y‖⁻¹) + ss x ^ 2 * L (ss x) (et x) * Real.cos (↑M * ph x + t) * (‖x - cA‖⁻¹ * ‖x - cB‖⁻¹) * ‖x - y‖⁻¹ = (4 * Real.pi * (F (ss x) (et x) * (‖x - cA‖ * ‖x - cB‖ / ss x ^ 2)) + L (ss x) (et x)) * Real.cos (↑M * ph x + t) * … -/ field_simp
  --> ⊢ … = E * 1 * (ss x ^ 2 * (‖x - cA‖⁻¹ * ‖x - cB‖⁻¹) * ‖x - y‖⁻¹)
  · ring

abbrev Grid := ℕ → ℕ → ℝ
def on (g : ℕ) (F : ℝ → ℝ → ℝ) : Grid := fun i j => F (gs g i) (ge g j)
def trf (M : ℕ) (f : Grid) (l i : ℕ) : ℝ := ∑ j ∈ range 26, xi M l j *
  if l % 2 = 0 then f i j * lj i j + f i (51 - j) * lj i (51 - j) else f i j * lj i j - f i (51 - j) * lj i (51 - j)
def erf (T : Grid) (f : Grid) : ℝ := ∑ i ∈ range 43, ∑ j ∈ range 52, T i j * |f i j * lj i j|
def potF (M : ℕ) (f : Grid) (s e : ℝ) : ℝ := ∑ l ∈ range 52, (∑ i ∈ range 43, uF M l i s * trf M f l i) * yF M l e
lemma trf_eq (M f l i) : trf M f l i = ∑ j ∈ range 52, f i j * lj i j * xf M l j := by
  simp only [xf, mul_sum]
  --> ⊢ trf M f l i = ∑ j ∈ range 52, ∑ i_1 ∈ range 26, f i j * lj i j * (xi M l i_1 * ((if j = i_1 then 1 else 0) + (if l % 2 = 0 then 1 else -1) * if j = 51 - i_1 then 1 else 0))
  rw [sum_comm]
  --> ⊢ trf M f l i = ∑ y ∈ range 26, ∑ x ∈ range 52, f i x * lj i x * (xi M l y * ((if x = y then 1 else 0) + (if l % 2 = 0 then 1 else -1) * if x = 51 - y then 1 else 0))
  refine sum_congr rfl fun k hk => ?_
  --> k : ℕ;  hk : k ∈ range 26
  --> ⊢ (xi M l k * if l % 2 = 0 then f i k * lj i k + f i (51 - k) * lj i (51 - k) else f i k * lj i k - f i (51 - k) * lj i (51 - k)) = ∑ x ∈ range 52, f i x * lj i x * (xi M l k * ((if x = k then 1 else 0) + (if l % 2 = 0 then 1 else -1) * if x = 51 - k then 1 else 0))
  have h1 : k < 52 := by have := mem_range.1 hk; /-> this : k < 26 -/ omega
  have h2 : 51 - k < 52 := by omega
  by_cases h : l % 2 = 0 <;> simp only [h, if_true, if_false, mul_add, mul_ite, mul_zero, sum_add_distrib,
    sum_ite_eq', mem_range, h1, h2] <;> ring
lemma sum3 {a b c : ℕ} (f : ℕ → ℕ → ℕ → ℝ) : ∑ l ∈ range a, ∑ i ∈ range b, ∑ j ∈ range c, f l i j =
    ∑ i ∈ range b, ∑ j ∈ range c, ∑ l ∈ range a, f l i j := by
  rw [sum_comm]; exact sum_congr rfl fun _ _ => sum_comm
macro "sring" : tactic => `(tactic| ((repeat (with_reducible_and_instances apply Finset.sum_congr rfl; intro _ _)); ring))

lemma sum_tri (n) (f : ℕ → ℕ → ℝ) (h : ∀ t u, f t u = f u t) :
    ∑ t ∈ range n, ∑ u ∈ range n, f t u = ∑ t ∈ range n, ∑ u ∈ range (t + 1), (if u = t then 1 else 2) * f t u := by
  induction n with
  | zero => rfl
  | succ n ih =>
    have : ∑ u ∈ range n, (if u = n then 1 else 2) * f n u = 2 * ∑ u ∈ range n, f n u := by
      rw [mul_sum]; exact sum_congr rfl fun u hu => by rw [if_neg (mem_range.1 hu).ne]
    conv_rhs => rw [sum_range_succ, ← ih, sum_range_succ, this]
    simp only [sum_range_succ, sum_add_distrib, h _ n, if_true]; ring
def gN (M : ℕ) (g : Grid) : ℝ := ∑ j ∈ range 52,
  √(2 * ∑ i ∈ range 43, g i j * lj i j * ∑ k ∈ range (i + 1), Numerics.lg M i k * (g k j * lj k j)) * se M j
variable [hN : Nodes] {M : ℕ} {F G : ℝ → ℝ → ℝ}
lemma inj0 : Set.InjOn (nd 0) (range 43) := fun i a j b h => (hN.a i (by simpa using a) j (by simpa using b)).resolve_right (· h)
lemma inj1 : Set.InjOn (nd 1) (range 52) := fun i a j b h => (hN.b i (by simpa using a) j (by simpa using b)).resolve_right (· h)
lemma interp (a : Den M 9 102 51 F) {s e} (d : Dom s e) :
    F s e * jac s e = ∑ i ∈ range 43, ∑ j ∈ range 52, on 0 F i j * lj i j * (lsF M i s * leF M j e) := by
  have D : ∀ i ∈ range 43, ∀ j ∈ range 52, Dom (nd 0 i) (nd 1 j) := fun i a j b =>
    box_dom (p := (_, _)) ⟨hN.c i (mem_range.1 a), hN.d j (mem_range.1 b)⟩
  have E : ∀ i j, on 0 F i j * lj i j = F (nd 0 i) (nd 1 j) * jac (nd 0 i) (nd 1 j) := fun _ _ => rfl
  rcases a with z | ⟨p, a, b, h1, h2, h3, h4⟩
  --> z : ∀ (s e : ℝ), Dom s e → (fun s e => F s e * jac s e) s e = 0
  · refine (z s e d).trans (sum_eq_zero fun i a => sum_eq_zero fun j b => ?_).symm
    --> i : ℕ;  a : i ∈ range 43;  j : ℕ;  b : j ∈ range 52
    --> ⊢ on 0 F i j * lj i j * (lsF M i s * leF M j e) = 0
    rw [E]; /-> ⊢ F (nd 0 i) (nd 1 j) * jac (nd 0 i) (nd 1 j) * (lsF M i s * leF M j e) = 0 -/ exact mul_eq_zero_of_left (z _ _ (D i a j b)) _
  --> p : ℝ → ℝ → ℝ;  a b : ℕ;  h1 : PP a b p;  h2 : 2 * ↑a + ↑M + 2 * 9 ≤ 102;  h3 : b + M ≤ 51
  --> h4 : ∀ (s e : ℝ), Dom s e → (fun s e => F s e * jac s e) s e = vr s e ^ M * s ^ 9 * p s e
  simp only at h4
  --> h4 : ∀ (s e : ℝ), Dom s e → F s e * jac s e = vr s e ^ M * s ^ 9 * p s e
  rw [h4 s e d, (h1.l e).interp (by omega) inj0 s, mul_sum]
  --> ⊢ ∑ i ∈ range 43, vr s e ^ M * s ^ 9 * (p (nd 0 i) e * lag 43 (nd 0) i s) = …
  refine sum_congr rfl fun i a => ?_
  --> h1 : PP a✝ b p;  h2 : 2 * ↑a✝ + ↑M + 2 * 9 ≤ 102;  i : ℕ;  a : i ∈ range 43
  --> ⊢ vr s e ^ M * s ^ 9 * (p (nd 0 i) e * lag 43 (nd 0) i s) = ∑ j ∈ range 52, on 0 F i j * lj i j * (lsF M i s * leF M j e)
  rw [(h1.r (nd 0 i)).interp (by omega) inj1 e, sum_mul, mul_sum]
  --> ⊢ ∑ i_1 ∈ range 52, vr s e ^ M * s ^ 9 * (p (nd 0 i) (nd 1 i_1) * lag 52 (nd 1) i_1 e * lag 43 (nd 0) i s) = …
  refine sum_congr rfl fun j b => ?_
  --> h1 : PP a✝ b✝ p;  h3 : b✝ + M ≤ 51;  j : ℕ;  b : j ∈ range 52
  --> ⊢ vr s e ^ M * s ^ 9 * (p (nd 0 i) (nd 1 j) * lag 52 (nd 1) j e * lag 43 (nd 0) i s) = …
  obtain ⟨c1, c2⟩ := hN.c i (mem_range.1 a); obtain ⟨d1, d2⟩ := hN.d j (mem_range.1 b)
  --> c1 : 0 < nd 0 i;  c2 : nd 0 i < 1;  d1 : -1 < nd 1 j;  d2 : nd 1 j < 1
  have : 0 < √(1 - nd 0 i) := Real.sqrt_pos.2 (by linarith)
  have : 0 < √(1 - nd 1 j ^ 2) := Real.sqrt_pos.2 (by nlinarith)
  rw [E, h4 _ _ (D i a j b)]; simp only [lsF, leF, vr, mul_pow, zpow_ofNat]; /-> ⊢ √(1 - s) ^ M * √(1 - e ^ 2) ^ M * s ^ 9 * … = √(1 - nd 0 i) ^ M * √(1 - nd 1 j ^ 2) ^ M * nd 0 i ^ 9 * p (nd 0 i) (nd 1 j) * (√(1 - s) ^ M * (s ^ 9 * lag 43 (nd 0) i s / (√(1 - nd 0 i) ^ M * nd 0 i ^ 9)) * (√(1 - e ^ 2) ^ M * (lag 52 (nd 1) j e / √(1 - nd 1 j ^ 2) ^ M))) -/ field_simp
lemma sup_l (hM : M < 16) {s e i j} (d : Dom s e) (a : i < 43) (b : j < 52) : |lsF M i s| ≤ sl M i ∧ |leF M j e| ≤ se M j :=
  ⟨RS.sup ⟨_, (((P1.id.pow 9).mul (.lag inj0 a)).mul (.const (n := 0) _)).le 126, fun _ => rfl⟩ hM d,
    RE.sup ⟨_, ((P1.lag inj1 b).mul (.const (n := 0) _)).le 53, fun _ => rfl⟩ hM d⟩
lemma pot0 (a : Den M 9 102 51 F) (hM : M < 16) (t : ℝ) {y} (hy : Reg y) :
    |Pot (sp M t F) y - sp M t (potF M (on 0 F)) y| ≤ erf (e0 M) (on 0 F) := by
  refine pot_err (L := fun s e => ∑ i ∈ range 43, ∑ j ∈ range 52, on 0 F i j * lj i j * ∑ l ∈ range 52, xf M l j *
    (4 * Real.pi * (rsF M l i s * yF M l e + pF M l i s * reF M l e - lsF M i s * yF M l e)))
    ((Lp.sum (range 52) 1 fun l => Lp.sum (range 43) (trf M (on 0 F) l) (lp_u M l)).cg (fun s e => ?_) fun s e _ => ?_)
    (a.bd1.le1 2) (fun s e d => ?_) t hy
  --> s e : ℝ
  --> ⊢ potF M (on 0 F) s e = ∑ i ∈ range 52, 1 i * ∑ i_1 ∈ range 43, trf M (on 0 F) i i_1 * (uF M i i_1 s * yF M i e)
  · simp only [potF, sum_mul, Pi.one_apply, one_mul]; /-> ⊢ ∑ x ∈ range 52, ∑ i ∈ range 43, uF M x i s * trf M (on 0 F) x i * yF M x e = ∑ x ∈ range 52, ∑ i ∈ range 43, trf M (on 0 F) x i * (uF M x i s * yF M x e) -/ sring
  --> s e : ℝ;  x✝ : 0 < s
  --> ⊢ s ^ 2 * ∑ i ∈ range 43, ∑ j ∈ range 52, on 0 F i j * lj i j * ∑ l ∈ range 52, xf M l j * (4 * Real.pi * (rsF M l i s * yF M l e + pF M l i s * reF M l e - lsF M i s * yF M l e)) = ∑ i ∈ range 52, 1 i * ∑ i_1 ∈ range 43, trf M (on 0 F) i i_1 * (s ^ 2 * (4 * Real.pi * (rsF M i i_1 s * yF M i e + pF M i i_1 s * reF M i e - lsF M i_1 s * yF M i e)))
  · simp only [trf_eq, sum_mul, Pi.one_apply, one_mul, mul_sum]; rw [sum3 (a := 52)]; /-> ⊢ ∑ x ∈ range 43, ∑ x_1 ∈ range 52, ∑ i ∈ range 52, s ^ 2 * (on 0 F x x_1 * lj x x_1 * (xf M i x_1 * (4 * Real.pi * (rsF M i x s * yF M i e + pF M i x s * reF M i e - lsF M x s * yF M i e)))) = ∑ i ∈ range 43, ∑ j ∈ range 52, ∑ l ∈ range 52, on 0 F i j * lj i j * xf M l j * (s ^ 2 * …) -/ sring
  --> s e : ℝ;  d : Dom s e
  --> ⊢ |4 * Real.pi * (F s e * jac s e) + ∑ i ∈ range 43, ∑ j ∈ range 52, on 0 F i j * lj i j * ∑ l ∈ range 52, xf M l j * (4 * Real.pi * (rsF M l i s * yF M l e + pF M l i s * reF M l e - lsF M i s * yF M l e))| ≤ erf (e0 M) (on 0 F)
  rw [interp a d]
  --> ⊢ |4 * Real.pi * ∑ i ∈ range 43, ∑ j ∈ range 52, on 0 F i j * lj i j * (lsF M i s * leF M j e) + …| ≤ erf (e0 M) (on 0 F)
  simp only [mul_sum _ _ (4 * Real.pi), ← sum_add_distrib]
  --> ⊢ |∑ x ∈ range 43, ∑ x_1 ∈ range 52, (4 * Real.pi * (on 0 F x x_1 * lj x x_1 * (lsF M x s * leF M x_1 e)) + on 0 F x x_1 * lj x x_1 * ∑ l ∈ range 52, xf M l x_1 * (4 * Real.pi * (rsF M l x s * yF M l e + pF M l x s * reF M l e - lsF M x s * yF M l e)))| ≤ erf (e0 M) (on 0 F)
  refine abs_sum_le fun i hi => abs_sum_le fun j hj => ?_
  --> i : ℕ;  hi : i < 43;  j : ℕ;  hj : j < 52
  --> ⊢ |4 * Real.pi * (on 0 F i j * lj i j * (lsF M i s * leF M j e)) + on 0 F i j * lj i j * ∑ l ∈ range 52, xf M l j * (4 * Real.pi * (rsF M l i s * yF M l e + pF M l i s * reF M l e - lsF M i s * yF M l e))| ≤ e0 M i j * |on 0 F i j * lj i j|
  have y0 := fun l (h : l < 52) => P1.dv ((YP_deg M l).trans (show l ≤ 53 by omega)) 0
  --> y0 : ∀ l < 52, P1 53 (dv 0 (YP M l))
  have h1 : |deF M j e| ≤ sd M j := by
    simp only [sd, yb_eq]
    --> ⊢ |deF M j e| ≤ √(2 * ∑ x ∈ range 172, (Numerics.le M j x - ∑ x_1 ∈ range 52, xf M x_1 j * yF M x_1 (cx 172 x)) ^ 2)
    refine RE.sup (f := deF M j) ⟨_, (((P1.lag inj1 hj).le 53).cmul (√(1 - nd 1 j ^ 2) ^ M)⁻¹).sub
      (.sum (range 52) fun l h => (y0 l (mem_range.1 h)).cmul (xf M l j)), fun e => ?_⟩ hM d
    --> d : Dom s e✝
    --> ⊢ deF M j e = √(1 - e ^ 2) ^ M * ((√(1 - nd 1 j ^ 2) ^ M)⁻¹ * lag 52 (nd 1) j e - ∑ i ∈ range 52, xf M i j * dv 0 (YP M i) e)
    simp only [deF, yF, leF, mul_sub, mul_sum, YP]; congr 1 <;> sring
  have h2 : ∀ l < 52, |rsF M l i s * yF M l e + pF M l i s * reF M l e| ≤ es M l i := fun l h => by
    --> l : ℕ;  h : l < 52  ⊢ |rsF M l i s * yF M l e + pF M l i s * reF M l e| ≤ es M l i
    have p := P1.dv ((ppP_deg M l i).trans (show 123 ≤ 126 by omega)) 0
    --> p : P1 126 (dv 0 (ppP M l i))
    simp only [es, sy, sr, yb_eq, pp_eq, Le_eq]
    --> ⊢ … ≤ √(2 * ∑ x ∈ range 310, (Numerics.ls M i x + ∑ k ∈ range 124, cf M l i k * p2 M x k - al M l i * Numerics.fs 2 M x - mu M l * pF M l i (sx 310 x)) ^ 2) * √(2 * ∑ x ∈ range 172, yF M l (cx 172 x) ^ 2) + √(2 * ∑ x ∈ range 310, pF M l i (sx 310 x) ^ 2) * √(2 * ∑ x ∈ range 172, (Numerics.fe 2 M x * Le M (YP M l) (ge 2 x) + mu M l * yF M l (cx 172 x)) ^ 2)
    refine abs_add_le' (abs_mul_le ?_ (RE.sup (f := yF M l) ⟨_, y0 l h, fun _ => rfl⟩ hM d))
      (abs_mul_le (RS.sup (f := pF M l i) ⟨_, p, fun _ => rfl⟩ hM d) (RE.sup (f := reF M l)
        ⟨_, ((p1_Le M (YP_deg M l)).le 53).add ((y0 l h).cmul (mu M l)), fun _ => by simp only [reF, yF, YP]; ring⟩ hM d))
    --> ⊢ |rsF M l i s| ≤ …
    refine (RS.sup (f := rsF M l i) ⟨_, ((((((P1.id.pow 9).mul (.lag inj0 hi)).le 126).cmul (√(1 - nd 0 i) ^ M * nd 0 i ^ 9)⁻¹).add
      (p1_Ls M (Polynomial.natDegree_mul_le_of_le (Polynomial.natDegree_X_pow_le 2) (ppP_deg M l i)))).sub (.const (al M l i))).sub
      (p.cmul (mu M l)), fun _ => by simp only [rsF, lsF, pF]; ring⟩ hM d).trans_eq ?_
    --> ⊢ (supN 310 fun j => rsF M l i (sx 310 j)) = …
    refine congrArg (fun t => √(2 * t)) (sum_congr rfl fun x hx => ?_)
    --> x : ℕ;  hx : x ∈ range 310  ⊢ (fun j => rsF M l i (sx 310 j)) x ^ 2 = …
    have : ∑ k ∈ range 124, cf M l i k * p2 M x k = √(1 - sx 310 x) ^ M * Ls M (.X ^ 2 * ppP M l i) (sx 310 x) := by
      rw [← Ls_eq _ _ _ (node_box (mem_range.1 hx) hj).1.1.ne']
      --> ⊢ … = √(1 - sx 310 x) ^ M * Numerics.Ls M 2 (sx 310 x, cx 52 j).1 (dv 0 (ppP M l i) (sx 310 x, cx 52 j).1) (dv 1 (ppP M l i) (sx 310 x, cx 52 j).1) (dv 2 (ppP M l i) (sx 310 x, cx 52 j).1)
      simp only [p2, ps_eq, ppP, dv_sum, Numerics.Ls, mul_sum, sum_div, ← sum_add_distrib, ← sum_sub_distrib, Numerics.fs,
        show gs 2 x = sx 310 x from rfl]
      sring
    rw [this]; /-> ⊢ … = (Numerics.ls M i x + √(1 - sx 310 x) ^ M * Ls M (Polynomial.X ^ 2 * ppP M l i) (sx 310 x) - al M l i * Numerics.fs 2 M x - mu M l * pF M l i (sx 310 x)) ^ 2 -/ rfl
  convert! abs_mul_le (abs_mul_le (abs_of_pos (show 0 < 4 * Real.pi by positivity)).le
    (abs_add_le' (abs_mul_le (sup_l hM d hi hj).1 h1) (abs_sum_le fun l h => abs_mul_le (le_refl |xf M l j|) (h2 l h))))
    (le_refl |on 0 F i j * lj i j|) using 2
  --> ⊢ … = 4 * Real.pi * (lsF M i s * deF M j e + ∑ i_1 ∈ range 52, xf M i_1 j * (rsF M i_1 i s * yF M i_1 e + pF M i_1 i s * reF M i_1 e)) * (on 0 F i j * lj i j)
  rw [show ∑ l ∈ range 52, xf M l j * (4 * Real.pi * (rsF M l i s * yF M l e + pF M l i s * reF M l e - lsF M i s * yF M l e)) =
    4 * Real.pi * (∑ l ∈ range 52, xf M l j * (rsF M l i s * yF M l e + pF M l i s * reF M l e) -
      lsF M i s * ∑ l ∈ range 52, xf M l j * yF M l e) by simp only [mul_sum, ← sum_sub_distrib]; sring, deF]
  --> ⊢ … + on 0 F i j * lj i j * (4 * Real.pi * (∑ l ∈ range 52, xf M l j * (rsF M l i s * yF M l e + pF M l i s * reF M l e) - lsF M i s * ∑ l ∈ range 52, xf M l j * yF M l e)) = 4 * Real.pi * (lsF M i s * (leF M j e - ∑ l ∈ range 52, xf M l j * yF M l e) + …) * (on 0 F i j * lj i j)
  ring
omit hN in
lemma erf_le {T T' : Grid} (f) (h : ∀ i j, T i j ≤ T' i j) : erf T f ≤ erf T' f := by unfold erf; gcongr; /-> i : ℕ;  a✝¹ : i ∈ range 43;  j : ℕ;  a✝ : j ∈ range 52  ⊢ T i j ≤ T' i j -/ apply h
lemma pot1 (a : Den M 9 102 51 F) (hM : M < 16) (t : ℝ) {y} (hy : Reg y) :
    |Pot (sp M t F) y - sp M t (potF M (on 0 F)) y| ≤ erf (ek M) (on 0 F) := …  -- left out, as it's much like another proof
omit hN in
lemma pol_pot (hM : M < 16) (f) : Pol M 1 (250 + M) (51 + M) (potF M f) :=
  .sum _ fun l h => by
    --> ⊢ Pol M 1 (250 + ↑M) (51 + M) fun s e => (∑ i ∈ range 43, uF M l i s * trf M f l i) * yF M l e
    simp only [sum_mul]
    --> ⊢ Pol M 1 (250 + ↑M) (51 + M) fun s e => ∑ i ∈ range 43, uF M l i s * trf M f l i * yF M l e
    refine .sum _ fun i _ => .sep (((P1.id.mul (P1.dv (ppP_deg M l i) 0)).add (.const (al M l i))).cmul (4 * Real.pi * trf M f l i))
      (P1.dv (YP_deg M l) 0) (fun s e _ => ?_) (by have := mem_range.1 h; /-> i : ℕ;  x✝ : i ∈ range 43;  this : l < 52  ⊢ 2 * ↑(1 + 123) + ↑M + 2 * 1 ≤ 250 + ↑M ∧ l + M ≤ 51 + M -/ omega)
    --> i : ℕ;  x✝¹ : i ∈ range 43;  s e : ℝ;  x✝ : 0 < s
    --> ⊢ uF M l i s * trf M f l i * yF M l e = vr s e ^ M * s ^ 1 * (4 * Real.pi * trf M f l i * (s * dv 0 (ppP M l i) s + al M l i) * dv 0 (YP M l) e)
    simp only [uF, pF, yF, YP, vr, zpow_one]; /-> ⊢ 4 * Real.pi * (s ^ 2 * (√(1 - s) ^ M * dv 0 (ppP M l i) s) + al M l i * (√(1 - s) ^ M * s)) * trf M f l i * (√(1 - e ^ 2) ^ M * dv 0 (∑ n ∈ range (l + 1), (Numerics.yc 0 M l n + Numerics.yc 1 M l n) • recP (Numerics.rr 1 M) n) e) = (√(1 - s) * √(1 - e ^ 2)) ^ M * s * (… * dv 0 (∑ n ∈ range (l + 1), (Numerics.yc 0 M l n + Numerics.yc 1 M l n) • recP (Numerics.rr 1 M) n) e) -/ ring

def Ap (x : ℝ) (f : ℕ → ℝ) : Prop := |x - f 0| ≤ f 1
def coulC (md M : ℕ) (f g : Grid) : ℝ := if md = 0 then
  ∑ l ∈ range 52, ∑ i ∈ range 43, trf M g l i * ∑ j ∈ range 43, gk M l i j * trf M f l j else erf (ek M) f * (gN (M % 2) g * (6 * Real.pi) + erf (nk M) g)
lemma sup_den (b : Den M 9 102 51 G) (hM : M < 16) {s e} (d : Dom s e) : |G s e * jac s e| ≤ gN M (on 0 G) := by
  rw [interp b d, sum_comm]; generalize on 0 G = g
  --> g : Grid  ⊢ |∑ y ∈ range 52, ∑ x ∈ range 43, g x y * lj x y * (lsF M x s * leF M y e)| ≤ gN M g
  refine abs_sum_le fun j b => ?_
  --> j : ℕ;  b : j < 52
  --> ⊢ |∑ x ∈ range 43, g x j * lj x j * (lsF M x s * leF M j e)| ≤ √(2 * ∑ i ∈ range 43, g i j * lj i j * ∑ k ∈ range (i + 1), Numerics.lg M i k * (g k j * lj k j)) * se M j
  simp only [← mul_assoc (g _ j * lj _ j), ← sum_mul]
  --> ⊢ |(∑ i ∈ range 43, g i j * lj i j * lsF M i s) * leF M j e| ≤ …
  have r : RS M 126 fun s => ∑ i ∈ range 43, g i j * lj i j * lsF M i s :=
    ⟨_, P1.sum (range 43) fun i h => (((P1.id.pow 9).mul (P1.lag inj0 (mem_range.1 h))).le 126).cmul (g i j * lj i j / (√(1 - nd 0 i) ^ M * nd 0 i ^ 9)),
      fun s => by simp only [lsF, mul_sum]; /-> d : Dom s✝ e  ⊢ ∑ i ∈ range 43, g i j * lj i j * (√(1 - s) ^ M * (s ^ 9 * lag 43 (nd 0) i s / (√(1 - nd 0 i) ^ M * nd 0 i ^ 9))) = ∑ i ∈ range 43, √(1 - s) ^ M * (g i j * lj i j / (√(1 - nd 0 i) ^ M * nd 0 i ^ 9) * (s ^ 9 * lag 43 (nd 0) i s)) -/ sring⟩
  refine abs_mul_le ((r.sup hM d).trans_eq (congrArg (fun t => √(2 * t)) ?_)) (sup_l (i := 0) hM d (by omega) b).2
  --> ⊢ ∑ j_1 ∈ range 310, (fun j_2 => ∑ i ∈ range 43, g i j * lj i j * lsF M i (sx 310 j_2)) j_1 ^ 2 = …
  simp only [sq, sum_mul_sum]; rw [sum3, sum_tri _ _ fun _ _ => sum_congr rfl fun _ _ => mul_comm ..]
  --> ⊢ ∑ t ∈ range 43, ∑ u ∈ range (t + 1), (if u = t then 1 else 2) * ∑ x ∈ range 310, g t j * lj t j * lsF M t (sx 310 x) * (g u j * lj u j * lsF M u (sx 310 x)) = …
  simp only [Numerics.lg, ls_eq, mul_sum, sum_mul]; /-> ⊢ ∑ x ∈ range 43, ∑ x_1 ∈ range (x + 1), ∑ i ∈ range 310, (if x_1 = x then 1 else 2) * (g x j * lj x j * lsF M x (sx 310 i) * (g x_1 j * lj x_1 j * lsF M x_1 (sx 310 i))) = ∑ x ∈ range 43, ∑ x_1 ∈ range (x + 1), ∑ i ∈ range 310, g x j * lj x j * ((if x_1 = x then 1 else 2) * (lsF M x (sx 310 i) * lsF M x_1 (sx 310 i)) * (g x_1 j * lj x_1 j)) -/ sring
lemma coul0 (a : Den M 9 102 51 F) (b : Den M 9 102 51 G) (hM : M < 16) {k t : ℝ → ℝ} (ck : Continuous k) (ct : Continuous t)
    (hk : ∀ p, |k p| ≤ 1) :
    Ap (∫ z : P2, sp M (t (ph z.2)) F z.1 * (G (ss z.2) (et z.2) * k (ph z.2)) * (rr z)⁻¹) fun md =>
      (if md = 0 then avg fun p => k p * Real.cos (M * p + t p) else 1) * coulC md M (on 0 F) (on 0 G) := by
  have i0 : Integrable fun z : P2 => sp M (t (ph z.2)) F z.1 * (G (ss z.2) (et z.2) * k (ph z.2)) * (rr z)⁻¹ := by
    have := ck.measurable; have := ct.measurable
    --> this✝ : Measurable k;  this : Measurable t
    exact ((int_coul (a.bd1.le1 3) (b.bd1.le1 3)).mul_bdd (g := fun z : P2 => Real.cos (M * ph z.1 + t (ph z.2)) * k (ph z.2))
      (Measurable.aestronglyMeasurable (by fun_prop)) (.of_forall fun z => abs_mul_le (Real.abs_cos_le_one _) (hk _))).congr
      (.of_forall fun z => by simp only [sp]; /-> z : P2  ⊢ F (ss z.1) (et z.1) * G (ss z.2) (et z.2) * (rr z)⁻¹ * (Real.cos (↑M * ph z.1 + t (ph z.2)) * k (ph z.2)) = F (ss z.1) (et z.1) * Real.cos (↑M * ph z.1 + t (ph z.2)) * (G (ss z.2) (et z.2) * k (ph z.2)) * (rr z)⁻¹ -/ ring)
  have d := ((pol_pot hM (on 0 F)).den b).le 0 0 367 117
  --> d : Pol 0 0 367 117 fun s e => (fun s e => potF M (on 0 F) s e * G s e) s e * jac s e
  have c2 : Continuous fun p => k p * Real.cos (M * p + t p) := by fun_prop
  have j1 : Den 0 0 0 0 fun s e => (jac s e)⁻¹ := (Pol.const 1).congr fun s e ⟨_, _, _, _, _⟩ =>
    inv_mul_cancel₀ (by unfold jac; /-> s e : ℝ;  x✝ : Dom s e;  left✝³ : 0 < s;  left✝² : s ≤ 1;  left✝¹ : |e| ≤ 1;  left✝ : 0 < ra s e;  right✝ : 0 < rb s e  ⊢ ra s e * rb s e / s ^ 2 ≠ 0 -/ positivity)
  have j2 := prolate (fun s e => (jac s e)⁻¹) (fun _ => 1) (fun _ => 1) continuous_const (fun p h => by
    --> p : ℝ × ℝ;  h : p ∈ box  ⊢ 1 = (jac p.1 p.2)⁻¹ * jac p.1 p.2
    obtain ⟨_, _, _, _, _⟩ := box_dom h; exact (inv_mul_cancel₀ (by unfold jac; positivity)).symm) (j1.bd1.i1.mul_const _)
  --> j2 : ∫ (x : Space), (jac (ss x) (et x))⁻¹ * 1 = (3 / 2 * ∫ (p : ℝ × ℝ) in box, 1) * ∫ (t : ℝ) in -Real.pi..Real.pi, 1
  replace j2 : ∫ x, (jac (ss x) (et x))⁻¹ = 6 * Real.pi := by
    simp [box, Measure.volume_eq_prod] at j2; rw [j2]; /-> j2 : ∫ (x : Space), (jac (ss x) (et x))⁻¹ = 3 / 2 * (1 + 1) * (Real.pi + Real.pi)  ⊢ 3 / 2 * (1 + 1) * (Real.pi + Real.pi) = 6 * Real.pi -/ ring
  have h1 : |(∫ z : P2, sp M (t (ph z.2)) F z.1 * (G (ss z.2) (et z.2) * k (ph z.2)) * (rr z)⁻¹) -
      quad 310 172 (fun s e => potF M (on 0 F) s e * G s e) * avg fun p => k p * Real.cos (M * p + t p)| ≤
      erf (e0 M) (on 0 F) * gN (M % 2) (on 0 G) * (6 * Real.pi) := by
    rw [← Pol.quad d 310 172 c2, Measure.volume_eq_prod, integral_prod_symm _ i0, ← j2, ← integral_const_mul,
      ← integral_sub i0.integral_prod_right ((b0_ang c2).m01 (Pol.bd1 d) 3).cg.i1]
    --> ⊢ |∫ (a : Space), (∫ (x : Space), sp (↑M) (t (ph (x, a).2)) F (x, a).1 * (G (ss (x, a).2) (et (x, a).2) * k (ph (x, a).2)) * (rr (x, a))⁻¹) - potF M (on 0 F) (ss a) (et a) * G (ss a) (et a) * (k (ph a) * Real.cos (↑M * ph a + t (ph a)))| ≤ ∫ (a : Space), … * (jac (ss a) (et a))⁻¹
    refine norm_integral_le_of_norm_le (G := ℝ) (j1.bd1.i1.const_mul _) (ae_cof (reg_cof.mono fun y h => ?_))
    --> y : Space;  h : Reg y
    --> ⊢ ‖(∫ (x : Space), sp (↑M) (t (ph (x, y).2)) F (x, y).1 * (G (ss (x, y).2) (et (x, y).2) * k (ph (x, y).2)) * (rr (x, y))⁻¹) - potF M (on 0 F) (ss y) (et y) * G (ss y) (et y) * (k (ph y) * Real.cos (↑M * ph y + t (ph y)))‖ ≤ … * (jac (ss y) (et y))⁻¹
    have j0 : 0 < jac (ss y) (et y) := by obtain ⟨_, _, _, _, _⟩ := h.dom; unfold jac; /-> left✝³ : 0 < ss y;  left✝² : ss y ≤ 1;  left✝¹ : |et y| ≤ 1;  left✝ : 0 < ra (ss y) (et y);  right✝ : 0 < rb (ss y) (et y)  ⊢ 0 < ra (ss y) (et y) * rb (ss y) (et y) / ss y ^ 2 -/ positivity
    have g := sup_den (Pol.le b (M % 2) 9 102 51) (by omega) h.dom
    --> g : |G (ss y) (et y) * jac (ss y) (et y)| ≤ gN (M % 2) (on 0 G)
    convert! abs_mul_le (abs_mul_le (abs_mul_le (pot0 a hM (t (ph y)) h) g) (abs_of_pos (inv_pos.2 j0)).le) (hk (ph y)) using 1
    --> ⊢ … = |(Pot (sp (↑M) (t (ph y)) F) y - sp (↑M) (t (ph y)) (potF M (on 0 F)) y) * (G (ss y) (et y) * jac (ss y) (et y)) * (jac (ss y) (et y))⁻¹ * k (ph y)|
    · simp only [rr, fun x => mul_right_comm (sp M (t (ph y)) F x) (G (ss y) (et y) * k (ph y)) ‖x - y‖⁻¹, integral_mul_const, Pot, Real.norm_eq_abs]
      --> ⊢ |(∫ (a : Space), sp (↑M) (t (ph y)) F a * ‖a - y‖⁻¹) * (G (ss y) (et y) * k (ph y)) - …| = |((∫ (x : Space), sp (↑M) (t (ph y)) F x * ‖x - y‖⁻¹) - …) * … * (jac (ss y) (et y))⁻¹ * k (ph y)|
      congr 1; simp only [sp]; /-> ⊢ (∫ (a : Space), F (ss a) (et a) * Real.cos (↑M * ph a + t (ph y)) * ‖a - y‖⁻¹) * (G (ss y) (et y) * k (ph y)) - … = ((∫ (x : Space), F (ss x) (et x) * Real.cos (↑M * ph x + t (ph y)) * ‖x - y‖⁻¹) - potF M (on 0 F) (ss y) (et y) * Real.cos (↑M * ph y + t (ph y))) * … * (jac (ss y) (et y))⁻¹ * k (ph y) -/ field_simp
    --> ⊢ … = erf (e0 M) (on 0 F) * gN (M % 2) (on 0 G) * (jac (ss y) (et y))⁻¹ * 1
    · ring
  have s0 : ∀ i, 0 < 1 + sl M i := fun i => by unfold sl; /-> i : ℕ  ⊢ 0 < 1 + √(2 * ∑ x ∈ range 310, Numerics.ls M i x ^ 2) -/ positivity
  let Z := fun l i => ∑ j ∈ range 43, gk M l i j * trf M (on 0 F) l j
  have h2 : quad 310 172 (fun s e => potF M (on 0 F) s e * G s e) =
      ∑ i ∈ range 43, ∑ j ∈ range 52, on 0 G i j * lj i j * ∑ l ∈ range 52, Z l i * xi M l j := by
    have z : ∀ l i, Z l i = ∑ x ∈ range 310, 3 / 2 * Real.pi * cw 310 x * lsF M i (sx 310 x) *
        ∑ j ∈ range 43, uF M l j (sx 310 x) * trf M (on 0 F) l j := fun l i => by
      --> l i : ℕ
      --> ⊢ Z l i = ∑ x ∈ range 310, 3 / 2 * Real.pi * cw 310 x * lsF M i (sx 310 x) * ∑ j ∈ range 43, uF M l j (sx 310 x) * trf M (on 0 F) l j
      simp only [Z, gk, ub_eq, sum_mul, mul_sum, ← mul_assoc]; rw [sum_comm]; /-> ⊢ ∑ y ∈ range 310, ∑ x ∈ range 43, Numerics.lw M i y * uF M l x (sx 310 y) * trf M (on 0 F) l x = ∑ x ∈ range 310, ∑ x_1 ∈ range 43, … * uF M l x_1 (sx 310 x) * trf M (on 0 F) l x_1 -/ rfl
    have x : ∀ l j, xi M l j = ∑ y ∈ range 172, cw 172 y * (leF M j (cx 172 y) * yF M l (cx 172 y)) := fun l j => by
      --> l j : ℕ  ⊢ xi M l j = ∑ y ∈ range 172, cw 172 y * (leF M j (cx 172 y) * yF M l (cx 172 y))
      simp only [xi, yb_eq]; /-> ⊢ ∑ x ∈ range 172, Numerics.w1 3 x * (Numerics.le M j x * yF M l (cx 172 x)) = … -/ rfl
    trans ∑ x ∈ range 310, ∑ y ∈ range 172, ∑ i ∈ range 43, ∑ j ∈ range 52, 3 / 2 * Real.pi * cw 310 x * cw 172 y *
      potF M (on 0 F) (sx 310 x) (cx 172 y) * (on 0 G i j * lj i j * (lsF M i (sx 310 x) * leF M j (cx 172 y)))
    --> ⊢ … = ∑ x ∈ range 310, ∑ y ∈ range 172, ∑ i ∈ range 43, ∑ j ∈ range 52, 3 / 2 * Real.pi * cw 310 x * cw 172 y * potF M (on 0 F) (sx 310 x) (cx 172 y) * (on 0 G i j * lj i j * (lsF M i (sx 310 x) * leF M j (cx 172 y)))
    · refine sum_congr rfl fun x p => sum_congr rfl fun y q => ?_
      --> x : ℕ;  p : x ∈ range 310;  y : ℕ;  q : y ∈ range 172
      --> ⊢ … * jac (sx 310 x) (cx 172 y) * (fun s e => potF M (on 0 F) s e * G s e) (sx 310 x) (cx 172 y) = ∑ i ∈ range 43, ∑ j ∈ range 52, 3 / 2 * Real.pi * cw 310 x * cw 172 y * … * …
      simp only [← mul_sum]; rw [← interp b (box_dom (node_box (mem_range.1 p) (mem_range.1 q)))]; /-> ⊢ … * (… * G (sx 310 x) (cx 172 y)) = 3 / 2 * Real.pi * cw 310 x * cw 172 y * potF M (on 0 F) (sx 310 x) (cx 172 y) * (G (sx 310 x, cx 172 y).1 (sx 310 x, cx 172 y).2 * jac (sx 310 x, cx 172 y).1 (sx 310 x, cx 172 y).2) -/ ring
    --> ⊢ ∑ x ∈ range 310, ∑ y ∈ range 172, ∑ i ∈ range 43, ∑ j ∈ range 52, 3 / 2 * Real.pi * cw 310 x * cw 172 y * potF M (on 0 F) (sx 310 x) (cx 172 y) * (on 0 G i j * lj i j * (lsF M i (sx 310 x) * leF M j (cx 172 y))) = …
    simp only [sum3 (a := 172)]; rw [sum3]
    --> ⊢ ∑ i ∈ range 43, ∑ j ∈ range 52, ∑ l ∈ range 310, ∑ l_1 ∈ range 172, 3 / 2 * Real.pi * cw 310 l * cw 172 l_1 * potF M (on 0 F) (sx 310 l) (cx 172 l_1) * (on 0 G i j * lj i j * (lsF M i (sx 310 l) * leF M j (cx 172 l_1))) = …
    refine sum_congr rfl fun i _ => sum_congr rfl fun j _ => ?_
    --> i : ℕ;  x✝¹ : i ∈ range 43;  j : ℕ;  x✝ : j ∈ range 52
    --> ⊢ ∑ l ∈ range 310, ∑ l_1 ∈ range 172, 3 / 2 * Real.pi * cw 310 l * cw 172 l_1 * potF M (on 0 F) (sx 310 l) (cx 172 l_1) * (on 0 G i j * lj i j * (lsF M i (sx 310 l) * leF M j (cx 172 l_1))) = on 0 G i j * lj i j * ∑ l ∈ range 52, Z l i * xi M l j
    simp only [z, x, sum_mul_sum]; rw [sum3]
    --> ⊢ … = on 0 G i j * lj i j * ∑ i_1 ∈ range 310, ∑ j_1 ∈ range 172, ∑ l ∈ range 52, (3 / 2 * Real.pi * cw 310 i_1 * lsF M i (sx 310 i_1) * ∑ j ∈ range 43, uF M l j (sx 310 i_1) * trf M (on 0 F) l j) * (cw 172 j_1 * (leF M j (cx 172 j_1) * yF M l (cx 172 j_1)))
    simp only [potF, mul_sum (range 310), mul_sum (range 172), mul_sum (range 52), sum_mul (range 52)]; sring
  have h3 : |quad 310 172 (fun s e => potF M (on 0 F) s e * G s e) - coulC 0 M (on 0 F) (on 0 G)| ≤
      erf (fun i j => ∑ l ∈ range 52, |xf M l j| * ga M l i) (on 0 F) * erf (fun i j => ∑ l ∈ range 52, (1 + sl M i) * |xi M l j - xf M l j|) (on 0 G) := by
    have z : ∀ l < 52, ∀ i < 43, |Z l i / (1 + sl M i)| ≤ erf (fun i j => ∑ l ∈ range 52, |xf M l j| * ga M l i) (on 0 F) := fun l a i b => by
      --> l : ℕ;  a : l < 52;  i : ℕ;  b : i < 43
      --> ⊢ |Z l i / (1 + sl M i)| ≤ erf (fun i j => ∑ l ∈ range 52, |xf M l j| * ga M l i) (on 0 F)
      simp only [Z, trf_eq, mul_sum, sum_div, mul_div_right_comm (gk ..)]
      --> ⊢ |∑ x ∈ range 43, ∑ x_1 ∈ range 52, gk M l i x / (1 + sl M i) * (on 0 F x x_1 * lj x x_1 * xf M l x_1)| ≤ …
      refine abs_sum_le fun p _ => abs_sum_le fun q _ => ?_
      --> p : ℕ;  x✝¹ : p < 43;  q : ℕ;  x✝ : q < 52
      --> ⊢ |gk M l i p / (1 + sl M i) * (on 0 F p q * lj p q * xf M l q)| ≤ … p q * |on 0 F p q * lj p q|
      rw [mul_left_comm, mul_comm, mul_comm (gk .. / _)]
      --> ⊢ |xf M l q * (gk M l i p / (1 + sl M i)) * (on 0 F p q * lj p q)| ≤ …
      refine abs_mul_le (le_trans ?_ (single_le_sum (f := fun l => |xf M l q| * ga M l p)
        (fun _ _ => by unfold ga sl; positivity) (mem_range.2 a))) le_rfl
      --> ⊢ |xf M l q * (gk M l i p / (1 + sl M i))| ≤ |xf M l q| * ga M l p
      refine abs_mul_le le_rfl ?_
      --> ⊢ |gk M l i p / (1 + sl M i)| ≤ ga M l p
      rw [abs_div, abs_of_pos (s0 i)]
      --> ⊢ |gk M l i p| / (1 + sl M i) ≤ ga M l p
      exact single_le_sum (f := fun i => |gk M l i p| / (1 + sl M i)) (fun i _ => div_nonneg (abs_nonneg _) (s0 i).le) (mem_range.2 b)
    generalize erf (fun i j => ∑ l ∈ range 52, |xf M l j| * ga M l i) (on 0 F) = E at z ⊢
    --> E : ℝ;  z : ∀ l < 52, ∀ i < 43, |Z l i / (1 + sl M i)| ≤ E
    --> ⊢ |(quad 310 172 fun s e => potF M (on 0 F) s e * G s e) - coulC 0 M (on 0 F) (on 0 G)| ≤ E * erf (fun i j => ∑ l ∈ range 52, (1 + sl M i) * |xi M l j - xf M l j|) (on 0 G)
    rw [h2, show coulC 0 M (on 0 F) (on 0 G) = ∑ l ∈ range 52, ∑ i ∈ range 43, trf M (on 0 G) l i * Z l i from rfl]
    --> ⊢ |∑ i ∈ range 43, ∑ j ∈ range 52, on 0 G i j * lj i j * ∑ l ∈ range 52, Z l i * xi M l j - ∑ l ∈ range 52, ∑ i ∈ range 43, trf M (on 0 G) l i * Z l i| ≤ …
    simp only [trf_eq, sum_mul, erf, mul_sum]; rw [sum3 (a := 52)]; simp only [← sum_sub_distrib]
    --> ⊢ |∑ x ∈ range 43, ∑ x_1 ∈ range 52, ∑ x_2 ∈ range 52, (on 0 G x x_1 * lj x x_1 * (Z x_2 x * xi M x_2 x_1) - on 0 G x x_1 * lj x x_1 * xf M x_2 x_1 * Z x_2 x)| ≤ ∑ x ∈ range 43, ∑ x_1 ∈ range 52, ∑ i ∈ range 52, E * ((1 + sl M x) * |xi M i x_1 - xf M i x_1| * |on 0 G x x_1 * lj x x_1|)
    refine abs_sum_le fun i b => abs_sum_le fun j _ => abs_sum_le fun l a => ?_
    --> i : ℕ;  b : i < 43;  j : ℕ;  x✝ : j < 52;  l : ℕ;  a : l < 52
    --> ⊢ |on 0 G i j * lj i j * (Z l i * xi M l j) - on 0 G i j * lj i j * xf M l j * Z l i| ≤ E * ((1 + sl M i) * |xi M l j - xf M l j| * |on 0 G i j * lj i j|)
    refine le_of_eq_of_le (congrArg _ ?_) (abs_mul_le (z l a i b) (abs_mul_le (abs_mul_le (abs_of_pos (s0 i)).le le_rfl) le_rfl))
    --> ⊢ … = Z l i / (1 + sl M i) * ((1 + sl M i) * (xi M l j - xf M l j) * (on 0 G i j * lj i j))
    have := s0 i; generalize 1 + sl M i = w at this; /-> w : ℝ;  this : 0 < w  ⊢ … = Z l i / w * (w * (xi M l j - xf M l j) * (on 0 G i j * lj i j)) -/ field_simp
  have h4 : |avg fun p => k p * Real.cos (M * p + t p)| ≤ 1 := by
    rw [avg, abs_div, div_le_one (by positivity)]
    --> ⊢ |∫ (t_1 : ℝ) in -Real.pi..Real.pi, k t_1 * Real.cos (↑M * t_1 + t t_1)| ≤ |2 * Real.pi|
    refine (intervalIntegral.norm_integral_le_of_norm_le_const (E := ℝ) fun p _ => abs_mul_le (hk p) (Real.abs_cos_le_one _)).trans_eq ?_
    --> ⊢ 1 * 1 * |Real.pi - -Real.pi| = |2 * Real.pi|
    simp [two_mul]
  have nn : ∀ {T : Grid} f, (∀ i j, 0 ≤ T i j) → 0 ≤ erf T f := fun f h => le_trans (by simp [erf]) (erf_le f h)
  have ad : ∀ (T T' : Grid) (c : ℝ) f, erf (fun i j => T i j + T' i j * c) f = erf T f + erf T' f * c := fun T T' c f => by
    --> T T' : Grid;  c : ℝ;  f : Grid  ⊢ erf (fun i j => T i j + T' i j * c) f = erf T f + erf T' f * c
    simp only [erf, sum_mul, ← sum_add_distrib]; /-> ⊢ ∑ x ∈ range 43, ∑ x_1 ∈ range 52, (T x x_1 + T' x x_1 * c) * |f x x_1 * lj x x_1| = ∑ x ∈ range 43, ∑ x_1 ∈ range 52, (T x x_1 * |f x x_1 * lj x x_1| + T' x x_1 * |f x x_1 * lj x x_1| * c) -/ sring
  have ml : ∀ (T : Grid) (c : ℝ) f, erf (fun i j => T i j * c) f = erf T f * c := fun T c f => by simp only [erf, sum_mul]; /-> T : Grid;  c : ℝ;  f : Grid  ⊢ ∑ x ∈ range 43, ∑ x_1 ∈ range 52, T x x_1 * c * |f x x_1 * lj x x_1| = ∑ x ∈ range 43, ∑ i ∈ range 52, T x i * |f x i * lj x i| * c -/ sring
  have n1 := nn (T := e0 M) (on 0 F) fun i j => by unfold e0 sl sd es sy sr; /-> i j : ℕ  ⊢ (long) -/ positivity
  --> n1 : 0 ≤ erf (e0 M) (on 0 F)
  have n2 := nn (T := fun i j => ∑ l ∈ range 52, |xf M l j| * ga M l i) (on 0 F) fun i j => by unfold ga sl; /-> i j : ℕ  ⊢ 0 ≤ ∑ l ∈ range 52, |xf M l j| * ∑ j ∈ range 43, |gk M l j i| / (1 + √(2 * ∑ x ∈ range 310, Numerics.ls M j x ^ 2)) -/ positivity
  --> n2 : 0 ≤ erf (fun i j => ∑ l ∈ range 52, |xf M l j| * ga M l i) (on 0 F)
  have n3 : 0 ≤ gN (M % 2) (on 0 G) * (6 * Real.pi) := by unfold gN se; /-> ⊢ 0 ≤ (∑ j ∈ range 52, √(2 * ∑ i ∈ range 43, on 0 G i j * lj i j * ∑ k ∈ range (i + 1), Numerics.lg (M % 2) i k * (on 0 G k j * lj k j)) * √(2 * ∑ x ∈ range 172, Numerics.le (M % 2) j x ^ 2)) * (6 * Real.pi) -/ positivity
  have n4 := nn (T := fun i j => ∑ l ∈ range 52, (1 + sl M i) * |xi M l j - xf M l j|) (on 0 G) fun i j => by unfold sl; /-> i j : ℕ  ⊢ 0 ≤ ∑ l ∈ range 52, (1 + √(2 * ∑ x ∈ range 310, Numerics.ls M i x ^ 2)) * |xi M l j - xf M l j| -/ positivity
  --> n4 : 0 ≤ erf (fun i j => ∑ l ∈ range 52, (1 + sl M i) * |xi M l j - xf M l j|) (on 0 G)
  have e : coulC 1 M (on 0 F) (on 0 G) = _ := congrArg₂ (· * ·)
    (ad (e0 M) (fun i j => ∑ l ∈ range 52, |xf M l j| * ga M l i) ((10 ^ 19 : ℕ) : ℝ)⁻¹ (on 0 F))
    (congrArg (gN (M % 2) (on 0 G) * (6 * Real.pi) + ·) (ml (fun i j => ∑ l ∈ range 52, (1 + sl M i) * |xi M l j - xf M l j|) (10 ^ 19 : ℕ) (on 0 G)))
  --> e : coulC 1 M (on 0 F) (on 0 G) = (erf (e0 M) (on 0 F) + erf (fun i j => ∑ l ∈ range 52, |xf M l j| * ga M l i) (on 0 F) * (↑(10 ^ 19))⁻¹) * (gN (M % 2) (on 0 G) * (6 * Real.pi) + erf (fun i j => ∑ l ∈ range 52, (1 + sl M i) * |xi M l j - xf M l j|) (on 0 G) * ↑(10 ^ 19))
  simp only [Ap, if_true, one_ne_zero, if_false, e]
  --> ⊢ |… - (avg …) * coulC 0 M (on 0 F) (on 0 G)| ≤ 1 * ((erf (e0 M) (on 0 F) + erf (fun i j => ∑ l ∈ range 52, |xf M l j| * ga M l i) (on 0 F) * (↑(10 ^ 19))⁻¹) * (gN (M % 2) (on 0 G) * (6 * Real.pi) + erf (fun i j => ∑ l ∈ range 52, (1 + sl M i) * |xi M l j - xf M l j|) (on 0 G) * ↑(10 ^ 19)))
  refine le_trans (le_of_eq (congrArg _ (by ring))) ((abs_add_le' h1 (abs_mul_le h3 h4)).trans ?_)
  --> ⊢ erf (e0 M) (on 0 F) * gN (M % 2) (on 0 G) * (6 * Real.pi) + … * … * 1 ≤ 1 * ((erf (e0 M) (on 0 F) + erf (fun i j => ∑ l ∈ range 52, |xf M l j| * ga M l i) (on 0 F) * (↑(10 ^ 19))⁻¹) * (gN (M % 2) (on 0 G) * (6 * Real.pi) + erf (fun i j => ∑ l ∈ range 52, (1 + sl M i) * |xi M l j - xf M l j|) (on 0 G) * ↑(10 ^ 19)))
  push_cast; /-> ⊢ … ≤ 1 * ((erf (e0 M) (on 0 F) + … * 10000000000000000000⁻¹) * (gN (M % 2) (on 0 G) * (6 * Real.pi) + … * 10000000000000000000)) -/ linarith [mul_nonneg n1 n4, mul_nonneg n2 n3]

omit hN in
lemma den_mul (a : Den M 11 102 49 F) (t : ℕ) :
    (Den (rM M t) 9 102 51 fun s e => fL t s e * F s e) ∧ Den (rM M t) 9 102 51 fun s e => fR t s e * F s e := by
  have r2 := (((pol_zz.mul pol_zz).le 0 (-2) 0 2).add ((pol_rh.mul pol_rh).le ..)).den a
  --> r2 : Den (0 + M) (-2 + 11) (0 + 102) (2 + 49) fun s e => (zz s e * zz s e + rh s e * rh s e) * F s e
  have z := pol_zz.den a; have r := pol_rh.den a
  --> z : Den (0 + M) (-1 + 11) (0 + 102) (1 + 49) fun s e => zz s e * F s e
  --> r : Den (1 + M) (-1 + 11) (0 + 102) (1 + 49) fun s e => rh s e * F s e
  have e1 : Numerics.zz = zz := rfl
  have e2 : Numerics.rh = rh := rfl
  match t with
  --> ⊢ (Den (rM M 0) 9 102 51 fun s e => fL 0 s e * F s e) ∧ Den (rM M 0) 9 102 51 fun s e => fR 0 s e * F s e
  | 0 => exact ⟨(r2.le M ..).cg fun s e => by simp [fL, e1, e2, sq], (a.le M ..).cg (by simp [fR])⟩
  --> ⊢ (Den (rM M 1) 9 102 51 fun s e => fL 1 s e * F s e) ∧ Den (rM M 1) 9 102 51 fun s e => fR 1 s e * F s e
  | 1 => exact ⟨(a.le M ..).cg (by simp [fL]), (r2.le M ..).cg fun s e => by simp [fR, e1, e2, sq]⟩
  --> ⊢ (Den (rM M 2) 9 102 51 fun s e => fL 2 s e * F s e) ∧ Den (rM M 2) 9 102 51 fun s e => fR 2 s e * F s e
  | 2 => exact ⟨(z.le M ..).cg (by simp [fL, e1]), ((z.cmul (-2)).le M ..).cg (by simp [fR, e1, mul_assoc])⟩
  --> ⊢ (Den (rM M 3) 9 102 51 fun s e => fL 3 s e * F s e) ∧ Den (rM M 3) 9 102 51 fun s e => fR 3 s e * F s e
  | 3 => exact ⟨(r.le (M + 1) ..).cg (by simp [fL, e2]), ((r.cmul (-1)).le (M + 1) ..).cg (by simp [fR, e2])⟩
  | 4 =>
    --> ⊢ (Den (rM M 4) 9 102 51 fun s e => fL 4 s e * F s e) ∧ Den (rM M 4) 9 102 51 fun s e => fR 4 s e * F s e
    replace r := r.le (rM M 4) 9 102 51 (by simp only [rM]; /-> ⊢ (if 4 = 3 then M + 1 else if True then if M = 0 then 1 else M - 1 else M) ≤ 1 + M ∧ (1 + M + if 4 = 3 then M + 1 else if True then if M = 0 then 1 else M - 1 else M) % 2 = 0 ∧ 9 ≤ -1 + 11 ∧ 0 + 102 ≤ 102 ∧ 1 + 49 ≤ 51 -/ split_ifs <;> omega)
    --> r : Pol (rM M 4) 9 102 51 fun s e => (fun s e => rh s e * F s e) s e * jac s e
    exact ⟨r.cg (by simp [fL, e2]), (r.cmul (-1)).cg (by simp [fR, e2])⟩
  --> ⊢ (Den (rM M (t + 5)) 9 102 51 fun s e => fL (t + 5) s e * F s e) ∧ Den (rM M (t + 5)) 9 102 51 fun s e => fR (t + 5) s e * F s e
  | t + 5 => exact ⟨(a.le M ..).cg (by simp [fL]), (a.le M ..).cg (by simp [fR])⟩
def phs (M c : ℕ) (a p : ℝ) : ℝ := if c = 3 then a - p else if c = 4 then (if M = 0 then -(a + p) else a + p) else a
omit hN in
lemma phs_eq (M c a p) : Real.cos (rM M c * p + phs M c a p) = Real.cos (M * p + a) := by
  unfold rM phs; split_ifs with h1 h2 h3
  --> h1 : c = 3  ⊢ Real.cos (↑(M + 1) * p + (a - p)) = Real.cos (↑M * p + a)
  · congr 1; push_cast; /-> ⊢ (↑M + 1) * p + (a - p) = ↑M * p + a -/ ring
  --> h1 : ¬c = 3;  h2 : c = 4;  h3 : M = 0  ⊢ Real.cos (↑1 * p + -(a + p)) = Real.cos (↑M * p + a)
  · simp [h3]
  --> h1 : ¬c = 3;  h2 : c = 4;  h3 : ¬M = 0  ⊢ Real.cos (↑(M - 1) * p + (a + p)) = Real.cos (↑M * p + a)
  · rw [Nat.cast_pred (by omega)]; congr 1; /-> ⊢ (↑M - 1) * p + (a + p) = ↑M * p + a -/ ring
  --> h1 : ¬c = 3;  h2 : ¬c = 4  ⊢ Real.cos (↑M * p + a) = Real.cos (↑M * p + a)
  · rfl
omit hN in
lemma r_exp (M : ℕ) (a) (x y : Space) : sp M a F x * ‖x - y‖ =
    ∑ c ∈ range 5, fR c (ss y) (et y) * (sp (rM M c) (phs M c a (ph y)) (fun s e => fL c s e * F s e) x * ‖x - y‖⁻¹) := by
  have e1 : Numerics.zz = zz := rfl
  have e2 : Numerics.rh = rh := rfl
  have e3 : Real.cos (rM M 3 * ph x + phs M 3 a (ph y)) = Real.cos (M * ph x + a + (ph x - ph y)) := by
    simp [rM, phs]; congr 1; /-> ⊢ (↑M + 1) * ph x + (a - ph y) = ↑M * ph x + a + (ph x - ph y) -/ ring
  have e4 : Real.cos (rM M 4 * ph x + phs M 4 a (ph y)) = Real.cos (M * ph x + a - (ph x - ph y)) := by
    cases M <;> simp [rM, phs]
    --> e3 : Real.cos (↑(rM 0 3) * ph x + phs 0 3 a (ph y)) = Real.cos (↑0 * ph x + a + (ph x - ph y))
    --> ⊢ Real.cos (ph x + (-ph y + -a)) = Real.cos (a - (ph x - ph y))
    · rw [← Real.cos_neg]; congr 1; /-> ⊢ -(ph x + (-ph y + -a)) = a - (ph x - ph y) -/ ring
    --> e3 : Real.cos (↑(rM (n✝ + 1) 3) * ph x + phs (n✝ + 1) 3 a (ph y)) = Real.cos (↑(n✝ + 1) * ph x + a + (ph x - ph y))
    --> ⊢ Real.cos (↑n✝ * ph x + (a + ph y)) = Real.cos ((↑n✝ + 1) * ph x + a - (ph x - ph y))
    · congr 1; /-> ⊢ ↑n✝ * ph x + (a + ph y) = (↑n✝ + 1) * ph x + a - (ph x - ph y) -/ ring
  have e5 : ‖x - y‖ ^ 2 = rho x ^ 2 + rho y ^ 2 + (x 2 - y 2) ^ 2 - 2 * rho x * rho y * Real.cos (ph x - ph y) := by
    rw [nsq, rho_sq, rho_sq, Real.cos_sub, ← rho_cos x, ← rho_cos y, ← rho_sin x, ← rho_sin y]; /-> ⊢ (rho x * Real.cos (ph x) - rho y * Real.cos (ph y)) ^ 2 + (rho x * Real.sin (ph x) - rho y * Real.sin (ph y)) ^ 2 + (x.ofLp 2 - y.ofLp 2) ^ 2 = (rho x * Real.cos (ph x)) ^ 2 + (rho x * Real.sin (ph x)) ^ 2 + ((rho y * Real.cos (ph y)) ^ 2 + (rho y * Real.sin (ph y)) ^ 2) + (x.ofLp 2 - y.ofLp 2) ^ 2 - 2 * rho x * rho y * (Real.cos (ph x) * Real.cos (ph y) + Real.sin (ph x) * Real.sin (ph y)) -/ ring
  conv_lhs => rw [← mul_self_mul_inv ‖x - y‖, ← sq, e5]
  --> ⊢ sp (↑M) a F x * ((rho x ^ 2 + rho y ^ 2 + (x.ofLp 2 - y.ofLp 2) ^ 2 - 2 * rho x * rho y * Real.cos (ph x - ph y)) * ‖x - y‖⁻¹) = …
  simp only [sum_range_succ, sum_range_zero, sp, e3, e4, Real.cos_add (_ + a), Real.cos_sub (_ + a)]
  simp [rM, phs, fL, fR, e1, e2, zz_eq, rh_eq]; ring
omit hN in
lemma rM_lt (h : M < 15) (c) : rM M c < 16 := by unfold rM; /-> ⊢ (if c = 3 then M + 1 else if c = 4 then if M = 0 then 1 else M - 1 else M) < 16 -/ split_ifs <;> omega
def ker (rk : ℕ) (z : P2) : ℝ := if rk = 0 then (rr z)⁻¹ else rr z
def coul (md rk M : ℕ) (f g : Grid) : ℝ :=
  if rk = 0 then coulC md M (fun i j => Numerics.mL 0 5 i j * f i j) fun i j => Numerics.mR 0 5 i j * g i j else
  ∑ c ∈ range 5, coulC md (rM M c) (fun i j => Numerics.mL 0 c i j * f i j) fun i j => Numerics.mR 0 c i j * g i j
omit hN in
lemma Ap.sum {n} {x : ℕ → ℝ} {f : ℕ → ℕ → ℝ} (h : ∀ i < n, Ap (x i) (f i)) :
    Ap (∑ i ∈ range n, x i) fun md => ∑ i ∈ range n, f i md := by
  rw [Ap, ← sum_sub_distrib]; exact abs_sum_le h
omit hN in
lemma pb_ang {k : ℝ → ℝ → ℝ} (h : ∀ p q, |k p q| ≤ 1) (m : Measurable fun z : P2 => k (ph z.1) (ph z.2) := by fun_prop) :
    PB 0 0 0 fun z => k (ph z.1) (ph z.2) := ⟨m.aestronglyMeasurable, .of_bound 1 (.of_forall fun z => by simpa using h _ _)⟩
lemma coul1 (rk) (a : Den M 11 102 49 F) (b : Den M 11 102 49 G) (hM : M < 15) {k t : ℝ → ℝ} (ck : Continuous k) (ct : Continuous t)
    (hk : ∀ p, |k p| ≤ 1) :
    Ap (∫ z : P2, sp M (t (ph z.2)) F z.1 * (G (ss z.2) (et z.2) * k (ph z.2)) * ker rk z) fun md =>
      (if md = 0 then avg fun p => k p * Real.cos (M * p + t p) else 1) * coul md rk M (on 0 F) (on 0 G) := by
  by_cases h : rk = 0 <;> simp only [ker, coul, h, if_true, if_false]
  --> h : rk = 0
  --> ⊢ Ap (∫ (z : P2), … * (rr z)⁻¹) fun md => … * coulC md M (fun i j => Numerics.mL 0 5 i j * on 0 F i j) fun i j => Numerics.mR 0 5 i j * on 0 G i j
  · exact (congrArg (Ap · _) (by simp [rM, fL, fR])).mp (coul0 (den_mul a 5).1 (den_mul b 5).2 (rM_lt hM 5) ck ct hk)
  --> h : ¬rk = 0
  --> ⊢ Ap (∫ (z : P2), … * rr z) fun md => … * ∑ c ∈ range 5, coulC md (rM M c) (fun i j => Numerics.mL 0 c i j * on 0 F i j) fun i j => Numerics.mR 0 c i j * on 0 G i j
  have cp : ∀ c, Continuous fun p => phs M c (t p) p := fun c => by unfold phs; /-> c : ℕ  ⊢ Continuous fun p => if c = 3 then t p - p else if c = 4 then if M = 0 then -(t p + p) else t p + p else t p -/ split_ifs <;> fun_prop
  have := Ap.sum (n := 5) fun c _ => coul0 (den_mul a c).1 (den_mul b c).2 (rM_lt hM c) ck (cp c) hk
  --> this : Ap (∑ i ∈ range 5, ∫ (z : P2), sp (↑(rM M i)) (phs M i (t (ph z.2)) (ph z.2)) (fun s e => fL i s e * F s e) z.1 * (fR i (ss z.2) (et z.2) * G (ss z.2) (et z.2) * k (ph z.2)) * (rr z)⁻¹) fun md => ∑ i ∈ range 5, (if md = 0 then avg fun p => k p * Real.cos (↑(rM M i) * p + phs M i (t p) p) else 1) * coulC md (rM M i) (on 0 fun s e => fL i s e * F s e) (on 0 fun s e => fR i s e * G s e)
  simp only [phs_eq, ← mul_sum] at this
  --> this : Ap … fun md => (if md = 0 then avg fun p => k p * Real.cos (↑M * p + t p) else 1) * ∑ i ∈ range 5, …
  rw [← integral_finsetSum] at this
  --> this : Ap (∫ (a : P2), ∑ i ∈ range 5, sp (↑(rM M i)) (phs M i (t (ph a.2)) (ph a.2)) (fun s e => fL i s e * F s e) a.1 * (fR i (ss a.2) (et a.2) * G (ss a.2) (et a.2) * k (ph a.2)) * (rr a)⁻¹) …
  · refine (congrArg (Ap · _) (congrArg _ (funext fun z => ?_))).mp this
    --> z : P2
    --> ⊢ ∑ i ∈ range 5, sp (↑(rM M i)) (phs M i (t (ph z.2)) (ph z.2)) (fun s e => fL i s e * F s e) z.1 * (fR i (ss z.2) (et z.2) * G (ss z.2) (et z.2) * k (ph z.2)) * (rr z)⁻¹ = …
    rw [mul_right_comm, rr, r_exp, sum_mul]; /-> ⊢ ∑ i ∈ range 5, … * ‖z.1 - z.2‖⁻¹ = ∑ i ∈ range 5, fR i (ss z.2) (et z.2) * (sp (↑(rM M i)) (phs M i (t (ph z.2)) (ph z.2)) (fun s e => fL i s e * F s e) z.1 * ‖z.1 - z.2‖⁻¹) * (G (ss z.2) (et z.2) * k (ph z.2)) -/ sring
  --> ⊢ ∀ i ∈ range 5, Integrable (fun z => sp (↑(rM M i)) (phs M i (t (ph z.2)) (ph z.2)) (fun s e => fL i s e * F s e) z.1 * (fR i (ss z.2) (et z.2) * G (ss z.2) (et z.2) * k (ph z.2)) * (rr z)⁻¹) volume
  intro c _
  --> c : ℕ;  a✝ : c ∈ range 5
  --> ⊢ Integrable (fun z => sp (↑(rM M c)) (phs M c (t (ph z.2)) (ph z.2)) (fun s e => fL c s e * F s e) z.1 * (fR c (ss z.2) (et z.2) * G (ss z.2) (et z.2) * k (ph z.2)) * (rr z)⁻¹) volume
  have m := ck.measurable
  --> m : Measurable k
  exact (((PB.tp (Pol.bd1 (den_mul a c).1).o (Pol.bd1 (den_mul b c).2).o).mul
    (pb_ang (k := fun p q => Real.cos (rM M c * p + phs M c (t q) q) * k q)
      (fun p q => by simpa using abs_mul_le (Real.abs_cos_le_one _) (hk q))
      (((by fun_prop : Measurable fun z : P2 => rM M c * ph z.1).add ((cp c).measurable.comp (ph_meas.comp measurable_snd))).cos.mul
        (by fun_prop)))).cg fun z => by simp only [sp]; ring).int.2

end Sol
end
end Ker


/-! ## LinkB -/
section LinkB
open MeasureTheory Filter Finset
noncomputable section
set_option maxRecDepth 10000
namespace Sol
open Numerics (gs ge tc ta tm hc he hx hn oe oq sh am kp rM rX zX x4 w4 tt td)

section
variable (c : ℕ) (ζ : ℝ) [hζ : Fact (6 ≤ ζ)]
lemma ζ1 : 0 < ζ := by linarith [hζ.1]
lemma ode_le {f f' P Q : ℝ → ℝ} {M : ℝ} (d : ∀ x, -1 < x → HasDerivAt f (f' x) x) (M0 : 0 ≤ M) (h1 : f 1 ≤ M)
    (h : ∀ x, -1 < x → x ≤ 1 → 0 < P x ∧ 1 ≤ Q x ∧ Q x * f x - P x * f' x ≤ M) {x} (a : -1 < x) (b : x ≤ 1) : f x ≤ M := by
  refine le_of_forall_gt_imp_ge_of_dense fun N l => ?_
  --> N : ℝ;  l : M < N  ⊢ f x ≤ N
  have D := fun t (h : t ≤ -x) => (d (-t) (by linarith)).comp t (hasDerivAt_neg t)
  --> D : ∀ t ≤ -x, HasDerivAt (f ∘ Neg.neg) (f' (-t) * -1) t
  simpa using image_le_of_deriv_right_lt_deriv_boundary (a := -1) (b := -x) (fun t h => (D t h.2).continuousAt.continuousWithinAt)
    (fun t h => (D t h.2.le).hasDerivWithinAt) (B := fun _ => N) (by simp; linarith) (fun t => hasDerivAt_const t N)
    (fun t m (e : f (-t) = N) => by
      --> t : ℝ;  m : t ∈ Set.Ico (-1) (-x);  e : f (-t) = N  ⊢ f' (-t) * -1 < 0
      obtain ⟨p, q, r⟩ := h (-t) (by linarith [m.2]) (by linarith [m.1])
      --> p : 0 < P (-t);  q : 1 ≤ Q (-t);  r : Q (-t) * f (-t) - P (-t) * f' (-t) ≤ M
      rw [e] at r; by_contra n; nlinarith) ⟨neg_le_neg b, le_rfl⟩
lemma ode_abs {f f' P Q : ℝ → ℝ} {M : ℝ} (d : ∀ x, -1 < x → HasDerivAt f (f' x) x)
    (h : ∀ x, -1 < x → x ≤ 1 → 0 < P x ∧ 1 ≤ Q x ∧ |P x * f' x - Q x * f x| ≤ M) {x} (a : -1 < x) (b : x ≤ 1) : |f x| ≤ M + |f 1| := by
  have M0 := (abs_nonneg _).trans (h x a b).2.2
  --> M0 : 0 ≤ M
  refine abs_le'.2 ⟨ode_le (P := P) (Q := Q) d (by positivity) (by linarith [le_abs_self (f 1)]) ?_ a b,
    ode_le (P := P) (Q := Q) (fun x h => (d x h).fun_neg) (by positivity) (by linarith [neg_le_abs (f 1)]) ?_ a b⟩ <;>
    exact fun x a b => ⟨(h x a b).1, (h x a b).2.1, by linarith [abs_le.1 (h x a b).2.2, abs_nonneg (f 1)]⟩
def eg : ℝ := if c = 0 then -1 else 1
def eK (d k : ℕ) : ℝ := (if k = 0 then 1 else 2) / 400 * ∑ x ∈ range 400, Numerics.yf d ζ (eg c) (x4 x) * tt x k
def eQ (d j : ℕ) : ℝ := ∑ x ∈ range 400, w4 x * ((∑ k ∈ range 196, eK c ζ d k * tt x k) * Numerics.dj j x)
def eE (d : ℕ) : ℝ := 4 * (√(2 * ∑ x ∈ range 400, ((if d = 0 then (x4 x + 1) ^ 2 / 2 else eg c) * ∑ k ∈ range 196, eK c ζ d k * td x k -
  (if d = 0 then 3 / 2 * ζ - 7 * ((x4 x + 1) / 2) else 3 / 4 * ζ) * ∑ k ∈ range 196, eK c ζ d k * tt x k) ^ 2) +
  |∑ k ∈ range 196, eK c ζ d k * (if d = 0 then 1 else eg c) ^ k - 1|)
def yy (d : ℕ) (x : ℝ) : ℝ := if d = 0 then Real.exp (3 / 2 * ζ) * (((x + 1) / (3 * ζ))⁻¹ ^ 7 * expNegInvGlue ((x + 1) / (3 * ζ))) / (3 / 2 * ζ) ^ 7
  else Real.exp (-(3 / 4 * ζ) * (1 - eg c * x))
omit hζ in
lemma yy_cont (d) : Continuous (yy c ζ d) := by
  unfold yy; split_ifs; swap; /-> h✝ : ¬d = 0  ⊢ Continuous fun x => Real.exp (-(3 / 4 * ζ) * (1 - eg c * x)) -/ fun_prop
  --> h✝ : d = 0
  --> ⊢ Continuous fun x => Real.exp (3 / 2 * ζ) * (((x + 1) / (3 * ζ))⁻¹ ^ 7 * expNegInvGlue ((x + 1) / (3 * ζ))) / (3 / 2 * ζ) ^ 7
  have := expNegInvGlue.continuous_polynomial_eval_inv_mul (.X ^ 7)
  --> this : Continuous fun x => Polynomial.eval x⁻¹ (Polynomial.X ^ 7) * expNegInvGlue x
  simp only [Polynomial.eval_pow, Polynomial.eval_X] at this
  --> this : Continuous fun x => x⁻¹ ^ 7 * expNegInvGlue x
  exact (continuous_const.mul (this.comp (by fun_prop))).div_const _
lemma yy0 {x} (h : -1 < x) : yy c ζ 0 x = Real.exp (-(3 / 2 * ζ) * (2 / (x + 1) - 1)) / ((x + 1) / 2) ^ 7 := by
  have := ζ1 ζ; have : 0 < x + 1 := by linarith
  rw [yy, if_pos rfl, expNegInvGlue, if_neg (not_le.2 (by positivity)), mul_left_comm, ← Real.exp_add,
    show 3 / 2 * ζ + -((x + 1) / (3 * ζ))⁻¹ = -(3 / 2 * ζ) * (2 / (x + 1) - 1) by field_simp; /-> ⊢ x + 1 + -2 = -(2 - (x + 1)) -/ ring]
  --> ⊢ ((x + 1) / (3 * ζ))⁻¹ ^ 7 * … / (3 / 2 * ζ) ^ 7 = Real.exp (-(3 / 2 * ζ) * (2 / (x + 1) - 1)) / ((x + 1) / 2) ^ 7
  generalize Real.exp _ = E; /-> E : ℝ  ⊢ ((x + 1) / (3 * ζ))⁻¹ ^ 7 * E / (3 / 2 * ζ) ^ 7 = E / ((x + 1) / 2) ^ 7 -/ field_simp
open Polynomial in
lemma wquad (d) : ∃ W : ℕ → ℝ, (∀ j, |W j - eQ c ζ d j| ≤ eE c ζ d) ∧
    ∀ f, P1 52 f → ∫ x in (-1 : ℝ)..1, f x * yy c ζ d x = ∑ j ∈ range 53, W j * f (cx 53 j) := by
  let p : ℝ[X] := ∑ k ∈ range 196, eK c ζ d k • Chebyshev.T ℝ k
  have dp : p.natDegree ≤ 195 := deg_sum _ _ fun k h => by simp; /-> k : ℕ;  h : k < 196  ⊢ k ≤ 195 -/ omega
  have p0 : ∀ x, dv 0 p (cx 400 x) = ∑ k ∈ range 196, eK c ζ d k * tt x k := fun x => by
    --> x : ℕ  ⊢ dv 0 p (cx 400 x) = ∑ k ∈ range 196, eK c ζ d k * tt x k
    simp only [p, dv_sum]; simp only [dv, cx, Function.iterate_zero, id, Chebyshev.T_real_cos]; /-> ⊢ ∑ x_1 ∈ range 196, eK c ζ d x_1 * Real.cos (↑↑x_1 * th 400 x) = ∑ k ∈ range 196, eK c ζ d k * tt x k -/ rfl
  have p1 : ∀ x < 400, dv 1 p (cx 400 x) = ∑ k ∈ range 196, eK c ζ d k * td x k := fun x h => by
    --> x : ℕ;  h : x < 400  ⊢ dv 1 p (cx 400 x) = ∑ k ∈ range 196, eK c ζ d k * td x k
    simp only [p, dv_sum]; refine sum_congr rfl fun k _ => congrArg _ (eq_div_of_mul_eq (c := Real.sin (th 400 x)) (fun z => ?_) ?_)
    --> k : ℕ;  x✝ : k ∈ range 196;  z : Real.sin (th 400 x) = 0  ⊢ False
    · have := cx_mem h; unfold cx at this; /-> this : -1 < Real.cos (th 400 x) ∧ Real.cos (th 400 x) < 1 -/ nlinarith [Real.sin_sq_add_cos_sq (th 400 x)]
    --> k : ℕ;  x✝ : k ∈ range 196
    --> ⊢ dv 1 (Chebyshev.T ℝ ↑k) (cx 400 x) * Real.sin (th 400 x) = ↑k * Real.sin (↑k * Numerics.th 400 x)
    · simp [dv, cx, Chebyshev.T_derivative_eq_U, mul_assoc, show Numerics.th = th from rfl]
  have pe : ∀ g : ℝ, g = 1 ∨ g = -1 → dv 0 p g = ∑ k ∈ range 196, eK c ζ d k * g ^ k := fun g h => by
    --> g : ℝ;  h : g = 1 ∨ g = -1  ⊢ dv 0 p g = ∑ k ∈ range 196, eK c ζ d k * g ^ k
    simp only [p, dv_sum]; refine sum_congr rfl fun k _ => ?_; /-> k : ℕ;  x✝ : k ∈ range 196  ⊢ eK c ζ d k * dv 0 (Chebyshev.T ℝ ↑k) g = eK c ζ d k * g ^ k -/ rcases h with rfl | rfl <;> simp [dv]
  have gg : eg c = 1 ∨ eg c = -1 := by unfold eg; /-> ⊢ (if c = 0 then -1 else 1) = 1 ∨ (if c = 0 then -1 else 1) = -1 -/ split_ifs <;> simp
  let res := fun x => (if d = 0 then (x + 1) ^ 2 / 2 else eg c) * dv 1 p x - (if d = 0 then 3 / 2 * ζ - 7 * ((x + 1) / 2) else 3 / 4 * ζ) * dv 0 p x
  have pr : P1 (2 + 195) res := .sub (.mul (by split_ifs; exacts [(((P1.lin 1 1).pow 2).cmul (1 / 2)).cg, .const _]) (.dv dp 1))
    (.mul (by split_ifs; exacts [((P1.lin (-7 / 2) (3 / 2 * ζ - 7 / 2)).le 2).cg, .const _]) (.dv dp 0))
  have sr := fun x (a : -1 < x) (b : x ≤ 1) => (pr.pow 2).sup (N := 400) (f := res) (by omega) (fun _ _ => rfl) (abs_le.2 ⟨a.le, b⟩)
  --> sr : ∀ (x : ℝ), -1 < x → x ≤ 1 → |res x| ≤ supN 400 fun j => res (cx 400 j)
  have ee : eE c ζ d = 4 * (supN 400 (fun j => res (cx 400 j)) + |dv 0 p (if d = 0 then 1 else eg c) - 1|) := by
    rw [eE, pe _ (by split_ifs; exacts [.inl rfl, gg]), supN]
    --> ⊢ 4 * (√(2 * ∑ x ∈ range 400, ((if d = 0 then (x4 x + 1) ^ 2 / 2 else eg c) * ∑ k ∈ range 196, eK c ζ d k * td x k - (if d = 0 then 3 / 2 * ζ - 7 * ((x4 x + 1) / 2) else 3 / 4 * ζ) * ∑ k ∈ range 196, eK c ζ d k * tt x k) ^ 2) + |∑ k ∈ range 196, eK c ζ d k * (if d = 0 then 1 else eg c) ^ k - 1|) = 4 * (√(2 * ∑ j ∈ range 400, res (cx 400 j) ^ 2) + |∑ k ∈ range 196, eK c ζ d k * (if d = 0 then 1 else eg c) ^ k - 1|)
    refine congrArg (fun t => 4 * (√(2 * t) + _)) (sum_congr rfl fun x h => ?_)
    --> x : ℕ;  h : x ∈ range 400  ⊢ … = res (cx 400 x) ^ 2
    rw [← p0, ← p1 x (mem_range.1 h), show x4 x = cx 400 x from rfl]
  have z6 := hζ.1
  --> z6 : 6 ≤ ζ
  have ap : ∀ x, -1 < x → x < 1 → |dv 0 p x - yy c ζ d x| ≤ eE c ζ d / 4 := fun x a b => by
    --> x : ℝ;  a : -1 < x;  b : x < 1  ⊢ |dv 0 p x - yy c ζ d x| ≤ eE c ζ d / 4
    rw [ee, mul_div_cancel_left₀ _ (by norm_num)]
    --> ⊢ |dv 0 p x - yy c ζ d x| ≤ (supN 400 fun j => res (cx 400 j)) + |dv 0 p (if d = 0 then 1 else eg c) - 1|
    generalize supN 400 (fun j => res (cx 400 j)) = M at sr
    --> M : ℝ;  sr : ∀ (x : ℝ), -1 < x → x ≤ 1 → |res x| ≤ M
    --> ⊢ |dv 0 p x - yy c ζ d x| ≤ M + |dv 0 p (if d = 0 then 1 else eg c) - 1|
    by_cases h : d = 0
    --> h : d = 0
    · subst h
      --> p0 : ∀ (x : ℕ), dv 0 p (cx 400 x) = ∑ k ∈ range 196, eK c ζ 0 k * tt x k
      --> p1 : ∀ x < 400, dv 1 p (cx 400 x) = ∑ k ∈ range 196, eK c ζ 0 k * td x k
      --> pe : ∀ (g : ℝ), g = 1 ∨ g = -1 → dv 0 p g = ∑ k ∈ range 196, eK c ζ 0 k * g ^ k
      --> ee : eE c ζ 0 = 4 * ((supN 400 fun j => res (cx 400 j)) + |dv 0 p (if 0 = 0 then 1 else eg c) - 1|)
      --> ⊢ |dv 0 p x - yy c ζ 0 x| ≤ M + |dv 0 p (if 0 = 0 then 1 else eg c) - 1|
      have := ode_abs (P := fun x => (x + 1) ^ 2 / 2) (Q := fun x => 3 / 2 * ζ - 7 * ((x + 1) / 2)) (M := M)
        (fun x h => (p.hasDerivAt x).fun_sub (((((hasDerivAt_const x 2).fun_div ((hasDerivAt_id' x).add_const 1) (by linarith)).sub_const 1).const_mul
          (-(3 / 2 * ζ))).exp.fun_div ((((hasDerivAt_id' x).add_const 1).div_const 2).fun_pow 7) (pow_ne_zero _ (by linarith)))) (fun x a b => ?_) a b.le
      --> this : |eval x p - Real.exp (-(3 / 2 * ζ) * (2 / (x + 1) - 1)) / ((x + 1) / 2) ^ 7| ≤ M + |eval 1 p - Real.exp (-(3 / 2 * ζ) * (2 / (1 + 1) - 1)) / ((1 + 1) / 2) ^ 7|
      · rw [yy0 c ζ a]; /-> ⊢ |dv 0 p x - Real.exp (-(3 / 2 * ζ) * (2 / (x + 1) - 1)) / ((x + 1) / 2) ^ 7| ≤ … -/ exact this.trans_eq (by norm_num [dv])
      --> a✝ : -1 < x✝;  b✝ : x✝ < 1;  b : x ≤ 1  ⊢ (long)
      have : 0 < x + 1 := by linarith
      refine ⟨by positivity, by linarith, le_of_eq_of_le (congrArg _ ?_) (sr x a b)⟩
      --> ⊢ (x + 1) ^ 2 / 2 * (eval x (derivative p) - (Real.exp (-(3 / 2 * ζ) * (2 / (x + 1) - 1)) * (-(3 / 2 * ζ) * ((0 * (x + 1) - 2 * 1) / (x + 1) ^ 2)) * ((x + 1) / 2) ^ 7 - Real.exp (-(3 / 2 * ζ) * (2 / (x + 1) - 1)) * (↑7 * ((x + 1) / 2) ^ (7 - 1) * (1 / 2))) / (((x + 1) / 2) ^ 7) ^ 2) - (3 / 2 * ζ - 7 * ((x + 1) / 2)) * (eval x p - Real.exp (-(3 / 2 * ζ) * (2 / (x + 1) - 1)) / ((x + 1) / 2) ^ 7) = res x
      simp only [res, dv, if_true, Function.iterate_one, Function.iterate_zero, id]; generalize Real.exp _ = E; push_cast; field_simp; /-> E : ℝ  ⊢ (x + 1) ^ 9 * eval x (derivative p) - 2 ^ 6 * E * (-(3 * ζ * ((x + 1) * 0 - 2)) - (x + 1) * 2 * 7) - (3 * ζ - (x + 1) * 7) * ((x + 1) ^ 7 * eval x p - 2 ^ 7 * E) = (x + 1) ^ 7 * ((x + 1) ^ 2 * eval x (derivative p) - (3 * ζ - (x + 1) * 7) * eval x p) -/ ring
    --> h : ¬d = 0
    have m : ∀ x, -1 < x → x < 1 → -1 < eg c * x ∧ eg c * x < 1 := fun x a b => by rcases gg with e | e <;> rw [e] <;> constructor <;> linarith
    have g2 : ∀ x, eg c * (eg c * x) = x := fun x => by rcases gg with e | e <;> simp [e]
    have sr' : ∀ x ∈ Set.Icc (-1) 1, |res x| ≤ M := by
      rw [← closure_Ioc (by norm_num)]; /-> ⊢ ∀ x ∈ closure (Set.Ioc (-1) 1), |res x| ≤ M -/ exact fun x hx => closure_minimal (fun x h => sr x h.1 h.2) (isClosed_le pr.cont.abs continuous_const) hx
    have := ode_abs (P := fun _ => 1) (Q := fun _ => 3 / 4 * ζ) (M := M) (fun x _ => ((p.hasDerivAt _).comp x ((hasDerivAt_id' x).const_mul (eg c))).fun_sub
      (((hasDerivAt_id' x).const_sub 1).const_mul (-(3 / 4 * ζ))).exp) (fun x a b => ⟨one_pos, by linarith, le_of_eq_of_le (congrArg _ ?_)
        (sr' (eg c * x) (by rcases gg with e | e <;> rw [e] <;> constructor <;> linarith))⟩) (m x a b).1 (m x a b).2.le
    --> this : |((fun x => eval x p) ∘ fun y => eg c * y) (eg c * x) - Real.exp (-(3 / 4 * ζ) * (1 - eg c * x))| ≤ M + |((fun x => eval x p) ∘ fun y => eg c * y) 1 - Real.exp (-(3 / 4 * ζ) * (1 - 1))|
    · simpa [g2, h, yy, dv] using this
    --> a✝ : -1 < x✝;  b✝ : x✝ < 1;  b : x ≤ 1
    --> ⊢ 1 * (eval (eg c * x) (derivative p) * (eg c * 1) - Real.exp (-(3 / 4 * ζ) * (1 - x)) * (-(3 / 4 * ζ) * -1)) - 3 / 4 * ζ * (((fun x => eval x p) ∘ fun y => eg c * y) x - Real.exp (-(3 / 4 * ζ) * (1 - x))) = res (eg c * x)
    · simp only [res, dv, h, if_false, Function.iterate_one, Function.iterate_zero, id, Function.comp]; /-> ⊢ … - 3 / 4 * ζ * (eval (eg c * x) p - Real.exp (-(3 / 4 * ζ) * (1 - x))) = eg c * eval (eg c * x) (derivative p) - 3 / 4 * ζ * eval (eg c * x) p -/ ring
  let D := fun j x => ∑ k ∈ range 53, (if k = 0 then 1 else 2) / (53 : ℕ) * Real.cos (k * th 53 j) * (Chebyshev.T ℝ k).eval x
  have pD : ∀ j, P1 52 (D j) := fun j => .sum _ fun k h => .cmul _ ⟨_, by simp at h ⊢; omega, rfl⟩
  have cy := yy_cont c ζ d
  --> cy : Continuous (yy c ζ d)
  refine ⟨fun j => ∫ x in (-1 : ℝ)..1, D j x * yy c ζ d x, fun j => ?_, fun f h => ?_⟩
  --> j : ℕ  ⊢ |(fun j => ∫ (x : ℝ) in -1..1, D j x * yy c ζ d x) j - eQ c ζ d j| ≤ eE c ζ d
  · have : eQ c ζ d j = ∫ x in (-1 : ℝ)..1, dv 0 p x * D j x := by
      rw [((P1.dv dp 0).mul (pD j)).quad (N := 400) (by omega)]; simp only [p0]; simp only [D, cx, Chebyshev.T_real_cos]; /-> ⊢ eQ c ζ d j = ∑ x ∈ range 400, cw 400 x * ((∑ k ∈ range 196, eK c ζ d k * tt x k) * ∑ x_1 ∈ range 53, (if x_1 = 0 then 1 else 2) / ↑53 * Real.cos (↑x_1 * th 53 j) * Real.cos (↑↑x_1 * th 400 x)) -/ rfl
    rw [this, abs_sub_comm, ← intervalIntegral.integral_sub (((P1.dv dp 0).mul (pD j)).cont.intervalIntegrable ..) (((pD j).cont.fun_mul cy).intervalIntegrable ..)]
    --> ⊢ |∫ (x : ℝ) in -1..1, dv 0 p x * D j x - D j x * yy c ζ d x| ≤ eE c ζ d
    refine (intervalIntegral.norm_integral_le_of_norm_le_const_ae (E := ℝ) (C := eE c ζ d / 4 * 2)
      ((Measure.ae_ne volume 1).mono fun x n h => ?_)).trans_eq (by norm_num; /-> ⊢ eE c ζ d / 4 * 2 * 2 = eE c ζ d -/ ring)
    --> x : ℝ;  n : x ≠ 1;  h : x ∈ Set.uIoc (-1) 1
    --> ⊢ ‖dv 0 p x * D j x - D j x * yy c ζ d x‖ ≤ eE c ζ d / 4 * 2
    rw [Set.uIoc_of_le (by norm_num)] at h
    --> h : x ∈ Set.Ioc (-1) 1
    rw [mul_comm (D j x), ← sub_mul]
    --> ⊢ ‖(dv 0 p x - yy c ζ d x) * D j x‖ ≤ eE c ζ d / 4 * 2
    exact abs_mul_le (ap x h.1 (h.2.lt_of_ne n)) ((abs_sum_le fun k _ => abs_mul_le (abs_mul_le (c := 2 / 53) (by split_ifs <;> norm_num)
      (Real.abs_cos_le_one _)) (Chebyshev.abs_eval_T_real_le_one _ (abs_le.2 ⟨h.1.le, h.2⟩))).trans_eq (by norm_num))
  --> f : ℝ → ℝ;  h : P1 52 f
  --> ⊢ … = ∑ j ∈ range 53, (fun j => ∫ (x : ℝ) in -1..1, D j x * yy c ζ d x) j * f (cx 53 j)
  simp only [← intervalIntegral.integral_mul_const]
  --> ⊢ … = ∑ x ∈ range 53, ∫ (x_1 : ℝ) in -1..1, D x x_1 * yy c ζ d x_1 * f (cx 53 x)
  rw [← intervalIntegral.integral_finset_sum fun j _ => (((pD j).cont.fun_mul cy).fun_mul continuous_const).intervalIntegrable ..]
  --> ⊢ ∫ (x : ℝ) in -1..1, f x * yy c ζ d x = ∫ (x : ℝ) in -1..1, ∑ i ∈ range 53, D i x * yy c ζ d x * f (cx 53 i)
  congr 1; ext x; rw [h.cheb (N := 53) (by omega) x, sum_mul]; simp only [D]; /-> x : ℝ  ⊢ ∑ i ∈ range 53, (f (cx 53 i) * ∑ k ∈ range 53, (if k = 0 then 1 else 2) / ↑53 * Real.cos (↑k * th 53 i) * eval x (Chebyshev.T ℝ ↑k)) * yy c ζ d x = ∑ x_1 ∈ range 53, (∑ k ∈ range 53, (if k = 0 then 1 else 2) / ↑53 * Real.cos (↑k * th 53 x_1) * eval x (Chebyshev.T ℝ ↑k)) * yy c ζ d x * f (cx 53 x_1) -/ sring

end

end Sol
end
end LinkB


/-! ## Mom -/
section Mom
open MeasureTheory Filter Finset
noncomputable section
namespace Sol

lemma simil (v : Space) (hv : v ≠ 0) (f : ℝ → ℝ → ENNReal) : ∫⁻ x : Space, f ‖x‖ ‖x + v‖ =
    ∫⁻ x : Space, .ofReal ((2 / 3 * ‖v‖) ^ 3) * f (2 / 3 * ‖v‖ * ‖x - cA‖) (2 / 3 * ‖v‖ * ‖x - cB‖) := by
  set t := 2 / 3 * ‖v‖ with ht
  --> ⊢ ∫⁻ (x : Space), f ‖x‖ ‖x + v‖ = ∫⁻ (x : Space), ENNReal.ofReal (t ^ 3) * f (t * ‖x - cA‖) (t * ‖x - cB‖)
  have t0 : 0 < t := by positivity
  obtain ⟨R, hR⟩ : ∃ R : Space ≃ₗᵢ[ℝ] Space, R (t • (cA - cB)) = v :=
    ⟨_, Submodule.reflection_sub (by rw [norm_smul, dAB, Real.norm_of_nonneg t0.le, ht]; /-> ⊢ 2 / 3 * ‖v‖ * (3 / 2) = ‖v‖ -/ ring)⟩
  clear_value t
  have e := lintegral_map_equiv (μ := volume) (fun x : Space => f ‖x‖ ‖x + t • (cA - cB)‖) (MeasurableEquiv.smul₀ t t0.ne')
  --> e : ∫⁻ (a : Space), f ‖a‖ ‖a + t • (cA - cB)‖ ∂Measure.map (⇑(MeasurableEquiv.smul₀ t ⋯)) volume = ∫⁻ (a : Space), f ‖(MeasurableEquiv.smul₀ t ⋯) a‖ ‖(MeasurableEquiv.smul₀ t ⋯) a + t • (cA - cB)‖
  rw [MeasurableEquiv.coe_smul₀, Measure.map_addHaar_smul _ t0.ne', lintegral_smul_measure] at e
  --> e : ENNReal.ofReal |(t ^ Module.finrank ℝ Space)⁻¹| • ∫⁻ (a : Space), f ‖a‖ ‖a + t • (cA - cB)‖ = ∫⁻ (a : Space), f ‖(fun x => t • x) a‖ ‖(fun x => t • x) a + t • (cA - cB)‖
  simp only [← smul_add, norm_smul, Real.norm_of_nonneg t0.le, finrank_euclideanSpace_fin, smul_eq_mul] at e
  --> e : ENNReal.ofReal |(t ^ 3)⁻¹| * … = ∫⁻ (a : Space), f (t * ‖a‖) (t * ‖a + (cA - cB)‖)
  rw [← R.measurePreserving.lintegral_comp_emb R.toHomeomorph.measurableEmbedding, lintegral_const_mul' _ _ (by simp),
    ← lintegral_add_right_eq_self (fun x => f (t * ‖x - cA‖) (t * ‖x - cB‖)) cA]
  --> ⊢ ∫⁻ (a : Space), f ‖R a‖ ‖R a + v‖ ∂volume = ENNReal.ofReal (t ^ 3) * ∫⁻ (x : Space), f (t * ‖x + cA - cA‖) (t * ‖x + cA - cB‖) ∂volume
  simp only [← hR, ← map_add, LinearIsometryEquiv.norm_map, add_sub_assoc, sub_self, add_zero]
  --> ⊢ ∫⁻ (a : Space), f ‖a‖ ‖a + t • (cA - cB)‖ ∂volume = ENNReal.ofReal (t ^ 3) * ∫⁻ (x : Space), f (t * ‖x‖) (t * ‖x + (cA - cB)‖) ∂volume
  rw [← e, ← mul_assoc, ← ENNReal.ofReal_mul (by positivity), abs_of_pos (by positivity), mul_inv_cancel₀ (by positivity)]; /-> ⊢ … = ENNReal.ofReal 1 * ∫⁻ (a : Space), f ‖a‖ ‖a + t • (cA - cB)‖ -/ simp
lemma radial (n : ℕ) {c : ℝ} (h : 0 < c) :
    ∫ v : Space, ‖v‖ ^ n * ‖v‖⁻¹ ^ 2 * Real.exp (-(c * ‖v‖)) = 4 * Real.pi * (n.factorial / c ^ (n + 1)) := by
  have := Real.integral_rpow_mul_exp_neg_mul_Ioi (a := (n + 1 : ℕ)) (by positivity) h
  --> this : ∫ (t : ℝ) in Set.Ioi 0, t ^ (↑(n + 1) - 1) * Real.exp (-(c * t)) = (1 / c) ^ ↑(n + 1) * Real.Gamma ↑(n + 1)
  rw [Real.rpow_natCast] at this
  --> this : ∫ (t : ℝ) in Set.Ioi 0, t ^ (↑(n + 1) - 1) * Real.exp (-(c * t)) = (1 / c) ^ (n + 1) * Real.Gamma ↑(n + 1)
  simp [Real.Gamma_nat_eq_factorial] at this
  --> this : ∫ (t : ℝ) in Set.Ioi 0, t ^ n * Real.exp (-(c * t)) = (c ^ (n + 1))⁻¹ * ↑n.factorial
  rw [integral_fun_norm_addHaar volume fun r => r ^ n * r⁻¹ ^ 2 * Real.exp (-(c * r)),
    setIntegral_congr_fun measurableSet_Ioi (g := fun r => r ^ n * Real.exp (-(c * r))), this]
  --> ⊢ Module.finrank ℝ Space • volume.real (Metric.ball 0 1) • ((c ^ (n + 1))⁻¹ * ↑n.factorial) = …
  · simp [Measure.real, ENNReal.toReal_ofReal (show 0 ≤ Real.pi * 4 / 3 by positivity)]; /-> ⊢ 3 * (Real.pi * 4 / 3 * ((c ^ (n + 1))⁻¹ * ↑n.factorial)) = 4 * Real.pi * (↑n.factorial / c ^ (n + 1)) -/ ring
  --> ⊢ Set.EqOn (fun y => y ^ (Module.finrank ℝ Space - 1) • (y ^ n * y⁻¹ ^ 2 * Real.exp (-(c * y)))) (fun r => r ^ n * Real.exp (-(c * r))) (Set.Ioi 0)
  · intro r (h : 0 < r); simp; /-> r : ℝ;  h : 0 < r  ⊢ r ^ 2 * (r ^ n * (r ^ 2)⁻¹ * Real.exp (-(c * r))) = r ^ n * Real.exp (-(c * r)) -/ field_simp
def a0 (a b k : ℕ) : ℝ := 2 * Real.pi ^ 2 * ∑ x ∈ range 53, cw 53 x * (sx 53 x ^ (k + 1) * Numerics.a2 a b x)
lemma shape (a b k : ℕ) (h : a + b + k ≤ 45) : let f := fun x : Space => 4 * Real.pi * (‖x - cA‖ ^ a * ‖x - cB‖ ^ b * (3 / 2) ^ (k + 2) *
    (‖x - cA‖ + ‖x - cB‖)⁻¹ ^ (a + b + k + 3) * (‖x - cA‖⁻¹ * ‖x - cB‖⁻¹)); Integrable f ∧ ∫ x, f x = a0 a b k := by
  intro f
  --> f : Space → ℝ  ⊢ Integrable f volume ∧ ∫ (x : Space), f x = a0 a b k
  have n : ∀ x, 0 < ‖x - cA‖ + ‖x - cB‖ := fun x => by linarith [(triAB x).1]
  have g := (grA.add grB).inv (fun x => (n x).ne') (Bd.of 1 (fun x => by
    --> x : Space  ⊢ |(‖x - cA‖ + ‖x - cB‖)⁻¹| ≤ 1 * ss x ^ 1
    have := n x
    --> this : 0 < ‖x - cA‖ + ‖x - cB‖
    rw [abs_of_pos (by positivity), zpow_one, ss]; field_simp; linarith [(triAB x).1]) fun x => (ssz x _).le)
  --> g : Gr 1 fun x => (‖x - cA‖ + ‖x - cB‖)⁻¹
  have i : Integrable f := (((((grA.pow a).b0.m00 (grB.pow b).b0 (-(a + b))).m00 (b0_const _) (-(a + b))).m00
    (g.pow (a + b + k + 3)).b0 2).m01 b1_J 3).i1.const_mul _
  refine ⟨i, ?_⟩
  --> ⊢ ∫ (x : Space), f x = a0 a b k
  let P := fun t e : ℝ => 4 / 3 * Real.pi * t ^ (k + 1) * (((1 + t * e) / 2) ^ a * ((1 - t * e) / 2) ^ b)
  have c : Continuous fun s : ℝ => (max 1 (2 - s))⁻¹ := Continuous.inv₀ (by fun_prop) fun s => by positivity
  have cG : Continuous fun p : ℝ × ℝ => P (p.1 * (max 1 (2 - p.1))⁻¹) p.2 * (2 * (max 1 (2 - p.1))⁻¹ ^ 2) := by
    exact ((by fun_prop : Continuous fun p : ℝ × ℝ × ℝ => P (p.2.1 * p.1) p.2.2 * (2 * p.1 ^ 2))).comp (c.fst'.prodMk continuous_id)
  have := prolate (fun s e => 4 * Real.pi * (ra s e ^ a * rb s e ^ b * (3 / 2) ^ (k + 2) *
    (ra s e + rb s e)⁻¹ ^ (a + b + k + 3) * ((ra s e)⁻¹ * (rb s e)⁻¹))) _ (fun _ => 1) cG fun p hp => ?_
  swap
  --> p : ℝ × ℝ;  hp : p ∈ box
  --> ⊢ P (p.1 * (max 1 (2 - p.1))⁻¹) p.2 * (2 * (max 1 (2 - p.1))⁻¹ ^ 2) = 4 * Real.pi * (ra p.1 p.2 ^ a * rb p.1 p.2 ^ b * (3 / 2) ^ (k + 2) * (ra p.1 p.2 + rb p.1 p.2)⁻¹ ^ (a + b + k + 3) * ((ra p.1 p.2)⁻¹ * (rb p.1 p.2)⁻¹)) * jac p.1 p.2
  · obtain ⟨s0, s1, -, p1, p2⟩ := box_dom hp
    --> s0 : 0 < p.1;  s1 : p.1 ≤ 1;  p1 : 0 < ra p.1 p.2;  p2 : 0 < rb p.1 p.2
    have : 0 < 2 - p.1 := by linarith
    have e : (ra p.1 p.2 + rb p.1 p.2)⁻¹ = p.1 * (2 - p.1)⁻¹ / (3 / 2) :=
      inv_eq_of_mul_eq_one_left (by unfold ra rb; field_simp; /-> ⊢ 2 * (2 - p.1 + p.1 * p.2 + (2 - p.1 - p.1 * p.2)) = (2 - p.1) * 4 -/ ring)
    simp only [P, max_eq_right (show 1 ≤ 2 - p.1 by linarith)]
    --> ⊢ 4 / 3 * Real.pi * (p.1 * (2 - p.1)⁻¹) ^ (k + 1) * (((1 + p.1 * (2 - p.1)⁻¹ * p.2) / 2) ^ a * ((1 - p.1 * (2 - p.1)⁻¹ * p.2) / 2) ^ b) * (2 * (2 - p.1)⁻¹ ^ 2) = …
    rw [show (1 + p.1 * (2 - p.1)⁻¹ * p.2) / 2 = ra p.1 p.2 * (p.1 * (2 - p.1)⁻¹ / (3 / 2)) by unfold ra; field_simp; /-> ⊢ (2 - p.1 + p.1 * p.2) * 4 = 2 ^ 2 * (2 - p.1 + p.1 * p.2) -/ ring,
      show (1 - p.1 * (2 - p.1)⁻¹ * p.2) / 2 = rb p.1 p.2 * (p.1 * (2 - p.1)⁻¹ / (3 / 2)) by unfold rb; field_simp; ring, e, jac]
    --> ⊢ … * ((ra p.1 p.2 * (p.1 * (2 - p.1)⁻¹ / (3 / 2))) ^ a * (rb p.1 p.2 * (p.1 * (2 - p.1)⁻¹ / (3 / 2))) ^ b) * (2 * (2 - p.1)⁻¹ ^ 2) = 4 * Real.pi * (… * (p.1 * (2 - p.1)⁻¹ / (3 / 2)) ^ (a + b + k + 3) * ((ra p.1 p.2)⁻¹ * (rb p.1 p.2)⁻¹)) * (ra p.1 p.2 * rb p.1 p.2 / p.1 ^ 2)
    simp only [mul_pow, div_pow, pow_add]; field_simp
  simp only [ra_eq, rb_eq, mul_one] at this
  rw [this i, box, Measure.volume_eq_prod, setIntegral_prod _ (box_int cG)]
  --> ⊢ (3 / 2 * ∫ (x : ℝ) in Set.Ioo 0 1, ∫ (y : ℝ) in Set.Ioo (-1) 1, P ((x, y).1 * (max 1 (2 - (x, y).1))⁻¹) (x, y).2 * (2 * (max 1 (2 - (x, y).1))⁻¹ ^ 2)) * ∫ (t : ℝ) in -Real.pi..Real.pi, 1 = a0 a b k
  have l : ∀ t, P1 (1 * a + 1 * b) fun e => ((1 + t * e) / 2) ^ a * ((1 - t * e) / 2) ^ b := fun t =>
    (P1.pow (P1.lin (t / 2) (1 / 2)).cg a).mul (P1.pow (P1.lin (-t / 2) (1 / 2)).cg b)
  have q : P1 _ fun t => t ^ (k + 1) * ∑ y ∈ range 53, cw 53 y * (((1 + t * cx 53 y) / 2) ^ a * ((1 - t * cx 53 y) / 2) ^ b) :=
    (P1.id.pow _).mul (.sum _ fun y _ => ((l (cx 53 y)).cmul (cw 53 y)).cg)
  --> q : P1 (1 * (k + 1) + (1 * a + 1 * b)) fun t => t ^ (k + 1) * ∑ y ∈ range 53, cw 53 y * (((1 + t * cx 53 y) / 2) ^ a * ((1 - t * cx 53 y) / 2) ^ b)
  simp only [← integral_Ioc_eq_integral_Ioo, ← intervalIntegral.integral_of_le zero_le_one, P,
    ← intervalIntegral.integral_of_le (show (-1 : ℝ) ≤ 1 by norm_num), intervalIntegral.integral_mul_const,
    intervalIntegral.integral_const_mul, fun t => (l t).quad (N := 53) (by omega)]
  --> ⊢ (3 / 2 * ∫ (x : ℝ) in 0..1, (4 / 3 * Real.pi * (x * (max 1 (2 - x))⁻¹) ^ (k + 1) * ∑ j ∈ range 53, cw 53 j * (((1 + x * (max 1 (2 - x))⁻¹ * cx 53 j) / 2) ^ a * ((1 - x * (max 1 (2 - x))⁻¹ * cx 53 j) / 2) ^ b)) * (2 * (max 1 (2 - x))⁻¹ ^ 2)) * ∫ (t : ℝ) in -Real.pi..Real.pi, 1 = a0 a b k
  have s := intervalIntegral.integral_comp_mul_deriv (a := 0) (b := 1) (f := fun s => s * (2 - s)⁻¹)
    (f' := fun s => 2 * (max 1 (2 - s))⁻¹ ^ 2) (fun s hs => ?_) (continuous_const.mul (c.pow 2)).continuousOn q.cont
  --> s : ∫ (x : ℝ) in 0..1, ((fun t => t ^ (k + 1) * ∑ y ∈ range 53, cw 53 y * (((1 + t * cx 53 y) / 2) ^ a * ((1 - t * cx 53 y) / 2) ^ b)) ∘ fun s => s * (2 - s)⁻¹) x * (2 * (max 1 (2 - x))⁻¹ ^ 2) = ∫ (x : ℝ) in 0 * (2 - 0)⁻¹..1 * (2 - 1)⁻¹, x ^ (k + 1) * ∑ y ∈ range 53, cw 53 y * (((1 + x * cx 53 y) / 2) ^ a * ((1 - x * cx 53 y) / 2) ^ b)
  · rw [show (0 : ℝ) * (2 - 0)⁻¹ = 0 by simp, show (1 : ℝ) * (2 - 1)⁻¹ = 1 by norm_num, q.quad' (N := 53) (by omega)] at s
    --> s : … = (∑ j ∈ range 53, cw 53 j * (sx 53 j ^ (k + 1) * ∑ y ∈ range 53, cw 53 y * (((1 + sx 53 j * cx 53 y) / 2) ^ a * ((1 - sx 53 j * cx 53 y) / 2) ^ b))) / 2
    simp only [mul_assoc (4 / 3 * Real.pi)]
    --> ⊢ (3 / 2 * ∫ (x : ℝ) in 0..1, 4 / 3 * Real.pi * (((x * (max 1 (2 - x))⁻¹) ^ (k + 1) * …) * (2 * (max 1 (2 - x))⁻¹ ^ 2))) * ∫ (t : ℝ) in -Real.pi..Real.pi, 1 = a0 a b k
    rw [intervalIntegral.integral_const_mul, Eq.trans (intervalIntegral.integral_congr fun s hs => ?_) s]
    --> ⊢ 3 / 2 * (4 / 3 * Real.pi * ((∑ j ∈ range 53, cw 53 j * (sx 53 j ^ (k + 1) * ∑ y ∈ range 53, cw 53 y * (((1 + sx 53 j * cx 53 y) / 2) ^ a * ((1 - sx 53 j * cx 53 y) / 2) ^ b))) / 2)) * ∫ (t : ℝ) in -Real.pi..Real.pi, 1 = a0 a b k
    · rw [intervalIntegral.integral_const, smul_eq_mul]
      --> ⊢ … * ((Real.pi - -Real.pi) * 1) = a0 a b k
      rw [show ∀ p x : ℝ, 3 / 2 * (4 / 3 * p * (x / 2)) * ((p - -p) * 1) = 2 * p ^ 2 * x by intros; ring]; /-> ⊢ 2 * Real.pi ^ 2 * ∑ j ∈ range 53, … = a0 a b k -/ rfl
    --> s : ℝ;  hs : s ∈ Set.uIcc 0 1
    --> ⊢ ((s * (max 1 (2 - s))⁻¹) ^ (k + 1) * ∑ j ∈ range 53, cw 53 j * (((1 + s * (max 1 (2 - s))⁻¹ * cx 53 j) / 2) ^ a * ((1 - s * (max 1 (2 - s))⁻¹ * cx 53 j) / 2) ^ b)) * (2 * (max 1 (2 - s))⁻¹ ^ 2) = ((fun t => t ^ (k + 1) * ∑ y ∈ range 53, cw 53 y * (((1 + t * cx 53 y) / 2) ^ a * ((1 - t * cx 53 y) / 2) ^ b)) ∘ fun s => s * (2 - s)⁻¹) s * (2 * (max 1 (2 - s))⁻¹ ^ 2)
    simp only [Function.comp, max_eq_right (show 1 ≤ 2 - s by simp at hs; /-> hs : 0 ≤ s ∧ s ≤ 1 -/ linarith)]
  --> s : ℝ;  hs : s ∈ Set.uIcc 0 1  ⊢ HasDerivAt (fun s => s * (2 - s)⁻¹) (2 * (max 1 (2 - s))⁻¹ ^ 2) s
  have : 1 ≤ 2 - s := by simp at hs; linarith
  have : 2 - s ≠ 0 := by linarith
  exact ((hasDerivAt_id' s).fun_mul (((hasDerivAt_id' s).const_sub 2).fun_inv this)).congr_deriv (by rw [max_eq_right ‹_›]; field_simp; /-> ⊢ 2 - s + s = 2 -/ ring)

def hw (w : ℕ) (c p q u : ℝ) : ℝ := Real.exp (-(c * (p + q))) * (p + q)⁻¹ ^ w * (p⁻¹ * q⁻¹ * u⁻¹)
def sM (w : ℕ) (c : ℝ) (a b k : ℕ) (z : P2) : ℝ := ‖z.1‖ ^ a * ‖z.2‖ ^ b * rr z ^ k * hw w c ‖z.1‖ ‖z.2‖ (rr z)
def gam (w : ℕ) (c : ℝ) (n : ℕ) : ℝ := (n + 2 - w).factorial / c ^ (n + 2 - w + 1)
variable {w : ℕ} {c : ℝ}
lemma sM_nn (a b k z) : 0 ≤ sM w c a b k z := by unfold sM hw rr; /-> ⊢ 0 ≤ ‖z.1‖ ^ a * ‖z.2‖ ^ b * ‖z.1 - z.2‖ ^ k * (Real.exp (-(c * (‖z.1‖ + ‖z.2‖))) * (‖z.1‖ + ‖z.2‖)⁻¹ ^ w * (‖z.1‖⁻¹ * ‖z.2‖⁻¹ * ‖z.1 - z.2‖⁻¹)) -/ positivity
@[fun_prop] lemma sM_meas (a b k) : Measurable (sM w c a b k) := by unfold sM hw; /-> ⊢ Measurable fun z => ‖z.1‖ ^ a * ‖z.2‖ ^ b * rr z ^ k * (Real.exp (-(c * (‖z.1‖ + ‖z.2‖))) * (‖z.1‖ + ‖z.2‖)⁻¹ ^ w * (‖z.1‖⁻¹ * ‖z.2‖⁻¹ * (rr z)⁻¹)) -/ fun_prop
lemma sM_int (hw2 : w ≤ 2) (hc : 0 < c) (a b k : ℕ) (h : a + b + k ≤ 45) :
    Integrable (sM w c a b k) ∧ ∫ z, sM w c a b k z = a0 a b k * gam w c (a + b + k) := by
  obtain ⟨i, e⟩ := shape a b k h
  --> i : Integrable (fun x => 4 * Real.pi * (‖x - cA‖ ^ a * ‖x - cB‖ ^ b * (3 / 2) ^ (k + 2) * (‖x - cA‖ + ‖x - cB‖)⁻¹ ^ (a + b + k + 3) * (‖x - cA‖⁻¹ * ‖x - cB‖⁻¹))) volume
  --> e : ∫ (x : Space), (fun x => 4 * Real.pi * (‖x - cA‖ ^ a * ‖x - cB‖ ^ b * (3 / 2) ^ (k + 2) * (‖x - cA‖ + ‖x - cB‖)⁻¹ ^ (a + b + k + 3) * (‖x - cA‖⁻¹ * ‖x - cB‖⁻¹))) x = a0 a b k
  have g0 : 0 ≤ gam w c (a + b + k) := by unfold gam; /-> ⊢ 0 ≤ ↑(a + b + k + 2 - w).factorial / c ^ (a + b + k + 2 - w + 1) -/ positivity
  have n : ∀ x, 0 < ‖x - cA‖ + ‖x - cB‖ := fun x => by linarith [(triAB x).1]
  suffices ∫⁻ z, .ofReal (sM w c a b k z) = .ofReal (a0 a b k * gam w c (a + b + k)) by
    --> this : ∫⁻ (z : P2), ENNReal.ofReal (sM w c a b k z) = ENNReal.ofReal (a0 a b k * gam w c (a + b + k))
    refine ⟨⟨(sM_meas ..).aestronglyMeasurable, (hasFiniteIntegral_iff_ofReal (.of_forall (sM_nn a b k))).2 (by simp [this])⟩, ?_⟩
    --> ⊢ ∫ (z : P2), sM w c a b k z = a0 a b k * gam w c (a + b + k)
    rw [integral_eq_lintegral_of_nonneg_ae (.of_forall (sM_nn a b k)) (sM_meas ..).aestronglyMeasurable, this, ENNReal.toReal_ofReal]
    --> ⊢ 0 ≤ a0 a b k * gam w c (a + b + k)
    rw [← e]; /-> ⊢ 0 ≤ (∫ (x : Space), (fun x => 4 * Real.pi * (‖x - cA‖ ^ a * ‖x - cB‖ ^ b * (3 / 2) ^ (k + 2) * (‖x - cA‖ + ‖x - cB‖)⁻¹ ^ (a + b + k + 3) * (‖x - cA‖⁻¹ * ‖x - cB‖⁻¹))) x) * gam w c (a + b + k) -/ positivity
  calc _ = ∫⁻ v : Space, ∫⁻ x : Space, .ofReal (‖x‖ ^ a * ‖x + v‖ ^ b * ‖v‖ ^ k * hw w c ‖x‖ ‖x + v‖ ‖v‖) := by
        rw [lintegral_lintegral_swap (by unfold hw; fun_prop), Measure.volume_eq_prod, lintegral_prod _ (by fun_prop)]
        --> ⊢ ∫⁻ (x : Space) (y : Space), ENNReal.ofReal (sM w c a b k (x, y)) = ∫⁻ (y : Space) (x : Space), ENNReal.ofReal (‖y‖ ^ a * ‖y + x‖ ^ b * ‖x‖ ^ k * hw w c ‖y‖ ‖y + x‖ ‖x‖)
        refine lintegral_congr fun x => ?_
        --> x : Space
        --> ⊢ ∫⁻ (y : Space), … = ∫⁻ (x_1 : Space), ENNReal.ofReal (‖x‖ ^ a * ‖x + x_1‖ ^ b * ‖x_1‖ ^ k * hw w c ‖x‖ ‖x + x_1‖ ‖x_1‖)
        rw [← lintegral_add_left_eq_self _ x]; /-> ⊢ ∫⁻ (x_1 : Space), ENNReal.ofReal (sM w c a b k (x, x + x_1)) ∂volume = … -/ simp [sM, rr]
    _ = _ := lintegral_congr_ae (ae_cof ((eventually_cofinite_ne 0).mono fun v h =>
        simil v h fun p q => .ofReal (p ^ a * q ^ b * ‖v‖ ^ k * hw w c p q ‖v‖)))
    _ = _ := by
      rw [lintegral_lintegral_swap (by unfold hw; fun_prop), ← e, ← integral_mul_const,
        ofReal_integral_eq_lintegral_ofReal (i.mul_const _) (.of_forall fun x => by positivity)]
      --> ⊢ ∫⁻ (y : Space) (x : Space), ENNReal.ofReal ((2 / 3 * ‖x‖) ^ 3) * ENNReal.ofReal ((2 / 3 * ‖x‖ * ‖y - cA‖) ^ a * (2 / 3 * ‖x‖ * ‖y - cB‖) ^ b * ‖x‖ ^ k * hw w c (2 / 3 * ‖x‖ * ‖y - cA‖) (2 / 3 * ‖x‖ * ‖y - cB‖) ‖x‖) = ∫⁻ (x : Space), ENNReal.ofReal (4 * Real.pi * (‖x - cA‖ ^ a * ‖x - cB‖ ^ b * (3 / 2) ^ (k + 2) * (‖x - cA‖ + ‖x - cB‖)⁻¹ ^ (a + b + k + 3) * (‖x - cA‖⁻¹ * ‖x - cB‖⁻¹)) * gam w c (a + b + k))
      refine lintegral_congr_ae (ae_cof (reg_cof.mono fun x hx => ?_))
      --> x : Space;  hx : Reg x  ⊢ (fun y => ∫⁻ (x : Space), …) x = (fun x => …) x
      have n := n x; have pa := norm_pos_iff.2 (sub_ne_zero.2 hx.1); have pb := norm_pos_iff.2 (sub_ne_zero.2 hx.2)
      --> n : 0 < ‖x - cA‖ + ‖x - cB‖;  pa : 0 < ‖x - cA‖;  pb : 0 < ‖x - cB‖
      dsimp only
      --> ⊢ ∫⁻ (x_1 : Space), ENNReal.ofReal ((2 / 3 * ‖x_1‖) ^ 3) * ENNReal.ofReal ((2 / 3 * ‖x_1‖ * ‖x - cA‖) ^ a * (2 / 3 * ‖x_1‖ * ‖x - cB‖) ^ b * ‖x_1‖ ^ k * hw w c (2 / 3 * ‖x_1‖ * ‖x - cA‖) (2 / 3 * ‖x_1‖ * ‖x - cB‖) ‖x_1‖) = …
      generalize ‖x - cA‖ = p, ‖x - cB‖ = q at *
      --> p q : ℝ;  n : 0 < p + q;  pa : 0 < p;  pb : 0 < q
      --> ⊢ ∫⁻ (x : Space), ENNReal.ofReal ((2 / 3 * ‖x‖) ^ 3) * ENNReal.ofReal ((2 / 3 * ‖x‖ * p) ^ a * (2 / 3 * ‖x‖ * q) ^ b * ‖x‖ ^ k * hw w c (2 / 3 * ‖x‖ * p) (2 / 3 * ‖x‖ * q) ‖x‖) = ENNReal.ofReal (4 * Real.pi * (p ^ a * q ^ b * (3 / 2) ^ (k + 2) * (p + q)⁻¹ ^ (a + b + k + 3) * (p⁻¹ * q⁻¹)) * gam w c (a + b + k))
      obtain ⟨m, hm⟩ : ∃ m, a + b + k + 2 = m + w := ⟨a + b + k + 2 - w, by omega⟩
      have r := radial m (c := c * (2 / 3) * (p + q)) (by positivity)
      --> r : ∫ (v : Space), ‖v‖ ^ m * ‖v‖⁻¹ ^ 2 * Real.exp (-(c * (2 / 3) * (p + q) * ‖v‖)) = 4 * Real.pi * (↑m.factorial / (c * (2 / 3) * (p + q)) ^ (m + 1))
      have := ofReal_integral_eq_lintegral_ofReal ((Integrable.of_integral_ne_zero (r.trans_ne (by positivity))).const_mul
        (p ^ a * q ^ b * (2 / 3) ^ (a + b + 1) * (2 / 3 * (p + q))⁻¹ ^ w * (p⁻¹ * q⁻¹))) (.of_forall fun v => by positivity)
      --> this : ENNReal.ofReal (∫ (x : Space), p ^ a * q ^ b * (2 / 3) ^ (a + b + 1) * (2 / 3 * (p + q))⁻¹ ^ w * (p⁻¹ * q⁻¹) * (‖x‖ ^ m * ‖x‖⁻¹ ^ 2 * Real.exp (-(c * (2 / 3) * (p + q) * ‖x‖)))) = ∫⁻ (x : Space), ENNReal.ofReal (p ^ a * q ^ b * (2 / 3) ^ (a + b + 1) * (2 / 3 * (p + q))⁻¹ ^ w * (p⁻¹ * q⁻¹) * (‖x‖ ^ m * ‖x‖⁻¹ ^ 2 * Real.exp (-(c * (2 / 3) * (p + q) * ‖x‖))))
      have pw : ∀ t : ℝ, 0 < t → t ^ m = t ^ (a + b + k + 2) / t ^ w := fun t h => by rw [hm, pow_add]; /-> t : ℝ;  h : 0 < t  ⊢ t ^ m = t ^ m * t ^ w / t ^ w -/ field_simp
      rw [integral_const_mul, r] at this
      --> this : ENNReal.ofReal (… * (4 * Real.pi * (↑m.factorial / (c * (2 / 3) * (p + q)) ^ (m + 1)))) = …
      refine (lintegral_congr_ae (ae_cof ((eventually_cofinite_ne 0).mono fun v h => ?_))).trans (this.symm.trans (congrArg _ ?_))
      --> v : Space;  h : v ≠ 0
      --> ⊢ ENNReal.ofReal ((2 / 3 * ‖v‖) ^ 3) * ENNReal.ofReal ((2 / 3 * ‖v‖ * p) ^ a * (2 / 3 * ‖v‖ * q) ^ b * ‖v‖ ^ k * hw w c (2 / 3 * ‖v‖ * p) (2 / 3 * ‖v‖ * q) ‖v‖) = ENNReal.ofReal (p ^ a * q ^ b * (2 / 3) ^ (a + b + 1) * (2 / 3 * (p + q))⁻¹ ^ w * (p⁻¹ * q⁻¹) * (‖v‖ ^ m * ‖v‖⁻¹ ^ 2 * Real.exp (-(c * (2 / 3) * (p + q) * ‖v‖))))
      · have := norm_pos_iff.2 h
        --> this : 0 < ‖v‖
        rw [← ENNReal.ofReal_mul (by positivity), hw, pw _ this, ← mul_add,
          show c * (2 / 3 * ‖v‖ * (p + q)) = c * (2 / 3) * (p + q) * ‖v‖ by ring]
        --> ⊢ ENNReal.ofReal ((2 / 3 * ‖v‖) ^ 3 * (… * (… * (2 / 3 * ‖v‖ * (p + q))⁻¹ ^ w * ((2 / 3 * ‖v‖ * p)⁻¹ * (2 / 3 * ‖v‖ * q)⁻¹ * ‖v‖⁻¹)))) = ENNReal.ofReal (p ^ a * q ^ b * (2 / 3) ^ (a + b + 1) * (2 / 3 * (p + q))⁻¹ ^ w * (p⁻¹ * q⁻¹) * (‖v‖ ^ (a + b + k + 2) / ‖v‖ ^ w * ‖v‖⁻¹ ^ 2 * Real.exp (-(c * (2 / 3) * (p + q) * ‖v‖))))
        congr 1; generalize p + q = s at *; simp only [mul_pow, inv_pow, pow_add]; field_simp
      --> ⊢ p ^ a * q ^ b * (2 / 3) ^ (a + b + 1) * (2 / 3 * (p + q))⁻¹ ^ w * (p⁻¹ * q⁻¹) * (4 * Real.pi * (↑m.factorial / (c * (2 / 3) * (p + q)) ^ (m + 1))) = … * gam w c (a + b + k)
      · rw [gam, hm, Nat.add_sub_cancel, mul_assoc c, mul_pow c, pow_succ (2 / 3 * (p + q)), pw _ (by positivity)]
        --> ⊢ … * (4 * Real.pi * (↑m.factorial / (c ^ (m + 1) * ((2 / 3 * (p + q)) ^ (a + b + k + 2) / (2 / 3 * (p + q)) ^ w * (2 / 3 * (p + q)))))) = … * (↑m.factorial / c ^ (m + 1))
        generalize p + q = s at *; simp only [mul_pow, inv_pow, pow_add, div_pow]; field_simp

def rot (d : Fin 2) (t : ℝ) (x : Space) : Space :=
  if d = 0 then !₂[Real.cos t * x 0 - Real.sin t * x 2, x 1, Real.sin t * x 0 + Real.cos t * x 2]
  else !₂[x 0, Real.cos t * x 1 - Real.sin t * x 2, Real.sin t * x 1 + Real.cos t * x 2]
lemma iso_of (f : Space → Space) (h1 : ∀ x y, f (x + y) = f x + f y) (h2 : ∀ (c : ℝ) x, f (c • x) = c • f x)
    (h3 : ∀ x, f x 0 ^ 2 + f x 1 ^ 2 + f x 2 ^ 2 = x 0 ^ 2 + x 1 ^ 2 + x 2 ^ 2) : ∃ R : Space ≃ₗᵢ[ℝ] Space, ⇑R = f :=
  ⟨(LinearIsometry.mk (σ₁₂ := .id ℝ) ⟨⟨f, h1⟩, h2⟩ fun x => by
    --> ⊢ ‖{ toFun := f, map_add' := h1, map_smul' := h2 } x‖ = ‖x‖
    simp [EuclideanSpace.norm_eq, Fin.sum_univ_three, h3]).toLinearIsometryEquiv rfl, rfl⟩
lemma int_iso (R : Space ≃ₗᵢ[ℝ] Space) (F : P2 → ℝ) : ∫ z : P2, F (R z.1, R z.2) = ∫ z, F z :=
  (R.measurePreserving.prod R.measurePreserving).integral_comp (R.toHomeomorph.prodCongr R.toHomeomorph).measurableEmbedding F
lemma co_le (x : Space) (i) : |x i| ≤ ‖x‖ := PiLp.norm_apply_le x i
lemma pw_le {a b : ℝ} (h : |a| ≤ b) (n : ℕ) : |a ^ n| ≤ b ^ n := by rw [abs_pow]; gcongr
lemma zM_int (hw2 : w ≤ 2) (hc : 0 < c) (a b k i j : ℕ) (h : a + b + k + i + j ≤ 45) {F : P2 → ℝ}
    (l : ∀ z, |F z| ≤ ‖z.1‖ ^ i * ‖z.2‖ ^ j) (m : Measurable F := by fun_prop) : Integrable fun z => sM w c a b k z * F z :=
  (sM_int hw2 hc (a + i) (b + j) k (by omega)).1.mono' (Measurable.aestronglyMeasurable (by fun_prop)) (.of_forall fun z =>
    (abs_mul_le (abs_of_nonneg (sM_nn a b k z)).le (l z)).trans_eq (by unfold sM; /-> ⊢ ‖z.1‖ ^ a * ‖z.2‖ ^ b * rr z ^ k * hw w c ‖z.1‖ ‖z.2‖ (rr z) * (‖z.1‖ ^ i * ‖z.2‖ ^ j) = ‖z.1‖ ^ (a + i) * ‖z.2‖ ^ (b + j) * rr z ^ k * hw w c ‖z.1‖ ‖z.2‖ (rr z) -/ ring))
def zM (w : ℕ) (c : ℝ) (a b k i j : ℕ) (z : P2) : ℝ := sM w c a b k z * (z.1 2 ^ i * z.2 2 ^ j)
lemma zM_i (hw2 : w ≤ 2) (hc : 0 < c) (a b k i j : ℕ) (h : a + b + k + i + j ≤ 45) : Integrable (zM w c a b k i j) :=
  zM_int hw2 hc a b k i j h fun _ => abs_mul_le (pw_le (co_le ..) _) (pw_le (co_le ..) _)
/-- `F` is integrable with integral `v`. -/
def HI (F : P2 → ℝ) (v : ℝ) : Prop := Integrable F ∧ ∫ z, F z = v
lemma HI.add {F G a b} (p : HI F a) (q : HI G b) : HI (fun z => F z + G z) (a + b) := ⟨p.1.add q.1, by rw [integral_add p.1 q.1, p.2, q.2]⟩
lemma HI.cmul {F a} (c : ℝ) (p : c ≠ 0 → HI F a) : HI (fun z => c * F z) (c * a) := by
  by_cases h : c = 0; /-> h : c = 0 -/ exacts [by simp [HI, h], ⟨(p h).1.const_mul c, by rw [integral_const_mul, (p h).2]⟩]
lemma HI.cg {F G a b} (p : HI F a) (h : ∀ z, G z = F z) (e : b = a) : HI G b := by rwa [funext h, e]
lemma HI.sum {n} {F : ℕ → P2 → ℝ} {a : ℕ → ℝ} (h : ∀ i < n, HI (F i) (a i)) : HI (fun z => ∑ i ∈ range n, F i z) (∑ i ∈ range n, a i) := by
  induction n with
  --> h : ∀ i < 0, HI (F i) (a i)  ⊢ HI (fun z => ∑ i ∈ range 0, F i z) (∑ i ∈ range 0, a i)
  | zero => simp [HI]
  --> ih : (∀ i < n, HI (F i) (a i)) → HI (fun z => ∑ i ∈ range n, F i z) (∑ i ∈ range n, a i)
  --> h : ∀ i < n + 1, HI (F i) (a i)
  --> ⊢ HI (fun z => ∑ i ∈ range (n + 1), F i z) (∑ i ∈ range (n + 1), a i)
  | succ n ih => simpa only [sum_range_succ] using (ih fun i _ => h i (by omega)).add (h n (by omega))
lemma zM_rec (hw2 : w ≤ 2) (hc : 0 < c) (a b k i j : ℕ) (h : a + b + k + (i + 1) + j ≤ 45) :
    HI (fun z => (i + j + 2) * zM w c a b k (i + 1) j z - i * zM w c (a + 2) b k (i - 1) j z -
      j * ((zM w c (a + 2) b k i (j - 1) z + zM w c a (b + 2) k i (j - 1) z - zM w c a b (k + 2) i (j - 1) z) / 2)) 0 := by
  have eu : ∀ (n : ℕ) (t : ℝ), n * t ^ (n - 1) * t = n * t ^ n := fun n t => by cases n <;> simp [pow_succ, mul_assoc]
  have key : ∀ d : Fin 2, HI (fun z => sM w c a b k z * (-z.1 2 * (z.1 2 ^ i * z.2 2 ^ j) + z.1 d.castSucc *
      (i * z.1 2 ^ (i - 1) * z.1 d.castSucc * z.2 2 ^ j + z.1 2 ^ i * (j * z.2 2 ^ (j - 1) * z.2 d.castSucc)))) 0 := by
    intro d
    --> d : Fin 2
    have r0 : ∀ x, rot d 0 x = x := fun x => by ext i; /-> h : a + b + k + (i✝ + 1) + j ≤ 45;  x : Space;  i : Fin 3  ⊢ (rot d 0 x).ofLp i = x.ofLp i -/ fin_cases d <;> fin_cases i <;> simp [rot]
    have iso := fun t => iso_of (rot d t) (fun x y => by ext i; /-> h : a + b + k + (i✝ + 1) + j ≤ 45;  t : ℝ;  x y : Space;  i : Fin 3  ⊢ (rot d t (x + y)).ofLp i = (rot d t x + rot d t y).ofLp i -/ fin_cases d <;> fin_cases i <;> simp [rot] <;> ring)
      (fun x y => by ext i; /-> h : a + b + k + (i✝ + 1) + j ≤ 45;  t x : ℝ;  y : Space;  i : Fin 3  ⊢ (rot d t (x • y)).ofLp i = (x • rot d t y).ofLp i -/ fin_cases d <;> fin_cases i <;> simp [rot] <;> ring)
      fun x => by fin_cases d <;> simp [rot] <;> ring_nf <;> rw [Real.sin_sq] <;> ring
    --> iso : ∀ (t : ℝ), ∃ R, ⇑R = rot d t
    have le : ∀ t x i, |rot d t x i| ≤ ‖x‖ := fun t x i => by obtain ⟨R, h⟩ := iso t; rw [← h, ← R.norm_map x]; /-> h✝ : a + b + k + (i✝ + 1) + j ≤ 45;  t : ℝ;  x : Space;  i : Fin 3;  R : Space ≃ₗᵢ[ℝ] Space;  h : ⇑R = rot d t  ⊢ |(R x).ofLp i| ≤ ‖R x‖ -/ exact co_le ..
    have ct : ∀ t, Continuous (rot d t) := fun t => by obtain ⟨R, h⟩ := iso t; /-> t : ℝ;  R : Space ≃ₗᵢ[ℝ] Space;  h : ⇑R = rot d t  ⊢ Continuous (rot d t) -/ exact h ▸ R.continuous
    have d1 : ∀ t x, HasDerivAt (fun t => rot d t x d.castSucc) (-rot d t x 2) t := fun t x => by
      --> t : ℝ;  x : Space  ⊢ HasDerivAt (fun t => (rot d t x).ofLp d.castSucc) (-(rot d t x).ofLp 2) t
      convert! ((Real.hasDerivAt_cos t).mul_const (x d.castSucc)).fun_sub ((Real.hasDerivAt_sin t).mul_const (x 2)) using 1 <;>
        fin_cases d <;> simp [rot] <;> ring
    have d2 : ∀ t x, HasDerivAt (fun t => rot d t x 2) (rot d t x d.castSucc) t := fun t x => by
      --> t : ℝ;  x : Space  ⊢ HasDerivAt (fun t => (rot d t x).ofLp 2) ((rot d t x).ofLp d.castSucc) t
      convert! ((Real.hasDerivAt_sin t).mul_const (x d.castSucc)).fun_add ((Real.hasDerivAt_cos t).mul_const (x 2)) using 1 <;>
        fin_cases d <;> simp [rot] <;> ring
    have pb := fun (n : ℕ) t x => (abs_mul_le (abs_mul_le (Nat.abs_cast n).le (pw_le (le t x 2) (n - 1))) (le t x d.castSucc)).trans_eq (eu ..)
    --> pb : ∀ (n : ℕ) (t : ℝ) (x : Space), |↑n * (rot d t x).ofLp 2 ^ (n - 1) * (rot d t x).ofLp d.castSucc| ≤ ↑n * ‖x‖ ^ n
    have := hasDerivAt_integral_of_dominated_loc_of_deriv_le (μ := volume) (x₀ := 0) (s := .univ)
      (F := fun t (z : P2) => sM w c a b k z * (rot d t z.1 d.castSucc * (rot d t z.1 2 ^ i * rot d t z.2 2 ^ j))) (hs := univ_mem)
      (h_diff := .of_forall fun z t _ => ((d1 t z.1).fun_mul (((d2 t z.1).fun_pow i).fun_mul ((d2 t z.2).fun_pow j))).const_mul _)
      (bound_integrable := (sM_int hw2 hc (a + i + 1) (b + j) k (by omega)).1.const_mul (1 + i + j))
      (.of_forall fun t => by have := ct t; /-> t : ℝ;  this : Continuous (rot d t)  ⊢ AEStronglyMeasurable (fun z => sM w c a b k z * ((rot d t z.1).ofLp d.castSucc * ((rot d t z.1).ofLp 2 ^ i * (rot d t z.2).ofLp 2 ^ j))) volume -/ exact Measurable.aestronglyMeasurable (by fun_prop))
      (by simp only [r0]; exact zM_int hw2 hc a b k (i + 1) j h fun z =>
        (abs_mul_le (co_le ..) (abs_mul_le (pw_le (co_le ..) _) (pw_le (co_le ..) _))).trans_eq (by ring))
      (by simp only [r0]; /-> ⊢ AEStronglyMeasurable … volume -/ exact Measurable.aestronglyMeasurable (by fun_prop))
      (.of_forall fun z t _ => (abs_mul_le (abs_of_nonneg (sM_nn a b k z)).le (abs_add_le'
        (abs_mul_le ((abs_neg _).trans_le (le ..)) (abs_mul_le (pw_le (le ..) _) (pw_le (le ..) _)))
        (abs_mul_le (le ..) (abs_add_le' (abs_mul_le (pb ..) (pw_le (le ..) _)) (abs_mul_le (pw_le (le ..) _) (pb ..)))))).trans_eq
        (by unfold sM; /-> z : P2;  t : ℝ;  x✝ : t ∈ Set.univ  ⊢ ‖z.1‖ ^ a * ‖z.2‖ ^ b * rr z ^ k * hw w c ‖z.1‖ ‖z.2‖ (rr z) * (‖z.1‖ * (‖z.1‖ ^ i * ‖z.2‖ ^ j) + ‖z.1‖ * (↑i * ‖z.1‖ ^ i * ‖z.2‖ ^ j + ‖z.1‖ ^ i * (↑j * ‖z.2‖ ^ j))) = (1 + ↑i + ↑j) * (‖z.1‖ ^ (a + i + 1) * ‖z.2‖ ^ (b + j) * rr z ^ k * hw w c ‖z.1‖ ‖z.2‖ (rr z)) -/ ring))
    simp only [r0] at this
    refine ⟨this.1, this.2.unique ?_⟩
    --> ⊢ HasDerivAt (fun n => ∫ (a_1 : P2), sM w c a b k a_1 * ((rot d n a_1.1).ofLp d.castSucc * ((rot d n a_1.1).ofLp 2 ^ i * (rot d n a_1.2).ofLp 2 ^ j))) 0 0
    convert! hasDerivAt_const (0 : ℝ) (∫ z : P2, sM w c a b k z * (z.1 d.castSucc * (z.1 2 ^ i * z.2 2 ^ j))) using 2 with t
    --> t : ℝ
    --> ⊢ ∫ (a_1 : P2), sM w c a b k a_1 * ((rot d t a_1.1).ofLp d.castSucc * ((rot d t a_1.1).ofLp 2 ^ i * (rot d t a_1.2).ofLp 2 ^ j)) = ∫ (z : P2), sM w c a b k z * (z.1.ofLp d.castSucc * (z.1.ofLp 2 ^ i * z.2.ofLp 2 ^ j))
    obtain ⟨R, h⟩ := iso t
    --> R : Space ≃ₗᵢ[ℝ] Space;  h : ⇑R = rot d t
    conv_rhs => rw [← int_iso R]
    --> ⊢ … = ∫ (z : P2), sM w c a b k (R z.1, R z.2) * ((R z.1, R z.2).1.ofLp d.castSucc * ((R z.1, R z.2).1.ofLp 2 ^ i * (R z.1, R z.2).2.ofLp 2 ^ j))
    simp only [← h, sM, rr, ← map_sub, R.norm_map]
  refine (HI.cmul (-1) fun _ => (key 0).add (key 1)).cg (fun z => ?_) (by simp)
  --> z : P2  ⊢ (long)
  have n := fun x => nsq x 0
  --> n : ∀ (x : Space), ‖x - 0‖ ^ 2 = (x.ofLp 0 - WithLp.ofLp 0 0) ^ 2 + (x.ofLp 1 - WithLp.ofLp 0 1) ^ 2 + (x.ofLp 2 - WithLp.ofLp 0 2) ^ 2
  --> ⊢ (long)
  simp at n
  --> n : ∀ (x : Space), ‖x‖ ^ 2 = x.ofLp 0 ^ 2 + x.ofLp 1 ^ 2 + x.ofLp 2 ^ 2  ⊢ (long)
  simp only [zM, sM, pow_add _ a 2, pow_add _ b 2, pow_add _ k 2, n z.1, n z.2, rr, nsq, Fin.castSucc_zero, Fin.castSucc_one]
  linear_combination -‖z.1‖ ^ a * ‖z.2‖ ^ b * ‖z.1 - z.2‖ ^ k * hw w c ‖z.1‖ ‖z.2‖ ‖z.1 - z.2‖ * z.1 2 *
    (z.2 2 ^ j * eu i (z.1 2) + z.1 2 ^ i * eu j (z.2 2))
open Numerics (am) in
lemma zM_eq (hw2 : w ≤ 2) (hc : 0 < c) (i j a b k n : ℕ) (e : a + b + k + i + j = n) (h : n ≤ 45) :
    HI (zM w c a b k i j) (am i j a b k * gam w c n) := by
  induction hm : i + j using Nat.strong_induction_on generalizing i j a b k with | _ m ih =>
  --> m : ℕ
  --> ih : ∀ m_1 < m, ∀ (i j a b k : ℕ), a + b + k + i + j = n → i + j = m_1 → HI (zM w c a b k i j) (am i j a b k * gam w c n)
  --> hm : i + j = m
  subst hm
  --> ih : ∀ m < i + j, ∀ (i j a b k : ℕ), a + b + k + i + j = n → i + j = m → …
  replace ih := fun i j a b k p q => ih _ p i j a b k q rfl
  --> ih : ∀ (i_1 j_1 a b k : ℕ), i_1 + j_1 < i + j → a + b + k + i_1 + j_1 = n → HI (zM w c a b k i_1 j_1) (am i_1 j_1 a b k * gam w c n)
  rw [am, if_neg (by omega)]
  rcases i with _ | i
  --> e : a + b + k + 0 + j = n
  --> ih : ∀ (i j_1 a b k : ℕ), i + j_1 < 0 + j → a + b + k + i + j_1 = n → HI (zM w c a b k i j_1) (am i j_1 a b k * gam w c n)
  --> ⊢ (long)
  rcases j with _ | j
  --> e : a + b + k + 0 + 0 = n
  --> ih : ∀ (i j a b k : ℕ), i + j < 0 + 0 → a + b + k + i + j = n → HI (zM w c a b k i j) (am i j a b k * gam w c n)
  --> ⊢ (long)
  · subst e; /-> h : a + b + k + 0 + 0 ≤ 45;  ih : ∀ (i j a_1 b_1 k_1 : ℕ), i + j < 0 + 0 → a_1 + b_1 + k_1 + i + j = a + b + k + 0 + 0 → HI (zM w c a_1 b_1 k_1 i j) (am i j a_1 b_1 k_1 * gam w c (a + b + k + 0 + 0))  ⊢ (long) -/ exact HI.cg (sM_int hw2 hc a b k h) (by simp [zM]) rfl
  --> e : a + b + k + 0 + (j + 1) = n;  ih : ∀ (i j_1 a b k : ℕ), i + j_1 < 0 + (j + 1) → …  ⊢ (long)
  · have r := zM_rec hw2 hc b a k j 0 (by omega)
    --> r : HI (fun z => (↑j + ↑0 + 2) * zM w c b a k (j + 1) 0 z - ↑j * zM w c (b + 2) a k (j - 1) 0 z - ↑0 * ((zM w c (b + 2) a k j (0 - 1) z + zM w c b (a + 2) k j (0 - 1) z - zM w c b a (k + 2) j (0 - 1) z) / 2)) 0
    --> ⊢ (long)
    refine (HI.cmul (j + 2)⁻¹ fun _ => HI.add ⟨r.1.swap, (int_swap _).trans r.2⟩
      (.cmul j fun z => ih 0 (j - 1) a (b + 2) k (by omega) (by norm_cast at z; omega))).cg (fun z => ?_) ?_
    --> z : P2
    --> ⊢ zM w c a b k 0 (j + 1) z = (↑j + 2)⁻¹ * (((fun z => (↑j + ↑0 + 2) * zM w c b a k (j + 1) 0 z - ↑j * zM w c (b + 2) a k (j - 1) 0 z - ↑0 * ((zM w c (b + 2) a k j (0 - 1) z + zM w c b (a + 2) k j (0 - 1) z - zM w c b a (k + 2) j (0 - 1) z) / 2)) ∘ Prod.swap) z + ↑j * zM w c a (b + 2) k 0 (j - 1) z)
    · simp only [Function.comp, zM, sM, hw, rr_swap, Prod.fst_swap, Prod.snd_swap, add_comm ‖z.2‖]
      rw [eq_inv_mul_iff_mul_eq₀ (by positivity)]; push_cast; ring
    · rcases j with _ | j <;> simp; ring
  --> e : a + b + k + (i + 1) + j = n;  ih : ∀ (i_1 j_1 a b k : ℕ), i_1 + j_1 < i + 1 + j → …  ⊢ (long)
  refine (HI.cmul (i + j + 2)⁻¹ fun _ => ((zM_rec hw2 hc a b k i j (by omega)).add
    (.cmul i fun z => ih (i - 1) j (a + 2) b k (by omega) (by norm_cast at z; omega))).add
    (.cmul j fun z => .cmul (1 / 2) fun _ => ((ih i (j - 1) (a + 2) b k (by omega) (by norm_cast at z; omega)).add
      (ih i (j - 1) a (b + 2) k (by omega) (by norm_cast at z; omega))).add
      (.cmul (-1) fun _ => ih i (j - 1) a b (k + 2) (by omega) (by norm_cast at z; omega)))).cg (fun z => ?_) ?_
  --> z : P2
  --> ⊢ zM w c a b k (i + 1) j z = (↑i + ↑j + 2)⁻¹ * ((↑i + ↑j + 2) * zM w c a b k (i + 1) j z - ↑i * zM w c (a + 2) b k (i - 1) j z - ↑j * ((zM w c (a + 2) b k i (j - 1) z + zM w c a (b + 2) k i (j - 1) z - zM w c a b (k + 2) i (j - 1) z) / 2) + ↑i * zM w c (a + 2) b k (i - 1) j z + ↑j * (1 / 2 * (zM w c (a + 2) b k i (j - 1) z + zM w c a (b + 2) k i (j - 1) z + -1 * zM w c a b (k + 2) i (j - 1) z)))
  · rw [eq_inv_mul_iff_mul_eq₀ (by positivity)]; /-> ⊢ … = (↑i + ↑j + 2) * zM w c a b k (i + 1) j z - ↑i * zM w c (a + 2) b k (i - 1) j z - … + ↑i * zM w c (a + 2) b k (i - 1) j z + … -/ ring
  · rcases i with _ | i <;> rcases j with _ | j <;> simp <;> ring

end Sol
end
end Mom


/-! ## Prim -/
section Prim
open MeasureTheory Filter Finset
noncomputable section
namespace Sol
open Numerics (gs ge mm co oc tc ta nu ip ov cp2 fL fR rM)

lemma quad_m (F : ℝ → ℝ → ℝ) : quad 53 53 F = ∑ i ∈ range 53, ∑ j ∈ range 53, Numerics.qw i j * F (gs 1 i) (ge 1 j) := rfl
lemma quad_b (F : ℝ → ℝ → ℝ) : quad 310 172 F = ∑ i ∈ range 310, ∑ j ∈ range 172, Numerics.bw i j * F (gs 2 i) (ge 2 j) := rfl
def OP (m p : ℕ) := recP (Numerics.rr 0 m) p
lemma po_eq (g m j n d) : Numerics.po g m j n d = dv d (OP m n) (gs g j) :=
  recP_eq _ _ (Numerics.po g m j) (fun n d => by rw [Numerics.po]) n d
def bF (m p : ℕ) (s : ℝ) := √(1 - s) ^ m * (s ^ 8 * dv 0 (OP m p) s)
def valC (m : ℕ) (c : ℕ → ℕ → ℝ) (s e : ℝ) : ℝ := ∑ p ∈ range ((36 - m) / 2 + 1), bF m p s * ∑ q ∈ range (24 - m), c p q * yF m q e
def lapC (m : ℕ) (c : ℕ → ℕ → ℝ) (s e : ℝ) : ℝ := ∑ p ∈ range ((36 - m) / 2 + 1),
  (√(1 - s) ^ m * (s ^ 2 * Numerics.Ls m 8 s (dv 0 (OP m p) s) (dv 1 (OP m p) s) (dv 2 (OP m p) s)) * ∑ q ∈ range (24 - m), c p q * yF m q e +
    bF m p s * ∑ q ∈ range (24 - m), c p q * (√(1 - e ^ 2) ^ m * Le m (YP m q) e))
def vF (k : ℕ) := valC (mm k) (co k)
def wF (o : ℕ) (s e : ℝ) := oc o 1 / ra s e + oc o 2 / rb s e + oc o 3 + oc o 4 * ra s e + oc o 5 * rb s e
def oF (o k : ℕ) (s e : ℝ) := oc o 0 * (-(1 / 2) * (lapC (mm k) (co k) s e / (ra s e * rb s e))) + wF o s e * vF k s e
lemma b0_eq (g m i p) : Numerics.b0 g m i p = bF m p (gs g i) := by rw [Numerics.b0, po_eq]; /-> ⊢ Numerics.fs g m i * (gs g i ^ 8 * dv 0 (OP m p) (gs g i)) = bF m p (gs g i) -/ rfl
lemma c0_eq (g m i p) : Numerics.c0 g m i p = yF m p (ge g i) := by rw [Numerics.c0, pe_eq]; /-> ⊢ Numerics.fe g m i * dv 0 (YP m p) (ge g i) = yF m p (ge g i) -/ rfl
lemma vg_eq (g k i j) : ∑ p ∈ range ((36 - mm k) / 2 + 1), Numerics.b0 g (mm k) i p * Numerics.h0 g k j p = vF k (gs g i) (ge g j) := by
  simp only [Numerics.h0, b0_eq, c0_eq]; /-> ⊢ ∑ x ∈ range ((36 - mm k) / 2 + 1), bF (mm k) x (gs g i) * ∑ x_1 ∈ range (24 - mm k), co k x x_1 * yF (mm k) x_1 (ge g j) = vF k (gs g i) (ge g j) -/ rfl
lemma v0_eq (k i j) : Numerics.v0 k i j = vF k (gs 0 i) (ge 0 j) := vg_eq ..
lemma v1_eq (k i j) : Numerics.v1 k i j = vF k (gs 1 i) (ge 1 j) := vg_eq ..
lemma ite0 (a b c : ℝ) : (if a = 0 then c else a * b + c) = a * b + c := by split_ifs with h <;> simp [*]
lemma f0_eq (o k i j) : Numerics.f0 o k i j = oF o k (gs 0 i) (ge 0 j) := by
  simp only [Numerics.f0, ite0, v0_eq, Numerics.k0, Numerics.b2, Numerics.t0, Numerics.t2, Numerics.h0, Numerics.c2, po_eq, Le_eq, b0_eq, c0_eq]; rfl
lemma f1_eq (o k i j) : Numerics.f1 o k i j = oF o k (gs 1 i) (ge 1 j) := …  -- left out, as it's much like another proof
lemma mm_le (k) : mm k ≤ 7 := by unfold mm; /-> ⊢ (if k < 4 then 0 else min (Numerics.mk k) 7) ≤ 7 -/ split_ifs <;> omega
lemma lp_val (m c) : Lp m 8 (valC m c) (lapC m c) := by
  refine (Lp.sum (range ((36 - m) / 2 + 1)) 1 fun p => Lp.sum (range (24 - m)) (c p) fun q => Lp.sep m 8 (OP m p) (YP m q)).cg
    (fun s e => ?_) fun s e h => ?_
  --> s e : ℝ
  --> ⊢ valC m c s e = ∑ i ∈ range ((36 - m) / 2 + 1), 1 i * ∑ i_1 ∈ range (24 - m), c i i_1 * (vr s e ^ m * (dv 0 (Polynomial.X ^ 8 * OP m i) s * dv 0 (YP m i_1) e))
  · simp only [valC, mul_sum, bF, yF, vr, Pi.one_apply, dv, Function.iterate_zero, id, Polynomial.eval_mul, Polynomial.eval_pow, Polynomial.eval_X]; /-> ⊢ ∑ p ∈ range ((36 - m) / 2 + 1), ∑ i ∈ range (24 - m), √(1 - s) ^ m * (s ^ 8 * Polynomial.eval s (OP m p)) * (c p i * (√(1 - e ^ 2) ^ m * Polynomial.eval e (YP m i))) = ∑ x ∈ range ((36 - m) / 2 + 1), ∑ i ∈ range (24 - m), 1 * (c x i * ((√(1 - s) * √(1 - e ^ 2)) ^ m * (s ^ 8 * Polynomial.eval s (OP m x) * Polynomial.eval e (YP m i)))) -/ sring
  --> s e : ℝ;  h : 0 < s
  --> ⊢ lapC m c s e = ∑ i ∈ range ((36 - m) / 2 + 1), 1 i * ∑ i_1 ∈ range (24 - m), c i i_1 * (vr s e ^ m * (s ^ 2 * Ls m (Polynomial.X ^ 8 * OP m i) s * dv 0 (YP m i_1) e + dv 0 (Polynomial.X ^ 8 * OP m i) s * Le m (YP m i_1) e))
  · simp only [lapC, mul_sum, ← sum_add_distrib, bF, yF, vr, Pi.one_apply, Ls_eq _ _ _ h.ne', (dv_pow 8 _ h.ne').1]; sring
lemma pol_valC {m} (h : m ≤ 7) (c) : Pol m 8 52 23 (valC m c) := .sum _ fun p a => by
  --> ⊢ Pol m 8 52 23 fun s e => bF m p s * ∑ q ∈ range (24 - m), c p q * yF m q e
  simp only [mul_sum]
  --> ⊢ Pol m 8 52 23 fun s e => ∑ i ∈ range (24 - m), bF m p s * (c p i * yF m i e)
  exact .sum _ fun q b => .sep ((P1.dv (recP_deg (Numerics.rr 0 m) p) 0).cmul (c p q)) (P1.dv (YP_deg m q) 0)
    (fun s e _ => by simp only [bF, yF, vr, OP, YP, zpow_ofNat]; ring) (by rw [mem_range] at a b; /-> a : p < (36 - m) / 2 + 1;  q : ℕ;  b : q < 24 - m  ⊢ 2 * ↑p + ↑m + 2 * 8 ≤ 52 ∧ q + m ≤ 23 -/ omega)
lemma pol_v (k) : Pol (mm k) 8 52 23 (vF k) := pol_valC (mm_le k) _
lemma P1.dvm {n d f} {p : Polynomial ℝ} (h : p.natDegree ≤ n) (a : P1 d f) : P1 n fun x => f x * Sol.dv d p x := by
  by_cases l : n < d
  --> l : n < d
  · exact (P1.const 0).cg (by simp [Sol.dv, Polynomial.iterate_derivative_eq_zero (h.trans_lt l)])
  --> l : ¬n < d
  exact (a.mul ⟨_, Polynomial.natDegree_iterate_derivative p d, rfl⟩).le _
lemma den_o (o k) : Den (mm k) 3 50 26 (oF o k) := by
  have h := mm_le k
  --> h : mm k ≤ 7
  have l : Pol (mm k) 8 54 23 (lapC (mm k) (co k)) := .sum _ fun p a => by
    --> p : ℕ;  a : p ∈ range ((36 - mm k) / 2 + 1)
    --> ⊢ Pol (mm k) 8 54 23 fun s e => √(1 - s) ^ mm k * (s ^ 2 * Numerics.Ls (mm k) 8 s (dv 0 (OP (mm k) p) s) (dv 1 (OP (mm k) p) s) (dv 2 (OP (mm k) p) s)) * ∑ q ∈ range (24 - mm k), co k p q * yF (mm k) q e + bF (mm k) p s * ∑ q ∈ range (24 - mm k), co k p q * (√(1 - e ^ 2) ^ mm k * Le (mm k) (YP (mm k) q) e)
    simp only [mul_sum, ← sum_add_distrib]
    --> ⊢ Pol (mm k) 8 54 23 fun s e => ∑ x ∈ range (24 - mm k), (… * (co k p x * yF (mm k) x e) + bF (mm k) p s * (co k p x * (√(1 - e ^ 2) ^ mm k * Le (mm k) (YP (mm k) x) e)))
    refine .sum _ fun q b => ?_
    --> q : ℕ;  b : q ∈ range (24 - mm k)
    --> ⊢ Pol (mm k) 8 54 23 fun s e => … * (co k p q * yF (mm k) q e) + bF (mm k) p s * (co k p q * (√(1 - e ^ 2) ^ mm k * Le (mm k) (YP (mm k) q) e))
    rw [mem_range] at a b
    --> a : p < (36 - mm k) / 2 + 1;  b : q < 24 - mm k
    have P := recP_deg (Numerics.rr 0 (mm k)) p; have Q := YP_deg (mm k) q
    --> P : (recP (Numerics.rr 0 (mm k)) p).natDegree ≤ p;  Q : (YP (mm k) q).natDegree ≤ q
    refine .add (.sep (((((((P1.dvm P (P1.id.pow 2)).add ((P1.dvm P .id).cmul 16)).add ((P1.dv P 0).cmul 56)).mul (.lin (-1) 1)).sub
      ((((P1.dvm P .id).add ((P1.dv P 0).cmul 8)).mul .id).cmul (mm k + 1)))).cmul (co k p q)) (P1.dv Q 0) fun s e _ => ?_)
      (.sep ((P1.dv P 0).cmul (co k p q)) (((P1.dvm Q ((P1.const 1).sub (P1.id.pow 2))).sub ((P1.dvm Q .id).cmul (2 * (mm k + 1)))).sub
        ((P1.dv Q 0).cmul (mm k * (mm k + 1)))) fun s e _ => ?_)
    --> s e : ℝ;  x✝ : 0 < s
    --> ⊢ … = vr s e ^ mm k * s ^ 8 * (co k p q * ((s ^ 2 * dv (1 * 2) (recP (Numerics.rr 0 (mm k)) p) s + 16 * (s * dv 1 (recP (Numerics.rr 0 (mm k)) p) s) + 56 * dv 0 (recP (Numerics.rr 0 (mm k)) p) s) * (-1 * s + 1) - (↑(mm k) + 1) * ((s * dv 1 (recP (Numerics.rr 0 (mm k)) p) s + 8 * dv 0 (recP (Numerics.rr 0 (mm k)) p) s) * s)) * dv 0 (YP (mm k) q) e)
    · simp only [Numerics.Ls, yF, vr, OP, YP, zpow_ofNat, mul_pow]; push_cast; field_simp; ring
    --> s e : ℝ;  x✝ : 0 < s
    --> ⊢ … = vr s e ^ mm k * s ^ 8 * (co k p q * dv 0 (recP (Numerics.rr 0 (mm k)) p) s * ((1 - e ^ 2) * dv (1 * 2) (YP (mm k) q) e - 2 * (↑(mm k) + 1) * (e * dv 1 (YP (mm k) q) e) - ↑(mm k) * (↑(mm k) + 1) * dv 0 (YP (mm k) q) e))
    · simp only [Le, bF, vr, OP, YP, zpow_ofNat]; ring
  have w := (((((pol_rb.cmul (oc o 1)).add (pol_ra.cmul (oc o 2))).mul pol_s2).le 0 (-5) (-4) 3).add
    (((((Pol.const (oc o 3)).le 0 (-1) 0 1).add (pol_ra.cmul (oc o 4))).add (pol_rb.cmul (oc o 5))).mul pol_jac)).mul (pol_v k)
  --> w : Pol (0 + mm k) (-5 + 8) (-4 + 52) (3 + 23) fun s e => ((oc o 1 * rb s e + oc o 2 * ra s e) * (s ^ 2)⁻¹ + (oc o 3 + oc o 4 * ra s e + oc o 5 * rb s e) * jac s e) * vF k s e
  exact ((((l.mul pol_s2).cmul (oc o 0 * -(1 / 2))).le (mm k) 3 50 26).add (w.le ..)).congr fun s e ⟨_, _, _, _, _⟩ => by
    --> s e : ℝ;  x✝ : Dom s e;  left✝³ : 0 < s;  left✝² : s ≤ 1;  left✝¹ : |e| ≤ 1;  left✝ : 0 < ra s e
    --> right✝ : 0 < rb s e
    --> ⊢ oF o k s e * jac s e = oc o 0 * -(1 / 2) * (lapC (mm k) (co k) s e * (s ^ 2)⁻¹) + ((oc o 1 * rb s e + oc o 2 * ra s e) * (s ^ 2)⁻¹ + (oc o 3 + oc o 4 * ra s e + oc o 5 * rb s e) * jac s e) * vF k s e
    simp only [oF, wF, jac]; field_simp; /-> ⊢ -(oc o 0 * lapC (mm k) (co k) s e) + 2 * (rb s e * oc o 1 + ra s e * oc o 2 + ra s e * rb s e * oc o 3 + ra s e ^ 2 * rb s e * oc o 4 + ra s e * rb s e ^ 2 * oc o 5) * vF k s e = -(oc o 0 * lapC (mm k) (co k) s e) + 2 * vF k s e * (rb s e * oc o 1 + ra s e * oc o 2 + ra s e * rb s e * (oc o 3 + ra s e * oc o 4 + rb s e * oc o 5)) -/ ring

def ob (k : ℕ) (a : ℝ) : V := mkV (sp (mm k) a (vF k))
lemma ob_f (k a) : (ob k a).f = sp (mm k) a (vF k) := ((lp_val _ _ a).1.le 4).mk_f
lemma gr_ob (k a) : Gr 8 (ob k a) := by rw [ob_f]; /-> ⊢ Gr 8 (sp (↑(mm k)) a (vF k)) -/ exact (lp_val _ _ a).1
def oper (o : ℕ) (f : Space → ℝ) (x : Space) : ℝ := oc o 0 * (-(1 / 2) * lap f x) +
  (oc o 1 * ‖x - cA‖⁻¹ + oc o 2 * ‖x - cB‖⁻¹ + oc o 3 + oc o 4 * ‖x - cA‖ + oc o 5 * ‖x - cB‖) * f x
def IsOp (o : ℕ) (a b c d : ℝ) : Prop := oc o 0 = a ∧ oc o 1 = b ∧ oc o 2 = c ∧ oc o 3 = d ∧ oc o 4 = 0 ∧ oc o 5 = 0
class Ops : Prop where
  a : IsOp 0 0 0 0 1
  b : IsOp 1 1 0 0 0
  c : IsOp 2 1 (-14) (-8) 0
lemma IsOp.eq {o a b c d} (h : IsOp o a b c d) (f x) :
    oper o f x = a * (-(1 / 2) * lap f x) + (b * ‖x - cA‖⁻¹ + c * ‖x - cB‖⁻¹ + d) * f x := by
  unfold IsOp at h; /-> h : oc o 0 = a ∧ oc o 1 = b ∧ oc o 2 = c ∧ oc o 3 = d ∧ oc o 4 = 0 ∧ oc o 5 = 0 -/ simp only [oper, h, zero_mul, add_zero]
lemma oper0 [h : Ops] (f x) : oper 0 f x = f x := by simp [h.a.eq]
lemma Gr.bop {k f} (a : Gr k f) (o) : B1 (k - 2) (oper o f) :=
  (((((((a.blap.le1 (k - 2)).cmul (-oc o 0 / 2)).add ((a.b0.m01 (b1_inv (.inl rfl)) _).cmul (oc o 1))).add
    ((a.b0.m01 (b1_inv (.inr rfl)) _).cmul (oc o 2))).add ((a.b0.to1 _).cmul (oc o 3))).add
    (((a.b0.m00 (b0_dist cA) (k - 1)).to1 _).cmul (oc o 4))).add (((a.b0.m00 (b0_dist cB) (k - 1)).to1 _).cmul (oc o 5))).cg
    fun x => by unfold oper; /-> ⊢ oc o 0 * (-(1 / 2) * lap f x) + (oc o 1 * ‖x - cA‖⁻¹ + oc o 2 * ‖x - cB‖⁻¹ + oc o 3 + oc o 4 * ‖x - cA‖ + oc o 5 * ‖x - cB‖) * f x = -oc o 0 / 2 * lap f x + oc o 1 * (f x * ‖x - cA‖⁻¹) + oc o 2 * (f x * ‖x - cB‖⁻¹) + oc o 3 * f x + oc o 4 * (f x * ‖x - cA‖) + oc o 5 * (f x * ‖x - cB‖) -/ ring
def oform (o : ℕ) (f g : V) : ℝ := ∫ x, f x * oper o g x
lemma IsOp.form {o a b c d} (h : IsOp o a b c d) (f g : V) : oform o f g = a * T f g + b * Vn cA f g + c * Vn cB f g + d * S f g := by
  have i := fun y c => (((f.den g).le1 2).i1r y).const_mul c
  --> i : ∀ (y : Space) (c : ℝ), Integrable (fun x => c * (f.f x * g.f x * ‖x - y‖⁻¹)) volume
  have j := (f.b.m01 (g.gr.blap.cmul (-(1 / 2))) 3).i1.const_mul a
  --> j : Integrable (fun x => a * (f.f x * (-(1 / 2) * lap g.f x))) volume
  simp only [T_lap, Vn_eq, S_eq, ← integral_const_mul]
  --> ⊢ oform o f g = (((∫ (a_1 : Space), a * (f.f a_1 * (-(1 / 2) * lap g.f a_1))) + ∫ (a : Space), b * (f.f a * g.f a * ‖a - cA‖⁻¹)) + ∫ (a : Space), c * (f.f a * g.f a * ‖a - cB‖⁻¹)) + ∫ (a : Space), d * (f.f a * g.f a)
  rw [← integral_add' j (i _ _), ← integral_add' (j.add (i _ _)) (i _ _),
    ← integral_add' ((j.add (i _ _)).add (i _ _)) ((f.den g).i1.const_mul _), oform]
  --> ⊢ ∫ (x : Space), f.f x * oper o g.f x = ∫ (a_1 : Space), ((((fun x => a * (f.f x * (-(1 / 2) * lap g.f x))) + fun x => b * (f.f x * g.f x * ‖x - cA‖⁻¹)) + fun x => c * (f.f x * g.f x * ‖x - cB‖⁻¹)) + fun x => d * (f.f x * g.f x)) a_1
  congr 1; ext x; simp only [h.eq, Pi.add_apply]; /-> x : Space  ⊢ f.f x * (a * (-(1 / 2) * lap g.f x) + (b * ‖x - cA‖⁻¹ + c * ‖x - cB‖⁻¹ + d) * g.f x) = … + b * (f.f x * g.f x * ‖x - cA‖⁻¹) + c * (f.f x * g.f x * ‖x - cB‖⁻¹) + d * (f.f x * g.f x) -/ ring
lemma oper_ob (o k a) {x} (h : Reg x) : oper o (ob k a) x = sp (mm k) a (oF o k) x := by
  rw [oper, ob_f, vF, (lp_val _ _ a).2 x h]; simp only [sp, oF, wF, vF, ra_eq, rb_eq]; ring

variable {F G : ℝ → ℝ → ℝ}
lemma int_ang (i : B1 3 fun x => F (ss x) (et x)) {k : ℝ → ℝ} (c : Continuous k) :
    ∫ x, F (ss x) (et x) * k (ph x) = (∫ x, F (ss x) (et x)) * avg k := by
  obtain ⟨G, h⟩ : ∃ G : ℝ → ℝ → ℝ, ∀ x, F (ss x) (et x) = G (rho x ^ 2) (x 2) :=
    ⟨fun q z => (fun a b => F (3 * (a + b + 3 / 2)⁻¹) (2 / 3 * (a - b))) √(q + (z - -0.545) ^ 2) √(q + (z - 0.955) ^ 2),
      fun x => by simp only [← dist_ax]; /-> x : Space  ⊢ F (ss x) (et x) = F (3 * (‖x - ax (-0.545)‖ + ‖x - ax 0.955‖ + 3 / 2)⁻¹) (2 / 3 * (‖x - ax (-0.545)‖ - ‖x - ax 0.955‖)) -/ rfl⟩
  simp only [h] at i ⊢
  --> i : B1 3 fun x => G (rho x ^ 2) (x.ofLp 2)
  --> ⊢ ∫ (x : Space), G (rho x ^ 2) (x.ofLp 2) * k (ph x) = (∫ (x : Space), G (rho x ^ 2) (x.ofLp 2)) * avg k
  have := cyl G (fun _ => 1) (i.i1.mul_const _)
  --> this : ∫ (x : Space), G (rho x ^ 2) (x.ofLp 2) * 1 = (∫ (z : ℝ), ∫ (r : ℝ) in Set.Ioi 0, r * G (r ^ 2) z) * ∫ (t : ℝ) in -Real.pi..Real.pi, 1
  simp only [mul_one] at this
  --> this : ∫ (x : Space), G (rho x ^ 2) (x.ofLp 2) = …
  rw [cyl G k ((b0_ang c).m01 i 3).cg.i1, this, avg]; simp; field_simp; /-> ⊢ ((∫ (z : ℝ), ∫ (r : ℝ) in Set.Ioi 0, r * G (r ^ 2) z) * ∫ (t : ℝ) in -Real.pi..Real.pi, k t) * 2 = ((∫ (z : ℝ), ∫ (r : ℝ) in Set.Ioi 0, r * G (r ^ 2) z) * ∫ (t : ℝ) in -Real.pi..Real.pi, k t) * (1 + 1) -/ ring
lemma int_sp {I : ℝ} (m n : ℕ) (a b) (i : B1 3 fun x => F (ss x) (et x) * G (ss x) (et x))
    (q : m = n → ∫ x, F (ss x) (et x) * G (ss x) (et x) = I) : ∫ x, sp m a F x * sp n b G x =
    if m = n then (Real.cos (a - b) + if m = 0 then Real.cos (a + b) else 0) / 2 * I else 0 := by
  rw [integral_congr_ae (.of_forall fun x => by rw [sp, sp, mul_mul_mul_comm])]
  --> ⊢ ∫ (a_1 : Space), F (ss a_1) (et a_1) * G (ss a_1) (et a_1) * (Real.cos (↑m * ph a_1 + a) * Real.cos (↑n * ph a_1 + b)) = …
  rw [int_ang (F := fun s e => F s e * G s e) i (k := fun t => Real.cos (m * t + a) * Real.cos (n * t + b)) (by fun_prop), avg_cc]
  --> ⊢ ((∫ (x : Space), F (ss x) (et x) * G (ss x) (et x)) * if m = n then … else 0) = if m = n then (Real.cos (a - b) + if m = 0 then Real.cos (a + b) else 0) / 2 * I else 0
  by_cases h : m = n
  --> h : m = n
  · rw [q h, if_pos h, if_pos h, mul_comm]
  --> h : ¬m = n
  · simp [h]
lemma den_vo (k o l) : Den (mm k + mm l) 11 102 49 fun s e => vF k s e * oF o l s e := (pol_v k).den (den_o o l)
lemma den_vv (k l) : Den (mm k + mm l) 11 102 49 fun s e => vF k s e * vF l s e := (((pol_v k).mul (pol_v l)).mul pol_jac).le ..
lemma ip_eq {k l} (o) (h : mm k = mm l) : ∫ x, vF k (ss x) (et x) * oF o l (ss x) (et x) = ip o k l := by
  simp only [ip, v1_eq, f1_eq]; /-> ⊢ … = ∑ x ∈ range 53, ∑ x_1 ∈ range 53, Numerics.qw x x_1 * (vF k (gs 1 x) (ge 1 x_1) * oF o l (gs 1 x) (ge 1 x_1)) -/ exact Pol.quad0 (Pol.le (den_vo k o l) 0 0 102 49) 53 53
lemma ov_eq {k l} (h : mm k = mm l) : ∫ x, vF k (ss x) (et x) * vF l (ss x) (et x) = ov k l := by
  simp only [ov, v1_eq]; /-> ⊢ … = ∑ x ∈ range 53, ∑ x_1 ∈ range 53, Numerics.qw x x_1 * (vF k (gs 1 x) (ge 1 x_1) * vF l (gs 1 x) (ge 1 x_1)) -/ exact Pol.quad0 (Pol.le (den_vv k l) 0 0 102 49) 53 53
def ang (t : ℕ) : ℝ := if t = 0 then 0 else -(Real.pi / 2)
/-- Real orbitals. -/
def ro (k t : ℕ) : V := ob k (ang t)
lemma an_eq (k t u) : (Real.cos (ang t - ang u) + if mm k = 0 then Real.cos (ang t + ang u) else 0) / 2 = Numerics.an k t u := by
  unfold ang Numerics.an
  --> ⊢ (Real.cos ((if t = 0 then 0 else -(Real.pi / 2)) - if u = 0 then 0 else -(Real.pi / 2)) + if mm k = 0 then Real.cos ((if t = 0 then 0 else -(Real.pi / 2)) + if u = 0 then 0 else -(Real.pi / 2)) else 0) / 2 = if mm k = 0 then if t = 0 ∧ u = 0 then 1 else 0 else if t = 0 ∧ u = 0 ∨ t ≠ 0 ∧ u ≠ 0 then 1 / 2 else 0
  by_cases a : t = 0 <;> by_cases b : u = 0 <;> by_cases c : mm k = 0 <;> simp [a, b, c, ← neg_add]
lemma oform_ro (o k t l u) : oform o (ro k t) (ro l u) = Numerics.rp o k t l u := by
  rw [Numerics.rp, ← an_eq, ← int_sp _ _ _ _ ((Pol.bd1 (den_vo k o l)).le1 3) (ip_eq o)]
  --> ⊢ oform o (ro k t) (ro l u) = ∫ (x : Space), sp (↑(mm k)) (ang t) (vF k) x * sp (↑(mm l)) (ang u) (oF o l) x
  exact integral_congr_ae (ae_cof (reg_cof.mono fun x h => by simp only [ro, oper_ob _ _ _ h]; /-> x : Space;  h : Reg x  ⊢ (ob k (ang t)).f x * sp (↑(mm l)) (ang u) (oF o l) x = … -/ rw [ob_f]))
lemma S_ro (k t l u) : S (ro k t) (ro l u) = if mm k = mm l then Numerics.an k t u * ov k l else 0 := by
  rw [← an_eq, ← int_sp _ _ _ _ ((Pol.bd1 (den_vv k l)).le1 3) ov_eq, S_eq, ro, ro, ob_f, ob_f]
lemma ro0 (k x) : (ro k 0).f x = vF k (ss x) (et x) * Real.cos (mm k * ph x) := by simp [ro, ob_f, ang, sp]
lemma ro1 (k x) : (ro k 1).f x = vF k (ss x) (et x) * Real.sin (mm k * ph x) := by
  simp [ro, ob_f, ang, sp, Real.cos_add]
lemma sig {k} (h : mm k = 0) (x) : (ro k 0).f x = vF k (ss x) (et x) := by simp [ro0, h]
@[simp] lemma mm_ta (t s) : mm (ta t s) = Numerics.tm t := by unfold ta; split_ifs with h; /-> h : mm (Numerics.to t s) = Numerics.tm t  ⊢ mm (Numerics.to t s) = Numerics.tm t -/ exacts [h, rfl]
def tp (t s u : ℕ) : V2 := (ro (ta t s) u, ro (ta t (1 - s)) u)
def idx (p n : ℕ) : FS (ℕ × ℕ) := bind ((List.range n).map fun t => (tc (p + t), p + t)) fun t => [(1, (t, 0)), (1, (t, 1))]
def lst (p n s : ℕ) : FS V2 := push (idx p n) (fun _ => 1) fun t => tp t.1 s t.2
lemma ev_range {X} (n) (c : ℕ → ℝ) (x : ℕ → X) (F) : ev ((List.range n).map fun t => (c t, x t)) F = ∑ t ∈ range n, c t * F (x t) := by
  induction n with
  --> ⊢ ev (List.map (fun t => (c t, x t)) (List.range 0)) F = ∑ t ∈ range 0, c t * F (x t)
  | zero => rfl
  --> ih : ev (List.map (fun t => (c t, x t)) (List.range n)) F = ∑ t ∈ range n, c t * F (x t)
  --> ⊢ ev (List.map (fun t => (c t, x t)) (List.range (n + 1))) F = ∑ t ∈ range (n + 1), c t * F (x t)
  | succ n ih => simp [List.range_succ, ih, sum_range_succ]
lemma ev_lst (p n s F) : ev (lst p n s) F = ∑ t ∈ range n, tc (p + t) * (F (tp (p + t) s 0) + F (tp (p + t) s 1)) := by
  simp [lst, idx, ev_range]
lemma lst_flp (p n) : lst p n 1 = flp (lst p n 0) := by simp [lst, flp, push, tp]
lemma bil_lst (K : V → V → ℝ) (h : ∀ y, K 0 y = 0) (p n s q l r) :
    bil (fun x y => K x.1 y.1 * S x.2 y.2) (lst p n s) (lst q l r) = ∑ t ∈ range n, ∑ u ∈ range l,
      if Numerics.tm (p + t) = Numerics.tm (q + u) then cp2 (p + t) s (q + u) r *
        (K (ro (ta (p + t) s) 0) (ro (ta (q + u) r) 0) + K (ro (ta (p + t) s) 1) (ro (ta (q + u) r) 1)) else 0 := by
  simp only [bil, ev_lst, ← sum_add_distrib, mul_sum]
  --> ⊢ ∑ x ∈ range n, ∑ i ∈ range l, tc (p + x) * (tc (q + i) * (K (tp (p + x) s 0).1 (tp (q + i) r 0).1 * (S (tp (p + x) s 0).2) (tp (q + i) r 0).2 + K (tp (p + x) s 0).1 (tp (q + i) r 1).1 * (S (tp (p + x) s 0).2) (tp (q + i) r 1).2) + tc (q + i) * (K (tp (p + x) s 1).1 (tp (q + i) r 0).1 * (S (tp (p + x) s 1).2) (tp (q + i) r 0).2 + K (tp (p + x) s 1).1 (tp (q + i) r 1).1 * (S (tp (p + x) s 1).2) (tp (q + i) r 1).2)) = …
  refine sum_congr rfl fun t _ => sum_congr rfl fun u _ => ?_
  --> t : ℕ;  x✝¹ : t ∈ range n;  u : ℕ;  x✝ : u ∈ range l
  --> ⊢ tc (p + t) * (tc (q + u) * (K (tp (p + t) s 0).1 (tp (q + u) r 0).1 * (S (tp (p + t) s 0).2) (tp (q + u) r 0).2 + K (tp (p + t) s 0).1 (tp (q + u) r 1).1 * (S (tp (p + t) s 0).2) (tp (q + u) r 1).2) + tc (q + u) * (K (tp (p + t) s 1).1 (tp (q + u) r 0).1 * (S (tp (p + t) s 1).2) (tp (q + u) r 0).2 + K (tp (p + t) s 1).1 (tp (q + u) r 1).1 * (S (tp (p + t) s 1).2) (tp (q + u) r 1).2)) = …
  simp only [tp, S_ro, mm_ta, Numerics.an, cp2, nu]
  by_cases a : Numerics.tm (p + t) = Numerics.tm (q + u)
  swap; /-> a : ¬Numerics.tm (p + t) = Numerics.tm (q + u)  ⊢ (long) -/ · simp [a]
  --> a : Numerics.tm (p + t) = Numerics.tm (q + u)  ⊢ (long)
  by_cases b : Numerics.tm (p + t) = 0
  --> b : Numerics.tm (p + t) = 0  ⊢ (long)
  · have : ro (ta (p + t) s) 1 = 0 := by ext x; /-> x : Space  ⊢ (ro (ta (p + t) s) 1).f x = V.f 0 x -/ simp [ro1, b]
    simp [← a, b, this, h]; /-> ⊢ tc (p + t) * (tc (q + u) * (… * ov (ta (p + t) (1 - s)) (ta (q + u) (1 - r)))) = tc (p + t) * tc (q + u) * ov (ta (p + t) (1 - s)) (ta (q + u) (1 - r)) * K (ro (ta (p + t) s) 0) (ro (ta (q + u) r) 0) -/ ring
  --> b : ¬Numerics.tm (p + t) = 0  ⊢ (long)
  · simp [← a, b]; /-> ⊢ tc (p + t) * (tc (q + u) * (… * (2⁻¹ * ov (ta (p + t) (1 - s)) (ta (q + u) (1 - r)))) + tc (q + u) * (… * (2⁻¹ * ov (ta (p + t) (1 - s)) (ta (q + u) (1 - r))))) = tc (p + t) * tc (q + u) * 2⁻¹ * ov (ta (p + t) (1 - s)) (ta (q + u) (1 - r)) * (K (ro (ta (p + t) s) 0) (ro (ta (q + u) r) 0) + K (ro (ta (p + t) s) 1) (ro (ta (q + u) r) 1)) -/ ring
lemma sf_eq (o p n s q l r) : bil (fun x y => oform o x.1 y.1 * S x.2 y.2) (lst p n s) (lst q l r) = Numerics.sf o p n s q l r := by
  rw [bil_lst _ (by simp [oform])]
  --> ⊢ (∑ t ∈ range n, ∑ u ∈ range l, if Numerics.tm (p + t) = Numerics.tm (q + u) then cp2 (p + t) s (q + u) r * (oform o (ro (ta (p + t) s) 0) (ro (ta (q + u) r) 0) + oform o (ro (ta (p + t) s) 1) (ro (ta (q + u) r) 1)) else 0) = Numerics.sf o p n s q l r
  refine sum_congr rfl fun t _ => sum_congr rfl fun u _ => if_ctx_congr .rfl (fun h => congrArg _ ?_) fun _ => rfl
  --> t : ℕ;  x✝¹ : t ∈ range n;  u : ℕ;  x✝ : u ∈ range l;  h : Numerics.tm (p + t) = Numerics.tm (q + u)
  --> ⊢ … + … = ip o (ta (p + t) s) (ta (q + u) r)
  simp only [oform_ro, Numerics.rp, mm_ta, ← h, Numerics.an]
  --> ⊢ ((if True then (if Numerics.tm (p + t) = 0 then if True ∧ True then 1 else 0 else if True ∧ True ∨ 0 ≠ 0 ∧ 0 ≠ 0 then 1 / 2 else 0) * ip o (ta (p + t) s) (ta (q + u) r) else 0) + if True then (if Numerics.tm (p + t) = 0 then if 1 = 0 ∧ 1 = 0 then 1 else 0 else if 1 = 0 ∧ 1 = 0 ∨ 1 ≠ 0 ∧ 1 ≠ 0 then 1 / 2 else 0) * ip o (ta (p + t) s) (ta (q + u) r) else 0) = ip o (ta (p + t) s) (ta (q + u) r)
  by_cases b : Numerics.tm (p + t) = 0 <;> simp [b]; /-> b : ¬Numerics.tm (p + t) = 0  ⊢ 2⁻¹ * ip o (ta (p + t) s) (ta (q + u) r) + 2⁻¹ * ip o (ta (p + t) s) (ta (q + u) r) = ip o (ta (p + t) s) (ta (q + u) r) -/ ring
lemma sf0 [h : Ops] (p n s q l r) : bil SS (lst p n s) (lst q l r) = Numerics.sf 0 p n s q l r := by
  rw [← sf_eq]; /-> ⊢ bil SS (lst p n s) (lst q l r) = bil (fun x y => oform 0 x.1 y.1 * (S x.2) y.2) (lst p n s) (lst q l r) -/ exact bil_congr fun x y => by simp [h.a.form, SS]

def dp (z : P2) : ℝ := ph z.1 - ph z.2
def pg (M : ℝ) (F G : ℝ → ℝ → ℝ) (z : P2) : ℝ := F (ss z.1) (et z.1) * G (ss z.2) (et z.2) * Real.cos (M * dp z)
lemma pb_dp (M : ℝ) : PB 0 0 0 fun z => Real.cos (M * dp z) := pb_ang (k := fun p q => Real.cos (M * (p - q))) fun _ _ => Real.abs_cos_le_one _
lemma int_pg (M : ℤ) (a : B1 3 fun x => F (ss x) (et x)) (b : B1 3 fun x => G (ss x) (et x)) :
    Integrable (pg M F G) ∧ ∫ z, pg M F G z = if M = 0 then (∫ x, F (ss x) (et x)) * ∫ x, G (ss x) (et x) else 0 := by
  have c : ∀ t, Continuous fun p => Real.cos (M * p + t) := fun t => by fun_prop
  have i : ∀ t, Integrable fun z : P2 => sp M t F z.1 * sp M t G z.2 := fun t =>
    (((b0_ang (c t)).m01 a 3).cg fun _ => mul_comm ..).i1.mul_prod (((b0_ang (c t)).m01 b 3).cg fun _ => mul_comm ..).i1
  have e : pg M F G = fun z => sp M 0 F z.1 * sp M 0 G z.2 + sp M (Real.pi / 2) F z.1 * sp M (Real.pi / 2) G z.2 := by
    ext z; simp [pg, sp, dp, mul_sub, Real.cos_sub, Real.cos_add]; /-> z : P2  ⊢ F (ss z.1) (et z.1) * G (ss z.2) (et z.2) * (Real.cos (↑M * ph z.1) * Real.cos (↑M * ph z.2) + Real.sin (↑M * ph z.1) * Real.sin (↑M * ph z.2)) = F (ss z.1) (et z.1) * Real.cos (↑M * ph z.1) * (G (ss z.2) (et z.2) * Real.cos (↑M * ph z.2)) + F (ss z.1) (et z.1) * Real.sin (↑M * ph z.1) * (G (ss z.2) (et z.2) * Real.sin (↑M * ph z.2)) -/ ring
  rw [e, integral_add (i _) (i _), int_tp, int_tp]
  --> ⊢ Integrable (fun z => sp (↑M) 0 F z.1 * sp (↑M) 0 G z.2 + sp (↑M) (Real.pi / 2) F z.1 * sp (↑M) (Real.pi / 2) G z.2) volume ∧ ((∫ (x : Space), sp (↑M) 0 F x) * ∫ (x : Space), sp (↑M) 0 G x) + (∫ (x : Space), sp (↑M) (Real.pi / 2) F x) * ∫ (x : Space), sp (↑M) (Real.pi / 2) G x = …
  refine ⟨(i _).add (i _), ?_⟩
  --> ⊢ ((∫ (x : Space), sp (↑M) 0 F x) * ∫ (x : Space), sp (↑M) 0 G x) + (∫ (x : Space), sp (↑M) (Real.pi / 2) F x) * ∫ (x : Space), sp (↑M) (Real.pi / 2) G x = if M = 0 then (∫ (x : Space), F (ss x) (et x)) * ∫ (x : Space), G (ss x) (et x) else 0
  simp only [sp, fun t => int_ang a (c t), fun t => int_ang b (c t), avg_cos]
  --> ⊢ ((∫ (x : Space), F (ss x) (et x)) * if M = 0 then Real.cos 0 else 0) * ((∫ (x : Space), G (ss x) (et x)) * if M = 0 then Real.cos 0 else 0) + ((∫ (x : Space), F (ss x) (et x)) * if M = 0 then Real.cos (Real.pi / 2) else 0) * ((∫ (x : Space), G (ss x) (et x)) * if M = 0 then Real.cos (Real.pi / 2) else 0) = …
  split_ifs <;> simp
lemma pg_mul (m n : ℕ) (F G F' G' z) : pg m F G z * pg n F' G' z =
    (pg (m + n : ℤ) (fun s e => F s e * F' s e) (fun s e => G s e * G' s e) z +
      pg (m - n : ℤ) (fun s e => F s e * F' s e) (fun s e => G s e * G' s e) z) / 2 := by
  simp only [pg, Int.cast_add, Int.cast_sub, Int.cast_natCast, add_mul, sub_mul, Real.cos_add, Real.cos_sub]; ring
lemma int_pg2 (m n : ℕ) {F' G' : ℝ → ℝ → ℝ} (a : B1 3 fun x => F (ss x) (et x) * F' (ss x) (et x))
    (b : B1 3 fun x => G (ss x) (et x) * G' (ss x) (et x)) : (Integrable fun z => pg m F G z * pg n F' G' z) ∧
    ∫ z, pg m F G z * pg n F' G' z = if m = n then
      nu m * ((∫ x, F (ss x) (et x) * F' (ss x) (et x)) * ∫ x, G (ss x) (et x) * G' (ss x) (et x)) else 0 := by
  have h := fun M => int_pg (F := fun s e => F s e * F' s e) (G := fun s e => G s e * G' s e) M a b
  --> h : ∀ (M : ℤ), Integrable (pg (↑M) (fun s e => F s e * F' s e) fun s e => G s e * G' s e) volume ∧ ∫ (z : P2), pg (↑M) (fun s e => F s e * F' s e) (fun s e => G s e * G' s e) z = if M = 0 then (∫ (x : Space), F (ss x) (et x) * F' (ss x) (et x)) * ∫ (x : Space), G (ss x) (et x) * G' (ss x) (et x) else 0
  simp only [pg_mul]
  --> ⊢ Integrable (fun z => (pg (↑(↑m + ↑n)) (fun s e => F s e * F' s e) (fun s e => G s e * G' s e) z + pg (↑(↑m - ↑n)) (fun s e => F s e * F' s e) (fun s e => G s e * G' s e) z) / 2) volume ∧ ∫ (z : P2), (pg (↑(↑m + ↑n)) (fun s e => F s e * F' s e) (fun s e => G s e * G' s e) z + pg (↑(↑m - ↑n)) (fun s e => F s e * F' s e) (fun s e => G s e * G' s e) z) / 2 = …
  refine ⟨((h _).1.add (h _).1).div_const _, ?_⟩
  --> ⊢ ∫ (z : P2), (pg (↑(↑m + ↑n)) (fun s e => F s e * F' s e) (fun s e => G s e * G' s e) z + pg (↑(↑m - ↑n)) (fun s e => F s e * F' s e) (fun s e => G s e * G' s e) z) / 2 = if m = n then nu m * ((∫ (x : Space), F (ss x) (et x) * F' (ss x) (et x)) * ∫ (x : Space), G (ss x) (et x) * G' (ss x) (et x)) else 0
  rw [integral_div, integral_add (h _).1 (h _).1, (h _).2, (h _).2, nu]
  --> ⊢ ((if ↑m + ↑n = 0 then … * … else 0) + if ↑m - ↑n = 0 then (∫ (x : Space), F (ss x) (et x) * F' (ss x) (et x)) * ∫ (x : Space), G (ss x) (et x) * G' (ss x) (et x) else 0) / 2 = if m = n then (if m = 0 then 1 else 1 / 2) * ((∫ (x : Space), F (ss x) (et x) * F' (ss x) (et x)) * ∫ (x : Space), G (ss x) (et x) * G' (ss x) (et x)) else 0
  split_ifs <;> first | omega | ring
def fo (o r : ℕ) (d : FS V2) (z : P2) : ℝ := ev d fun x => oper o x.1 z.1 * oper r x.2 z.2
def f1 (o : ℕ) (d : FS V2) (z : P2) : ℝ := ev d fun x => oper o x.1 z.1 * x.2 z.2
lemma sp_add (m : ℝ) (F G) (z : P2) : sp m (ang 0) F z.1 * sp m (ang 0) G z.2 + sp m (ang 1) F z.1 * sp m (ang 1) G z.2 = pg m F G z := by
  simp [pg, sp, dp, mul_sub, Real.cos_sub, Real.cos_add, ang]; /-> ⊢ F (ss z.1) (et z.1) * Real.cos (m * ph z.1) * (G (ss z.2) (et z.2) * Real.cos (m * ph z.2)) + F (ss z.1) (et z.1) * Real.sin (m * ph z.1) * (G (ss z.2) (et z.2) * Real.sin (m * ph z.2)) = F (ss z.1) (et z.1) * G (ss z.2) (et z.2) * (Real.cos (m * ph z.1) * Real.cos (m * ph z.2) + Real.sin (m * ph z.1) * Real.sin (m * ph z.2)) -/ ring
lemma fn_lst (p n s z) : fn (lst p n s) z =
    ∑ t ∈ range n, tc (p + t) * pg (Numerics.tm (p + t)) (vF (ta (p + t) s)) (vF (ta (p + t) (1 - s))) z := by
  simp only [fn, ev_lst, tp, ro, ob_f, mm_ta, sp_add]
lemma fo_lst (o r p n s) : ∀ᵐ z, fo o r (lst p n s) z =
    ∑ t ∈ range n, tc (p + t) * pg (Numerics.tm (p + t)) (oF o (ta (p + t) s)) (oF r (ta (p + t) (1 - s))) z := by
  filter_upwards [ae_fst reg_cof, ae_snd reg_cof] with z a b
  --> z : P2;  a : Reg z.1;  b : Reg z.2
  simp only [fo, ev_lst, tp, ro, oper_ob _ _ _ a, oper_ob _ _ _ b, mm_ta, sp_add]
lemma f1_lst (o p n s) {z : P2} (a : Reg z.1) : f1 o (lst p n s) z =
    ∑ t ∈ range n, tc (p + t) * pg (Numerics.tm (p + t)) (oF o (ta (p + t) s)) (vF (ta (p + t) (1 - s))) z := by
  simp only [f1, ev_lst, tp, ro, oper_ob _ _ _ a]; /-> ⊢ ∑ x ∈ range n, tc (p + x) * (sp (↑(mm (ta (p + x) s))) (ang 0) (oF o (ta (p + x) s)) z.1 * (ob (ta (p + x) (1 - s)) (ang 0)).f z.2 + sp (↑(mm (ta (p + x) s))) (ang 1) (oF o (ta (p + x) s)) z.1 * (ob (ta (p + x) (1 - s)) (ang 1)).f z.2) = … -/ simp only [ob_f, mm_ta, sp_add]
lemma int_sum2 {n l : ℕ} {a b : ℕ → ℝ} {A B : ℕ → P2 → ℝ} {K : P2 → ℝ} (h : ∀ t u, Integrable fun z => A t z * B u z * K z) :
    (Integrable fun z => (∑ t ∈ range n, a t * A t z) * (∑ u ∈ range l, b u * B u z) * K z) ∧
    ∫ z, (∑ t ∈ range n, a t * A t z) * (∑ u ∈ range l, b u * B u z) * K z =
      ∑ t ∈ range n, ∑ u ∈ range l, a t * b u * ∫ z, A t z * B u z * K z := by
  have e : ∀ z, (∑ t ∈ range n, a t * A t z) * (∑ u ∈ range l, b u * B u z) * K z =
      ∑ t ∈ range n ×ˢ range l, a t.1 * b t.2 * (A t.1 z * B t.2 z * K z) := fun z => by
    --> z : P2  ⊢ … = ∑ t ∈ range n ×ˢ range l, a t.1 * b t.2 * (A t.1 z * B t.2 z * K z)
    rw [sum_mul_sum, sum_product]; simp only [sum_mul]; /-> ⊢ ∑ x ∈ range n, ∑ i ∈ range l, a x * A x z * (b i * B i z) * K z = ∑ x ∈ range n, ∑ x_1 ∈ range l, a x * b x_1 * (A x z * B x_1 z * K z) -/ sring
  simp only [e]
  --> ⊢ Integrable (fun z => ∑ t ∈ range n ×ˢ range l, a t.1 * b t.2 * (A t.1 z * B t.2 z * K z)) volume ∧ ∫ (z : P2), ∑ t ∈ range n ×ˢ range l, a t.1 * b t.2 * (A t.1 z * B t.2 z * K z) = …
  refine ⟨integrable_finsetSum _ fun t _ => (h _ _).const_mul _, ?_⟩
  --> ⊢ ∫ (z : P2), ∑ t ∈ range n ×ˢ range l, a t.1 * b t.2 * (A t.1 z * B t.2 z * K z) = ∑ t ∈ range n, ∑ u ∈ range l, a t * b u * ∫ (z : P2), A t z * B u z * K z
  rw [integral_finsetSum _ fun t _ => (h _ _).const_mul _, sum_product]; /-> ⊢ ∑ x ∈ range n, ∑ y ∈ range l, ∫ (a_1 : P2), a (x, y).1 * b (x, y).2 * (A (x, y).1 a_1 * B (x, y).2 a_1 * K a_1) ∂volume = … -/ simp only [integral_const_mul]
lemma int_lst {K : P2 → ℝ} (hK : ∀ F, PB 8 1 1 F → Integrable fun z => F z * K z) (o r s p n q l) :
    ∫ z, fn (lst p n s) z * fo o r (lst q l s) z * K z = ∑ t ∈ range n, ∑ u ∈ range l, tc (p + t) * tc (q + u) *
      ∫ z, pg (Numerics.tm (p + t)) (vF (ta (p + t) s)) (vF (ta (p + t) (1 - s))) z *
        pg (Numerics.tm (q + u)) (oF o (ta (q + u) s)) (oF r (ta (q + u) (1 - s))) z * K z := by
  rw [integral_congr_ae ((fo_lst o r q l s).mono fun z h => by rw [fn_lst, h])]
  --> ⊢ ∫ (a : P2), ((∑ t ∈ range n, tc (p + t) * pg (↑(Numerics.tm (p + t))) (vF (ta (p + t) s)) (vF (ta (p + t) (1 - s))) a) * ∑ t ∈ range l, tc (q + t) * pg (↑(Numerics.tm (q + t))) (oF o (ta (q + t) s)) (oF r (ta (q + t) (1 - s))) a) * K a = …
  exact (int_sum2 fun t u => hK _ ((((PB.tp (pol_v _).bd.z (pol_v _).bd.z).mul (pb_dp _)).mul
    ((PB.tp (Pol.bd1 (den_o _ _)).o (Pol.bd1 (den_o _ _)).o).mul (pb_dp _))).le 8 1 1)).2
lemma s2f_eq (o r s p n q l) : ∫ z, fn (lst p n s) z * fo o r (lst q l s) z = Numerics.s2f o r s p n q l := by
  have := int_lst (K := fun _ => 1) (fun F h => h.int.1.mul_const _) o r s p n q l
  --> this : ∫ (z : P2), fn (lst p n s) z * fo o r (lst q l s) z * 1 = ∑ t ∈ range n, ∑ u ∈ range l, tc (p + t) * tc (q + u) * ∫ (z : P2), pg (↑(Numerics.tm (p + t))) (vF (ta (p + t) s)) (vF (ta (p + t) (1 - s))) z * pg (↑(Numerics.tm (q + u))) (oF o (ta (q + u) s)) (oF r (ta (q + u) (1 - s))) z * 1
  simp only [mul_one] at this
  --> this : ∫ (z : P2), … = ∑ x ∈ range n, ∑ x_1 ∈ range l, tc (p + x) * tc (q + x_1) * ∫ (z : P2), pg (↑(Numerics.tm (p + x))) (vF (ta (p + x) s)) (vF (ta (p + x) (1 - s))) z * pg (↑(Numerics.tm (q + x_1))) (oF o (ta (q + x_1) s)) (oF r (ta (q + x_1) (1 - s))) z
  refine this.trans (sum_congr rfl fun t _ => sum_congr rfl fun u _ => ?_)
  --> t : ℕ;  x✝¹ : t ∈ range n;  u : ℕ;  x✝ : u ∈ range l
  --> ⊢ tc (p + t) * tc (q + u) * ∫ (z : P2), pg (↑(Numerics.tm (p + t))) (vF (ta (p + t) s)) (vF (ta (p + t) (1 - s))) z * pg (↑(Numerics.tm (q + u))) (oF o (ta (q + u) s)) (oF r (ta (q + u) (1 - s))) z = if Numerics.tm (p + t) = Numerics.tm (q + u) then tc (p + t) * tc (q + u) * nu (Numerics.tm (p + t)) * (ip o (ta (p + t) s) (ta (q + u) s) * ip r (ta (p + t) (1 - s)) (ta (q + u) (1 - s))) else 0
  rw [(int_pg2 _ _ ((Pol.bd1 (den_vo ..)).le1 3) ((Pol.bd1 (den_vo ..)).le1 3)).2]
  --> ⊢ (tc (p + t) * tc (q + u) * if … then nu (Numerics.tm (p + t)) * ((∫ (x : Space), vF (ta (p + t) s) (ss x) (et x) * oF o (ta (q + u) s) (ss x) (et x)) * ∫ (x : Space), vF (ta (p + t) (1 - s)) (ss x) (et x) * oF r (ta (q + u) (1 - s)) (ss x) (et x)) else 0) = if Numerics.tm (p + t) = Numerics.tm (q + u) then … else 0
  split_ifs with h
  --> h : Numerics.tm (p + t) = Numerics.tm (q + u)
  --> ⊢ tc (p + t) * tc (q + u) * (nu (Numerics.tm (p + t)) * …) = …
  · rw [ip_eq o (by simpa), ip_eq r (by simpa)]; /-> ⊢ tc (p + t) * tc (q + u) * (nu (Numerics.tm (p + t)) * …) = tc (p + t) * tc (q + u) * nu (Numerics.tm (p + t)) * (ip o (ta (p + t) s) (ta (q + u) s) * ip r (ta (p + t) (1 - s)) (ta (q + u) (1 - s))) -/ ring
  --> h : ¬Numerics.tm (p + t) = Numerics.tm (q + u)  ⊢ tc (p + t) * tc (q + u) * 0 = 0
  · simp
lemma rr_sq (z : P2) : rr z ^ 2 = rho z.1 ^ 2 + rho z.2 ^ 2 + (z.1 2 - z.2 2) ^ 2 - 2 * rho z.1 * rho z.2 * Real.cos (dp z) := by
  rw [rr, nsq, rho_sq, rho_sq, dp, Real.cos_sub, ← rho_cos z.1, ← rho_cos z.2, ← rho_sin z.1, ← rho_sin z.2]; ring
lemma r2f_eq (o r s p n) (h : ∀ t < n, Numerics.tm (p + t) = 0) :
    ∫ z, fn (lst p n s) z * fo o r (lst p n s) z * rr z ^ 2 = Numerics.r2f o r s p n := by
  rw [int_lst fun F h => ((h.mul (pb_rr.mul pb_rr)).cg).int.1]
  --> ⊢ ∑ t ∈ range n, ∑ u ∈ range n, tc (p + t) * tc (p + u) * ∫ (z : P2), pg (↑(Numerics.tm (p + t))) (vF (ta (p + t) s)) (vF (ta (p + t) (1 - s))) z * pg (↑(Numerics.tm (p + u))) (oF o (ta (p + u) s)) (oF r (ta (p + u) (1 - s))) z * rr z ^ 2 = Numerics.r2f o r s p n
  refine sum_congr rfl fun t a => sum_congr rfl fun u b => congrArg _ ?_
  --> t : ℕ;  a : t ∈ range n;  u : ℕ;  b : u ∈ range n
  --> ⊢ … = ∑ c ∈ range 3, (∑ qi ∈ range 53, ∑ qj ∈ range 53, Numerics.qw qi qj * (fL c (gs 1 qi) (ge 1 qj) * (Numerics.v1 (ta (p + t) s) qi qj * Numerics.f1 o (ta (p + u) s) qi qj))) * ∑ qi ∈ range 53, ∑ qj ∈ range 53, Numerics.qw qi qj * (fR c (gs 1 qi) (ge 1 qj) * (Numerics.v1 (ta (p + t) (1 - s)) qi qj * Numerics.f1 r (ta (p + u) (1 - s)) qi qj))
  replace a := h t (mem_range.1 a); replace b := h u (mem_range.1 b)
  --> a : Numerics.tm (p + t) = 0;  b : Numerics.tm (p + u) = 0
  have d := fun o s => den_mul (Pol.le (den_vo (ta (p + t) s) o (ta (p + u) s)) 0 11 102 49 (by simp [a, b]))
  --> d : ∀ (o s t_1 : ℕ), (Den (rM 0 t_1) 9 102 51 fun s_1 e => fL t_1 s_1 e * (vF (ta (p + t) s) s_1 e * oF o (ta (p + u) s) s_1 e)) ∧ Den (rM 0 t_1) 9 102 51 fun s_1 e => fR t_1 s_1 e * (vF (ta (p + t) s) s_1 e * oF o (ta (p + u) s) s_1 e)
  have I := fun c : ℕ => int_pg (rM 0 c) ((Pol.bd1 (d o s c).1).le1 3) ((Pol.bd1 (d r (1 - s) c).2).le1 3)
    (F := fun x e => fL c x e * (vF (ta (p + t) s) x e * oF o (ta (p + u) s) x e))
    (G := fun x e => fR c x e * (vF (ta (p + t) (1 - s)) x e * oF r (ta (p + u) (1 - s)) x e))
  refine Eq.trans (congrArg _ (funext fun z => ?_)) ((integral_finsetSum (range 5) fun c _ => (I c).1).trans ?_)
  --> z : P2
  --> ⊢ … = ∑ i ∈ range 5, pg (↑↑(rM 0 i)) (fun x e => fL i x e * (vF (ta (p + t) s) x e * oF o (ta (p + u) s) x e)) (fun x e => fR i x e * (vF (ta (p + t) (1 - s)) x e * oF r (ta (p + u) (1 - s)) x e)) z
  · simp [sum_range_succ, pg, a, b, rr_sq, rM, fL, fR, show Numerics.zz = zz from rfl, show Numerics.rh = rh from rfl, zz_eq, rh_eq]; ring
  --> ⊢ ∑ i ∈ range 5, ∫ (a : P2), pg (↑↑(rM 0 i)) (fun x e => fL i x e * (vF (ta (p + t) s) x e * oF o (ta (p + u) s) x e)) (fun x e => fR i x e * (vF (ta (p + t) (1 - s)) x e * oF r (ta (p + u) (1 - s)) x e)) a = …
  rw [sum_range_succ, sum_range_succ, (I 3).2, (I 4).2, if_neg (by simp [rM]), if_neg (by simp [rM]), add_zero, add_zero]
  --> ⊢ ∑ x ∈ range 3, ∫ (a : P2), pg (↑↑(rM 0 x)) (fun x_1 e => fL x x_1 e * (vF (ta (p + t) s) x_1 e * oF o (ta (p + u) s) x_1 e)) (fun x_1 e => fR x x_1 e * (vF (ta (p + t) (1 - s)) x_1 e * oF r (ta (p + u) (1 - s)) x_1 e)) a = …
  refine sum_congr rfl fun c hc => ?_
  --> c : ℕ;  hc : c ∈ range 3
  --> ⊢ ∫ (a : P2), pg (↑↑(rM 0 c)) (fun x e => fL c x e * (vF (ta (p + t) s) x e * oF o (ta (p + u) s) x e)) (fun x e => fR c x e * (vF (ta (p + t) (1 - s)) x e * oF r (ta (p + u) (1 - s)) x e)) a = …
  have e : rM 0 c = 0 := by rw [mem_range] at hc; /-> hc : c < 3 -/ interval_cases c <;> rfl
  rw [(I c).2, if_pos (by simpa)]; simp only [v1_eq, f1_eq]
  exact congrArg₂ (· * ·) (Pol.quad0 (Pol.le (d o s c).1 0 0 102 51) 53 53) (Pol.quad0 (Pol.le (d r (1 - s) c).2 0 0 102 51) 53 53)
lemma den_oo (o k r l) : Den (mm k + mm l) 8 104 52 fun s e => 2 / 3 * (ra s e * rb s e) * oF o k s e * oF r l s e :=
  ((((Pol.mul (den_o o k) (den_o r l)).mul (pol_s 2)).cmul (2 / 3)).le (mm k + mm l) 8 104 52).congr fun s e ⟨_, _⟩ => by
    --> ⊢ (fun s e => 2 / 3 * (ra s e * rb s e) * oF o k s e * oF r l s e) s e * jac s e = 2 / 3 * (oF o k s e * jac s e * (oF r l s e * jac s e) * s ^ 2)
    simp only [jac, zpow_ofNat]; /-> ⊢ … * (ra s e * rb s e / s ^ 2) = 2 / 3 * (oF o k s e * (ra s e * rb s e / s ^ 2) * (oF r l s e * (ra s e * rb s e / s ^ 2)) * s ^ 2) -/ field_simp
lemma sm_n3 (s oa pa na ob pb nb od pd nc) : Sm OS (fun x => ev (lst pa na s) (fun y => oform oa x.1 y.1 * S x.2 y.2) +
    ev (lst pb nb s) (fun y => oform ob x.1 y.1 * S x.2 y.2) + ev (lst pd nc s) fun y => oform od x.1 y.1 * S x.2 y.2)
    √(Numerics.n3 1 s oa pa na ob pb nb od pd nc) := by
  have b := fun o d => show PB 2 1 1 (f1 o d) from PB.ev d fun x => .tp (x.1.gr.bop o).o (x.2.b.to1 2).o
  --> b : ∀ (o : ℕ) (d : FS V2), PB 2 1 1 (f1 o d)
  have e : ∀ o d (x : V2), ev d (fun y => oform o x.1 y.1 * S x.2 y.2) = ∫ z, x.1 z.1 * x.2 z.2 * f1 o d z := fun o d x => by
    --> o : ℕ;  d : FS V2;  x : V2
    --> ⊢ (ev d fun y => oform o x.1 y.1 * (S x.2) y.2) = ∫ (z : P2), x.1.f z.1 * x.2.f z.2 * f1 o d z
    simpa [bil, oform, f1] using bil_op [(1, x)] d fun a b : V => (a.b.m01 (b.gr.bop o) 3).i1
  let ix := fun t => if t < na then pa + t else if t < na + nb then pb + (t - na) else pd + (t - (na + nb))
  let io := fun t => if t < na then oa else if t < na + nb then ob else od
  let A := fun t => pg (Numerics.tm (ix t)) (oF (io t) (ta (ix t) s)) (vF (ta (ix t) (1 - s)))
  have I := fun t u => int_pg2 (Numerics.tm (ix t)) (Numerics.tm (ix u))
    (F := fun x e => 2 / 3 * (ra x e * rb x e) * oF (io t) (ta (ix t) s) x e) ((Pol.bd1 (den_oo _ _ (io u) (ta (ix u) s))).le1 3)
    ((Pol.bd1 (den_vv (ta (ix t) (1 - s)) (ta (ix u) (1 - s)))).le1 3)
  have e2 : ∀ m F G B z, pg m (fun x e => 2 / 3 * (ra x e * rb x e) * F x e) G z * B = pg m F G z * B * wj z.1 := fun _ _ _ _ _ => by
    --> x✝⁴ : ℝ;  x✝³ x✝² : ℝ → ℝ → ℝ;  x✝¹ : ℝ;  x✝ : P2
    --> ⊢ pg x✝⁴ (fun x e => 2 / 3 * (ra x e * rb x e) * x✝³ x e) x✝² x✝ * x✝¹ = pg x✝⁴ x✝³ x✝² x✝ * x✝¹ * wj x✝.1
    simp only [pg, ra_eq, rb_eq, wj]; /-> ⊢ 2 / 3 * (‖x✝.1 - cA‖ * ‖x✝.1 - cB‖) * x✝³ (ss x✝.1) (et x✝.1) * x✝² (ss x✝.2) (et x✝.2) * Real.cos (x✝⁴ * dp x✝) * x✝¹ = x✝³ (ss x✝.1) (et x✝.1) * x✝² (ss x✝.2) (et x✝.2) * Real.cos (x✝⁴ * dp x✝) * x✝¹ * (2 / 3 * (‖x✝.1 - cA‖ * ‖x✝.1 - cB‖)) -/ ring
  simp only [e2] at I
  obtain ⟨i1, i2⟩ := int_sum2 (n := na + nb + nc) (l := na + nb + nc) (a := fun t => tc (ix t)) (b := fun t => tc (ix t)) fun t u => (I t u).1
  --> i1 : Integrable (fun z => ((∑ t ∈ range (na + nb + nc), tc (ix t) * pg (↑(Numerics.tm (ix t))) (oF (io t) (ta (ix t) s)) (vF (ta (ix t) (1 - s))) z) * ∑ u ∈ range (na + nb + nc), tc (ix u) * pg (↑(Numerics.tm (ix u))) (oF (io u) (ta (ix u) s)) (vF (ta (ix u) (1 - s))) z) * wj z.1) volume
  refine ((sm_os ((((b oa (lst pa na s)).add (b ob (lst pb nb s))).add (b od (lst pd nc s))).le 1 1 1) i1 fun z r _ => ?_).cg
    fun x => ?_).le (le_of_eq (congrArg Real.sqrt ?_))
  --> z : P2;  r : Reg z.1;  x✝ : Reg z.2  ⊢ (long)
  · have : f1 oa (lst pa na s) z + f1 ob (lst pb nb s) z + f1 od (lst pd nc s) z = ∑ t ∈ range (na + nb + nc), tc (ix t) * A t z := by
      simp only [f1_lst _ _ _ _ r, sum_range_add]
      refine congrArg₂ _ (congrArg₂ _ ?_ ?_) ?_ <;> refine sum_congr rfl fun t h => ?_ <;>
        simp [A, ix, io, mem_range.1 h, show ¬ na + nb + t < na by omega]
    obtain ⟨p, -, q⟩ := wj_cs r 1 (∑ t ∈ range (na + nb + nc), tc (ix t) * A t z)
    --> p : 0 ≤ wj z.1 * (∑ t ∈ range (na + nb + nc), tc (ix t) * A t z) ^ 2
    --> q : (1 * ∑ t ∈ range (na + nb + nc), tc (ix t) * A t z) ^ 2 ≤ wj z.1 * (∑ t ∈ range (na + nb + nc), tc (ix t) * A t z) ^ 2 * (1 * (1 * om z.1))
    --> ⊢ (long)
    rw [this]; simp only [A] at p q ⊢; constructor <;> linarith
  --> x : V2
  --> ⊢ (… + …) = ∫ (z : P2), x.1.f z.1 * x.2.f z.2 * (f1 oa (lst pa na s) z + f1 ob (lst pb nb s) z + f1 od (lst pd nc s) z)
  · have i := fun o d => ((pb_V x).mul (b o d)).int.1
    --> i : ∀ (o : ℕ) (d : FS V2), Integrable (fun z => x.1.f z.1 * x.2.f z.2 * f1 o d z) volume
    simp only [e, mul_add]; /-> ⊢ ((∫ (z : P2), x.1.f z.1 * x.2.f z.2 * f1 oa (lst pa na s) z) + ∫ (z : P2), x.1.f z.1 * x.2.f z.2 * f1 ob (lst pb nb s) z) + ∫ (z : P2), x.1.f z.1 * x.2.f z.2 * f1 od (lst pd nc s) z = ∫ (z : P2), x.1.f z.1 * x.2.f z.2 * f1 oa (lst pa na s) z + x.1.f z.1 * x.2.f z.2 * f1 ob (lst pb nb s) z + x.1.f z.1 * x.2.f z.2 * f1 od (lst pd nc s) z -/ rw [integral_add (by exact (i _ _).add (i _ _)) (i _ _), integral_add (i _ _) (i _ _)]
  --> ⊢ ∫ (z : P2), ((∑ t ∈ range (na + nb + nc), tc (ix t) * pg (↑(Numerics.tm (ix t))) (oF (io t) (ta (ix t) s)) (vF (ta (ix t) (1 - s))) z) * ∑ u ∈ range (na + nb + nc), tc (ix u) * pg (↑(Numerics.tm (ix u))) (oF (io u) (ta (ix u) s)) (vF (ta (ix u) (1 - s))) z) * wj z.1 = Numerics.n3 1 s oa pa na ob pb nb od pd nc
  rw [i2, sum_tri _ _ fun t u => by simp only [mul_comm]]
  --> ⊢ ∑ t ∈ range (na + nb + nc), ∑ u ∈ range (t + 1), (if u = t then 1 else 2) * (tc (ix t) * tc (ix u) * ∫ (z : P2), … * … * wj z.1) = …
  refine sum_congr rfl fun t _ => sum_congr rfl fun u _ => congrArg _ ?_
  --> t : ℕ;  x✝¹ : t ∈ range (na + nb + nc);  u : ℕ;  x✝ : u ∈ range (t + 1)  ⊢ (long)
  rw [(I t u).2, mul_ite, mul_zero]
  refine if_ctx_congr .rfl (fun h => ?_) fun _ => rfl
  --> h : Numerics.tm ((fun t => if t < na then pa + t else if t < na + nb then pb + (t - na) else pd + (t - (na + nb))) t) = Numerics.tm ((fun t => if t < na then pa + t else if t < na + nb then pb + (t - na) else pd + (t - (na + nb))) u)
  --> ⊢ (long)
  replace h : Numerics.tm (ix t) = Numerics.tm (ix u) := h
  rw [ov_eq (by simpa), Pol.quad0 (Pol.le (den_oo (io t) (ta (ix t) s) (io u) (ta (ix u) s)) 0 0 104 52 (by simp [h]; omega)) 53 53, quad_m]
  have r : ∀ a b c d e f : ℝ, d = f → a * b * (c * (d * e)) = a * b * c * e * f := by rintro _ _ _ _ _ _ rfl; /-> a✝ b✝ c✝ d✝ e✝ : ℝ  ⊢ a✝ * b✝ * (c✝ * (d✝ * e✝)) = a✝ * b✝ * c✝ * e✝ * d✝ -/ ring
  refine r _ _ _ _ _ _ (sum_congr rfl fun i _ => sum_congr rfl fun j _ => ?_)
  --> i : ℕ;  x✝¹ : i ∈ range 53;  j : ℕ;  x✝ : j ∈ range 53  ⊢ (long)
  simp only [f1_eq]; rw [← mul_assoc (Numerics.qw i j), ← mul_assoc (Numerics.qw i j)]; rfl
lemma sm_hfit {k f} (o) (a : mm k = 0) (b : mm f = 0) : Sm OM (fun x => oform o x (ro k 0) - S x (ro f 0)) √(Numerics.hfit o k f) := by
  have d := (Pol.le (den_o o k) 0 3 50 26).sub (((pol_v f).mul pol_jac).le ..)
  --> d : Pol 0 3 50 26 fun s e => oF o k s e * jac s e - vF f s e * jac s e
  have d2 : Den 0 0 104 52 fun s e => 2 / 3 * (ra s e * rb s e) * (oF o k s e - vF f s e) ^ 2 :=
    ((((d.mul d).mul (pol_s 2)).cmul (2 / 3)).le 0 0 104 52).congr fun s e ⟨_, _⟩ => by simp only [jac, zpow_ofNat]; /-> s e : ℝ;  x✝ : Dom s e;  left✝ : 0 < s;  right✝ : s ≤ 1 ∧ |e| ≤ 1 ∧ 0 < ra s e ∧ 0 < rb s e  ⊢ 2 / 3 * (ra s e * rb s e) * (oF o k s e - vF f s e) ^ 2 * (ra s e * rb s e / s ^ 2) = 2 / 3 * ((oF o k s e * (ra s e * rb s e / s ^ 2) - vF f s e * (ra s e * rb s e / s ^ 2)) * (oF o k s e * (ra s e * rb s e / s ^ 2) - vF f s e * (ra s e * rb s e / s ^ 2)) * s ^ 2) -/ field_simp
  have i := (Pol.bd1 d2).i1; have q := Pol.quad0 d2 53 53
  --> i : Integrable (fun x => 2 / 3 * (ra (ss x) (et x) * rb (ss x) (et x)) * (oF o k (ss x) (et x) - vF f (ss x) (et x)) ^ 2) volume
  --> q : ∫ (x : Space), 2 / 3 * (ra (ss x) (et x) * rb (ss x) (et x)) * (oF o k (ss x) (et x) - vF f (ss x) (et x)) ^ 2 = quad 53 53 fun s e => 2 / 3 * (ra s e * rb s e) * (oF o k s e - vF f s e) ^ 2
  simp only [ra_eq, rb_eq] at i q
  --> i : Integrable (fun x => 2 / 3 * (‖x - cA‖ * ‖x - cB‖) * (oF o k (ss x) (et x) - vF f (ss x) (et x)) ^ 2) volume
  --> q : ∫ (x : Space), 2 / 3 * (‖x - cA‖ * ‖x - cB‖) * … = …
  refine ((sm_om (((Pol.bd1 (den_o o k)).le1 2).sub ((pol_v f).bd.to1 2)) i).cg fun x => ?_).le (le_of_eq (congrArg Real.sqrt ?_))
  --> x : V
  --> ⊢ oform o x (ro k 0) - (S x) (ro f 0) = ∫ (x_1 : Space), x.f x_1 * (oF o k (ss x_1) (et x_1) - vF f (ss x_1) (et x_1))
  · rw [oform, S_eq, ← integral_sub (x.b.m01 ((V.gr _).bop o) 3).i1 (x.den _).i1]
    --> ⊢ ∫ (a : Space), x.f a * oper o (ro k 0).f a - x.f a * (ro f 0).f a = …
    refine integral_congr_ae (ae_cof (reg_cof.mono fun y h => ?_))
    --> y : Space;  h : Reg y  ⊢ (fun a => …) y = (fun x_1 => …) y
    simp only [sig b]; /-> ⊢ x.f y * oper o (ro k 0).f y - x.f y * vF f (ss y) (et y) = x.f y * (oF o k (ss y) (et y) - vF f (ss y) (et y)) -/ simp [ro, oper_ob _ _ _ h, sp, a, ang, mul_sub]
  --> ⊢ ∫ (x : Space), wj x * (oF o k (ss x) (et x) - vF f (ss x) (et x)) ^ 2 = Numerics.hfit o k f
  · simp only [Numerics.hfit, f1_eq, v1_eq]; /-> ⊢ … = ∑ x ∈ range 53, ∑ x_1 ∈ range 53, Numerics.qw x x_1 * (Numerics.wj 1 x x_1 * (oF o k (gs 1 x) (ge 1 x_1) - vF f (gs 1 x) (ge 1 x_1)) ^ 2) -/ exact q
lemma sm_pol {m hi de} (a : Pol m 4 hi de F) (N K : ℕ) (h : hi ≤ N + 1 ∧ 2 * de + 2 < K ∧ 0 < N := by omega) {g E} (b : B0 2 g) (E0 : 0 ≤ E)
    (l : ∀ x, Reg x → |g x| ≤ E * |F (ss x) (et x)|) : Sm S1 (fun f => ∫ x, f x * g x) (E * √(quad N K fun s e => F s e ^ 2)) := by
  rw [← Pol.quad0 ((((a.mul a).mul pol_jac).le 0 0 (2 * hi - 4) (2 * de + 2)).cg) N K]
  --> ⊢ Sm S1 (fun f => ∫ (x : Space), f.f x * g x) (E * √(∫ (x : Space), F (ss x) (et x) ^ 2))
  refine (sm_l2 b ((a.bd.le0 2).cmul E) (by simpa [abs_of_nonneg E0] using l)).le ?_
  --> ⊢ √(∫ (x : Space), (E * F (ss x) (et x)) ^ 2) ≤ E * √(∫ (x : Space), F (ss x) (et x) ^ 2)
  simp only [mul_pow, integral_const_mul, Real.sqrt_mul (sq_nonneg E), Real.sqrt_sq E0, le_refl]
lemma sm_lin (L : List (ℝ × ℕ)) (h : ∀ p ∈ L, mm p.2 = 0) :
    Sm S1 (fun x => ev L fun k => S x (ro k 0)) √(quad 53 53 fun s e => (ev L fun k => vF k s e) ^ 2) := by
  have p : Pol 0 4 52 23 fun s e => ev L fun k => vF k s e := by
    simp only [ev_fin]; /-> ⊢ Pol 0 4 52 23 fun s e => ∑ i, L[i].1 * vF L[i].2 s e -/ exact .sum _ fun i _ => ((pol_v _).le 0 4 52 23 (by simp [h L[i.1] (by simp)])).cmul _
  refine ((sm_pol p 53 53 (by omega) (p.bd.le0 2) zero_le_one (by simp)).le (by simp)).cg fun x => ?_
  --> x : V
  --> ⊢ (ev L fun k => (S x) (ro k 0)) = ∫ (x_1 : Space), x.f x_1 * ev L fun k => vF k (ss x_1) (et x_1)
  simp only [S_eq]; rw [← (ev_int L fun k => (x.den _).i1).2]
  --> ⊢ (∫ (a : Space), ev L fun x_1 => x.f a * (ro x_1 0).f a) = …
  simp only [ev_mul]; /-> ⊢ (∫ (a : Space), x.f a * ev L fun x => (ro x 0).f a) = … -/ simp only [ev_fin, fun i : Fin L.length => sig (h L[i] (by simp))]

variable [Nodes]
omit [Nodes] in
lemma Ap.cmul {x f} (c : ℝ) (h : Ap x f) : Ap (c * x) fun md => Numerics.sg md c * f md := by
  simp only [Ap, Numerics.sg, if_true, one_ne_zero, if_false, ← mul_sub]; /-> ⊢ |c * (x - f 0)| ≤ |c| * f 1 -/ exact abs_mul_le le_rfl h
omit [Nodes] in
lemma Ap.add {x y f g} (a : Ap x f) (b : Ap y g) : Ap (x + y) fun md => f md + g md := by
  rw [Ap, add_sub_add_comm]; exact abs_add_le' a b
omit [Nodes] in
lemma Ap.pmul {x f} {c : ℝ} (h : Ap x f) (p : 0 ≤ c) : Ap (c * x) fun md => c * f md := by
  simpa [Numerics.sg, abs_of_nonneg p] using h.cmul c
omit [Nodes] in
lemma PB.ker {E} (h : PB 5 1 1 E) (rk) : Integrable fun z => E z * ker rk z := by
  unfold Sol.ker; split_ifs; /-> h✝ : rk = 0  ⊢ Integrable (fun z => E z * (rr z)⁻¹) volume -/ exacts [h.int.2, (h.mul pb_rr).int.1]
lemma coul_pg {M} (rk) (a : Den M 11 102 49 F) (b : Den M 11 102 49 G) (hM : M < 15) :
    (Integrable fun z => pg M F G z * ker rk z) ∧ Ap (∫ z, pg M F G z * ker rk z) fun md => coul md rk M (on 0 F) (on 0 G) := by
  refine ⟨(((PB.tp (Pol.bd1 a).o (Pol.bd1 b).o).mul (pb_dp _)).le 5 1 1).ker rk, ?_⟩
  --> ⊢ Ap (∫ (z : P2), pg (↑M) F G z * ker rk z) fun md => coul md rk M (on 0 F) (on 0 G)
  have := coul1 rk a b hM (k := fun _ => 1) (t := fun p => -(M * p)) (by fun_prop) (by fun_prop) (by simp)
  --> this : Ap (∫ (z : P2), sp (↑M) (-(↑M * ph z.2)) F z.1 * (G (ss z.2) (et z.2) * 1) * ker rk z) fun md => (if md = 0 then avg fun p => 1 * Real.cos (↑M * p + -(↑M * p)) else 1) * coul md rk M (on 0 F) (on 0 G)
  simp only [add_neg_cancel, Real.cos_zero, avg_const, mul_one, ite_self, one_mul] at this
  --> this : Ap (∫ (z : P2), sp (↑M) (-(↑M * ph z.2)) F z.1 * G (ss z.2) (et z.2) * ker rk z) fun md => coul md rk M (on 0 F) (on 0 G)
  exact (congrArg (Ap · _) (congrArg _ (funext fun z => by simp only [sp, pg, dp]; ring_nf))).mp this
lemma kc_eq (md rk M o r s t u) : Numerics.kc md rk M o r s t u = coul md rk M
    (on 0 fun x e => vF (ta t s) x e * oF o (ta u s) x e) (on 0 fun x e => vF (ta t (1 - s)) x e * oF r (ta u (1 - s)) x e) := by
  unfold on; simp only [← v0_eq, ← f0_eq]; /-> ⊢ Numerics.kc md rk M o r s t u = coul md rk M (fun i j => Numerics.v0 (ta t s) i j * Numerics.f0 o (ta u s) i j) fun i j => Numerics.v0 (ta t (1 - s)) i j * Numerics.f0 r (ta u (1 - s)) i j -/ rfl
lemma kt_ap (rk o r s t u) : Ap (tc t * tc u * ∫ z, pg (Numerics.tm t) (vF (ta t s)) (vF (ta t (1 - s))) z *
    pg (Numerics.tm u) (oF o (ta u s)) (oF r (ta u (1 - s))) z * ker rk z) fun md => Numerics.kt md rk o r s t u := by
  have a := mm_le (ta t s); have b := mm_le (ta u s); have c := den_vo (ta t s) o (ta u s); have d := den_vo (ta t (1 - s)) r (ta u (1 - s))
  --> a : mm (ta t s) ≤ 7;  b : mm (ta u s) ≤ 7
  --> c : Den (mm (ta t s) + mm (ta u s)) 11 102 49 fun s_1 e => vF (ta t s) s_1 e * oF o (ta u s) s_1 e
  --> d : Den (mm (ta t (1 - s)) + mm (ta u (1 - s))) 11 102 49 fun s_1 e => vF (ta t (1 - s)) s_1 e * oF r (ta u (1 - s)) s_1 e
  simp only [mm_ta] at a b c d
  --> a : Numerics.tm t ≤ 7;  b : Numerics.tm u ≤ 7
  --> c : Den (Numerics.tm t + Numerics.tm u) 11 102 49 fun s_1 e => vF (ta t s) s_1 e * oF o (ta u s) s_1 e
  --> d : Den (Numerics.tm t + Numerics.tm u) 11 102 49 fun s_1 e => vF (ta t (1 - s)) s_1 e * oF r (ta u (1 - s)) s_1 e
  refine Ap.cmul _ ?_
  --> ⊢ Ap (∫ (z : P2), …) fun md => if Numerics.tm t * Numerics.tm u = 0 then Numerics.kc md rk (Numerics.tm t + Numerics.tm u) o r s t u else (Numerics.kc md rk (Numerics.tm t + Numerics.tm u) o r s t u + Numerics.kc md rk (Numerics.tm t - Numerics.tm u + (Numerics.tm u - Numerics.tm t)) o r s t u) / 2
  simp only [kc_eq]
  generalize Numerics.tm t = m, Numerics.tm u = n at *
  --> m n : ℕ;  a : m ≤ 7;  b : n ≤ 7
  --> c : Den (m + n) 11 102 49 fun s_1 e => vF (ta t s) s_1 e * oF o (ta u s) s_1 e
  --> d : Den (m + n) 11 102 49 fun s_1 e => vF (ta t (1 - s)) s_1 e * oF r (ta u (1 - s)) s_1 e  ⊢ (long)
  obtain ⟨i, p⟩ := coul_pg rk c d (by omega)
  --> i : Integrable (fun z => pg (↑(m + n)) (fun s_1 e => vF (ta t s) s_1 e * oF o (ta u s) s_1 e) (fun s_1 e => vF (ta t (1 - s)) s_1 e * oF r (ta u (1 - s)) s_1 e) z * ker rk z) volume
  --> p : Ap (∫ (z : P2), pg (↑(m + n)) (fun s_1 e => vF (ta t s) s_1 e * oF o (ta u s) s_1 e) (fun s_1 e => vF (ta t (1 - s)) s_1 e * oF r (ta u (1 - s)) s_1 e) z * ker rk z) fun md => coul md rk (m + n) (on 0 fun s_1 e => vF (ta t s) s_1 e * oF o (ta u s) s_1 e) (on 0 fun s_1 e => vF (ta t (1 - s)) s_1 e * oF r (ta u (1 - s)) s_1 e)
  --> ⊢ (long)
  obtain ⟨j, q⟩ := coul_pg rk (Pol.le c (m - n + (n - m)) 11 102 49) (Pol.le d _ _ _ _) (by omega)
  --> j : Integrable (fun z => pg (↑(m - n + (n - m))) (fun s_1 e => vF (ta t s) s_1 e * oF o (ta u s) s_1 e) (fun s_1 e => vF (ta t (1 - s)) s_1 e * oF r (ta u (1 - s)) s_1 e) z * ker rk z) volume
  --> q : Ap (∫ (z : P2), pg (↑(m - n + (n - m))) (fun s_1 e => vF (ta t s) s_1 e * oF o (ta u s) s_1 e) (fun s_1 e => vF (ta t (1 - s)) s_1 e * oF r (ta u (1 - s)) s_1 e) z * ker rk z) fun md => coul md rk (m - n + (n - m)) (on 0 fun s_1 e => vF (ta t s) s_1 e * oF o (ta u s) s_1 e) (on 0 fun s_1 e => vF (ta t (1 - s)) s_1 e * oF r (ta u (1 - s)) s_1 e)
  --> ⊢ (long)
  by_cases h : m * n = 0 <;> simp only [h, if_true, if_false]
  --> h : m * n = 0
  --> ⊢ Ap (∫ (z : P2), pg (↑m) (vF (ta t s)) (vF (ta t (1 - s))) z * pg (↑n) (oF o (ta u s)) (oF r (ta u (1 - s))) z * ker rk z) fun md => coul md rk (m + n) (on 0 fun x e => vF (ta t s) x e * oF o (ta u s) x e) (on 0 fun x e => vF (ta t (1 - s)) x e * oF r (ta u (1 - s)) x e)
  · refine (congrArg (Ap · _) (congrArg _ (funext fun z => ?_))).mp p
    --> z : P2
    --> ⊢ pg (↑(m + n)) (fun s_1 e => vF (ta t s) s_1 e * oF o (ta u s) s_1 e) (fun s_1 e => vF (ta t (1 - s)) s_1 e * oF r (ta u (1 - s)) s_1 e) z * ker rk z = …
    rcases mul_eq_zero.1 h with rfl | rfl <;> simp only [pg, Nat.cast_zero, zero_mul, Real.cos_zero, zero_add, add_zero] <;> ring
  --> h : ¬m * n = 0  ⊢ (long)
  have := (p.add q).pmul (c := 2⁻¹) (by norm_num)
  rw [← integral_add i j, ← integral_const_mul] at this
  simp only [div_eq_inv_mul]
  refine (congrArg (Ap · _) (congrArg _ (funext fun z => ?_))).mp this
  --> z : P2  ⊢ (long)
  rcases le_total m n with l | l <;> simp [pg, Nat.sub_eq_zero_of_le l, Nat.cast_sub l, add_mul, sub_mul, Real.cos_add, Real.cos_sub] <;> ring
lemma kf_ap (rk o r s p n q l) : Ap (∫ z, fn (lst p n s) z * fo o r (lst q l s) z * ker rk z) fun md => Numerics.kf md rk o r s p n q l := by
  rw [int_lst fun F h => (h.le 5 1 1).ker rk, sum_comm]
  --> ⊢ Ap (∑ y ∈ range l, ∑ x ∈ range n, tc (p + x) * tc (q + y) * ∫ (z : P2), pg (↑(Numerics.tm (p + x))) (vF (ta (p + x) s)) (vF (ta (p + x) (1 - s))) z * pg (↑(Numerics.tm (q + y))) (oF o (ta (q + y) s)) (oF r (ta (q + y) (1 - s))) z * ker rk z) …
  exact .sum fun _ _ => .sum fun _ _ => kt_ap ..
lemma fo0 [Ops] (d z) : fo 0 0 d z = fn d z := by simp only [fo, oper0, fn]
lemma ks_ap [h : Ops] (rk p n) : Ap (∫ z, fn (lst p n 0) z * fn (lst p n 0) z * ker rk z) fun md => Numerics.ks md rk p n := by
  have := int_lst (fun F h => (h.le 5 1 1).ker rk) 0 0 0 p n p n
  --> this : ∫ (z : P2), fn (lst p n 0) z * fo 0 0 (lst p n 0) z * ker rk z = ∑ t ∈ range n, ∑ u ∈ range n, tc (p + t) * tc (p + u) * ∫ (z : P2), pg (↑(Numerics.tm (p + t))) (vF (ta (p + t) 0)) (vF (ta (p + t) (1 - 0))) z * pg (↑(Numerics.tm (p + u))) (oF 0 (ta (p + u) 0)) (oF 0 (ta (p + u) (1 - 0))) z * ker rk z
  have e : oF 0 = vF := by have := h.a; unfold IsOp at this; ext; /-> this : oc 0 0 = 0 ∧ oc 0 1 = 0 ∧ oc 0 2 = 0 ∧ oc 0 3 = 1 ∧ oc 0 4 = 0 ∧ oc 0 5 = 0;  x✝¹ x✝ : ℝ  ⊢ oF 0 x✝² x✝¹ x✝ = vF x✝² x✝¹ x✝ -/ simp [oF, wF, this]
  simp only [fo0] at this
  --> this : ∫ (z : P2), fn (lst p n 0) z * fn (lst p n 0) z * ker rk z = …
  rw [this, sum_tri _ _ fun t u => by simp only [e, mul_comm]]
  --> ⊢ Ap (∑ t ∈ range n, ∑ u ∈ range (t + 1), (if u = t then 1 else 2) * (tc (p + t) * tc (p + u) * ∫ (z : P2), pg (↑(Numerics.tm (p + t))) (vF (ta (p + t) 0)) (vF (ta (p + t) (1 - 0))) z * pg (↑(Numerics.tm (p + u))) (oF 0 (ta (p + u) 0)) (oF 0 (ta (p + u) (1 - 0))) z * ker rk z)) fun md => Numerics.ks md rk p n
  exact .sum fun _ _ => .sum fun _ _ => (kt_ap ..).pmul (by positivity)

def KW (rk : ℕ) (a b c d : V) : ℝ := ∫ z : P2, a z.1 * b z.1 * (c z.2 * d z.2) * ker rk z
omit [Nodes] in
lemma KW_int (rk) (a b c d : V) : Integrable fun z : P2 => a z.1 * b z.1 * (c z.2 * d z.2) * ker rk z :=
  (((pb_V (a, c)).mul (pb_V (b, d))).le 5 1 1).cg.ker rk
omit [Nodes] in
lemma KW0 : KW 0 = W := by ext; rw [W_eq]; /-> x✝³ x✝² x✝¹ x✝ : V  ⊢ KW 0 x✝³ x✝² x✝¹ x✝ = ∫ (z : P2), x✝³.f z.1 * x✝².f z.1 * (x✝¹.f z.2 * x✝.f z.2) * (rr z)⁻¹ -/ rfl
omit [Nodes] in
lemma KW1 : KW 1 = RW := rfl
lemma er_eq (md rk M a b c d) : Numerics.er md rk M a b c d =
    coul md rk M (on 0 fun x e => vF a x e * vF b x e) (on 0 fun x e => vF c x e * vF d x e) := by
  unfold on; simp only [← v0_eq]; /-> ⊢ Numerics.er md rk M a b c d = coul md rk M (fun i j => Numerics.v0 a i j * Numerics.v0 b i j) fun i j => Numerics.v0 c i j * Numerics.v0 d i j -/ rfl
lemma er0 {a b c d} (rk) (ha : mm a = 0) (hb : mm b = 0) (hc : mm c = 0) (hd : mm d = 0) :
    Ap (KW rk (ro a 0) (ro b 0) (ro c 0) (ro d 0)) fun md => Numerics.er md rk 0 a b c d := by
  simpa [KW, sig, ha, hb, hc, hd, er_eq, pg] using (coul_pg rk (Pol.le (den_vv a b) 0 11 102 49) (Pol.le (den_vv c d) 0 11 102 49) (by omega)).2
def cF (p s q l r t : ℕ) (x e : ℝ) : ℝ := ∑ u ∈ range l, if Numerics.tm (p + t) = Numerics.tm (q + u) then
  (if Numerics.tm (p + t) = Numerics.tm (q + u) then cp2 (p + t) s (q + u) r else 0) * vF (ta (q + u) r) x e else 0
omit [Nodes] in
lemma pol_cF (p s q l r t) : Pol (Numerics.tm (p + t)) 8 52 23 (cF p s q l r t) :=
  .sum _ fun u _ => .ite fun h => .cmul _ (by simpa [h] using pol_v (ta (q + u) r))
lemma jf_ap {a b} (ha : mm a = 0) (hb : mm b = 0) (rk p n s q l r) :
    Ap (bil (fun x y => KW rk (ro a 0) (ro b 0) x.1 y.1 * S x.2 y.2) (lst p n s) (lst q l r)) fun md => Numerics.jf md rk p n s q l r a b := by
  have := (coul_pg (G := fun x e => ∑ t ∈ range n, vF (ta (p + t) s) x e * cF p s q l r t x e) rk (Pol.le (den_vv a b) 0 11 102 49)
    (((Pol.sum (range n) fun t _ => ((pol_v (ta (p + t) s)).mul (pol_cF p s q l r t)).le 0 16 104 46 (by simp; omega)).mul pol_jac).le ..) (by omega)).2
  --> this : Ap (∫ (z : P2), pg (↑0) (fun s e => vF a s e * vF b s e) (fun x e => ∑ t ∈ range n, vF (ta (p + t) s) x e * cF p s q l r t x e) z * ker rk z) fun md => coul md rk 0 (on 0 fun s e => vF a s e * vF b s e) (on 0 fun x e => ∑ t ∈ range n, vF (ta (p + t) s) x e * cF p s q l r t x e)
  refine (congrArg₂ Ap ?_ (by unfold on cF; simp only [← v0_eq]; rfl)).mp this
  --> ⊢ ∫ (z : P2), pg (↑0) (fun s e => vF a s e * vF b s e) (fun x e => ∑ t ∈ range n, vF (ta (p + t) s) x e * cF p s q l r t x e) z * ker rk z = bil … (lst p n s) (lst q l r)
  simp only [KW, ← integral_mul_const]
  --> ⊢ … = bil (fun x y => ∫ (a_1 : P2), (ro a 0).f a_1.1 * (ro b 0).f a_1.1 * (x.1.f a_1.2 * y.1.f a_1.2) * ker rk a_1 * (S x.2) y.2) (lst p n s) (lst q l r)
  rw [bil_int _ _ fun x y : V2 => (KW_int ..).mul_const _]
  --> ⊢ … = ∫ (a_1 : P2), bil (fun x y => …) (lst p n s) (lst q l r)
  congr 1; ext z
  --> z : P2
  --> ⊢ … = bil (fun x y => (ro a 0).f z.1 * (ro b 0).f z.1 * (x.1.f z.2 * y.1.f z.2) * ker rk z * (S x.2) y.2) (lst p n s) (lst q l r)
  rw [bil_lst (fun x y => (ro a 0).f z.1 * (ro b 0).f z.1 * (x z.2 * y z.2) * ker rk z) (by simp)]
  --> ⊢ … = ∑ t ∈ range n, ∑ u ∈ range l, if Numerics.tm (p + t) = Numerics.tm (q + u) then cp2 (p + t) s (q + u) r * ((ro a 0).f z.1 * (ro b 0).f z.1 * ((ro (ta (p + t) s) 0).f z.2 * (ro (ta (q + u) r) 0).f z.2) * ker rk z + (ro a 0).f z.1 * (ro b 0).f z.1 * ((ro (ta (p + t) s) 1).f z.2 * (ro (ta (q + u) r) 1).f z.2) * ker rk z) else 0
  simp only [pg, cF, mul_sum, sum_mul]
  --> ⊢ ∑ x ∈ range n, ∑ i ∈ range l, vF a (ss z.1) (et z.1) * vF b (ss z.1) (et z.1) * (vF (ta (p + x) s) (ss z.2) (et z.2) * if Numerics.tm (p + x) = Numerics.tm (q + i) then (if Numerics.tm (p + x) = Numerics.tm (q + i) then cp2 (p + x) s (q + i) r else 0) * vF (ta (q + i) r) (ss z.2) (et z.2) else 0) * Real.cos (↑0 * dp z) * ker rk z = …
  refine sum_congr rfl fun t _ => sum_congr rfl fun u _ => ?_
  --> t : ℕ;  x✝¹ : t ∈ range n;  u : ℕ;  x✝ : u ∈ range l
  --> ⊢ … * (vF (ta (p + t) s) (ss z.2) (et z.2) * if … then (if Numerics.tm (p + t) = Numerics.tm (q + u) then cp2 (p + t) s (q + u) r else 0) * vF (ta (q + u) r) (ss z.2) (et z.2) else 0) * Real.cos (↑0 * dp z) * ker rk z = if Numerics.tm (p + t) = Numerics.tm (q + u) then … else 0
  split_ifs with h
  swap; /-> h : ¬Numerics.tm (p + t) = Numerics.tm (q + u)  ⊢ … * (vF (ta (p + t) s) (ss z.2) (et z.2) * 0) * Real.cos (↑0 * dp z) * ker rk z = 0 -/ · simp
  --> h : Numerics.tm (p + t) = Numerics.tm (q + u)
  --> ⊢ … * (vF (ta (p + t) s) (ss z.2) (et z.2) * (cp2 (p + t) s (q + u) r * vF (ta (q + u) r) (ss z.2) (et z.2))) * Real.cos (↑0 * dp z) * ker rk z = …
  simp only [ro0, ro1, mm_ta, h, ha, hb, Nat.cast_zero, zero_mul, Real.cos_zero]
  have := Real.sin_sq (Numerics.tm (q + u) * ph z.2)
  --> this : Real.sin (↑(Numerics.tm (q + u)) * ph z.2) ^ 2 = 1 - Real.cos (↑(Numerics.tm (q + u)) * ph z.2) ^ 2
  --> ⊢ (long)
  generalize Real.sin _ = sn, Real.cos _ = cs at *
  --> sn cs : ℝ;  this : sn ^ 2 = 1 - cs ^ 2
  --> ⊢ … * 1 * ker rk z = cp2 (p + t) s (q + u) r * (vF a (ss z.1) (et z.1) * 1 * (vF b (ss z.1) (et z.1) * 1) * (vF (ta (p + t) s) (ss z.2) (et z.2) * cs * (vF (ta (q + u) r) (ss z.2) (et z.2) * cs)) * ker rk z + vF a (ss z.1) (et z.1) * 1 * (vF b (ss z.1) (et z.1) * 1) * (vF (ta (p + t) s) (ss z.2) (et z.2) * sn * (vF (ta (q + u) r) (ss z.2) (et z.2) * sn)) * ker rk z)
  ring_nf; rw [this]; ring
lemma kx_ap {a b} (ha : mm a = 0) (hb : mm b = 0) (p n s q l r) :
    Ap (bil (fun x y => W x.1 (ro a 0) y.1 (ro b 0) * S x.2 y.2) (lst p n s) (lst q l r)) fun md => Numerics.kx md p n s q l r a b := by
  have I := fun t => coul_pg (G := fun x e => cF p s q l r t x e * vF b x e) 0
    (Pol.le (den_vv (ta (p + t) s) a) (Numerics.tm (p + t)) 11 102 49 (by simp; /-> t : ℕ  ⊢ (Numerics.tm (p + t) + mm a + Numerics.tm (p + t)) % 2 = 0 -/ omega))
    ((((pol_cF p s q l r t).mul (pol_v b)).mul pol_jac).le ..) ((mm_le _).trans_lt (by omega))
  refine (congrArg₂ Ap ?_ (by unfold on cF; simp only [← v0_eq]; rfl)).mp (Ap.sum (n := n) fun t _ => (I t).2)
  --> ⊢ ∑ i ∈ range n, ∫ (z : P2), pg (↑(Numerics.tm (p + i))) (fun s_1 e => vF (ta (p + i) s) s_1 e * vF a s_1 e) (fun x e => cF p s q l r i x e * vF b x e) z * ker 0 z = bil … (lst p n s) (lst q l r)
  simp only [← KW0, KW, ← integral_mul_const]
  --> ⊢ … = bil (fun x y => ∫ (a_1 : P2), x.1.f a_1.1 * (ro a 0).f a_1.1 * (y.1.f a_1.2 * (ro b 0).f a_1.2) * ker 0 a_1 * (S x.2) y.2) (lst p n s) (lst q l r)
  rw [bil_int _ _ fun x y : V2 => (KW_int ..).mul_const _, ← integral_finsetSum _ fun t _ => (I t).1]
  --> ⊢ ∫ (a_1 : P2), ∑ i ∈ range n, pg (↑(Numerics.tm (p + i))) … … a_1 * ker 0 a_1 = ∫ (a_1 : P2), bil (fun x y => …) (lst p n s) (lst q l r)
  congr 1; ext z
  --> z : P2
  --> ⊢ ∑ i ∈ range n, pg (↑(Numerics.tm (p + i))) … … z * ker 0 z = bil (fun x y => x.1.f z.1 * (ro a 0).f z.1 * (y.1.f z.2 * (ro b 0).f z.2) * ker 0 z * (S x.2) y.2) (lst p n s) (lst q l r)
  rw [bil_lst (fun x y => x z.1 * (ro a 0).f z.1 * (y z.2 * (ro b 0).f z.2) * ker 0 z) (by simp)]
  --> ⊢ … = ∑ t ∈ range n, ∑ u ∈ range l, if Numerics.tm (p + t) = Numerics.tm (q + u) then cp2 (p + t) s (q + u) r * ((ro (ta (p + t) s) 0).f z.1 * (ro a 0).f z.1 * ((ro (ta (q + u) r) 0).f z.2 * (ro b 0).f z.2) * ker 0 z + (ro (ta (p + t) s) 1).f z.1 * (ro a 0).f z.1 * ((ro (ta (q + u) r) 1).f z.2 * (ro b 0).f z.2) * ker 0 z) else 0
  simp only [pg, cF, mul_sum, sum_mul]
  --> ⊢ ∑ x ∈ range n, ∑ i ∈ range l, vF (ta (p + x) s) (ss z.1) (et z.1) * vF a (ss z.1) (et z.1) * ((if Numerics.tm (p + x) = Numerics.tm (q + i) then (if Numerics.tm (p + x) = Numerics.tm (q + i) then cp2 (p + x) s (q + i) r else 0) * vF (ta (q + i) r) (ss z.2) (et z.2) else 0) * vF b (ss z.2) (et z.2)) * Real.cos (↑(Numerics.tm (p + x)) * dp z) * ker 0 z = …
  refine sum_congr rfl fun t _ => sum_congr rfl fun u _ => ?_
  --> t : ℕ;  x✝¹ : t ∈ range n;  u : ℕ;  x✝ : u ∈ range l
  --> ⊢ vF (ta (p + t) s) (ss z.1) (et z.1) * vF a (ss z.1) (et z.1) * ((if … then (if Numerics.tm (p + t) = Numerics.tm (q + u) then cp2 (p + t) s (q + u) r else 0) * vF (ta (q + u) r) (ss z.2) (et z.2) else 0) * vF b (ss z.2) (et z.2)) * Real.cos (↑(Numerics.tm (p + t)) * dp z) * ker 0 z = if Numerics.tm (p + t) = Numerics.tm (q + u) then … else 0
  split_ifs with h
  swap; /-> h : ¬Numerics.tm (p + t) = Numerics.tm (q + u)  ⊢ … * (0 * vF b (ss z.2) (et z.2)) * … * ker 0 z = 0 -/ · simp
  --> h : Numerics.tm (p + t) = Numerics.tm (q + u)
  --> ⊢ … * (cp2 (p + t) s (q + u) r * vF (ta (q + u) r) (ss z.2) (et z.2) * vF b (ss z.2) (et z.2)) * … * ker 0 z = …
  simp only [ro0, ro1, mm_ta, h, ha, hb, Nat.cast_zero, zero_mul, Real.cos_zero, dp, mul_sub, Real.cos_sub]; ring

end Sol
end
end Prim


/-! ## Prim2 -/
section Prim2
open MeasureTheory Filter Finset
noncomputable section
namespace Sol
open Numerics (gs ge mm co oc tc ta nu ip ov cp2 fL fR rM tm rg raw)

def φ (k : ℕ) : V := ro k 0
lemma mm4 {k} (h : k < 4 := by omega) : mm k = 0 := if_pos h
class GS : Prop where
  h : 0 < rg 0 0 ∧ 0 < Numerics.d1 ∧ 0 < Numerics.d2 ∧ 0 < rg 3 3
lemma valC_sub (m) (c d : ℕ → ℕ → ℝ) (s e) : valC m (fun p q => c p q - d p q) s e = valC m c s e - valC m d s e := by
  simp only [valC, sub_mul, sum_sub_distrib, mul_sub]
lemma valC_mul (m) (t : ℝ) (c : ℕ → ℕ → ℝ) (s e) : valC m (fun p q => t * c p q) s e = t * valC m c s e := by
  simp only [valC, mul_sum]; /-> ⊢ ∑ x ∈ range ((36 - m) / 2 + 1), ∑ i ∈ range (24 - m), bF m x s * (t * c x i * yF m i e) = ∑ x ∈ range ((36 - m) / 2 + 1), ∑ i ∈ range (24 - m), t * (bF m x s * (c x i * yF m i e)) -/ sring
lemma valC_sum (m n) (c : ℕ → ℕ → ℕ → ℝ) (s e) : valC m (fun p q => ∑ t ∈ range n, c t p q) s e = ∑ t ∈ range n, valC m (c t) s e := by
  simp only [valC, mul_sum, sum_mul]; /-> ⊢ ∑ x ∈ range ((36 - m) / 2 + 1), ∑ x_1 ∈ range (24 - m), ∑ i ∈ range n, bF m x s * (c i x x_1 * yF m x_1 e) = ∑ t ∈ range n, ∑ x ∈ range ((36 - m) / 2 + 1), ∑ i ∈ range (24 - m), bF m x s * (c t x i * yF m i e) -/ exact (sum3 _).symm
lemma ortho [h : GS] : (∀ i < 4, S (φ i) (φ i) = 1) ∧ ∀ i < 3, ∀ j < 3, i ≠ j → S (φ i) (φ j) = 0 := by
  obtain ⟨a, b, c, d⟩ := h.h
  --> a : 0 < rg 0 0;  b : 0 < Numerics.d1;  c : 0 < Numerics.d2;  d : 0 < rg 3 3
  obtain ⟨r, hr⟩ : ∃ r : ℕ → V, ∀ k x, r k x = valC 0 (raw k) (ss x) (et x) :=
    ⟨fun k => mkV (sp (0 : ℕ) 0 (valC 0 (raw k))), fun k x => by rw [((lp_val 0 (raw k) 0).1.le 4).mk_f]; /-> k : ℕ;  x : Space  ⊢ sp (↑0) 0 (valC 0 (raw k)) x = valC 0 (raw k) (ss x) (et x) -/ simp [sp]⟩
  have g : ∀ k l, S (r k) (r l) = rg k l := fun k l => by
    --> k l : ℕ  ⊢ (S (r k)) (r l) = rg k l
    simp only [S_eq, hr, rg, Numerics.rv, b0_eq, c0_eq]
    --> ⊢ ∫ (x : Space), valC 0 (raw k) (ss x) (et x) * valC 0 (raw l) (ss x) (et x) = ∑ x ∈ range 53, ∑ x_1 ∈ range 53, Numerics.qw x x_1 * ((∑ x_2 ∈ range ((36 - 0) / 2 + 1), bF 0 x_2 (gs 1 x) * ∑ x ∈ range (24 - 0), raw k x_2 x * yF 0 x (ge 1 x_1)) * ∑ x_2 ∈ range ((36 - 0) / 2 + 1), bF 0 x_2 (gs 1 x) * ∑ x ∈ range (24 - 0), raw l x_2 x * yF 0 x (ge 1 x_1))
    exact Pol.quad0 (F := fun s e => valC 0 (raw k) s e * valC 0 (raw l) s e)
      ((((pol_valC (m := 0) (by omega) _).mul (pol_valC (m := 0) (by omega) _)).mul pol_jac).le 0 0 102 49) 53 53
  have e : φ 0 = (1 / √(rg 0 0)) • r 0 ∧ φ 1 = (1 / √Numerics.d1) • (r 1 - Numerics.g10 • r 0) ∧
      φ 2 = (1 / √Numerics.d2) • (r 2 - Numerics.g20 • r 0 - Numerics.g21 • (r 1 - Numerics.g10 • r 0)) ∧ φ 3 = (1 / √(rg 3 3)) • r 3 := by
    refine ⟨?_, ?_, ?_, ?_⟩ <;> ext x <;> rw [φ, sig mm4] <;> simp only [V.smul_f, V.sub_f, hr, ← valC_mul, ← valC_sub] <;> rfl
  have h1 : Numerics.d1 = rg 1 1 - Numerics.g10 * rg 0 1 := rfl
  have h2 : Numerics.d2 = rg 2 2 - Numerics.g20 * rg 0 2 - Numerics.g21 * Numerics.g21 * Numerics.d1 := rfl
  have h3 : rg 0 1 = Numerics.g10 * rg 0 0 := (div_mul_cancel₀ _ a.ne').symm
  have h4 : rg 0 2 = Numerics.g20 * rg 0 0 := (div_mul_cancel₀ _ a.ne').symm
  have h5 : rg 1 2 = Numerics.g21 * Numerics.d1 + Numerics.g10 * rg 0 2 := by rw [Numerics.g21, div_mul_cancel₀ _ b.ne']; /-> ⊢ rg 1 2 = rg 1 2 - Numerics.g10 * rg 0 2 + Numerics.g10 * rg 0 2 -/ ring
  have h6 : rg 1 1 = Numerics.d1 + Numerics.g10 * rg 0 1 := by linarith
  have h7 : rg 2 2 = Numerics.d2 + Numerics.g20 * rg 0 2 + Numerics.g21 * Numerics.g21 * Numerics.d1 := by linarith
  have sy : ∀ k l, rg k l = rg l k := fun k l => by rw [← g, ← g, S_symm]
  have n : ∀ (u : V) t, 0 < t → S u u = t → S ((1 / √t) • u) ((1 / √t) • u) = 1 := fun u t p e => by
    --> u : V;  t : ℝ;  p : 0 < t;  e : (S u) u = t  ⊢ (S ((1 / √t) • u)) ((1 / √t) • u) = 1
    simp only [map_smul, LinearMap.smul_apply, smul_eq_mul, e]; field_simp; /-> ⊢ t = √t ^ 2 -/ rw [Real.sq_sqrt p.le]
  refine ⟨fun i hi => ?_, fun i hi j hj ne => ?_⟩
  --> i : ℕ;  hi : i < 4  ⊢ (S (φ i)) (φ i) = 1
  · interval_cases i <;> simp only [e] <;> refine n _ _ ‹_› ?_ <;>
      simp only [map_smul, map_sub, LinearMap.smul_apply, LinearMap.sub_apply, smul_eq_mul, g, sy 1 0, sy 2 0, sy 2 1, h3, h4, h5, h6, h7] <;> ring
  --> i : ℕ;  hi : i < 3;  j : ℕ;  hj : j < 3;  ne : i ≠ j
  · interval_cases i <;> interval_cases j <;> first | contradiction | (simp only [e, map_smul, map_sub, LinearMap.smul_apply,
      LinearMap.sub_apply, smul_eq_mul, g, sy 1 0, sy 2 0, sy 2 1, h3, h4, h5, h6, h7]; ring)

variable [Nodes] {F A : ℝ → ℝ → ℝ}
lemma pot_term {M hi de} (a : Den M 9 102 51 F) (hM : M < 16) {m} (b : Pol m 4 hi de A) (N K : ℕ) (h : hi ≤ N + 1 ∧ 2 * de + 2 < K ∧ 0 < N)
    {k t : ℝ → ℝ} (ck : Continuous k) (ct : Continuous t) (hk : ∀ p, |k p| ≤ 1) :
    (∀ f : V, Integrable fun z : P2 => sp M (t (ph z.2)) F z.1 * (rr z)⁻¹ * (f z.2 * (A (ss z.2) (et z.2) * k (ph z.2)))) ∧
    Sm S1 (fun f => (∫ z : P2, sp M (t (ph z.2)) F z.1 * (rr z)⁻¹ * (f z.2 * (A (ss z.2) (et z.2) * k (ph z.2)))) -
      ∫ y, f y * (A (ss y) (et y) * k (ph y) * sp M (t (ph y)) (potF M (on 0 F)) y))
      (erf (Numerics.ek M) (on 0 F) * √(quad N K fun s e => A s e ^ 2)) := by
  have := ct.measurable; have := (Pol.bd1 a).1
  --> this✝ : Measurable t;  this : Measurable fun x => F (ss x) (et x)
  have bA := b.bd.m00 (b0_ang ck) 2
  --> bA : B0 2 fun x => A (ss x) (et x) * k (ph x)
  have i : ∀ f : V, Integrable fun z : P2 => sp M (t (ph z.2)) F z.1 * (rr z)⁻¹ * (f z.2 * (A (ss z.2) (et z.2) * k (ph z.2))) := fun f =>
    ((int_coul ((Pol.bd1 a).le1 3) ((f.b.m00 bA 4).to1 3)).mul_bdd (g := fun z : P2 => Real.cos (M * ph z.1 + t (ph z.2)))
      (Measurable.aestronglyMeasurable (by fun_prop)) (.of_forall fun z => Real.abs_cos_le_one _)).congr
      (.of_forall fun z => by simp only [sp]; /-> f : V;  z : P2  ⊢ F (ss z.1) (et z.1) * … * (rr z)⁻¹ * Real.cos (↑M * ph z.1 + t (ph z.2)) = F (ss z.1) (et z.1) * Real.cos (↑M * ph z.1 + t (ph z.2)) * (rr z)⁻¹ * … -/ ring)
  have p := fun y (h : Reg y) => pot1 a hM (t (ph y)) h
  --> p : ∀ (y : Space), Reg y → |Pot (sp (↑M) (t (ph y)) F) y - sp (↑M) (t (ph y)) (potF M (on 0 F)) y| ≤ erf (Numerics.ek M) (on 0 F)
  have bU : B0 0 fun y => sp M (t (ph y)) (potF M (on 0 F)) y := (pol_pot hM _).bd.m00 (b0_ang (k := fun p => Real.cos (M * p + t p))) 0
  have bE : B0 0 fun y => Pot (sp M (t (ph y)) F) y - sp M (t (ph y)) (potF M (on 0 F)) y :=
    ⟨Measurable.sub (StronglyMeasurable.integral_prod_right (((this.comp measurable_snd).mul (by fun_prop)).mul (by fun_prop)).stronglyMeasurable).measurable bU.1,
      .of_bound (erf (Numerics.ek M) (on 0 F)) (reg_cof.mono fun y h => by simpa using p y h)⟩
  obtain ⟨y, hy⟩ := (ae_cof reg_cof).exists
  --> y : Space;  hy : Reg y
  refine ⟨i, (sm_pol b N K h (bE.m00 bA 2) ((abs_nonneg _).trans (p y hy)) fun y h =>
    abs_mul_le (p y h) (by simpa using abs_mul_le le_rfl (hk _))).cg fun f => ?_⟩
  --> f : V
  --> ⊢ … = ∫ (x : Space), f.f x * ((Pot (sp (↑M) (t (ph x)) F) x - sp (↑M) (t (ph x)) (potF M (on 0 F)) x) * (A (ss x) (et x) * k (ph x)))
  rw [Measure.volume_eq_prod, integral_prod_symm _ (i f), ← integral_sub (i f).integral_prod_right (f.b.m00 (bA.m00 bU 0) 4).i0]
  --> ⊢ ∫ (a : Space), (∫ (x : Space), sp (↑M) (t (ph (x, a).2)) F (x, a).1 * (rr (x, a))⁻¹ * (f.f (x, a).2 * (A (ss (x, a).2) (et (x, a).2) * k (ph (x, a).2)))) - f.f a * (A (ss a) (et a) * k (ph a) * sp (↑M) (t (ph a)) (potF M (on 0 F)) a) = …
  congr 1; ext y; simp only [integral_mul_const, Pot, rr]; /-> hy : Reg y✝  ⊢ (∫ (a : Space), sp (↑M) (t (ph y)) F a * ‖a - y‖⁻¹) * (f.f y * (A (ss y) (et y) * k (ph y))) - f.f y * (A (ss y) (et y) * k (ph y) * sp (↑M) (t (ph y)) (potF M (on 0 F)) y) = f.f y * (((∫ (a : Space), sp (↑M) (t (ph y)) F a * ‖a - y‖⁻¹) - sp (↑M) (t (ph y)) (potF M (on 0 F)) y) * (A (ss y) (et y) * k (ph y))) -/ ring

lemma sm_pn {k f} (hk : mm k = 0) (hf : mm f = 0) (rk s p n q l c) :
    Sm S1 (fun x => ev (lst p n s) (fun y => KW rk y.2 (ro k 0) x y.1) + ev (lst q l s) (fun y => S x y.1 * S y.2 (ro k 0)) - c * S x (ro f 0))
      (Numerics.pn rk s p n q l k f c) := by
  let ty := fun y => if rk = 0 then 5 else y
  let ny := if rk = 0 then 1 else 5
  have m7 : ∀ t, tm t < 15 := fun t => (mm_le _).trans_lt (by omega)
  have m8 : ∀ t c, rM (tm t) c ≤ 8 := fun t c => by have : tm t ≤ 7 := mm_le _; unfold rM; /-> t c : ℕ  ⊢ (if c = 3 then tm t + 1 else if c = 4 then if tm t = 0 then 1 else tm t - 1 else tm t) ≤ 8 -/ split_ifs <;> omega
  have cp : ∀ M c, Continuous fun p : ℝ => phs M c (-(M * p)) p := fun M c => by unfold phs; /-> M c : ℕ  ⊢ Continuous fun p => if c = 3 then -(↑M * p) - p else if c = 4 then if M = 0 then -(-(↑M * p) + p) else -(↑M * p) + p else -(↑M * p) -/ split_ifs <;> fun_prop
  have pA : ∀ t c, Pol (rM (tm t) c) 4 52 25 fun x e => fR c x e * vF (ta t s) x e := fun t c => by
    --> t c : ℕ  ⊢ Pol (rM (tm t) c) 4 52 25 fun x e => fR c x e * vF (ta t s) x e
    have a := pol_v (ta t s); rw [mm_ta] at a
    --> a : Pol (tm t) 8 52 23 (vF (ta t s))
    have r2 := (((pol_zz.mul pol_zz).le 0 (-2) 0 2).add ((pol_rh.mul pol_rh).le ..)).mul a
    --> r2 : Pol (0 + tm t) (-2 + 8) (0 + 52) (2 + 23) fun s_1 e => (zz s_1 e * zz s_1 e + rh s_1 e * rh s_1 e) * vF (ta t s) s_1 e
    have r := (pol_rh.cmul (-1)).mul a
    --> r : Pol (1 + tm t) (-1 + 8) (0 + 52) (1 + 23) fun s_1 e => -1 * rh s_1 e * vF (ta t s) s_1 e
    have e1 : Numerics.zz = zz := rfl
    have e2 : Numerics.rh = rh := rfl
    match c with
    --> ⊢ Pol (rM (tm t) 0) 4 52 25 fun x e => fR 0 x e * vF (ta t s) x e
    | 0 => exact (a.le (tm t) ..).cg (by simp [fR])
    --> ⊢ Pol (rM (tm t) 1) 4 52 25 fun x e => fR 1 x e * vF (ta t s) x e
    | 1 => exact (r2.le (tm t) ..).cg (by simp [fR, e1, e2, sq])
    --> ⊢ Pol (rM (tm t) 2) 4 52 25 fun x e => fR 2 x e * vF (ta t s) x e
    | 2 => exact (((pol_zz.cmul (-2)).mul a).le (tm t) ..).cg (by simp [fR, e1])
    --> ⊢ Pol (rM (tm t) 3) 4 52 25 fun x e => fR 3 x e * vF (ta t s) x e
    | 3 => exact (r.le (tm t + 1) ..).cg (by simp [fR, e2])
    --> ⊢ Pol (rM (tm t) 4) 4 52 25 fun x e => fR 4 x e * vF (ta t s) x e
    | 4 => exact (r.le _ _ _ _ (by simp only [rM]; split_ifs <;> omega)).cg (by simp [fR, e2])
    --> ⊢ Pol (rM (tm t) (c + 5)) 4 52 25 fun x e => fR (c + 5) x e * vF (ta t s) x e
    | c + 5 => exact (a.le (tm t) ..).cg (by simp [fR])
  have P := fun t y => pot_term (den_mul (Pol.le (den_vv (ta (p + t) (1 - s)) k) (tm (p + t)) 11 102 49 (by simp; omega)) (ty y)).1
    (rM_lt (m7 _) _) (pA (p + t) (ty y)) 310 172 (by omega) (k := fun _ => 1) continuous_const (cp (tm (p + t)) (ty y)) (by simp)
  let Z := fun a b => ∑ t ∈ range l, (if tm (q + t) = 0 then tc (q + t) * ov (ta (q + t) (1 - s)) k else 0) * co (ta (q + t) s) a b - c * co f a b
  have pT := fun t y => (((pA (p + t) (ty y)).cmul (tc (p + t))).mul (pol_pot (rM_lt (m7 (p + t)) (ty y))
    (on 0 fun x e => fL (ty y) x e * (vF (ta (p + t) (1 - s)) x e * vF k x e)))).le 0 4 310 84 (by have := m8 (p + t) (ty y); /-> t y : ℕ;  this : rM (tm (p + t)) (ty y) ≤ 8  ⊢ 0 ≤ rM (tm (p + t)) (ty y) + rM (tm (p + t)) (ty y) ∧ (rM (tm (p + t)) (ty y) + rM (tm (p + t)) (ty y) + 0) % 2 = 0 ∧ 4 ≤ 4 + 1 ∧ 52 + (250 + ↑(rM (tm (p + t)) (ty y))) ≤ 310 ∧ 25 + (51 + rM (tm (p + t)) (ty y)) ≤ 84 -/ omega)
  --> pT : ∀ (t y : ℕ), Pol 0 4 310 84 fun s_1 e => tc (p + t) * (fR (ty y) s_1 e * vF (ta (p + t) s) s_1 e) * potF (rM (tm (p + t)) (ty y)) (on 0 fun x e => fL (ty y) x e * (vF (ta (p + t) (1 - s)) x e * vF k x e)) s_1 e
  have pZ := (pol_valC (m := 0) (by omega) Z).le 0 4 310 84
  --> pZ : Pol 0 4 310 84 (valC 0 Z)
  have pS := pZ.add (.sum (range n) fun t _ => .sum (range ny) fun y _ => pT t y)
  --> pS : Pol 0 4 310 84 fun s_1 e => valC 0 Z s_1 e + ∑ i ∈ range n, ∑ i_1 ∈ range ny, tc (p + i) * (fR (ty i_1) s_1 e * vF (ta (p + i) s) s_1 e) * potF (rM (tm (p + i)) (ty i_1)) (on 0 fun x e => fL (ty i_1) x e * (vF (ta (p + i) (1 - s)) x e * vF k x e)) s_1 e
  refine (((sm_pol pS 310 172 (by omega) (pS.bd.le0 2) zero_le_one (by simp)).add
    (.sum (range n) fun t _ => .sum (range ny) fun y _ => (P t y).2.cmul (tc (p + t)))).cg fun x => ?_).le (le_of_eq ?_)
  swap
  · simp only [one_mul, quad_b, ← mul_assoc |_|]
    simp only [Numerics.pn, vg_eq]
    simp only [v0_eq, b0_eq, c0_eq, ub_eq, yb_eq]; rfl
  --> x : V  ⊢ (long)
  have i := fun t y => (x.b.m00 (pT t y).bd 4).i0
  --> i : ∀ (t y : ℕ), Integrable (fun x_1 => x.f x_1 * (tc (p + t) * (fR (ty y) (ss x_1) (et x_1) * vF (ta (p + t) s) (ss x_1) (et x_1)) * potF (rM (tm (p + t)) (ty y)) (on 0 fun x e => fL (ty y) x e * (vF (ta (p + t) (1 - s)) x e * vF k x e)) (ss x_1) (et x_1))) volume
  --> ⊢ (long)
  have e1 : ∫ y, x y * valC 0 Z (ss y) (et y) = ev (lst q l s) (fun y => S x y.1 * S y.2 (ro k 0)) - c * S x (ro f 0) := by
    trans S x (∑ t ∈ range l, (if tm (q + t) = 0 then tc (q + t) * ov (ta (q + t) (1 - s)) k else 0) • ro (ta (q + t) s) 0 - c • ro f 0)
    --> ⊢ … = (S x) (∑ t ∈ range l, (if tm (q + t) = 0 then tc (q + t) * ov (ta (q + t) (1 - s)) k else 0) • ro (ta (q + t) s) 0 - c • ro f 0)
    · rw [S_eq]; congr 1; ext y
      --> y : Space  ⊢ x.f y * valC 0 Z (ss y) (et y) = x.f y * ….f y
      simp only [Z, valC_sub, valC_sum, valC_mul, V.sub_f, V.sum_f, V.smul_f, sig hf, vF, hf]
      --> ⊢ x.f y * (∑ x ∈ range l, (if tm (q + x) = 0 then tc (q + x) * ov (ta (q + x) (1 - s)) k else 0) * valC 0 (co (ta (q + x) s)) (ss y) (et y) - c * valC 0 (co f) (ss y) (et y)) = x.f y * (∑ i ∈ range l, (if tm (q + i) = 0 then tc (q + i) * ov (ta (q + i) (1 - s)) k else 0) * (ro (ta (q + i) s) 0).f y - c * valC 0 (co f) (ss y) (et y))
      congr 2; refine sum_congr rfl fun t _ => ?_
      --> t : ℕ;  x✝ : t ∈ range l
      --> ⊢ (if tm (q + t) = 0 then tc (q + t) * ov (ta (q + t) (1 - s)) k else 0) * valC 0 (co (ta (q + t) s)) (ss y) (et y) = (if tm (q + t) = 0 then tc (q + t) * ov (ta (q + t) (1 - s)) k else 0) * (ro (ta (q + t) s) 0).f y
      split_ifs with h <;> simp [ro0, vF, h]
    --> ⊢ (S x) (∑ t ∈ range l, (if tm (q + t) = 0 then tc (q + t) * ov (ta (q + t) (1 - s)) k else 0) • ro (ta (q + t) s) 0 - c • ro f 0) = …
    · simp only [map_sub, map_sum, map_smul, smul_eq_mul, ev_lst, tp, S_ro, mm_ta, hk, Numerics.an]
      congr 1; refine sum_congr rfl fun t _ => ?_
      --> t : ℕ;  x✝ : t ∈ range l  ⊢ (long)
      by_cases h : tm (q + t) = 0 <;> simp [h]; /-> h : tm (q + t) = 0  ⊢ … * (S x) (ro (ta (q + t) s) 0) = tc (q + t) * ((S x) (ro (ta (q + t) s) 0) * ov (ta (q + t) (1 - s)) k) -/ ring
  simp only [mul_add (x.f _), mul_sum _ _ (x.f _)]
  rw [integral_add (x.b.m00 pZ.bd 4).i0 (integrable_finsetSum _ fun t _ => integrable_finsetSum _ fun y _ => i t y),
    integral_finsetSum _ fun t _ => integrable_finsetSum _ fun y _ => i t y, e1, add_sub_assoc, add_comm, add_assoc, ← sum_add_distrib, ev_lst p]
  refine congrArg _ (sum_congr rfl fun t _ => ?_)
  --> t : ℕ;  x✝ : t ∈ range n  ⊢ (long)
  rw [integral_finsetSum _ fun y _ => i t y, ← sum_add_distrib]
  have r : ∀ a b c d : ℝ, a = b * d → a + b * (c - d) = b * c := by rintro _ _ _ _ rfl; /-> ⊢ b✝ * d✝ + b✝ * (c✝ - d✝) = b✝ * c✝ -/ ring
  rw [sum_congr rfl fun y _ => r _ _ _ _ (by rw [← integral_const_mul]; congr 1; ext z; simp only [sp, phs_eq, add_neg_cancel, Real.cos_zero]; ring),
    ← mul_sum, ← integral_finsetSum _ fun y _ => (P t y).1 x, KW, KW, ← integral_add (KW_int ..) (KW_int ..)]
  congr 2; ext z
  --> z : P2  ⊢ (long)
  trans sp (tm (p + t)) (-(tm (p + t) * ph z.2)) (fun x e => vF (ta (p + t) (1 - s)) x e * vF k x e) z.1 * ker rk z * (x z.2 * vF (ta (p + t) s) (ss z.2) (et z.2))
  --> ⊢ (tp (p + t) s 0).2.f z.1 * (ro k 0).f z.1 * (x.f z.2 * (tp (p + t) s 0).1.f z.2) * ker rk z + (tp (p + t) s 1).2.f z.1 * (ro k 0).f z.1 * (x.f z.2 * (tp (p + t) s 1).1.f z.2) * ker rk z = sp (↑(tm (p + t))) (-(↑(tm (p + t)) * ph z.2)) (fun x e => vF (ta (p + t) (1 - s)) x e * vF k x e) z.1 * ker rk z * (x.f z.2 * vF (ta (p + t) s) (ss z.2) (et z.2))
  · simp [tp, ro0, ro1, hk, sp, Real.cos_add]; ring
  by_cases h : rk = 0 <;> simp only [ker, ty, ny, h, if_true, if_false]
  --> h : rk = 0  ⊢ (long)
  · simp [rM, phs, fL, fR]
  --> h : ¬rk = 0  ⊢ (long)
  · rw [rr, r_exp, sum_mul]; sring

omit [Nodes] in
lemma sm_sp {m : ℕ} {G : ℝ → ℝ → ℝ} {u : Space → ℝ} (a : B0 2 fun x => F (ss x) (et x)) (b : B0 2 fun x => G (ss x) (et x)) (c : B0 0 u) {E : ℝ}
    (h : ∀ x, Reg x → |u x| ≤ E) : (∀ p : V2, Integrable fun z => p.1 z.1 * p.2 z.2 * (u z.1 * pg m F G z)) ∧
    Sm SS (fun p => ∫ z, p.1 z.1 * p.2 z.2 * (u z.1 * pg m F G z)) (E * √(∫ x, F (ss x) (et x) ^ 2) * √(∫ x, G (ss x) (et x) ^ 2)) := by
  obtain ⟨y, hy⟩ := (ae_cof reg_cof).exists
  --> y : Space;  hy : Reg y
  have E0 := (abs_nonneg _).trans (h y hy)
  --> E0 : 0 ≤ E
  have i : ∀ p : V2, Integrable fun z => p.1 z.1 * p.2 z.2 * (u z.1 * pg m F G z) := fun p =>
    (((pb_V p).mul ((PB.tp c.z (b0_const 1).z).mul ((PB.tp a.z b.z).mul (pb_dp m)))).cg fun z => by unfold pg; ring).int.1
  refine ⟨i, by positivity, fun d => ?_⟩
  --> d : FS V2  ⊢ |ev d fun p => …| ≤ … * … * nm SS d
  rw [ev_pair d i, nm, SS_fn, ← Real.sqrt_sq E0, mul_assoc √(E ^ 2), ← Real.sqrt_mul (integral_nonneg fun _ => sq_nonneg _),
    ← Real.sqrt_mul (sq_nonneg _), ← int_tp, ← integral_const_mul]
  --> ⊢ |∫ (z : P2), fn d z * (u z.1 * pg (↑m) F G z)| ≤ √(∫ (a : P2), E ^ 2 * (F (ss a.1) (et a.1) ^ 2 * G (ss a.2) (et a.2) ^ 2)) * √(∫ (z : P2), fn d z * fn d z)
  refine int_cs (Integrable.const_mul (Integrable.mul_prod (f := fun x => F (ss x) (et x) ^ 2) (g := fun x => G (ss x) (et x) ^ 2)
    (a.m00 a 4).cg.i0 (b.m00 b 4).cg.i0) _) ((pb_fn d).mul (pb_fn d)).int.1
    ((ae_fst reg_cof).mono fun z r => ⟨by positivity, mul_self_nonneg _, ?_⟩)
  --> z : P2;  r : Reg z.1
  --> ⊢ (fn d z * (u z.1 * pg (↑m) F G z)) ^ 2 ≤ E ^ 2 * (F (ss z.1) (et z.1) ^ 2 * G (ss z.2) (et z.2) ^ 2) * (fn d z * fn d z)
  have := pow_le_pow_left₀ (abs_nonneg _) (abs_mul_le (h _ r) (Real.abs_cos_le_one (m * dp z))) 2
  --> this : |u z.1 * Real.cos (↑m * dp z)| ^ 2 ≤ (E * 1) ^ 2
  rw [sq_abs] at this; unfold pg
  --> this : (u z.1 * Real.cos (↑m * dp z)) ^ 2 ≤ (E * 1) ^ 2
  --> ⊢ (fn d z * (u z.1 * (F (ss z.1) (et z.1) * G (ss z.2) (et z.2) * Real.cos (↑m * dp z)))) ^ 2 ≤ …
  linarith [mul_le_mul_of_nonneg_right this (sq_nonneg (fn d z * F (ss z.1) (et z.1) * G (ss z.2) (et z.2)))]
lemma sm_jfit {a b} (ha : mm a = 0) (hb : mm b = 0) (s p q n c)
    (h : ∀ t < n, tc (q + t) = tc (p + t) ∧ ta (q + t) (1 - s) = ta (p + t) (1 - s)) :
    Sm SS (fun x => ev (lst p n s) (fun y => (W x.1 y.1 (φ a) (φ a) + W x.1 y.1 (φ b) (φ b) - c * S x.1 y.1) * S x.2 y.2) - ev (lst q n s) (SS x))
      (Numerics.jfit s p q n a b c) := by
  let D := fun s e => vF a s e * vF a s e + vF b s e * vF b s e
  have dD : Den 0 9 102 51 D := ((Pol.le (den_vv a a) 0 9 102 51).add (Pol.le (den_vv b b) ..)).cg fun _ _ => add_mul ..
  have bU := (pol_pot (M := 0) (by omega) (on 0 D)).le 0 0 250 51
  --> bU : Pol 0 0 250 51 (potF 0 (on 0 D))
  have pF := fun t (l : t < n) => ((bU.sub ((Pol.const c).le ..)).mul (pol_v (ta (p + t) s))).sub ((pol_v (ta (q + t) s)).le _ _ _ _
    (by have := congrArg mm (h t l).2; simp only [mm_ta] at this ⊢; /-> t : ℕ;  l : t < n;  this : tm (q + t) = tm (p + t)  ⊢ 0 + tm (p + t) ≤ tm (q + t) ∧ (tm (q + t) + (0 + tm (p + t))) % 2 = 0 ∧ 0 + 8 ≤ 8 ∧ 52 ≤ 250 + 52 ∧ 23 ≤ 51 + 23 -/ omega))
  --> pF : ∀ t < n, Pol (0 + mm (ta (p + t) s)) (0 + 8) (250 + 52) (51 + 23) fun s_1 e => (potF 0 (on 0 D) s_1 e - c) * vF (ta (p + t) s) s_1 e - vF (ta (q + t) s) s_1 e
  have pe := fun y (r : Reg y) => pot1 dD (by omega) 0 r
  --> pe : ∀ (y : Space), Reg y → |Pot (sp (↑0) 0 D) y - sp (↑0) 0 (potF 0 (on 0 D)) y| ≤ erf (Numerics.ek 0) (on 0 D)
  unfold sp at pe; simp only [Nat.cast_zero, zero_mul, add_zero, Real.cos_zero, mul_one] at pe
  --> pe : ∀ (y : Space), Reg y → |Pot (fun x => D (ss x) (et x)) y - potF 0 (on 0 D) (ss y) (et y)| ≤ erf (Numerics.ek 0) (on 0 D)
  have bP := ((Pol.bd1 dD).le1 2).pot
  --> bP : B0 0 (Pot fun x => D (ss x) (et x))
  simp only [ev_lst, ← sum_sub_distrib]
  refine .sum _ fun t l => ?_
  --> t : ℕ;  l : t ∈ range n  ⊢ (long)
  rw [mem_range] at l
  --> l : t < n  ⊢ (long)
  obtain ⟨i1, s1⟩ := sm_sp (m := tm (p + t)) (F := fun x e => (potF 0 (on 0 D) x e - c) * vF (ta (p + t) s) x e - vF (ta (q + t) s) x e)
    ((pF t l).bd.le0 2) ((pol_v (ta (p + t) (1 - s))).bd.le0 2) (b0_const 1) (E := 1) (by simp)
  --> i1 : ∀ (p_1 : V2), Integrable (fun z => p_1.1.f z.1 * p_1.2.f z.2 * (1 * pg (↑(tm (p + t))) (fun x e => (potF 0 (on 0 D) x e - c) * vF (ta (p + t) s) x e - vF (ta (q + t) s) x e) (vF (ta (p + t) (1 - s))) z)) volume
  --> s1 : Sm SS (fun p_1 => ∫ (z : P2), p_1.1.f z.1 * p_1.2.f z.2 * (1 * pg (↑(tm (p + t))) (fun x e => (potF 0 (on 0 D) x e - c) * vF (ta (p + t) s) x e - vF (ta (q + t) s) x e) (vF (ta (p + t) (1 - s))) z)) (1 * √(∫ (x : Space), ((potF 0 (on 0 D) (ss x) (et x) - c) * vF (ta (p + t) s) (ss x) (et x) - vF (ta (q + t) s) (ss x) (et x)) ^ 2) * √(∫ (x : Space), vF (ta (p + t) (1 - s)) (ss x) (et x) ^ 2))
  --> ⊢ (long)
  obtain ⟨i2, s2⟩ := sm_sp (m := tm (p + t)) ((pol_v (ta (p + t) s)).bd.le0 2) ((pol_v (ta (p + t) (1 - s))).bd.le0 2) (bP.sub bU.bd) pe
  --> i2 : ∀ (p_1 : V2), Integrable (fun z => p_1.1.f z.1 * p_1.2.f z.2 * ((Pot (fun x => D (ss x) (et x)) z.1 - potF 0 (on 0 D) (ss z.1) (et z.1)) * pg (↑(tm (p + t))) (vF (ta (p + t) s)) (vF (ta (p + t) (1 - s))) z)) volume
  --> s2 : Sm SS (fun p_1 => ∫ (z : P2), p_1.1.f z.1 * p_1.2.f z.2 * ((Pot (fun x => D (ss x) (et x)) z.1 - potF 0 (on 0 D) (ss z.1) (et z.1)) * pg (↑(tm (p + t))) (vF (ta (p + t) s)) (vF (ta (p + t) (1 - s))) z)) (erf (Numerics.ek 0) (on 0 D) * √(∫ (x : Space), vF (ta (p + t) s) (ss x) (et x) ^ 2) * √(∫ (x : Space), vF (ta (p + t) (1 - s)) (ss x) (et x) ^ 2))
  --> ⊢ (long)
  refine (((s1.add s2).cmul (tc (p + t))).cg fun x => ?_).le (le_of_eq ?_)
  swap
  · have o := fun k => ov_eq (k := k) rfl
    --> o : ∀ (k : ℕ), ∫ (x : Space), vF k (ss x) (et x) * vF k (ss x) (et x) = ov k k  ⊢ (long)
    simp only [← sq] at o
    --> o : ∀ (k : ℕ), ∫ (x : Space), vF k (ss x) (et x) ^ 2 = ov k k  ⊢ (long)
    rw [o, o, one_mul, ← add_mul, Pol.quad0 (F := fun x e => ((potF 0 (on 0 D) x e - c) * vF (ta (p + t) s) x e - vF (ta (q + t) s) x e) ^ 2)
      (((((pF t l).mul (pF t l)).mul pol_jac).le 0 0 608 160).cg) 310 172]
    simp only [vg_eq]; simp only [v0_eq, ub_eq, yb_eq]; rfl
  --> x : V2  ⊢ (long)
  have w : ∀ y : V, W x.1 y (φ a) (φ a) + W x.1 y (φ b) (φ b) - c * S x.1 y = ∫ z, (Pot (fun x => D (ss x) (et x)) z - c) * (x.1 z * y z) := fun y => by
    --> y : V
    --> ⊢ W x.1 y (φ a) (φ a) + W x.1 y (φ b) (φ b) - c * (S x.1) y = ∫ (z : Space), (Pot (fun x => D (ss x) (et x)) z - c) * (x.1.f z * y.f z)
    have i := fun a : V => (((a.den a).le1 2).pot.m01 (x.1.den y) 3).i1
    --> i : ∀ (a : V), Integrable (fun x_1 => Pot (fun x => a.f x * a.f x) x_1 * (x.1.f x_1 * y.f x_1)) volume
    rw [W_sw, W_sw x.1, W_pot, W_pot, S_eq, ← integral_const_mul, ← integral_add' (i _) (i _), ← integral_sub ((i _).add (i _)) ((x.1.den y).i1.const_mul c)]
    --> ⊢ ∫ (a_1 : Space), ((fun x_1 => Pot (fun x => (φ a).f x * (φ a).f x) x_1 * (x.1.f x_1 * y.f x_1)) + fun x_1 => Pot (fun x => (φ b).f x * (φ b).f x) x_1 * (x.1.f x_1 * y.f x_1)) a_1 - c * (x.1.f a_1 * y.f a_1) = …
    congr 1; ext z
    --> z : Space  ⊢ … z - c * (x.1.f z * y.f z) = …
    rw [Pi.add_apply, ← add_mul, Pot, Pot, ← integral_add (((V.den _ _).le1 2).i1r z) (((V.den _ _).le1 2).i1r z)]
    --> ⊢ (∫ (a_1 : Space), (φ a).f a_1 * (φ a).f a_1 * ‖a_1 - z‖⁻¹ + (φ b).f a_1 * (φ b).f a_1 * ‖a_1 - z‖⁻¹) * (x.1.f z * y.f z) - c * (x.1.f z * y.f z) = …
    simp only [φ, sig ha, sig hb, Pot, D, add_mul, sub_mul]
  have j : ∀ y : V2, Integrable fun z : P2 => (Pot (fun x => D (ss x) (et x)) z.1 - c) * (x.1 z.1 * y.1 z.1) * (x.2 z.2 * y.2 z.2) := fun y =>
    ((bP.sub (b0_const c)).m01 (x.1.den y.1) 3).i1.mul_prod (x.2.den y.2).i1
  have k : ∀ y : V2, Integrable fun z : P2 => x.1 z.1 * y.1 z.1 * (x.2 z.2 * y.2 z.2) := fun y => (x.1.den y.1).i1.mul_prod (x.2.den y.2).i1
  rw [(h t l).1, ← mul_sub]
  simp only [w]; simp only [SS, S_eq, ← int_tp]
  rw [← integral_add (i1 x) (i2 x), ← integral_add' (j _) (j _), ← integral_add' (k _) (k _), ← integral_sub ((j _).add (j _)) ((k _).add (k _))]
  congr 2; ext z
  --> z : P2  ⊢ (long)
  have := congrArg mm (h t l).2; simp only [mm_ta] at this
  --> this : tm (q + t) = tm (p + t)  ⊢ (long)
  simp only [Pi.add_apply, tp, (h t l).2, ro0, ro1, mm_ta, this, pg, dp, mul_sub, Real.cos_sub]; ring

/-- A symmetry of the molecule, which acts on the azimuth as `p ↦ e * p + θ`. -/
structure Sym (R : Space ≃ₗᵢ[ℝ] Space) (e θ : ℝ) : Prop where
  s : e = 1 ∨ e = -1
  z : ∀ x, R x 2 = x 2
  w : ∀ x, ww (R x) = rho x * Complex.exp ((e * ph x + θ : ℝ) * Complex.I)
section
omit [Nodes]
variable {R : Space ≃ₗᵢ[ℝ] Space} {e θ : ℝ}
lemma sym_rot (θ) : ∃ R : Space ≃ₗᵢ[ℝ] Space, ⇑R = rotateAboutZ θ ∧ Sym R 1 θ := by
  obtain ⟨R, h⟩ := iso_of (rotateAboutZ θ) (fun x y => by ext i; /-> x y : Space;  i : Fin 3  ⊢ (rotateAboutZ θ (x + y)).ofLp i = (rotateAboutZ θ x + rotateAboutZ θ y).ofLp i -/ fin_cases i <;> simp [rotateAboutZ] <;> ring)
    (fun x y => by ext i; fin_cases i <;> simp [rotateAboutZ] <;> ring) fun x => by simp [rotateAboutZ]; ring_nf; rw [Real.sin_sq]; /-> x : Space  ⊢ Real.cos θ ^ 2 * x.ofLp 0 ^ 2 + Real.cos θ ^ 2 * x.ofLp 1 ^ 2 + x.ofLp 0 ^ 2 * (1 - Real.cos θ ^ 2) + (1 - Real.cos θ ^ 2) * x.ofLp 1 ^ 2 = x.ofLp 0 ^ 2 + x.ofLp 1 ^ 2 -/ ring
  --> R : Space ≃ₗᵢ[ℝ] Space;  h : ⇑R = rotateAboutZ θ
  refine ⟨R, h, .inl rfl, by simp [h, rotateAboutZ], fun x => Complex.ext ?_ ?_⟩ <;>
    simp only [Complex.re_ofReal_mul, Complex.im_ofReal_mul, Complex.exp_ofReal_mul_I_re, Complex.exp_ofReal_mul_I_im] <;>
    simp [h, rotateAboutZ, ww, Real.cos_add, Real.sin_add, ← rho_cos x, ← rho_sin x] <;> ring
lemma sym_ref : ∃ R : Space ≃ₗᵢ[ℝ] Space, ⇑R = (fun r => !₂[r 0, -r 1, r 2]) ∧ Sym R (-1) 0 := by
  obtain ⟨R, h⟩ := iso_of (fun r => !₂[r 0, -r 1, r 2]) (fun x y => by ext i; fin_cases i <;> simp; /-> x y : Space  ⊢ -y.ofLp 1 + -x.ofLp 1 = -x.ofLp 1 + -y.ofLp 1 -/ ring)
    (fun x y => by ext i; fin_cases i <;> simp) fun x => by simp
  --> R : Space ≃ₗᵢ[ℝ] Space;  h : ⇑R = fun r => !₂[r.ofLp 0, -r.ofLp 1, r.ofLp 2]
  refine ⟨R, h, .inr rfl, by simp [h], fun x => Complex.ext ?_ ?_⟩ <;>
    simp only [Complex.re_ofReal_mul, Complex.im_ofReal_mul, Complex.exp_ofReal_mul_I_re, Complex.exp_ofReal_mul_I_im] <;>
    simp [h, ww, rho_cos, rho_sin]
lemma Sym.rho (h : Sym R e θ) (x) : rho (R x) = rho x := by
  rw [Sol.rho, h.w, norm_mul, Complex.norm_exp_ofReal_mul_I]; /-> ⊢ ‖↑(Sol.rho x)‖ * 1 = Sol.rho x -/ simp [Sol.rho]
lemma Sym.dist (h : Sym R e θ) (x) : ‖R x - cA‖ = ‖x - cA‖ ∧ ‖R x - cB‖ = ‖x - cB‖ := by
  have : ∀ c, ‖R x - ax c‖ = ‖x - ax c‖ := fun c => by simp only [dist_ax, h.rho, h.z]
  exact ⟨this _, this _⟩
lemma Sym.se (h : Sym R e θ) (x) : ss (R x) = ss x ∧ et (R x) = et x := by simp [ss, et, h.dist]
lemma Sym.ob (h : Sym R e θ) (k a x) : (ob k a).f (R x) = vF k (ss x) (et x) * Real.cos (mm k * (e * ph x + θ) + a) := by
  rw [ob_f, sp, (h.se x).1, (h.se x).2]
  --> ⊢ vF k (ss x) (et x) * Real.cos (↑(mm k) * ph (R x) + a) = …
  by_cases m : mm k = 0
  --> m : mm k = 0
  · simp [m]
  --> m : ¬mm k = 0
  rcases (show 0 ≤ Sol.rho x from norm_nonneg _).eq_or_lt with r | r
  --> r : 0 = Sol.rho x
  · have := ss_pos x
    --> this : 0 < ss x
    rw [← rh_eq, rh, vr, eq_comm] at r
    --> r : 3 / 2 * (√(1 - ss x) * √(1 - et x ^ 2)) / ss x = 0
    simp only [div_eq_zero_iff, this.ne', mul_eq_zero, OfNat.ofNat_ne_zero, or_false, false_or] at r
    --> r : √(1 - ss x) = 0 ∨ √(1 - et x ^ 2) = 0
    rcases r with r | r <;> simp [vF, valC, bF, yF, r, m]
  --> r : 0 < Sol.rho x
  · rw [ph, h.w, Complex.arg_real_mul _ r, Complex.arg_exp_mul_I, toIocMod]
    --> ⊢ vF k (ss x) (et x) * Real.cos (↑(mm k) * (e * ph x + θ - toIocDiv Real.two_pi_pos (-Real.pi) (e * ph x + θ) • (2 * Real.pi)) + a) = …
    generalize toIocDiv _ _ (e * ph x + θ) = n
    --> n : ℤ  ⊢ vF k (ss x) (et x) * Real.cos (↑(mm k) * (e * ph x + θ - n • (2 * Real.pi)) + a) = …
    rw [← Real.cos_add_int_mul_two_pi _ (mm k * n)]; congr 2; simp; /-> ⊢ ↑(mm k) * (e * ph x + θ - ↑n * (2 * Real.pi)) + a + ↑(mm k) * ↑n * (2 * Real.pi) = ↑(mm k) * (e * ph x + θ) + a -/ ring
lemma Sym.sig (h : Sym R e θ) {k} (m : mm k = 0) (x) : (φ k).f (R x) = (φ k).f x := by simp only [φ, Sol.sig m, h.se]
lemma Sym.lst (h : Sym R e θ) (p n s) (z : P2) : fn (lst p n s) (R z.1, R z.2) = fn (lst p n s) z := by
  rw [fn_lst p n s z]; simp only [fn, ev_lst, tp, ro, h.ob, mm_ta, pg]
  refine sum_congr rfl fun t _ => ?_
  --> t : ℕ;  x✝ : t ∈ range n  ⊢ (long)
  rw [show Real.cos (tm (p + t) * dp z) = Real.cos (tm (p + t) * (e * ph z.1 + θ) - tm (p + t) * (e * ph z.2 + θ)) by
    rcases h.s with rfl | rfl; swap; rw [← Real.cos_neg]; /-> h : Sym R (-1) θ  ⊢ Real.cos (-(↑(tm (p + t)) * dp z)) = Real.cos (↑(tm (p + t)) * (-1 * ph z.1 + θ) - ↑(tm (p + t)) * (-1 * ph z.2 + θ)) -/ all_goals unfold dp; congr 1; ring]
  congr 1; simp [ang, Real.cos_add, Real.cos_sub]; ring
end

def row (i : ℕ) : V := ro (Numerics.fr i 0) (Numerics.fr i 1)
lemma rv_ap {k} (hk : mm k = 0) (x i j) (hi : mm (Numerics.fr i 0) ≤ 1) (hj : mm (Numerics.fr j 0) ≤ 1) :
    Ap (RW (φ k) (φ k) (row i) (row j) - if x = 0 then 0 else RW (row j) (φ k) (row i) (φ k)) fun md => Numerics.rv1 md k x i j := by
  simp only [row, Numerics.rv1]
  generalize Numerics.fr i 0 = a, Numerics.fr j 0 = b, Numerics.fr i 1 = t, Numerics.fr j 1 = u at *
  --> a b t u : ℕ;  hi : mm a ≤ 1;  hj : mm b ≤ 1
  --> ⊢ Ap (RW (φ k) (φ k) (ro a t) (ro b u) - if x = 0 then 0 else RW (ro b u) (φ k) (ro a t) (φ k)) fun md => if mm a = mm b then (if md = 0 then Numerics.an a t u else 1) * (Numerics.er md 1 0 k k a b + if x = 0 then 0 else Numerics.sg md (-1) * Numerics.er md 1 (mm a) b k a k) else 0
  by_cases h : mm a = mm b
  swap
  --> h : ¬mm a = mm b
  · obtain ⟨R, -, s⟩ := sym_rot Real.pi
    --> R : Space ≃ₗᵢ[ℝ] Space;  s : Sym R 1 Real.pi
    have e : ∀ a t x, (ro a t).f (R x) = (-1) ^ mm a * (ro a t).f x := fun a t x => by
      --> hi : mm a✝ ≤ 1;  h : ¬mm a✝ = mm b;  x : Space  ⊢ (ro a t).f (R x) = (-1) ^ mm a * (ro a t).f x
      rw [ro, s.ob, ob_f, sp, mul_add, add_right_comm, Real.cos_add_nat_mul_pi]; /-> ⊢ vF a (ss x) (et x) * ((-1) ^ mm a * Real.cos (↑(mm a) * (1 * ph x) + ang t)) = (-1) ^ mm a * (vF a (ss x) (et x) * Real.cos (↑(mm a) * ph x + ang t)) -/ ring_nf
    have z : ∀ F : P2 → ℝ, (∀ z : P2, F (R z.1, R z.2) = -F z) → ∫ z, F z = 0 := fun F h => by
      --> F : P2 → ℝ;  h : ∀ (z : P2), F (R z.1, R z.2) = -F z  ⊢ ∫ (z : P2), F z = 0
      have := int_iso R F; simp only [h, integral_neg] at this; /-> this : -∫ (a : P2), F a = ∫ (a : P2), F a -/ linarith
    have n : (-1 : ℝ) ^ mm a * (-1) ^ mm b = -1 := by rw [← pow_add, show mm a + mm b = 1 by omega, pow_one]
    rw [RW, RW, z, z]
    --> ⊢ Ap (0 - if x = 0 then 0 else 0) …
    · simp [Ap, h]
    --> ⊢ ∀ (z : P2), (ro b u).f (R z.1, R z.2).1 * (φ k).f (R z.1, R z.2).1 * ((ro a t).f (R z.1, R z.2).2 * (φ k).f (R z.1, R z.2).2) * rr (R z.1, R z.2) = -((ro b u).f z.1 * (φ k).f z.1 * ((ro a t).f z.2 * (φ k).f z.2) * rr z)
    all_goals intro z; simp only [e, s.sig hk, rr, ← map_sub, R.norm_map]; conv_rhs => rw [← neg_one_mul, ← n]
    --> z : P2
    --> ⊢ (-1) ^ mm b * (ro b u).f z.1 * (φ k).f z.1 * ((-1) ^ mm a * (ro a t).f z.2 * (φ k).f z.2) * ‖z.1 - z.2‖ = (-1) ^ mm a * (-1) ^ mm b * (… * ‖z.1 - z.2‖)
    all_goals ring
  --> h : mm a = mm b
  have p := coul1 1 (Pol.le (den_vv k k) 0 11 102 49) (Pol.le (den_vv a b) ..) (by omega)
    (k := fun p => Real.cos (mm a * p + ang t) * Real.cos (mm a * p + ang u)) (t := fun _ => 0) (by fun_prop) (by fun_prop)
    fun p => by simpa using abs_mul_le (Real.abs_cos_le_one _) (Real.abs_cos_le_one _)
  have q := coul1 1 (Pol.le (den_vv b k) (mm a) 11 102 49) (Pol.le (den_vv a k) ..) ((mm_le _).trans_lt (by omega))
    (k := fun p => Real.cos (mm a * p + ang t)) (t := fun _ => ang u) (by fun_prop) (by fun_prop) fun p => Real.abs_cos_le_one _
  --> q : Ap (∫ (z : P2), sp (↑(mm a)) (ang u) (fun s e => vF b s e * vF k s e) z.1 * (vF a (ss z.2) (et z.2) * vF k (ss z.2) (et z.2) * Real.cos (↑(mm a) * ph z.2 + ang t)) * ker 1 z) fun md => (if md = 0 then avg fun p => Real.cos (↑(mm a) * p + ang t) * Real.cos (↑(mm a) * p + ang u) else 1) * coul md 1 (mm a) (on 0 fun s e => vF b s e * vF k s e) (on 0 fun s e => vF a s e * vF k s e)
  simp only [Nat.cast_zero, zero_mul, add_zero, Real.cos_zero, mul_one, avg_cc, if_true, an_eq, ← er_eq] at p q
  --> p : Ap (∫ (z : P2), sp 0 0 (fun s e => vF k s e * vF k s e) z.1 * (vF a (ss z.2) (et z.2) * vF b (ss z.2) (et z.2) * (Real.cos (↑(mm a) * ph z.2 + ang t) * Real.cos (↑(mm a) * ph z.2 + ang u))) * ker 1 z) fun md => (if md = 0 then Numerics.an a t u else 1) * Numerics.er md 1 0 k k a b
  --> q : Ap … fun md => (if md = 0 then Numerics.an a t u else 1) * Numerics.er md 1 (mm a) b k a k
  simp only [if_pos h]
  --> ⊢ Ap … fun md => …
  have cg : ∀ {F G : P2 → ℝ} {f}, Ap (∫ z, F z) f → (∀ z, F z = G z) → Ap (∫ z, G z) f := fun h e => by rwa [← funext e]
  have p : Ap (RW (φ k) (φ k) (ro a t) (ro b u)) _ := cg p fun z => by
    --> z : P2
    --> ⊢ sp 0 0 (fun s e => vF k s e * vF k s e) z.1 * (vF a (ss z.2) (et z.2) * vF b (ss z.2) (et z.2) * (Real.cos (↑(mm a) * ph z.2 + ang t) * Real.cos (↑(mm a) * ph z.2 + ang u))) * ker 1 z = (φ k).f z.1 * (φ k).f z.1 * ((ro a t).f z.2 * (ro b u).f z.2) * rr z
    simp only [φ, sig hk]; simp only [ker, ro, ob_f, sp, h, one_ne_zero, if_false, zero_mul, add_zero, Real.cos_zero]; /-> ⊢ vF k (ss z.1) (et z.1) * vF k (ss z.1) (et z.1) * 1 * (… * (Real.cos (↑(mm b) * ph z.2 + ang t) * Real.cos (↑(mm b) * ph z.2 + ang u))) * rr z = vF k (ss z.1) (et z.1) * vF k (ss z.1) (et z.1) * (vF a (ss z.2) (et z.2) * Real.cos (↑(mm b) * ph z.2 + ang t) * (vF b (ss z.2) (et z.2) * Real.cos (↑(mm b) * ph z.2 + ang u))) * rr z -/ ring
  --> p : Ap (RW (φ k) (φ k) (ro a t) (ro b u)) …
  have q : Ap (RW (ro b u) (φ k) (ro a t) (φ k)) _ := cg q fun z => by
    --> z : P2
    --> ⊢ sp (↑(mm a)) (ang u) (fun s e => vF b s e * vF k s e) z.1 * (vF a (ss z.2) (et z.2) * vF k (ss z.2) (et z.2) * Real.cos (↑(mm a) * ph z.2 + ang t)) * ker 1 z = (ro b u).f z.1 * (φ k).f z.1 * ((ro a t).f z.2 * (φ k).f z.2) * rr z
    simp only [φ, sig hk]; simp only [ker, ro, ob_f, sp, h, one_ne_zero, if_false]; /-> ⊢ vF b (ss z.1) (et z.1) * vF k (ss z.1) (et z.1) * Real.cos (↑(mm b) * ph z.1 + ang u) * (… * Real.cos (↑(mm b) * ph z.2 + ang t)) * rr z = vF b (ss z.1) (et z.1) * Real.cos (↑(mm b) * ph z.1 + ang u) * vF k (ss z.1) (et z.1) * (vF a (ss z.2) (et z.2) * Real.cos (↑(mm b) * ph z.2 + ang t) * vF k (ss z.2) (et z.2)) * rr z -/ ring
  --> q : Ap (RW (ro b u) (φ k) (ro a t) (φ k)) …
  by_cases c : x = 0
  --> c : x = 0
  · simpa [c] using p
  --> c : ¬x = 0
  · have := p.add (q.cmul (-1))
    --> this : Ap (RW (φ k) (φ k) (ro a t) (ro b u) + -1 * RW (ro b u) (φ k) (ro a t) (φ k)) fun md => (if md = 0 then Numerics.an a t u else 1) * Numerics.er md 1 0 k k a b + Numerics.sg md (-1) * ((if md = 0 then Numerics.an a t u else 1) * Numerics.er md 1 (mm a) b k a k)
    simpa [Ap, c, Numerics.sg, mul_add, sub_eq_add_neg] using this

end Sol
end
end Prim2


/-! ## LinkA -/
section LinkA
open MeasureTheory Filter Finset
noncomputable section
namespace Sol
open Numerics (gs ge tc ta tm hc he hx hn oe oq sh am kp rM rX zX x4 w4 tt td)

def cen (c : ℕ) : Space := if c = 0 then cA else cB
lemma cen_or (c) : cen c = cA ∨ cen c = cB := by unfold cen; /-> ⊢ (if c = 0 then cA else cB) = cA ∨ (if c = 0 then cA else cB) = cB -/ split_ifs <;> simp
lemma cen_c (c) : Cen fun _ => cen c := .inr ⟨_, cen_or c, rfl⟩
section
variable (c : ℕ) (ζ : ℝ) [hζ : Fact (6 ≤ ζ)]
lemma ζ0 : 0 < ζ := by linarith [hζ.1]
def ho (a i : ℕ) (x : Space) : ℝ := (x 2 - cen c 2) ^ i * (‖x - cen c‖ ^ a * Real.exp (-ζ * ‖x - cen c‖))
lemma gr_ho (a i : ℕ) (k : ℕ) : Gr (k + 2) (ho c ζ a i) :=
  ((Gr.co' 2 _).pow i).mul (((Gr.dist (cen_or c)).pow a).mul (gr_exp (cen_or c) (ζ0 ζ) (k + 2 + a + i)) (k + 2 + i)) _
def ofH (e : ℕ → ℕ) : HF := atom (e 2) (gr_ho c ζ (e 0) (e 3) (e 2)) (gr_ho c ζ (e 1) (e 4) (e 2))
def ir (z : P2) : ℝ := ‖z.1 - cen c‖⁻¹ * ‖z.2 - cen c‖⁻¹ * (rr z)⁻¹
def mon (e : ℕ → ℕ) (z : P2) : ℝ := at3 (e 2) (ho c ζ (e 0) (e 3)) (ho c ζ (e 1) (e 4)) z
def Jm (x : HF) (e : ℕ → ℕ) : ℝ := ∫ z, x.f z * mon c ζ e z * ir c z
lemma Jm_hi (x : HF) (e) : HI (fun z => x.f z * mon c ζ e z * ir c z) (Jm c ζ x e) :=
  ⟨((x.l.1.mul (ofH c ζ e).l.1).mul (.tp (b1_inv (cen_or c)).o (b1_inv (cen_or c)).o)).int.2.congr
    (.of_forall fun z => mul_assoc ..), rfl⟩
def kH (u Z w e : ℝ) (x y : HF) : ℝ := u * k1 x y - Z * kV (fun _ => cen c) x y + w / 2 * kV id x y + e / 2 * kS x y
def kA (u Z w e : ℝ) (x y : HF) : ℝ := kH c u Z w e x y + kH c u Z w e x.sw y.sw
lemma kH_eq (u Z w e x) (E : ℕ → ℕ) : kH c u Z w e x (ofH c ζ E) =
    ∑ r ∈ range 10, oq r (E 0) (E 2) (E 3) ζ u Z w e * Jm c ζ x fun d => sh r d (E d) := by
  have ae : ∀ᵐ z : P2, Rg z ∧ ‖z.1 - cen c‖ ≠ 0 ∧ ‖z.2 - cen c‖ ≠ 0 ∧ rr z ≠ 0 := by
    filter_upwards [rg_ae, ae_snd reg_cof] with z a b
    exact ⟨a, nne (a.1.ne (cen_or c)), nne (b.ne (cen_or c)), nne a.2⟩
  have h : kV (fun _ => cen c) x (ofH c ζ E) = Jm c ζ x (fun d => sh 2 d (E d)) ∧
      kV id x (ofH c ζ E) = Jm c ζ x (fun d => sh 9 d (E d)) ∧ kS x (ofH c ζ E) = Jm c ζ x fun d => sh 0 d (E d) := by
    refine ⟨?_, ?_, ?_⟩ <;> refine integral_congr_ae (ae.mono fun z ⟨_, _, _, r⟩ => ?_) <;>
      simp only [ofH, atom, mon, sh, at3, ho, ir, rr, id, Nat.reduceEqDiff, reduceIte, or_self, or_false, or_true, Nat.reduceGT, Nat.reduceLT, pow_succ] at r ⊢ <;> field_simp
  have k : k1 x (ofH c ζ E) = ∑ r ∈ range 10, oq r (E 0) (E 2) (E 3) ζ 1 0 0 0 * Jm c ζ x fun d => sh r d (E d) := by
    rw [← (HI.sum fun r _ => .cmul _ fun _ => Jm_hi c ζ x _).2, ofH, k1_atom]
    refine integral_congr_ae (ae.mono fun z ⟨r, r1, r2, r3⟩ => ?_)
    simp only [sum_range_succ, sum_range_zero, mon, sh, oq, Nat.reduceEqDiff, reduceIte, or_self, or_false, or_true, Nat.reduceGT, Nat.reduceLT]
    generalize E 0 = p, E 1 = q, E 2 = k, E 3 = n, E 4 = m
    have e : ∀ t, HasDerivAt (fun t => Real.exp (-ζ * t)) (Real.exp (-ζ * t) * (-ζ * 1)) t := fun t => ((hasDerivAt_id' t).const_mul _).exp
    have d1 := fun t => (hasDerivAt_pow p t).fun_mul (e t)
    have d2 := fun t => (((hasDerivAt_pow (p - 1) t).const_mul (p : ℝ)).fun_mul (e t)).fun_add ((hasDerivAt_pow p t).fun_mul ((e t).mul_const (-ζ * 1)))
    have ne := r.1.ne (cen_or c)
    have pz := fun i x => (PD.co (i := i) (x := x) 2).sub (.const (cen c 2))
    have p1 := fun i => (pz i z.1).comp (hasDerivAt_pow n _)
    have p2 := fun i => (PD.dist (i := i) ne).comp (d1 _)
    have e1 : gd (fun x => ‖x - cen c‖) (fun x => ‖x - cen c‖) z.1 = 1 := by simp only [gd, (PD.dist ne).pd, ← sq]; exact un_sq ne
    have e2 : ∑ i, at3 (k - 1) (pd i (ho c ζ p n)) (ho c ζ q m) z * un z.2 i z.1 = rr z ^ (k - 1) * ho c ζ q m z.2 * Real.exp (-ζ * ‖z.1 - cen c‖) * (rr z)⁻¹ *
        (n * (z.1 2 - cen c 2) ^ (n - 1) * ‖z.1 - cen c‖ ^ p * ((z.1 2 - cen c 2) - (z.2 2 - cen c 2)) + (z.1 2 - cen c 2) ^ n *
        (p * ‖z.1 - cen c‖ ^ (p - 1) - ζ * ‖z.1 - cen c‖ ^ p) * ‖z.1 - cen c‖⁻¹ * (‖z.1 - cen c‖ ^ 2 + rr z ^ 2 - ‖z.2 - cen c‖ ^ 2) / 2) := by
      simp only [at3, fun i => show pd i (ho c ζ p n) z.1 = _ from ((p1 i).mul (p2 i)).pd, Fin.sum_univ_three, un, rr, nsq, Fin.reduceEq, reduceIte]; ring
    have e3 : lap (ho c ζ p n) z.1 = _ := lap_mul ((Gr.co' 2 _).pow n) (((Gr.dist (cen_or c)).pow p).mul (gr_exp (cen_or c) (ζ0 ζ) 0) _ le_rfl) r.1
    rw [lap_comp (Gr.dist (cen_or c)) d1 d2 r.1, e1, lap_dist (cen_or c) r.1,
      lap_comp (Gr.co' 2 _) (hasDerivAt_pow n) (fun t => (hasDerivAt_pow (n - 1) t).const_mul (n : ℝ)) r.1] at e3
    rw [tat, e2]; simp only [at3, e3]
    simp only [gd, lap, fun i => (p1 i).pd, fun i => (p2 i).pd, fun i => funext fun x => (pz i x).pd, pd_const, Fin.reduceEq, reduceIte, ho, un, ir]
    clear * - r1 r2 r3
    generalize Real.exp (-ζ * ‖z.1 - cen c‖) = E1, Real.exp (-ζ * ‖z.2 - cen c‖) = E2, z.1 2 - cen c 2 = z1, z.2 2 - cen c 2 = z2, x.f z = X
    generalize ‖z.1 - cen c‖ = a, ‖z.2 - cen c‖ = b, rr z = u at *
    have h1 : ∀ (n : ℕ) (t : ℝ), t ≠ 0 → n * t ^ (n - 1) = n * t ^ n * t⁻¹ := fun n t h => by cases n <;> simp [pow_succ, mul_assoc, h]
    have h2 : p * (p - 1 : ℕ) * a ^ (p - 1 - 1) = p * (p - 1 : ℝ) * a ^ p * a⁻¹ ^ 2 := by
      rw [mul_assoc, h1 _ a r1]; cases p <;> simp; field_simp; ring
    have h4 : n * z1 ^ (n - 1) * z1 = n * z1 ^ n := by cases n <;> simp [pow_succ, mul_assoc]
    rw [show p + 1 - 2 = p - 1 by omega, show k + 1 - 2 = k - 1 by omega, show n - 2 = n - 1 - 1 by omega]
    simp only [Nat.cast_mul, Nat.cast_add, Nat.cast_one, Nat.cast_ofNat]
    linear_combination X * E1 * E2 * b ^ q * z2 ^ m * ((-(z1 ^ n)*(u ^ k)/2) * h2 + ((z1 ^ n)*(u ^ k)*a⁻¹*b*b⁻¹*(k : ℝ)*u*u⁻¹/2 + (z1 ^ n)*(u ^ k)*a⁻¹*b*b⁻¹*(n : ℝ)*u*u⁻¹ + (z1 ^ n)*(u ^ k)*a⁻¹*b*b⁻¹*(p : ℝ)*u*u⁻¹/2 + (z1 ^ n)*(u ^ k)*a⁻¹*b*b⁻¹*u*u⁻¹/2 - (z1 ^ n)*(u ^ k)*a⁻¹ + (z1 ^ n)*(u ^ k)*ζ - (z1 ^ n)*(u ^ (k - 1))*a^2*a⁻¹*(k : ℝ)*u⁻¹/2 - (z1 ^ n)*(u ^ (k - 1))*a⁻¹*b^3*b⁻¹*(k : ℝ)*u⁻¹/2 + (z1 ^ n)*(u ^ (k - 1))*a⁻¹*b^2*(k : ℝ)*u⁻¹/2 - (z1 ^ n)*(u ^ (k - 1))*a⁻¹*(k : ℝ)*u^2*u⁻¹/2 - (z1 ^ (n - 1))*(u ^ k)*a⁻¹*(n : ℝ)*z1) * h1 p a r1 + (-(z1 ^ n)*(a ^ p)*a^2*a⁻¹^2*(p : ℝ)*u⁻¹/2 - (z1 ^ n)*(a … (2820 more characters)
  rw [kH, k, h.1, h.2.1, h.2.2]
  simp only [sum_range_succ, sum_range_zero, oq, Nat.reduceEqDiff, reduceIte]; ring
def hlist (p n : ℕ) : FS HF := (List.range n).map fun t => (hc (p + t), ofH c ζ (he (p + t)))
lemma kA_eq (u Z w e x p n) : ev (hlist c ζ p n) (kA c u Z w e x) =
    ∑ t ∈ range n, ∑ q ∈ range 20, Numerics.of (p + t) q ζ u Z w e * Jm c ζ x (oe (p + t) q) := by
  rw [hlist, ev_range]; refine sum_congr rfl fun t _ => ?_
  --> t : ℕ;  x✝ : t ∈ range n  ⊢ hc (p + t) * kA c u Z w e x (ofH c ζ (he (p + t))) = …
  have : (ofH c ζ (he (p + t))).sw = ofH c ζ fun d => he (p + t) (Numerics.sw d) := atom_sw ..
  rw [kA, this, kH_eq, kH_eq, sum_range_add _ 10 10, mul_add, mul_sum, mul_sum]
  unfold oe Numerics.of
  congr 1 <;> refine sum_congr rfl fun r h => ?_
  --> r : ℕ;  h : r ∈ range 10
  --> ⊢ hc (p + t) * (oq r (he (p + t) 0) (he (p + t) 2) (he (p + t) 3) ζ u Z w e * Jm c ζ x fun d => sh r d (he (p + t) d)) = (hc (p + t) * if r < 10 then oq r (he (p + t) 0) (he (p + t) 2) (he (p + t) 3) ζ u Z w e else oq (r - 10) (he (p + t) 1) (he (p + t) 2) (he (p + t) 4) ζ u Z w e) * Jm c ζ x fun c => if r < 10 then sh r c (he (p + t) c) else sh (r - 10) (Numerics.sw c) (he (p + t) c)
  · simp only [if_pos (mem_range.1 h), mul_assoc]
  --> r : ℕ;  h : r ∈ range 10  ⊢ (long)
  simp only [if_neg (show ¬10 + r < 10 by omega), Nat.add_sub_cancel_left, ← mul_assoc]
  --> ⊢ (hc (p + t) * oq r (he (p + t) (Numerics.sw 0)) (he (p + t) (Numerics.sw 2)) (he (p + t) (Numerics.sw 3)) ζ u Z w e * Jm c ζ x.sw fun d => sh r d (he (p + t) (Numerics.sw d))) = hc (p + t) * oq r (he (p + t) 1) (he (p + t) 2) (he (p + t) 4) ζ u Z w e * Jm c ζ x fun c => sh r (Numerics.sw c) (he (p + t) c)
  congr 1; rw [Jm, ← int_swap]; congr 1; ext z
  --> z : P2
  --> ⊢ x.sw.f (Prod.swap z) * mon c ζ (fun d => sh r d (he (p + t) (Numerics.sw d))) (Prod.swap z) * ir c (Prod.swap z) = x.f z * mon c ζ (fun c => sh r (Numerics.sw c) (he (p + t) c)) z * ir c z
  simp [HF.sw, mon, at3, ir, Numerics.sw]; ring
def deg (e : ℕ → ℕ) : ℕ := e 0 + e 1 + e 2 + e 3 + e 4
def mom (w : ℕ) (e f : ℕ → ℕ) : ℝ := am (e 3 + f 3) (e 4 + f 4) (e 0 + f 0) (e 1 + f 1) (e 2 + f 2) * gam w (2 * ζ) (deg fun d => e d + f d)
lemma mon_hi {w} (hw : w ≤ 2) (e f) (h : deg e + deg f ≤ 45) :
    HI (fun z => mon c ζ e z * mon c ζ f z * ir c z * (‖z.1 - cen c‖ + ‖z.2 - cen c‖)⁻¹ ^ w) (mom ζ w e f) := by
  have := zM_eq hw (mul_pos two_pos (ζ0 ζ)) (e 3 + f 3) (e 4 + f 4) (e 0 + f 0) (e 1 + f 1) (e 2 + f 2) _ rfl (by unfold deg at h; /-> h : e 0 + e 1 + e 2 + e 3 + e 4 + (f 0 + f 1 + f 2 + f 3 + f 4) ≤ 45  ⊢ e 0 + f 0 + (e 1 + f 1) + (e 2 + f 2) + (e 3 + f 3) + (e 4 + f 4) ≤ 45 -/ omega)
  --> this : HI (zM w (2 * ζ) (e 0 + f 0) (e 1 + f 1) (e 2 + f 2) (e 3 + f 3) (e 4 + f 4)) (am (e 3 + f 3) (e 4 + f 4) (e 0 + f 0) (e 1 + f 1) (e 2 + f 2) * gam w (2 * ζ) (e 0 + f 0 + (e 1 + f 1) + (e 2 + f 2) + (e 3 + f 3) + (e 4 + f 4)))
  have mp := (measurePreserving_sub_right volume (cen c)).prod (measurePreserving_sub_right volume (cen c))
  --> mp : MeasurePreserving (Prod.map (fun x => x - cen c) fun x => x - cen c) (volume.prod volume) (volume.prod volume)
  have em := (Homeomorph.subRight (cen c, cen c)).measurableEmbedding
  --> em : MeasurableEmbedding ⇑(Homeomorph.subRight (cen c, cen c))
  refine HI.cg ⟨(mp.integrable_comp_emb em).2 this.1, (mp.integral_comp em _).trans this.2⟩ (fun z => ?_) rfl
  --> z : P2
  --> ⊢ … = (zM w (2 * ζ) (e 0 + f 0) (e 1 + f 1) (e 2 + f 2) (e 3 + f 3) (e 4 + f 4) ∘ Prod.map (fun x => x - cen c) fun x => x - cen c) z
  simp only [Function.comp, Prod.map, zM, sM, Sol.hw, mon, at3, ho, ir, rr, sub_sub_sub_cancel_right, PiLp.sub_apply]
  rw [show ∀ a b : ℝ, -(2 * ζ * (a + b)) = -ζ * a + -ζ * a + -ζ * b + -ζ * b by intros; /-> ⊢ -(2 * ζ * (a✝ + b✝)) = -ζ * a✝ + -ζ * a✝ + -ζ * b✝ + -ζ * b✝ -/ ring]
  simp only [Real.exp_add]; ring
lemma hb_eq (u e p n) (h : ∀ t < n, deg (he (p + t)) ≤ 22 ∧ ∀ q < 20, deg (oe (p + t) q) ≤ 23) :
    bil (kA c u 0 0 e) (hlist c ζ p n) (hlist c ζ p n) = Numerics.hb p n ζ u e := by
  simp only [bil, kA_eq, ev_sum, ev_mul]
  --> ⊢ (∑ x ∈ range n, ∑ x_1 ∈ range 20, Numerics.of (p + x) x_1 ζ u 0 0 e * ev (hlist c ζ p n) fun x_2 => Jm c ζ x_2 (oe (p + x) x_1)) = Numerics.hb p n ζ u e
  refine sum_congr rfl fun t a => sum_congr rfl fun q b => ?_
  --> t : ℕ;  a : t ∈ range n;  q : ℕ;  b : q ∈ range 20  ⊢ (long)
  split_ifs with z
  --> z : Numerics.of (p + t) q ζ u 0 0 e = 0
  --> ⊢ (Numerics.of (p + t) q ζ u 0 0 e * ev (hlist c ζ p n) fun x => Jm c ζ x (oe (p + t) q)) = 0
  · simp [z]
  --> z : ¬Numerics.of (p + t) q ζ u 0 0 e = 0  ⊢ (long)
  rw [hlist, ev_range]
  refine congrArg _ (sum_congr rfl fun r d => congrArg _ ?_)
  --> r : ℕ;  d : r ∈ range n  ⊢ (long)
  rw [mem_range] at a b d
  --> a : t < n;  b : q < 20;  d : r < n  ⊢ (long)
  have := (mon_hi c ζ (w := 0) (by omega) _ _ (add_le_add (h r d).1 ((h t a).2 q b))).2
  --> this : ∫ (z : P2), (fun z => mon c ζ (he (p + r)) z * mon c ζ (oe (p + t) q) z * ir c z * (‖z.1 - cen c‖ + ‖z.2 - cen c‖)⁻¹ ^ 0) z = mom ζ 0 (he (p + r)) (oe (p + t) q)
  --> ⊢ (long)
  simp only [pow_zero, mul_one] at this; /-> this : ∫ (z : P2), mon c ζ (he (p + r)) z * mon c ζ (oe (p + t) q) z * ir c z = mom ζ 0 (he (p + r)) (oe (p + t) q)  ⊢ (long) -/ exact this
def kC (x y : HF) : ℝ := 4 * kV id x y + (kV (fun _ => cen c) x y + kV (fun _ => cen c) x.sw y.sw)
lemma sm_hr (Z p n l h N) (a : ∀ t < n + l, ∀ q < 20, hx (p + t) q < N ∧ ∀ d < 5, hn (h + hx (p + t) q) d = oe (p + t) q d)
    (b : ∀ v < N, deg (hn (h + v)) ≤ 22) :
    Sm (kC c) (fun x => ev (hlist c ζ p n) (kA c 1 Z 1 (Z ^ 2) x) + ev (hlist c ζ (p + n) l) (kA c 0 0 0 (-1) x)) √(Numerics.hr p n l h N ζ Z) := by
  let f := fun t q => if t < n then Numerics.of (p + t) q ζ 1 Z 1 (Z ^ 2) else Numerics.of (p + t) q ζ 0 0 0 (-1)
  let C := fun v => ∑ t ∈ range (n + l), if ∑ q ∈ range 20, (if hx (p + t) q = v then 1 else 0) = 0 then 0 else
    ∑ q ∈ range 20, if hx (p + t) q = v then f t q else 0
  have e : ∀ x, ev (hlist c ζ p n) (kA c 1 Z 1 (Z ^ 2) x) + ev (hlist c ζ (p + n) l) (kA c 0 0 0 (-1) x) = ∑ v ∈ range N, C v * Jm c ζ x (hn (h + v)) := by
    intro x
    --> x : HF
    trans ∑ t ∈ range (n + l), ∑ q ∈ range 20, f t q * Jm c ζ x (oe (p + t) q)
    --> ⊢ … = ∑ t ∈ range (n + l), ∑ q ∈ range 20, f t q * Jm c ζ x (oe (p + t) q)
    · rw [sum_range_add, kA_eq, kA_eq]; /-> ⊢ ∑ t ∈ range n, ∑ q ∈ range 20, Numerics.of (p + t) q ζ 1 Z 1 (Z ^ 2) * Jm c ζ x (oe (p + t) q) + ∑ t ∈ range l, ∑ q ∈ range 20, Numerics.of (p + n + t) q ζ 0 0 0 (-1) * Jm c ζ x (oe (p + n + t) q) = ∑ x_1 ∈ range n, ∑ q ∈ range 20, f x_1 q * Jm c ζ x (oe (p + x_1) q) + ∑ x_1 ∈ range l, ∑ q ∈ range 20, f (n + x_1) q * Jm c ζ x (oe (p + (n + x_1)) q) -/ congr 1 <;> refine sum_congr rfl fun t h => ?_ <;> simp [f, mem_range.1 h, add_assoc]
    --> ⊢ ∑ t ∈ range (n + l), ∑ q ∈ range 20, f t q * Jm c ζ x (oe (p + t) q) = …
    have : ∀ v, C v = ∑ t ∈ range (n + l), ∑ q ∈ range 20, if hx (p + t) q = v then f t q else 0 := fun v =>
      sum_congr rfl fun t _ => ite_eq_right_iff.2 fun z => (sum_eq_zero fun q m => if_neg (by simpa using sum_eq_zero_iff.1 z q m)).symm
    simp only [this, sum_mul]; rw [sum3]
    --> ⊢ … = ∑ i ∈ range (n + l), ∑ j ∈ range 20, ∑ l ∈ range N, (if hx (p + i) j = l then f i j else 0) * Jm c ζ x (hn (h + l))
    refine sum_congr rfl fun t i => sum_congr rfl fun q j => ?_
    --> t : ℕ;  i : t ∈ range (n + l);  q : ℕ;  j : q ∈ range 20
    --> ⊢ f t q * Jm c ζ x (oe (p + t) q) = ∑ l ∈ range N, (if hx (p + t) q = l then f t q else 0) * Jm c ζ x (hn (h + l))
    obtain ⟨a1, a2⟩ := a t (mem_range.1 i) q (mem_range.1 j)
    --> a1 : hx (p + t) q < N;  a2 : ∀ d < 5, hn (h + hx (p + t) q) d = oe (p + t) q d
    simp [a1, Jm, mon, a2]
  let R := fun z => ∑ v ∈ range N, C v * mon c ζ (hn (h + v)) z
  have i1 : ∀ x : HF, HI (fun z => x.f z * (R z * ir c z)) (∑ v ∈ range N, C v * Jm c ζ x (hn (h + v))) := fun x =>
    (HI.sum fun r _ => .cmul _ fun _ => Jm_hi c ζ x _).cg (fun z => by simp only [R, sum_mul (range N), mul_sum (range N)]; sring) rfl
  have i2 : HI (fun z => R z * R z * (ir c z * (‖z.1 - cen c‖ + ‖z.2 - cen c‖)⁻¹ ^ 2)) (Numerics.hr p n l h N ζ Z) :=
    (HI.sum (n := N) fun v i => .cmul (C v) fun _ => .sum (n := N) fun r j => .cmul (C r) fun _ =>
      mon_hi c ζ le_rfl (hn (h + v)) (hn (h + r)) (by linarith [b r j, b v i])).cg
      (fun z => by simp only [R, sum_mul (range N), mul_sum (range N)]; sring) rfl
  refine ⟨Real.sqrt_nonneg _, fun d => ?_⟩
  --> d : FS HF  ⊢ |ev d fun x => …| ≤ √(Numerics.hr p n l h N ζ Z) * nm (kC c) d
  simp only [e, fun x => (i1 x).2.symm]
  --> ⊢ |ev d fun x => ∫ (z : P2), x.f z * (R z * ir c z)| ≤ √(Numerics.hr p n l h N ζ Z) * nm (kC c) d
  have i3 : ∀ x y : HF, HI (fun z => x.f z * y.f z * (4 * (rr z)⁻¹ + ‖z.1 - cen c‖⁻¹ + ‖z.2 - cen c‖⁻¹)) (kC c x y) := fun x y =>
    (HI.add (.cmul 4 fun _ => ⟨(x.l.1.mul y.l.1).int.2, rfl⟩) (.add ⟨(cen_c c).int (x.l.1.mul y.l.1), rfl⟩
      ⟨((cen_c c).int (x.r.1.mul y.r.1)).swap, int_swap fun z => x.f z.swap * y.f z.swap * ‖z.1 - cen c‖⁻¹⟩)).cg (fun z => by simp; ring) rfl
  rw [← (ev_int d fun x => (i1 x).1).2, nm, bil_congr fun x y => (i3 x y).2.symm, bil_int d d fun x y => (i3 x y).1, ← i2.2]
  --> ⊢ |∫ (a : P2), ev d fun x => x.f a * (R a * ir c a)| ≤ √(∫ (z : P2), (fun z => R z * R z * (ir c z * (‖z.1 - cen c‖ + ‖z.2 - cen c‖)⁻¹ ^ 2)) z) * √(∫ (a : P2), bil (fun x y => x.f a * y.f a * (4 * (rr a)⁻¹ + ‖a.1 - cen c‖⁻¹ + ‖a.2 - cen c‖⁻¹)) d d)
  refine int_cs i2.1 (ev_int d fun x => (ev_int d fun y => (i3 x y).1).1).1 ?_
  --> ⊢ ∀ᵐ (x : P2), 0 ≤ R x * R x * (ir c x * (‖x.1 - cen c‖ + ‖x.2 - cen c‖)⁻¹ ^ 2) ∧ 0 ≤ bil (fun x_1 y => x_1.f x * y.f x * (4 * (rr x)⁻¹ + ‖x.1 - cen c‖⁻¹ + ‖x.2 - cen c‖⁻¹)) d d ∧ (ev d fun x_1 => x_1.f x * (R x * ir c x)) ^ 2 ≤ R x * R x * (ir c x * (‖x.1 - cen c‖ + ‖x.2 - cen c‖)⁻¹ ^ 2) * bil (fun x_1 y => x_1.f x * y.f x * (4 * (rr x)⁻¹ + ‖x.1 - cen c‖⁻¹ + ‖x.2 - cen c‖⁻¹)) d d
  filter_upwards [rr_pos, ae_fst reg_cof, ae_snd reg_cof] with z u r s
  --> z : P2;  u : 0 < rr z;  r : Reg z.1;  s : Reg z.2
  --> ⊢ 0 ≤ R z * R z * (ir c z * (‖z.1 - cen c‖ + ‖z.2 - cen c‖)⁻¹ ^ 2) ∧ 0 ≤ bil (fun x y => x.f z * y.f z * (4 * (rr z)⁻¹ + ‖z.1 - cen c‖⁻¹ + ‖z.2 - cen c‖⁻¹)) d d ∧ (ev d fun x => x.f z * (R z * ir c z)) ^ 2 ≤ R z * R z * (ir c z * (‖z.1 - cen c‖ + ‖z.2 - cen c‖)⁻¹ ^ 2) * bil (fun x y => x.f z * y.f z * (4 * (rr z)⁻¹ + ‖z.1 - cen c‖⁻¹ + ‖z.2 - cen c‖⁻¹)) d d
  simp only [bil, ev_mul, ev_mul', ir, ← sq]
  --> ⊢ 0 ≤ R z ^ 2 * (‖z.1 - cen c‖⁻¹ * ‖z.2 - cen c‖⁻¹ * (rr z)⁻¹ * …) ∧ 0 ≤ (ev d fun x => x.f z) ^ 2 * … ∧ ((ev d fun x => x.f z) * (R z * (‖z.1 - cen c‖⁻¹ * ‖z.2 - cen c‖⁻¹ * (rr z)⁻¹))) ^ 2 ≤ R z ^ 2 * (‖z.1 - cen c‖⁻¹ * ‖z.2 - cen c‖⁻¹ * (rr z)⁻¹ * …) * ((ev d fun x => x.f z) ^ 2 * …)
  replace r := norm_pos_iff.2 (sub_ne_zero.2 (r.ne (cen_or c))); replace s := norm_pos_iff.2 (sub_ne_zero.2 (s.ne (cen_or c)))
  --> r : 0 < ‖z.1 - cen c‖;  s : 0 < ‖z.2 - cen c‖
  have t : |‖z.1 - cen c‖ - ‖z.2 - cen c‖| ≤ rr z := by simpa [rr] using abs_norm_sub_norm_le (z.1 - cen c) (z.2 - cen c)
  generalize ‖z.1 - cen c‖ = a, ‖z.2 - cen c‖ = b, rr z = u, R z = R, ev d (·.f z) = D at *
  --> i1 : ∀ (x : HF), HI (fun z => x.f z * (R✝ z * ir c z)) (∑ v ∈ range N, C v * Jm c ζ x (hn (h + v)))
  --> i2 : HI (fun z => R✝ z * R✝ z * (ir c z * (‖z.1 - cen c‖ + ‖z.2 - cen c‖)⁻¹ ^ 2)) (Numerics.hr p n l h N ζ Z)
  --> a b R D : ℝ;  u : 0 < u✝;  r : 0 < a;  s : 0 < b;  t : |a - b| ≤ u✝
  --> ⊢ 0 ≤ R ^ 2 * (a⁻¹ * b⁻¹ * u✝⁻¹ * (a + b)⁻¹ ^ 2) ∧ 0 ≤ D ^ 2 * (4 * u✝⁻¹ + a⁻¹ + b⁻¹) ∧ (D * (R * (a⁻¹ * b⁻¹ * u✝⁻¹))) ^ 2 ≤ R ^ 2 * (a⁻¹ * b⁻¹ * u✝⁻¹ * (a + b)⁻¹ ^ 2) * (D ^ 2 * (4 * u✝⁻¹ + a⁻¹ + b⁻¹))
  refine ⟨by positivity, by positivity, ?_⟩
  --> ⊢ (D * (R * (a⁻¹ * b⁻¹ * u✝⁻¹))) ^ 2 ≤ R ^ 2 * (a⁻¹ * b⁻¹ * u✝⁻¹ * (a + b)⁻¹ ^ 2) * (D ^ 2 * (4 * u✝⁻¹ + a⁻¹ + b⁻¹))
  have := (le_abs_self _).trans (abs_mul_le t (show |a - b| ≤ a + b from abs_le.2 ⟨by linarith, by linarith⟩))
  --> this : (a - b) * (a - b) ≤ u✝ * (a + b)
  field_simp; /-> ⊢ D ^ 2 * R ^ 2 * (a + b) ^ 2 ≤ D ^ 2 * R ^ 2 * (b * (a * 4 + u✝) + a * u✝) -/ linarith [mul_le_mul_of_nonneg_left this (sq_nonneg (D * R))]

end

end Sol
end
end LinkA


/-! ## Link -/
section Link
open MeasureTheory Filter Finset
noncomputable section
namespace Sol
open Numerics (gs ge tc ta tm hc he hx hn oe oq sh am kp rM rX zX x4 w4 tt td)

section
variable (c : ℕ) (ζ : ℝ) [hζ : Fact (6 ≤ ζ)]
omit hζ in
lemma rX_eq (x) : rX c (ss x) (et x) = ‖x - cen c‖ ∧ zX c (ss x) (et x) = x 2 - cen c 2 := by
  unfold rX zX cen; split_ifs
  --> h✝ : c = 0
  --> ⊢ Numerics.ra (ss x) (et x) = ‖x - cA‖ ∧ Numerics.zz (ss x) (et x) - 3 / 4 * -1 = x.ofLp 2 - cA.ofLp 2
  exacts [⟨ra_eq x, by rw [show Numerics.zz = zz from rfl, zz_eq]; simp [cA]; ring⟩, ⟨rb_eq x, by rw [show Numerics.zz = zz from rfl, zz_eq]; simp [cB]; /-> h✝ : ¬c = 0  ⊢ x.ofLp 2 - 0.205 - 3 / 4 = x.ofLp 2 - 0.955 -/ ring⟩]
def mF (m a i : ℕ) (s e : ℝ) := rX c s e ^ a * zX c s e ^ i * rh s e ^ m
def mJ (x y : ℕ) := gs 1 x ^ 5 * rX (1 - c) (gs 1 x) (ge 1 y)
def mB (d x y : ℕ) := |mJ c x y| * max |rX c (gs 1 x) (ge 1 y)| (max |zX c (gs 1 x) (ge 1 y)| |rh (gs 1 x) (ge 1 y)|) ^ d
def mM (m a i k : ℕ) := ∑ x ∈ range 53, ∑ y ∈ range 53, 3 / 2 * Real.pi * (eQ c ζ 0 x * eQ c ζ 1 y) * (mJ c x y * mF c m a i (gs 1 x) (ge 1 y)) * Numerics.v1 k x y
def mN (d k : ℕ) := ∑ x ∈ range 53, ∑ y ∈ range 53,
  3 / 2 * Real.pi * (eE c ζ 0 * |eQ c ζ 1 y| + (|eQ c ζ 0 x| + eE c ζ 0) * eE c ζ 1) * mB c d x y * |Numerics.v1 k x y|
def mH (d k : ℕ) := ∑ x ∈ range 53, ∑ y ∈ range 53, |3 / 2 * Real.pi * (eQ c ζ 0 x * eQ c ζ 1 y)| * mB c d x y * |Numerics.v1 k x y|
def mG (m a i k : ℕ) (s e : ℝ) := mF c m a i s e * vF k s e * Real.exp (-ζ * rX c s e) * (rX c s e)⁻¹
omit hζ in
lemma prod_err {a b x y e f p q : ℝ} (h : |a - x| ≤ e) (g : |b - y| ≤ f) (u : |x| ≤ p) (v : |y| ≤ q) : |a * b - x * y| ≤ e * q + (p + e) * f :=
  le_of_eq_of_le (congrArg _ (by ring)) (abs_add_le' (abs_mul_le h v) (abs_mul_le (abs_add_le' u h) g))
lemma mom1 (m a i k) (h : m + a + i < 13) : (B1 3 fun x => mG c ζ m a i k (ss x) (et x)) ∧ |mM c ζ m a i k| ≤ mH c ζ (m + a + i) k ∧
    ((m + Numerics.mm k) % 2 = 0 → |(∫ x, mG c ζ m a i k (ss x) (et x)) - mM c ζ m a i k| ≤ mN c ζ (m + a + i) k) := by
  have pw : ∀ {m F}, Pol m (-1) 0 1 F → ∀ n : ℕ, Pol (m * n) (-n) 0 n fun s e => F s e ^ n := fun {m F} p n => by
    --> h : m✝ + a + i < 13;  F : ℝ → ℝ → ℝ;  p : Pol m (-1) 0 1 F;  n : ℕ
    --> ⊢ Pol (m * n) (-↑n) 0 n fun s e => F s e ^ n
    induction n with
    --> ⊢ Pol (m * 0) (-↑0) 0 0 fun s e => F s e ^ 0
    | zero => simpa using Pol.const 1
    --> ih : Pol (m * n) (-↑n) 0 n fun s e => F s e ^ n
    --> ⊢ Pol (m * (n + 1)) (-↑(n + 1)) 0 (n + 1) fun s e => F s e ^ (n + 1)
    | succ n ih => exact ((ih.mul p).le _ _ _ _ (by rw [Nat.mul_succ]; omega)).cg
  have pr : ∀ c, Pol 0 (-1) 0 1 (rX c) := fun c => by unfold rX; split_ifs; /-> h✝ : c = 0  ⊢ Pol 0 (-1) 0 1 fun s e => Numerics.ra s e -/ exacts [pol_ra, pol_rb]
  have p : Pol (m + Numerics.mm k) (-4) 52 35 fun s e => mF c m a i s e * vF k s e :=
    ((((pw (pr c) a).mul (pw (F := zX c) (pol_zz.sub ((Pol.const _).le ..)) i)).mul (pw pol_rh m)).mul (pol_v k)).le ..
  have b : B1 3 fun x => mG c ζ m a i k (ss x) (et x) :=
    ((p.bd.m00 (gr_exp (cen_or c) (ζ0 ζ) 7).b0 3).m01 (b1_inv (cen_or c)) 3).cg fun x => by simp only [mG, rX_eq]
  have l : ∀ x y, |mJ c x y * mF c m a i (gs 1 x) (ge 1 y)| ≤ mB c (m + a + i) x y := fun x y => by
    --> x y : ℕ  ⊢ |mJ c x y * mF c m a i (gs 1 x) (ge 1 y)| ≤ mB c (m + a + i) x y
    refine abs_mul_le le_rfl ?_
    --> ⊢ |mF c m a i (gs 1 x) (ge 1 y)| ≤ max |rX c (gs 1 x) (ge 1 y)| (max |zX c (gs 1 x) (ge 1 y)| |rh (gs 1 x) (ge 1 y)|) ^ (m + a + i)
    unfold mF; generalize rX c _ _ = r, zX c _ _ = z, rh _ _ = q
    --> r z q : ℝ  ⊢ |r ^ a * z ^ i * q ^ m| ≤ max |r| (max |z| |q|) ^ (m + a + i)
    have w := fun t => @pw_le t (max |r| (max |z| |q|))
    --> w : ∀ (t : ℝ), |t| ≤ max |r| (max |z| |q|) → ∀ (n : ℕ), |t ^ n| ≤ max |r| (max |z| |q|) ^ n
    exact (abs_mul_le (abs_mul_le (w r (by simp) a) (w z (by simp) i)) (w q (by simp) m)).trans_eq (by ring)
  refine ⟨b, abs_sum_le fun x _ => abs_sum_le fun y _ => abs_mul_le (abs_mul_le le_rfl (l x y)) le_rfl, fun par => ?_⟩
  --> par : (m + Numerics.mm k) % 2 = 0
  --> ⊢ |(∫ (x : Space), mG c ζ m a i k (ss x) (et x)) - mM c ζ m a i k| ≤ mN c ζ (m + a + i) k
  obtain ⟨P, hP, e⟩ : ∃ P, PP 52 52 P ∧ ∀ s e, Dom s e → s ^ 5 * rX (1 - c) s e * (mF c m a i s e * vF k s e) = P s e := by
    rcases (((pol_s 5).mul (pr (1 - c))).mul p).le 0 0 62 36 with z | ⟨p, i, j, h1, h2, h3, h4⟩
    --> z : ∀ (s e : ℝ), Dom s e → (fun s e => s ^ 5 * rX (1 - c) s e * (mF c m a i s e * vF k s e)) s e = 0
    exacts [⟨_, .tp (.const 0) (.const 0), by simpa only [mul_zero, zpow_ofNat] using z⟩, ⟨p, h1.le _ _, by simpa [zpow_ofNat] using h4⟩]
  obtain ⟨U, u1, u2⟩ := wquad c ζ 0; obtain ⟨W, w1, w2⟩ := wquad c ζ 1
  --> U : ℕ → ℝ;  u1 : ∀ (j : ℕ), |U j - eQ c ζ 0 j| ≤ eE c ζ 0
  --> u2 : ∀ (f : ℝ → ℝ), P1 52 f → ∫ (x : ℝ) in -1..1, f x * yy c ζ 0 x = ∑ j ∈ range 53, U j * f (cx 53 j)
  --> W : ℕ → ℝ;  w1 : ∀ (j : ℕ), |W j - eQ c ζ 1 j| ≤ eE c ζ 1
  --> w2 : ∀ (f : ℝ → ℝ), P1 52 f → ∫ (x : ℝ) in -1..1, f x * yy c ζ 1 x = ∑ j ∈ range 53, W j * f (cx 53 j)
  have cG : Continuous fun q : ℝ × ℝ => P q.1 q.2 * yy c ζ 1 q.2 * yy c ζ 0 (2 * q.1 - 1) :=
    (hP.c.mul (yy_cont c ζ 1).snd').mul ((yy_cont c ζ 0).comp (by fun_prop))
  have I := prolate (mG c ζ m a i k) _ (fun _ => 1) cG (fun q hq => ?_) (b.i1.mul_const _)
  swap
  --> q : ℝ × ℝ;  hq : q ∈ box
  --> ⊢ P q.1 q.2 * yy c ζ 1 q.2 * yy c ζ 0 (2 * q.1 - 1) = mG c ζ m a i k q.1 q.2 * jac q.1 q.2
  · obtain ⟨s0, -, -, p1, p2⟩ := box_dom hq
    --> s0 : 0 < q.1;  p1 : 0 < ra q.1 q.2;  p2 : 0 < rb q.1 q.2
    have : -ζ * rX c q.1 q.2 = -(3 / 4 * ζ) * (1 - eg c * q.2) + -(3 / 2 * ζ) * (2 / (2 * q.1) - 1) := by
      unfold rX eg Numerics.ra Numerics.rb; /-> ⊢ (-ζ * if c = 0 then 3 / 4 * (2 / q.1 - 1 + q.2) else 3 / 4 * (2 / q.1 - 1 - q.2)) = -(3 / 4 * ζ) * (1 - (if c = 0 then -1 else 1) * q.2) + -(3 / 2 * ζ) * (2 / (2 * q.1) - 1) -/ split_ifs <;> ring
    rw [← e _ _ (box_dom hq), yy0 c ζ (by linarith), yy, if_neg one_ne_zero, mG, this, Real.exp_add, sub_add_cancel, jac]
    --> ⊢ q.1 ^ 5 * rX (1 - c) q.1 q.2 * (mF c m a i q.1 q.2 * vF k q.1 q.2) * Real.exp (-(3 / 4 * ζ) * (1 - eg c * q.2)) * (Real.exp (-(3 / 2 * ζ) * (2 / (2 * q.1) - 1)) / (2 * q.1 / 2) ^ 7) = mF c m a i q.1 q.2 * vF k q.1 q.2 * (Real.exp (-(3 / 4 * ζ) * (1 - eg c * q.2)) * Real.exp (-(3 / 2 * ζ) * (2 / (2 * q.1) - 1))) * (rX c q.1 q.2)⁻¹ * (ra q.1 q.2 * rb q.1 q.2 / q.1 ^ 2)
    generalize Real.exp (-(3 / 4 * ζ) * _) = E1, Real.exp (-(3 / 2 * ζ) * _) = E2
    --> E1 E2 : ℝ
    --> ⊢ … * E1 * (E2 / (2 * q.1 / 2) ^ 7) = mF c m a i q.1 q.2 * vF k q.1 q.2 * (E1 * E2) * (rX c q.1 q.2)⁻¹ * (ra q.1 q.2 * rb q.1 q.2 / q.1 ^ 2)
    simp only [rX, show Numerics.ra = ra from rfl, show Numerics.rb = rb from rfl]; /-> ⊢ (q.1 ^ 5 * if 1 - c = 0 then ra q.1 q.2 else rb q.1 q.2) * (mF c m a i q.1 q.2 * vF k q.1 q.2) * E1 * (E2 / (2 * q.1 / 2) ^ 7) = … * (if c = 0 then ra q.1 q.2 else rb q.1 q.2)⁻¹ * (ra q.1 q.2 * rb q.1 q.2 / q.1 ^ 2) -/ split_ifs <;> first | omega | field_simp
  --> I : ∫ (x : Space), mG c ζ m a i k (ss x) (et x) * 1 = (3 / 2 * ∫ (p : ℝ × ℝ) in box, P p.1 p.2 * yy c ζ 1 p.2 * yy c ζ 0 (2 * p.1 - 1)) * ∫ (t : ℝ) in -Real.pi..Real.pi, 1
  rw [box, Measure.volume_eq_prod, setIntegral_prod _ (box_int cG)] at I
  --> I : … = (3 / 2 * ∫ (x : ℝ) in Set.Ioo 0 1, ∫ (y : ℝ) in Set.Ioo (-1) 1, P (x, y).1 (x, y).2 * yy c ζ 1 (x, y).2 * yy c ζ 0 (2 * (x, y).1 - 1)) * ∫ (t : ℝ) in -Real.pi..Real.pi, 1
  simp only [mul_one, ← integral_Ioc_eq_integral_Ioo, ← intervalIntegral.integral_of_le zero_le_one,
    ← intervalIntegral.integral_of_le (show (-1 : ℝ) ≤ 1 by norm_num), intervalIntegral.integral_mul_const, fun s => w2 _ (hP.r s)] at I
  --> I : ∫ (x : Space), mG c ζ m a i k (ss x) (et x) = (3 / 2 * ∫ (x : ℝ) in 0..1, (∑ j ∈ range 53, W j * P x (cx 53 j)) * yy c ζ 0 (2 * x - 1)) * ∫ (t : ℝ) in -Real.pi..Real.pi, 1
  have s := intervalIntegral.integral_comp_mul_sub (a := 0) (b := 1) (fun x => (∑ j ∈ range 53, W j * P ((x + 1) / 2) (cx 53 j)) * yy c ζ 0 x) two_ne_zero 1
  --> s : ∫ (x : ℝ) in 0..1, (∑ j ∈ range 53, W j * P ((2 * x - 1 + 1) / 2) (cx 53 j)) * yy c ζ 0 (2 * x - 1) = 2⁻¹ • ∫ (x : ℝ) in 2 * 0 - 1..2 * 1 - 1, (∑ j ∈ range 53, W j * P ((x + 1) / 2) (cx 53 j)) * yy c ζ 0 x
  norm_num at s
  --> s : ∫ (x : ℝ) in 0..1, (∑ x_1 ∈ range 53, W x_1 * P x (cx 53 x_1)) * yy c ζ 0 (2 * x - 1) = 1 / 2 * ∫ (x : ℝ) in -1..1, …
  rw [s, u2 _ (P1.sum _ fun j _ => (hP.l (cx 53 j)).cmul (W j)).half, intervalIntegral.integral_const, smul_eq_mul,
    show ∀ p x : ℝ, 3 / 2 * (1 / 2 * x) * ((p - -p) * 1) = 3 / 2 * p * x by intros; ring] at I
  --> I : … = 3 / 2 * Real.pi * ∑ j ∈ range 53, U j * ∑ i ∈ range 53, W i * P ((cx 53 j + 1) / 2) (cx 53 i)
  simp only [I, mM, mul_sum, ← sum_sub_distrib]
  --> ⊢ |∑ x ∈ range 53, ∑ x_1 ∈ range 53, (3 / 2 * Real.pi * (U x * (W x_1 * P ((cx 53 x + 1) / 2) (cx 53 x_1))) - 3 / 2 * Real.pi * (eQ c ζ 0 x * eQ c ζ 1 x_1) * (mJ c x x_1 * mF c m a i (gs 1 x) (ge 1 x_1)) * Numerics.v1 k x x_1)| ≤ mN c ζ (m + a + i) k
  refine abs_sum_le fun x hx => abs_sum_le fun y hy => le_of_eq_of_le (congrArg _ ?_)
    (abs_mul_le (abs_mul_le (abs_mul_le (abs_of_pos (by positivity)).le (prod_err (u1 x) (w1 y) le_rfl le_rfl)) (l x y)) le_rfl)
  --> x : ℕ;  hx : x < 53;  y : ℕ;  hy : y < 53
  --> ⊢ 3 / 2 * Real.pi * (U x * (W y * P ((cx 53 x + 1) / 2) (cx 53 y))) - 3 / 2 * Real.pi * (eQ c ζ 0 x * eQ c ζ 1 y) * (mJ c x y * mF c m a i (gs 1 x) (ge 1 y)) * Numerics.v1 k x y = 3 / 2 * Real.pi * (U x * W y - eQ c ζ 0 x * eQ c ζ 1 y) * (mJ c x y * mF c m a i (gs 1 x) (ge 1 y)) * Numerics.v1 k x y
  rw [← sx, ← e (sx 53 x) (cx 53 y) (box_dom (node_box hx hy)), v1_eq, mJ, show gs 1 x = sx 53 x from rfl, show ge 1 y = cx 53 y from rfl]; /-> ⊢ 3 / 2 * Real.pi * (U x * (W y * (sx 53 x ^ 5 * rX (1 - c) (sx 53 x) (cx 53 y) * (mF c m a i (sx 53 x) (cx 53 y) * vF k (sx 53 x) (cx 53 y))))) - … * (sx 53 x ^ 5 * rX (1 - c) (sx 53 x) (cx 53 y) * mF c m a i (sx 53 x) (cx 53 y)) * vF k (sx 53 x) (cx 53 y) = … * (sx 53 x ^ 5 * rX (1 - c) (sx 53 x) (cx 53 y) * mF c m a i (sx 53 x) (cx 53 y)) * vF k (sx 53 x) (cx 53 y) -/ ring
omit hζ in
lemma kp_hi {F G : ℝ → ℝ → ℝ} (a : B1 3 fun x => F (ss x) (et x)) (b : B1 3 fun x => G (ss x) (et x)) (p m : ℕ) :
    HI (fun z => Real.cos (dp z) ^ p * pg m F G z) (kp p m * ((∫ x, F (ss x) (et x)) * ∫ x, G (ss x) (et x))) ∧
    |kp p m| ≤ 1 ∧ ((p + m) % 2 ≠ 0 → kp p m = 0) := by
  induction p generalizing m with
  --> ⊢ HI (fun z => Real.cos (dp z) ^ 0 * pg (↑m) F G z) (kp 0 m * …) ∧ |kp 0 m| ≤ 1 ∧ ((0 + m) % 2 ≠ 0 → kp 0 m = 0)
  | zero => rw [kp]; /-> ⊢ HI … ((if 0 < m then 0 else if 0 = 0 then 1 else (kp (0 - 1) (m + 1) + kp (0 - 1) (rM m 4)) / 2) * …) ∧ |if 0 < m then 0 else if 0 = 0 then 1 else (kp (0 - 1) (m + 1) + kp (0 - 1) (rM m 4)) / 2| ≤ 1 ∧ ((0 + m) % 2 ≠ 0 → (if 0 < m then 0 else if 0 = 0 then 1 else (kp (0 - 1) (m + 1) + kp (0 - 1) (rM m 4)) / 2) = 0) -/ exact ⟨HI.cg (int_pg m a b) (by simp) (by by_cases h : m = 0 <;> simp [h, Nat.pos_iff_ne_zero]), by cases m <;> simp⟩
  | succ p ih =>
    --> ih : ∀ (m : ℕ), HI (fun z => Real.cos (dp z) ^ p * pg (↑m) F G z) (kp p m * ((∫ (x : Space), F (ss x) (et x)) * ∫ (x : Space), G (ss x) (et x))) ∧ |kp p m| ≤ 1 ∧ ((p + m) % 2 ≠ 0 → kp p m = 0)
    --> ⊢ HI (fun z => Real.cos (dp z) ^ (p + 1) * pg (↑m) F G z) (kp (p + 1) m * …) ∧ |kp (p + 1) m| ≤ 1 ∧ ((p + 1 + m) % 2 ≠ 0 → kp (p + 1) m = 0)
    have r : rM m 4 = if m = 0 then 1 else m - 1 := rfl
    have : kp (p + 1) m = (kp p (m + 1) + kp p (rM m 4)) / 2 := by
      rw [kp]; by_cases h : p + 1 < m
      --> h : p + 1 < m
      --> ⊢ (if p + 1 < m then 0 else if p + 1 = 0 then 1 else (kp (p + 1 - 1) (m + 1) + kp (p + 1 - 1) (rM m 4)) / 2) = (kp p (m + 1) + kp p (rM m 4)) / 2
      · rw [if_pos h, kp, if_pos (by omega), kp, if_pos (by split_ifs at r <;> omega)]; /-> ⊢ 0 = (0 + 0) / 2 -/ simp
      --> h : ¬p + 1 < m
      --> ⊢ (if p + 1 < m then 0 else if p + 1 = 0 then 1 else (kp (p + 1 - 1) (m + 1) + kp (p + 1 - 1) (rM m 4)) / 2) = (kp p (m + 1) + kp p (rM m 4)) / 2
      · simp [h]
    obtain ⟨a1, a2, a3⟩ := ih (m + 1); obtain ⟨b1, b2, b3⟩ := ih (rM m 4)
    --> a1 : HI (fun z => Real.cos (dp z) ^ p * pg (↑(m + 1)) F G z) (kp p (m + 1) * ((∫ (x : Space), F (ss x) (et x)) * ∫ (x : Space), G (ss x) (et x)))
    --> a2 : |kp p (m + 1)| ≤ 1;  a3 : (p + (m + 1)) % 2 ≠ 0 → kp p (m + 1) = 0
    --> b1 : HI (fun z => Real.cos (dp z) ^ p * pg (↑(rM m 4)) F G z) (kp p (rM m 4) * ((∫ (x : Space), F (ss x) (et x)) * ∫ (x : Space), G (ss x) (et x)))
    --> b2 : |kp p (rM m 4)| ≤ 1;  b3 : (p + rM m 4) % 2 ≠ 0 → kp p (rM m 4) = 0
    rw [this]
    --> ⊢ HI … ((kp p (m + 1) + kp p (rM m 4)) / 2 * …) ∧ |(kp p (m + 1) + kp p (rM m 4)) / 2| ≤ 1 ∧ ((p + 1 + m) % 2 ≠ 0 → (kp p (m + 1) + kp p (rM m 4)) / 2 = 0)
    refine ⟨(HI.cmul (1 / 2) fun _ => a1.add b1).cg (fun z => ?_) (by ring), by rw [abs_div, abs_two]; /-> ⊢ |kp p (m + 1) + kp p (rM m 4)| / 2 ≤ 1 -/ linarith [abs_add_le' a2 b2],
      fun h => by rw [a3 (by omega), b3 (by split_ifs at r <;> omega)]; /-> h : (p + 1 + m) % 2 ≠ 0  ⊢ (0 + 0) / 2 = 0 -/ simp⟩
    --> z : P2
    --> ⊢ … = 1 / 2 * (Real.cos (dp z) ^ p * pg (↑(m + 1)) F G z + Real.cos (dp z) ^ p * pg (↑(rM m 4)) F G z)
    cases m <;> simp [r, pg, add_mul, Real.cos_add, Real.sin_add] <;> ring_nf
    --> r : rM (n✝ + 1) 4 = if n✝ + 1 = 0 then 1 else n✝ + 1 - 1
    --> this : kp (p + 1) (n✝ + 1) = (kp p (n✝ + 1 + 1) + kp p (rM (n✝ + 1) 4)) / 2
    --> a1 : HI (fun z => Real.cos (dp z) ^ p * pg (↑(n✝ + 1 + 1)) F G z) (kp p (n✝ + 1 + 1) * …)
    --> a2 : |kp p (n✝ + 1 + 1)| ≤ 1;  a3 : (p + (n✝ + 1 + 1)) % 2 ≠ 0 → kp p (n✝ + 1 + 1) = 0
    --> b1 : HI (fun z => Real.cos (dp z) ^ p * pg (↑(rM (n✝ + 1) 4)) F G z) (kp p (rM (n✝ + 1) 4) * …)
    --> b2 : |kp p (rM (n✝ + 1) 4)| ≤ 1;  b3 : (p + rM (n✝ + 1) 4) % 2 ≠ 0 → kp p (rM (n✝ + 1) 4) = 0
    --> ⊢ (long)
    rw [Real.sin_sq]; ring
omit hζ in
lemma Ap.skip {x f} (w : ℝ) (h : w ≠ 0 → Ap x f) : Ap (w * x) fun md => if w = 0 then 0 else Numerics.sg md w * f md := by
  by_cases z : w = 0; /-> z : w = 0 -/ exacts [by simp [Ap, z], by simpa only [if_neg z] using (h z).cmul w]
lemma hl_ap (x : HF) (π D p n q l u e) (hx : ∀ z, x.f z = rr z ^ π * fn (lst q l 0) z) (hD : D ≤ 13)
    (h : ∀ t < n, ∀ r < 20, Numerics.of (p + t) r ζ u 0 0 e = 0 ∨ oe (p + t) r 2 + π = 2 * (oe (p + t) r 2 / 2) + 1 ∧
      oe (p + t) r 0 + oe (p + t) r 3 + 2 * (oe (p + t) r 2 / 2) < D ∧ oe (p + t) r 1 + oe (p + t) r 4 + 2 * (oe (p + t) r 2 / 2) < D) :
    Ap (ev (hlist c ζ p n) (kA c u 0 0 e x)) fun md => Numerics.hl md c D p n q l ζ u e := by
  let Q := fun (F : P2 → ℝ) f => ∃ v, HI F v ∧ Ap v f
  have qs : ∀ n (F : ℕ → P2 → ℝ) (f : ℕ → ℕ → ℝ), (∀ i < n, Q (F i) (f i)) → Q (fun z => ∑ i ∈ range n, F i z) fun md => ∑ i ∈ range n, f i md := fun n F f h => by
    --> h✝ : ∀ t < n✝, ∀ r < 20, Numerics.of (p + t) r ζ u 0 0 e = 0 ∨ oe (p + t) r 2 + π = 2 * (oe (p + t) r 2 / 2) + 1 ∧ oe (p + t) r 0 + oe (p + t) r 3 + 2 * (oe (p + t) r 2 / 2) < D ∧ oe (p + t) r 1 + oe (p + t) r 4 + 2 * (oe (p + t) r 2 / 2) < D
    --> F : ℕ → P2 → ℝ;  f : ℕ → ℕ → ℝ;  h : ∀ i < n, Q (F i) (f i)
    --> ⊢ Q (fun z => ∑ i ∈ range n, F i z) fun md => ∑ i ∈ range n, f i md
    choose! v a b using h; /-> h : ∀ t < n✝, ∀ r < 20, Numerics.of (p + t) r ζ u 0 0 e = 0 ∨ oe (p + t) r 2 + π = 2 * (oe (p + t) r 2 / 2) + 1 ∧ oe (p + t) r 0 + oe (p + t) r 3 + 2 * (oe (p + t) r 2 / 2) < D ∧ oe (p + t) r 1 + oe (p + t) r 4 + 2 * (oe (p + t) r 2 / 2) < D;  v : ℕ → ℝ;  a : ∀ i < n, HI (F i) (v i);  b : ∀ i < n, Ap (v i) (f i) -/ exact ⟨_, .sum a, .sum b⟩
  let M := fun (md s m a i t : ℕ) => if md = 0 ∧ m + a + i < D ∧ kp m (tm (q + t)) ≠ 0 then ∑ x ∈ range 53, ∑ y ∈ range 53,
    (if m + a + i < D then 3 / 2 * Real.pi * (eQ c ζ 0 x * eQ c ζ 1 y) * (mJ c x y * mF c m a i (gs 1 x) (ge 1 y)) else 0) * Numerics.v1 (ta (q + t) s) x y else 0
  let B := fun (md m a i b j : ℕ) => if m + a + i < D ∧ m + b + j < D then (if md = 0 then
    ∑ t ∈ range l, tc (q + t) * kp m (tm (q + t)) * (M md 0 m a i t * M md 1 m b j t) else
    ∑ t ∈ range l, |tc (q + t)| * (mN c ζ (m + a + i) (ta (q + t) 0) * mH c ζ (m + b + j) (ta (q + t) 1) + (mH c ζ (m + a + i) (ta (q + t) 0) + mN c ζ (m + a + i) (ta (q + t) 0)) * mN c ζ (m + b + j) (ta (q + t) 1))) else 0
  have hB : ∀ m a i b j w, m + a + i < D → m + b + j < D → Q (fun z => w * ((rho z.1 * rho z.2 * Real.cos (dp z)) ^ m *
      (ho c ζ a i z.1 * ho c ζ b j z.2 * (‖z.1 - cen c‖⁻¹ * ‖z.2 - cen c‖⁻¹)) * fn (lst q l 0) z)) fun md => Numerics.sg md w * B md m a i b j := by
    intro m a i b j w h1 h2
    --> m a i b j : ℕ;  w : ℝ;  h1 : m + a + i < D;  h2 : m + b + j < D
    have m1 := fun t => mom1 c ζ m a i (ta (q + t) 0) (by omega); have m2 := fun t => mom1 c ζ m b j (ta (q + t) 1) (by omega)
    --> m1 : ∀ (t : ℕ), (B1 3 fun x => mG c ζ m a i (ta (q + t) 0) (ss x) (et x)) ∧ |mM c ζ m a i (ta (q + t) 0)| ≤ mH c ζ (m + a + i) (ta (q + t) 0) ∧ ((m + Numerics.mm (ta (q + t) 0)) % 2 = 0 → |(∫ (x : Space), mG c ζ m a i (ta (q + t) 0) (ss x) (et x)) - mM c ζ m a i (ta (q + t) 0)| ≤ mN c ζ (m + a + i) (ta (q + t) 0))
    --> m2 : ∀ (t : ℕ), (B1 3 fun x => mG c ζ m b j (ta (q + t) 1) (ss x) (et x)) ∧ |mM c ζ m b j (ta (q + t) 1)| ≤ mH c ζ (m + b + j) (ta (q + t) 1) ∧ ((m + Numerics.mm (ta (q + t) 1)) % 2 = 0 → |(∫ (x : Space), mG c ζ m b j (ta (q + t) 1) (ss x) (et x)) - mM c ζ m b j (ta (q + t) 1)| ≤ mN c ζ (m + b + j) (ta (q + t) 1))
    have k := fun t => kp_hi (m1 t).1 (m2 t).1 m (tm (q + t))
    --> k : ∀ (t : ℕ), HI (fun z => Real.cos (dp z) ^ m * pg (↑(tm (q + t))) (mG c ζ m a i (ta (q + t) 0)) (mG c ζ m b j (ta (q + t) 1)) z) (kp m (tm (q + t)) * ((∫ (x : Space), mG c ζ m a i (ta (q + t) 0) (ss x) (et x)) * ∫ (x : Space), mG c ζ m b j (ta (q + t) 1) (ss x) (et x))) ∧ |kp m (tm (q + t))| ≤ 1 ∧ ((m + tm (q + t)) % 2 ≠ 0 → kp m (tm (q + t)) = 0)
    refine ⟨_, .cmul w fun _ => (HI.sum (n := l) fun t _ => .cmul (tc (q + t)) fun _ => (k t).1).cg (fun z => ?_) rfl, .cmul w ?_⟩
    --> x✝ : w ≠ 0;  z : P2
    --> ⊢ … * fn (lst q l 0) z = ∑ i_1 ∈ range l, tc (q + i_1) * (Real.cos (dp z) ^ m * pg (↑(tm (q + i_1))) (mG c ζ m a i (ta (q + i_1) 0)) (mG c ζ m b j (ta (q + i_1) 1)) z)
    · simp only [fn_lst, mul_sum, pg, mG, mF, rX_eq, rh_eq, ho]; sring
    --> ⊢ Ap (∑ i_1 ∈ range l, tc (q + i_1) * (kp m (tm (q + i_1)) * ((∫ (x : Space), mG c ζ m a i (ta (q + i_1) 0) (ss x) (et x)) * ∫ (x : Space), mG c ζ m b j (ta (q + i_1) 1) (ss x) (et x)))) fun md => B md m a i b j
    simp only [Ap, B, M, h1, h2, and_self, if_true, one_ne_zero, if_false, ← sum_sub_distrib, true_and]
    refine abs_sum_le fun t _ => ?_
    --> t : ℕ;  x✝ : t < l  ⊢ (long)
    by_cases z : kp m (tm (q + t)) = 0
    --> z : kp m (tm (q + t)) = 0  ⊢ (long)
    · simp only [z, zero_mul, mul_zero, sub_self, abs_zero]; unfold mN mH mB eE; positivity
    --> z : ¬kp m (tm (q + t)) = 0  ⊢ (long)
    have par := not_not.1 (mt (k t).2.2 z)
    --> par : (m + tm (q + t)) % 2 = 0  ⊢ (long)
    rw [if_pos z, if_pos z, mul_assoc (tc _), ← mul_sub, ← mul_sub]
    exact abs_mul_le le_rfl ((abs_mul_le (k t).2.1 (prod_err ((m1 t).2.2 (by rwa [mm_ta])) ((m2 t).2.2 (by rwa [mm_ta])) (m1 t).2.1 (m2 t).2.1)).trans_eq (one_mul _))
  rw [kA_eq]
  --> ⊢ Ap (∑ t ∈ range n, ∑ q ∈ range 20, Numerics.of (p + t) q ζ u 0 0 e * Jm c ζ x (oe (p + t) q)) …
  refine .sum fun t ht => .sum fun r hr => ?_
  --> t : ℕ;  ht : t < n;  r : ℕ;  hr : r < 20  ⊢ (long)
  refine .skip _ fun z => ?_
  --> z : Numerics.of (p + t) r ζ u 0 0 e ≠ 0  ⊢ (long)
  obtain ⟨h1, h2, h3⟩ := (h t ht r hr).resolve_left z
  --> h1 : oe (p + t) r 2 + π = 2 * (oe (p + t) r 2 / 2) + 1
  --> h2 : oe (p + t) r 0 + oe (p + t) r 3 + 2 * (oe (p + t) r 2 / 2) < D
  --> h3 : oe (p + t) r 1 + oe (p + t) r 4 + 2 * (oe (p + t) r 2 / 2) < D  ⊢ (long)
  generalize oe (p + t) r = E at *
  --> E : ℕ → ℕ;  h1 : E 2 + π = 2 * (E 2 / 2) + 1;  h2 : E 0 + E 3 + 2 * (E 2 / 2) < D
  --> h3 : E 1 + E 4 + 2 * (E 2 / 2) < D  ⊢ (long)
  generalize E 2 / 2 = T at *
  --> T : ℕ;  h1 : E 2 + π = 2 * T + 1;  h2 : E 0 + E 3 + 2 * T < D;  h3 : E 1 + E 4 + 2 * T < D  ⊢ (long)
  obtain ⟨v, v1, v2⟩ := qs (T + 1) _ _ fun f _ => qs (f + 1) _ _ fun g _ => qs (T - f + 1) _ _ fun m _ =>
    hB m (E 0 + 2 * g) (E 3 + (T - f - m)) (E 1 + 2 * (f - g)) (E 4 + (T - f - m))
      (T.choose f * f.choose g * (T - f).choose m * (-2) ^ (T - f)) (by omega) (by omega)
  --> v : ℝ
  --> v1 : HI (fun z => ∑ i ∈ range (T + 1), ∑ i_1 ∈ range (i + 1), ∑ i_2 ∈ range (T - i + 1), ↑(T.choose i) * ↑(i.choose i_1) * ↑((T - i).choose i_2) * (-2) ^ (T - i) * ((rho z.1 * rho z.2 * Real.cos (dp z)) ^ i_2 * (ho c ζ (E 0 + 2 * i_1) (E 3 + (T - i - i_2)) z.1 * ho c ζ (E 1 + 2 * (i - i_1)) (E 4 + (T - i - i_2)) z.2 * (‖z.1 - cen c‖⁻¹ * ‖z.2 - cen c‖⁻¹)) * fn (lst q l 0) z)) v
  --> v2 : Ap v fun md => ∑ i ∈ range (T + 1), ∑ i_1 ∈ range (i + 1), ∑ i_2 ∈ range (T - i + 1), Numerics.sg md (↑(T.choose i) * ↑(i.choose i_1) * ↑((T - i).choose i_2) * (-2) ^ (T - i)) * B md i_2 (E 0 + 2 * i_1) (E 3 + (T - i - i_2)) (E 1 + 2 * (i - i_1)) (E 4 + (T - i - i_2))
  --> ⊢ (long)
  refine (congrArg (Ap · _) (v1.2.symm.trans (integral_congr_ae (rr_pos.mono fun z r0 => ?_)))).mp v2
  --> z : P2;  r0 : 0 < rr z
  --> ⊢ (fun z => ∑ i ∈ range (T + 1), ∑ i_1 ∈ range (i + 1), ∑ i_2 ∈ range (T - i + 1), ↑(T.choose i) * ↑(i.choose i_1) * ↑((T - i).choose i_2) * (-2) ^ (T - i) * ((rho z.1 * rho z.2 * Real.cos (dp z)) ^ i_2 * (ho c ζ (E 0 + 2 * i_1) (E 3 + (T - i - i_2)) z.1 * ho c ζ (E 1 + 2 * (i - i_1)) (E 4 + (T - i - i_2)) z.2 * (‖z.1 - cen c‖⁻¹ * ‖z.2 - cen c‖⁻¹)) * fn (lst q l 0) z)) z = x.f z * mon c ζ E z * ir c z
  trans (rr z ^ 2) ^ T * (ho c ζ (E 0) (E 3) z.1 * ho c ζ (E 1) (E 4) z.2 * (‖z.1 - cen c‖⁻¹ * ‖z.2 - cen c‖⁻¹) * fn (lst q l 0) z)
  --> ⊢ … = (rr z ^ 2) ^ T * (ho c ζ (E 0) (E 3) z.1 * ho c ζ (E 1) (E 4) z.2 * (‖z.1 - cen c‖⁻¹ * ‖z.2 - cen c‖⁻¹) * fn (lst q l 0) z)
  · rw [show rr z ^ 2 = (‖z.1 - cen c‖ ^ 2 + ‖z.2 - cen c‖ ^ 2) + -2 * (rho z.1 * rho z.2 * Real.cos (dp z) + (z.1 2 - cen c 2) * (z.2 2 - cen c 2)) by
      have : cen c 0 = 0 ∧ cen c 1 = 0 := by rcases cen_or c with h | h <;> simp [h, cA, cB]
      simp only [rr_sq, nsq, rho_sq, this]; ring, add_pow, sum_mul]
    --> ⊢ … = ∑ i ∈ range (T + 1), (‖z.1 - cen c‖ ^ 2 + ‖z.2 - cen c‖ ^ 2) ^ i * (-2 * (rho z.1 * rho z.2 * Real.cos (dp z) + (z.1.ofLp 2 - (cen c).ofLp 2) * (z.2.ofLp 2 - (cen c).ofLp 2))) ^ (T - i) * ↑(T.choose i) * …
    refine sum_congr rfl fun f _ => ?_
    --> f : ℕ;  x✝ : f ∈ range (T + 1)
    --> ⊢ ∑ i ∈ range (f + 1), ∑ i_1 ∈ range (T - f + 1), ↑(T.choose f) * ↑(f.choose i) * ↑((T - f).choose i_1) * (-2) ^ (T - f) * (… ^ i_1 * (ho c ζ (E 0 + 2 * i) (E 3 + (T - f - i_1)) z.1 * ho c ζ (E 1 + 2 * (f - i)) (E 4 + (T - f - i_1)) z.2 * (‖z.1 - cen c‖⁻¹ * ‖z.2 - cen c‖⁻¹)) * fn (lst q l 0) z) = … ^ f * … ^ (T - f) * ↑(T.choose f) * …
    rw [mul_pow (-2 : ℝ), add_pow, add_pow]; simp only [sum_mul (range (f + 1))]
    --> ⊢ … = ∑ i ∈ range (f + 1), (‖z.1 - cen c‖ ^ 2) ^ i * (‖z.2 - cen c‖ ^ 2) ^ (f - i) * ↑(f.choose i) * ((-2) ^ (T - f) * ∑ x ∈ range (T - f + 1), (rho z.1 * rho z.2 * Real.cos (dp z)) ^ x * ((z.1.ofLp 2 - (cen c).ofLp 2) * (z.2.ofLp 2 - (cen c).ofLp 2)) ^ (T - f - x) * ↑((T - f).choose x)) * ↑(T.choose f) * …
    refine sum_congr rfl fun g _ => ?_
    --> g : ℕ;  x✝ : g ∈ range (f + 1)
    --> ⊢ ∑ i ∈ range (T - f + 1), ↑(T.choose f) * ↑(f.choose g) * ↑((T - f).choose i) * (-2) ^ (T - f) * (… ^ i * (ho c ζ (E 0 + 2 * g) (E 3 + (T - f - i)) z.1 * ho c ζ (E 1 + 2 * (f - g)) (E 4 + (T - f - i)) z.2 * (‖z.1 - cen c‖⁻¹ * ‖z.2 - cen c‖⁻¹)) * fn (lst q l 0) z) = (‖z.1 - cen c‖ ^ 2) ^ g * (‖z.2 - cen c‖ ^ 2) ^ (f - g) * ↑(f.choose g) * … * ↑(T.choose f) * …
    simp only [mul_sum, sum_mul, ho, pow_add, pow_mul, mul_pow]; sring
  --> ⊢ (rr z ^ 2) ^ T * (ho c ζ (E 0) (E 3) z.1 * ho c ζ (E 1) (E 4) z.2 * (‖z.1 - cen c‖⁻¹ * ‖z.2 - cen c‖⁻¹) * fn (lst q l 0) z) = x.f z * mon c ζ E z * ir c z
  · have : rr z ^ π = (rr z ^ 2) ^ T * rr z / rr z ^ E 2 := by rw [← pow_mul, ← pow_succ, ← h1, pow_add]; /-> ⊢ rr z ^ π = rr z ^ E 2 * rr z ^ π / rr z ^ E 2 -/ field_simp
    simp only [hx, mon, at3, ir, this]; /-> ⊢ … = (rr z ^ 2) ^ T * rr z / rr z ^ E 2 * fn (lst q l 0) z * (rr z ^ E 2 * (ho c ζ (E 0) (E 3) z.1 * ho c ζ (E 1) (E 4) z.2)) * (‖z.1 - cen c‖⁻¹ * ‖z.2 - cen c‖⁻¹ * (rr z)⁻¹) -/ field_simp
end

end Sol
end
end Link


/-! ## ECheck -/
section ECheck
open MeasureTheory Filter Finset
noncomputable section
namespace Sol
open Numerics (mm fr rp psd eo ei)

lemma solve_ex {U} [AddCommGroup U] [Module ℝ U] [FiniteDimensional ℝ U] {n} (hn : Module.finrank ℝ U ≤ n) (l : V →ₗ[ℝ] U) (u : ℕ → V)
    (h : ∀ x : ℕ → ℝ, l (∑ i ∈ range n, x i • u i) = 0 → ∑ i ∈ range n, x i ^ 2 ≤ 0) (f) : ∃ x : ℕ → ℝ, l (f - ∑ i ∈ range n, x i • u i) = 0 := by
  let L := l.comp (Fintype.linearCombination ℝ fun i : Fin n => u i)
  have e : ∀ x, L x = l (∑ i ∈ range n, (if h : i < n then x ⟨i, h⟩ else 0) • u i) := fun x => by
    --> x : Fin n → ℝ  ⊢ L x = l (∑ i ∈ range n, (if h : i < n then x ⟨i, h⟩ else 0) • u i)
    rw [sum_range]; /-> ⊢ L x = l (∑ i, (if h : ↑i < n then x ⟨↑i, h⟩ else 0) • u ↑i) -/ simp [L, Fintype.linearCombination_apply]
  have i : Function.Injective L := (injective_iff_map_eq_zero L).2 fun x z => funext fun i => by
    --> x : Fin n → ℝ;  z : L x = 0;  i : Fin n  ⊢ x i = 0 i
    simpa using (single_le_sum (fun _ _ => sq_nonneg _) (mem_range.2 i.2)).trans (h _ ((e x).symm.trans z))
  obtain ⟨x, hx⟩ := (LinearMap.injective_iff_surjective_of_finrank_eq_finrank
    (le_antisymm (LinearMap.finrank_le_finrank_of_injective i) (by simpa))).1 i (l f)
  --> x : Fin n → ℝ;  hx : L x = l f
  exact ⟨_, by rw [map_sub, ← e x, hx, sub_self]⟩
lemma psd_form {n} {A : LinearMap.BilinForm ℝ V} {u : ℕ → V} {c : ℝ} (h : psd n fun i j => A (u i) (u j) - if i = j then c else 0) (x : ℕ → ℝ) :
    c * ∑ i ∈ range n, x i ^ 2 ≤ A (∑ i ∈ range n, x i • u i) (∑ i ∈ range n, x i • u i) := by
  refine sub_nonneg.1 ((h x).trans_eq ?_)
  --> ⊢ ∑ i ∈ range n, ∑ j ∈ range n, x i * (fun i j => (A (u i)) (u j) - if i = j then c else 0) i j * x j = … - c * ∑ i ∈ range n, x i ^ 2
  rw [map_sum A, LinearMap.sum_apply, mul_sum, ← sum_sub_distrib]
  --> ⊢ … = ∑ x_1 ∈ range n, ((A (x x_1 • u x_1)) (∑ i ∈ range n, x i • u i) - c * x x_1 ^ 2)
  refine sum_congr rfl fun i hi => ?_
  --> i : ℕ;  hi : i ∈ range n  ⊢ … = (A (x i • u i)) (∑ i ∈ range n, x i • u i) - c * x i ^ 2
  simp only [mul_sub, sub_mul, sum_sub_distrib, mul_ite, ite_mul, mul_zero, zero_mul, sum_ite_eq, hi, if_true, map_sum, map_smul, LinearMap.smul_apply, smul_eq_mul]
  --> ⊢ ∑ x_1 ∈ range n, x i * (A (u i)) (u x_1) * x x_1 - x i * c * x i = ∑ x_1 ∈ range n, x x_1 * (x i * (A (u i)) (u x_1)) - c * x i ^ 2
  congr 1 <;> sring
lemma hyd {y k} (hy : y = cA ∨ y = cB) (hk : 0 < k) {A : V → V → ℝ} (hA : ∀ f g, A f g = T f g + k ^ 2 / 2 * S f g - 5 * k * Vn y f g) {u : ℕ → V}
    (h : psd 30 fun i j => -A (u i) (u j) - if i = j then 1 else 0) (f) : 0 ≤ A f f + ∑ j ∈ range 30, A f (u j) ^ 2 := by
  obtain ⟨B, rfl⟩ : ∃ B : LinearMap.BilinForm ℝ V, A = fun f g => B f g := ⟨T + (k ^ 2 / 2) • S - (5 * k) • Vn y, funext₂ hA⟩
  --> ⊢ 0 ≤ (fun f g => (B f) g) f f + ∑ j ∈ range 30, (fun f g => (B f) g) f (u j) ^ 2
  obtain ⟨U, _, r, c⟩ := hyd_count hy hk
  --> U : Submodule ℝ V;  left✝ : FiniteDimensional ℝ ↥U;  r : Module.finrank ℝ ↥U ≤ 30
  --> c : ∀ (f : V), (∀ u ∈ U, ((Vn y) u) f = 0) → 5 * k * ((Vn y) f) f ≤ (T f) f + k ^ 2 / 2 * (S f) f
  replace c : ∀ f, (Vn y).flip.domRestrict₂ U f = 0 → 0 ≤ B f f := fun f z => by
    --> z : (LinearMap.domRestrict₂ (Vn y).flip U) f = 0  ⊢ 0 ≤ (B f) f
    linarith [hA f f, c f fun u m => LinearMap.congr_fun z ⟨u, m⟩]
  have p := psd_form (A := -B) h
  --> p : ∀ (x : ℕ → ℝ), 1 * ∑ i ∈ range 30, x i ^ 2 ≤ ((-B) (∑ i ∈ range 30, x i • u i)) (∑ i ∈ range 30, x i • u i)
  simp only [LinearMap.neg_apply] at p hA ⊢
  --> hA : ∀ (f g : V), (B f) g = (T f) g + k ^ 2 / 2 * (S f) g - 5 * k * ((Vn y) f) g
  --> p : ∀ (x : ℕ → ℝ), 1 * ∑ i ∈ range 30, x i ^ 2 ≤ -(B (∑ i ∈ range 30, x i • u i)) (∑ i ∈ range 30, x i • u i)
  --> ⊢ 0 ≤ (B f) f + ∑ x ∈ range 30, (B f) (u x) ^ 2
  obtain ⟨x, hx⟩ := solve_ex (by simpa using r) ((Vn y).flip.domRestrict₂ U) u (fun x z => by linarith [p x, c _ z]) f
  --> x : ℕ → ℝ;  hx : (LinearMap.domRestrict₂ (Vn y).flip U) (f - ∑ i ∈ range 30, x i • u i) = 0
  have a := c _ hx; have b := p x
  --> a : 0 ≤ (B (f - ∑ i ∈ range 30, x i • u i)) (f - ∑ i ∈ range 30, x i • u i)
  --> b : 1 * ∑ i ∈ range 30, x i ^ 2 ≤ -(B (∑ i ∈ range 30, x i • u i)) (∑ i ∈ range 30, x i • u i)
  have d := sum_nonneg (s := range 30) fun j _ => sq_nonneg (B f (u j) + x j)
  --> d : 0 ≤ ∑ i ∈ range 30, ((B f) (u i) + x i) ^ 2
  have e : B f (∑ i ∈ range 30, x i • u i) = ∑ i ∈ range 30, B f (u i) * x i := by simp [mul_comm]
  generalize ∑ i ∈ range 30, x i • u i = w at *
  --> w : V;  hx : (LinearMap.domRestrict₂ (Vn y).flip U) (f - w) = 0;  a : 0 ≤ (B (f - w)) (f - w)
  --> b : 1 * ∑ i ∈ range 30, x i ^ 2 ≤ -(B w) w;  e : (B f) w = ∑ i ∈ range 30, (B f) (u i) * x i
  simp only [add_sq, sum_add_distrib, mul_assoc, ← mul_sum] at d
  --> d : 0 ≤ ∑ x ∈ range 30, (B f) (u x) ^ 2 + 2 * ∑ i ∈ range 30, (B f) (u i) * x i + ∑ x_1 ∈ range 30, x x_1 ^ 2
  simp only [map_sub, LinearMap.sub_apply] at a
  --> a : 0 ≤ (B f) f - (B w) f - ((B f) w - (B w) w)
  linarith [show B w f = B f w by simp only [hA, T_symm w, S_symm w, Vn_symm y w]]
lemma schur {n} {A : LinearMap.BilinForm ℝ V} (s : ∀ f g, A f g = A g f) {w : ℕ → V} {c : ℝ} (hc : 0 < c)
    (h : psd n fun i j => A (w i) (w j) - if i = j then c else 0) (z : ∀ f, (∀ j < n, A f (w j) = 0) → 0 ≤ A f f) (f) : 0 ≤ A f f := by
  let l := LinearMap.pi fun j : Fin n => A.flip (w j)
  have a : ∀ f, l f = 0 → ∀ j < n, A f (w j) = 0 := fun f h j hj => congrFun h ⟨j, hj⟩
  have b : ∀ f (x : ℕ → ℝ), l f = 0 → A f (∑ i ∈ range n, x i • w i) = 0 := fun f x h => by
    --> x : ℕ → ℝ;  h : l f = 0  ⊢ (A f) (∑ i ∈ range n, x i • w i) = 0
    rw [map_sum]; /-> ⊢ ∑ x_1 ∈ range n, (A f) (x x_1 • w x_1) = 0 -/ exact sum_eq_zero fun j m => by simp [a f h j (mem_range.1 m)]
  obtain ⟨x, hx⟩ := solve_ex (n := n) (by simp) l w (fun x e => by nlinarith [psd_form h x, b _ x e]) f
  --> x : ℕ → ℝ;  hx : l (f - ∑ i ∈ range n, x i • w i) = 0
  have p := le_trans (by positivity : (0 : ℝ) ≤ _) (psd_form h x); have q := z _ (a _ hx); have r := b _ x hx
  --> p : 0 ≤ (A (∑ i ∈ range n, x i • w i)) (∑ i ∈ range n, x i • w i)
  --> q : 0 ≤ (A (f - ∑ i ∈ range n, x i • w i)) (f - ∑ i ∈ range n, x i • w i)
  --> r : (A (f - ∑ i ∈ range n, x i • w i)) (∑ i ∈ range n, x i • w i) = 0
  generalize ∑ i ∈ range n, x i • w i = u at *
  --> u : V;  hx : l (f - u) = 0;  p : 0 ≤ (A u) u;  q : 0 ≤ (A (f - u)) (f - u);  r : (A (f - u)) u = 0
  simp only [map_sub, LinearMap.sub_apply] at q r; /-> q : 0 ≤ (A f) f - (A u) f - ((A f) u - (A u) u);  r : (A f) u - (A u) u = 0 -/ linarith [s u f]
def oL (o : ℕ) (g : V) : V →ₗ[ℝ] ℝ := ⟨⟨fun f => oform o f g, fun a b => by
  --> ⊢ oform o (a + b) g = oform o a g + oform o b g
  simp only [oform, V.add_f, add_mul]; exact integral_add (a.b.m01 (g.gr.bop o) 3).i1 (b.b.m01 (g.gr.bop o) 3).i1⟩, fun c a => by
  --> ⊢ { toFun := fun f => oform o f g, map_add' := ⋯ }.toFun (c • a) = (RingHom.id ℝ) c • { toFun := fun f => oform o f g, map_add' := ⋯ }.toFun a
  simp [oform, mul_assoc, integral_const_mul]⟩
@[simp] lemma oL_eq (o g f) : oL o g f = oform o f g := rfl
def gram (o k t r l u : ℕ) : ℝ := if mm k = mm l then Numerics.an k t u * ∑ i ∈ range 53, ∑ j ∈ range 53,
  Numerics.qw i j * (Numerics.wj 1 i j * Numerics.f1 o k i j * Numerics.f1 r l i j) else 0
lemma dual_sum (n) (z : ℕ → ℝ) (o k t : ℕ → ℕ) (f : V) : (∑ a ∈ range n, z a * oform (o a) f (ro (k a) (t a))) ^ 2 ≤
    (∑ a ∈ range n, ∑ b ∈ range n, z a * gram (o a) (k a) (t a) (o b) (k b) (t b) * z b) * OM f f := by
  let F := fun a => oper (o a) (ro (k a) (t a))
  have bF : ∀ a, B1 2 (F a) := fun a => (V.gr _).bop _
  have I : ∀ a b, (Integrable fun x => wj x * F a x * F b x) ∧ ∫ x, wj x * F a x * F b x = gram (o a) (k a) (t a) (o b) (k b) (t b) := fun a b => by
    --> a b : ℕ
    --> ⊢ Integrable (fun x => wj x * F a x * F b x) volume ∧ ∫ (x : Space), wj x * F a x * F b x = …
    have d := den_oo (o a) (k a) (o b) (k b)
    --> d : Den (mm (k a) + mm (k b)) 8 104 52 fun s e => 2 / 3 * (ra s e * rb s e) * oF (o a) (k a) s e * oF (o b) (k b) s e
    have e : (fun x => wj x * F a x * F b x) =ᵐ[volume] fun x => sp (mm (k a)) (ang (t a)) (fun s e => 2 / 3 * (ra s e * rb s e) * oF (o a) (k a) s e) x *
        sp (mm (k b)) (ang (t b)) (oF (o b) (k b)) x := ae_cof (reg_cof.mono fun x h => by simp only [F, ro, oper_ob _ _ _ h, sp, wj, ra_eq, rb_eq]; /-> x : Space;  h : Reg x  ⊢ 2 / 3 * (‖x - cA‖ * ‖x - cB‖) * (oF (o a) (k a) (ss x) (et x) * Real.cos (↑(mm (k a)) * ph x + ang (t a))) * (oF (o b) (k b) (ss x) (et x) * Real.cos (↑(mm (k b)) * ph x + ang (t b))) = 2 / 3 * (‖x - cA‖ * ‖x - cB‖) * oF (o a) (k a) (ss x) (et x) * Real.cos (↑(mm (k a)) * ph x + ang (t a)) * (oF (o b) (k b) (ss x) (et x) * Real.cos (↑(mm (k b)) * ph x + ang (t b))) -/ ring)
    refine ⟨((((b0_ang (k := fun p => Real.cos (mm (k a) * p + ang (t a)) * Real.cos (mm (k b) * p + ang (t b)))).m01 (Pol.bd1 d) 3).cg
      fun x => by simp only [sp]; ring).i1).congr e.symm, (integral_congr_ae e).trans ?_⟩
    --> ⊢ ∫ (a_1 : Space), sp (↑(mm (k a))) (ang (t a)) (fun s e => 2 / 3 * (ra s e * rb s e) * oF (o a) (k a) s e) a_1 * sp (↑(mm (k b))) (ang (t b)) (oF (o b) (k b)) a_1 = …
    rw [int_sp _ _ _ _ ((Pol.bd1 d).le1 3) fun h => Pol.quad0 (Pol.le d 0 0 104 52) 53 53, an_eq]
    --> ⊢ (if mm (k a) = mm (k b) then Numerics.an (k a) (t a) (t b) * quad 53 53 fun s e => … * oF (o b) (k b) s e else 0) = …
    simp only [gram, f1_eq]; /-> ⊢ … = if mm (k a) = mm (k b) then Numerics.an (k a) (t a) (t b) * ∑ x ∈ range 53, ∑ x_1 ∈ range 53, Numerics.qw x x_1 * (Numerics.wj 1 x x_1 * oF (o a) (k a) (Numerics.gs 1 x) (Numerics.ge 1 x_1) * oF (o b) (k b) (Numerics.gs 1 x) (Numerics.ge 1 x_1)) else 0 -/ rfl
  have e : ∀ x, wj x * (∑ a ∈ range n, z a * F a x) ^ 2 = ∑ a ∈ range n ×ˢ range n, z a.1 * (wj x * F a.1 x * F a.2 x) * z a.2 := fun x => by
    --> x : Space
    --> ⊢ wj x * (∑ a ∈ range n, z a * F a x) ^ 2 = ∑ a ∈ range n ×ˢ range n, z a.1 * (wj x * F a.1 x * F a.2 x) * z a.2
    rw [sq, sum_mul_sum, sum_product]; simp only [mul_sum]; /-> ⊢ ∑ x_1 ∈ range n, ∑ i ∈ range n, wj x * (z x_1 * F x_1 x * (z i * F i x)) = ∑ x_1 ∈ range n, ∑ x_2 ∈ range n, z x_1 * (wj x * F x_1 x * F x_2 x) * z x_2 -/ sring
  have i := fun (a : ℕ × ℕ) (_ : a ∈ range n ×ˢ range n) => ((I a.1 a.2).1.const_mul (z a.1)).mul_const (z a.2)
  --> i : ∀ a ∈ range n ×ˢ range n, Integrable (fun x => z a.1 * (wj x * F a.1 x * F a.2 x) * z a.2) volume
  have := (sm_om (.sum (range n) fun a _ => (bF a).cmul (z a)) (by simpa only [e] using integrable_finsetSum _ i)).at1 pOM f
  --> this : (∫ (x : Space), f.f x * ∑ i ∈ range n, z i * F i x) ^ 2 ≤ √(∫ (x : Space), wj x * (∑ i ∈ range n, z i * F i x) ^ 2) ^ 2 * OM f f
  rw [Real.sq_sqrt (integral_nonneg fun x => by unfold wj; positivity)] at this
  --> this : … ≤ … * OM f f
  simp only [e, mul_sum, mul_left_comm (f.f _)] at this
  --> this : (∫ (x : Space), ∑ x_1 ∈ range n, z x_1 * (f.f x * F x_1 x)) ^ 2 ≤ (∫ (x : Space), ∑ a ∈ range n ×ˢ range n, z a.1 * (wj x * F a.1 x * F a.2 x) * z a.2) * OM f f
  rw [integral_finsetSum _ i, integral_finsetSum _ fun a _ => (f.b.m01 (bF a) 3).i1.const_mul _, sum_product] at this
  --> this : (∑ i ∈ range n, ∫ (a : Space), z i * (f.f a * F i a)) ^ 2 ≤ (∑ x ∈ range n, ∑ y ∈ range n, ∫ (a : Space), z (x, y).1 * (wj a * F (x, y).1 a * F (x, y).2 a) * z (x, y).2 ∂volume) * OM f f
  simpa only [integral_mul_const, integral_const_mul, (I _ _).2] using! this
def eC (c l : ℕ) (ka gm x0 x1 x2 : ℝ) (a b : ℕ) : ℝ := (Numerics.ec c l a b ka 0 gm x0 x1 x2 + Numerics.ec c l b a ka 0 gm x0 x1 x2) / 2
def pos (q n : ℕ) (f g : V) : ℝ := ∑ a ∈ range n, S (row (q + a)) f * S (row (q + a)) g
def P (m : ℕ) (f g : V) : ℝ := S (φ m) f * S (φ m) g
def Jx (c : ℕ) (F : V → ℝ) (f g : V) : ℝ := S (φ c) f * F g + F f * S (φ c) g
def qu := qq φ {0, 1, 2}
def qd := qq φ {3}
lemma qu_eq (f) : qu f = f - (S (φ 0) f • φ 0 + (S (φ 1) f • φ 1 + S (φ 2) f • φ 2)) := by simp [qu, qq_eq]
lemma qd_eq (f) : qd f = f - S (φ 3) f • φ 3 := by simp [qd, qq_eq]
lemma echeck [hO : Ops] {o p q n c j l : ℕ} {ka gm x0 x1 x2 k μ ε t : ℝ} (hc : c = 0 ∧ l = 3 ∨ c = 3 ∧ l = 1)
    (o0 : IsOp o (1 - ka) (-14) (-8) μ) (o1 : IsOp (o + 1) 1 (-5 * k) 0 (k ^ 2 / 2)) (o2 : IsOp (o + 2) 1 0 (-5 * k) (k ^ 2 / 2))
    (hn : 3 ≤ k ∧ 0 < t ∧ 0 ≤ ε ∧ 2 * ε / t ≤ 1 - ka - 4.4 / k ∧ ε * t ≤ μ - 2.2 * k)
    (h1 : psd 30 fun a b => -rp (o + 1) (fr (p + a) 0) (fr (p + a) 1) (fr (p + b) 0) (fr (p + b) 1) - if a = b then 1 else 0)
    (h2 : psd 30 fun a b => -rp (o + 2) (fr (p + (30 + a)) 0) (fr (p + (30 + a)) 1) (fr (p + (30 + b)) 0) (fr (p + (30 + b)) 1) - if a = b then 1 else 0)
    (h3 : psd 68 fun i m => rp o (fr (p + i) 2) (fr (p + i) 1) (fr (p + m) 2) (fr (p + m) 1) +
      ∑ b ∈ range 8, (∑ a ∈ range 8, Numerics.fw o p q n c j m (60 + a) * eC c l ka gm x0 x1 x2 a b) * Numerics.fw o p q n c j i (60 + b) +
      ∑ a ∈ range n, Numerics.fw o p q n c j m (68 + a) * Numerics.fw o p q n c j i (68 + a) - if i = m then 0.000000000000000000001 else 0)
    (h4 : Numerics.eres o p q n c j l ka 0 gm x0 x1 x2 ≤ ε) :
    PSD fun f g => hh f g + μ * S f g + gm * Jx c (fun f => S f (φ j)) f g + pos q n f g + x0 * P c f g +
      if c = 0 then x1 * P 1 f g + x2 * P 2 f g - ka * T (qu f) (qu g) else -ka * T (qd f) (qd g) := by
  obtain ⟨k3, t0, e0, n1, n2⟩ := hn
  --> k3 : 3 ≤ k;  t0 : 0 < t;  e0 : 0 ≤ ε;  n1 : 2 * ε / t ≤ 1 - ka - 4.4 / k;  n2 : ε * t ≤ μ - 2.2 * k
  have k0 : 0 < k := by linarith
  obtain ⟨F, hF⟩ : ∃ F : ℕ → V →ₗ[ℝ] ℝ, ∀ a f, F a f = oform (eo o n a) f (ro (ei p q n c j a) (Numerics.et p q n a)) := ⟨fun a => oL _ _, fun _ _ => rfl⟩
  let w := fun i => ro (fr (p + i) 2) (fr (p + i) 1)
  have fw : ∀ i a, Numerics.fw o p q n c j i a = F a (w i) := fun i a => by rw [hF, oform_ro]; /-> i a : ℕ  ⊢ Numerics.fw o p q n c j i a = rp (eo o n a) (fr (p + i) 2) (fr (p + i) 1) (ei p q n c j a) (Numerics.et p q n a) -/ rfl
  obtain ⟨C, hC⟩ : ∃ C, C = eC c l ka gm x0 x1 x2 := ⟨_, rfl⟩
  have Cs : ∀ a b, C a b = C b a := fun a b => by simp only [hC, eC, add_comm]
  obtain ⟨B, hB⟩ : ∃ B : LinearMap.BilinForm ℝ V, ∀ f g, B f g = oform o f g := ⟨(1 - ka) • T + (-14 : ℝ) • Vn cA + (-8 : ℝ) • Vn cB + μ • S, fun f g => (o0.form f g).symm⟩
  obtain ⟨A, hA⟩ : ∃ A : LinearMap.BilinForm ℝ V, ∀ f g, A f g = oform o f g + ∑ b ∈ range 8, (∑ a ∈ range 8, F (60 + a) g * C a b) * F (60 + b) f +
      ∑ a ∈ range n, F (68 + a) g * F (68 + a) f :=
    ⟨B + ∑ b ∈ range 8, (F (60 + b)).smulRight (∑ a ∈ range 8, C a b • F (60 + a)) + ∑ a ∈ range n, (F (68 + a)).smulRight (F (68 + a)), fun f g => by
      --> f g : V
      --> ⊢ ((B + ∑ b ∈ range 8, (F (60 + b)).smulRight (∑ a ∈ range 8, C a b • F (60 + a)) + ∑ a ∈ range n, (F (68 + a)).smulRight (F (68 + a))) f) g = oform o f g + ∑ b ∈ range 8, (∑ a ∈ range 8, (F (60 + a)) g * C a b) * (F (60 + b)) f + ∑ a ∈ range n, (F (68 + a)) g * (F (68 + a)) f
      simp only [LinearMap.add_apply, LinearMap.sum_apply, LinearMap.smulRight_apply, LinearMap.smul_apply, smul_eq_mul, hB, mul_comm]⟩
  have As : ∀ f g, A f g = A g f := fun f g => by
    --> f g : V  ⊢ (A f) g = (A g) f
    simp only [hA, o0.form, T_symm g, S_symm g, Vn_symm _ g, sum_mul, mul_comm (F (68 + _) g)]
    --> ⊢ (1 - ka) * (T f) g + -14 * ((Vn cA) f) g + -8 * ((Vn cB) f) g + μ * (S f) g + ∑ x ∈ range 8, ∑ i ∈ range 8, (F (60 + i)) g * C i x * (F (60 + x)) f + ∑ x ∈ range n, (F (68 + x)) f * (F (68 + x)) g = (1 - ka) * (T f) g + -14 * ((Vn cA) f) g + -8 * ((Vn cB) f) g + μ * (S f) g + ∑ x ∈ range 8, ∑ i ∈ range 8, (F (60 + i)) f * C i x * (F (60 + x)) g + ∑ a ∈ range n, (F (68 + a)) f * (F (68 + a)) g
    rw [sum_comm]; congr 2; /-> ⊢ ∑ y ∈ range 8, ∑ x ∈ range 8, (F (60 + y)) g * C y x * (F (60 + x)) f = … -/ exact sum_congr rfl fun a _ => sum_congr rfl fun b _ => by rw [Cs]; /-> a : ℕ;  x✝¹ : a ∈ range 8;  b : ℕ;  x✝ : b ∈ range 8  ⊢ (F (60 + a)) g * C b a * (F (60 + b)) f = (F (60 + b)) f * C b a * (F (60 + a)) g -/ ring
  refine (PSD.form A As (schur (n := 68) (w := w) (c := 0.000000000000000000001) As (by norm_num) (by simpa only [hA, fw, ← hC, ← oform_ro] using h3) fun f z => ?_)).cg fun f g => ?_
  swap
  --> f g : V
  --> ⊢ ((hh f) g + μ * (S f) g + gm * Jx c (fun f => (S f) (φ j)) f g + pos q n f g + x0 * P c f g + if c = 0 then x1 * P 1 f g + x2 * P 2 f g - ka * (T (qu f)) (qu g) else -ka * (T (qd f)) (qd g)) = (A f) g
  · have : ∑ a ∈ range n, F (68 + a) g * F (68 + a) f = pos q n f g := sum_congr rfl fun a h => by
      --> a : ℕ;  h : a ∈ range n
      --> ⊢ (F (68 + a)) g * (F (68 + a)) f = (S (row (q + a))) f * (S (row (q + a))) g
      have l : ∀ m ≤ 68, ¬68 + a < m := by omega
      simp [hF, eo, ei, Numerics.et, l, mem_range.1 h, hO.a.form, row, S_symm f, S_symm g, mul_comm]
    rw [hA, this, o0.form, hh_eq]
    --> ⊢ ((T f) g - 14 * ((Vn cA) f) g - 8 * ((Vn cB) f) g + μ * (S f) g + … + pos q n f g + x0 * P c f g + …) = (1 - ka) * (T f) g + -14 * ((Vn cA) f) g + -8 * ((Vn cB) f) g + μ * (S f) g + ∑ b ∈ range 8, (∑ a ∈ range 8, (F (60 + a)) g * C a b) * (F (60 + b)) f + pos q n f g
    rcases hc with ⟨rfl, rfl⟩ | ⟨rfl, rfl⟩ <;>
      simp [show 67 < 68 + n by omega, sum_range_succ, hF, eo, ei, Numerics.et, hC, eC, Numerics.ec, ← oform_ro, hO.a.form, hO.b.form, qu_eq, qd_eq, Jx, P, φ,
        S_symm f (ro _ _), S_symm g (ro _ _), T_symm f (ro _ _), T_symm g (ro _ _), T_symm (ro 1 0) (ro 0 0), T_symm (ro 2 0) (ro 0 0), T_symm (ro 2 0) (ro 1 0)] <;> ring
  --> f : V;  z : ∀ j < 68, (A f) (w j) = 0  ⊢ 0 ≤ (A f) f
  let Z := fun i a => (if a = 68 + n + i then 1 else 0) - (if a = i then 1 else 0) +
    ∑ b ∈ range 8, (if a = 60 + b then ∑ a ∈ range 8, Numerics.fw o p q n c j i (60 + a) * eC c l ka gm x0 x1 x2 a b else 0) +
    ∑ b ∈ range n, if a = 68 + b then Numerics.fw o p q n c j i (68 + b) else (0 : ℝ)
  have r : ∑ i ∈ range 68, (if i < 60 then 1 else ∑ b ∈ range 8, |eC c l ka gm x0 x1 x2 (i - 60) b|) * F i f ^ 2 ≤ ε * OM f f := by
    refine le_trans ?_ (mul_le_mul_of_nonneg_right h4 (pOM.at f))
    --> ⊢ … ≤ Numerics.eres o p q n c j l ka 0 gm x0 x1 x2 * OM f f
    refine (sum_le_sum fun i hi => ?_).trans_eq (sum_mul ..).symm
    --> i : ℕ;  hi : i ∈ range 68  ⊢ (long)
    rw [mul_assoc]; refine mul_le_mul_of_nonneg_left (le_of_eq_of_le ?_ (dual_sum (68 + n + 68) (Z i) (eo o n) (ei p q n c j) (Numerics.et p q n) f)) (by positivity)
    --> ⊢ (F i) f ^ 2 = (∑ a ∈ range (68 + n + 68), Z i a * oform (eo o n a) f (ro (ei p q n c j a) (Numerics.et p q n a))) ^ 2
    rw [mem_range] at hi
    --> hi : i < 68
    have e := z i hi; rw [hA] at e
    --> e : oform o f (w i) + ∑ b ∈ range 8, (∑ a ∈ range 8, (F (60 + a)) (w i) * C a b) * (F (60 + b)) f + ∑ a ∈ range n, (F (68 + a)) (w i) * (F (68 + a)) f = 0
    have : F (68 + n + i) f = oform o f (w i) := by
      have l : ∀ m ≤ 68, ¬68 + n + i < m := by omega
      simp [hF, eo, ei, Numerics.et, l, w]
    simp only [← hF, Z, add_mul, sub_mul, sum_add_distrib, sum_sub_distrib, sum_mul (range n), sum_mul (range 8) (fun _ => ite ..), sum_comm (s := range (68 + n + 68)),
      ite_mul, zero_mul, one_mul, sum_ite_eq', mem_range, fw, ← hC]
    --> ⊢ (F i) f ^ 2 = ((((if 68 + n + i < 68 + n + 68 then (F (68 + n + i)) f else 0) - if i < 68 + n + 68 then (F i) f else 0) + ∑ x ∈ range 8, if 60 + x < 68 + n + 68 then (∑ x_1 ∈ range 8, (F (60 + x_1)) (w i) * C x_1 x) * (F (60 + x)) f else 0) + ∑ x ∈ range n, if 68 + x < 68 + n + 68 then (F (68 + x)) (w i) * (F (68 + x)) f else 0) ^ 2
    rw [if_pos (by omega), if_pos (by omega), sum_ite_of_true fun a h => by have := mem_range.1 h; /-> a : ℕ;  h : a ∈ range 8;  this : a < 8  ⊢ 60 + a < 68 + n + 68 -/ omega,
      sum_ite_of_true fun a h => by have := mem_range.1 h; omega, this, ← neg_sq]
    --> ⊢ (-(F i) f) ^ 2 = (oform o f (w i) - (F i) f + ∑ x ∈ range 8, … + ∑ x ∈ range n, (F (68 + x)) (w i) * (F (68 + x)) f) ^ 2
    congr 1; /-> ⊢ -(F i) f = … + … -/ linarith
  rw [sum_range_add _ 60 8, sum_range_add _ 30 30, ← hC] at r
  --> r : ∑ x ∈ range 30, (if x < 60 then 1 else ∑ b ∈ range 8, |C (x - 60) b|) * (F x) f ^ 2 + ∑ x ∈ range 30, (if 30 + x < 60 then 1 else ∑ b ∈ range 8, |C (30 + x - 60) b|) * (F (30 + x)) f ^ 2 + ∑ x ∈ range 8, (if 60 + x < 60 then 1 else ∑ b ∈ range 8, |C (60 + x - 60) b|) * (F (60 + x)) f ^ 2 ≤ ε * OM f f
  have a := hyd (.inl rfl) k0 (A := oform (o + 1)) (u := fun a => row (p + a)) (fun f g => by rw [o1.form]; ring) (by simpa only [row, oform_ro] using h1) f
  --> a : 0 ≤ oform (o + 1) f f + ∑ j ∈ range 30, oform (o + 1) f (row (p + j)) ^ 2
  have b := hyd (.inr rfl) k0 (A := oform (o + 2)) (u := fun a => row (p + (30 + a))) (fun f g => by rw [o2.form]; ring) (by simpa only [row, oform_ro] using h2) f
  --> b : 0 ≤ oform (o + 2) f f + ∑ j ∈ range 30, oform (o + 2) f (row (p + (30 + j))) ^ 2
  rw [sum_congr rfl (g := fun a => oform (o + 1) f (row (p + a)) ^ 2) fun a h => by
      --> a : ℕ;  h : a ∈ range 30
      --> ⊢ (if a < 60 then 1 else ∑ b ∈ range 8, |C (a - 60) b|) * (F a) f ^ 2 = oform (o + 1) f (row (p + a)) ^ 2
      simp [hF, eo, ei, Numerics.et, row, mem_range.1 h, (mem_range.1 h).trans (by omega : 30 < 60)],
    sum_congr (f := fun x => (if 30 + x < 60 then _ else _) * _) rfl (g := fun a => oform (o + 2) f (row (p + (30 + a))) ^ 2) fun a h => by
      --> r : ∑ a ∈ range 30, oform (o + 1) f (row (p + a)) ^ 2 + … + … ≤ ε * OM f f;  a : ℕ;  h : a ∈ range 30
      --> ⊢ (if 30 + a < 60 then 1 else ∑ b ∈ range 8, |C (30 + a - 60) b|) * (F (30 + a)) f ^ 2 = oform (o + 2) f (row (p + (30 + a))) ^ 2
      simp [hF, eo, ei, Numerics.et, row, show 30 + a < 60 by have := mem_range.1 h; omega]] at r
  --> r : ∑ a ∈ range 30, oform (o + 1) f (row (p + a)) ^ 2 + ∑ a ∈ range 30, oform (o + 2) f (row (p + (30 + a))) ^ 2 + … ≤ ε * OM f f
  have c : 0 ≤ ∑ b ∈ range 8, (∑ a ∈ range 8, F (60 + a) f * C a b) * F (60 + b) f + ∑ a ∈ range 8, (∑ b ∈ range 8, |C a b|) * F (60 + a) f ^ 2 := by
    have : 0 ≤ ∑ b ∈ range 8, ∑ a ∈ range 8, (2 * (F (60 + a) f * C a b * F (60 + b) f) + |C b a| * F (60 + b) f ^ 2 + |C a b| * F (60 + a) f ^ 2) :=
      sum_nonneg fun b _ => sum_nonneg fun a _ => by
        --> b : ℕ;  x✝¹ : b ∈ range 8;  a : ℕ;  x✝ : a ∈ range 8
        --> ⊢ 0 ≤ 2 * ((F (60 + a)) f * C a b * (F (60 + b)) f) + |C b a| * (F (60 + b)) f ^ 2 + |C a b| * (F (60 + a)) f ^ 2
        rw [Cs b]; linarith [mul_nonneg (sub_nonneg.2 (le_abs_self (C a b))) (sq_nonneg (F (60 + a) f - F (60 + b) f)),
          mul_nonneg (sub_nonneg.2 (neg_le_abs (C a b))) (sq_nonneg (F (60 + a) f + F (60 + b) f))]
    simp only [sum_add_distrib, ← mul_sum] at this
    --> this : 0 ≤ 2 * ∑ i ∈ range 8, ∑ i_1 ∈ range 8, (F (60 + i_1)) f * C i_1 i * (F (60 + i)) f + ∑ x ∈ range 8, ∑ x_1 ∈ range 8, |C x x_1| * (F (60 + x)) f ^ 2 + ∑ x ∈ range 8, ∑ x_1 ∈ range 8, |C x_1 x| * (F (60 + x_1)) f ^ 2
    rw [sum_comm (f := fun b a => |C a b| * _)] at this
    --> this : 0 ≤ … + ∑ y ∈ range 8, ∑ x ∈ range 8, |C y x| * (F (60 + y)) f ^ 2
    simp only [sum_mul]; /-> ⊢ 0 ≤ ∑ x ∈ range 8, ∑ i ∈ range 8, (F (60 + i)) f * C i x * (F (60 + x)) f + ∑ x ∈ range 8, ∑ i ∈ range 8, |C x i| * (F (60 + x)) f ^ 2 -/ linarith
  simp only [show ∀ x, ¬60 + x < 60 by omega, if_false, Nat.add_sub_cancel_left] at r
  --> r : … + ∑ x ∈ range 8, (∑ x_1 ∈ range 8, |C x x_1|) * (F (60 + x)) f ^ 2 ≤ ε * OM f f
  have sa := sum_nonneg (s := range 30) fun a _ => sq_nonneg (oform (o + 1) f (row (p + a)))
  --> sa : 0 ≤ ∑ i ∈ range 30, oform (o + 1) f (row (p + i)) ^ 2
  have sb := sum_nonneg (s := range 30) fun a _ => sq_nonneg (oform (o + 2) f (row (p + (30 + a))))
  --> sb : 0 ≤ ∑ i ∈ range 30, oform (o + 2) f (row (p + (30 + i))) ^ 2
  rw [o1.form f f] at a; rw [o2.form f f] at b
  --> a : 0 ≤ 1 * (T f) f + -5 * k * ((Vn cA) f) f + 0 * ((Vn cB) f) f + k ^ 2 / 2 * (S f) f + …
  --> b : 0 ≤ 1 * (T f) f + 0 * ((Vn cA) f) f + -5 * k * ((Vn cB) f) f + k ^ 2 / 2 * (S f) f + …
  rw [hA, o0.form]; rw [OM] at r
  --> r : … ≤ ε * (((Vn cA) f) f + ((Vn cB) f) f)
  --> ⊢ 0 ≤ (1 - ka) * (T f) f + -14 * ((Vn cA) f) f + -8 * ((Vn cB) f) f + μ * (S f) f + ∑ b ∈ range 8, (∑ a ∈ range 8, (F (60 + a)) f * C a b) * (F (60 + b)) f + ∑ a ∈ range n, (F (68 + a)) f * (F (68 + a)) f
  generalize ∑ a ∈ range 30, oform (o + 1) f (row (p + a)) ^ 2 = X, ∑ a ∈ range 30, oform (o + 2) f (row (p + (30 + a))) ^ 2 = Y at *
  --> X Y : ℝ;  a : 0 ≤ 1 * (T f) f + -5 * k * ((Vn cA) f) f + 0 * ((Vn cB) f) f + k ^ 2 / 2 * (S f) f + X
  --> b : 0 ≤ 1 * (T f) f + 0 * ((Vn cA) f) f + -5 * k * ((Vn cB) f) f + k ^ 2 / 2 * (S f) f + Y
  --> r : X + Y + ∑ x ∈ range 8, (∑ x_1 ∈ range 8, |C x x_1|) * (F (60 + x)) f ^ 2 ≤ ε * (((Vn cA) f) f + ((Vn cB) f) f)
  --> sa : 0 ≤ X;  sb : 0 ≤ Y
  have x : 14 * Vn cA f f + 8 * Vn cB f f ≤ 4.4 / k * T f f + 2.2 * k * S f f + X + Y := by
    field_simp; /-> ⊢ (14 * ((Vn cA) f) f + 8 * ((Vn cB) f) f) * k ≤ 4.4 * (T f) f + k ^ 2 * 2.2 * (S f) f + k * X + k * Y -/ linarith [mul_le_mul_of_nonneg_right k3 sa, mul_le_mul_of_nonneg_right k3 sb]
  have y : ε * (Vn cA f f + Vn cB f f) ≤ 2 * ε / t * T f f + ε * t * S f f := by
    field_simp; /-> ⊢ ε * (((Vn cA) f) f + ((Vn cB) f) f) * t ≤ ε * (2 * (T f) f + t ^ 2 * (S f) f) -/ linarith [mul_le_mul_of_nonneg_left (add_le_add (kato cA t f) (kato cB t f)) e0]
  linarith [sum_nonneg (s := range n) fun a _ => mul_self_nonneg (F (68 + a) f), mul_le_mul_of_nonneg_right n1 (T_nn f), mul_le_mul_of_nonneg_right n2 (S_nn f)]

lemma psd_ap {n} {x : ℕ → ℕ → ℝ} {f : ℕ → ℕ → ℕ → ℝ} {c : ℝ} (hn : n ≤ 100) (a : ∀ i < n, ∀ j < n, |x i j - f 0 i j| ≤ 0.00001)
    (h : psd n fun i j => (if i = j then c else 0) - f 0 i j) (y : ℕ → ℝ) :
    ∑ i ∈ range n, ∑ j ∈ range n, y i * x i j * y j ≤ (c + 0.001) * ∑ i ∈ range n, y i ^ 2 := by
  have p : ∑ i ∈ range n, ∑ j ∈ range n, (y i * x i j * y j + y i * ((if i = j then c else 0) - f 0 i j) * y j) ≤
      ∑ i ∈ range n, ∑ j ∈ range n, ((if i = j then c * y i ^ 2 else 0) + (0.000005 * y i ^ 2 + 0.000005 * y j ^ 2)) :=
    sum_le_sum fun i hi => sum_le_sum fun j hj => by
      --> i : ℕ;  hi : i ∈ range n;  j : ℕ;  hj : j ∈ range n
      --> ⊢ y i * x i j * y j + y i * ((if i = j then c else 0) - f 0 i j) * y j ≤ (if i = j then c * y i ^ 2 else 0) + (5e-6 * y i ^ 2 + 5e-6 * y j ^ 2)
      obtain ⟨l, u⟩ := abs_le.1 (a i (mem_range.1 hi) j (mem_range.1 hj))
      --> l : -1e-5 ≤ x i j - f 0 i j;  u : x i j - f 0 i j ≤ 1e-5
      have := mul_le_mul_of_nonneg_right l (sq_nonneg (y i - y j)); have := mul_le_mul_of_nonneg_right u (sq_nonneg (y i + y j))
      --> this✝ : -1e-5 * (y i - y j) ^ 2 ≤ (x i j - f 0 i j) * (y i - y j) ^ 2
      --> this : (x i j - f 0 i j) * (y i + y j) ^ 2 ≤ 1e-5 * (y i + y j) ^ 2
      split_ifs with e; subst e; /-> hj : i ∈ range n;  l : -1e-5 ≤ x i i - f 0 i i;  u : x i i - f 0 i i ≤ 1e-5;  this✝ : -1e-5 * (y i - y i) ^ 2 ≤ (x i i - f 0 i i) * (y i - y i) ^ 2;  this : (x i i - f 0 i i) * (y i + y i) ^ 2 ≤ 1e-5 * (y i + y i) ^ 2  ⊢ y i * x i i * y i + y i * (c - f 0 i i) * y i ≤ c * y i ^ 2 + (5e-6 * y i ^ 2 + 5e-6 * y i ^ 2) -/ all_goals linarith
  simp only [sum_add_distrib, sum_ite_eq, sum_ite_mem, inter_self, sum_const, card_range, nsmul_eq_mul, ← mul_sum] at p
  --> p : ∑ x_1 ∈ range n, ∑ x_2 ∈ range n, y x_1 * x x_1 x_2 * y x_2 + ∑ x ∈ range n, ∑ x_1 ∈ range n, y x * ((if x = x_1 then c else 0) - f 0 x x_1) * y x_1 ≤ c * ∑ i ∈ range n, y i ^ 2 + (↑n * (5e-6 * ∑ i ∈ range n, y i ^ 2) + ↑n * (5e-6 * ∑ i ∈ range n, y i ^ 2))
  linarith [h y, mul_le_mul_of_nonneg_right (show (n : ℝ) ≤ 100 by exact_mod_cast hn) (sum_nonneg (s := range n) fun i _ => sq_nonneg (y i))]
lemma screen [Nodes] {k x q n : ℕ} (hk : mm k = 0) (hn : n ≤ 100) (hx : x ≤ 1) (a : ∀ i < n, mm (fr (q + i) 0) ≤ 1 ∧ ∀ j < i + 1, Numerics.rv1 1 k x (q + i) (q + j) ≤ 0.00001)
    (h : psd n fun i j => (if i = j then 0.999 else 0) - if min i j ≤ max i j then Numerics.rv1 0 k x (q + max i j) (q + min i j) else 0) :
    PSD fun u v => WW u v - 1 / (1 + x) * ∑ i ∈ range n, (S (φ k) u.1 * S (row (q + i)) u.2 - x * (S (φ k) u.2 * S (row (q + i)) u.1)) *
      (S (φ k) v.1 * S (row (q + i)) v.2 - x * (S (φ k) v.2 * S (row (q + i)) v.1)) := by
  refine ⟨fun u v => by simp only [pWW.1 u v]; congr 2; exact sum_congr rfl fun _ _ => mul_comm .., fun d => ?_⟩
  --> d : FS V2  ⊢ 0 ≤ bil (fun u v => …) d d
  obtain ⟨y, hy⟩ : ∃ y : ℕ → ℝ, ∀ i, (ev d fun u => S (φ k) u.1 * S (row (q + i)) u.2 - x * (S (φ k) u.2 * S (row (q + i)) u.1)) = y i := ⟨_, fun _ => rfl⟩
  have b := psd_ap (x := fun i j => RW (φ k) (φ k) (row (q + i)) (row (q + j)) - x * RW (row (q + j)) (φ k) (row (q + i)) (φ k))
    (f := fun _ i j => if min i j ≤ max i j then Numerics.rv1 0 k x (q + max i j) (q + min i j) else 0) hn (fun i hi j hj => ?_) h y
  swap
  --> i : ℕ;  hi : i < n;  j : ℕ;  hj : j < n
  --> ⊢ |RW (φ k) (φ k) (row (q + i)) (row (q + j)) - ↑x * RW (row (q + j)) (φ k) (row (q + i)) (φ k) - if min i j ≤ max i j then Numerics.rv1 0 k x (q + max i j) (q + min i j) else 0| ≤ 1e-5
  · have r := fun i hi j hj l => le_trans (rv_ap hk x _ _ (a i hi).1 (a j hj).1) ((a i hi).2 j (Nat.lt_succ_of_le l))
    --> r : ∀ i < n, ∀ j < n, j ≤ i → |(RW (φ k) (φ k) (row (q + i)) (row (q + j)) - if x = 0 then 0 else RW (row (q + j)) (φ k) (row (q + i)) (φ k)) - (fun md => Numerics.rv1 md k x (q + i) (q + j)) 0| ≤ 1e-5
    have e : ∀ t : ℝ, (if x = 0 then 0 else t) = x * t := fun t => by interval_cases x <;> simp
    simp only [e] at r
    --> r : ∀ i < n, ∀ j < n, j ≤ i → |… - ↑x * … - Numerics.rv1 0 k x (q + i) (q + j)| ≤ 1e-5
    rcases le_total j i with l | l
    --> l : j ≤ i
    · simpa [l] using r i hi j hj l
    --> l : i ≤ j
    · rw [RW_34, RW_sw (row _)]; /-> ⊢ |RW (φ k) (φ k) (row (q + j)) (row (q + i)) - ↑x * RW (row (q + i)) (φ k) (row (q + j)) (φ k) - …| ≤ 1e-5 -/ simpa [l] using r j hj i hi l
  --> b : ∑ i ∈ range n, ∑ j ∈ range n, y i * (RW (φ k) (φ k) (row (q + i)) (row (q + j)) - ↑x * RW (row (q + j)) (φ k) (row (q + i)) (φ k)) * y j ≤ (0.999 + 1e-3) * ∑ i ∈ range n, y i ^ 2
  let A : FS V2 := bind ((List.range n).map fun i => (y i, row (q + i))) fun g => [(1, (φ k, g)), (-x, (g, φ k))]
  have e1 : bil SS d A = ∑ i ∈ range n, y i ^ 2 := by
    simp only [bil, A, ev_bind, ev_range, ev_sum, ev_mul, sq]
    --> ⊢ (∑ x_1 ∈ range n, y x_1 * ev d fun x_2 => ev [(1, φ k, row (q + x_1)), (-↑x, row (q + x_1), φ k)] (SS x_2)) = ∑ x ∈ range n, y x * y x
    exact sum_congr rfl fun i _ => congrArg _ (.trans (ev_congr fun u => by simp [SS, S_symm u.1, S_symm u.2]; ring) (hy i))
  have e2 : bil RR A A = (1 + x) * ∑ i ∈ range n, ∑ j ∈ range n,
      y i * (RW (φ k) (φ k) (row (q + i)) (row (q + j)) - x * RW (row (q + j)) (φ k) (row (q + i)) (φ k)) * y j := by
    simp only [bil, A, ev_bind, ev_range, ev_cons, ev_nil, add_zero, mul_sum, ← sum_add_distrib, RR]
    refine sum_congr rfl fun i _ => sum_congr rfl fun j _ => ?_
    --> i : ℕ;  x✝¹ : i ∈ range n;  j : ℕ;  x✝ : j ∈ range n
    --> ⊢ y i * (1 * (y j * (1 * … + -↑x * RW (φ k) (row (q + j)) (row (q + i)) (φ k))) + -↑x * (y j * (1 * RW (row (q + i)) (φ k) (φ k) (row (q + j)) + -↑x * RW (row (q + i)) (row (q + j)) (φ k) (φ k)))) = (1 + ↑x) * (y i * (RW (φ k) (φ k) (row (q + i)) (row (q + j)) - …) * y j)
    generalize row (q + i) = f, row (q + j) = g, φ k = p
    --> f g p : V
    --> ⊢ y i * (1 * (y j * (1 * RW p p f g + -↑x * RW p g f p)) + -↑x * (y j * (1 * RW f p p g + -↑x * RW f g p p))) = (1 + ↑x) * (y i * (RW p p f g - ↑x * RW g p f p) * y j)
    rw [RW_sw f g, RW_12 p g, RW_sw f p, RW_12 p g]; /-> ⊢ y i * (1 * (y j * (1 * RW p p f g + -↑x * RW g p f p)) + -↑x * (y j * (1 * RW g p f p + -↑x * RW p p f g))) = … -/ interval_cases x <;> push_cast <;> ring
  have p := pBK.2 (push d (fun _ => 1 + x) (fun u => ((1, 0), u)) ++ push A (fun _ => -1) fun u => ((0, 1), u))
  --> p : 0 ≤ bil BK ((push d (fun x_1 => 1 + ↑x) fun u => ((1, 0), u)) ++ push A (fun x => -1) fun u => ((0, 1), u)) ((push d (fun x_1 => 1 + ↑x) fun u => ((1, 0), u)) ++ push A (fun x => -1) fun u => ((0, 1), u))
  simp only [bil_app_l, bil_app_r, bil_push, BK, mul_zero, zero_mul, mul_one, one_mul, add_zero, zero_add, bil_mul, bil_symm pSS.1 A d, e1, e2] at p
  --> p : 0 ≤ (1 + ↑x) * (1 + ↑x) * bil WW d d + -1 * (1 + ↑x) * ∑ i ∈ range n, y i ^ 2 + ((1 + ↑x) * -1 * ∑ i ∈ range n, y i ^ 2 + -1 * -1 * ((1 + ↑x) * ∑ i ∈ range n, ∑ j ∈ range n, y i * (RW (φ k) (φ k) (row (q + i)) (row (q + j)) - ↑x * RW (row (q + j)) (φ k) (row (q + i)) (φ k)) * y j))
  rw [bil_sub, bil_mul]; simp only [bil, ev_sum, ev_mul, ev_mul', hy, ← sq] at p ⊢
  --> p : 0 ≤ ((1 + ↑x) ^ 2 * ev d fun x => ev d (WW x)) + … + (… + (-1) ^ 2 * …)
  --> ⊢ 0 ≤ (ev d fun x => ev d (WW x)) - 1 / (1 + ↑x) * ∑ x ∈ range n, y x ^ 2
  interval_cases x <;> push_cast at p b ⊢ <;> linarith

end Sol
end
end ECheck


/-! ## Rough -/
section Rough
open Finset
noncomputable section
namespace Sol

structure X4 where
  (a b c d : V)
def s01 (x : X4) : X4 := ⟨x.b, x.a, x.c, x.d⟩
def s12 (x : X4) : X4 := ⟨x.a, x.c, x.b, x.d⟩
structure Alt (δ : FS X4) : Prop where
  l : ∀ F, (ev δ fun x => F (s01 x)) = -ev δ F
  r : ∀ F, (ev δ fun x => F (s12 x)) = -ev δ F
abbrev K1 := V → V → ℝ
def k4 (A B C D : K1) (x y : X4) : ℝ := A x.a y.a * B x.b y.b * C x.c y.c * D x.d y.d
def N4 (δ : FS X4) (A B C D : K1) : ℝ := bil (k4 A B C D) δ δ
def H1k (f g : V) : ℝ := hh f g
def Sk (f g : V) : ℝ := S f g
def H4 (E : ℝ) (x y : X4) : ℝ := k4 H1k Sk Sk Sk x y + k4 Sk H1k Sk Sk x y + k4 Sk Sk H1k Sk x y + k4 Sk Sk Sk H1k x y +
  (W x.a y.a x.b y.b * (S x.c y.c * S x.d y.d) + W x.a y.a x.c y.c * (S x.b y.b * S x.d y.d) + W x.b y.b x.c y.c * (S x.a y.a * S x.d y.d)) +
  (W x.c y.c x.d y.d * (S x.a y.a * S x.b y.b) + W x.b y.b x.d y.d * (S x.a y.a * S x.c y.c) + W x.a y.a x.d y.d * (S x.b y.b * S x.c y.c)) -
  E * k4 Sk Sk Sk Sk x y
def Qu (f g : V) : ℝ := S (qu f) (qu g)
def Qd (f g : V) : ℝ := S (qd f) (qd g)
def Tu (f g : V) : ℝ := T (qu f) (qu g)
def Td (f g : V) : ℝ := T (qd f) (qd g)
variable {δ : FS X4} {A B C D A' : K1}
lemma pk4 (a : PSD A) (b : PSD B) (c : PSD C) (d : PSD D) : PSD (k4 A B C D) := (((a.comp _).mul (b.comp _)).mul (c.comp _)).mul (d.comp _)
lemma N4_nn (δ) (a : PSD A) (b : PSD B) (c : PSD C) (d : PSD D) : 0 ≤ N4 δ A B C D := (pk4 a b c d).2 δ
lemma pP (m) : PSD (P m) := .rank _
lemma pSk : PSD Sk := pS
lemma pQu : PSD Qu := pS.comp _
lemma pQd : PSD Qd := pS.comp _
lemma pTu : PSD Tu := pT.comp _
lemma pTd : PSD Td := pT.comp _
lemma N4_add : N4 δ (A + A') B C D = N4 δ A B C D + N4 δ A' B C D ∧ N4 δ B (A + A') C D = N4 δ B A C D + N4 δ B A' C D ∧
    N4 δ B C (A + A') D = N4 δ B C A D + N4 δ B C A' D ∧ N4 δ B C D (A + A') = N4 δ B C D A + N4 δ B C D A' := by
  simp only [N4, bil, ← ev_add, k4, Pi.add_apply, mul_add, add_mul]
  refine ⟨?_, ?_, ?_, ?_⟩ <;> exact ev_congr fun _ => ev_congr fun _ => by simp only [k4, Pi.add_apply]; ring
lemma N4_smul (t : ℝ) : N4 δ (t • A) B C D = t * N4 δ A B C D ∧ N4 δ A (t • B) C D = t * N4 δ A B C D ∧
    N4 δ A B (t • C) D = t * N4 δ A B C D ∧ N4 δ A B C (t • D) = t * N4 δ A B C D := by
  simp only [N4, ← bil_mul]
  --> ⊢ bil (k4 (t • A) B C D) δ δ = bil (fun x y => t * k4 A B C D x y) δ δ ∧ bil (k4 A (t • B) C D) δ δ = bil (fun x y => t * k4 A B C D x y) δ δ ∧ bil (k4 A B (t • C) D) δ δ = bil (fun x y => t * k4 A B C D x y) δ δ ∧ bil (k4 A B C (t • D)) δ δ = bil (fun x y => t * k4 A B C D x y) δ δ
  refine ⟨?_, ?_, ?_, ?_⟩ <;> exact bil_congr fun _ _ => by simp only [k4, Pi.smul_apply, smul_eq_mul]; ring
lemma bil_inv {X} {d e : FS X} {s : X → X} (a : ∀ F, (ev d fun x => F (s x)) = -ev d F) (b : ∀ F, (ev e fun x => F (s x)) = -ev e F) (K : X → X → ℝ) :
    bil (fun x y => K (s x) (s y)) d e = bil K d e := by simp only [bil, b (K _), ev_neg, a fun x => ev e (K x), neg_neg]
lemma Alt.c1 (h : Alt δ) (A B C D) : N4 δ A B C D = N4 δ B A C D := by
  rw [N4, ← bil_inv h.l h.l]; /-> ⊢ bil (fun x y => k4 A B C D (s01 x) (s01 y)) δ δ = N4 δ B A C D -/ exact bil_congr fun _ _ => by simp only [k4, s01]; /-> x✝¹ x✝ : X4  ⊢ A x✝¹.b x✝.b * B x✝¹.a x✝.a * C x✝¹.c x✝.c * D x✝¹.d x✝.d = B x✝¹.a x✝.a * A x✝¹.b x✝.b * C x✝¹.c x✝.c * D x✝¹.d x✝.d -/ ring
lemma Alt.c2 (h : Alt δ) (A B C D) : N4 δ A B C D = N4 δ A C B D := by
  rw [N4, ← bil_inv h.r h.r]; /-> ⊢ bil (fun x y => k4 A B C D (s12 x) (s12 y)) δ δ = N4 δ A C B D -/ exact bil_congr fun _ _ => by simp only [k4, s12]; /-> x✝¹ x✝ : X4  ⊢ A x✝¹.a x✝.a * B x✝¹.c x✝.c * C x✝¹.b x✝.b * D x✝¹.d x✝.d = A x✝¹.a x✝.a * C x✝¹.b x✝.b * B x✝¹.c x✝.c * D x✝¹.d x✝.d -/ ring
lemma Alt.z (h : Alt δ) (F : V → ℝ) (C D) : N4 δ (fun f g => F f * F g) (fun f g => F f * F g) C D = 0 :=
  self_eq_neg.1 (.trans (ev_congr fun _ => ev_congr fun _ => by simp only [k4, s01]; ring) (h.l fun x => ev δ (k4 (fun f g => F f * F g) (fun f g => F f * F g) C D x)))
lemma Alt.zP (h : Alt δ) (m C D) : N4 δ (P m) (P m) C D = 0 ∧ N4 δ (P m) C (P m) D = 0 ∧ N4 δ C (P m) (P m) D = 0 := by
  rw [h.c1 C, h.c2 _ C]; /-> ⊢ N4 δ (P m) (P m) C D = 0 ∧ N4 δ (P m) (P m) C D = 0 ∧ N4 δ (P m) (P m) C D = 0 -/ exact ⟨h.z .., h.z .., h.z ..⟩
class Occ : Prop where
  u : ON φ {0, 1, 2}
  d : ON φ {3}
variable [hC : Occ]
def Ru : K1 := P 1 + P 2 + Qu
lemma Sk_u : Sk = P 0 + Ru := by ext; simp [Sk, Ru, Qu, qu, hC.u.S, P]; /-> x✝¹ x✝ : V  ⊢ (S x✝¹) x✝ = (S (φ 0)) x✝¹ * (S (φ 0)) x✝ + ((S (φ 1)) x✝¹ * (S (φ 1)) x✝ + (S (φ 2)) x✝¹ * (S (φ 2)) x✝ + ((S x✝¹) x✝ - ((S (φ 0)) x✝¹ * (S (φ 0)) x✝ + ((S (φ 1)) x✝¹ * (S (φ 1)) x✝ + (S (φ 2)) x✝¹ * (S (φ 2)) x✝)))) -/ ring
lemma Sk_d : Sk = P 3 + Qd := by ext; /-> x✝¹ x✝ : V  ⊢ Sk x✝¹ x✝ = (P 3 + Qd) x✝¹ x✝ -/ simp [Sk, Qd, qd, hC.d.S, P]
omit hC in
lemma pRu : PSD Ru := ((pP 1).add (pP 2)).add pQu
omit hC in
lemma Alt.fermi (h : Alt δ) {R L : K1} (r : PSD R) (l : PSD L) (Λ : FS V2) (an : ∀ F, (ev Λ fun x => F x.swap) = -ev Λ F) :
    let w := fun y : X4 => ev Λ fun p => R p.1 y.a * R p.2 y.b
    3 * bil (fun x y => w x * w y * (R x.c y.c * L x.d y.d)) δ δ ≤ bil (fun p q => R p.1 q.1 * R p.2 q.2) Λ Λ * N4 δ R R R L := by
  intro w
  --> w : X4 → ℝ
  --> ⊢ 3 * bil (fun x y => w x * w y * (R x.c y.c * L x.d y.d)) δ δ ≤ bil (fun p q => R p.1 q.1 * R p.2 q.2) Λ Λ * N4 δ R R R L
  have k := pk4 r r r l
  --> k : PSD (k4 R R R L)
  obtain ⟨Z, hZ⟩ : ∃ Z : FS X4, ∀ F, ev Z F = ev δ fun x => ev Λ fun p => w x * F ⟨p.1, p.2, x.c, x.d⟩ :=
    ⟨bind δ fun x => push Λ (fun _ => w x) fun p => ⟨p.1, p.2, x.c, x.d⟩, by simp⟩
  have z : ∀ F, (ev Z fun x => F (s01 x)) = -ev Z F := fun F => by
    --> F : X4 → ℝ  ⊢ (ev Z fun x => F (s01 x)) = -ev Z F
    simp only [hZ]; rw [← ev_neg]; /-> ⊢ (ev δ fun x => ev Λ fun p => w x * F (s01 { a := p.1, b := p.2, c := x.c, d := x.d })) = ev δ fun x => -ev Λ fun p => w x * F { a := p.1, b := p.2, c := x.c, d := x.d } -/ exact ev_congr fun x => an fun p => w x * F ⟨p.1, p.2, x.c, x.d⟩
  obtain ⟨Y, hY⟩ : ∃ Y : FS X4, ∀ F, ev Y F = ev Z F - (ev Z fun x => F (s12 x)) + ev Z fun x => F (s01 (s12 x)) :=
    ⟨Z ++ push Z (fun _ => -1) s12 ++ push Z (fun _ => 1) fun x => s01 (s12 x), by simp [ev_neg, sub_eq_add_neg, add_assoc]⟩
  have y : Alt Y := ⟨fun F => by simp only [hY, z F]; simp only [s01]; ring, fun F => by
    --> F : X4 → ℝ  ⊢ (ev Y fun x => F (s12 x)) = -ev Y F
    simp only [hY]; have := z fun x => F (s01 (s12 x)); simp only [s01, s12] at this ⊢; linarith⟩
  have t : ∀ {d}, Alt d → bil (k4 R R R L) d Y = 3 * bil (k4 R R R L) d Z := fun {d} a => by
    --> d : FS X4;  a : Alt d  ⊢ bil (k4 R R R L) d Y = 3 * bil (k4 R R R L) d Z
    have e1 := a.r fun x => ev Z (k4 R R R L x); have e2 := a.l fun x => ev Z fun y => k4 R R R L x (s12 y)
    --> e1 : (ev d fun x => ev Z (k4 R R R L (s12 x))) = -ev d fun x => ev Z (k4 R R R L x)
    --> e2 : (ev d fun x => ev Z fun y => k4 R R R L (s01 x) (s12 y)) = -ev d fun x => ev Z fun y => k4 R R R L x (s12 y)
    rw [ev_congr (G := fun x => ev Z fun y => k4 R R R L x (s12 y)) fun _ => ev_congr fun _ => by simp only [k4, s12]; ring] at e1
    --> e1 : (ev d fun x => ev Z fun y => k4 R R R L x (s12 y)) = -ev d fun x => ev Z (k4 R R R L x)
    rw [ev_congr (G := fun x => ev Z fun y => k4 R R R L x (s01 (s12 y))) fun _ => ev_congr fun _ => by simp only [k4, s12, s01]; ring] at e2
    --> e2 : (ev d fun x => ev Z fun y => k4 R R R L x (s01 (s12 y))) = -ev d fun x => ev Z fun y => k4 R R R L x (s12 y)
    simp only [bil, hY, ev_add, ev_sub]; /-> ⊢ (((ev d fun x => ev Z (k4 R R R L x)) - ev d fun x => ev Z fun x_1 => k4 R R R L x (s12 x_1)) + ev d fun x => ev Z fun x_1 => k4 R R R L x (s01 (s12 x_1))) = 3 * ev d fun x => ev Z (k4 R R R L x) -/ linarith
  have e1 : bil (k4 R R R L) δ Z = bil (fun x y => w x * w y * (R x.c y.c * L x.d y.d)) δ δ := by
    simp only [bil, hZ]; refine ev_congr fun x => ev_congr fun y => ?_
    --> x y : X4
    --> ⊢ (ev Λ fun p => w y * k4 R R R L x { a := p.1, b := p.2, c := y.c, d := y.d }) = w x * w y * (R x.c y.c * L x.d y.d)
    rw [mul_assoc (w x)]; /-> ⊢ … = w x * (w y * (R x.c y.c * L x.d y.d)) -/ exact .trans (ev_congr fun p => by simp only [k4, r.1 x.a, r.1 x.b]; ring) (ev_mul' _)
  have e2 : bil (k4 R R R L) Z Z = bil (fun x y => w x * w y * (R x.c y.c * L x.d y.d)) δ δ * bil (fun p q => R p.1 q.1 * R p.2 q.2) Λ Λ := by
    simp only [bil, hZ]; rw [← ev_mul']; refine ev_congr fun x => ?_
    --> x : X4
    --> ⊢ (ev Λ fun p => w x * ev δ fun x_1 => ev Λ fun p_1 => w x_1 * k4 R R R L { a := p.1, b := p.2, c := x.c, d := x.d } { a := p_1.1, b := p_1.2, c := x_1.c, d := x_1.d }) = (ev δ fun y => w x * w y * (R x.c y.c * L x.d y.d)) * ev Λ fun x => ev Λ fun q => R x.1 q.1 * R x.2 q.2
    simp only [← ev_mul (w x)]; rw [ev_comm, ← ev_mul']; simp only [← ev_mul]
    --> ⊢ (ev δ fun y => ev Λ fun x_1 => ev Λ fun x_2 => w x * (w y * k4 R R R L { a := x_1.1, b := x_1.2, c := x.c, d := x.d } { a := x_2.1, b := x_2.2, c := y.c, d := y.d })) = ev δ fun x_1 => ev Λ fun x_2 => ev Λ fun x_3 => w x * w x_1 * (R x.c x_1.c * L x.d x_1.d) * (R x_2.1 x_3.1 * R x_2.2 x_3.2)
    exact ev_congr fun _ => ev_congr fun _ => ev_congr fun _ => by simp only [k4]; /-> x✝¹ x✝ : V2  ⊢ w x * (w x✝² * (R x✝¹.1 x✝.1 * R x✝¹.2 x✝.2 * R x.c x✝².c * L x.d x✝².d)) = w x * w x✝² * (R x.c x✝².c * L x.d x✝².d) * (R x✝¹.1 x✝.1 * R x✝¹.2 x✝.2) -/ ring
  have e3 : 0 ≤ ev Z fun x => ev Z fun y => k4 R R R L (s12 x) y := by
    refine (((r.comp Prod.fst).mul (l.comp Prod.snd)).2 (bind δ fun x => push Λ (fun p => w x * R p.2 x.c) fun p => (p.1, x.d))).trans_eq ?_
    --> ⊢ bil (fun x y => R x.1 y.1 * L x.2 y.2) (bind δ fun x => push Λ (fun p => w x * R p.2 x.c) fun p => (p.1, x.d)) (bind δ fun x => push Λ (fun p => w x * R p.2 x.c) fun p => (p.1, x.d)) = …
    simp only [bil, hZ, ev_bind, ev_push, ← ev_mul, ev_comm Λ δ]; rw [ev_comm]
    --> ⊢ (ev δ fun y => ev δ fun x => ev Λ fun x_1 => ev Λ fun x_2 => w x * R x_1.2 x.c * (w y * R x_2.2 y.c * (R x_1.1 x_2.1 * L x.d y.d))) = ev δ fun x => ev δ fun y => ev Λ fun x_1 => ev Λ fun x_2 => w x * (w y * k4 R R R L (s12 { a := x_1.1, b := x_1.2, c := x.c, d := x.d }) { a := x_2.1, b := x_2.2, c := y.c, d := y.d })
    exact ev_congr fun x => ev_congr fun y => ev_congr fun _ => ev_congr fun _ => by simp only [k4, s12, l.1 x.d, r.1 x.c]; /-> x y : X4;  x✝¹ x✝ : V2  ⊢ w y * R x✝¹.2 y.c * (w x * R x✝.2 x.c * (R x✝¹.1 x✝.1 * L y.d x.d)) = w x * (w y * (R x✝¹.1 x✝.1 * R x✝.2 x.c * R x✝¹.2 y.c * L y.d x.d)) -/ ring
  have e4 : (ev Z fun x => ev Z fun y => k4 R R R L (s01 (s12 x)) y) = -ev Z fun x => ev Z fun y => k4 R R R L (s12 x) y := by
    rw [← ev_neg]; /-> ⊢ (ev Z fun x => ev Z fun y => k4 R R R L (s01 (s12 x)) y) = ev Z fun x => -ev Z fun y => k4 R R R L (s12 x) y -/ exact ev_congr fun x => .trans (ev_congr fun _ => by simp only [k4, s12, s01]; ring) (z _)
  have c := k.cs δ Y
  --> c : bil (k4 R R R L) δ Y ^ 2 ≤ bil (k4 R R R L) δ δ * bil (k4 R R R L) Y Y
  rw [t h, t y, e1, show bil _ Y Z = bil (k4 R R R L) Z Z - _ + _ from hY _, e2, e4, ← N4] at c
  --> c : (3 * bil (fun x y => w x * w y * (R x.c y.c * L x.d y.d)) δ δ) ^ 2 ≤ N4 δ R R R L * (3 * ((bil (fun x y => w x * w y * (R x.c y.c * L x.d y.d)) δ δ * bil (fun p q => R p.1 q.1 * R p.2 q.2) Λ Λ - ev Z fun x => ev Z (k4 R R R L (s12 x))) + -ev Z fun x => ev Z fun y => k4 R R R L (s12 x) y))
  have n := N4_nn δ r r r l; have m := ((r.comp Prod.fst).mul (r.comp Prod.snd)).2 Λ
  --> n : 0 ≤ N4 δ R R R L;  m : 0 ≤ bil (fun x y => R x.1 y.1 * R x.2 y.2) Λ Λ
  generalize bil (fun x y : X4 => w x * w y * (R x.c y.c * L x.d y.d)) δ δ = x at c
  --> x : ℝ;  c : (3 * x) ^ 2 ≤ N4 δ R R R L * (3 * ((x * … - …) + …))
  --> ⊢ 3 * x ≤ bil (fun p q => R p.1 q.1 * R p.2 q.2) Λ Λ * N4 δ R R R L
  by_contra f; /-> f : ¬3 * x ≤ bil (fun p q => R p.1 q.1 * R p.2 q.2) Λ Λ * N4 δ R R R L  ⊢ False -/ nlinarith [mul_nonneg n e3, mul_nonneg m n]
def ru (f : V) : V := f - S (φ 0) f • φ 0
lemma W_sub (a a' b c d : V) : W (a - a') b c d = W a b c d - W a' b c d ∧ W b (a - a') c d = W b a c d - W b a' c d ∧
    W c d (a - a') b = W c d a b - W c d a' b ∧ W c d b (a - a') = W c d b a - W c d b a' := by
  rw [sub_eq_add_neg, ← neg_one_smul ℝ a']; simp only [W_add1, W_add2, W_add3, W_add4, W_smul1, W_smul2, W_smul3, W_smul4]; /-> ⊢ W a b c d + -1 * W a' b c d = W a b c d - W a' b c d ∧ W b a c d + -1 * W b a' c d = W b a c d - W b a' c d ∧ W c d a b + -1 * W c d a' b = W c d a b - W c d a' b ∧ W c d b a + -1 * W c d b a' = W c d b a - W c d b a' -/ simp [sub_eq_add_neg]
lemma Ru_eq (f g) : Ru f g = S (ru f) (ru g) := by
  have := congrFun₂ Sk_u f g; have o := hC.u.o 0 (by simp) 0 (by simp)
  --> this : Sk f g = (P 0 + Ru) f g;  o : (S (φ 0)) (φ 0) = if 0 = 0 then 1 else 0
  simp [Sk, P] at this o; simp [ru, o, S_symm f (φ 0)]; /-> this : (S f) g = (S (φ 0)) f * (S (φ 0)) g + Ru f g;  o : (S (φ 0)) (φ 0) = 1  ⊢ Ru f g = (S f) g - (S (φ 0)) g * (S (φ 0)) f -/ linarith
def kup (a b c k m : ℝ) : K1 := a • P 0 + b • P 1 + c • P 2 + k • Tu + m • Qu
def kdn (a k m : ℝ) : K1 := a • P 3 + k • Td + m • Qd
def Le1 (A B : K1) : Prop := PSD (B + (-1 : ℝ) • A)
def Scr (k : ℕ) (x : ℝ) (G : K1) : Prop := PSD fun u v : V2 => WW u v - 1 / (1 + x) * (S (φ k) u.1 * S (φ k) v.1 * G u.2 v.2 -
  x * (S (φ k) u.2 * S (φ k) v.1 * G u.1 v.2) - x * (S (φ k) u.1 * S (φ k) v.2 * G u.2 v.1) + x * x * (S (φ k) u.2 * S (φ k) v.2 * G u.1 v.1))
lemma rough (h : Alt δ) {E β t ℓ : ℝ} {Vc Vd Vo kA kB kC kD kE k1 k2 : K1} (t0 : 0 < t) (l0 : 0 < ℓ)
    (hQ : Sm (fun x y : V2 => WW (ru x.1, qd x.2) (ru y.1, qd y.2)) (fun x => W (ru x.1) (φ 0) (qd x.2) (φ 3)) β)
    (hc : Scr 0 1 Vc) (hd : Scr 3 0 Vd) (ho : Scr 1 1 Vo) (hA : Le1 kA H1k) (hB : Le1 kB H1k)
    (hC' : Le1 kC (H1k + Jx 0 fun f => W f (φ 0) (φ 3) (φ 3))) (hD : Le1 kD (H1k + Jx 3 fun f => W f (φ 3) (φ 0) (φ 0))) (hE : Le1 kE H1k)
    (h1 : Le1 k1 (H1k + Vc + Vd + Vo)) (h2 : Le1 k2 (H1k + Vc + Vd)) :
    3 * N4 δ Ru Ru kA Qd + 6 * N4 δ (P 0) Ru kB Qd + 3 * N4 δ Ru Ru kC (P 3) + 3 * N4 δ Ru Ru (P 0) kD + N4 δ Ru Ru Ru kE +
      6 * N4 δ (P 0) (P 1) k1 (P 3) + 6 * N4 δ (P 0) (P 2 + Qu) k2 (P 3) - (3 * W (φ 0) (φ 0) (φ 3) (φ 3) + ℓ) * (3 * N4 δ Ru Ru (P 0) (P 3)) -
      β ^ 2 / ℓ * N4 δ Ru Ru Ru (t⁻¹ • Td + (t / 2) • Qd) - E * N4 δ (P 0 + Ru) (P 0 + Ru) (P 0 + Ru) (P 3 + Qd) ≤ bil (H4 E) δ δ := by
  let U := fun C D : K1 => bil (fun x y : X4 => W x.a y.a x.b y.b * (C x.c y.c * D x.d y.d)) δ δ
  let Y := fun C D : K1 => bil (fun x y : X4 => W x.c y.c x.d y.d * (C x.a y.a * D x.b y.b)) δ δ
  have su := fun f g => show S f g = P 0 f g + Ru f g from congrFun₂ Sk_u f g
  --> su : ∀ (f g : V), (S f) g = P 0 f g + Ru f g
  have e : bil (H4 E) δ δ = 3 * N4 δ (P 0 + Ru) (P 0 + Ru) H1k (P 3 + Qd) + N4 δ (P 0 + Ru) (P 0 + Ru) (P 0 + Ru) H1k + 3 * U Sk Sk + 3 * Y Sk Sk -
      E * N4 δ (P 0 + Ru) (P 0 + Ru) (P 0 + Ru) (P 3 + Qd) := by
    have a := fun K => bil_inv h.r h.r K; have b := fun K => (bil_inv h.l h.l _).trans (a K)
    --> a : ∀ (K : X4 → X4 → ℝ), bil (fun x y => K (s12 x) (s12 y)) δ δ = bil K δ δ
    --> b : ∀ (K : X4 → X4 → ℝ), bil (fun x y => K (s12 (s01 x)) (s12 (s01 y))) δ δ = bil K δ δ
    have u1 := a fun x y => W x.a y.a x.b y.b * (S x.c y.c * S x.d y.d); have u2 := b fun x y => W x.a y.a x.b y.b * (S x.c y.c * S x.d y.d)
    --> u1 : bil (fun x y => W (s12 x).a (s12 y).a (s12 x).b (s12 y).b * ((S (s12 x).c) (s12 y).c * (S (s12 x).d) (s12 y).d)) δ δ = bil (fun x y => W x.a y.a x.b y.b * ((S x.c) y.c * (S x.d) y.d)) δ δ
    --> u2 : bil (fun x y => W (s12 (s01 x)).a (s12 (s01 y)).a (s12 (s01 x)).b (s12 (s01 y)).b * ((S (s12 (s01 x)).c) (s12 (s01 y)).c * (S (s12 (s01 x)).d) (s12 (s01 y)).d)) δ δ = bil (fun x y => W x.a y.a x.b y.b * ((S x.c) y.c * (S x.d) y.d)) δ δ
    have u3 := a fun x y => W x.c y.c x.d y.d * (S x.a y.a * S x.b y.b); have u4 := b fun x y => W x.c y.c x.d y.d * (S x.a y.a * S x.b y.b)
    --> u3 : bil (fun x y => W (s12 x).c (s12 y).c (s12 x).d (s12 y).d * ((S (s12 x).a) (s12 y).a * (S (s12 x).b) (s12 y).b)) δ δ = bil (fun x y => W x.c y.c x.d y.d * ((S x.a) y.a * (S x.b) y.b)) δ δ
    --> u4 : bil (fun x y => W (s12 (s01 x)).c (s12 (s01 y)).c (s12 (s01 x)).d (s12 (s01 y)).d * ((S (s12 (s01 x)).a) (s12 (s01 y)).a * (S (s12 (s01 x)).b) (s12 (s01 y)).b)) δ δ = bil (fun x y => W x.c y.c x.d y.d * ((S x.a) y.a * (S x.b) y.b)) δ δ
    simp only [s01, s12] at u1 u2 u3 u4
    --> u1 : bil (fun x y => W x.a y.a x.c y.c * ((S x.b) y.b * (S x.d) y.d)) δ δ = …
    --> u2 : bil (fun x y => W x.b y.b x.c y.c * ((S x.a) y.a * (S x.d) y.d)) δ δ = …
    --> u3 : bil (fun x y => W x.b y.b x.d y.d * ((S x.a) y.a * (S x.c) y.c)) δ δ = …
    --> u4 : bil (fun x y => W x.a y.a x.d y.d * ((S x.b) y.b * (S x.c) y.c)) δ δ = …
    unfold H4; simp only [bil_add, bil_sub, bil_mul, u1, u2, u3, u4, ← N4.eq_1, ← Sk_u, ← Sk_d, U, Y, Sk, h.c1 H1k, h.c2 Sk H1k]; ring
  have two := fun {C D : K1} (c : PSD C) (d : PSD D) => (c.comp X4.c).mul (d.comp X4.d)
  --> two : ∀ {C D : K1}, PSD C → PSD D → PSD fun x y => C x.c y.c * D x.d y.d
  have two' := fun {C D : K1} (c : PSD C) (d : PSD D) => (c.comp X4.a).mul (d.comp X4.b)
  --> two' : ∀ {C D : K1}, PSD C → PSD D → PSD fun x y => C x.a y.a * D x.b y.b
  have u0 : U (P 0) (P 3) + U Ru (P 3) ≤ U Sk Sk := by
    simp only [U, ← bil_add]
    --> ⊢ bil (fun x y => W x.a y.a x.b y.b * (P 0 x.c y.c * P 3 x.d y.d) + W x.a y.a x.b y.b * (Ru x.c y.c * P 3 x.d y.d)) δ δ ≤ bil (fun x y => W x.a y.a x.b y.b * (Sk x.c y.c * Sk x.d y.d)) δ δ
    exact ((pWW.comp fun x : X4 => (x.a, x.b)).mul (two pSk pQd)).le (fun x y => by
      --> x y : X4
      --> ⊢ … = W x.a y.a x.b y.b * (P 0 x.c y.c * P 3 x.d y.d) + W x.a y.a x.b y.b * (Ru x.c y.c * P 3 x.d y.d) + WW (x.a, x.b) (y.a, y.b) * (Sk x.c y.c * Qd x.d y.d)
      rw [show Sk x.d y.d = _ from congrFun₂ Sk_d _ _]; simp only [Sk, su x.c, WW, Pi.add_apply]; ring) δ
  have y0 : Y Ru Ru + 2 * Y (P 0) Ru ≤ Y Sk Sk := by
    rw [two_mul]; conv_lhs => arg 2; arg 2; unfold Y; rw [← bil_inv h.l h.l]
    --> ⊢ Y Ru Ru + (Y (P 0) Ru + bil (fun x y => W (s01 x).c (s01 y).c (s01 x).d (s01 y).d * (P 0 (s01 x).a (s01 y).a * Ru (s01 x).b (s01 y).b)) δ δ) ≤ Y Sk Sk
    simp only [Y, ← bil_add]
    --> ⊢ bil (fun x y => W x.c y.c x.d y.d * (Ru x.a y.a * Ru x.b y.b) + (W x.c y.c x.d y.d * (P 0 x.a y.a * Ru x.b y.b) + …)) δ δ ≤ bil (fun x y => W x.c y.c x.d y.d * (Sk x.a y.a * Sk x.b y.b)) δ δ
    exact ((pWW.comp fun x : X4 => (x.c, x.d)).mul (two' (pP 0) (pP 0))).le (fun x y => by simp only [Sk, su x.a, su x.b, WW, s01]; ring) δ
  have u1 : ∀ {k G C}, Scr k 1 G → PSD C → 2 * N4 δ (P k) G C (P 3) ≤ U C (P 3) := fun {k G C} s c => by
    --> k : ℕ;  G : K1;  C : V → V → ℝ;  s : Scr k 1 G;  c : PSD C  ⊢ 2 * N4 δ (P k) G C (P 3) ≤ U C (P 3)
    have := ((PSD.comp s fun x : X4 => (x.a, x.b)).mul (two c (pP 3))).le (L := fun x y => W x.a y.a x.b y.b * (C x.c y.c * P 3 x.d y.d))
      (K := fun x y => 1 / 2 * (k4 (P k) G C (P 3) x y - k4 (P k) G C (P 3) (s01 x) y - k4 (P k) G C (P 3) x (s01 y) + k4 (P k) G C (P 3) (s01 x) (s01 y)))
      (fun x y => by simp only [k4, s01, WW, P]; ring) δ
    --> this : bil (fun x y => 1 / 2 * (k4 (P k) G C (P 3) x y - k4 (P k) G C (P 3) (s01 x) y - k4 (P k) G C (P 3) x (s01 y) + k4 (P k) G C (P 3) (s01 x) (s01 y))) δ δ ≤ bil (fun x y => W x.a y.a x.b y.b * (C x.c y.c * P 3 x.d y.d)) δ δ
    refine le_of_eq_of_le ?_ this
    --> ⊢ 2 * N4 δ (P k) G C (P 3) = bil (fun x y => 1 / 2 * (k4 (P k) G C (P 3) x y - k4 (P k) G C (P 3) (s01 x) y - k4 (P k) G C (P 3) x (s01 y) + k4 (P k) G C (P 3) (s01 x) (s01 y))) δ δ
    simp only [N4, bil, ev_mul, ev_add, ev_sub, h.l (k4 _ _ _ _ _), ev_neg]; /-> ⊢ (2 * ev δ fun x => ev δ (k4 (P k) G C (P 3) x)) = 1 / 2 * ((((ev δ fun x => ev δ (k4 (P k) G C (P 3) x)) - ev δ fun x => ev δ (k4 (P k) G C (P 3) (s01 x))) - -ev δ fun x => ev δ (k4 (P k) G C (P 3) x)) + -ev δ fun x => ev δ (k4 (P k) G C (P 3) (s01 x))) -/ linarith only [h.l fun x => ev δ (k4 (P k) G C (P 3) x)]
  have y1 : N4 δ (P 0) Ru Vd (P 3) ≤ Y (P 0) Ru :=
    ((PSD.comp hd fun x : X4 => (x.d, x.c)).mul (two' (pP 0) pRu)).le (fun x y => by simp only [k4, WW, P, W_sw x.d]; ring) δ
  let α := fun x : X4 => S (φ 0) x.c * S (φ 3) x.d
  let X := fun x y : X4 => α x * (Ru x.a y.a * Ru x.b y.b) * W (ru y.c) (φ 0) (qd y.d) (φ 3)
  have y2 : bil X δ δ + bil (fun x y => X y x) δ δ + N4 δ Ru Ru (Jx 0 fun f => W f (φ 0) (φ 3) (φ 3)) (P 3) +
      N4 δ Ru Ru (P 0) (Jx 3 fun f => W f (φ 3) (φ 0) (φ 0)) - 3 * W (φ 0) (φ 0) (φ 3) (φ 3) * N4 δ Ru Ru (P 0) (P 3) ≤ Y Ru Ru := by
    have p : PSD fun x y : X4 => WW (x.c, x.d) (y.c, y.d) - α x * WW (φ 0, φ 3) (y.c, y.d) - α y * WW (x.c, x.d) (φ 0, φ 3) + α x * α y * WW (φ 0, φ 3) (φ 0, φ 3) :=
      ⟨fun x y => by simp only [pWW.1 (y.c, y.d), pWW.1 (φ 0, φ 3) (x.c, x.d)]; ring, fun d =>
        (pWW.2 (bind d fun x => [(1, (x.c, x.d)), (-α x, (φ 0, φ 3))])).trans_eq (by
          --> d : FS X4
          --> ⊢ bil WW (bind d fun x => [(1, x.c, x.d), (-α x, φ 0, φ 3)]) (bind d fun x => [(1, x.c, x.d), (-α x, φ 0, φ 3)]) = bil (fun x y => WW (x.c, x.d) (y.c, y.d) - α x * WW (φ 0, φ 3) (y.c, y.d) - α y * WW (x.c, x.d) (φ 0, φ 3) + α x * α y * WW (φ 0, φ 3) (φ 0, φ 3)) d d
          simp only [bil, ev_bind, ev_cons, ev_nil, add_zero, ← ev_mul, ← ev_add]; /-> ⊢ (ev d fun x => ev d fun x_1 => 1 * (1 * WW (x.c, x.d) (x_1.c, x_1.d) + -α x_1 * WW (x.c, x.d) (φ 0, φ 3)) + -α x * (1 * WW (φ 0, φ 3) (x_1.c, x_1.d) + -α x_1 * WW (φ 0, φ 3) (φ 0, φ 3))) = ev d fun x => ev d fun y => … -/ exact ev_congr fun _ => ev_congr fun _ => by ring)⟩
    simp only [N4, ← bil_mul, ← bil_add, ← bil_sub]
    --> ⊢ bil (fun x y => X x y + X y x + k4 Ru Ru … (P 3) x y + k4 Ru Ru (P 0) … x y - 3 * W (φ 0) (φ 0) (φ 3) (φ 3) * k4 Ru Ru (P 0) (P 3) x y) δ δ ≤ Y Ru Ru
    refine (p.mul (two' pRu pRu)).le (fun x y => ?_) δ
    --> x y : X4
    --> ⊢ W x.c y.c x.d y.d * (Ru x.a y.a * Ru x.b y.b) = … + (WW (x.c, x.d) (y.c, y.d) - α x * WW (φ 0, φ 3) (y.c, y.d) - α y * WW (x.c, x.d) (φ 0, φ 3) + α x * α y * WW (φ 0, φ 3) (φ 0, φ 3)) * (Ru x.a y.a * Ru x.b y.b)
    simp only [X, α, k4, Jx, P, WW, ru, qd_eq, W_sub, W_smul1, W_smul3, pRu.1 y.a, pRu.1 y.b, W_sw _ (φ 3) (φ 0) (φ 0), W_12 (φ 0) y.c, W_34 _ _ (φ 3) y.d]; ring
  rw [show bil (fun x y => X y x) δ δ = bil X δ δ from (ev_comm ..).symm] at y2
  --> y2 : bil X δ δ + bil X δ δ + … + … - … ≤ Y Ru Ru
  have pL : PSD (t⁻¹ • Td + (t / 2) • Qd) := (pTd.cmul (by positivity)).add (pQd.cmul (by positivity))
  have f := h.fermi pRu pL (push δ α fun x => (x.a, x.b)) fun F => by simp only [ev_push]; /-> F : V2 → ℝ  ⊢ (ev δ fun x => α x * F (x.a, x.b).swap) = -ev δ fun x => α x * F (x.a, x.b) -/ exact h.l fun x => α x * F (x.a, x.b)
  --> f : have w := fun y => ev (push δ α fun x => (x.a, x.b)) fun p => Ru p.1 y.a * Ru p.2 y.b; 3 * bil (fun x y => w x * w y * (Ru x.c y.c * (t⁻¹ • Td + (t / 2) • Qd) x.d y.d)) δ δ ≤ bil (fun p q => Ru p.1 q.1 * Ru p.2 q.2) (push δ α fun x => (x.a, x.b)) (push δ α fun x => (x.a, x.b)) * N4 δ Ru Ru Ru (t⁻¹ • Td + (t / 2) • Qd)
  have q := (hQ.mon (L := fun x y => Ru x.1 y.1 * (t⁻¹ • Td + (t / 2) • Qd) x.2 y.2) 1 zero_le_one
    (((pKW t).comp fun x : V2 => (qd x.2, ru x.1)).cmul (inv_pos.2 t0).le) fun x y => by
      --> x y : V2
      --> ⊢ 1 ^ 2 * (Ru x.1 y.1 * (t⁻¹ • Td + (t / 2) • Qd) x.2 y.2) = WW (ru x.1, qd x.2) (ru y.1, qd y.2) + t⁻¹ * (TS (qd x.2, ru x.1) (qd y.2, ru y.1) + t ^ 2 / 2 * SS (qd x.2, ru x.1) (qd y.2, ru y.1) - t * WW (qd x.2, ru x.1) (qd y.2, ru y.1))
      simp only [Ru_eq, Pi.add_apply, Pi.smul_apply, smul_eq_mul, Td, Qd, TS, SS, WW, W_sw (qd _)]; field_simp; ring).sq ((pRu.comp _).mul (pL.comp _))
    (push δ (fun y => ev δ fun x => α x * (Ru x.a y.a * Ru x.b y.b)) fun y => (y.c, y.d))
  --> q : (ev (push δ (fun y => ev δ fun x => α x * (Ru x.a y.a * Ru x.b y.b)) fun y => (y.c, y.d)) fun x => W (ru x.1) (φ 0) (qd x.2) (φ 3)) ^ 2 ≤ (β * 1) ^ 2 * bil (fun x y => Ru x.1 y.1 * (t⁻¹ • Td + (t / 2) • Qd) x.2 y.2) (push δ (fun y => ev δ fun x => α x * (Ru x.a y.a * Ru x.b y.b)) fun y => (y.c, y.d)) (push δ (fun y => ev δ fun x => α x * (Ru x.a y.a * Ru x.b y.b)) fun y => (y.c, y.d))
  simp only [bil_push, ev_push] at f q
  --> f : 3 * bil (fun x y => ((ev δ fun x_1 => α x_1 * (Ru x_1.a x.a * Ru x_1.b x.b)) * ev δ fun x => α x * (Ru x.a y.a * Ru x.b y.b)) * …) δ δ ≤ bil (fun x y => α x * α y * (Ru x.a y.a * Ru x.b y.b)) δ δ * …
  --> q : (ev δ fun x => (ev δ fun x_1 => α x_1 * (Ru x_1.a x.a * Ru x_1.b x.b)) * W (ru x.c) (φ 0) (qd x.d) (φ 3)) ^ 2 ≤ (β * 1) ^ 2 * bil (fun x y => ((ev δ fun x_1 => α x_1 * (Ru x_1.a x.a * Ru x_1.b x.b)) * …) * (Ru x.c y.c * (t⁻¹ • Td + (t / 2) • Qd) x.d y.d)) δ δ
  rw [show bil (fun x y : X4 => α x * α y * (Ru x.a y.a * Ru x.b y.b)) δ δ = N4 δ Ru Ru (P 0) (P 3) from bil_congr fun x y => by simp only [α, k4, P]; ring] at f
  --> f : … ≤ N4 δ Ru Ru (P 0) (P 3) * …
  conv_lhs at q => rw [show ev δ _ = bil X δ δ by rw [bil, ev_comm]; /-> ⊢ … = ev δ fun y => ev δ fun x => X x y -/ simp only [X, ev_mul']]
  --> q : bil X δ δ ^ 2 ≤ …
  have n1 := N4_nn δ pRu pRu (pP 0) (pP 3); have n2 := N4_nn δ pRu pRu pRu pL
  --> n1 : 0 ≤ N4 δ Ru Ru (P 0) (P 3);  n2 : 0 ≤ N4 δ Ru Ru Ru (t⁻¹ • Td + (t / 2) • Qd)
  generalize N4 δ Ru Ru Ru (t⁻¹ • Td + (t / 2) • Qd) = L at *
  --> L : ℝ;  f : … ≤ N4 δ Ru Ru (P 0) (P 3) * L;  n2 : 0 ≤ L  ⊢ … - β ^ 2 / ℓ * L - … ≤ bil (H4 E) δ δ
  have x : -(ℓ * (3 * N4 δ Ru Ru (P 0) (P 3)) + β ^ 2 / ℓ * L) ≤ 6 * bil X δ δ := (abs_le_of_sq_le_sq' (by
    --> ⊢ (6 * bil X δ δ) ^ 2 ≤ (ℓ * (3 * N4 δ Ru Ru (P 0) (P 3)) + β ^ 2 / ℓ * L) ^ 2
    have : β ^ 2 = ℓ * (β ^ 2 / ℓ) := by field_simp
    have f := mul_le_mul_of_nonneg_left f (sq_nonneg β)
    --> f : β ^ 2 * (3 * …) ≤ β ^ 2 * (N4 δ Ru Ru (P 0) (P 3) * L)
    generalize β ^ 2 / ℓ = b at *
    --> b : ℝ;  this : β ^ 2 = ℓ * b  ⊢ (6 * bil X δ δ) ^ 2 ≤ (ℓ * (3 * N4 δ Ru Ru (P 0) (P 3)) + b * L) ^ 2
    rw [mul_one] at q; rw [this] at f q; linarith [sq_nonneg (ℓ * (3 * N4 δ Ru Ru (P 0) (P 3)) - b * L)]) (by positivity)).1
  have i1 := N4_nn δ pRu pRu hA pQd; have i2 := N4_nn δ (pP 0) pRu hB pQd; have i3 := N4_nn δ pRu pRu hC' (pP 3)
  --> i1 : 0 ≤ N4 δ Ru Ru (H1k + -1 • kA) Qd;  i2 : 0 ≤ N4 δ (P 0) Ru (H1k + -1 • kB) Qd
  --> i3 : 0 ≤ N4 δ Ru Ru ((H1k + Jx 0 fun f => W f (φ 0) (φ 3) (φ 3)) + -1 • kC) (P 3)
  have i4 := N4_nn δ pRu pRu (pP 0) hD; have i5 := N4_nn δ pRu pRu pRu hE
  --> i4 : 0 ≤ N4 δ Ru Ru (P 0) ((H1k + Jx 3 fun f => W f (φ 3) (φ 0) (φ 0)) + -1 • kD)
  --> i5 : 0 ≤ N4 δ Ru Ru Ru (H1k + -1 • kE)
  have i6 := N4_nn δ (pP 0) (pP 1) h1 (pP 3); have i7 := N4_nn δ (pP 0) (B := P 2 + Qu) ((pP 2).add pQu) h2 (pP 3)
  --> i6 : 0 ≤ N4 δ (P 0) (P 1) (H1k + Vc + Vd + Vo + -1 • k1) (P 3)
  --> i7 : 0 ≤ N4 δ (P 0) (P 2 + Qu) (H1k + Vc + Vd + -1 • k2) (P 3)
  have r : ∀ C, N4 δ (P 0) (P 2 + Qu) C (P 3) = N4 δ (P 0) Ru C (P 3) - N4 δ (P 0) (P 1) C (P 3) := fun C => by simp only [Ru, N4_add]; /-> C : K1  ⊢ N4 δ (P 0) (P 2) C (P 3) + N4 δ (P 0) Qu C (P 3) = N4 δ (P 0) (P 1) C (P 3) + N4 δ (P 0) (P 2) C (P 3) + N4 δ (P 0) Qu C (P 3) - N4 δ (P 0) (P 1) C (P 3) -/ ring
  have i8 := u1 hc pRu; have i9 := u1 ho (pP 0)
  --> i8 : 2 * N4 δ (P 0) Vc Ru (P 3) ≤ U Ru (P 3);  i9 : 2 * N4 δ (P 1) Vo (P 0) (P 3) ≤ U (P 0) (P 3)
  rw [h.c2] at i8 i9; rw [h.c1] at i9
  --> i8 : 2 * N4 δ (P 0) Ru Vc (P 3) ≤ U Ru (P 3);  i9 : 2 * N4 δ (P 0) (P 1) Vo (P 3) ≤ U (P 0) (P 3)
  simp only [r] at i7 ⊢
  --> i7 : 0 ≤ N4 δ (P 0) Ru (H1k + Vc + Vd + -1 • k2) (P 3) - N4 δ (P 0) (P 1) (H1k + Vc + Vd + -1 • k2) (P 3)
  --> ⊢ … + 6 * (N4 δ (P 0) Ru k2 (P 3) - N4 δ (P 0) (P 1) k2 (P 3)) - … - β ^ 2 / ℓ * L - … ≤ bil (H4 E) δ δ
  rw [e]; simp only [N4_add, N4_smul, h.zP, h.c1 Ru (P 0), h.c2 Ru Ru (P 0)] at i1 i2 i3 i4 i5 i6 i7 x y2 ⊢
  --> i1 : 0 ≤ N4 δ Ru Ru H1k Qd + -1 * N4 δ Ru Ru kA Qd
  --> i2 : 0 ≤ N4 δ (P 0) Ru H1k Qd + -1 * N4 δ (P 0) Ru kB Qd
  --> i3 : 0 ≤ N4 δ Ru Ru H1k (P 3) + N4 δ Ru Ru (Jx 0 fun f => W f (φ 0) (φ 3) (φ 3)) (P 3) + -1 * N4 δ Ru Ru kC (P 3)
  --> i4 : 0 ≤ N4 δ (P 0) Ru Ru H1k + N4 δ (P 0) Ru Ru (Jx 3 fun f => W f (φ 3) (φ 0) (φ 0)) + -1 * N4 δ (P 0) Ru Ru kD
  --> i5 : 0 ≤ N4 δ Ru Ru Ru H1k + -1 * N4 δ Ru Ru Ru kE
  --> i6 : 0 ≤ N4 δ (P 0) (P 1) H1k (P 3) + N4 δ (P 0) (P 1) Vc (P 3) + N4 δ (P 0) (P 1) Vd (P 3) + N4 δ (P 0) (P 1) Vo (P 3) + -1 * N4 δ (P 0) (P 1) k1 (P 3)
  --> i7 : 0 ≤ N4 δ (P 0) Ru H1k (P 3) + N4 δ (P 0) Ru Vc (P 3) + N4 δ (P 0) Ru Vd (P 3) + -1 * N4 δ (P 0) Ru k2 (P 3) - (N4 δ (P 0) (P 1) H1k (P 3) + N4 δ (P 0) (P 1) Vc (P 3) + N4 δ (P 0) (P 1) Vd (P 3) + -1 * N4 δ (P 0) (P 1) k2 (P 3))
  --> x : -(ℓ * (3 * N4 δ (P 0) Ru Ru (P 3)) + β ^ 2 / ℓ * L) ≤ 6 * bil X δ δ
  --> y2 : … + N4 δ (P 0) Ru Ru … - 3 * W (φ 0) (φ 0) (φ 3) (φ 3) * N4 δ (P 0) Ru Ru (P 3) ≤ Y Ru Ru
  --> ⊢ (long)
  linarith only [i1, i2, i3, i4, i5, i6, i7, i8, i9, x, y2, y1, y0, u0]

omit hC in
lemma Alt.pauli (h : Alt δ) {F : V → ℝ} {a} (s : Sm Qu F a) (c : PSD C) (d : PSD D) (a0 : 0 < a) :
    2 * N4 δ C Qu (fun f g => F f * F g) D ≤ a ^ 2 * N4 δ C Qu Qu D := by
  have p : PSD (a ^ 2 • Qu + (-1 : ℝ) • fun f g => F f * F g) := (s.psd pQu).cg (by simp [sub_eq_add_neg])
  have := N4_nn δ c p p d
  --> this : 0 ≤ N4 δ C (a ^ 2 • Qu + -1 • fun f g => F f * F g) (a ^ 2 • Qu + -1 • fun f g => F f * F g) D
  simp only [N4_add, N4_smul, h.c2 C (fun f g => F f * F g) Qu] at this
  --> this : 0 ≤ a ^ 2 * (a ^ 2 * N4 δ C Qu Qu D + -1 * N4 δ C Qu (fun f g => F f * F g) D) + -1 * (a ^ 2 * N4 δ C Qu (fun f g => F f * F g) D + -1 * N4 δ C (fun f g => F f * F g) (fun f g => F f * F g) D)
  rw [h.c1 C (fun f g => F f * F g), h.c2 (fun f g => F f * F g), h.z] at this
  --> this : 0 ≤ … + -1 * (… + -1 * 0)
  exact le_of_mul_le_mul_left (by linarith) (pow_pos a0 2)
omit hC in
lemma cross_psd {F G : V → ℝ} {a b} (p : Sm S1 F a) (q : Sm S1 G b) : PSD fun f g => 2 * a * b * S f g + (F f * G g + G f * F g) :=
  ⟨fun f g => by simp only [S_symm f]; ring, fun d => by
    --> ⊢ 0 ≤ bil (fun f g => 2 * a * b * (S f) g + (F f * G g + G f * F g)) d d
    have := (abs_le.1 (abs_mul_le (p.2 d) (q.2 d))).1
    --> this : -(a * nm S1 d * (b * nm S1 d)) ≤ ev d F * ev d G
    simp only [bil_add, bil_mul, bil_rank, ← pS.sq]; /-> ⊢ 0 ≤ 2 * a * b * nm (fun a b => (S a) b) d ^ 2 + (ev d F * ev d G + ev d G * ev d F) -/ linarith⟩

def alt (L : X4 → ℝ) (x : X4) : ℝ := L x - L (s01 x) - L (s12 x) + L (s01 (s12 x)) + L (s12 (s01 x)) - L (s01 (s12 (s01 x)))
def altS (δ : FS X4) : FS X4 := bind δ fun x =>
  [(1, x), (-1, s01 x), (-1, s12 x), (1, s01 (s12 x)), (1, s12 (s01 x)), (-1, s01 (s12 (s01 x)))]
omit hC in
lemma ev_altS (δ F) : ev (altS δ) F = ev δ (alt F) := by rw [altS, ev_bind]; /-> ⊢ (ev δ fun x => ev [(1, x), (-1, s01 x), (-1, s12 x), (1, s01 (s12 x)), (1, s12 (s01 x)), (-1, s01 (s12 (s01 x)))] F) = ev δ (alt F) -/ exact ev_congr fun x => by simp [alt]; /-> x : X4  ⊢ F x + (-F (s01 x) + (-F (s12 x) + (F (s01 (s12 x)) + (F (s12 (s01 x)) + -F (s01 (s12 (s01 x))))))) = F x - F (s01 x) - F (s12 x) + F (s01 (s12 x)) + F (s12 (s01 x)) - F (s01 (s12 (s01 x))) -/ ring
omit hC in
lemma alt_altS (δ) : Alt (altS δ) := by
  constructor <;> intro F <;> rw [ev_altS, ev_altS, ← ev_neg] <;> exact ev_congr fun x => by simp only [alt, s01, s12]; ring
omit hC in
lemma Alt.alt (h : Alt δ) (F) : ev δ (alt F) = 6 * ev δ F := by
  have a := h.r fun x => F (s01 x); have b := h.l fun x => F (s12 x); have c := h.l fun x => F (s01 (s12 x))
  --> a : (ev δ fun x => F (s01 (s12 x))) = -ev δ fun x => F (s01 x)
  --> b : (ev δ fun x => F (s12 (s01 x))) = -ev δ fun x => F (s12 x)
  --> c : (ev δ fun x => F (s01 (s12 (s01 x)))) = -ev δ fun x => F (s01 (s12 x))
  unfold Sol.alt; simp only [ev_add, ev_sub]; /-> ⊢ (((((ev δ F - ev δ fun x => F (s01 x)) - ev δ fun x => F (s12 x)) + ev δ fun x => F (s01 (s12 x))) + ev δ fun x => F (s12 (s01 x))) - ev δ fun x => F (s01 (s12 (s01 x)))) = 6 * ev δ F -/ linarith [h.l F, h.r F]
structure Mul4 (L : X4 → ℝ) : Prop where
  a : ∀ (t : ℝ) u v b c d, L ⟨t • u + v, b, c, d⟩ = t * L ⟨u, b, c, d⟩ + L ⟨v, b, c, d⟩
  b : ∀ (t : ℝ) u v b c d, L ⟨b, t • u + v, c, d⟩ = t * L ⟨b, u, c, d⟩ + L ⟨b, v, c, d⟩
  c : ∀ (t : ℝ) u v b c d, L ⟨b, c, t • u + v, d⟩ = t * L ⟨b, c, u, d⟩ + L ⟨b, c, v, d⟩
  d : ∀ (t : ℝ) u v b c d, L ⟨b, c, d, t • u + v⟩ = t * L ⟨b, c, d, u⟩ + L ⟨b, c, d, v⟩
omit hC in
lemma mul4_H (E Φ) : Mul4 fun x => ev Φ (H4 E x) := by
  constructor <;> intros <;> simp only [← ev_mul, ← ev_add] <;> refine ev_congr fun y => ?_ <;>
    simp only [H4, k4, H1k, Sk, map_add, map_smul, LinearMap.add_apply, LinearMap.smul_apply, smul_eq_mul, W_add1, W_add3, W_smul1, W_smul3] <;> ring
/-- Slot `i` is excited if `e`. -/
def ex (e : Bool) (i : ℕ) (f : V) : V := bif e then (if i = 3 then qd f else qu f) else φ i
def ew (e : Bool) (i : ℕ) (f : V) : ℝ := bif e then 1 else S (φ i) f
def patF (L : X4 → ℝ) (a b c d : Bool) (x : X4) : ℝ :=
  ew a 0 x.a * ew b 1 x.b * ew c 2 x.c * ew d 3 x.d * alt L ⟨ex a 0 x.a, ex b 1 x.b, ex c 2 x.c, ex d 3 x.d⟩
omit hC in
lemma Alt.pat (h : Alt δ) {L} (m : Mul4 L) : ev δ L = ∑ d : Bool, (ev δ (patF L false false false d) +
    (ev δ (patF L true false false d) + ev δ (patF L false true false d) + ev δ (patF L false false true d)) +
    1 / 2 * (ev δ (patF L true true false d) + ev δ (patF L true false true d) + ev δ (patF L false true true d)) + 1 / 6 * ev δ (patF L true true true d)) := by
  have u : ∀ f, f = S (φ 0) f • φ 0 + (S (φ 1) f • φ 1 + (S (φ 2) f • φ 2 + qu f)) := fun f => by rw [qu_eq]; /-> f : V  ⊢ f = (S (φ 0)) f • φ 0 + ((S (φ 1)) f • φ 1 + ((S (φ 2)) f • φ 2 + (f - ((S (φ 0)) f • φ 0 + ((S (φ 1)) f • φ 1 + (S (φ 2)) f • φ 2))))) -/ abel
  have d : ∀ f, f = S (φ 3) f • φ 3 + qd f := fun f => by rw [qd_eq]; /-> f : V  ⊢ f = (S (φ 3)) f • φ 3 + (f - (S (φ 3)) f • φ 3) -/ abel
  rw [ev_congr (F := L) fun x => congrArg L (congr (congr (congr (congrArg X4.mk (u x.a)) (u x.b)) (u x.c)) (d x.d))]
  --> ⊢ (ev δ fun x => L { a := (S (φ 0)) x.a • φ 0 + ((S (φ 1)) x.a • φ 1 + ((S (φ 2)) x.a • φ 2 + qu x.a)), b := (S (φ 0)) x.b • φ 0 + ((S (φ 1)) x.b • φ 1 + ((S (φ 2)) x.b • φ 2 + qu x.b)), c := (S (φ 0)) x.c • φ 0 + ((S (φ 1)) x.c • φ 1 + ((S (φ 2)) x.c • φ 2 + qu x.c)), d := (S (φ 3)) x.d • φ 3 + qd x.d }) = …
  simp only [m.a, m.b, m.c, m.d, Fintype.sum_bool, ← ev_add, ← ev_mul]
  refine mul_left_cancel₀ (a := 6) (by norm_num) ?_
  rw [← h.alt, ← h.alt]; refine ev_congr fun x => ?_
  --> x : X4  ⊢ (long)
  simp only [Sol.alt, patF, s01, s12, ex, ew, cond_true, cond_false, Nat.reduceEqDiff, reduceIte]; ring

end Sol
end
end Rough


/-! ## Pat -/
section Pat
noncomputable section
namespace Sol
def eQk (e : Bool) (i : ℕ) : K1 := fun f g => bif e then S (ex true i f) (ex true i g) else 1
def eTk (e : Bool) (i : ℕ) : K1 := fun f g => bif e then T (ex true i f) (ex true i g) else 0
def PK (a b c d : Bool) (μ : ℝ) (x y : X4) : ℝ := k4 (eTk a 0) (eQk b 1) (eQk c 2) (eQk d 3) x y + k4 (eQk a 0) (eTk b 1) (eQk c 2) (eQk d 3) x y +
  k4 (eQk a 0) (eQk b 1) (eTk c 2) (eQk d 3) x y + k4 (eQk a 0) (eQk b 1) (eQk c 2) (eTk d 3) x y + μ * k4 (eQk a 0) (eQk b 1) (eQk c 2) (eQk d 3) x y
def pq (e : Bool) (i : ℕ) : K1 := bif e then (if i = 3 then Qd else Qu) else P i
def pt (e : Bool) (i : ℕ) : K1 := bif e then (if i = 3 then Td else Tu) else (0 : ℝ) • P i
lemma pat_lin {a b c d L ε} {τ : ℝ} (h : Sm (PK a b c d (τ ^ 4)) (fun x => alt L ⟨ex a 0 x.a, ex b 1 x.b, ex c 2 x.c, ex d 3 x.d⟩) ε) (δ) (s t : ℝ) (t0 : 0 < t := by norm_num) :
    0 ≤ 2 * s * ev δ (patF L a b c d) + t * (N4 δ (pt a 0) (pq b 1) (pq c 2) (pq d 3) + N4 δ (pq a 0) (pt b 1) (pq c 2) (pq d 3) + N4 δ (pq a 0) (pq b 1) (pt c 2) (pq d 3) +
      N4 δ (pq a 0) (pq b 1) (pq c 2) (pt d 3) + τ ^ 4 * N4 δ (pq a 0) (pq b 1) (pq c 2) (pq d 3)) + s ^ 2 * ε ^ 2 / t := by
  have q : ∀ {e i}, PSD (eQk e i) := fun {e i} => by cases e; /-> i : ℕ  ⊢ PSD (eQk false i) -/ exacts [(PSD.rank fun _ => 1).cg (by simp [eQk]), pS.comp _]
  have k : ∀ {e i}, PSD (eTk e i) := fun {e i} => by cases e; /-> i : ℕ  ⊢ PSD (eTk false i) -/ exacts [(PSD.rank fun _ => 0).cg (by simp [eTk]), pT.comp _]
  have e1 : ∀ e i f g, pq e i f g = ew e i f * ew e i g * eQk e i f g ∧ pt e i f g = ew e i f * ew e i g * eTk e i f g := fun e i f g => by
    --> e : Bool;  i : ℕ;  f g : V
    --> ⊢ pq e i f g = ew e i f * ew e i g * eQk e i f g ∧ pt e i f g = ew e i f * ew e i g * eTk e i f g
    cases e <;> by_cases h : i = 3 <;> simp [pq, pt, ew, eQk, eTk, ex, h, P, Qu, Qd, Tu, Td]
  refine ((h.cmul s).lin (((((pk4 k q q q).add (pk4 q k q q)).add (pk4 q q k q)).add (pk4 q q q k)).add ((pk4 q q q q).cmul (by positivity)))
    (push δ (fun x => ew a 0 x.a * ew b 1 x.b * ew c 2 x.c * ew d 3 x.d) id) t0).trans_eq ?_
  --> ⊢ (2 * ev (push δ (fun x => ew a 0 x.a * ew b 1 x.b * ew c 2 x.c * ew d 3 x.d) id) fun x => s * alt L { a := ex a 0 x.a, b := ex b 1 x.b, c := ex c 2 x.c, d := ex d 3 x.d }) + t * bil (PK a b c d (τ ^ 4)) (push δ (fun x => ew a 0 x.a * ew b 1 x.b * ew c 2 x.c * ew d 3 x.d) id) (push δ (fun x => ew a 0 x.a * ew b 1 x.b * ew c 2 x.c * ew d 3 x.d) id) + (|s| * ε) ^ 2 / t = …
  rw [ev_mul, ev_push, bil_push, mul_pow, sq_abs, mul_assoc]
  --> ⊢ 2 * (s * ev δ fun x => … * alt L { a := ex a 0 (id x).a, b := ex b 1 (id x).b, c := ex c 2 (id x).c, d := ex d 3 (id x).d }) + t * bil (fun x y => … * (ew a 0 y.a * ew b 1 y.b * ew c 2 y.c * ew d 3 y.d) * PK a b c d (τ ^ 4) (id x) (id y)) δ δ + s ^ 2 * ε ^ 2 / t = 2 * (s * ev δ (patF L a b c d)) + … + s ^ 2 * ε ^ 2 / t
  simp only [N4, ← bil_mul (c := τ ^ 4), ← bil_add]
  --> ⊢ … = 2 * (s * ev δ (patF L a b c d)) + t * bil (fun x y => k4 (pt a 0) (pq b 1) (pq c 2) (pq d 3) x y + k4 (pq a 0) (pt b 1) (pq c 2) (pq d 3) x y + k4 (pq a 0) (pq b 1) (pt c 2) (pq d 3) x y + k4 (pq a 0) (pq b 1) (pq c 2) (pt d 3) x y + τ ^ 4 * k4 (pq a 0) (pq b 1) (pq c 2) (pq d 3) x y) δ δ + s ^ 2 * ε ^ 2 / t
  congr 3; /-> ⊢ bil (fun x y => ew a 0 x.a * ew b 1 x.b * ew c 2 x.c * ew d 3 x.d * (ew a 0 y.a * ew b 1 y.b * ew c 2 y.c * ew d 3 y.d) * PK a b c d (τ ^ 4) (id x) (id y)) δ δ = bil (fun x y => k4 (pt a 0) (pq b 1) (pq c 2) (pq d 3) x y + k4 (pq a 0) (pt b 1) (pq c 2) (pq d 3) x y + k4 (pq a 0) (pq b 1) (pt c 2) (pq d 3) x y + k4 (pq a 0) (pq b 1) (pq c 2) (pt d 3) x y + τ ^ 4 * k4 (pq a 0) (pq b 1) (pq c 2) (pq d 3) x y) δ δ -/ exact bil_congr fun x y => by simp only [PK, k4, e1, id]; /-> x y : X4  ⊢ (long) -/ ring
macro "kern" : tactic => `(tactic| (intro x y; simp only [PK, k4, eQk, eTk, ex, cond_true, cond_false, Nat.reduceEqDiff, reduceIte]))
lemma pos_add (q n m) : pos q (n + m) = pos q n + pos (q + n) m := by ext; /-> x✝¹ x✝ : V  ⊢ pos q (n + m) x✝¹ x✝ = (pos q n + pos (q + n) m) x✝¹ x✝ -/ simp [pos, Finset.sum_range_add, add_assoc]
lemma pos_cat (q n r m k : ℕ) (h : r = q + n ∧ k = n + m := by decide) : pos q k = pos q n + pos r m := by rw [h.1, h.2, pos_add]
lemma pos_one (q f g) : pos q 0 f g = 0 ∧ pos q 1 f g = S (row q) f * S (row q) g := by simp [pos]
lemma Sm.psd' {F : V → ℝ} {a} (s : Sm Qu F a) : PSD (a ^ 2 • Qu + (-1 : ℝ) • fun f g => F f * F g) := (s.psd pQu).cg (by simp [sub_eq_add_neg])
lemma scr_of {k x q n : ℕ} (h : PSD fun u v : V2 => WW u v - 1 / (1 + x) * ∑ i ∈ Finset.range n, (S (φ k) u.1 * S (row (q + i)) u.2 - x * (S (φ k) u.2 * S (row (q + i)) u.1)) *
      (S (φ k) v.1 * S (row (q + i)) v.2 - x * (S (φ k) v.2 * S (row (q + i)) v.1))) : Scr k x (pos q n) := h.cg fun u v => by
  congr 2; simp only [pos, Finset.mul_sum, ← Finset.sum_sub_distrib, ← Finset.sum_add_distrib]; sring
lemma Q_eq [h : Occ] (f g) : Qu f g = S f g - (P 0 f g + P 1 f g + P 2 f g) ∧ Qd f g = S f g - P 3 f g := by
  simp [Qu, Qd, qu, qd, h.u.S, h.d.S, P, add_assoc]
lemma row_q [h : Occ] {e : V} {a : ℝ} (c : S e e ≤ a ^ 2) (a0 : 0 ≤ a) (a1 : a ≤ 2) (z : |S (φ 0) e| + |S (φ 1) e| + |S (φ 2) e| ≤ 1 / 1000000) :
    Sm Qu (fun f => S (qu f) e) a ∧ PSD fun f g => 1 / 100000 * S f g + (S (qu f) e * S (qu g) e - S e f * S e g) := by
  have p := pS.sm1 c a0
  --> p : Sm (fun a b => (S a) b) (fun x => (S x) e) a
  have k := fun m (i : m ∈ ({0, 1, 2} : Finset ℕ)) => (pS.sm1 (y := φ m) (c := 1) (by simp [h.u.o m i m i]) zero_le_one).cmul (S (φ m) e)
  --> k : ∀ m ∈ {0, 1, 2}, Sm (fun a b => (S a) b) (fun x => (S (φ m)) e * (S x) (φ m)) (|(S (φ m)) e| * 1)
  have d := ((((k 0 (by simp)).add (k 1 (by simp))).add (k 2 (by simp))).le (b := 1 / 1000000) (by simpa using z)).neg
  --> d : Sm (fun a b => (S a) b) (fun x => -((S (φ 0)) e * (S x) (φ 0) + (S (φ 1)) e * (S x) (φ 1) + (S (φ 2)) e * (S x) (φ 2))) (1 / 1000000)
  exact ⟨p.comp qu, (cross_psd d ((p.add (d.cmul (1 / 2))).le (b := 5) (by norm_num; linarith))).cg fun f g => by
    --> f g : V  ⊢ (long)
    simp [qu_eq, S_symm e, S_symm f (φ _), S_symm g (φ _)]; ring⟩
end Sol
end
end Pat


/-! ## Final -/
section Final
open MeasureTheory Filter Finset Topology
noncomputable section
namespace Sol

def X4.v (p : X4) : Fin 4 → V := ![p.a, p.b, p.c, p.d]
def pr4 (p : X4) (x : C4) : ℝ := ∏ i, p.v i (x i)
def F4 (δ : FS X4) (x : C4) : ℝ := ev δ (pr4 · x)
lemma pr4_eq (p x) : pr4 p x = p.a (x 0) * p.b (x 1) * p.c (x 2) * p.d (x 3) := by simp [pr4, Fin.prod_univ_four, X4.v]
def H0 (F : C4 → ℝ) (v : ℝ) : Prop := Integrable F ∧ ∫ z, F z = v
lemma H0.add {F G a b} (p : H0 F a) (q : H0 G b) : H0 (fun z => F z + G z) (a + b) := ⟨p.1.add q.1, by rw [integral_add p.1 q.1, p.2, q.2]⟩
lemma H0.cmul {F a} (c : ℝ) (p : H0 F a) : H0 (fun z => c * F z) (c * a) := ⟨p.1.const_mul c, by rw [integral_const_mul, p.2]⟩
lemma H0.cg {F G a b} (p : H0 F a) (h : ∀ z, G z = F z) (e : b = a) : H0 G b := by rwa [funext h, e]
lemma H0.bil {X} (d e : FS X) {F : X → X → C4 → ℝ} {K} (h : ∀ p q, H0 (F p q) (K p q)) : H0 (fun x => bil (F · · x) d e) (bil K d e) :=
  ⟨(ev_int d fun p => (ev_int e fun q => (h p q).1).1).1, (bil_int d e fun p q => (h p q).1).symm.trans (bil_congr fun p q => (h p q).2)⟩
lemma H0.perm {F a} (p : H0 F a) (s : Equiv.Perm (Fin 4)) : H0 (fun x => F (x ∘ s)) a := by
  have m := (volume_measurePreserving_piCongrLeft (fun _ => Space) s).symm
  exact ⟨(m.integrable_comp_emb (MeasurableEquiv.measurableEmbedding _)).2 p.1, (m.integral_comp' F).trans p.2⟩
lemma h0_pair {F : P2 → ℝ} {v} (h : HI F v) (a b c d : V) :
    H0 (fun x => F (x 0, x 1) * (a (x 2) * b (x 2)) * (c (x 3) * d (x 3))) (v * S a b * S c d) := by
  let E : C4 ≃ᵐ Space × Space × P2 := (MeasurableEquiv.piFinSuccAbove (fun _ => Space) 3).trans (.prodCongr (.refl _)
    ((MeasurableEquiv.piFinSuccAbove (fun _ : Fin 3 => Space) 2).trans (.prodCongr (.refl _) .finTwoArrow)))
  have m : MeasurePreserving E volume (volume.prod (volume.prod volume)) := ((MeasurePreserving.id volume).prod (((MeasurePreserving.id volume).prod
    (volume_preserving_finTwoArrow Space)).comp (volume_preserving_piFinSuccAbove (fun _ : Fin 3 => Space) 2))).comp (volume_preserving_piFinSuccAbove _ 3)
  refine H0.cg ⟨(m.integrable_comp_emb E.measurableEmbedding).2 ((c.den d).i1.mul_prod ((a.den b).i1.mul_prod h.1)), m.integral_comp'
    fun z => c z.1 * d z.1 * (a z.2.1 * b z.2.1 * F z.2.2)⟩ (fun x => ?_) ?_
  --> x : C4  ⊢ … = ((fun z => c.f z.1 * d.f z.1 * (a.f z.2.1 * b.f z.2.1 * F z.2.2)) ∘ ⇑E) x
  · show _ = c (x 3) * d (x 3) * (a (x 2) * b (x 2) * F (x 0, x 1)); /-> ⊢ … = c.f (x 3) * d.f (x 3) * (a.f (x 2) * b.f (x 2) * F (x 0, x 1)) -/ ring
  --> ⊢ v * (S a) b * (S c) d = ∫ (y : Space × Space × P2), c.f y.1 * d.f y.1 * (a.f y.2.1 * b.f y.2.1 * F y.2.2) ∂volume.prod (volume.prod volume)
  rw [integral_prod_mul (fun x => c x * d x) fun z : Space × P2 => a z.1 * b z.1 * F z.2, integral_prod_mul (fun x => a x * b x) F, h.2, S_eq, S_eq]; /-> ⊢ (v * ∫ (x : Space), a.f x * b.f x) * ∫ (x : Space), c.f x * d.f x = (∫ (x : Space), c.f x * d.f x ∂volume) * ((∫ (x : Space), a.f x * b.f x ∂volume) * v) -/ ring
def dr4 (i : Fin 4) (k : Fin 3) (p : X4) (x : C4) : ℝ := ∏ j, if j = i then pd k (p.v j) (x j) else p.v j (x j)
lemma h0_S (p q) : H0 (fun x => pr4 p x * pr4 q x) (k4 Sk Sk Sk Sk p q) :=
  (h0_pair ⟨(p.a.den q.a).i1.mul_prod (p.b.den q.b).i1, int_tp (fun x => p.a x * q.a x) fun x => p.b x * q.b x⟩ p.c q.c p.d q.d).cg
    (fun x => by simp only [pr4_eq]; ring) (by simp only [k4, Sk, S_eq])
lemma h0_H (p q) : H0 (fun x => ∑ i, ∑ k, 1 / 2 * (dr4 i k p x * dr4 i k q x) + states.potential x * (pr4 p x * pr4 q x)) (H4 (-(224 / 3)) p q) := by
  have w := fun a b c d => h0_pair ⟨int_coul (V.den a b) (V.den c d), (W_eq a b c d).symm⟩
  --> w : ∀ (a b c d a_1 b_1 c_1 d_1 : V), H0 (fun x => a.f (x 0, x 1).1 * b.f (x 0, x 1).1 * (c.f (x 0, x 1).2 * d.f (x 0, x 1).2) * (rr (x 0, x 1))⁻¹ * (a_1.f (x 2) * b_1.f (x 2)) * (c_1.f (x 3) * d_1.f (x 3))) (W a b c d * (S a_1) b_1 * (S c_1) d_1)
  have o := fun a b c d : V => by
    --> a b c d : V  ⊢ ?m.80 a b c d
    have i := fun y c => (((a.den b).le1 2).i1r y).const_mul c
    --> i : ∀ (y : Space) (c : ℝ), Integrable (fun x => c * (a.f x * b.f x * ‖x - y‖⁻¹)) volume
    have j := ((a.gr.bgd b.gr).le0 4).i0.const_mul (1 / 2)
    --> j : Integrable (fun x => 1 / 2 * gd a.f b.f x) volume
    exact h0_pair (v := hh a b * S c d) ⟨((j.sub (i cA 14)).sub (i cB 8)).mul_prod (c.den d).i1, by
      --> ⊢ ∫ (z : P2), (((fun x => 1 / 2 * gd a.f b.f x) - fun x => 14 * (a.f x * b.f x * ‖x - cA‖⁻¹)) - fun x => 8 * (a.f x * b.f x * ‖x - cB‖⁻¹)) z.1 * (c.f z.2 * d.f z.2) = (hh a) b * (S c) d
      rw [int_tp _ fun x => c x * d x, integral_sub' (j.sub (i _ _)) (i _ _), integral_sub' j (i _ _)]; /-> ⊢ (((∫ (a_1 : Space), 1 / 2 * gd a.f b.f a_1) - ∫ (a_1 : Space), 14 * (a.f a_1 * b.f a_1 * ‖a_1 - cA‖⁻¹)) - ∫ (a_1 : Space), 8 * (a.f a_1 * b.f a_1 * ‖a_1 - cB‖⁻¹)) * ∫ (x : Space), c.f x * d.f x = (hh a) b * (S c) d -/ simp only [integral_const_mul, hh_eq, T_eq, Vn_eq, S_eq]⟩
  --> o : ∀ (a b c d a_1 b_1 c_1 d_1 : V), H0 (fun x => (((fun x => 1 / 2 * gd a.f b.f x) - fun x => 14 * (a.f x * b.f x * ‖x - cA‖⁻¹)) - fun x => 8 * (a.f x * b.f x * ‖x - cB‖⁻¹)) (x 0, x 1).1 * (c.f (x 0, x 1).2 * d.f (x 0, x 1).2) * (a_1.f (x 2) * b_1.f (x 2)) * (c_1.f (x 3) * d_1.f (x 3))) ((hh a) b * (S c) d * (S a_1) b_1 * (S c_1) d_1)
  refine ((((((((((( o p.a q.a p.b q.b p.c q.c p.d q.d).add ((o p.b q.b p.a q.a p.c q.c p.d q.d).perm (.swap 0 1))).add
    ((o p.c q.c p.b q.b p.a q.a p.d q.d).perm (.swap 0 2))).add ((o p.d q.d p.b q.b p.c q.c p.a q.a).perm (.swap 0 3))).add
    (w p.a q.a p.b q.b p.c q.c p.d q.d)).add ((w p.a q.a p.c q.c p.b q.b p.d q.d).perm (.swap 1 2))).add ((w p.a q.a p.d q.d p.c q.c p.b q.b).perm (.swap 1 3))).add
    ((w p.c q.c p.b q.b p.a q.a p.d q.d).perm (.swap 0 2))).add ((w p.d q.d p.b q.b p.c q.c p.a q.a).perm (.swap 0 3))).add
    (((w p.c q.c p.d q.d p.a q.a p.b q.b).perm (.swap 0 2)).perm (.swap 1 3))).add ((h0_S p q).cmul (224 / 3))).cg (fun x => ?_) ?_
  --> x : C4  ⊢ (long)
  · have : (Finset.Iio (0 : Fin 4)) = ∅ ∧ Finset.Iio (1 : Fin 4) = {0} ∧ Finset.Iio (2 : Fin 4) = {0, 1} ∧ Finset.Iio (3 : Fin 4) = {0, 1, 2} := by decide
    simp only [states, Particles.restrict, molecule, coulomb, show nuclei = [(14, cA), (8, cB)] from rfl, Fin.sum_univ_four, this]
    simp [nuclearRepulsion, dAB, Fin.sum_univ_three, dr4, Fin.prod_univ_four, X4.v, pr4_eq, Equiv.swap_apply_def, rr, gd, norm_sub_rev (x 0) (x _), norm_sub_rev (x 2) (x 3)]; ring
  · simp only [H4, k4, H1k, Sk, W_sw p.c q.c p.b, W_sw p.d]; ring
lemma h0_V (p q) : Integrable fun x => states.potential x * (pr4 p x * pr4 q x) := by
  have : ∀ i k, Integrable fun x => 1 / 2 * (dr4 i k p x * dr4 i k q x) := fun i k => by
    --> i : Fin 4;  k : Fin 3  ⊢ Integrable (fun x => 1 / 2 * (dr4 i k p x * dr4 i k q x)) volume
    simp only [dr4, ← prod_mul_distrib]
    --> ⊢ Integrable (fun x => 1 / 2 * ∏ x_1, (if x_1 = i then pd k (p.v x_1).f (x x_1) else (p.v x_1).f (x x_1)) * if x_1 = i then pd k (q.v x_1).f (x x_1) else (q.v x_1).f (x x_1)) volume
    refine .const_mul (Integrable.fintype_prod (f := fun j x => (if j = i then pd k (p.v j) x else p.v j x) * if j = i then pd k (q.v j) x else q.v j x) fun j => ?_) _
    --> j : Fin 4
    --> ⊢ Integrable (fun x => (if j = i then pd k (p.v j).f x else (p.v j).f x) * if j = i then pd k (q.v j).f x else (q.v j).f x) volume
    split_ifs; /-> h✝ : j = i  ⊢ Integrable (fun x => pd k (p.v j).f x * pd k (q.v j).f x) volume -/ exacts [(((V.gr _).b1 k).m00 ((V.gr _).b1 k) 4).i0, (V.den _ _).i1]
  simpa using! ((h0_H p q).1.sub (integrable_finsetSum univ fun i _ => integrable_finsetSum univ fun k _ => this i k)).congr (.of_forall fun x => add_sub_cancel_left ..)
lemma energy_eq (ψ) : states.energy ψ = ∫ x, ∑ i, ∑ k, 1 / 2 * (Dv (Pi.single i (ee k)) ψ x * Dv (Pi.single i (ee k)) ψ x) + states.potential x * (ψ x * ψ x) := by
  simp only [Particles.energy, kinetic, show states.mass = fun _ => 1 from rfl, Dv, ee, sq, mul_one, one_div, div_eq_inv_mul]
lemma smooth4 {X} (d : FS X) (f : X → X4) (h : ∀ x i, Tst ((f x).v i)) : let δ := push d (fun _ => 1) f
    Tst (F4 δ) ∧ ∫ x, F4 δ x ^ 2 = N4 δ Sk Sk Sk Sk ∧ ∀ E, states.energy (F4 δ) = bil (H4 E) δ δ + (E + 224 / 3) * N4 δ Sk Sk Sk Sk := by
  intro δ
  --> δ : FS X4
  --> ⊢ Tst (F4 δ) ∧ ∫ (x : C4), F4 δ x ^ 2 = N4 δ Sk Sk Sk Sk ∧ ∀ (E : ℝ), states.energy (F4 δ) = bil (H4 E) δ δ + (E + 224 / 3) * N4 δ Sk Sk Sk Sk
  have t : ∀ x, Tst (pr4 (f x)) := fun x => ⟨contDiff_prod fun i _ => (h x i).1.comp (contDiff_apply ℝ _ i),
    .of_support_subset_isCompact (isCompact_univ_pi fun i => (h x i).2) fun y z i _ => subset_tsupport _ (prod_ne_zero_iff.1 z i (mem_univ i))⟩
  have e : F4 δ = fun y => ev d fun x => pr4 (f x) y := by ext; /-> x✝ : C4  ⊢ F4 δ x✝ = ev d fun x => pr4 (f x) x✝ -/ simp [F4, δ]
  refine ⟨?_, by simpa only [bil_rank, ← sq] using! (H0.bil δ δ h0_S).2, fun E => ?_⟩
  --> ⊢ Tst (F4 δ)
  · rw [e]; clear e δ
    --> ⊢ Tst fun y => ev d fun x => pr4 (f x) y
    induction d with
    --> ⊢ Tst fun y => ev [] fun x => pr4 (f x) y
    | nil => exact ⟨contDiff_const, .zero⟩
    --> p : ℝ × X;  d : List (ℝ × X);  ih : Tst fun y => ev d fun x => pr4 (f x) y
    --> ⊢ Tst fun y => ev (p :: d) fun x => pr4 (f x) y
    | cons p d ih => simp only [ev_cons]; /-> ⊢ Tst fun y => p.1 * pr4 (f p.2) y + ev d fun x => pr4 (f x) y -/ exact ⟨(contDiff_const.mul (t _).1).add ih.1, (t _).2.mul_left.add ih.2⟩
  --> E : ℝ
  have D : ∀ i k y, Dv (Pi.single i (ee k)) (F4 δ) y = ev δ (dr4 i k · y) := fun i k y => by
    --> i : Fin 4;  k : Fin 3;  y : C4  ⊢ Dv (Pi.single i (ee k)) (F4 δ) y = ev δ fun x => dr4 i k x y
    rw [e, (ev_diff d fun x => (t x).1.differentiable (by simp)).2]; simp only [δ, ev_push, one_mul]
    --> ⊢ (ev d fun x => Dv (Pi.single i (ee k)) (pr4 (f x)) y) = ev d fun x => dr4 i k (f x) y
    refine ev_congr fun x => ?_
    --> x : X  ⊢ Dv (Pi.single i (ee k)) (pr4 (f x)) y = dr4 i k (f x) y
    have g := fun j => (((h x j).1.differentiable (by simp) _).hasFDerivAt).comp y (hasFDerivAt_apply (𝕜 := ℝ) j y)
    --> g : ∀ (j : Fin 4), HasFDerivAt (((f x).v j).f ∘ fun f => f j) (fderiv ℝ ((f x).v j).f (y j) ∘SL ContinuousLinearMap.proj j) y
    rw [Dv, show fderiv ℝ (pr4 (f x)) y = _ from (HasFDerivAt.congr_of_eventuallyEq ((((g 0).mul (g 1)).mul (g 2)).mul (g 3))
      (.of_forall fun z => Fin.prod_univ_four _)).fderiv]
    fin_cases i <;> simp [dr4, Fin.prod_univ_four, pd] <;> ring
  rw [energy_eq, N4, ← bil_mul, ← bil_add]
  --> ⊢ ∫ (x : C4), ∑ i, ∑ k, 1 / 2 * (Dv (Pi.single i (ee k)) (F4 δ) x * Dv (Pi.single i (ee k)) (F4 δ) x) + states.potential x * (F4 δ x * F4 δ x) = bil (fun x y => H4 E x y + (E + 224 / 3) * k4 Sk Sk Sk Sk x y) δ δ
  refine .trans ?_ ((H0.bil δ δ h0_H).2.trans (bil_congr fun p q => by simp only [H4]; /-> p q : X4  ⊢ (long) -/ ring))
  --> ⊢ … = ∫ (z : C4), (fun x => bil (fun x1 x2 => ∑ i, ∑ k, 1 / 2 * (dr4 i k x1 x * dr4 i k x2 x) + states.potential x * (pr4 x1 x * pr4 x2 x)) δ δ) z
  simp only [D, bil, ev_add, ev_sum, ev_mul, ev_mul', F4]

def ac (F : C4 → ℝ) (x : C4) : ℝ := 1 / 6 * (1 * (1 * F x + -1 * F (x ∘ Equiv.swap 0 1)) + -1 * (1 * F (x ∘ Equiv.swap 1 2) + -1 * F ((x ∘ Equiv.swap 1 2) ∘ Equiv.swap 0 1))) +
  -(1 / 6) * (1 * F (x ∘ Equiv.swap 0 2) + -1 * F ((x ∘ Equiv.swap 0 2) ∘ Equiv.swap 0 1))
lemma low_ineq {E : ℝ} {n} {t : ℕ → X4} (h : ∀ δ, Alt δ → 0 ≤ bil (H4 E) δ δ + 6 * ∑ a ∈ range n, ev δ (k4 Sk Sk Sk Sk (t a)) ^ 2) {ψ} (s : states.IsState ψ) :
    E + 224 / 3 ≤ states.energy ψ + 6 * ∑ a ∈ range n, (∫ x, pr4 (t a) x * ψ x) ^ 2 := by
  let Pr := fun ψ : C4 → ℝ => (E + 224 / 3) * ∫ x, ψ x ^ 2 ≤ states.energy ψ + 6 * ∑ a ∈ range n, (∫ x, pr4 (t a) x * ψ x) ^ 2
  have cl : ∀ {u f}, Conv u f → (∀ n, Pr (ac (u n))) → Pr (ac f) := fun {u f} c p => by
    --> u : ℕ → C4 → ℝ;  f : C4 → ℝ;  c : Conv u f;  p : ∀ (n : ℕ), Pr (ac (u n))  ⊢ Pr (ac f)
    have c1 := c.lin (c.perm (.swap 0 1)) 1 (-1)
    --> c1 : Conv (fun n x => 1 * u n x + -1 * u n (x ∘ ⇑(Equiv.swap 0 1))) fun x => 1 * f x + -1 * f (x ∘ ⇑(Equiv.swap 0 1))
    obtain ⟨-, -, c0, c1⟩ : Conv (fun n => ac (u n)) (ac f) := (c1.lin (c1.perm (.swap 1 2)) 1 (-1)).lin (c1.perm (.swap 0 2)) _ _
    obtain ⟨w, hw⟩ : ∃ w, pr4 w = wgt := ⟨let a := mkV fun x => ss x ^ 4; ⟨a, a, a, a⟩, funext fun x => by
      --> x : C4  ⊢ pr4 (let a := mkV fun x => ss x ^ 4; { a := a, b := a, c := a, d := a }) x = wgt x
      simp only [pr4_eq, ((gr_ss.pow 4).le 4).mk_f, wgt, Fin.prod_univ_four]⟩
    have i := fun c => (hw ▸ (h0_S w w).1).const_mul c
    --> i : ∀ (c : ℝ), Integrable (fun x => c * (wgt x * wgt x)) volume
    have a := c0.int c0 (k := states.potential) (by simp [states, Particles.restrict, molecule, coulomb, nuclei]; fun_prop) (hw ▸ h0_V w w)
    --> a : (∀ (n : ℕ), Integrable (fun x => states.potential x * (ac (u n) x * ac (u n) x)) volume) ∧ Integrable (fun x => states.potential x * (ac f x * ac f x)) volume ∧ Tendsto (fun n => ∫ (x : C4), states.potential x * (ac (u n) x * ac (u n) x)) atTop (𝓝 (∫ (x : C4), states.potential x * (ac f x * ac f x)))
    have b := fun (j : Fin 4) k => (c1 (Pi.single j (ee k))).int (c1 (Pi.single j (ee k))) measurable_const (i (1 / 2))
    have sp : ∀ {A : Fin 4 → Fin 3 → C4 → ℝ} {B}, (∀ j k, Integrable (A j k)) → Integrable B → ∫ x, ∑ j, ∑ k, A j k x + B x = (∑ j, ∑ k, ∫ x, A j k x) + ∫ x, B x := fun a b => by
      --> A✝ : Fin 4 → Fin 3 → C4 → ℝ;  a : ∀ (j : Fin 4) (k : Fin 3), Integrable (A✝ j k) volume
      --> b : Integrable B✝ volume
      --> ⊢ ∫ (x : C4), ∑ j, ∑ k, A✝ j k x + B✝ x = (∑ j, ∑ k, ∫ (x : C4), A✝ j k x) + ∫ (x : C4), B✝ x
      rw [integral_add (integrable_finsetSum _ fun j _ => integrable_finsetSum _ fun k _ => a j k) b,
        integral_finsetSum _ fun j _ => integrable_finsetSum _ fun k _ => a j k, sum_congr rfl fun j _ => integral_finsetSum _ fun k _ => a j k]
    refine le_of_tendsto_of_tendsto' (b := atTop) (.const_mul _ (by simpa [sq] using (c0.int c0 measurable_const (i 1)).2.2))
      (.add ?_ (.const_mul _ (tendsto_finset_sum _ fun a _ => .pow ?_ 2))) p
    --> ⊢ Tendsto (fun x => states.energy (ac (u x))) atTop (𝓝 (states.energy (ac f)))
    · simp only [energy_eq]; rw [sp (fun j k => (b j k).2.1) a.2.1, funext fun n => sp (fun j k => (b j k).1 n) (a.1 n)]
      --> ⊢ Tendsto (fun n => (∑ j, ∑ k, ∫ (x : C4), 1 / 2 * (Dv (Pi.single j (ee k)) ((fun n => ac (u n)) n) x * Dv (Pi.single j (ee k)) ((fun n => ac (u n)) n) x)) + ∫ (x : C4), states.potential x * (ac (u n) x * ac (u n) x)) atTop (𝓝 ((∑ j, ∑ k, ∫ (x : C4), 1 / 2 * (Dv (Pi.single j (ee k)) (ac f) x * Dv (Pi.single j (ee k)) (ac f) x)) + ∫ (x : C4), states.potential x * (ac f x * ac f x)))
      exact (tendsto_finset_sum _ fun j _ => tendsto_finset_sum _ fun k _ => (b j k).2.2).add a.2.2
    --> a : ℕ;  x✝ : a ∈ range n
    --> ⊢ Tendsto (fun x => ∫ (x_1 : C4), pr4 (t a) x_1 * ac (u x) x_1) atTop (𝓝 (∫ (x : C4), pr4 (t a) x * ac f x))
    have m : ∀ p, Measurable (pr4 p) := fun p => Finset.measurable_prod _ fun i _ => (V.b _).1.comp (measurable_pi_apply i)
    have e : ∀ x y, pr4 (t a) x / wgt x * (wgt x * y) = pr4 (t a) x * y := fun x y => by have := wgt_pos x; /-> x : C4;  y : ℝ;  this : 0 < wgt x  ⊢ pr4 (t a) x / wgt x * (wgt x * y) = pr4 (t a) x * y -/ field_simp
    simpa only [e] using (BC.int (u := fun _ => wgt) (f := wgt) ⟨fun _ => hw ▸ m w, ⟨1, fun _ x => by simp [abs_of_pos (wgt_pos x)]⟩, fun _ => tendsto_const_nhds⟩ c0
      (k := fun x => pr4 (t a) x / wgt x) ((m _).div (hw ▸ m w)) (by simpa only [e, hw] using (h0_S (t a) w).1)).2.2
  have p := fun i j a b => s.2.2.1.1 i j a b
  --> p : ∀ (i j : Fin 4), i ≠ j → (↑i < 3 ↔ ↑j < 3) → ∀ (x : Fin 4 → Space), ψ (x ∘ ⇑(Equiv.swap i j)) = -ψ x
  have e : ac ψ = ψ := by ext x; simp only [ac, p 0 1 (by decide) (by decide), p 1 2 (by decide) (by decide), p 0 2 (by decide) (by decide)]; /-> x : C4  ⊢ 1 / 6 * (1 * (1 * ψ x + -1 * -ψ x) + -1 * (1 * -ψ x + -1 * - -ψ x)) + -(1 / 6) * (1 * -ψ x + -1 * - -ψ x) = ψ x -/ ring
  suffices Pr (ac ψ) by simpa only [Pr, e, s.2.2.2, mul_one] using this
  obtain ⟨b, b1, b2⟩ := conv1 ⟨s.1, s.2.1⟩
  --> b : ℕ → Space → ℝ;  b1 : ∀ (n : ℕ), Tst (b n) ∧ Tst fun x => ∏ i, b n (x i)
  --> b2 : Conv (fun n => cv ψ fun x => ∏ i, b n (x i)) ψ
  refine cl b2 fun m => ?_
  --> m : ℕ  ⊢ Pr (ac (cv ψ fun x => ∏ i, b m (x i)))
  obtain ⟨d, hd⟩ := conv2 ⟨s.1, s.2.1⟩ (b1 m).2
  --> d : ℕ → FS C4
  --> hd : Conv (fun n x => ev (d n) fun y => ∏ i, b m ((x - y) i)) (cv ψ fun x => ∏ i, b m (x i))
  refine cl hd fun l => ?_
  --> l : ℕ  ⊢ Pr (ac fun x => ev (d l) fun y => ∏ i, b m ((x - y) i))
  have tb : ∀ y, Tst fun x => b m (x - y) := fun y => ⟨(b1 m).1.1.comp (by fun_prop), (b1 m).1.2.comp_homeomorph (.subRight y)⟩
  obtain ⟨o, ho⟩ : ∃ o : Space → V, ∀ y, (o y).f = fun x => b m (x - y) := ⟨_, fun y => ((tb y).gr 4).mk_f⟩
  obtain ⟨-, s1, s2⟩ := smooth4 (bind (d l) fun y => [(1 / 6, y), (-(1 / 6), ![y 1, y 0, y 2, y 3]), (-(1 / 6), ![y 0, y 2, y 1, y 3]),
    (-(1 / 6), ![y 2, y 1, y 0, y 3]), (1 / 6, ![y 1, y 2, y 0, y 3]), (1 / 6, ![y 2, y 0, y 1, y 3])]) (fun y => ⟨o (y 0), o (y 1), o (y 2), o (y 3)⟩)
    fun y i => by fin_cases i <;> simp [X4.v, ho, tb]
  generalize hδ : push _ (fun _ => 1) (fun y : C4 => X4.mk (o (y 0)) (o (y 1)) (o (y 2)) (o (y 3))) = δ at s1 s2
  --> δ : FS X4
  --> hδ : (push (bind (d l) fun y => [(1 / 6, y), (-(1 / 6), ![y 1, y 0, y 2, y 3]), (-(1 / 6), ![y 0, y 2, y 1, y 3]), (-(1 / 6), ![y 2, y 1, y 0, y 3]), (1 / 6, ![y 1, y 2, y 0, y 3]), (1 / 6, ![y 2, y 0, y 1, y 3])]) (fun x => 1) fun y => { a := o (y 0), b := o (y 1), c := o (y 2), d := o (y 3) }) = δ
  --> s1 : ∫ (x : C4), F4 δ x ^ 2 = N4 δ Sk Sk Sk Sk
  --> s2 : ∀ (E : ℝ), states.energy (F4 δ) = bil (H4 E) δ δ + (E + 224 / 3) * N4 δ Sk Sk Sk Sk
  have := h δ (by subst hδ; /-> ⊢ Alt (push (bind (d l) fun y => [(1 / 6, y), (-(1 / 6), ![y 1, y 0, y 2, y 3]), (-(1 / 6), ![y 0, y 2, y 1, y 3]), (-(1 / 6), ![y 2, y 1, y 0, y 3]), (1 / 6, ![y 1, y 2, y 0, y 3]), (1 / 6, ![y 2, y 0, y 1, y 3])]) (fun x => 1) fun y => { a := o (y 0), b := o (y 1), c := o (y 2), d := o (y 3) }) -/ constructor <;> intro F <;> simp only [ev_push, ev_bind, ← ev_neg] <;> exact ev_congr fun y => by simp [s01, s12]; ring)
  --> this : 0 ≤ bil (H4 E) δ δ + 6 * ∑ a ∈ range n, ev δ (k4 Sk Sk Sk Sk (t a)) ^ 2
  rw [show ac _ = F4 δ by
    ext x; simp only [← hδ, F4, ac, ev_push, ev_bind, ← ev_mul, ← ev_add]
    --> x : C4  ⊢ (long)
    exact ev_congr fun y => by simp [pr4_eq, ho, Fin.prod_univ_four, Equiv.swap_apply_def]; /-> y : C4  ⊢ (long) -/ ring]
  --> ⊢ Pr (F4 δ)
  have c : ∀ a, ∫ x, pr4 (t a) x * F4 δ x = ev δ (k4 Sk Sk Sk Sk (t a)) := fun a => by simpa [bil, ev_mul, F4] using (H0.bil [(1, t a)] δ h0_S).2
  simp only [Pr, s1, s2 E, c]; /-> ⊢ (E + 224 / 3) * N4 δ Sk Sk Sk Sk ≤ bil (H4 E) δ δ + (E + 224 / 3) * N4 δ Sk Sk Sk Sk + 6 * ∑ x ∈ range n, ev δ (k4 Sk Sk Sk Sk (t x)) ^ 2 -/ linarith
lemma low_level {E U : ℝ} {n q} (hq : ∀ a < n, a < 3 ∨ Numerics.mm (Numerics.fr (q + a) 0) ≠ 0)
    (h : ∀ δ, Alt δ → 0 ≤ bil (H4 E) δ δ + 6 * ∑ a ∈ range n, ev δ (k4 Sk Sk Sk Sk ⟨φ 0, φ 1, qu (row (q + a)), φ 3⟩) ^ 2)
    (ψ : Fin 4 → C4 → ℝ) (s : ∀ c : Fin 4 → ℝ, ∑ a, c a ^ 2 = 1 → states.IsState (∑ a, c a • ψ a) ∧ states.energy (∑ a, c a • ψ a) ≤ U) : E + 224 / 3 ≤ U := by
  have I : ∀ p {ψ}, Tst ψ → Integrable fun x => pr4 p x * ψ x := fun p ψ t =>
    t.bd.elim fun B ⟨_, b, _⟩ => (Integrable.fintype_prod fun i => (p.v i).b.i0).mul_bdd t.1.continuous.aestronglyMeasurable (.of_forall b)
  have t : ∀ i, Tst (ψ i) := fun i => by have := (s (Pi.single i 1) (by simp [Pi.single_apply])).1; simp [Pi.single_apply] at this; /-> i : Fin 4;  this : states.IsState (ψ i)  ⊢ Tst (ψ i) -/ exact ⟨this.1, this.2.1⟩
  let M : Matrix (Fin 3) (Fin 4) ℝ := fun a i => ∫ x, pr4 ⟨φ 0, φ 1, qu (row (q + a)), φ 3⟩ x * ψ i x
  obtain ⟨c, c1, c2⟩ : ∃ c : Fin 4 → ℝ, ∑ a, c a ^ 2 = 1 ∧ M.mulVec c = 0 := by
    obtain ⟨c, a, b⟩ := (Submodule.ne_bot_iff _).1 (M.mulVecLin.ker_ne_bot_of_finrank_lt (by simp))
    --> c : Fin 4 → ℝ;  a : c ∈ M.mulVecLin.ker;  b : c ≠ 0
    obtain ⟨i, hi⟩ := Function.ne_iff.1 b
    --> i : Fin 4;  hi : c i ≠ 0 i
    have p : 0 < ∑ a, c a ^ 2 := sum_pos' (fun _ _ => sq_nonneg _) ⟨i, mem_univ i, sq_pos_iff.2 hi⟩
    exact ⟨(√(∑ a, c a ^ 2))⁻¹ • c, by simp [mul_pow, ← mul_sum, p.le, p.ne'], by rw [Matrix.mulVec_smul, show M.mulVec c = 0 from a, smul_zero]⟩
  obtain ⟨s1, s2⟩ := s c c1
  --> s1 : states.IsState (∑ a, c a • ψ a);  s2 : states.energy (∑ a, c a • ψ a) ≤ U
  have := low_ineq h s1
  --> this : E + 224 / 3 ≤ states.energy (∑ a, c a • ψ a) + 6 * ∑ a ∈ range n, (∫ (x : C4), pr4 { a := φ 0, b := φ 1, c := qu (row (q + a)), d := φ 3 } x * (∑ a, c a • ψ a) x) ^ 2
  suffices z : ∀ a ∈ range n, ∫ x, pr4 ⟨φ 0, φ 1, qu (row (q + a)), φ 3⟩ x * (∑ a, c a • ψ a) x = 0 by
    --> z : ∀ a ∈ range n, ∫ (x : C4), pr4 { a := φ 0, b := φ 1, c := qu (row (q + a)), d := φ 3 } x * (∑ a, c a • ψ a) x = 0
    rw [sum_eq_zero (s := range n) fun a ha => sq_eq_zero_iff.2 (z a ha)] at this; /-> this : E + 224 / 3 ≤ states.energy (∑ a, c a • ψ a) + 6 * 0 -/ linarith
  intro a ha
  --> a : ℕ;  ha : a ∈ range n
  rcases hq a (mem_range.1 ha) with l | m
  --> l : a < 3
  · simp only [Finset.sum_apply, Pi.smul_apply, smul_eq_mul, mul_sum, mul_comm (c _), ← mul_assoc]
    --> ⊢ ∫ (x : C4), ∑ x_1, pr4 { a := φ 0, b := φ 1, c := qu (row (q + a)), d := φ 3 } x * ψ x_1 x * c x_1 = 0
    rw [integral_finsetSum _ fun i _ => (I _ (t i)).mul_const _]; simp only [integral_mul_const]; /-> ⊢ ∑ x, (∫ (a_1 : C4), pr4 … a_1 * ψ x a_1 ∂volume) * c x = 0 -/ exact congrFun c2 ⟨a, l⟩
  --> m : Numerics.mm (Numerics.fr (q + a) 0) ≠ 0
  generalize ∑ a, c a • ψ a = f at s1
  --> f : C4 → ℝ;  s1 : states.IsState f
  --> ⊢ ∫ (x : C4), pr4 { a := φ 0, b := φ 1, c := qu (row (q + a)), d := φ 3 } x * f x = 0
  rw [row]; generalize Numerics.fr (q + a) 0 = k, Numerics.fr (q + a) 1 = u at m
  --> k u : ℕ;  m : Numerics.mm k ≠ 0
  --> ⊢ ∫ (x : C4), pr4 { a := φ 0, b := φ 1, c := qu (ro k u), d := φ 3 } x * f x = 0
  rw [show qu (ro k u) = ro k u by simp [qu_eq, φ, S_ro, mm4 (k := 0), mm4 (k := 1), mm4 (k := 2), m.symm]]
  --> ⊢ ∫ (x : C4), pr4 { a := φ 0, b := φ 1, c := ro k u, d := φ 3 } x * f x = 0
  have key : ∀ θ, Real.cos (Numerics.mm k * θ) = -1 → H0 (fun x => pr4 ⟨φ 0, φ 1, ro k u, φ 3⟩ x * f (rotateAboutZ θ ∘ x)) (-1 * ∫ x, pr4 ⟨φ 0, φ 1, ro k u, φ 3⟩ x * f x) := by
    intro θ c
    --> c1 : ∑ a, c✝ a ^ 2 = 1;  c2 : M.mulVec c✝ = 0;  s2 : states.energy (∑ a, c✝ a • ψ a) ≤ U
    --> this : E + 224 / 3 ≤ states.energy (∑ a, c✝ a • ψ a) + 6 * ∑ a ∈ range n, (∫ (x : C4), … * (∑ a, c✝ a • ψ a) x) ^ 2
    --> θ : ℝ;  c : Real.cos (↑(Numerics.mm k) * θ) = -1
    obtain ⟨R, e, y⟩ := sym_rot θ
    --> R : Space ≃ₗᵢ[ℝ] Space;  e : ⇑R = rotateAboutZ θ;  y : Sym R 1 θ
    have m := volume_preserving_pi fun _ : Fin 4 => R.measurePreserving
    --> m : MeasurePreserving (fun a i => R (a i)) volume volume
    have em := (Homeomorph.piCongrRight fun _ : Fin 4 => R.toHomeomorph).measurableEmbedding
    --> em : MeasurableEmbedding ⇑(Homeomorph.piCongrRight fun x => R.toHomeomorph)
    refine (H0.cmul (-1) ⟨(m.integrable_comp_emb em).2 (I ⟨φ 0, φ 1, ro k u, φ 3⟩ ⟨s1.1, s1.2.1⟩), m.integral_comp em fun x => pr4 ⟨φ 0, φ 1, ro k u, φ 3⟩ x * f x⟩).cg (fun x => ?_) rfl
    --> x : C4  ⊢ … = -1 * ((fun x => …) ∘ fun a i => R (a i)) x
    have : ∀ x, (ro k u).f (R x) = -(ro k u).f x := fun x => by
      --> x : Space  ⊢ (ro k u).f (R x) = -(ro k u).f x
      rw [ro, y.ob, ob_f, sp, mul_add, add_right_comm, Real.cos_add, c, Real.sin_eq_zero_iff_cos_eq.2 (.inr c)]; /-> ⊢ vF k (ss x) (et x) * (Real.cos (↑(Numerics.mm k) * (1 * ph x) + ang u) * -1 - Real.sin (↑(Numerics.mm k) * (1 * ph x) + ang u) * 0) = -(vF k (ss x) (et x) * Real.cos (↑(Numerics.mm k) * ph x + ang u)) -/ ring_nf
    simp only [Function.comp_def, pr4_eq, this, y.sig (mm4 (k := 0)), y.sig (mm4 (k := 1)), y.sig (mm4 (k := 3)), ← e]; /-> ⊢ ((φ 0).f (x 0) * (φ 1).f (x 1) * (ro k u).f (x 2) * (φ 3).f (x 3) * f fun x_1 => R (x x_1)) = -1 * ((φ 0).f (x 0) * (φ 1).f (x 1) * -(ro k u).f (x 2) * (φ 3).f (x 3) * f fun i => R (x i)) -/ ring
  have m0 : (Numerics.mm k : ℝ) ≠ 0 := by simpa
  have := ((key (Real.pi / Numerics.mm k) (by simp [mul_div_cancel₀ _ m0])).add (key (-(Real.pi / Numerics.mm k)) (by simp [mul_div_cancel₀ _ m0]))).2
  --> this : ∫ (z : C4), (fun z => pr4 { a := φ 0, b := φ 1, c := ro k u, d := φ 3 } z * f (rotateAboutZ (Real.pi / ↑(Numerics.mm k)) ∘ z) + pr4 { a := φ 0, b := φ 1, c := ro k u, d := φ 3 } z * f (rotateAboutZ (-(Real.pi / ↑(Numerics.mm k))) ∘ z)) z = (-1 * ∫ (x : C4), pr4 { a := φ 0, b := φ 1, c := ro k u, d := φ 3 } x * f x) + -1 * ∫ (x : C4), pr4 { a := φ 0, b := φ 1, c := ro k u, d := φ 3 } x * f x
  simp only [← mul_add, s1.2.2.1.2.2.1 _ _, Nat.cast_zero, zero_mul, Real.cos_zero, mul_one, mul_left_comm _ (2 : ℝ), integral_const_mul] at this
  --> this : 2 * ∫ (a : C4), pr4 … a * f a = -1 * ((∫ (x : C4), …) + …)
  linarith

def Inv4 (δ : FS X4) : Prop := ∀ R e θ, Sym R e θ → ∀ x, F4 δ (R ∘ x) = F4 δ x
def sw3 (F : X4 → ℝ) (x : X4) : ℝ := F ⟨x.d, x.b, x.c, x.a⟩ + F ⟨x.a, x.d, x.c, x.b⟩ + F ⟨x.a, x.b, x.d, x.c⟩
def mix (a b : ℝ) (δ : FS X4) : FS X4 := bind δ fun x => [(a, x), (b, ⟨x.d, x.b, x.c, x.a⟩), (b, ⟨x.a, x.d, x.c, x.b⟩), (b, ⟨x.a, x.b, x.d, x.c⟩)]
lemma ev_mix (a b δ F) : ev (mix a b δ) F = ev δ fun x => a * F x + b * sw3 F x := by rw [mix, ev_bind]; /-> ⊢ (ev δ fun x => ev [(a, x), (b, { a := x.d, b := x.b, c := x.c, d := x.a }), (b, { a := x.a, b := x.d, c := x.c, d := x.b }), (b, { a := x.a, b := x.b, c := x.d, d := x.c })] F) = ev δ fun x => a * F x + b * sw3 F x -/ exact ev_congr fun x => by simp [sw3]; /-> x : X4  ⊢ b * F … + (b * F … + b * F …) = b * (F { a := x.d, b := x.b, c := x.c, d := x.a } + F { a := x.a, b := x.d, c := x.c, d := x.b } + F { a := x.a, b := x.b, c := x.d, d := x.c }) -/ ring
lemma Alt.eq {δ} (h : Alt δ) {F G} (e : ∀ x, Sol.alt F x = Sol.alt G x) : ev δ F = ev δ G := by linarith [h.alt F, h.alt G, ev_congr (d := δ) e]
lemma alt_mix {δ} (h : Alt δ) (a b) : Alt (mix a b δ) := by
  constructor <;> intro F <;> rw [ev_mix, ev_mix, ← ev_neg] <;> exact h.eq fun x => by simp only [alt, sw3, s01, s12]; ring
lemma H4_symm (E x y) : H4 E x y = H4 E y x := by
  simp only [H4, k4, H1k, Sk, S_symm x.a, S_symm x.b, S_symm x.c, S_symm x.d, hh_symm x.a, hh_symm x.b, hh_symm x.c, hh_symm x.d,
    W_12 x.a, W_12 x.b, W_12 x.c, W_34 _ _ x.b, W_34 _ _ x.c, W_34 _ _ x.d]
lemma triplet {δ} (h : Alt δ) {E : ℝ} (hE : E ≤ -250) (o : S (φ 0) (φ 0) = 1) (l : Le1 ((-43 : ℝ) • Sk + (-77 : ℝ) • P 0) H1k) :
    bil (H4 E) (mix (3 / 4) (1 / 4) δ) (mix (3 / 4) (1 / 4) δ) ≤ bil (H4 E) δ δ := by
  have a := alt_mix h (1 / 4) (-(1 / 4))
  --> a : Alt (mix (1 / 4) (-(1 / 4)) δ)
  have e : ∀ F, ev (mix (3 / 4) (1 / 4) δ) F = ev δ F - ev (mix (1 / 4) (-(1 / 4)) δ) F := fun F => by
    --> F : X4 → ℝ  ⊢ ev (mix (3 / 4) (1 / 4) δ) F = ev δ F - ev (mix (1 / 4) (-(1 / 4)) δ) F
    rw [ev_mix, ev_mix, ← ev_sub]; /-> ⊢ (ev δ fun x => 3 / 4 * F x + 1 / 4 * sw3 F x) = ev δ fun x => F x - (1 / 4 * F x + -(1 / 4) * sw3 F x) -/ exact ev_congr fun _ => by ring
  have s : ∀ s : X4 → X4, (s = fun x => ⟨x.d, x.b, x.c, x.a⟩) ∨ (s = fun x => ⟨x.a, x.d, x.c, x.b⟩) ∨ (s = fun x => ⟨x.a, x.b, x.d, x.c⟩) →
      ∀ F, (ev (mix (1 / 4) (-(1 / 4)) δ) fun x => F (s x)) = -ev (mix (1 / 4) (-(1 / 4)) δ) F := by
    rintro s (rfl | rfl | rfl) F <;> rw [ev_mix, ev_mix, ← ev_neg] <;> exact h.eq fun x => by simp only [alt, sw3, s01, s12]; ring
  have m := ev_mix (1 / 4) (-(1 / 4)) δ
  --> m : ∀ (F : X4 → ℝ), ev (mix (1 / 4) (-(1 / 4)) δ) F = ev δ fun x => 1 / 4 * F x + -(1 / 4) * sw3 F x
  generalize mix (1 / 4) (-(1 / 4)) δ = q at *
  --> q : FS X4;  a : Alt q;  e : ∀ (F : X4 → ℝ), ev (mix (3 / 4) (1 / 4) δ) F = ev δ F - ev q F
  --> s : ∀ (s : X4 → X4), … → ∀ (F : X4 → ℝ), (ev q fun x => F (s x)) = -ev q F
  --> m : ∀ (F : X4 → ℝ), ev q F = ev δ fun x => 1 / 4 * F x + -(1 / 4) * sw3 F x
  have c : bil (H4 E) q q = bil (H4 E) δ q := (m _).trans (ev_congr fun x => by
    --> x : X4  ⊢ 1 / 4 * ev q (H4 E x) + -(1 / 4) * sw3 (fun x => ev q (H4 E x)) x = ev q (H4 E x)
    have k := fun (t : X4 → X4) h (e : ∀ y, H4 E (t x) y = H4 E x (t y)) => (ev_congr (d := q) e).trans (s t h (H4 E x))
    --> k : ∀ (t : X4 → X4), ((t = fun x => { a := x.d, b := x.b, c := x.c, d := x.a }) ∨ (t = fun x => { a := x.a, b := x.d, c := x.c, d := x.b }) ∨ t = fun x => { a := x.a, b := x.b, c := x.d, d := x.c }) → (∀ (y : X4), H4 E (t x) y = H4 E x (t y)) → ev q (H4 E (t x)) = -ev q (H4 E x)
    have k1 := k _ (.inl rfl) fun y => by simp only [H4, k4, W_sw]; /-> y : X4  ⊢ (long) -/ ring
    --> k1 : ev q (H4 E { a := x.d, b := x.b, c := x.c, d := x.a }) = -ev q (H4 E x)
    have k2 := k _ (.inr (.inl rfl)) fun y => by simp only [H4, k4, W_sw]; ring
    --> k2 : ev q (H4 E { a := x.a, b := x.d, c := x.c, d := x.b }) = -ev q (H4 E x)
    have k3 := k _ (.inr (.inr rfl)) fun y => by simp only [H4, k4, W_sw]; ring
    --> k3 : ev q (H4 E { a := x.a, b := x.b, c := x.d, d := x.c }) = -ev q (H4 E x)
    simp only [sw3] at k1 k2 k3 ⊢; /-> ⊢ 1 / 4 * ev q (H4 E x) + -(1 / 4) * (ev q (H4 E { a := x.d, b := x.b, c := x.c, d := x.a }) + ev q (H4 E { a := x.a, b := x.d, c := x.c, d := x.b }) + ev q (H4 E { a := x.a, b := x.b, c := x.d, d := x.c })) = ev q (H4 E x) -/ linarith)
  have b : bil (H4 E) (mix (3 / 4) (1 / 4) δ) (mix (3 / 4) (1 / 4) δ) = bil (H4 E) δ δ - bil (H4 E) δ q - bil (H4 E) q δ + bil (H4 E) q q := by
    simp only [bil, e, ev_sub]; /-> ⊢ ((ev δ fun x => ev δ (H4 E x)) - ev δ fun x => ev q (H4 E x)) - ((ev q fun x => ev δ (H4 E x)) - ev q fun x => ev q (H4 E x)) = (((ev δ fun x => ev δ (H4 E x)) - ev δ fun x => ev q (H4 E x)) - ev q fun x => ev δ (H4 E x)) + ev q fun x => ev q (H4 E x) -/ ring
  have w := fun f g u v : X4 → V => ((pWW.comp fun x => (f x, g x)).mul ((pS.comp u).mul (pS.comp v))).2 q
  --> w : ∀ (f g u v : X4 → V), 0 ≤ bil (fun x y => WW (f x, g x) (f y, g y) * ((S (u x)) (u y) * (S (v x)) (v y))) q q
  have c3 : ∀ A B C D, N4 q A B C D = N4 q A B D C := fun A B C D => by
    --> A B C D : K1  ⊢ N4 q A B C D = N4 q A B D C
    rw [N4, ← bil_inv (s _ (.inr (.inr rfl))) (s _ (.inr (.inr rfl)))]; /-> ⊢ bil (fun x y => k4 A B C D { a := x.a, b := x.b, c := x.d, d := x.c } { a := y.a, b := y.b, c := y.d, d := y.c }) q q = N4 q A B D C -/ exact bil_congr fun _ _ => by simp only [k4]; /-> x✝¹ x✝ : X4  ⊢ A x✝¹.a x✝.a * B x✝¹.b x✝.b * C x✝¹.d x✝.d * D x✝¹.c x✝.c = A x✝¹.a x✝.a * B x✝¹.b x✝.b * D x✝¹.c x✝.c * C x✝¹.d x✝.d -/ ring
  obtain ⟨R, r1, r2⟩ : ∃ R, PSD R ∧ Sk = P 0 + R := ⟨_, (pS.sm1 (y := φ 0) (c := 1) (by simp [o]) zero_le_one).psd pS, by ext f g; /-> f g : V  ⊢ Sk f g = (P 0 + fun x y => 1 ^ 2 * (S x) y - (S x) (φ 0) * (S y) (φ 0)) f g -/ simp [Sk, P, S_symm (φ 0)]⟩
  have n1 := N4_nn q l pSk pSk pSk; have n2 := N4_nn q pSk pSk pSk pSk
  --> n1 : 0 ≤ N4 q (H1k + -1 • (-43 • Sk + -77 • P 0)) Sk Sk Sk;  n2 : 0 ≤ N4 q Sk Sk Sk Sk
  have n3 : 4 * N4 q (P 0) Sk Sk Sk ≤ N4 q Sk Sk Sk Sk := by
    simp only [r2, N4_add, c3 _ _ R (P 0), a.c2 _ R (P 0), a.c1 R (P 0), a.zP]; /-> ⊢ 4 * (0 + 0 + (0 + (0 + N4 q (P 0) R R R))) ≤ 0 + 0 + (0 + (0 + N4 q (P 0) R R R)) + (0 + (0 + N4 q (P 0) R R R) + (0 + N4 q (P 0) R R R + (N4 q (P 0) R R R + N4 q R R R R))) -/ linarith [N4_nn q r1 r1 r1 r1]
  have : 0 ≤ bil (H4 E) q q := by
    simp only [N4_add, N4_smul, WW] at n1 w
    --> w : ∀ (f g u v : X4 → V), 0 ≤ bil (fun x y => W (f x) (f y) (g x) (g y) * ((S (u x)) (u y) * (S (v x)) (v y))) q q
    --> n1 : 0 ≤ N4 q H1k Sk Sk Sk + -1 * (-43 * N4 q Sk Sk Sk Sk + -77 * N4 q (P 0) Sk Sk Sk)
    unfold H4; simp only [bil_add, bil_sub, bil_mul, ← N4.eq_1, c3 _ _ Sk H1k, a.c2 _ Sk H1k, a.c1 Sk H1k]
    linarith [w X4.a X4.b X4.c X4.d, w X4.a X4.c X4.b X4.d, w X4.b X4.c X4.a X4.d, w X4.c X4.d X4.a X4.b, w X4.b X4.d X4.a X4.c, w X4.a X4.d X4.b X4.c,
      mul_le_mul_of_nonneg_right hE n2]
  linarith [bil_symm (H4_symm E) q δ]
lemma PSD.lim {X} {K : X → X → ℝ} (p : PSD K) {u v : ℕ → X} {c} (h : Tendsto (fun n => K (u n) (u n)) atTop (𝓝 0))
    (g : Tendsto (fun n => K (v n) (v n)) atTop (𝓝 c)) : Tendsto (fun n => K (u n) (v n)) atTop (𝓝 0) :=
  squeeze_zero_norm (a := fun n => √(K (u n) (u n)) * √(K (v n) (v n))) (fun n => by simpa [Sol.nm, bil] using p.abs [(1, u n)] [(1, v n)]) (by simpa using h.sqrt.mul g.sqrt)
lemma H4_lim {M : ℕ → V → V} (h : ∀ a, Tendsto (fun n => T (M n a - a) (M n a - a) + S (M n a - a) (M n a - a)) atTop (𝓝 0)) (E) (x y : X4) :
    Tendsto (fun n => H4 E ⟨M n x.a, M n x.b, M n x.c, M n x.d⟩ ⟨M n y.a, M n y.b, M n y.c, M n y.d⟩) atTop (𝓝 (H4 E x y)) := by
  obtain ⟨D, rfl⟩ : ∃ D : ℕ → V → V, M = fun n a => D n a + a := ⟨fun n a => M n a - a, by simp⟩
  --> ⊢ Tendsto (fun n => H4 E { a := (fun n a => D n a + a) n x.a, b := (fun n a => D n a + a) n x.b, c := (fun n a => D n a + a) n x.c, d := (fun n a => D n a + a) n x.d } { a := (fun n a => D n a + a) n y.a, b := (fun n a => D n a + a) n y.b, c := (fun n a => D n a + a) n y.c, d := (fun n a => D n a + a) n y.d }) atTop (𝓝 (H4 E x y))
  simp only [add_sub_cancel_right] at h
  --> h : ∀ (a : V), Tendsto (fun n => (T (D n a)) (D n a) + (S (D n a)) (D n a)) atTop (𝓝 0)
  have f : ∀ B : LinearMap.BilinForm ℝ V, (PSD fun a b => B a b) → (∀ a, B a a ≤ T a a + S a a) → ∀ a b,
      Tendsto (fun n => B (D n a + a) (D n b + b)) atTop (𝓝 (B a b)) := fun B p l a b => by
    --> B : LinearMap.BilinForm ℝ V;  p : PSD fun a b => (B a) b;  l : ∀ (a : V), (B a) a ≤ (T a) a + (S a) a
    --> a b : V  ⊢ Tendsto (fun n => (B (D n a + a)) (D n b + b)) atTop (𝓝 ((B a) b))
    have z := fun a => squeeze_zero (fun n => p.at _) (fun n => l (D n a)) (h a)
    --> z : ∀ (a : V), Tendsto (fun n => (B (D n a)) (D n a)) atTop (𝓝 0)
    have := (((p.lim (z a) (z b)).add (p.lim (v := fun _ => b) (z a) tendsto_const_nhds)).add (p.lim (v := fun _ => a) (z b) tendsto_const_nhds)).add_const (B a b)
    --> this : Tendsto (fun x => (B (D x a)) (D x b) + (B (D x a)) b + (B (D x b)) a + (B a) b) atTop (𝓝 (0 + 0 + 0 + (B a) b))
    simp only [zero_add] at this
    --> this : Tendsto (fun x => (B (D x a)) (D x b) + (B (D x a)) b + (B (D x b)) a + (B a) b) atTop (𝓝 ((B a) b))
    exact this.congr fun n => by have := p.1 a (D n b); simp only [map_add, LinearMap.add_apply] at this ⊢; /-> n : ℕ;  this : (B a) (D n b) = (B (D n b)) a  ⊢ (B (D n a)) (D n b) + (B (D n a)) b + (B (D n b)) a + (B a) b = (B (D n a)) (D n b) + (B a) (D n b) + ((B (D n a)) b + (B a) b) -/ linarith
  have s := f S pS fun a => by linarith [T_nn a]
  --> s : ∀ (a b : V), Tendsto (fun n => (S (D n a + a)) (D n b + b)) atTop (𝓝 ((S a) b))
  have v := fun y => f _ (pV y) fun a => by linarith [kato y 1 a, S_nn a]
  --> v : ∀ (y : Space) (a b : V), Tendsto (fun n => ((Vn y) (D n a + a)) (D n b + b)) atTop (𝓝 (((Vn y) a) b))
  have o := fun a b => ((f T pT (fun a => by linarith [S_nn a]) a b).sub ((v cA a b).const_mul 14)).sub ((v cB a b).const_mul 8)
  --> o : ∀ (a b : V), Tendsto (fun x => (T (D x a + a)) (D x b + b) - 14 * ((Vn cA) (D x a + a)) (D x b + b) - 8 * ((Vn cB) (D x a + a)) (D x b + b)) atTop (𝓝 ((T a) b - 14 * ((Vn cA) a) b - 8 * ((Vn cB) a) b))
  have l : ∀ a b, WW (a, b) (a, b) ≤ (T a a + S a a) * (T b b + S b b) := fun a b => by
    --> a b : V  ⊢ WW (a, b) (a, b) ≤ ((T a) a + (S a) a) * ((T b) b + (S b) b)
    have := (pKW 1).at (a, b); simp only [TS, SS] at this; /-> this : 0 ≤ (T a) a * (S b) b + 1 ^ 2 / 2 * ((S a) a * (S b) b) - 1 * WW (a, b) (a, b) -/ nlinarith [T_nn a, T_nn b, S_nn a, S_nn b]
  have w : ∀ a b c d, Tendsto (fun n => W (D n a + a) (D n b + b) (D n c + c) (D n d + d)) atTop (𝓝 (W a b c d)) := fun a b c d => by
    --> a b c d : V
    --> ⊢ Tendsto (fun n => W (D n a + a) (D n b + b) (D n c + c) (D n d + d)) atTop (𝓝 (W a b c d))
    let U := fun (i : Bool) a n => bif i then D n a else a
    have u : ∀ i a, Tendsto (fun n => T (U i a n) (U i a n) + S (U i a n) (U i a n)) atTop (𝓝 (bif i then 0 else T a a + S a a)) := fun i a => by
      --> i : Bool
      --> ⊢ Tendsto (fun n => (T (U i a n)) (U i a n) + (S (U i a n)) (U i a n)) atTop (𝓝 (bif i then 0 else (T a) a + (S a) a))
      cases i; /-> ⊢ Tendsto (fun n => (T (U false a n)) (U false a n) + (S (U false a n)) (U false a n)) atTop (𝓝 (bif false then 0 else (T a) a + (S a) a)) -/ exacts [tendsto_const_nhds, h a]
    have z : ∀ i j a b, Tendsto (fun n => WW (U i a n, U j b n) (U i a n, U j b n)) atTop (𝓝 (bif i || j then 0 else WW (a, b) (a, b))) := fun i j a b => by
      --> i j : Bool
      --> ⊢ Tendsto (fun n => WW (U i a n, U j b n) (U i a n, U j b n)) atTop (𝓝 (bif i || j then 0 else WW (a, b) (a, b)))
      have := fun h => squeeze_zero (t₀ := atTop) (fun n => pWW.at _) (fun n => l (U i a n) (U j b n)) h
      --> this : Tendsto (fun n => ((T (U i a n)) (U i a n) + (S (U i a n)) (U i a n)) * ((T (U j b n)) (U j b n) + (S (U j b n)) (U j b n))) atTop (𝓝 0) → Tendsto (fun n => WW (U i a n, U j b n) (U i a n, U j b n)) atTop (𝓝 0)
      have t := (u i a).mul (u j b)
      --> t : Tendsto (fun x => ((T (U i a x)) (U i a x) + (S (U i a x)) (U i a x)) * ((T (U j b x)) (U j b x) + (S (U j b x)) (U j b x))) atTop (𝓝 ((bif i then 0 else (T a) a + (S a) a) * bif j then 0 else (T b) b + (S b) b))
      cases i <;> cases j <;> first | exact tendsto_const_nhds | exact this (by simpa using t)
    have k : ∀ i j k m, Tendsto (fun n => W (U i a n) (U k b n) (U j c n) (U m d n)) atTop (𝓝 (bif (i || j) || (k || m) then 0 else W a b c d)) := fun i j k m => by
      --> i j k m : Bool
      --> ⊢ Tendsto (fun n => W (U i a n) (U k b n) (U j c n) (U m d n)) atTop (𝓝 (bif i || j || (k || m) then 0 else W a b c d))
      have p := z i j a c; have q := z k m b d
      --> p : Tendsto (fun n => WW (U i a n, U j c n) (U i a n, U j c n)) atTop (𝓝 (bif i || j then 0 else WW (a, c) (a, c)))
      --> q : Tendsto (fun n => WW (U k b n, U m d n) (U k b n, U m d n)) atTop (𝓝 (bif k || m then 0 else WW (b, d) (b, d)))
      by_cases e : (i || j) = true
      --> e : (i || j) = true
      · rw [e] at p ⊢; /-> p : Tendsto (fun n => WW (U i a n, U j c n) (U i a n, U j c n)) atTop (𝓝 (bif true then 0 else WW (a, c) (a, c)))  ⊢ Tendsto … atTop (𝓝 (bif true || (k || m) then 0 else W a b c d)) -/ exact pWW.lim p q
      --> e : ¬(i || j) = true
      by_cases g : (k || m) = true
      --> g : (k || m) = true
      · rw [g] at q; rw [g, Bool.or_true]; /-> q : Tendsto (fun n => WW (U k b n, U m d n) (U k b n, U m d n)) atTop (𝓝 (bif true then 0 else WW (b, d) (b, d)))  ⊢ Tendsto (fun n => W (U i a n) (U k b n) (U j c n) (U m d n)) atTop (𝓝 (bif true then 0 else W a b c d)) -/ exact (pWW.lim q p).congr fun n => pWW.1 ..
      --> g : ¬(k || m) = true
      simp at e g; /-> e : i = false ∧ j = false;  g : k = false ∧ m = false -/ simp [e, g, U]
    have := tendsto_finset_sum univ fun i _ => tendsto_finset_sum univ fun j _ => tendsto_finset_sum univ fun l _ => tendsto_finset_sum univ fun m _ => k i j l m
    --> this : Tendsto (fun b_1 => ∑ c_1, ∑ c_2, ∑ c_3, ∑ c_4, W (U c_1 a b_1) (U c_3 b b_1) (U c_2 c b_1) (U c_4 d b_1)) atTop (𝓝 (∑ c_1, ∑ c_2, ∑ c_3, ∑ c_4, bif c_1 || c_2 || (c_3 || c_4) then 0 else W a b c d))
    simp [U] at this
    exact this.congr fun n => by simp only [W_add1, W_add2, W_add3, W_add4]; /-> n : ℕ  ⊢ (long) -/ ring
  simp only [H4, k4, H1k, Sk, hh_eq]
  repeat first | with_reducible exact o .. | with_reducible exact s .. | with_reducible exact w .. | with_reducible exact tendsto_const_nhds |
    with_reducible apply Tendsto.sub | with_reducible apply Tendsto.add | with_reducible apply Tendsto.mul
lemma Tst.pos {f : C4 → ℝ} (t : Tst f) {x} (n : f x ≠ 0) : 0 < ∫ x, f x ^ 2 := by
  simp only [sq]; /-> ⊢ 0 < ∫ (x : C4), f x * f x -/ exact (t.1.continuous.mul t.1.continuous).integral_pos_of_hasCompactSupport_nonneg_nonzero t.2.mul_left (fun _ => mul_self_nonneg _) (mul_ne_zero n n)
def comb (δ : Fin 4 → FS X4) (c : Fin 4 → ℝ) : FS X4 := sm (c 0) (δ 0) ++ sm (c 1) (δ 1) ++ sm (c 2) (δ 2) ++ sm (c 3) (δ 3)
lemma ev_comb (δ c F) : ev (comb δ c) F = ∑ i, c i * ev (δ i) F := by simp [comb, Fin.sum_univ_four, add_assoc]
lemma up_level {E η : ℝ} (hE : E ≤ -250) (η0 : 0 < η) (o : S (φ 0) (φ 0) = 1) (l : Le1 ((-43 : ℝ) • Sk + (-77 : ℝ) • P 0) H1k) (δ : Fin 4 → FS X4)
    (al : ∀ i, Alt (δ i)) (iv : ∀ i, Inv4 (δ i)) (h : ∀ c, bil (H4 E) (comb δ c) (comb δ c) ≤ -η * ∑ i, c i ^ 2) :
    ∃ ψ : Fin 4 → C4 → ℝ, ∀ c : Fin 4 → ℝ, ∑ a, c a ^ 2 = 1 → states.IsState (∑ a, c a • ψ a) ∧ states.energy (∑ a, c a • ψ a) ≤ E + 224 / 3 := by
  obtain ⟨χ, hχ⟩ := cutoff
  --> χ : ℕ → ℝ → ℝ → ℝ
  --> hχ : ∀ (a : V), have u := fun n x => χ n ‖x - cA‖ ‖x - cB‖ * a.f x; (∀ (n : ℕ), Tst (u n)) ∧ Tendsto (fun n => (T (mkV (u n) - a)) (mkV (u n) - a) + (S (mkV (u n) - a)) (mkV (u n) - a)) atTop (𝓝 0)
  let M := fun n (a : V) => mkV fun x => χ n ‖x - cA‖ ‖x - cB‖ * a x
  let m := fun δ => mix (3 / 4) (1 / 4) δ
  let G := fun n δ => push (m δ) (fun _ => 1) fun x => X4.mk (M n x.a) (M n x.b) (M n x.c) (M n x.d)
  have mf : ∀ n a, (M n a).f = fun x => χ n ‖x - cA‖ ‖x - cB‖ * a x := fun n a => (((hχ a).1 n).gr 4).mk_f
  have lim : ∀ i j, Tendsto (fun n => bil (H4 E) (G n (δ i)) (G n (δ j))) atTop (𝓝 (bil (H4 E) (m (δ i)) (m (δ j)))) := fun i j => by
    --> i j : Fin 4
    --> ⊢ Tendsto (fun n => bil (H4 E) (G n (δ i)) (G n (δ j))) atTop (𝓝 (bil (H4 E) (m (δ i)) (m (δ j))))
    simp only [G, bil_push, one_mul]; simp only [bil, ev_fin]
    --> ⊢ Tendsto (fun n => ∑ i_1, (m (δ i))[i_1].1 * ∑ i_2, (m (δ j))[i_2].1 * H4 E { a := M n (m (δ i))[i_1].2.a, b := M n (m (δ i))[i_1].2.b, c := M n (m (δ i))[i_1].2.c, d := M n (m (δ i))[i_1].2.d } { a := M n (m (δ j))[i_2].2.a, b := M n (m (δ j))[i_2].2.b, c := M n (m (δ j))[i_2].2.c, d := M n (m (δ j))[i_2].2.d }) atTop (𝓝 (∑ i_1, (m (δ i))[i_1].1 * ∑ i_2, (m (δ j))[i_2].1 * H4 E (m (δ i))[i_1].2 (m (δ j))[i_2].2))
    exact tendsto_finset_sum _ fun _ _ => .const_mul _ (tendsto_finset_sum _ fun _ _ => .const_mul _ (H4_lim (M := M) (fun a => (hχ a).2) ..))
  obtain ⟨n, hn⟩ := (eventually_all.2 fun i => eventually_all.2 fun j => (lim i j).eventually (eventually_abs_sub_lt _ (show 0 < η / 8 by positivity))).exists
  --> n : ℕ
  --> hn : ∀ (i i_1 : Fin 4), |bil (H4 E) (G n (δ i)) (G n (δ i_1)) - bil (H4 E) (m (δ i)) (m (δ i_1))| < η / 8
  have ac : ∀ c, Alt (comb δ c) := fun c => ⟨fun F => by simp [ev_comb, (al _).l F], fun F => by simp [ev_comb, (al _).r F]⟩
  have eG : ∀ c F, ev (G n (comb δ c)) F = ∑ i, c i * ev (G n (δ i)) F := by simp only [G, m, ev_push, ev_mix, ev_comb, implies_true]
  have q : ∀ {f : FS X4 → FS X4}, (∀ c F, ev (f (comb δ c)) F = ∑ i, c i * ev (f (δ i)) F) → ∀ K c,
      bil K (f (comb δ c)) (f (comb δ c)) = ∑ i, ∑ j, c i * bil K (f (δ i)) (f (δ j)) * c j := fun e K c => by
    --> e : ∀ (c : Fin 4 → ℝ) (F : X4 → ℝ), ev (f✝ (comb δ c)) F = ∑ i, c i * ev (f✝ (δ i)) F
    --> K : X4 → X4 → ℝ;  c : Fin 4 → ℝ
    --> ⊢ bil K (f✝ (comb δ c)) (f✝ (comb δ c)) = ∑ i, ∑ j, c i * bil K (f✝ (δ i)) (f✝ (δ j)) * c j
    rw [bil, e]; simp only [e, ev_sum, ev_mul, mul_sum, bil]; /-> ⊢ ∑ x, ∑ i, c x * (c i * ev (f✝ (δ x)) fun x => ev (f✝ (δ i)) (K x)) = ∑ i, ∑ j, (c i * ev (f✝ (δ i)) fun x => ev (f✝ (δ j)) (K x)) * c j -/ sring
  have neg : ∀ c, bil (H4 E) (G n (comb δ c)) (G n (comb δ c)) ≤ -η / 2 * ∑ i, c i ^ 2 := fun c => by
    --> c : Fin 4 → ℝ  ⊢ bil (H4 E) (G n (comb δ c)) (G n (comb δ c)) ≤ -η / 2 * ∑ i, c i ^ 2
    have a := (triplet (ac c) hE o l).trans (h c)
    --> a : bil (H4 E) (mix (3 / 4) (1 / 4) (comb δ c)) (mix (3 / 4) (1 / 4) (comb δ c)) ≤ -η * ∑ i, c i ^ 2
    rw [q (f := m) (by simp only [m, ev_mix, ev_comb, implies_true])] at a
    --> a : ∑ i, ∑ j, c i * bil (H4 E) (m (δ i)) (m (δ j)) * c j ≤ -η * ∑ i, c i ^ 2
    rw [q eG]
    --> ⊢ ∑ i, ∑ j, c i * bil (H4 E) (G n (δ i)) (G n (δ j)) * c j ≤ -η / 2 * ∑ i, c i ^ 2
    refine (sum_le_sum fun i _ => sum_le_sum (g := fun j => c i * bil (H4 E) (m (δ i)) (m (δ j)) * c j + η / 16 * (c i ^ 2 + c j ^ 2)) fun j _ => ?_).trans ?_
    --> i : Fin 4;  x✝¹ : i ∈ univ;  j : Fin 4;  x✝ : j ∈ univ
    --> ⊢ … ≤ c i * bil (H4 E) (m (δ i)) (m (δ j)) * c j + η / 16 * (c i ^ 2 + c j ^ 2)
    · obtain ⟨l, u⟩ := abs_le.1 (hn i j).le
      --> l : -(η / 8) ≤ bil (H4 E) (G n (δ i)) (G n (δ j)) - bil (H4 E) (m (δ i)) (m (δ j))
      --> u : bil (H4 E) (G n (δ i)) (G n (δ j)) - bil (H4 E) (m (δ i)) (m (δ j)) ≤ η / 8
      linarith [mul_le_mul_of_nonneg_right l (sq_nonneg (c i - c j)), mul_le_mul_of_nonneg_right u (sq_nonneg (c i + c j))]
    --> ⊢ ∑ i, ∑ i_1, (c i * bil (H4 E) (m (δ i)) (m (δ i_1)) * c i_1 + η / 16 * (c i ^ 2 + c i_1 ^ 2)) ≤ -η / 2 * ∑ i, c i ^ 2
    · simp only [Fin.sum_univ_four] at a ⊢; linarith
  have sm4 := fun c => smooth4 (m (comb δ c)) (fun x => X4.mk (M n x.a) (M n x.b) (M n x.c) (M n x.d)) fun x i => by
    --> c : Fin 4 → ℝ;  x : X4;  i : Fin 4
    --> ⊢ Tst ({ a := M n x.a, b := M n x.b, c := M n x.c, d := M n x.d }.v i).f
    fin_cases i <;> simp [X4.v, mf] <;> exact (hχ _).1 n
  --> sm4 : ∀ (c : Fin 4 → ℝ), have δ := push (m (comb δ c)) (fun x => 1) fun x => { a := M n x.a, b := M n x.b, c := M n x.c, d := M n x.d }; Tst (F4 δ) ∧ ∫ (x : C4), F4 δ x ^ 2 = N4 δ Sk Sk Sk Sk ∧ ∀ (E : ℝ), states.energy (F4 δ) = bil (H4 E) δ δ + (E + 224 / 3) * N4 δ Sk Sk Sk Sk
  let B := Matrix.toBilin' (.of fun i j => bil (k4 Sk Sk Sk Sk) (G n (δ i)) (G n (δ j)))
  have eB : ∀ c, N4 (G n (comb δ c)) Sk Sk Sk Sk = B c c := fun c => by rw [N4, q eG, Matrix.toBilin'_apply]; /-> c : Fin 4 → ℝ  ⊢ ∑ i, ∑ j, c i * bil (k4 Sk Sk Sk Sk) (G n (δ i)) (G n (δ j)) * c j = ∑ i, ∑ j, c i * Matrix.of (fun i j => bil (k4 Sk Sk Sk Sk) (G n (δ i)) (G n (δ j))) i j * c j -/ rfl
  have pos : ∀ c ≠ 0, 0 < B c c := fun c z => by
    --> c : Fin 4 → ℝ;  z : c ≠ 0  ⊢ 0 < (B c) c
    obtain ⟨t, s, e⟩ := sm4 c
    --> t : Tst (F4 (push (m (comb δ c)) (fun x => 1) fun x => { a := M n x.a, b := M n x.b, c := M n x.c, d := M n x.d }))
    --> s : ∫ (x : C4), F4 (push (m (comb δ c)) (fun x => 1) fun x => { a := M n x.a, b := M n x.b, c := M n x.c, d := M n x.d }) x ^ 2 = N4 (push (m (comb δ c)) (fun x => 1) fun x => { a := M n x.a, b := M n x.b, c := M n x.c, d := M n x.d }) Sk Sk Sk Sk
    rw [← eB]; refine (N4_nn _ pSk pSk pSk pSk).lt_of_ne' fun z0 => ?_
    --> z0 : N4 (G n (comb δ c)) Sk Sk Sk Sk = 0  ⊢ False
    have : F4 (G n (comb δ c)) = fun _ => 0 := funext fun x => by
      --> x : C4  ⊢ F4 (G n (comb δ c)) x = 0
      by_contra n
      --> hn : ∀ (i i_1 : Fin 4), |bil (H4 E) (G n✝ (δ i)) (G n✝ (δ i_1)) - bil (H4 E) (m (δ i)) (m (δ i_1))| < η / 8
      --> eG : ∀ (c : Fin 4 → ℝ) (F : X4 → ℝ), ev (G n✝ (comb δ c)) F = ∑ i, c i * ev (G n✝ (δ i)) F
      --> neg : ∀ (c : Fin 4 → ℝ), bil (H4 E) (G n✝ (comb δ c)) (G n✝ (comb δ c)) ≤ -η / 2 * ∑ i, c i ^ 2
      --> sm4 : ∀ (c : Fin 4 → ℝ), have δ := push (m (comb δ c)) (fun x => 1) fun x => { a := M n✝ x.a, b := M n✝ x.b, c := M n✝ x.c, d := M n✝ x.d }; …
      --> eB : ∀ (c : Fin 4 → ℝ), N4 (G n✝ (comb δ c)) Sk Sk Sk Sk = (B c) c
      --> t : Tst (F4 (push (m (comb δ c)) (fun x => 1) fun x => { a := M n✝ x.a, b := M n✝ x.b, c := M n✝ x.c, d := M n✝ x.d }))
      --> s : ∫ (x : C4), F4 (push (m (comb δ c)) (fun x => 1) fun x => { a := M n✝ x.a, b := M n✝ x.b, c := M n✝ x.c, d := M n✝ x.d }) x ^ 2 = N4 (push (m (comb δ c)) (fun x => 1) fun x => { a := M n✝ x.a, b := M n✝ x.b, c := M n✝ x.c, d := M n✝ x.d }) Sk Sk Sk Sk
      --> z0 : N4 (G n✝ (comb δ c)) Sk Sk Sk Sk = 0;  n : ¬F4 (G n✝ (comb δ c)) x = 0  ⊢ False
      exact (t.pos n).ne' (s.trans z0)
    --> this : F4 (G n (comb δ c)) = fun x => 0
    replace e : states.energy (F4 (G n (comb δ c))) = bil _ (G n _) (G n _) + _ * N4 (G n _) .. := e E
    --> e : states.energy (F4 (G n (comb δ c))) = bil (H4 E) (G n (comb δ c)) (G n (comb δ c)) + (E + 224 / 3) * N4 (G n (comb δ c)) Sk Sk Sk Sk
    rw [this, z0] at e; simp [Particles.energy, kinetic] at e
    --> e : 0 = bil (H4 E) (G n (comb δ c)) (G n (comb δ c))
    obtain ⟨i, hi⟩ := Function.ne_iff.1 z
    --> i : Fin 4;  hi : c i ≠ 0 i
    nlinarith [neg c, sum_pos' (fun a _ => sq_nonneg (c a)) ⟨i, mem_univ i, sq_pos_iff.2 hi⟩]
  obtain ⟨v, hv⟩ : ∃ v : Fin 4 → Fin 4 → ℝ, ∀ i j, B (v i) (v j) = if i = j then 1 else 0 := by
    obtain ⟨b, hb⟩ := LinearMap.BilinForm.exists_orthogonal_basis (B := B) ⟨fun x y => by
      --> x y : Fin 4 → ℝ  ⊢ (RingHom.id ℝ) ((B x) y) = (B y) x
      simp only [B, Matrix.toBilin'_apply, Matrix.of_apply, RingHom.id_apply]; rw [sum_comm]
      --> ⊢ ∑ y_1, ∑ x_1, x x_1 * bil (k4 Sk Sk Sk Sk) (G n (δ x_1)) (G n (δ y_1)) * y y_1 = ∑ i, ∑ j, y i * bil (k4 Sk Sk Sk Sk) (G n (δ i)) (G n (δ j)) * x j
      exact sum_congr rfl fun i _ => sum_congr rfl fun j _ => by rw [bil_symm (pk4 pSk pSk pSk pSk).1]; /-> i : Fin 4;  x✝¹ : i ∈ univ;  j : Fin 4;  x✝ : j ∈ univ  ⊢ x j * … * y i = y i * bil (k4 Sk Sk Sk Sk) (G n (δ i)) (G n (δ j)) * x j -/ ring⟩
    --> b : Module.Basis (Fin (Module.finrank ℝ (Fin 4 → ℝ))) ℝ (Fin 4 → ℝ);  hb : LinearMap.IsOrthoᵢ B ⇑b
    let e : Fin 4 ≃ Fin (Module.finrank ℝ (Fin 4 → ℝ)) := finCongr (by simp)
    refine ⟨fun i => (√(B (b (e i)) (b (e i))))⁻¹ • b (e i), fun i j => ?_⟩
    --> i j : Fin 4
    --> ⊢ (B ((fun i => (√((B (b (e i))) (b (e i))))⁻¹ • b (e i)) i)) ((fun i => (√((B (b (e i))) (b (e i))))⁻¹ • b (e i)) j) = if i = j then 1 else 0
    simp only [map_smul, LinearMap.smul_apply, smul_eq_mul]
    --> ⊢ (√((B (b (e j))) (b (e j))))⁻¹ * ((√((B (b (e i))) (b (e i))))⁻¹ * (B (b (e i))) (b (e j))) = if i = j then 1 else 0
    split_ifs with z
    --> z : i = j
    --> ⊢ (√((B (b (e j))) (b (e j))))⁻¹ * ((√((B (b (e i))) (b (e i))))⁻¹ * (B (b (e i))) (b (e j))) = 1
    · subst z; have := pos _ (b.ne_zero (e i)); field_simp; /-> this : 0 < (B (b (e i))) (b (e i))  ⊢ (B (b (e i))) (b (e i)) = √((B (b (e i))) (b (e i))) ^ 2 -/ rw [Real.sq_sqrt this.le]
    --> z : ¬i = j
    --> ⊢ (√((B (b (e j))) (b (e j))))⁻¹ * ((√((B (b (e i))) (b (e i))))⁻¹ * (B (b (e i))) (b (e j))) = 0
    · rw [show B (b (e i)) (b (e j)) = 0 from hb (e.injective.ne z)]; /-> ⊢ (√((B (b (e j))) (b (e j))))⁻¹ * ((√((B (b (e i))) (b (e i))))⁻¹ * 0) = 0 -/ simp
  refine ⟨fun i => F4 (G n (comb δ (v i))), fun c hc => ?_⟩
  --> c : Fin 4 → ℝ;  hc : ∑ a, c a ^ 2 = 1
  --> ⊢ states.IsState (∑ a, c a • (fun i => F4 (G n (comb δ (v i)))) a) ∧ states.energy (∑ a, c a • (fun i => F4 (G n (comb δ (v i)))) a) ≤ E + 224 / 3
  have n1 : B (∑ i, c i • v i) (∑ i, c i • v i) = 1 := by simpa [hv, sq] using hc
  rw [show ∑ a, c a • F4 (G n (comb δ (v a))) = F4 (G n (comb δ (∑ i, c i • v i))) by
    ext x; simp only [Fin.sum_univ_four, Pi.add_apply, Pi.smul_apply, smul_eq_mul, F4, eG]; /-> x : C4  ⊢ (long) -/ ring]
  --> ⊢ states.IsState (F4 (G n (comb δ (∑ i, c i • v i)))) ∧ states.energy (F4 (G n (comb δ (∑ i, c i • v i)))) ≤ E + 224 / 3
  generalize ∑ i, c i • v i = c at n1
  --> hc : ∑ a, c✝ a ^ 2 = 1;  n1 : (B c) c = 1
  --> ⊢ states.IsState (F4 (G n (comb δ c))) ∧ states.energy (F4 (G n (comb δ c))) ≤ E + 224 / 3
  obtain ⟨t, s, e⟩ := sm4 c
  --> t : Tst (F4 (push (m (comb δ c)) (fun x => 1) fun x => { a := M n x.a, b := M n x.b, c := M n x.c, d := M n x.d }))
  --> s : ∫ (x : C4), F4 (push (m (comb δ c)) (fun x => 1) fun x => { a := M n x.a, b := M n x.b, c := M n x.c, d := M n x.d }) x ^ 2 = N4 (push (m (comb δ c)) (fun x => 1) fun x => { a := M n x.a, b := M n x.b, c := M n x.c, d := M n x.d }) Sk Sk Sk Sk
  rw [← eB] at n1
  --> n1 : N4 (G n (comb δ c)) Sk Sk Sk Sk = 1
  have f : ∀ x, F4 (G n (comb δ c)) x = (∏ i, χ n ‖x i - cA‖ ‖x i - cB‖) * (3 * F4 (comb δ c) x + F4 (comb δ c) (x ∘ Equiv.swap 0 3) +
      F4 (comb δ c) (x ∘ Equiv.swap 1 3) + F4 (comb δ c) (x ∘ Equiv.swap 2 3)) * (1 / 4) := fun x => by
    --> x : C4
    --> ⊢ F4 (G n (comb δ c)) x = (∏ i, χ n ‖x i - cA‖ ‖x i - cB‖) * (3 * F4 (comb δ c) x + F4 (comb δ c) (x ∘ ⇑(Equiv.swap 0 3)) + F4 (comb δ c) (x ∘ ⇑(Equiv.swap 1 3)) + F4 (comb δ c) (x ∘ ⇑(Equiv.swap 2 3))) * (1 / 4)
    simp only [F4, G, m, ev_push, ev_mix, ← ev_mul, ← ev_add, ← ev_mul']
    --> ⊢ (ev (comb δ c) fun x_1 => 3 / 4 * (1 * pr4 { a := M n x_1.a, b := M n x_1.b, c := M n x_1.c, d := M n x_1.d } x) + 1 / 4 * sw3 (fun x_2 => 1 * pr4 { a := M n x_2.a, b := M n x_2.b, c := M n x_2.c, d := M n x_2.d } x) x_1) = ev (comb δ c) fun x_1 => (∏ i, χ n ‖x i - cA‖ ‖x i - cB‖) * (3 * pr4 x_1 x + pr4 x_1 (x ∘ ⇑(Equiv.swap 0 3)) + pr4 x_1 (x ∘ ⇑(Equiv.swap 1 3)) + pr4 x_1 (x ∘ ⇑(Equiv.swap 2 3))) * (1 / 4)
    exact ev_congr fun p => by simp [sw3, pr4_eq, mf, Fin.prod_univ_four, Equiv.swap_apply_def]; /-> p : X4  ⊢ (long) -/ ring
  have sy : ∀ {R e θ}, Sym R e θ → ∀ x, F4 (G n (comb δ c)) (R ∘ x) = F4 (G n (comb δ c)) x := fun {R e θ} y x => by
    --> R : Space ≃ₗᵢ[ℝ] Space;  e θ : ℝ;  y : Sym R e θ;  x : Fin 4 → Space
    --> ⊢ F4 (G n (comb δ c)) (⇑R ∘ x) = F4 (G n (comb δ c)) x
    have : ∀ x, F4 (comb δ c) (R ∘ x) = F4 (comb δ c) x := fun x => by simp only [F4, ev_comb]; /-> ⊢ (∑ i, c i * ev (δ i) fun x_1 => pr4 x_1 (⇑R ∘ x)) = ∑ i, c i * ev (δ i) fun x_1 => pr4 x_1 x -/ exact sum_congr rfl fun i _ => congrArg _ (iv i R e θ y x)
    simp only [f, Function.comp_assoc, this, Function.comp_apply, y.dist]
  refine ⟨⟨t.1, t.2, ⟨fun i j a b x => ?_, fun j l x => ?_, fun θ x => ?_, fun x => ?_⟩, s.trans n1⟩, (e E).trans_le ?_⟩
  --> i j : Fin 4;  a : i ≠ j;  b : ↑i < 3 ↔ ↑j < 3;  x : Fin 4 → Space
  --> ⊢ F4 (G n (comb δ c)) (x ∘ ⇑(Equiv.swap i j)) = -F4 (G n (comb δ c)) x
  · simp only [F4, G, m, ev_push, ev_mix, ← ev_neg]; refine (ac c).eq fun p => ?_
    --> p : X4  ⊢ (long)
    fin_cases i <;> fin_cases j <;> first | exact absurd rfl a | exact absurd b (by decide) | (simp [alt, sw3, s01, s12, pr4_eq, Equiv.swap_apply_def]; ring)
  --> j : Fin 4;  l : 3 ≤ ↑j;  x : Fin 4 → Space
  --> ⊢ F4 (G n (comb δ c)) x = ∑ i with ↑i < 3, F4 (G n (comb δ c)) (x ∘ ⇑(Equiv.swap i j))
  · obtain rfl : j = 3 := by omega
    --> ⊢ F4 (G n (comb δ c)) x = ∑ i with ↑i < 3, F4 (G n (comb δ c)) (x ∘ ⇑(Equiv.swap i 3))
    rw [show univ.filter (fun i : Fin 4 => i.val < 3) = {0, 1, 2} by decide]
    --> ⊢ F4 (G n (comb δ c)) x = ∑ i ∈ {0, 1, 2}, F4 (G n (comb δ c)) (x ∘ ⇑(Equiv.swap i 3))
    simp only [F4, G, m, ev_push, ev_mix, ← ev_sum]; refine (ac c).eq fun p => ?_
    --> p : X4  ⊢ (long)
    simp [alt, sw3, s01, s12, pr4_eq, Equiv.swap_apply_def]; ring
  --> θ : ℝ;  x : Fin 4 → Space
  --> ⊢ F4 (G n (comb δ c)) (rotateAboutZ θ ∘ x) + F4 (G n (comb δ c)) (rotateAboutZ (-θ) ∘ x) = 2 * Real.cos (↑0 * θ) * F4 (G n (comb δ c)) x
  · obtain ⟨R, a, b⟩ := sym_rot θ; obtain ⟨R', a', b'⟩ := sym_rot (-θ)
    --> R : Space ≃ₗᵢ[ℝ] Space;  a : ⇑R = rotateAboutZ θ;  b : Sym R 1 θ;  R' : Space ≃ₗᵢ[ℝ] Space
    --> a' : ⇑R' = rotateAboutZ (-θ);  b' : Sym R' 1 (-θ)
    rw [← a, ← a', sy b, sy b']; simp; /-> ⊢ F4 (G n (comb δ c)) x + F4 (G n (comb δ c)) x = 2 * F4 (G n (comb δ c)) x -/ ring
  --> x : Fin 4 → Space
  --> ⊢ F4 (G n (comb δ c)) ((fun r => !₂[r.ofLp 0, -r.ofLp 1, r.ofLp 2]) ∘ x) = 1 * F4 (G n (comb δ c)) x
  · obtain ⟨R, a, b⟩ := sym_ref; /-> R : Space ≃ₗᵢ[ℝ] Space;  a : ⇑R = fun r => !₂[r.ofLp 0, -r.ofLp 1, r.ofLp 2];  b : Sym R (-1) 0 -/ rw [← a, sy b, one_mul]
  --> ⊢ bil (H4 E) (push (m (comb δ c)) (fun x => 1) fun x => { a := M n x.a, b := M n x.b, c := M n x.c, d := M n x.d }) (push (m (comb δ c)) (fun x => 1) fun x => { a := M n x.a, b := M n x.b, c := M n x.c, d := M n x.d }) + (E + 224 / 3) * N4 (push (m (comb δ c)) (fun x => 1) fun x => { a := M n x.a, b := M n x.b, c := M n x.c, d := M n x.d }) Sk Sk Sk Sk ≤ E + 224 / 3
  · show bil _ (G n _) (G n _) + _ * N4 (G n _) .. ≤ _
    --> ⊢ bil (H4 E) (G n (comb δ c)) (G n (comb δ c)) + (E + 224 / 3) * N4 (G n (comb δ c)) Sk Sk Sk Sk ≤ E + 224 / 3
    rw [n1]; /-> ⊢ bil (H4 E) (G n (comb δ c)) (G n (comb δ c)) + (E + 224 / 3) * 1 ≤ E + 224 / 3 -/ linarith [neg c, mul_nonneg η0.le (sum_nonneg (s := univ) fun a _ => sq_nonneg (c a))]

end Sol
end
end Final


/-! ## CFd -/
section CFd
namespace Sol
structure CF (pA nA pB nB pP nP pu nu0 pM nM nS n0 nL p1 n1 pf nf c D hK nK nA1 nB1 nS1 hN N oP oU oM oW oK oE ka kb : ℕ) (z Z Z4 cJ1 cJ2 eE eH eR eK eA eB eS eh chi eJ1 eJ2 nJ nU L0 dL : ℝ) : Prop where
  fsB : (∀ t : ℕ, t < nB → ((Numerics.tm (pB + t)) = (0 : ℕ)))
  fdg : (∀ t : ℕ, t < (((nK + nA1) + nB1) + nS1) → (((((((Numerics.he (hK + t) (0 : ℕ)) + (Numerics.he (hK + t) (1 : ℕ))) + (Numerics.he (hK + t) (2 : ℕ))) + (Numerics.he (hK + t) (3 : ℕ))) + (Numerics.he (hK + t) (4 : ℕ))) ≤ (22 : ℕ)) ∧ (∀ q : ℕ, q < (20 : ℕ) → ((((((Numerics.oe (hK + t) q (0 : ℕ)) + (Numerics.oe (hK + t) q (1 : ℕ))) + (Numerics.oe (hK + t) q (2 : ℕ))) + (Numerics.oe (hK + t) q (3 : ℕ))) + (Numerics.oe (hK + t) q (4 : ℕ))) ≤ (23 : ℕ)))))
  fhx : (∀ t : ℕ, t < (((nK + nA1) + nB1) + nS1) → (∀ q : ℕ, q < (20 : ℕ) → (((Numerics.hx (hK + t) q) < N) ∧ (∀ d : ℕ, d < (5 : ℕ) → ((Numerics.hn (hN + (Numerics.hx (hK + t) q)) d) = (Numerics.oe (hK + t) q d))))))
  fdn : (∀ v : ℕ, v < N → ((((((Numerics.hn (hN + v) (0 : ℕ)) + (Numerics.hn (hN + v) (1 : ℕ))) + (Numerics.hn (hN + v) (2 : ℕ))) + (Numerics.hn (hN + v) (3 : ℕ))) + (Numerics.hn (hN + v) (4 : ℕ))) ≤ (22 : ℕ)))
  fokA : (∀ t : ℕ, t < nA1 → (∀ r : ℕ, r < (20 : ℕ) → (((Numerics.of ((hK + nK) + t) r z (1.0625 : ℝ) (0 : ℝ) (0 : ℝ) Z4) = (0 : ℝ)) ∨ ((((Numerics.oe ((hK + nK) + t) r (2 : ℕ)) + (0 : ℕ)) = (((2 : ℕ) * ((Numerics.oe ((hK + nK) + t) r (2 : ℕ)) / (2 : ℕ))) + (1 : ℕ))) ∧ (((((Numerics.oe ((hK + nK) + t) r (0 : ℕ)) + (Numerics.oe ((hK + nK) + t) r (3 : ℕ))) + ((2 : ℕ) * ((Numerics.oe ((hK + nK) + t) r (2 : ℕ)) / (2 : ℕ)))) < D) ∧ ((((Numerics.oe ((hK + nK) + t) r (1 : ℕ)) + (Numerics.oe ((hK + nK) + t) r (4 : ℕ))) + ((2 : ℕ) * ((Numerics.oe ((hK + nK) + t) r (2 : ℕ)) / (2 : ℕ)))) < D))))))
  fokB : (∀ t : ℕ, t < nB1 → (∀ r : ℕ, r < (20 : ℕ) → (((Numerics.of (((hK + nK) + nA1) + t) r z (1.0625 : ℝ) (0 : ℝ) (0 : ℝ) Z4) = (0 : ℝ)) ∨ ((((Numerics.oe (((hK + nK) + nA1) + t) r (2 : ℕ)) + (1 : ℕ)) = (((2 : ℕ) * ((Numerics.oe (((hK + nK) + nA1) + t) r (2 : ℕ)) / (2 : ℕ))) + (1 : ℕ))) ∧ (((((Numerics.oe (((hK + nK) + nA1) + t) r (0 : ℕ)) + (Numerics.oe (((hK + nK) + nA1) + t) r (3 : ℕ))) + ((2 : ℕ) * ((Numerics.oe (((hK + nK) + nA1) + t) r (2 : ℕ)) / (2 : ℕ)))) < D) ∧ ((((Numerics.oe (((hK + nK) + nA1) + t) r (1 : ℕ)) + (Numerics.oe (((hK + nK) + nA1) + t) r (4 : ℕ))) + ((2 : ℕ) * ((Numerics.oe (((hK + nK) + nA1) + t) r (2 : ℕ)) / (2 : ℕ)))) < D))))))
  fokS : (∀ t : ℕ, t < nS1 → (∀ r : ℕ, r < (20 : ℕ) → (((Numerics.of ((hK + ((nK + nA1) + nB1)) + t) r z (0 : ℝ) (0 : ℝ) (0 : ℝ) (1 : ℝ)) = (0 : ℝ)) ∨ ((((Numerics.oe ((hK + ((nK + nA1) + nB1)) + t) r (2 : ℕ)) + (0 : ℕ)) = (((2 : ℕ) * ((Numerics.oe ((hK + ((nK + nA1) + nB1)) + t) r (2 : ℕ)) / (2 : ℕ))) + (1 : ℕ))) ∧ (((((Numerics.oe ((hK + ((nK + nA1) + nB1)) + t) r (0 : ℕ)) + (Numerics.oe ((hK + ((nK + nA1) + nB1)) + t) r (3 : ℕ))) + ((2 : ℕ) * ((Numerics.oe ((hK + ((nK + nA1) + nB1)) + t) r (2 : ℕ)) / (2 : ℕ)))) < D) ∧ ((((Numerics.oe ((hK + ((nK + nA1) + nB1)) + t) r (1 : ℕ)) + (Numerics.oe ((hK + ((nK + nA1) + nB1)) + t) r (4 : ℕ))) + ((2 : ℕ) * ((Numerics.oe ((hK + ((nK + nA1) + nB1)) + t) r (2 : ℕ)) / (2 : ℕ)))) < D))))))
  fj1 : (∀ t : ℕ, t < nu0 → (((Numerics.tc (((pM + nM) + nS) + t)) = (Numerics.tc (pu + t))) ∧ ((Numerics.ta (((pM + nM) + nS) + t) ((1 : ℕ) - (0 : ℕ))) = (Numerics.ta (pu + t) ((1 : ℕ) - (0 : ℕ))))))
  fj2 : (∀ t : ℕ, t < nu0 → (((Numerics.tc ((((pM + nM) + nS) + nu0) + t)) = (Numerics.tc (pu + t))) ∧ ((Numerics.ta ((((pM + nM) + nS) + nu0) + t) ((1 : ℕ) - (1 : ℕ))) = (Numerics.ta (pu + t) ((1 : ℕ) - (1 : ℕ))))))
  fE1 : (((Numerics.n3 (1 : ℕ) (0 : ℕ) oP pP nP oU pu nu0 oM pM nM)) ≤ (eE ^ (2 : ℕ)))
  fE2 : (((Numerics.n3 (1 : ℕ) (1 : ℕ) oP pP nP oU pu nu0 (0 : ℕ) pM (((((nM + nS) + nu0) + nu0) + n0) + nL))) ≤ (eE ^ (2 : ℕ)))
  fEH : ((((((((Numerics.sf (0 : ℕ) pf nf (0 : ℕ) pf nf (0 : ℕ)) + (Numerics.sf (0 : ℕ) pP nP (0 : ℕ) pP nP (0 : ℕ))) + (Numerics.sf (0 : ℕ) p1 n1 (0 : ℕ) p1 n1 (0 : ℕ))) + ((2 : ℝ) * (Numerics.sf (0 : ℕ) pf nf (0 : ℕ) pP nP (0 : ℕ)))) - ((2 : ℝ) * (Numerics.sf (0 : ℕ) pf nf (0 : ℕ) p1 n1 (0 : ℕ)))) - ((2 : ℝ) * (Numerics.sf (0 : ℕ) pP nP (0 : ℕ) p1 n1 (0 : ℕ))))) ≤ (eH ^ (2 : ℕ)))
  fraw : ((((((Numerics.ks (0 : ℕ) (0 : ℕ) p1 n1) + (Numerics.ks (0 : ℕ) (1 : ℕ) ((((pM + nM) + nS) + nu0) + nu0) n0)) - ((2 : ℝ) * (Numerics.sf (0 : ℕ) p1 n1 (0 : ℕ) ((((pM + nM) + nS) + nu0) + nu0) n0 (0 : ℕ))))) + (((Numerics.ks (1 : ℕ) (0 : ℕ) p1 n1) + (Numerics.ks (1 : ℕ) (1 : ℕ) ((((pM + nM) + nS) + nu0) + nu0) n0)))) ≤ (eR ^ (2 : ℕ)))
  fK : (((Numerics.hb hK nK z (1.0625 : ℝ) Z4)) ≤ (eK ^ (2 : ℕ)))
  flA : ((((((((Numerics.hb (hK + nK) nA1 z (1.0625 : ℝ) Z4) + ((Numerics.sf oK pA nA (0 : ℕ) pA nA (0 : ℕ)) + (Numerics.sf oK pA nA (1 : ℕ) pA nA (1 : ℕ)))) + ((Numerics.sf oK pP nP (0 : ℕ) pP nP (0 : ℕ)) + (Numerics.sf oK pP nP (1 : ℕ) pP nP (1 : ℕ)))) - ((2 : ℝ) * ((Numerics.sf oK pA nA (0 : ℕ) pP nP (0 : ℕ)) + (Numerics.sf oK pA nA (1 : ℕ) pP nP (1 : ℕ))))) - ((2 : ℝ) * ((Numerics.hl (0 : ℕ) c D (hK + nK) nA1 pA nA z (1.0625 : ℝ) Z4) - (Numerics.hl (0 : ℕ) c D (hK + nK) nA1 pP nP z (1.0625 : ℝ) Z4))))) + ((2 : ℝ) * (((Numerics.hl (1 : ℕ) c D (hK + nK) nA1 pA nA z (1.0625 : ℝ) Z4) + (Numerics.hl (1 : ℕ) c D (hK + nK) nA1 pP nP z (1.0625 : ℝ) Z4))))) ≤ (eA ^ (2 : ℕ)))
  flB : ((((((Numerics.hb ((hK + nK) + nA1) nB1 z (1.0625 : ℝ) Z4) + (((1.0625 : ℝ) * (Numerics.sf (0 : ℕ) pB nB (0 : ℕ) pB nB (0 : ℕ))) + ((Numerics.r2f oK (0 : ℕ) (0 : ℕ) pB nB) + (Numerics.r2f oK (0 : ℕ) (1 : ℕ) pB nB)))) - ((2 : ℝ) * (Numerics.hl (0 : ℕ) c D ((hK + nK) + nA1) nB1 pB nB z (1.0625 : ℝ) Z4)))) + ((2 : ℝ) * ((Numerics.hl (1 : ℕ) c D ((hK + nK) + nA1) nB1 pB nB z (1.0625 : ℝ) Z4)))) ≤ (eB ^ (2 : ℕ)))
  flS : ((((((Numerics.hb (hK + ((nK + nA1) + nB1)) nS1 z (0 : ℝ) (1 : ℝ)) + (Numerics.sf (0 : ℕ) (pM + nM) nS (0 : ℕ) (pM + nM) nS (0 : ℕ))) - ((2 : ℝ) * (Numerics.hl (0 : ℕ) c D (hK + ((nK + nA1) + nB1)) nS1 (pM + nM) nS z (0 : ℝ) (1 : ℝ))))) + ((2 : ℝ) * ((Numerics.hl (1 : ℕ) c D (hK + ((nK + nA1) + nB1)) nS1 (pM + nM) nS z (0 : ℝ) (1 : ℝ))))) ≤ (eS ^ (2 : ℕ)))
  fhr : (((Numerics.hr hK ((nK + nA1) + nB1) nS1 hN N z Z)) ≤ (eh ^ (2 : ℕ)))
  fch : ((((((((Numerics.s2f oW oW (0 : ℕ) pA nA pA nA) + (Numerics.s2f oW oW (0 : ℕ) pu nu0 pu nu0)) - ((2 : ℝ) * (Numerics.s2f oW oW (0 : ℕ) pA nA pu nu0))) + (Numerics.r2f oW oW (0 : ℕ) pB nB)) + ((2 : ℝ) * ((Numerics.kf (0 : ℕ) (1 : ℕ) oW oW (0 : ℕ) pB nB pA nA) - (Numerics.kf (0 : ℕ) (1 : ℕ) oW oW (0 : ℕ) pB nB pu nu0))))) + ((2 : ℝ) * (((Numerics.kf (1 : ℕ) (1 : ℕ) oW oW (0 : ℕ) pB nB pA nA) + (Numerics.kf (1 : ℕ) (1 : ℕ) oW oW (0 : ℕ) pB nB pu nu0))))) ≤ (chi ^ (2 : ℕ)))
  fJ1 : (((Numerics.jfit (0 : ℕ) pu ((pM + nM) + nS) nu0 ka kb cJ1)) ≤ eJ1)
  fJ2 : (((Numerics.jfit (1 : ℕ) pu (((pM + nM) + nS) + nu0) nu0 ka kb cJ2)) ≤ eJ2)
  fnJ : (((Numerics.sf (0 : ℕ) ((pM + nM) + nS) (nu0 + nu0) (0 : ℕ) ((pM + nM) + nS) (nu0 + nu0) (0 : ℕ))) ≤ (nJ ^ (2 : ℕ)))
  fnU : (((Numerics.sf (0 : ℕ) pu nu0 (0 : ℕ) pu nu0 (0 : ℕ))) ≤ (nU ^ (2 : ℕ)))
  fen : (((|(((((((((Numerics.sf oE pA nA (0 : ℕ) pA nA (0 : ℕ)) + (Numerics.sf oE pA nA (1 : ℕ) pA nA (1 : ℕ))) + ((((1 : ℝ)) * (Numerics.sf (0 : ℕ) pB nB (0 : ℕ) pB nB (0 : ℕ))) + ((Numerics.r2f oE (0 : ℕ) (0 : ℕ) pB nB) + (Numerics.r2f oE (0 : ℕ) (1 : ℕ) pB nB)))) + ((2 : ℝ) * (Numerics.sf (0 : ℕ) pA nA (0 : ℕ) pB nB (0 : ℕ)))) + ((((2 : ℝ) * ((Numerics.kf (0 : ℕ) (1 : ℕ) oE (0 : ℕ) (0 : ℕ) pB nB pA nA) + (Numerics.kf (0 : ℕ) (1 : ℕ) oE (0 : ℕ) (1 : ℕ) pB nB pA nA))) + (Numerics.ks (0 : ℕ) (0 : ℕ) pA nA)) + (Numerics.ks (0 : ℕ) (1 : ℕ) pB nB))) + ((((2 : ℝ) * (Numerics.sf (0 : ℕ) pf nf (0 : ℕ) pB nB (0 : ℕ))) + ((2 : ℝ) * (Numerics.sf (0 : ℕ) (((((pM + nM) + nS) + nu0) + nu0) + n0) nL (0 : ℕ) pA nA (0 : ℕ)))) + (((2 : ℝ) * (Numerics.kf (0 : ℕ) (0 : ℕ) (0 : ℕ) (0 : ℕ) (0 : ℕ) pf nf pA nA)) + ((2 : ℝ) * (Numerics.kf (0 : ℕ) (1 : ℕ) (0 : ℕ) (0 : ℕ) (0 : ℕ) pB nB (((((pM + nM) + nS) + nu0) + nu0) + n0) nL))))) + (Numerics.sf (0 : ℕ) pu nu0 (0 : ℕ) ((pM + nM) + nS) (nu0 + nu0) (0 : ℕ)))) - L0)|) + ((((((2 : ℝ) * ((Numerics.kf (1 : ℕ) (1 : ℕ) oE (0 : ℕ) (0 : ℕ) pB nB pA nA) + (Numerics.kf (1 : ℕ) (1 : ℕ) oE (0 : ℕ) (1 : ℕ) pB nB pA nA))) + (Numerics.ks (1 : ℕ) (0 : ℕ) pA nA)) + (Numerics.ks (1 : ℕ) (1 : ℕ) pB nB)) + (((2 : ℝ) * (Numerics.kf (1 : ℕ) (0 : ℕ) (0 : ℕ) (0 : ℕ) (0 : ℕ) pf nf pA nA)) + ((2 : ℝ) * (Numerics.kf (1 : ℕ) (1 : ℕ) (0 : ℕ) (0 : ℕ) (0 : ℕ) pB nB (((((pM + nM) + nS) + nu0) + nu0) + n0) nL)))))) ≤ dL)
  flg : ((((L0 + dL) - (((((2 : ℝ) * (Numerics.sf (0 : ℕ) pf nf (0 : ℕ) pB nB (0 : ℕ))) + ((2 : ℝ) * (Numerics.sf (0 : ℕ) (((((pM + nM) + nS) + nu0) + nu0) + n0) nL (0 : ℕ) pA nA (0 : ℕ)))) + (((2 : ℝ) * (Numerics.kf (0 : ℕ) (0 : ℕ) (0 : ℕ) (0 : ℕ) (0 : ℕ) pf nf pA nA)) + ((2 : ℝ) * (Numerics.kf (0 : ℕ) (1 : ℕ) (0 : ℕ) (0 : ℕ) (0 : ℕ) pB nB (((((pM + nM) + nS) + nu0) + nu0) + n0) nL)))) + (Numerics.sf (0 : ℕ) pu nu0 (0 : ℕ) ((pM + nM) + nS) (nu0 + nu0) (0 : ℕ)))) + (((2 : ℝ) * (Numerics.kf (1 : ℕ) (0 : ℕ) (0 : ℕ) (0 : ℕ) (0 : ℕ) pf nf pA nA)) + ((2 : ℝ) * (Numerics.kf (1 : ℕ) (1 : ℕ) (0 : ℕ) (0 : ℕ) (0 : ℕ) pB nB (((((pM + nM) + nS) + nu0) + nu0) + n0) nL)))) ≤ (0.049 : ℝ))
end Sol
end CFd


/-! ## Chan -/
section Chan
open MeasureTheory Filter Finset Topology
noncomputable section
namespace Sol
open Numerics (tc ta tm oc mm sf kf r2f pn)

lemma ev_cat (p n m s F) : ev (lst p (n + m) s) F = ev (lst p n s) F + ev (lst (p + n) m s) F := by
  simp only [ev_lst, sum_range_add, add_assoc]
lemma bil_fun' {X} (d e : FS X) {F G : X → P2 → ℝ} {w : P2 → ℝ} (h : ∀ p q, Integrable fun z => F p z * G q z * w z) :
    bil (fun p q => ∫ z, F p z * G q z * w z) d e = ∫ z, ev d (F · z) * ev e (G · z) * w z := by
  rw [bil_int d e h]; simp only [bil, ev_mul, ev_mul']
lemma gr6 (k t) : Gr 6 (ro k t) := (gr_ob ..).le 6
def ofB (s : ℕ) (t : ℕ × ℕ) : HF := atom 1 (gr6 (ta t.1 s) t.2) (gr6 (ta t.1 (1 - s)) t.2)
def bl (p n s : ℕ) : FS HF := push (idx p n) (fun _ => 1) (ofB s)
lemma ofB_f (s t z) : (ofB s t).f z = rr z * ((tp t.1 s t.2).1 z.1 * (tp t.1 s t.2).2 z.2) := by simp [ofB, atom, at3, tp]
lemma ofB_sw (t) : (ofB 0 t).sw = ofB 1 t := atom_sw ..
lemma bl_f (p n s z) : ev (bl p n s) (·.f z) = rr z * fn (lst p n s) z := by simp [bl, lst, fn, ofB_f, ev_mul]
lemma kW_bl (x p n) : ev (bl p n 0) (kV id (ofV x)) = ev (lst p n 0) (SS x) := by
  simp only [bl, lst, ev_push, ← kS_ofV]
  --> ⊢ (ev (idx p n) fun x_1 => 1 * kV id (ofV x) (ofB 0 x_1)) = ev (idx p n) fun x_1 => 1 * kS (ofV x) (ofV (tp x_1.1 0 x_1.2))
  exact ev_congr fun t => congrArg _ (integral_congr_ae (rr_pos.mono fun z h => by
    --> t : ℕ × ℕ;  z : P2;  h : 0 < rr z
    --> ⊢ (fun z => (ofV x).f z * (ofB 0 t).f z * ‖z.1 - id z.2‖⁻¹) z = (fun z => (ofV x).f z * (ofV (tp t.1 0 t.2)).f z) z
    simp only [ofB_f, ofV_f, id]; rw [← rr]; /-> ⊢ x.1.f z.1 * x.2.f z.2 * (rr z * ((tp t.1 0 t.2).1.f z.1 * (tp t.1 0 t.2).2.f z.2)) * (rr z)⁻¹ = x.1.f z.1 * x.2.f z.2 * ((tp t.1 0 t.2).1.f z.1 * (tp t.1 0 t.2).2.f z.2) -/ field_simp))
lemma kS_bl (x p n) : ev (bl p n 0) (kS (ofV x)) = ev (lst p n 0) (RR x) := by
  simp only [bl, lst, ev_push, RR_eq, kS, ofB_f, ofV_f]
  --> ⊢ (ev (idx p n) fun x_1 => 1 * ∫ (z : P2), x.1.f z.1 * x.2.f z.2 * (rr z * ((tp x_1.1 0 x_1.2).1.f z.1 * (tp x_1.1 0 x_1.2).2.f z.2))) = ev (idx p n) fun x_1 => 1 * ∫ (z : P2), x.1.f z.1 * x.2.f z.2 * ((tp x_1.1 0 x_1.2).1.f z.1 * (tp x_1.1 0 x_1.2).2.f z.2) * rr z
  exact ev_congr fun t => congrArg _ (congrArg _ (funext fun z => by ring))
lemma kW_bb (p n) : bil (kV id) (bl p n 0) (bl p n 0) = bil RR (lst p n 0) (lst p n 0) := by
  simp only [bl, lst, bil_push, RR_eq]
  --> ⊢ bil (fun x y => 1 * 1 * kV id (ofB 0 x) (ofB 0 y)) (idx p n) (idx p n) = bil (fun x y => 1 * 1 * ∫ (z : P2), (tp x.1 0 x.2).1.f z.1 * (tp x.1 0 x.2).2.f z.2 * ((tp y.1 0 y.2).1.f z.1 * (tp y.1 0 y.2).2.f z.2) * rr z) (idx p n) (idx p n)
  exact bil_congr fun t u => congrArg _ (integral_congr_ae (rr_pos.mono fun z h => by
    --> t u : ℕ × ℕ;  z : P2;  h : 0 < rr z
    --> ⊢ (fun z => (ofB 0 t).f z * (ofB 0 u).f z * ‖z.1 - id z.2‖⁻¹) z = (fun z => (tp t.1 0 t.2).1.f z.1 * (tp t.1 0 t.2).2.f z.2 * ((tp u.1 0 u.2).1.f z.1 * (tp u.1 0 u.2).2.f z.2) * rr z) z
    simp only [ofB_f, id]; rw [← rr]; /-> ⊢ rr z * ((tp t.1 0 t.2).1.f z.1 * (tp t.1 0 t.2).2.f z.2) * (rr z * …) * (rr z)⁻¹ = (tp t.1 0 t.2).1.f z.1 * (tp t.1 0 t.2).2.f z.2 * ((tp u.1 0 u.2).1.f z.1 * (tp u.1 0 u.2).2.f z.2) * rr z -/ field_simp))
lemma kO_hi {u a b e} (x y : HF) {F} (h : HI F (k1 x y)) :
    HI (fun z => u * F z + x.f z * y.f z * (a * ‖z.1 - cA‖⁻¹ + b * ‖z.1 - cB‖⁻¹ + e)) (kO u a b e x y) :=
  have p := x.l.1.mul y.l.1
  ((((HI.cmul u fun _ => h).add (.cmul a fun _ => ⟨cenA.int p, rfl⟩)).add (.cmul b fun _ => ⟨cenB.int p, rfl⟩)).add
    (.cmul e fun _ => ⟨p.int.1, rfl⟩)).cg (fun z => by ring) rfl
lemma pb_tp (t s u) : PB 8 0 0 fun z => (tp t s u).1 z.1 * (tp t s u).2 z.2 := .tp (gr_ob ..).b0.z (gr_ob ..).b0.z
lemma pb_op (o r t s u) : PB 6 1 1 fun z => oper o (tp t s u).1 z.1 * oper r (tp t s u).2 z.2 := .tp ((gr_ob ..).bop o).o ((gr_ob ..).bop r).o
variable [hO : Ops] {o : ℕ} {u a b e : ℝ}
lemma kO_bl (h : IsOp o u a b e) (p n q l s) :
    bil (kO u a b e) (bl p n s) (lift (lst q l s)) = ∫ z, fn (lst p n s) z * fo o 0 (lst q l s) z * ker 1 z := by
  have := bil_fun' (idx p n) (idx q l) fun t v : ℕ × ℕ => (((pb_tp t.1 s t.2).mul (pb_op o 0 v.1 s v.2)).le 5 1 1).ker 1
  --> this : bil (fun p q => ∫ (z : P2), (tp p.1 s p.2).1.f z.1 * (tp p.1 s p.2).2.f z.2 * (oper o (tp q.1 s q.2).1.f z.1 * oper 0 (tp q.1 s q.2).2.f z.2) * ker 1 z) (idx p n) (idx q l) = ∫ (z : P2), ((ev (idx p n) fun x => (tp x.1 s x.2).1.f z.1 * (tp x.1 s x.2).2.f z.2) * ev (idx q l) fun x => oper o (tp x.1 s x.2).1.f z.1 * oper 0 (tp x.1 s x.2).2.f z.2) * ker 1 z
  simp only [fn, fo, lst, ev_push, one_mul, ← this]
  --> ⊢ bil (kO u a b e) (bl p n s) (lift (push (idx q l) (fun x => 1) fun t => tp t.1 s t.2)) = bil (fun p q => ∫ (z : P2), (tp p.1 s p.2).1.f z.1 * (tp p.1 s p.2).2.f z.2 * (oper o (tp q.1 s q.2).1.f z.1 * oper 0 (tp q.1 s q.2).2.f z.2) * ker 1 z) (idx p n) (idx q l)
  simp only [bil, bl, ev_push, ev_lift, one_mul]
  --> ⊢ (ev (idx p n) fun x => ev (idx q l) fun x_1 => kO u a b e (ofB s x) (ofV (tp x_1.1 s x_1.2))) = ev (idx p n) fun x => ev (idx q l) fun q => ∫ (z : P2), (tp x.1 s x.2).1.f z.1 * (tp x.1 s x.2).2.f z.2 * … * ker 1 z
  refine ev_congr fun t => ev_congr fun v => ?_
  --> t v : ℕ × ℕ
  --> ⊢ kO u a b e (ofB s t) (ofV (tp v.1 s v.2)) = ∫ (z : P2), (tp t.1 s t.2).1.f z.1 * (tp t.1 s t.2).2.f z.2 * (oper o (tp v.1 s v.2).1.f z.1 * oper 0 (tp v.1 s v.2).2.f z.2) * ker 1 z
  rw [← (kO_hi _ _ ⟨((ofB s t).l.1.mul (.tp (((V.gr _).blap.le1 4).cmul _).o (V.b _).z)).int.1, (k1_V ..).symm⟩).2]
  --> ⊢ ∫ (z : P2), (fun z => u * ((ofB s t).f z * (-(1 / 2) * lap (tp v.1 s v.2).1.f z.1 * (tp v.1 s v.2).2.f z.2)) + (ofB s t).f z * (ofV (tp v.1 s v.2)).f z * (a * ‖z.1 - cA‖⁻¹ + b * ‖z.1 - cB‖⁻¹ + e)) z = …
  congr 1; ext z; simp only [h.eq, oper0, ofB_f, ofV_f, ker, one_ne_zero, if_false]; /-> z : P2  ⊢ u * (rr z * ((tp t.1 s t.2).1.f z.1 * (tp t.1 s t.2).2.f z.2) * …) + rr z * ((tp t.1 s t.2).1.f z.1 * (tp t.1 s t.2).2.f z.2) * ((tp v.1 s v.2).1.f z.1 * (tp v.1 s v.2).2.f z.2) * … = … * ((u * (-(1 / 2) * lap (tp v.1 s v.2).1.f z.1) + (a * ‖z.1 - cA‖⁻¹ + b * ‖z.1 - cB‖⁻¹ + e) * (tp v.1 s v.2).1.f z.1) * (tp v.1 s v.2).2.f z.2) * rr z -/ ring
lemma kO_bb (h : IsOp o u a b e) (p n s) : bil (kO u a b e) (bl p n s) (bl p n s) =
    u / 2 * bil SS (lst p n s) (lst p n s) + ∫ z, fn (lst p n s) z * fo o 0 (lst p n s) z * rr z ^ 2 := by
  have i := fun t v : ℕ × ℕ => (((pb_tp t.1 s t.2).mul (pb_op o 0 v.1 s v.2)).mul (pb_pow 2)).int.1
  --> i : ∀ (t v : ℕ × ℕ), Integrable (fun z => (tp t.1 s t.2).1.f z.1 * (tp t.1 s t.2).2.f z.2 * (oper o (tp v.1 s v.2).1.f z.1 * oper 0 (tp v.1 s v.2).2.f z.2) * rr z ^ 2) volume
  simp only [fn, fo, lst, ev_push, one_mul, ← bil_fun' _ _ i, bl, bil_push]
  --> ⊢ bil (fun x y => kO u a b e (ofB s x) (ofB s y)) (idx p n) (idx p n) = u / 2 * bil (fun x y => SS (tp x.1 s x.2) (tp y.1 s y.2)) (idx p n) (idx p n) + bil (fun p q => ∫ (z : P2), (tp p.1 s p.2).1.f z.1 * (tp p.1 s p.2).2.f z.2 * (oper o (tp q.1 s q.2).1.f z.1 * oper 0 (tp q.1 s q.2).2.f z.2) * rr z ^ 2) (idx p n) (idx p n)
  have sy : ∀ K, bil K (idx p n) (idx p n) = bil (fun t v => 1 / 2 * (K t v + K v t)) (idx p n) (idx p n) := fun K => by
    --> K : ℕ × ℕ → ℕ × ℕ → ℝ
    --> ⊢ bil K (idx p n) (idx p n) = bil (fun t v => 1 / 2 * (K t v + K v t)) (idx p n) (idx p n)
    rw [bil_mul, bil_add, show bil (fun t v => K v t) (idx p n) (idx p n) = bil K (idx p n) (idx p n) from (ev_comm ..).symm]; /-> ⊢ bil K (idx p n) (idx p n) = 1 / 2 * (bil K (idx p n) (idx p n) + bil K (idx p n) (idx p n)) -/ ring
  conv_rhs => arg 2; rw [sy]
  --> ⊢ … = … + bil (fun t v => 1 / 2 * ((∫ (z : P2), (tp t.1 s t.2).1.f z.1 * (tp t.1 s t.2).2.f z.2 * (oper o (tp v.1 s v.2).1.f z.1 * oper 0 (tp v.1 s v.2).2.f z.2) * rr z ^ 2) + ∫ (z : P2), (tp v.1 s v.2).1.f z.1 * (tp v.1 s v.2).2.f z.2 * (oper o (tp t.1 s t.2).1.f z.1 * oper 0 (tp t.1 s t.2).2.f z.2) * rr z ^ 2)) (idx p n) (idx p n)
  rw [← bil_mul, ← bil_add]
  --> ⊢ … = bil (fun x y => u / 2 * SS (tp x.1 s x.2) (tp y.1 s y.2) + 1 / 2 * ((∫ (z : P2), (tp x.1 s x.2).1.f z.1 * (tp x.1 s x.2).2.f z.2 * (oper o (tp y.1 s y.2).1.f z.1 * oper 0 (tp y.1 s y.2).2.f z.2) * rr z ^ 2) + ∫ (z : P2), (tp y.1 s y.2).1.f z.1 * (tp y.1 s y.2).2.f z.2 * (oper o (tp x.1 s x.2).1.f z.1 * oper 0 (tp x.1 s x.2).2.f z.2) * rr z ^ 2)) (idx p n) (idx p n)
  refine bil_congr fun t v => ?_
  --> t v : ℕ × ℕ
  --> ⊢ kO u a b e (ofB s t) (ofB s v) = u / 2 * SS (tp t.1 s t.2) (tp v.1 s v.2) + 1 / 2 * ((∫ (z : P2), (tp t.1 s t.2).1.f z.1 * (tp t.1 s t.2).2.f z.2 * (oper o (tp v.1 s v.2).1.f z.1 * oper 0 (tp v.1 s v.2).2.f z.2) * rr z ^ 2) + ∫ (z : P2), (tp v.1 s v.2).1.f z.1 * (tp v.1 s v.2).2.f z.2 * (oper o (tp t.1 s t.2).1.f z.1 * oper 0 (tp t.1 s t.2).2.f z.2) * rr z ^ 2)
  have l := fun k t m v => (gr6 k t).b0.m01 ((gr6 m v).blap.cmul (-(1 / 2))) 12
  --> l : ∀ (k t m v : ℕ), B1 12 fun x => (ro k t).f x * (-(1 / 2) * lap (ro m v).f x)
  have g := fun s => (gr6 (ta t.1 s) t.2).b0.m00 (gr6 (ta v.1 s) v.2).b0 12
  --> g : ∀ (s : ℕ), B0 12 fun x => (ro (ta t.1 s) t.2).f x * (ro (ta v.1 s) v.2).f x
  rw [← (kO_hi (ofB s t) (ofB s v) ⟨((((PB.tp (g s).z (g (1 - s)).z).int.1.add ((pb_pow 2).mul (.tp
    ((l (ta t.1 s) t.2 (ta v.1 s) v.2).add (l (ta v.1 s) v.2 (ta t.1 s) t.2)).o (g (1 - s)).z)).int.1).const_mul (1 / 2))).congr
    (.of_forall fun z => by simp only [Pi.add_apply]; ring), (k1_rr ..).symm⟩).2, ← kS_ofV, kS,
    ← ((HI.cmul (u / 2) fun _ => ⟨((ofV _).l.1.mul (ofV _).l.1).int.1, rfl⟩).add (.cmul (1 / 2) fun _ => .add ⟨i t v, rfl⟩ ⟨i v t, rfl⟩)).2]
  congr 1; ext z; simp only [h.eq, oper0, ofB_f, ofV_f, tp]; ring
lemma SS_flp (d e) : bil SS (flp d) (flp e) = bil SS d e := by simp [bil, SS_sw]
lemma k2_bb (h : IsOp o u a b e) (p n) (z : ∀ t < n, tm (p + t) = 0) :
    bil (k2 u a b e) (bl p n 0) (bl p n 0) = u * sf 0 p n 0 p n 0 + (r2f o 0 0 p n + r2f o 0 1 p n) := by
  have : bil (k2 u a b e) (bl p n 0) (bl p n 0) = bil (kO u a b e) (bl p n 0) (bl p n 0) + bil (kO u a b e) (bl p n 1) (bl p n 1) := by
    simp [bil, bl, k2, ofB_sw, ev_add]
  rw [this, kO_bb h, kO_bb h, r2f_eq _ _ _ _ _ z, r2f_eq _ _ _ _ _ z, lst_flp, SS_flp, sf0]; /-> ⊢ u / 2 * sf 0 p n 0 p n 0 + r2f o 0 0 p n + (u / 2 * sf 0 p n 0 p n 0 + r2f o 0 1 p n) = … -/ ring
lemma k2_bl [Nodes] (h : IsOp o u a b e) (p n q l) :
    Ap (bil (k2 u a b e) (bl p n 0) (lift (lst q l 0))) fun md => kf md 1 o 0 0 p n q l + kf md 1 o 0 1 p n q l := by
  have := (kf_ap 1 o 0 0 p n q l).add (kf_ap 1 o 0 1 p n q l)
  --> this : Ap ((∫ (z : P2), fn (lst p n 0) z * fo o 0 (lst q l 0) z * ker 1 z) + ∫ (z : P2), fn (lst p n 1) z * fo o 0 (lst q l 1) z * ker 1 z) fun md => kf md 1 o 0 0 p n q l + kf md 1 o 0 1 p n q l
  rw [← kO_bl h, ← kO_bl h] at this
  --> this : Ap (bil (kO u a b e) (bl p n 0) (lift (lst q l 0)) + bil (kO u a b e) (bl p n 1) (lift (lst q l 1))) …
  simpa [bil, bl, k2, ofB_sw, ev_add, ofV_sw, lst_flp] using this
lemma kO_ofV (h : IsOp o u a b e) (x y) : kO u a b e (ofV x) (ofV y) = oform o x.1 y.1 * S x.2 y.2 := by
  simp only [kO, h.form, k1_ofV, kV_ofV, kS_ofV, TS, SS]; /-> ⊢ u * ((T x.1) y.1 * (S x.2) y.2) + a * (((Vn cA) x.1) y.1 * (S x.2) y.2) + b * (((Vn cB) x.1) y.1 * (S x.2) y.2) + e * ((S x.1) y.1 * (S x.2) y.2) = (u * (T x.1) y.1 + a * ((Vn cA) x.1) y.1 + b * ((Vn cB) x.1) y.1 + e * (S x.1) y.1) * (S x.2) y.2 -/ ring
lemma k2_ll (h : IsOp o u a b e) (p n q l) :
    bil (k2 u a b e) (lift (lst p n 0)) (lift (lst q l 0)) = sf o p n 0 q l 0 + sf o p n 1 q l 1 := by
  simp [← sf_eq, bil, k2, ofV_sw, kO_ofV h, lst_flp, ev_add]
lemma kA_k2 (c u e) : kA c u 0 0 e = k2 u 0 0 (e / 2) := by ext; /-> x✝¹ x✝ : HF  ⊢ kA c u 0 0 e x✝¹ x✝ = k2 u 0 0 (e / 2) x✝¹ x✝ -/ simp [kA, kH, k2, kO]
lemma k2_eq (u e) : k2 u 0 0 (e / 2) = fun x y => u * kT x y + e * kS x y := by ext; simp [k2, kO, kT]; /-> x✝¹ x✝ : HF  ⊢ u * k1 x✝¹ x✝ + e / 2 * kS x✝¹ x✝ + (u * k1 x✝¹.sw x✝.sw + e / 2 * kS x✝¹ x✝) = u * (k1 x✝¹ x✝ + k1 x✝¹.sw x✝.sw) + e * kS x✝¹ x✝ -/ ring
lemma hl_ap' {c ζ} [Fact (6 ≤ ζ)] (d : FS HF) (π) {D p n} (q l) {u e} (hx : ∀ z, ev d (·.f z) = rr z ^ π * fn (lst q l 0) z) (hD : D ≤ 13)
    (h : ∀ t < n, ∀ r < 20, Numerics.of (p + t) r ζ u 0 0 e = 0 ∨ Numerics.oe (p + t) r 2 + π = 2 * (Numerics.oe (p + t) r 2 / 2) + 1 ∧
      Numerics.oe (p + t) r 0 + Numerics.oe (p + t) r 3 + 2 * (Numerics.oe (p + t) r 2 / 2) < D ∧
      Numerics.oe (p + t) r 1 + Numerics.oe (p + t) r 4 + 2 * (Numerics.oe (p + t) r 2 / 2) < D) :
    Ap (bil (k2 u 0 0 (e / 2)) d (hlist c ζ p n)) fun md => Numerics.hl md c D p n q l ζ u e := by
  refine (congrArg (Ap · _) ?_).mp (hl_ap c ζ (.tot d) π D p n q l u e hx hD h)
  --> ⊢ ev (hlist c ζ p n) (kA c u 0 0 e (HF.tot d)) = bil (k2 u 0 0 (e / 2)) d (hlist c ζ p n)
  have t : HF.tot [(1, .tot d)] = .tot d := by ext; /-> x✝ : P2  ⊢ (HF.tot [(1, HF.tot d)]).f x✝ = (HF.tot d).f x✝ -/ simp [HF.tot]
  trans bil (k2 u 0 0 (e / 2)) [(1, .tot d)] (hlist c ζ p n)
  --> ⊢ ev (hlist c ζ p n) (kA c u 0 0 e (HF.tot d)) = bil (k2 u 0 0 (e / 2)) [(1, HF.tot d)] (hlist c ζ p n)
  · simp [bil, kA_k2]
  --> ⊢ bil (k2 u 0 0 (e / 2)) [(1, HF.tot d)] (hlist c ζ p n) = bil (k2 u 0 0 (e / 2)) d (hlist c ζ p n)
  · simp only [k2_eq, bil_add, bil_mul, kT_tot, kS_tot, t]
lemma Ap.both {x f} (h : Ap x f) : f 0 - f 1 ≤ x ∧ x ≤ f 0 + f 1 := by constructor <;> linarith [abs_le.1 h]

lemma chi_fact [Nodes] {oW pA nA pB nB pu nu : ℕ} {y : Space} {tw χ : ℝ} (hy : y = cA ∨ y = cB) (t0 : 0 < tw) (χ0 : 0 ≤ χ)
    (hw : ∀ f x, oper oW f x = (1 + tw ^ 2 * (‖x - y‖⁻¹ - 1.375 + 0.6875 ^ 2 * ‖x - y‖)) * f x) (z : ∀ t < nB, tm (pB + t) = 0)
    (h : Numerics.s2f oW oW 0 pA nA pA nA + Numerics.s2f oW oW 0 pu nu pu nu - 2 * Numerics.s2f oW oW 0 pA nA pu nu + r2f oW oW 0 pB nB +
      2 * (kf 0 1 oW oW 0 pB nB pA nA - kf 0 1 oW oW 0 pB nB pu nu) + 2 * (kf 1 1 oW oW 0 pB nB pA nA + kf 1 1 oW oW 0 pB nB pu nu) ≤ χ ^ 2) :
    let d := lift (lst pA nA 0) ++ bl pB nB 0 ++ sm (-1) (lift (lst pu nu 0))
    Sm SS (fun x => ev d (kS (ofV x))) χ ∧ Sm OS (fun x => ev d (kV (fun _ => y) (ofV x)) - 0.6875 * ev d (kS (ofV x))) (χ / tw) ∧
      Sm OS (fun x => ev d (fun v => kV (fun _ => y) (ofV x) v.sw) - 0.6875 * ev d fun v => kS (ofV x) v.sw) (χ / tw) := by
  intro d
  --> d : FS HF
  --> ⊢ Sm SS (fun x => ev d (kS (ofV x))) χ ∧ Sm OS (fun x => ev d (kV (fun x => y) (ofV x)) - 0.6875 * ev d (kS (ofV x))) (χ / tw) ∧ Sm OS (fun x => (ev d fun v => kV (fun x => y) (ofV x) v.sw) - 0.6875 * ev d fun v => kS (ofV x) v.sw) (χ / tw)
  let w := fun x => 1 + tw ^ 2 * (‖x - y‖⁻¹ - 1.375 + 0.6875 ^ 2 * ‖x - y‖)
  have fw : ∀ d z, fo oW oW d z = w z.1 * w z.2 * fn d z := fun d z => by simp only [fo, fn, ← ev_mul, hw, w]; /-> d : FS V2;  z : P2  ⊢ (ev d fun x => (1 + tw ^ 2 * (‖z.1 - y‖⁻¹ - 1.375 + 0.6875 ^ 2 * ‖z.1 - y‖)) * x.1.f z.1 * ((1 + tw ^ 2 * (‖z.2 - y‖⁻¹ - 1.375 + 0.6875 ^ 2 * ‖z.2 - y‖)) * x.2.f z.2)) = ev d fun x => (1 + tw ^ 2 * (‖z.1 - y‖⁻¹ - 1.375 + 0.6875 ^ 2 * ‖z.1 - y‖)) * (1 + tw ^ 2 * (‖z.2 - y‖⁻¹ - 1.375 + 0.6875 ^ 2 * ‖z.2 - y‖)) * (x.1.f z.1 * x.2.f z.2) -/ exact ev_congr fun _ => by ring
  have p : ∀ p n q l, PB 14 1 1 fun z => fn (lst p n 0) z * fo oW oW (lst q l 0) z := fun p n q l => by
    --> p n q l : ℕ  ⊢ PB 14 1 1 fun z => fn (lst p n 0) z * fo oW oW (lst q l 0) z
    simpa [fn, fo, lst] using (PB.ev (idx p n) fun t => pb_tp t.1 0 t.2).mul (.ev (idx q l) fun t => pb_op oW oW t.1 0 t.2)
  have s := fun a n q l => show HI _ _ from ⟨(p a n q l).int.1, s2f_eq ..⟩
  --> s : ∀ (a n q l : ℕ), HI (fun z => fn (lst a n 0) z * fo oW oW (lst q l 0) z) (Numerics.s2f oW oW 0 a n q l)
  have k := fun q l => show HI _ _ from ⟨((p pB nB q l).le 5 1 1).ker 1, rfl⟩
  --> k : ∀ (q l : ℕ), HI (fun z => fn (lst pB nB 0) z * fo oW oW (lst q l 0) z * ker 1 z) (∫ (z : P2), fn (lst pB nB 0) z * fo oW oW (lst q l 0) z * ker 1 z)
  have I := (((((s pA nA pA nA).add (s pu nu pu nu)).add (.cmul (-2) fun _ => s pA nA pu nu)).add
    ⟨((p pB nB pB nB).mul (pb_pow 2)).int.1, r2f_eq _ _ _ _ _ z⟩).add ((HI.cmul 2 fun _ => k pA nA).add (.cmul (-2) fun _ => k pu nu))).cg
    (G := fun z => w z.1 * w z.2 * ev d (·.f z) ^ 2) (fun z => by
      --> z : P2
      --> ⊢ w z.1 * w z.2 * (ev d fun x => x.f z) ^ 2 = fn (lst pA nA 0) z * fo oW oW (lst pA nA 0) z + fn (lst pu nu 0) z * fo oW oW (lst pu nu 0) z + -2 * (fn (lst pA nA 0) z * fo oW oW (lst pu nu 0) z) + fn (lst pB nB 0) z * fo oW oW (lst pB nB 0) z * rr z ^ 2 + (2 * (fn (lst pB nB 0) z * fo oW oW (lst pA nA 0) z * ker 1 z) + -2 * (fn (lst pB nB 0) z * fo oW oW (lst pu nu 0) z * ker 1 z))
      simp only [d, ev_app, ev_sm, bl_f, ev_lift, ofV_f, fw, ker, one_ne_zero, if_false, fn]; ring) rfl
  --> I : HI (fun z => w z.1 * w z.2 * (ev d fun x => x.f z) ^ 2) (Numerics.s2f oW oW 0 pA nA pA nA + Numerics.s2f oW oW 0 pu nu pu nu + -2 * Numerics.s2f oW oW 0 pA nA pu nu + r2f oW oW 0 pB nB + ((2 * ∫ (z : P2), fn (lst pB nB 0) z * fo oW oW (lst pA nA 0) z * ker 1 z) + -2 * ∫ (z : P2), fn (lst pB nB 0) z * fo oW oW (lst pu nu 0) z * ker 1 z))
  have l : ∫ z : P2, w z.1 * w z.2 * ev d (·.f z) ^ 2 ≤ χ ^ 2 := by
    rw [I.2]; /-> ⊢ Numerics.s2f oW oW 0 pA nA pA nA + Numerics.s2f oW oW 0 pu nu pu nu + -2 * Numerics.s2f oW oW 0 pA nA pu nu + r2f oW oW 0 pB nB + ((2 * ∫ (z : P2), fn (lst pB nB 0) z * fo oW oW (lst pA nA 0) z * ker 1 z) + -2 * ∫ (z : P2), fn (lst pB nB 0) z * fo oW oW (lst pu nu 0) z * ker 1 z) ≤ χ ^ 2 -/ linarith [(kf_ap 1 oW oW 0 pB nB pA nA).both.2, (kf_ap 1 oW oW 0 pB nB pu nu).both.1]
  have w1 : ∀ x, Reg x → 1 ≤ w x ∧ tw ^ 2 * (‖x - y‖⁻¹ - 0.6875) ^ 2 ≤ w x * om x := fun x h => by
    --> x : Space;  h : Reg x  ⊢ 1 ≤ w x ∧ tw ^ 2 * (‖x - y‖⁻¹ - 0.6875) ^ 2 ≤ w x * om x
    have r := norm_pos_iff.2 (sub_ne_zero.2 (h.ne hy))
    --> r : 0 < ‖x - y‖
    have e : w x = 1 + tw ^ 2 * (‖x - y‖⁻¹ - 0.6875) ^ 2 * ‖x - y‖ := by simp only [w]; field_simp; /-> ⊢ ‖x - y‖ + tw ^ 2 * (1 - ‖x - y‖ * 1.375 + ‖x - y‖ ^ 2 * 0.6875 ^ 2) = ‖x - y‖ + tw ^ 2 * (1 - ‖x - y‖ * 0.6875) ^ 2 -/ ring
    have o : ‖x - y‖⁻¹ ≤ om x := by rcases hy with rfl | rfl <;> simp [om]
    rw [e]; refine ⟨le_add_of_nonneg_right (by positivity), le_trans ?_ (mul_le_mul_of_nonneg_left o (by positivity))⟩
    --> ⊢ tw ^ 2 * (‖x - y‖⁻¹ - 0.6875) ^ 2 ≤ (1 + tw ^ 2 * (‖x - y‖⁻¹ - 0.6875) ^ 2 * ‖x - y‖) * ‖x - y‖⁻¹
    rw [add_mul, mul_inv_cancel_right₀ r.ne']; /-> ⊢ tw ^ 2 * (‖x - y‖⁻¹ - 0.6875) ^ 2 ≤ 1 * ‖x - y‖⁻¹ + tw ^ 2 * (‖x - y‖⁻¹ - 0.6875) ^ 2 -/ simp
  have key : ∀ f : HF → HF, (Integrable fun z : P2 => w z.1 * w z.2 * ev d (fun v => (f v).f z) ^ 2) →
      ∫ z : P2, w z.1 * w z.2 * ev d (fun v => (f v).f z) ^ 2 ≤ χ ^ 2 →
      Sm OS (fun x => ev d (fun v => kV (fun _ => y) (ofV x) (f v)) - 0.6875 * ev d fun v => kS (ofV x) (f v)) (χ / tw) := by
    intro f i l
    --> f : HF → HF;  i : Integrable (fun z => w z.1 * w z.2 * (ev d fun v => (f v).f z) ^ 2) volume
    --> l : ∫ (z : P2), w z.1 * w z.2 * (ev d fun v => (f v).f z) ^ 2 ≤ χ ^ 2
    have b := (PB.ev d fun v => (f v).l.1)
    --> b : PB 2 0 0 fun z => ev d fun x => (f x).f z
    refine ((sm_os (((b.mul (pb_l (b1_inv hy))).le 1 1 1).sub ((b.cmul 0.6875).le 1 1 1)) (i.div_const (tw ^ 2)) fun z r s => ?_).cg fun x => ?_).le
      (Real.sqrt_le_iff.2 ⟨by positivity, by rw [integral_div, div_pow]; /-> ⊢ (∫ (a : P2), w a.1 * w a.2 * (ev d fun v => (f v).f a) ^ 2) / tw ^ 2 ≤ χ ^ 2 / tw ^ 2 -/ gcongr⟩)
    --> z : P2;  r : Reg z.1;  s : Reg z.2
    --> ⊢ 0 ≤ w z.1 * w z.2 * (ev d fun v => (f v).f z) ^ 2 / tw ^ 2 ∧ ((ev d fun x => (f x).f z) * ‖z.1 - y‖⁻¹ - 0.6875 * ev d fun x => (f x).f z) ^ 2 ≤ w z.1 * w z.2 * (ev d fun v => (f v).f z) ^ 2 / tw ^ 2 * om z.1
    · obtain ⟨a, b⟩ := w1 _ r; have c := (w1 _ s).1; have := om_nn z.1
      --> a : 1 ≤ w z.1;  b : tw ^ 2 * (‖z.1 - y‖⁻¹ - 0.6875) ^ 2 ≤ w z.1 * om z.1;  c : 1 ≤ w z.2
      --> this : 0 ≤ om z.1
      refine ⟨by positivity, ?_⟩
      --> ⊢ ((ev d fun x => (f x).f z) * ‖z.1 - y‖⁻¹ - 0.6875 * ev d fun x => (f x).f z) ^ 2 ≤ w z.1 * w z.2 * (ev d fun v => (f v).f z) ^ 2 / tw ^ 2 * om z.1
      rw [div_mul_eq_mul_div, le_div_iff₀ (by positivity)]
      --> ⊢ … * tw ^ 2 ≤ … * om z.1
      linarith [mul_le_mul_of_nonneg_right (b.trans (le_mul_of_one_le_right (by positivity) c)) (sq_nonneg (ev d fun v => (f v).f z))]
    --> x : V2
    --> ⊢ (… - …) = ∫ (z : P2), x.1.f z.1 * x.2.f z.2 * ((ev d fun x => (f x).f z) * ‖z.1 - y‖⁻¹ - 0.6875 * ev d fun x => (f x).f z)
    obtain ⟨i1, e1⟩ := ev_int d fun v => Cen.int (.inr ⟨y, hy, rfl⟩) ((ofV x).l.1.mul (f v).l.1)
    --> i1 : Integrable (fun a => ev d fun x_1 => (ofV x).f a * (f x_1).f a * ‖a.1 - y‖⁻¹) volume
    --> e1 : (∫ (a : P2), ev d fun x_1 => (ofV x).f a * (f x_1).f a * ‖a.1 - y‖⁻¹) = ev d fun x_1 => ∫ (a : P2), (ofV x).f a * (f x_1).f a * ‖a.1 - y‖⁻¹
    obtain ⟨i2, e2⟩ := ev_int d fun v => ((ofV x).l.1.mul (f v).l.1).int.1
    --> i2 : Integrable (fun a => ev d fun x_1 => (ofV x).f a * (f x_1).f a) volume
    --> e2 : (∫ (a : P2), ev d fun x_1 => (ofV x).f a * (f x_1).f a) = ev d fun x_1 => ∫ (a : P2), (ofV x).f a * (f x_1).f a
    unfold kV kS; rw [← e1, ← e2, ← integral_const_mul, ← integral_sub i1 (i2.const_mul _)]
    --> ⊢ (∫ (a : P2), (ev d fun x_1 => (ofV x).f a * (f x_1).f a * ‖a.1 - y‖⁻¹) - 0.6875 * ev d fun x_1 => (ofV x).f a * (f x_1).f a) = …
    congr 1; ext z; simp only [ev_mul, ev_mul', ofV_f]; /-> z : P2  ⊢ (x.1.f z.1 * x.2.f z.2 * ev d fun x => (f x).f z) * ‖z.1 - y‖⁻¹ - 0.6875 * (x.1.f z.1 * x.2.f z.2 * ev d fun x => (f x).f z) = … -/ ring
  --> key : ∀ (f : HF → HF), Integrable (fun z => w z.1 * w z.2 * (ev d fun v => (f v).f z) ^ 2) volume → ∫ (z : P2), w z.1 * w z.2 * (ev d fun v => (f v).f z) ^ 2 ≤ χ ^ 2 → Sm OS (fun x => (ev d fun v => kV (fun x => y) (ofV x) (f v)) - 0.6875 * ev d fun v => kS (ofV x) (f v)) (χ / tw)
  refine ⟨(((pkS.sm d).comp ofV).ck fun _ _ => (kS_ofV ..).symm).le (nm_le (le_trans ?_ l) χ0), key id I.1 l,
    key HF.sw (I.1.swap.congr (.of_forall fun z => by simp [HF.sw, mul_comm])) (by rw [← int_swap]; /-> ⊢ ∫ (z : P2), w (Prod.swap z).1 * w (Prod.swap z).2 * (ev d fun v => v.sw.f (Prod.swap z)) ^ 2 ≤ χ ^ 2 -/ simpa [HF.sw, mul_comm] using l)⟩
  --> ⊢ bil kS d d ≤ ∫ (z : P2), w z.1 * w z.2 * (ev d fun x => x.f z) ^ 2
  rw [kS_tot]
  --> ⊢ kS (HF.tot d) (HF.tot d) ≤ ∫ (z : P2), w z.1 * w z.2 * (ev d fun x => x.f z) ^ 2
  refine integral_mono_of_nonneg (.of_forall fun _ => mul_self_nonneg _) I.1 ?_
  --> ⊢ (fun z => (HF.tot d).f z * (HF.tot d).f z) ≤ᵐ[volume] fun z => w z.1 * w z.2 * (ev d fun x => x.f z) ^ 2
  filter_upwards [ae_fst reg_cof, ae_snd reg_cof] with z r s
  --> z : P2;  r : Reg z.1;  s : Reg z.2
  --> ⊢ (HF.tot d).f z * (HF.tot d).f z ≤ w z.1 * w z.2 * (ev d fun x => x.f z) ^ 2
  rw [← sq]; /-> ⊢ (HF.tot d).f z ^ 2 ≤ w z.1 * w z.2 * (ev d fun x => x.f z) ^ 2 -/ exact le_mul_of_one_le_left (sq_nonneg _) (one_le_mul_of_one_le_of_one_le (w1 _ r).1 (w1 _ s).1)

def Inv (g : FS V2) : Prop := ∀ R e θ, Sym R e θ → ∀ z : P2, fn g (R z.1, R z.2) = fn g z
def Anti (g : FS V2) : Prop := ∀ F, (ev g fun x => F x.swap) = -ev g F
lemma near_ex (pA nA pB nB : ℕ) (an : Prop) (h : an → Anti (lst pA nA 0) ∧ Anti (lst pB nB 0)) {δ : ℝ} (hδ : 0 < δ) :
    ∃ g, Inv g ∧ (an → Anti g) ∧ nm kN (lift g ++ sm (-1) (lift (lst pA nA 0) ++ bl pB nB 0)) ≤ δ := by
  have gi := fun k t => (((((grA.add grB).add ((Gr.const (3 / 2)).le (-1))).cmul (1 / 3)).cg (g := fun x => (ss x)⁻¹)
    fun x => by simp [ss]; ring).mul (gr6 k t) 4).mk_f
  --> gi : ∀ (k t : ℕ), (mkV fun x => (ss x)⁻¹ * (ro k t).f x).f = fun x => (ss x)⁻¹ * (ro k t).f x
  obtain ⟨B, hB⟩ : ∃ B, ∀ z : P2, fn B z = (ss z.1 * ss z.2)⁻¹ * fn (lst pB nB 0) z :=
    ⟨push (lst pB nB 0) (fun _ => 1) fun x => (mkV fun t => (ss t)⁻¹ * x.1 t, mkV fun t => (ss t)⁻¹ * x.2 t), fun z => by
      --> z : P2
      --> ⊢ fn (push (lst pB nB 0) (fun x => 1) fun x => (mkV fun t => (ss t)⁻¹ * x.1.f t, mkV fun t => (ss t)⁻¹ * x.2.f t)) z = (ss z.1 * ss z.2)⁻¹ * fn (lst pB nB 0) z
      simp only [fn, lst, ev_push, tp, gi, ← ev_mul]; /-> ⊢ (ev (idx pB nB) fun x => 1 * (1 * ((ss z.1)⁻¹ * (ro (ta x.1 0) x.2).f z.1 * ((ss z.2)⁻¹ * (ro (ta x.1 (1 - 0)) x.2).f z.2)))) = ev (idx pB nB) fun x => (ss z.1 * ss z.2)⁻¹ * (1 * ((ro (ta x.1 0) x.2).f z.1 * (ro (ta x.1 (1 - 0)) x.2).f z.2)) -/ exact ev_congr fun _ => by ring⟩
  obtain ⟨d, f, d1, d2⟩ := approx (.tot (bl pB nB 0)) B (fun z => by
    --> z : P2  ⊢ (HF.tot (bl pB nB 0)).f z = rr z * (ss z.1 * ss z.2) * fn B z
    have := ss_pos z.1; have := ss_pos z.2; simp only [HF.tot, bl_f, hB]; field_simp) (pow_pos hδ 2)
  --> d : FS V2;  f : ℝ → ℝ;  d1 : ∀ (z : P2), fn d z = f (rr z * (ss z.1 * ss z.2)) * fn B z
  --> d2 : bil kT ((-1, HF.tot (bl pB nB 0)) :: lift d) ((-1, HF.tot (bl pB nB 0)) :: lift d) + bil kS ((-1, HF.tot (bl pB nB 0)) :: lift d) ((-1, HF.tot (bl pB nB 0)) :: lift d) ≤ δ ^ 2
  obtain ⟨g, g1, g2⟩ : ∃ g, (∀ z, fn g z = fn (lst pA nA 0) z + fn d z) ∧ (an → Anti g) := by
    by_cases a : an
    swap; /-> a : ¬an -/ · exact ⟨lst pA nA 0 ++ d, by simp [a]⟩
    --> a : an
    have s : ∀ {g}, Anti g → ∀ z : P2, fn g z.swap = -fn g z := fun h z => by rw [← fn_flp, fn, ev_flp]; /-> h : Anti g✝;  z : P2  ⊢ (ev g✝ fun p => (Prod.swap p).1.f z.1 * (Prod.swap p).2.f z.2) = -fn g✝ z -/ exact h fun p => p.1 z.1 * p.2 z.2
    refine ⟨sm (1 / 2) (lst pA nA 0 ++ d ++ sm (-1) (flp (lst pA nA 0 ++ d))), fun z => ?_, fun _ F => by simp; /-> F : V2 → ℝ  ⊢ 2⁻¹ * ((ev (lst pA nA 0) fun x => F (Prod.swap x)) + ((ev d fun x => F (Prod.swap x)) + ((-ev d fun p => F p) + -ev (lst pA nA 0) fun p => F p))) = -(2⁻¹ * (ev (lst pA nA 0) F + (ev d F + ((-ev d fun x => F (Prod.swap x)) + -ev (lst pA nA 0) fun x => F (Prod.swap x))))) -/ ring⟩
    --> z : P2
    --> ⊢ fn (sm (1 / 2) (lst pA nA 0 ++ d ++ sm (-1) (flp (lst pA nA 0 ++ d)))) z = fn (lst pA nA 0) z + fn d z
    simp only [fn_sm, fn_app, fn_flp, d1, hB, s (h a).1, s (h a).2, rr_swap, Prod.fst_swap, Prod.snd_swap, mul_comm (ss z.2)]; /-> ⊢ 1 / 2 * (fn (lst pA nA 0) z + f (rr z * (ss z.1 * ss z.2)) * ((ss z.1 * ss z.2)⁻¹ * fn (lst pB nB 0) z) + -1 * (-fn (lst pA nA 0) z + f (rr z * (ss z.1 * ss z.2)) * ((ss z.1 * ss z.2)⁻¹ * -fn (lst pB nB 0) z))) = fn (lst pA nA 0) z + f (rr z * (ss z.1 * ss z.2)) * ((ss z.1 * ss z.2)⁻¹ * fn (lst pB nB 0) z) -/ ring
  refine ⟨g, fun R e θ h z => by simp only [g1, d1, hB, h.lst, h.se, rr, ← map_sub, R.norm_map], g2, nm_le ?_ hδ.le⟩
  --> ⊢ bil kN … (lift g ++ sm (-1) (lift (lst pA nA 0) ++ bl pB nB 0)) ≤ δ ^ 2
  have : HF.tot (lift g ++ sm (-1) (lift (lst pA nA 0) ++ bl pB nB 0)) = .tot ((-1, .tot (bl pB nB 0)) :: lift d) := by
    ext z; have := g1 z; simp [HF.tot, fn] at this ⊢; /-> z : P2;  this : (ev g fun p => p.1.f z.1 * p.2.f z.2) = (ev (lst pA nA 0) fun p => p.1.f z.1 * p.2.f z.2) + ev d fun p => p.1.f z.1 * p.2.f z.2  ⊢ (ev g fun p => p.1.f z.1 * p.2.f z.2) + ((-ev (bl pB nB 0) fun x => x.f z) + -ev (lst pA nA 0) fun p => p.1.f z.1 * p.2.f z.2) = (-ev (bl pB nB 0) fun x => x.f z) + ev d fun p => p.1.f z.1 * p.2.f z.2 -/ linarith
  rw [kT_tot, kS_tot, ← this, ← kT_tot, ← kS_tot, ← bil_add] at d2; /-> d2 : bil (fun x y => kT x y + kS x y) (lift g ++ sm (-1) (lift (lst pA nA 0) ++ bl pB nB 0)) (lift g ++ sm (-1) (lift (lst pA nA 0) ++ bl pB nB 0)) ≤ δ ^ 2 -/ exact d2

variable [Nodes] {pA nA pB nB pP nP pu nu0 pM nM nS n0 nL p1 n1 pf nf c D hK nK nA1 nB1 nS1 hN N oP oU oM oW oK oE ka kb : ℕ}
  {z Z Z4 cJ1 cJ2 eE eH eR eK eA eB eS eh chi eJ1 eJ2 nJ nU L0 dL c0 tw : ℝ}
/-- The operators of a channel. -/
structure CO (c D oP oU oM oW oK oE : ℕ) (z Z Z4 c0 tw : ℝ) : Prop where
  a : c = 0 ∧ Z = 14 ∧ IsOp oP 1 (-14) 0 98 ∧ IsOp oU 0 0 (-8) (c0 / 2 - 98) ∧
      (oc oW 0 = 0 ∧ oc oW 1 = 0 ∧ oc oW 2 = tw ^ 2 ∧ oc oW 3 = 1 - 1.375 * tw ^ 2 ∧ oc oW 4 = 0 ∧ oc oW 5 = 0.6875 ^ 2 * tw ^ 2) ∨
    c = 1 ∧ Z = 8 ∧ IsOp oP 1 0 (-8) 32 ∧ IsOp oU 0 (-14) 0 (c0 / 2 - 32) ∧
      (oc oW 0 = 0 ∧ oc oW 1 = tw ^ 2 ∧ oc oW 2 = 0 ∧ oc oW 3 = 1 - 1.375 * tw ^ 2 ∧ oc oW 4 = 0.6875 ^ 2 * tw ^ 2 ∧ oc oW 5 = 0)
  b : IsOp oM 0 0 0 (-1) ∧ IsOp oK 1.0625 0 0 (Z4 / 2) ∧ IsOp oE 1 (-14) (-8) (c0 / 2)
  n : 6 ≤ z ∧ D ≤ 13 ∧ Z4 = Z ^ 2 + 4 ∧ 0 < tw ∧ 0 ≤ c0
variable (h : CF pA nA pB nB pP nP pu nu0 pM nM nS n0 nL p1 n1 pf nf c D hK nK nA1 nB1 nS1 hN N oP oU oM oW oK oE ka kb
  z Z Z4 cJ1 cJ2 eE eH eR eK eA eB eS eh chi eJ1 eJ2 nJ nU L0 dL) (co : CO c D oP oU oM oW oK oE z Z Z4 c0 tw)
  (pos : 0 ≤ eE ∧ 0 ≤ eH ∧ 0 ≤ eR ∧ 0 ≤ eK ∧ 0 ≤ eA ∧ 0 ≤ eB ∧ 0 ≤ eS ∧ 0 ≤ eh ∧ 0 ≤ chi)
lemma sm_raw2 {p1 n1 p0 n0 : ℕ} {e : ℝ} (h : Numerics.ks 0 0 p1 n1 + Numerics.ks 0 1 p0 n0 - 2 * sf 0 p1 n1 0 p0 n0 0 +
    (Numerics.ks 1 0 p1 n1 + Numerics.ks 1 1 p0 n0) ≤ e ^ 2) (e0 : 0 ≤ e) :
    Sm WW (fun x => ev (lst p1 n1 0) (WW x) - ev (lst p0 n0 0) (SS x)) e := by
  have := sm_raw (PSD.rank fun _ : V2 => 1) id (lst p1 n1 0) (lst p0 n0 0)
  --> this : Sm (fun x y => WW (id x) (id y) * (1 * 1)) (fun x => (ev (lst p1 n1 0) fun y => WW (id x) (id y) * (1 * 1)) - ev (lst p0 n0 0) fun y => SS (id x) (id y) * (1 * 1)) √(bil (fun x y => WW (id x) (id y) * (1 * 1)) (lst p1 n1 0) (lst p1 n1 0) - 2 * bil (fun x y => SS (id x) (id y) * (1 * 1)) (lst p1 n1 0) (lst p0 n0 0) + bil (fun x y => RR (id x) (id y) * (1 * 1)) (lst p0 n0 0) (lst p0 n0 0))
  simp only [mul_one, id] at this
  --> this : Sm (fun x y => WW x y) (fun x => (ev (lst p1 n1 0) fun y => WW x y) - ev (lst p0 n0 0) fun y => SS x y) √(bil (fun x y => WW x y) (lst p1 n1 0) (lst p1 n1 0) - 2 * bil (fun x y => SS x y) (lst p1 n1 0) (lst p0 n0 0) + bil (fun x y => RR x y) (lst p0 n0 0) (lst p0 n0 0))
  refine this.le (Real.sqrt_le_iff.2 ⟨e0, ?_⟩)
  --> ⊢ bil (fun x y => WW x y) (lst p1 n1 0) (lst p1 n1 0) - 2 * bil (fun x y => SS x y) (lst p1 n1 0) (lst p0 n0 0) + bil (fun x y => RR x y) (lst p0 n0 0) (lst p0 n0 0) ≤ e ^ 2
  have a := (ks_ap 0 p1 n1).both.2; have b := (ks_ap 1 p0 n0).both.2
  --> a : ∫ (z : P2), fn (lst p1 n1 0) z * fn (lst p1 n1 0) z * ker 0 z ≤ Numerics.ks 0 0 p1 n1 + Numerics.ks 1 0 p1 n1
  --> b : ∫ (z : P2), fn (lst p0 n0 0) z * fn (lst p0 n0 0) z * ker 1 z ≤ Numerics.ks 0 1 p0 n0 + Numerics.ks 1 1 p0 n0
  simp only [ker, if_true, one_ne_zero, if_false] at a b
  --> a : ∫ (z : P2), fn (lst p1 n1 0) z * fn (lst p1 n1 0) z * (rr z)⁻¹ ≤ Numerics.ks 0 0 p1 n1 + Numerics.ks 1 0 p1 n1
  --> b : ∫ (z : P2), fn (lst p0 n0 0) z * fn (lst p0 n0 0) z * rr z ≤ Numerics.ks 0 1 p0 n0 + Numerics.ks 1 1 p0 n0
  rw [WW_fn, RR_fn, sf0]; /-> ⊢ (∫ (z : P2), fn (lst p1 n1 0) z * fn (lst p1 n1 0) z * (rr z)⁻¹) - 2 * sf 0 p1 n1 0 p0 n0 0 + ∫ (z : P2), fn (lst p0 n0 0) z * fn (lst p0 n0 0) z * rr z ≤ e ^ 2 -/ linarith
include co in
lemma CO.w (f x) : oper oW f x = (1 + tw ^ 2 * (‖x - cen (1 - c)‖⁻¹ - 1.375 + 0.6875 ^ 2 * ‖x - cen (1 - c)‖)) * f x := by
  rcases co.a with ⟨rfl, -, -, -, h⟩ | ⟨rfl, -, -, -, h⟩ <;> simp only [oper, h, cen, Nat.reduceSub, one_ne_zero, reduceIte] <;> ring
include h co pos
lemma chan_res (τ cK : ℝ) (n : 0 < τ ∧ 0 ≤ cK ∧ 1.0625 ≤ cK ^ 2 ∧ Z4 ≤ cK ^ 2 * τ ^ 4) :
    Sm (N2 (τ ^ 4)) (fun x => ev (lift (lst pA nA 0) ++ bl pB nB 0) (kF c0 (ofV x)) + ev (lst pf nf 0) (WW x) +
      ev (lst (pM + nM + nS) (nu0 + nu0) 0 ++ lst (pM + nM + nS + nu0 + nu0 + n0) nL 0) (SS x))
      (cK * (eK + eA + eB) + 2.83 * eH + (0.71 * eR + 2 * eE + 1.74 * eh + 2 * |22 - Z| * chi / tw) / τ +
        (eS + |c0 - Z ^ 2 - 1.375 * (22 - Z)| * chi) / τ ^ 2) := by
  obtain ⟨τ0, k0, k1, k3⟩ := n
  --> τ0 : 0 < τ;  k0 : 0 ≤ cK;  k1 : 1.0625 ≤ cK ^ 2;  k3 : Z4 ≤ cK ^ 2 * τ ^ 4
  obtain ⟨z6, hD, z4, t0, -⟩ := co.n
  --> z6 : 6 ≤ z;  hD : D ≤ 13;  z4 : Z4 = Z ^ 2 + 4;  t0 : 0 < tw
  obtain ⟨qE, qH, qR, qK, qA, qB, qS, qh, qc⟩ := pos
  --> qE : 0 ≤ eE;  qH : 0 ≤ eH;  qR : 0 ≤ eR;  qK : 0 ≤ eK;  qA : 0 ≤ eA;  qB : 0 ≤ eB;  qS : 0 ≤ eS
  --> qh : 0 ≤ eh;  qc : 0 ≤ chi
  obtain ⟨o1, o2, -⟩ := co.b
  --> o1 : IsOp oM 0 0 0 (-1);  o2 : IsOp oK 1.0625 0 0 (Z4 / 2)
  have : Fact (6 ≤ z) := ⟨z6⟩
  have sq : ∀ {a b : ℝ}, a ≤ b ^ 2 → 0 ≤ b → √a ≤ b := fun a b => Real.sqrt_le_iff.2 ⟨b, a⟩
  obtain ⟨c1, c2, c3⟩ := chi_fact (cen_or (1 - c)) t0 qc co.w h.fsB h.fch
  --> c1 : Sm SS (fun x => ev (lift (lst pA nA 0) ++ bl pB nB 0 ++ sm (-1) (lift (lst pu nu0 0))) (kS (ofV x))) chi
  --> c2 : Sm OS (fun x => ev (lift (lst pA nA 0) ++ bl pB nB 0 ++ sm (-1) (lift (lst pu nu0 0))) (kV (fun x => cen (1 - c)) (ofV x)) - 0.6875 * ev (lift (lst pA nA 0) ++ bl pB nB 0 ++ sm (-1) (lift (lst pu nu0 0))) (kS (ofV x))) (chi / tw)
  --> c3 : Sm OS (fun x => (ev (lift (lst pA nA 0) ++ bl pB nB 0 ++ sm (-1) (lift (lst pu nu0 0))) fun v => kV (fun x => cen (1 - c)) (ofV x) v.sw) - 0.6875 * ev (lift (lst pA nA 0) ++ bl pB nB 0 ++ sm (-1) (lift (lst pu nu0 0))) fun v => kS (ofV x) v.sw) (chi / tw)
  have hb := fun u e m n (l : m + n ≤ nK + nA1 + nB1 + nS1) => hb_eq c z u e (hK + m) n fun t _ => by
    --> u e : ℝ;  m n : ℕ;  l : m + n ≤ nK + nA1 + nB1 + nS1;  t : ℕ;  x✝ : t < n
    --> ⊢ deg (Numerics.he (hK + m + t)) ≤ 22 ∧ ∀ q < 20, deg (Numerics.oe (hK + m + t) q) ≤ 23
    rw [add_assoc]; /-> ⊢ deg (Numerics.he (hK + (m + t))) ≤ 22 ∧ ∀ q < 20, deg (Numerics.oe (hK + (m + t)) q) ≤ 23 -/ exact h.fdg (m + t) (by omega)
  --> hb : ∀ (u e : ℝ) (m n : ℕ), m + n ≤ nK + nA1 + nB1 + nS1 → bil (kA c u 0 0 e) (hlist c z (hK + m) n) (hlist c z (hK + m) n) = Numerics.hb (hK + m) n z u e
  simp only [kA_k2] at hb
  --> hb : ∀ (u e : ℝ) (m n : ℕ), m + n ≤ nK + nA1 + nB1 + nS1 → bil (k2 u 0 0 (e / 2)) (hlist c z (hK + m) n) (hlist c z (hK + m) n) = Numerics.hb (hK + m) n z u e
  have pU : PSD (k2 1.0625 0 0 (Z4 / 2)) := by rw [k2_eq, z4]; /-> ⊢ PSD fun x y => 1.0625 * kT x y + (Z ^ 2 + 4) * kS x y -/ exact (pkT.cmul (by norm_num)).add (pkS.cmul (by positivity))
  have lK : nm (k2 1.0625 0 0 (Z4 / 2)) (sm (-1) (hlist c z hK nK)) ≤ eK := by
    rw [nm_sm, abs_neg, abs_one, one_mul]; /-> ⊢ nm (k2 1.0625 0 0 (Z4 / 2)) (hlist c z hK nK) ≤ eK -/ exact nm_le ((hb _ _ 0 nK (by omega)).trans_le h.fK) qK
  have lA : nm (k2 1.0625 0 0 (Z4 / 2)) (lift (lst pA nA 0) ++ sm (-1) (lift (lst pP nP 0) ++ hlist c z (hK + nK) nA1)) ≤ eA := by
    refine nm_le ?_ qA
    --> ⊢ bil (k2 1.0625 0 0 (Z4 / 2)) … (lift (lst pA nA 0) ++ sm (-1) (lift (lst pP nP 0) ++ hlist c z (hK + nK) nA1)) ≤ eA ^ 2
    have := fun p n => (hl_ap' (c := c) (lift (lst p n 0)) 0 p n (by simp [fn]) hD h.fokA).both
    --> this : ∀ (p n : ℕ), Numerics.hl 0 c D (hK + nK) nA1 p n z 1.0625 Z4 - Numerics.hl 1 c D (hK + nK) nA1 p n z 1.0625 Z4 ≤ bil (k2 1.0625 0 0 (Z4 / 2)) (lift (lst p n 0)) (hlist c z (hK + nK) nA1) ∧ bil (k2 1.0625 0 0 (Z4 / 2)) (lift (lst p n 0)) (hlist c z (hK + nK) nA1) ≤ Numerics.hl 0 c D (hK + nK) nA1 p n z 1.0625 Z4 + Numerics.hl 1 c D (hK + nK) nA1 p n z 1.0625 Z4
    simp only [bil_app_l, bil_app_r, bil_sm_l, bil_sm_r, bil_symm pU.1 (hlist ..) (lift _)]
    rw [bil_symm pU.1 (lift (lst pP nP 0)) (lift (lst pA nA 0))]
    simp only [k2_ll o2, hb _ _ nK nA1 (by omega)]; linarith [h.flA, (this pA nA).1, (this pP nP).2]
  have lB : nm (k2 1.0625 0 0 (Z4 / 2)) (bl pB nB 0 ++ sm (-1) (hlist c z (hK + nK + nA1) nB1)) ≤ eB := by
    refine nm_le ?_ qB
    --> ⊢ bil (k2 1.0625 0 0 (Z4 / 2)) … (bl pB nB 0 ++ sm (-1) (hlist c z (hK + nK + nA1) nB1)) ≤ eB ^ 2
    have e := hb 1.0625 Z4 (nK + nA1) nB1 (by omega); rw [← add_assoc] at e
    --> e : bil (k2 1.0625 0 0 (Z4 / 2)) (hlist c z (hK + nK + nA1) nB1) (hlist c z (hK + nK + nA1) nB1) = Numerics.hb (hK + nK + nA1) nB1 z 1.0625 Z4
    simp only [bil_app_l, bil_app_r, bil_sm_l, bil_sm_r, bil_symm pU.1 (hlist ..) (bl ..), e, k2_bb o2 _ _ h.fsB]
    --> ⊢ 1.0625 * sf 0 pB nB 0 pB nB 0 + (r2f oK 0 0 pB nB + r2f oK 0 1 pB nB) + -1 * bil (k2 1.0625 0 0 (Z4 / 2)) (bl pB nB 0) (hlist c z (hK + nK + nA1) nB1) + -1 * (bil (k2 1.0625 0 0 (Z4 / 2)) (bl pB nB 0) (hlist c z (hK + nK + nA1) nB1) + -1 * Numerics.hb (hK + nK + nA1) nB1 z 1.0625 Z4) ≤ eB ^ 2
    linarith [h.flB, (hl_ap' (c := c) (bl pB nB 0) 1 pB nB (by simp [bl_f]) hD h.fokB).both.1]
  have lS : nm kS (hlist c z (hK + (nK + nA1 + nB1)) nS1 ++ sm (-1) (lift (lst (pM + nM) nS 0))) ≤ eS := by
    refine nm_le ?_ qS
    --> ⊢ bil kS … (hlist c z (hK + (nK + nA1 + nB1)) nS1 ++ sm (-1) (lift (lst (pM + nM) nS 0))) ≤ eS ^ 2
    have e := hb 0 1 (nK + nA1 + nB1) nS1 le_rfl
    --> e : bil (k2 0 0 0 (1 / 2)) (hlist c z (hK + (nK + nA1 + nB1)) nS1) (hlist c z (hK + (nK + nA1 + nB1)) nS1) = Numerics.hb (hK + (nK + nA1 + nB1)) nS1 z 0 1
    have l := (hl_ap' (c := c) (lift (lst (pM + nM) nS 0)) 0 (pM + nM) nS (by simp [fn]) hD h.fokS).both.1
    --> l : Numerics.hl 0 c D (hK + (nK + nA1 + nB1)) nS1 (pM + nM) nS z 0 1 - Numerics.hl 1 c D (hK + (nK + nA1 + nB1)) nS1 (pM + nM) nS z 0 1 ≤ bil (k2 0 0 0 (1 / 2)) (lift (lst (pM + nM) nS 0)) (hlist c z (hK + (nK + nA1 + nB1)) nS1)
    simp only [k2_eq, zero_mul, zero_add, one_mul] at e l
    --> e : bil (fun x y => kS x y) … … = …;  l : … ≤ bil (fun x y => kS x y) (lift (lst (pM + nM) nS 0)) …
    simp only [bil_app_l, bil_app_r, bil_sm_l, bil_sm_r, bil_symm pkS.1 (hlist ..) (lift _), bil_lift, kS_ofV, sf0]; /-> ⊢ bil kS (hlist c z (hK + (nK + nA1 + nB1)) nS1) (hlist c z (hK + (nK + nA1 + nB1)) nS1) + -1 * bil kS (lift (lst (pM + nM) nS 0)) (hlist c z (hK + (nK + nA1 + nB1)) nS1) + -1 * (bil kS (lift (lst (pM + nM) nS 0)) (hlist c z (hK + (nK + nA1 + nB1)) nS1) + -1 * sf 0 (pM + nM) nS 0 (pM + nM) nS 0) ≤ eS ^ 2 -/ linarith [h.flS]
  have Z0 : 0 ≤ Z := by rcases co.a with h | h <;> simp [h.2.1]
  have p0 : PSD (kA c 1 Z 1 (Z ^ 2)) := (((pkK (cen_c c) Z).add ((pkK (cen_c c) Z).comp HF.sw)).add (pkV (.inl rfl))).cg fun x y => by
    --> x y : HF
    --> ⊢ kA c 1 Z 1 (Z ^ 2) x y = Sol.k1 x y + Z ^ 2 / 2 * kS x y - Z * kV (fun x => cen c) x y + (Sol.k1 x.sw y.sw + Z ^ 2 / 2 * kS x.sw y.sw - Z * kV (fun x => cen c) x.sw y.sw) + kV id x y
    simp only [kA, kH, kW_sw]; /-> ⊢ 1 * Sol.k1 x y - Z * kV (fun x => cen c) x y + 1 / 2 * kV id x y + Z ^ 2 / 2 * kS x y + (1 * Sol.k1 x.sw y.sw - Z * kV (fun x => cen c) x.sw y.sw + 1 / 2 * kV id x y + Z ^ 2 / 2 * kS x.sw y.sw) = … -/ ring
  have up := ((((pkK (.inl rfl) 8).add ((pkK (.inl rfl) 8).comp HF.sw)).cmul (c := 1 / 16) (by norm_num)).add
    (((pkV (cen_c c)).add ((pkV (cen_c c)).comp HF.sw)).cmul Z0)).le (K := kA c 1 Z 1 (Z ^ 2)) (L := k2 1.0625 0 0 (Z4 / 2))
    fun x y => by simp only [kA, kH, k2, kO, z4]; /-> x y : HF  ⊢ (long) -/ ring
  --> up : ∀ (d : FS HF), bil (kA c 1 Z 1 (Z ^ 2)) d d ≤ bil (k2 1.0625 0 0 (Z4 / 2)) d d
  have s1 := ((((p0.sm _).le ((Real.sqrt_le_sqrt (up _)).trans ((pU.tri ..).trans (add_le_add ((pU.tri ..).trans (add_le_add lK lA)) lB)))).mono 1
    zero_le_one (L := k2 1.0625 0 0 (Z4 / 2)) (by simpa)).comp ofV).mon (L := N2 (τ ^ 4)) cK k0
    (((pN2 le_rfl).cmul (sub_nonneg.2 k1)).add (pSS.cmul (sub_nonneg.2 k3))) fun x y => by simp only [k2_eq, kT, N2, ofV_sw, k1_ofV, kS_ofV]; /-> x y : V2  ⊢ cK ^ 2 * (TS x y + TS (Prod.swap x) (Prod.swap y) + τ ^ 4 * SS x y) = 1.0625 * (TS x y + TS (Prod.swap x) (Prod.swap y)) + Z4 * SS x y + ((cK ^ 2 - 1.0625) * (TS x y + TS (Prod.swap x) (Prod.swap y) + 0 * SS x y) + (cK ^ 2 * τ ^ 4 - Z4) * SS x y) -/ ring
  --> s1 : Sm (N2 (τ ^ 4)) (fun x => ev (sm (-1) (hlist c z hK nK) ++ (lift (lst pA nA 0) ++ sm (-1) (lift (lst pP nP 0) ++ hlist c z (hK + nK) nA1)) ++ (bl pB nB 0 ++ sm (-1) (hlist c z (hK + nK + nA1) nB1))) (kA c 1 Z 1 (Z ^ 2) (ofV x))) ((eK + eA + eB) * 1 * cK)
  have s2 := (((sm_hr c z Z hK _ nS1 hN N h.fhx h.fdn).le (sq h.fhr qh)).comp ofV).mon (L := N2 (τ ^ 4)) (1.74 / τ) (by positivity)
    (((((pW2 (τ ^ 2)).cmul zero_le_two).add (pV2 (cen c) (τ ^ 2))).add ((pN2 (sq_nonneg (τ ^ 2))).cmul (c := 0.0276) (by norm_num))).cmul
      (c := 1 / τ ^ 2) (by positivity)) fun x y => by simp only [kC, N2, ofV_sw, kV_ofV, kW_ofV, Prod.fst_swap, Prod.snd_swap]; field_simp; ring
  --> s2 : Sm (N2 (τ ^ 4)) (fun x => ev (hlist c z hK (nK + nA1 + nB1)) (kA c 1 Z 1 (Z ^ 2) (ofV x)) + ev (hlist c z (hK + (nK + nA1 + nB1)) nS1) (kA c 0 0 0 (-1) (ofV x))) (eh * (1.74 / τ))
  have s3 := ((((sm_n3 0 oP pP nP oU pu nu0 oM pM nM).le (sq h.fE1 qE)).sub (c2.cmul (22 - Z))).two
    ((((sm_n3 1 oP pP nP oU pu nu0 0 pM _).le (sq h.fE2 qE)).sub (c3.cmul (22 - Z))).comp Prod.swap)
    ((pOM.comp _).mul (pS.comp _)) ((pOM.comp _).mul (pS.comp _))).mon (L := N2 (τ ^ 4)) (2 / τ) (by positivity)
    (((pV2 cA (τ ^ 2)).add (pV2 cB (τ ^ 2))).cmul (c := 2 / τ ^ 2) (by positivity)) fun x y => by
      --> x y : V2
      --> ⊢ (2 / τ) ^ 2 * N2 (τ ^ 4) x y = 2 * (OS x y + OS (Prod.swap x) (Prod.swap y)) + 2 / τ ^ 2 * (N2 ((τ ^ 2) ^ 2) x y - τ ^ 2 * (((Vn cA) x.1) y.1 * (S x.2) y.2 + ((Vn cA) x.2) y.2 * (S x.1) y.1) + (N2 ((τ ^ 2) ^ 2) x y - τ ^ 2 * (((Vn cB) x.1) y.1 * (S x.2) y.2 + ((Vn cB) x.2) y.2 * (S x.1) y.1)))
      simp only [OS, OM, N2, Prod.fst_swap, Prod.snd_swap]; field_simp; /-> ⊢ 2 * (TS x y + TS (Prod.swap x) (Prod.swap y) + τ ^ 4 * SS x y) = τ ^ 2 * ((((Vn cA) x.1) y.1 + ((Vn cB) x.1) y.1) * (S x.2) y.2 + (((Vn cA) x.2) y.2 + ((Vn cB) x.2) y.2) * (S x.1) y.1) + (TS x y + TS (Prod.swap x) (Prod.swap y) + τ ^ 4 * SS x y - … + (TS x y + TS (Prod.swap x) (Prod.swap y) + τ ^ 4 * SS x y - …)) -/ ring
  have lH : nm SS (lst pf nf 0 ++ lst pP nP 0 ++ sm (-1) (lst p1 n1 0)) ≤ eH := nm_le (by
    --> ⊢ bil SS (lst pf nf 0 ++ lst pP nP 0 ++ sm (-1) (lst p1 n1 0)) (lst pf nf 0 ++ lst pP nP 0 ++ sm (-1) (lst p1 n1 0)) ≤ eH ^ 2
    have := h.fEH
    --> this : sf 0 pf nf 0 pf nf 0 + sf 0 pP nP 0 pP nP 0 + sf 0 p1 n1 0 p1 n1 0 + 2 * sf 0 pf nf 0 pP nP 0 - 2 * sf 0 pf nf 0 p1 n1 0 - 2 * sf 0 pP nP 0 p1 n1 0 ≤ eH ^ 2
    simp only [bil_app_l, bil_app_r, bil_sm_l, bil_sm_r, ← sf0] at this ⊢
    --> this : bil SS (lst pf nf 0) (lst pf nf 0) + bil SS (lst pP nP 0) (lst pP nP 0) + bil SS (lst p1 n1 0) (lst p1 n1 0) + 2 * bil SS (lst pf nf 0) (lst pP nP 0) - 2 * bil SS (lst pf nf 0) (lst p1 n1 0) - 2 * bil SS (lst pP nP 0) (lst p1 n1 0) ≤ eH ^ 2
    --> ⊢ bil SS (lst pf nf 0) (lst pf nf 0) + bil SS (lst pP nP 0) (lst pf nf 0) + -1 * bil SS (lst p1 n1 0) (lst pf nf 0) + (bil SS (lst pf nf 0) (lst pP nP 0) + bil SS (lst pP nP 0) (lst pP nP 0) + -1 * bil SS (lst p1 n1 0) (lst pP nP 0)) + -1 * (bil SS (lst pf nf 0) (lst p1 n1 0) + bil SS (lst pP nP 0) (lst p1 n1 0) + -1 * bil SS (lst p1 n1 0) (lst p1 n1 0)) ≤ eH ^ 2
    linarith [bil_symm pSS.1 (lst pf nf 0) (lst pP nP 0), bil_symm pSS.1 (lst pf nf 0) (lst p1 n1 0), bil_symm pSS.1 (lst p1 n1 0) (lst pP nP 0)]) qH
  have s4 := ((sm_hardy _).le (mul_le_mul_of_nonneg_right lH (by norm_num))).ofT τ0
  --> s4 : Sm (N2 (τ ^ 4)) (fun x => ev (lst pf nf 0 ++ lst pP nP 0 ++ sm (-1) (lst p1 n1 0)) (WW x)) (eH * 2.83 * 1)
  have s5 := (((((pkS.sm _).le lS).comp ofV).ck fun _ _ => (kS_ofV ..).symm).add (c1.cmul (c0 - Z ^ 2 - 1.375 * (22 - Z)))).ofS τ0
  --> s5 : Sm (N2 (τ ^ 4)) (fun x => ev (hlist c z (hK + (nK + nA1 + nB1)) nS1 ++ sm (-1) (lift (lst (pM + nM) nS 0))) (kS (ofV x)) + (c0 - Z ^ 2 - 1.375 * (22 - Z)) * ev (lift (lst pA nA 0) ++ bl pB nB 0 ++ sm (-1) (lift (lst pu nu0 0))) (kS (ofV x))) ((eS + |c0 - Z ^ 2 - 1.375 * (22 - Z)| * chi) * (1 / τ ^ 2))
  refine ((((((s1.add s2).add s3).add s4).add s5).add ((sm_raw2 h.fraw qR).ofW τ0)).cg fun x => ?_).le (le_of_eq (by ring))
  --> x : V2  ⊢ (long)
  have hc : ∀ p n m F, ev (hlist c z p (n + m)) F = ev (hlist c z p n) F + ev (hlist c z (p + n) m) F := fun p n m F => by
    --> p n m : ℕ;  F : HF → ℝ
    --> ⊢ ev (hlist c z p (n + m)) F = ev (hlist c z p n) F + ev (hlist c z (p + n) m) F
    simp only [hlist, ev_range, sum_range_add, add_assoc]
  clear * - co o1 hc hO
  rcases co.a with ⟨rfl, rfl, a, b, -⟩ | ⟨rfl, rfl, a, b, -⟩ <;>
    simp only [← kO_ofV a, ← kO_ofV b, ← kO_ofV o1, ← kO_ofV hO.a] <;> unfold kF kA kH k2 kO <;>
    simp only [hc, lst_flp, ev_flp, ev_cat, ev_app, ev_sm, ev_lift, ev_add, ev_sub, ev_mul, ← ofV_sw, kS_sw, kW_sw, cen, Nat.reduceSub, one_ne_zero, reduceIte] <;>
    simp only [kS_ofV, kW_ofV] <;> ring

/-- What the many-body argument needs to know about a pair function. -/
structure Good (s r : Finset ℕ) (an : Prop) (ka kb : ℕ) (ref A B u : FS V2) (e τ ε χ H L0 dL : ℝ) (G : FS V2) : Prop where
  virt : ∃ g, G = push g (fun _ => 1) (q2 φ s r) ∧ Inv g ∧ (an → Anti g)
  res : Sm (fun x y => N2 (τ ^ 4) (q2 φ s r x) (q2 φ s r y)) (fun x => ev G (aJ e (φ ka) (φ kb) (q2 φ s r x)) + ev ref (WW (q2 φ s r x))) ε
  near : nm SS (G ++ sm (-1) u) ≤ χ
  en : |bil (aJ e (φ ka) (φ kb)) G G + 2 * bil WW ref G - L0| ≤ dL
  w : Sm WW (fun x => ev G (WW x) - ev A (WW x) - ev B (SS x)) (H * 3.75 + 1e-12)
lemma chan {s r : Finset ℕ} (hs : ON φ s) (hr : ON φ r) (an : Prop) (ha : an → Anti (lst pA nA 0) ∧ Anti (lst pB nB 0))
    {ta tb : ℝ} (k : (mm ka = 0 ∧ S (φ ka) (φ ka) = 1 ∧ T (φ ka) (φ ka) ≤ ta ^ 2 / 2) ∧ mm kb = 0 ∧ S (φ kb) (φ kb) = 1 ∧ T (φ kb) (φ kb) ≤ tb ^ 2 / 2)
    (e τ cK ε ε' χ m H L1 d1 : ℝ)
    (a1 : ∀ m ∈ s, m < 4 ∧ pn 0 1 pf nf (pM + nM + nS + nu0 + nu0 + n0) nL m 0 0 ≤ 0.4)
    (a2 : ∀ m ∈ r, m < 4 ∧ pn 0 0 pf nf (pM + nM + nS + nu0 + nu0 + n0) nL m 0 0 ≤ 0.4)
    (hH : ∑ m ∈ s, (pn 1 1 pB nB pA nA m 0 0 + 1e-12) + ∑ m ∈ r, (pn 1 0 pB nB pA nA m 0 0 + 1e-12) ≤ H)
    (hL : ∀ x, ev (lst (pM + nM + nS + nu0 + nu0 + n0) nL 0) (SS (q2 φ s r x)) = 0)
    (n : let E := fun τ => cK * (eK + eA + eB) + 2.83 * eH + (0.71 * eR + 2 * eE + 1.74 * eh + 2 * |22 - Z| * chi / tw) / τ +
        (eS + |c0 - Z ^ 2 - 1.375 * (22 - Z)| * chi) / τ ^ 2
      (1 ≤ τ ∧ τ ≤ 10 ∧ 0 ≤ cK ∧ 1.0625 ≤ cK ^ 2 ∧ Z4 ≤ cK ^ 2 * τ ^ 4) ∧
      (0 < ta ∧ 0 < tb ∧ 0 < τ ∧ 0 ≤ m ∧ 2 * (ta + tb) ≤ m ^ 2 ∧ 0 ≤ cJ1 + cJ2 ∧ cJ1 + cJ2 ≤ m ^ 2) ∧
      (0 ≤ nJ ∧ nJ ^ 2 ≤ 0.1 ^ 2 ∧ 0 ≤ nU ∧ nU + χ ≤ 0.01224 ∧ chi + 1e-12 + H ≤ χ ∧ e = c0 - (cJ1 + cJ2)) ∧ E 30 + 1e-12 * 1 ≤ ε' ∧
      E τ + 1e-12 * 1 + H * 0.4 * (100 / τ ^ 2) + (m * χ * (1.42 / τ) + (eJ1 + eJ2 + (cJ1 + cJ2) * χ) / τ ^ 2) ≤ ε ∧
      |L0 - ε' ^ 2 - L1| + dL + 1e-11 + (ε' ^ 2 + 2.5 * H + 410000 * H ^ 2) + ((eJ1 + eJ2) * (0.013 + 2 * χ) + 2 * χ * nJ + m ^ 2 * χ ^ 2) ≤ d1) :
    ∃ G, Good s r an ka kb (lst pf nf 0) (lst pA nA 0) (lst pB nB 0) (lst pu nu0 0) e τ ε χ H L1 d1 G := by
  obtain ⟨⟨τ1, τ2, k0, k1, k3⟩, n2, ⟨j0, j1, u0, u1, hχ, he⟩, n4, n5, n6⟩ := n
  --> τ1 : 1 ≤ τ;  τ2 : τ ≤ 10;  k0 : 0 ≤ cK;  k1 : 1.0625 ≤ cK ^ 2;  k3 : Z4 ≤ cK ^ 2 * τ ^ 4
  --> n2 : 0 < ta ∧ 0 < tb ∧ 0 < τ ∧ 0 ≤ m ∧ 2 * (ta + tb) ≤ m ^ 2 ∧ 0 ≤ cJ1 + cJ2 ∧ cJ1 + cJ2 ≤ m ^ 2
  --> j0 : 0 ≤ nJ;  j1 : nJ ^ 2 ≤ 0.1 ^ 2;  u0 : 0 ≤ nU;  u1 : nU + χ ≤ 1224e-5;  hχ : chi + 1e-12 + H ≤ χ
  --> he : e = c0 - (cJ1 + cJ2)
  --> n4 : (fun τ => cK * (eK + eA + eB) + 2.83 * eH + (0.71 * eR + 2 * eE + 1.74 * eh + 2 * |22 - Z| * chi / tw) / τ + (eS + |c0 - Z ^ 2 - 1.375 * (22 - Z)| * chi) / τ ^ 2) 30 + 1e-12 * 1 ≤ ε'
  --> n5 : (fun τ => cK * (eK + eA + eB) + 2.83 * eH + (0.71 * eR + 2 * eE + 1.74 * eh + 2 * |22 - Z| * chi / tw) / τ + (eS + |c0 - Z ^ 2 - 1.375 * (22 - Z)| * chi) / τ ^ 2) τ + 1e-12 * 1 + H * 0.4 * (100 / τ ^ 2) + (m * χ * (1.42 / τ) + (eJ1 + eJ2 + (cJ1 + cJ2) * χ) / τ ^ 2) ≤ ε
  --> n6 : |L0 - ε' ^ 2 - L1| + dL + 1e-11 + (ε' ^ 2 + 2.5 * H + 410000 * H ^ 2) + ((eJ1 + eJ2) * (13e-3 + 2 * χ) + 2 * χ * nJ + m ^ 2 * χ ^ 2) ≤ d1
  obtain ⟨-, -, -, t0, c00⟩ := co.n
  --> t0 : 0 < tw;  c00 : 0 ≤ c0
  have R := fun t (l : τ ≤ t) => chan_res h co pos t cK ⟨by linarith only [l, τ1], k0, k1, k3.trans (by gcongr)⟩
  --> R : ∀ (t : ℝ), τ ≤ t → Sm (N2 (t ^ 4)) (fun x => ev (lift (lst pA nA 0) ++ bl pB nB 0) (kF c0 (ofV x)) + ev (lst pf nf 0) (WW x) + ev (lst (pM + nM + nS) (nu0 + nu0) 0 ++ lst (pM + nM + nS + nu0 + nu0 + n0) nL 0) (SS x)) (cK * (eK + eA + eB) + 2.83 * eH + (0.71 * eR + 2 * eE + 1.74 * eh + 2 * |22 - Z| * chi / tw) / t + (eS + |c0 - Z ^ 2 - 1.375 * (22 - Z)| * chi) / t ^ 2)
  have c1 := (chi_fact (cen_or (1 - c)) t0 pos.2.2.2.2.2.2.2.2 co.w h.fsB h.fch).1
  --> c1 : Sm SS (fun x => ev (lift (lst pA nA 0) ++ bl pB nB 0 ++ sm (-1) (lift (lst pu nu0 0))) (kS (ofV x))) chi
  have en := h.fen; have lg := h.flg; have hJ := h.fnJ; have hU := h.fnU
  --> lg : L0 + dL - (2 * sf 0 pf nf 0 pB nB 0 + 2 * sf 0 (pM + nM + nS + nu0 + nu0 + n0) nL 0 pA nA 0 + (2 * kf 0 0 0 0 0 pf nf pA nA + 2 * kf 0 1 0 0 0 pB nB (pM + nM + nS + nu0 + nu0 + n0) nL) + sf 0 pu nu0 0 (pM + nM + nS) (nu0 + nu0) 0) + (2 * kf 1 0 0 0 0 pf nf pA nA + 2 * kf 1 1 0 0 0 pB nB (pM + nM + nS + nu0 + nu0 + n0) nL) ≤ 49e-3
  --> hJ : sf 0 (pM + nM + nS) (nu0 + nu0) 0 (pM + nM + nS) (nu0 + nu0) 0 ≤ nJ ^ 2
  --> hU : sf 0 pu nu0 0 pu nu0 0 ≤ nU ^ 2
  have sJ := ((sm_jfit k.1.1 k.2.1 0 _ _ _ cJ1 h.fj1).le h.fJ1).add
    ((((sm_jfit k.1.1 k.2.1 1 _ _ _ cJ2 h.fj2).le h.fJ2).comp Prod.swap).ck fun _ _ => (SS_sw ..).symm)
  --> sJ : Sm SS (fun x => (ev (lst pu nu0 0) fun y => (W x.1 y.1 (φ ka) (φ ka) + W x.1 y.1 (φ kb) (φ kb) - cJ1 * (S x.1) y.1) * (S x.2) y.2) - ev (lst (pM + nM + nS) nu0 0) (SS x) + ((ev (lst pu nu0 1) fun y => (W (Prod.swap x).1 y.1 (φ ka) (φ ka) + W (Prod.swap x).1 y.1 (φ kb) (φ kb) - cJ2 * (S (Prod.swap x).1) y.1) * (S (Prod.swap x).2) y.2) - ev (lst (pM + nM + nS + nu0) nu0 1) (SS (Prod.swap x)))) (eJ1 + eJ2)
  generalize pM + nM + nS + nu0 + nu0 + n0 = pL at *
  --> pL : ℕ;  a1 : ∀ m ∈ s, m < 4 ∧ pn 0 1 pf nf pL nL m 0 0 ≤ 0.4
  --> a2 : ∀ m ∈ r, m < 4 ∧ pn 0 0 pf nf pL nL m 0 0 ≤ 0.4
  --> hL : ∀ (x : V2), ev (lst pL nL 0) (SS (q2 φ s r x)) = 0
  --> R : ∀ (t : ℝ), τ ≤ t → Sm (N2 (t ^ 4)) (fun x => … + ev (lst (pM + nM + nS) (nu0 + nu0) 0 ++ lst pL nL 0) (SS x)) …
  --> lg : L0 + dL - (2 * sf 0 pf nf 0 pB nB 0 + 2 * sf 0 pL nL 0 pA nA 0 + (2 * kf 0 0 0 0 0 pf nf pA nA + 2 * kf 0 1 0 0 0 pB nB pL nL) + …) + (2 * kf 1 0 0 0 0 pf nf pA nA + 2 * kf 1 1 0 0 0 pB nB pL nL) ≤ 49e-3
  generalize pM + nM + nS = pJ at *
  --> pJ : ℕ;  hJ : sf 0 pJ (nu0 + nu0) 0 pJ (nu0 + nu0) 0 ≤ nJ ^ 2
  --> sJ : Sm SS (fun x => … - ev (lst pJ nu0 0) (SS x) + (… - ev (lst (pJ + nu0) nu0 1) (SS (Prod.swap x)))) (eJ1 + eJ2)
  --> R : ∀ (t : ℝ), τ ≤ t → Sm (N2 (t ^ 4)) (fun x => … + ev (lst pJ (nu0 + nu0) 0 ++ lst pL nL 0) (SS x)) …
  --> lg : L0 + dL - (… + sf 0 pu nu0 0 pJ (nu0 + nu0) 0) + … ≤ 49e-3
  obtain ⟨g, hg⟩ : ∃ g, g = lift (lst pA nA 0) ++ bl pB nB 0 := ⟨_, rfl⟩
  simp only [← hg] at R c1
  --> R : ∀ (t : ℝ), τ ≤ t → Sm (N2 (t ^ 4)) (fun x => ev g (kF c0 (ofV x)) + ev (lst pf nf 0) (WW x) + …) …
  --> c1 : Sm SS (fun x => ev (g ++ sm (-1) (lift (lst pu nu0 0))) (kS (ofV x))) chi
  have E : bil (kF c0) g g ≤ 0.049 ∧ |bil (kF c0) g g + 2 * bil (kV id) (lift (lst pf nf 0)) g + 2 * bil kS (lift (lst pL nL 0)) g +
      bil SS (lst pu nu0 0) (lst pJ (nu0 + nu0) 0) - L0| ≤ dL := by
    have o3 := co.b.2.2
    --> o3 : IsOp oE 1 (-14) (-8) (c0 / 2)
    have w1 : ∀ d, bil (kV id) (lift d) (bl pB nB 0) = bil SS d (lst pB nB 0) := fun d => by simp [bil, kW_bl]
    have w2 : ∀ d, bil kS (lift d) (bl pB nB 0) = bil RR (lst pB nB 0) d := fun d => by
      --> d : FS V2  ⊢ bil kS (lift d) (bl pB nB 0) = bil RR (lst pB nB 0) d
      rw [bil_symm (K := RR) fun x y => by rw [RR, RR, RW_12, RW_34]]; /-> ⊢ bil kS (lift d) (bl pB nB 0) = bil RR d (lst pB nB 0) -/ simp [bil, kS_bl]
    have b1 := (k2_bl o3 pB nB pA nA).both; have b2 := (ks_ap 0 pA nA).both; have b3 := (ks_ap 1 pB nB).both
    --> b1 : kf 0 1 oE 0 0 pB nB pA nA + kf 0 1 oE 0 1 pB nB pA nA - (kf 1 1 oE 0 0 pB nB pA nA + kf 1 1 oE 0 1 pB nB pA nA) ≤ bil (k2 1 (-14) (-8) (c0 / 2)) (bl pB nB 0) (lift (lst pA nA 0)) ∧ bil (k2 1 (-14) (-8) (c0 / 2)) (bl pB nB 0) (lift (lst pA nA 0)) ≤ kf 0 1 oE 0 0 pB nB pA nA + kf 0 1 oE 0 1 pB nB pA nA + (kf 1 1 oE 0 0 pB nB pA nA + kf 1 1 oE 0 1 pB nB pA nA)
    --> b2 : Numerics.ks 0 0 pA nA - Numerics.ks 1 0 pA nA ≤ ∫ (z : P2), fn (lst pA nA 0) z * fn (lst pA nA 0) z * ker 0 z ∧ ∫ (z : P2), fn (lst pA nA 0) z * fn (lst pA nA 0) z * ker 0 z ≤ Numerics.ks 0 0 pA nA + Numerics.ks 1 0 pA nA
    --> b3 : Numerics.ks 0 1 pB nB - Numerics.ks 1 1 pB nB ≤ ∫ (z : P2), fn (lst pB nB 0) z * fn (lst pB nB 0) z * ker 1 z ∧ ∫ (z : P2), fn (lst pB nB 0) z * fn (lst pB nB 0) z * ker 1 z ≤ Numerics.ks 0 1 pB nB + Numerics.ks 1 1 pB nB
    have b4 := (kf_ap 0 0 0 0 pf nf pA nA).both; have b5 := (kf_ap 1 0 0 0 pB nB pL nL).both
    --> b4 : kf 0 0 0 0 0 pf nf pA nA - kf 1 0 0 0 0 pf nf pA nA ≤ ∫ (z : P2), fn (lst pf nf 0) z * fo 0 0 (lst pA nA 0) z * ker 0 z ∧ ∫ (z : P2), fn (lst pf nf 0) z * fo 0 0 (lst pA nA 0) z * ker 0 z ≤ kf 0 0 0 0 0 pf nf pA nA + kf 1 0 0 0 0 pf nf pA nA
    --> b5 : kf 0 1 0 0 0 pB nB pL nL - kf 1 1 0 0 0 pB nB pL nL ≤ ∫ (z : P2), fn (lst pB nB 0) z * fo 0 0 (lst pL nL 0) z * ker 1 z ∧ ∫ (z : P2), fn (lst pB nB 0) z * fo 0 0 (lst pL nL 0) z * ker 1 z ≤ kf 0 1 0 0 0 pB nB pL nL + kf 1 1 0 0 0 pB nB pL nL
    simp only [ker, if_true, one_ne_zero, if_false, fo0, ← WW_fn, ← RR_fn] at b1 b2 b3 b4 b5
    --> b2 : … ≤ bil WW (lst pA nA 0) (lst pA nA 0) ∧ bil WW (lst pA nA 0) (lst pA nA 0) ≤ …
    --> b3 : … ≤ bil RR (lst pB nB 0) (lst pB nB 0) ∧ bil RR (lst pB nB 0) (lst pB nB 0) ≤ …
    --> b4 : … ≤ bil WW (lst pf nf 0) (lst pA nA 0) ∧ bil WW (lst pf nf 0) (lst pA nA 0) ≤ …
    --> b5 : … ≤ bil RR (lst pB nB 0) (lst pL nL 0) ∧ bil RR (lst pB nB 0) (lst pL nL 0) ≤ …
    simp only [hg, bil_app_l, bil_app_r, bil_symm (ctF c0).1 (lift _) (bl ..)]
    unfold kF
    simp only [bil_add, k2_ll o3, k2_bb o3 _ _ h.fsB, kW_bb, bil_symm (pkV (.inl rfl)).1 (bl ..) (lift _), w1, w2]
    simp only [bil_lift, kW_ofV, kS_ofV, sf0]
    have := abs_le.1 (le_sub_iff_add_le.2 en)
    rw [abs_le]; refine ⟨?_, ?_, ?_⟩ <;> linarith only [lg, b1.1, b1.2, b2.1, b2.2, b3.1, b3.2, b4.1, b4.2, b5.1, b5.2, this.1, this.2]
  have small : ∀ C : ℝ, ∀ᶠ δ in 𝓝[>] (0 : ℝ), δ * C ≤ 1e-12 := fun C =>
    ((Continuous.tendsto' (by fun_prop) 0 0 (by simp)).mono_left nhdsWithin_le_nhds).eventually_le_const (by norm_num)
  obtain ⟨δ, δ0, δ1, δ2, δ3, δ4⟩ := (eventually_mem_nhdsWithin.and (((ctF c0).near g).and ((small 1).and
    ((small (nm WW (lst pf nf 0))).and (small (nm SS (lst pL nL 0))))))).exists
  --> δ : ℝ;  δ0 : δ ∈ Set.Ioi 0
  --> δ1 : ∀ (d : FS V2), nm kN (lift d ++ sm (-1) g) ≤ δ → Sm (N2 1) (fun x => (ev d fun y => kF c0 (ofV x) (ofV y)) - ev g (kF c0 (ofV x))) 1e-12 ∧ |bil (fun x y => kF c0 (ofV x) (ofV y)) d d - bil (kF c0) g g| ≤ 1e-12
  --> δ2 : δ * 1 ≤ 1e-12;  δ3 : δ * nm WW (lst pf nf 0) ≤ 1e-12;  δ4 : δ * nm SS (lst pL nL 0) ≤ 1e-12
  obtain ⟨d, d1, d2, d3⟩ := near_ex pA nA pB nB an ha δ0
  --> n6 : |L0 - ε' ^ 2 - L1| + dL + 1e-11 + (ε' ^ 2 + 2.5 * H + 410000 * H ^ 2) + ((eJ1 + eJ2) * (13e-3 + 2 * χ) + 2 * χ * nJ + m ^ 2 * χ ^ 2) ≤ d1✝
  --> d : FS V2;  d1 : Inv d;  d2 : an → Anti d
  --> d3 : nm kN (lift d ++ sm (-1) (lift (lst pA nA 0) ++ bl pB nB 0)) ≤ δ
  --> ⊢ ∃ G, Good s r an ka kb (lst pf nf 0) (lst pA nA 0) (lst pB nB 0) (lst pu nu0 0) e τ ε χ H L1 d1✝ G
  rw [← hg] at d3; rw [mul_one] at δ2
  --> δ2 : δ ≤ 1e-12;  d3 : nm kN (lift d ++ sm (-1) g) ≤ δ
  obtain ⟨f1, f2⟩ := δ1 d d3
  --> f1 : Sm (N2 1) (fun x => (ev d fun y => kF c0 (ofV x) (ofV y)) - ev g (kF c0 (ofV x))) 1e-12
  --> f2 : |bil (fun x y => kF c0 (ofV x) (ofV y)) d d - bil (kF c0) g g| ≤ 1e-12
  simp only [kF_ofV] at f1 f2
  --> f1 : Sm (N2 1) (fun x => (ev d fun y => aF c0 x y) - ev g (kF c0 (ofV x))) 1e-12
  --> f2 : |bil (fun x y => aF c0 x y) d d - bil (kF c0) g g| ≤ 1e-12
  have dS : Sm SS (fun x => ev d (SS x) - ev g (kS (ofV x))) δ := ((((pkS.sm _).le ((Real.sqrt_le_sqrt
    (pkT.le (L := kN) (fun _ _ => add_comm ..) _)).trans d3)).comp ofV).ck fun _ _ => (kS_ofV ..).symm).cg fun x => by simp [kS_ofV, sub_eq_add_neg]
  have dW : Sm WW (fun x => ev d (WW x) - ev g (kV id (ofV x))) δ := (((((pkV (.inl rfl)).sm _).le ((Real.sqrt_le_sqrt
    (((pkK (.inl rfl) 1).add ((pk1.comp HF.sw).add (pkS.cmul (c := 1 / 2) (by norm_num)))).le (L := kN)
    (fun _ _ => by simp only [kN, kT]; ring) _)).trans d3)).comp ofV).ck fun _ _ => (kW_ofV ..).symm).cg fun x => by simp [kW_ofV, sub_eq_add_neg]
  have du : Sm SS (fun x => ev d (SS x) - ev (lst pu nu0 0) (SS x)) (chi + 1e-12) := (c1.add (dS.le δ2)).cg fun x => by simp [kS_ofV]; /-> x : V2  ⊢ ev d (SS x) - ev (lst pu nu0 0) (SS x) = (ev g (kS (ofV x)) + -ev (lst pu nu0 0) fun p => SS x p) + (ev d (SS x) - ev g (kS (ofV x))) -/ ring
  rw [← sf0] at hJ hU
  --> hU : bil SS (lst pu nu0 0) (lst pu nu0 0) ≤ nU ^ 2
  --> hJ : bil SS (lst pJ (nu0 + nu0) 0) (lst pJ (nu0 + nu0) 0) ≤ nJ ^ 2
  have ρ : ∀ t, τ ≤ t → Sm (N2 (t ^ 4)) (rho' c0 d (lst pf nf 0) (lst pJ (nu0 + nu0) 0 ++ lst pL nL 0)) _ := fun t l =>
    ((R t l).add (f1.mon 1 zero_le_one (pSS.cmul (sub_nonneg.2 (one_le_pow₀ (n := 4) (τ1.trans l)))) fun x y => by simp only [N2]; ring)).cg
      fun x => by simp only [rho']; /-> t : ℝ;  l : τ ≤ t;  x : V2  ⊢ ev d (aF c0 x) + ev (lst pf nf 0) (WW x) + ev (lst pJ (nu0 + nu0) 0 ++ lst pL nL 0) (SS x) = ev g (kF c0 (ofV x)) + ev (lst pf nf 0) (WW x) + ev (lst pJ (nu0 + nu0) 0 ++ lst pL nL 0) (SS x) + ((ev d fun y => aF c0 x y) - ev g (kF c0 (ofV x))) -/ ring
  --> ρ : ∀ (t : ℝ), τ ≤ t → Sm (N2 (t ^ 4)) (rho' c0 d (lst pf nf 0) (lst pJ (nu0 + nu0) 0 ++ lst pL nL 0)) (cK * (eK + eA + eB) + 2.83 * eH + (0.71 * eR + 2 * eE + 1.74 * eh + 2 * |22 - Z| * chi / tw) / t + (eS + |c0 - Z ^ 2 - 1.375 * (22 - Z)| * chi) / t ^ 2 + 1e-12 * 1)
  have N1 : ∀ {s m}, ON φ s → m ∈ s → S (φ m) (φ m) = 1 := fun a b => by simpa using a.o _ b _ b
  have A1 := fun m (i : m ∈ s) => And.intro (((sm_pn (mm4 (a1 m i).1) (mm4 (k := 0)) 1 1 pB nB pA nA 0).add
    (((dS.le δ2).comp fun f => (φ m, f)).ck (by simp [SS, N1 hs i]))).cg (G := fun f => ev d (SS (φ m, f))) fun f => by
      --> n2 : 0 < ta ∧ 0 < tb ∧ 0 < τ ∧ 0 ≤ m✝ ∧ 2 * (ta + tb) ≤ m✝ ^ 2 ∧ 0 ≤ cJ1 + cJ2 ∧ cJ1 + cJ2 ≤ m✝ ^ 2
      --> n5 : … + (m✝ * χ * (1.42 / τ) + …) ≤ ε;  n6 : … + (… + m✝ ^ 2 * χ ^ 2) ≤ d1✝;  m : ℕ;  i : m ∈ s
      --> f : V
      --> ⊢ ev d (SS (φ m, f)) = ((ev (lst pB nB 1) fun y => KW 1 y.2 (ro m 0) f y.1) + ev (lst pA nA 1) fun y => (S f) y.1 * (S y.2) (ro m 0)) - 0 * (S f) (ro 0 0) + (ev d (SS (φ m, f)) - ev g (kS (ofV (φ m, f))))
      simp only [hg, ev_app, kS_bl, ev_lift, kS_ofV, lst_flp, ev_flp, KW1, RW_12 _ (ro m 0), S_symm _ (ro m 0), mul_comm (S f _)]; unfold RR SS φ; simp; /-> ⊢ (ev d fun y => (S (ro m 0)) y.1 * (S f) y.2) = ((ev (lst pB nB 0) fun p => RW (ro m 0) p.1 f p.2) + ev (lst pA nA 0) fun p => (S (ro m 0)) p.1 * (S f) p.2) + ((ev d fun y => (S (ro m 0)) y.1 * (S f) y.2) - ((ev (lst pA nA 0) fun y => (S (ro m 0)) y.1 * (S f) y.2) + ev (lst pB nB 0) fun p => RW (ro m 0) p.1 f p.2)) -/ ring)
    (((sm_pn (mm4 (a1 m i).1) (mm4 (k := 0)) 0 1 pf nf pL nL 0).le (a1 m i).2).cg
      (G := fun f => ev (lst pf nf 0) (WW (φ m, f)) + ev (lst pL nL 0) (SS (φ m, f))) fun f => by
      --> n2 : 0 < ta ∧ 0 < tb ∧ 0 < τ ∧ 0 ≤ m✝ ∧ 2 * (ta + tb) ≤ m✝ ^ 2 ∧ 0 ≤ cJ1 + cJ2 ∧ cJ1 + cJ2 ≤ m✝ ^ 2
      --> n5 : … + (m✝ * χ * (1.42 / τ) + …) ≤ ε;  n6 : … + (… + m✝ ^ 2 * χ ^ 2) ≤ d1✝;  m : ℕ;  i : m ∈ s
      --> f : V
      --> ⊢ ev (lst pf nf 0) (WW (φ m, f)) + ev (lst pL nL 0) (SS (φ m, f)) = ((ev (lst pf nf 1) fun y => KW 0 y.2 (ro m 0) f y.1) + ev (lst pL nL 1) fun y => (S f) y.1 * (S y.2) (ro m 0)) - 0 * (S f) (ro 0 0)
      simp only [lst_flp, ev_flp, KW0, W_12 _ (ro m 0), S_symm _ (ro m 0), mul_comm (S f _)]; unfold WW SS φ; /-> ⊢ ((ev (lst pf nf 0) fun y => W (ro m 0, f).1 y.1 (ro m 0, f).2 y.2) + ev (lst pL nL 0) fun y => (S (ro m 0, f).1) y.1 * (S (ro m 0, f).2) y.2) = ((ev (lst pf nf 0) fun p => W (ro m 0) (Prod.swap p).2 f (Prod.swap p).1) + ev (lst pL nL 0) fun p => (S (ro m 0)) (Prod.swap p).2 * (S f) (Prod.swap p).1) - 0 * (S f) (ro 0 0) -/ simp)
  --> A1 : ∀ m ∈ s, Sm S1 (fun f => ev d (SS (φ m, f))) (pn 1 1 pB nB pA nA m 0 0 + 1e-12) ∧ Sm S1 (fun f => ev (lst pf nf 0) (WW (φ m, f)) + ev (lst pL nL 0) (SS (φ m, f))) 0.4
  have A2 := fun m (i : m ∈ r) => And.intro (((sm_pn (mm4 (a2 m i).1) (mm4 (k := 0)) 1 0 pB nB pA nA 0).add
    (((dS.le δ2).comp fun f => (f, φ m)).ck (by simp [SS, N1 hr i]))).cg (G := fun f => ev d (SS (f, φ m))) fun f => by
      --> n2 : 0 < ta ∧ 0 < tb ∧ 0 < τ ∧ 0 ≤ m✝ ∧ 2 * (ta + tb) ≤ m✝ ^ 2 ∧ 0 ≤ cJ1 + cJ2 ∧ cJ1 + cJ2 ≤ m✝ ^ 2
      --> n5 : … + (m✝ * χ * (1.42 / τ) + …) ≤ ε;  n6 : … + (… + m✝ ^ 2 * χ ^ 2) ≤ d1✝;  m : ℕ;  i : m ∈ r
      --> f : V
      --> ⊢ ev d (SS (f, φ m)) = ((ev (lst pB nB 0) fun y => KW 1 y.2 (ro m 0) f y.1) + ev (lst pA nA 0) fun y => (S f) y.1 * (S y.2) (ro m 0)) - 0 * (S f) (ro 0 0) + (ev d (SS (f, φ m)) - ev g (kS (ofV (f, φ m))))
      simp only [hg, ev_app, kS_bl, ev_lift, kS_ofV, KW1, RW_12 _ (ro m 0), RW_sw (ro m 0), S_symm _ (ro m 0)]; unfold RR SS φ; simp; /-> ⊢ (ev d fun y => (S f) y.1 * (S (ro m 0)) y.2) = ((ev (lst pB nB 0) fun y => RW f y.1 (ro m 0) y.2) + ev (lst pA nA 0) fun y => (S f) y.1 * (S (ro m 0)) y.2) + ((ev d fun y => (S f) y.1 * (S (ro m 0)) y.2) - ((ev (lst pA nA 0) fun y => (S f) y.1 * (S (ro m 0)) y.2) + ev (lst pB nB 0) fun y => RW f y.1 (ro m 0) y.2)) -/ ring)
    (((sm_pn (mm4 (a2 m i).1) (mm4 (k := 0)) 0 0 pf nf pL nL 0).le (a2 m i).2).cg
      (G := fun f => ev (lst pf nf 0) (WW (f, φ m)) + ev (lst pL nL 0) (SS (f, φ m))) fun f => by
      --> n2 : 0 < ta ∧ 0 < tb ∧ 0 < τ ∧ 0 ≤ m✝ ∧ 2 * (ta + tb) ≤ m✝ ^ 2 ∧ 0 ≤ cJ1 + cJ2 ∧ cJ1 + cJ2 ≤ m✝ ^ 2
      --> n5 : … + (m✝ * χ * (1.42 / τ) + …) ≤ ε;  n6 : … + (… + m✝ ^ 2 * χ ^ 2) ≤ d1✝;  m : ℕ;  i : m ∈ r
      --> f : V
      --> ⊢ ev (lst pf nf 0) (WW (f, φ m)) + ev (lst pL nL 0) (SS (f, φ m)) = ((ev (lst pf nf 0) fun y => KW 0 y.2 (ro m 0) f y.1) + ev (lst pL nL 0) fun y => (S f) y.1 * (S y.2) (ro m 0)) - 0 * (S f) (ro 0 0)
      simp only [KW0, W_12 _ (ro m 0), W_sw (ro m 0), S_symm _ (ro m 0)]; unfold WW SS φ; /-> ⊢ ((ev (lst pf nf 0) fun y => W (f, ro m 0).1 y.1 (f, ro m 0).2 y.2) + ev (lst pL nL 0) fun y => (S (f, ro m 0).1) y.1 * (S (f, ro m 0).2) y.2) = ((ev (lst pf nf 0) fun y => W f y.1 (ro m 0) y.2) + ev (lst pL nL 0) fun y => (S f) y.1 * (S (ro m 0)) y.2) - 0 * (S f) (ro 0 0) -/ simp)
  --> A2 : ∀ m ∈ r, Sm S1 (fun f => ev d (SS (f, φ m))) (pn 1 0 pB nB pA nA m 0 0 + 1e-12) ∧ Sm S1 (fun f => ev (lst pf nf 0) (WW (f, φ m)) + ev (lst pL nL 0) (SS (f, φ m))) 0.4
  have H0 : 0 ≤ H := le_trans (add_nonneg (sum_nonneg fun m i => (A1 m i).1.1) (sum_nonneg fun m i => (A2 m i).1.1)) hH
  obtain ⟨p1, p2, ⟨F, p3, p4⟩, p5⟩ := project hs hr d _ _ _ c00 A1 A2 hH hL (hJ.trans j1)
    ((pSS.nm (((du.add ((pSS.sm _).le (nm_le hU u0))).cg (by simp)).le (b := 0.01224) (by linarith only [H0, hχ, u1]))).trans (by norm_num))
    (by linarith only [E.1, (abs_le.1 f2).2]) ((ρ 30 (by linarith only [τ2])).le n4)
  --> h : CF pA nA pB nB pP nP pu nu0 pM nM nS n0 nL p1✝ n1 pf nf c D hK nK nA1 nB1 nS1 hN N oP oU oM oW oK oE ka kb z Z Z4 cJ1 cJ2 eE eH eR eK eA eB eS eh chi eJ1 eJ2 nJ nU L0 dL
  --> p1 : Sm SS (fun x => ev d (SS x) - ev (push d (fun x => 1) (q2 φ s r)) (SS x)) H
  --> p2 : Sm WW (fun x => ev d (WW x) - ev (push d (fun x => 1) (q2 φ s r)) (WW x)) (H * 3.75)
  --> p5 : |bil (aF c0) (push d (fun x => 1) (q2 φ s r)) (push d (fun x => 1) (q2 φ s r)) + 2 * bil WW (lst pf nf 0) (push d (fun x => 1) (q2 φ s r)) - (bil (aF c0) d d + 2 * bil WW (lst pf nf 0) d + 2 * bil SS (lst pL nL 0) d) + ε' ^ 2| ≤ ε' ^ 2 + 2.5 * H + 410000 * H ^ 2
  --> F : V2 → ℝ;  p3 : Sm (N2 (10 ^ 4)) F (H * 0.4)
  --> p4 : ∀ (x : V2), ev d (aF c0 (q2 φ s r x)) - ev (push d (fun x => 1) (q2 φ s r)) (aF c0 (q2 φ s r x)) = F (q2 φ s r x)
  refine ⟨_, ⟨d, rfl, d1, d2⟩, ?_, ?_, ?_, (p2.neg.add (dW.le δ2)).cg fun x => by simp only [hg, ev_app, kW_bl, ev_lift, kW_ofV]; /-> x : V2  ⊢ ev (push d (fun x => 1) (q2 φ s r)) (WW x) - ev (lst pA nA 0) (WW x) - ev (lst pB nB 0) (SS x) = -(ev d (WW x) - ev (push d (fun x => 1) (q2 φ s r)) (WW x)) + (ev d (WW x) - ((ev (lst pA nA 0) fun p => WW x p) + ev (lst pB nB 0) (SS x))) -/ ring⟩
  --> ⊢ Sm (fun x y => N2 (τ ^ 4) (q2 φ s r x) (q2 φ s r y)) (fun x => ev (push d (fun x => 1) (q2 φ s r)) (aJ e (φ ka) (φ kb) (q2 φ s r x)) + ev (lst pf nf 0) (WW (q2 φ s r x))) ε
  all_goals
    generalize push d (fun _ => 1) (q2 φ s r) = G at *
    have s := (du.sub p1).le hχ
    have nG : nm SS (G ++ sm (-1) (lst pu nu0 0)) ≤ χ := nm_le (pSS.nm (s.cg fun x => by simp; ring)) s.1
    obtain ⟨m1, m2⟩ := meanf k.1.2.1 k.2.2.1 n2 k.1.2.2 k.2.2.2 nG (J := lst pJ (nu0 + nu0) 0) (hU.trans (by gcongr; linarith only [s.1, u1]))
      (sJ.cg fun x => by simp only [ev_add, ev_cat, lst_flp, ev_flp, SS_sw, Jt]; ring)
  --> hs : ON φ s✝
  --> hH : ∑ m ∈ s✝, (pn 1 1 pB nB pA nA m 0 0 + 1e-12) + ∑ m ∈ r, (pn 1 0 pB nB pA nA m 0 0 + 1e-12) ≤ H
  --> a1 : ∀ m ∈ s✝, m < 4 ∧ pn 0 1 pf nf pL nL m 0 0 ≤ 0.4
  --> hL : ∀ (x : V2), ev (lst pL nL 0) (SS (q2 φ s✝ r x)) = 0;  A1 : ∀ m ∈ s✝, …;  G : FS V2
  --> p1 : Sm SS (fun x => ev d (SS x) - ev G (SS x)) H
  --> p2 : Sm WW (fun x => ev d (WW x) - ev G (WW x)) (H * 3.75)
  --> p5 : |bil (aF c0) G G + 2 * bil WW (lst pf nf 0) G - … + ε' ^ 2| ≤ ε' ^ 2 + 2.5 * H + 410000 * H ^ 2
  --> p4 : ∀ (x : V2), ev d (aF c0 (q2 φ s✝ r x)) - ev G (aF c0 (q2 φ s✝ r x)) = F (q2 φ s✝ r x)
  --> s : Sm SS (fun x => ev d (SS x) - ev (lst pu nu0 0) (SS x) - (ev d (SS x) - ev G (SS x))) χ
  --> nG : nm SS (G ++ sm (-1) (lst pu nu0 0)) ≤ χ
  --> m1 : Sm (N2 (τ ^ 4)) (fun x => (ev G fun y => Jt (φ ka) (φ kb) cJ1 x y + Jt (φ ka) (φ kb) cJ2 (Prod.swap x) (Prod.swap y)) - ev (lst pJ (nu0 + nu0) 0) (SS x)) (m * χ * (1.42 / τ) + (eJ1 + eJ2 + (cJ1 + cJ2) * χ) / τ ^ 2)
  --> m2 : |bil (fun x y => Jt (φ ka) (φ kb) cJ1 x y + Jt (φ ka) (φ kb) cJ2 (Prod.swap x) (Prod.swap y)) G G - bil SS (lst pu nu0 0) (lst pJ (nu0 + nu0) 0)| ≤ (eJ1 + eJ2) * (13e-3 + 2 * χ) + 2 * χ * nm SS (lst pJ (nu0 + nu0) 0) + m ^ 2 * χ ^ 2
  --> ⊢ Sm (fun x y => N2 (τ ^ 4) (q2 φ s✝ r x) (q2 φ s✝ r y)) (fun x => ev G (aJ e (φ ka) (φ kb) (q2 φ s✝ r x)) + ev (lst pf nf 0) (WW (q2 φ s✝ r x))) ε
  · refine (((((ρ τ le_rfl).sub (p3.mon (100 / τ ^ 2) (by positivity) ((pN2 le_rfl).cmul (c := (100 / τ ^ 2) ^ 2 - 1)
      (sub_nonneg.2 (one_le_pow₀ ((one_le_div (by positivity)).2 (by nlinarith only [τ1, τ2]))))) fun x y => by
      --> x y : V2  ⊢ (100 / τ ^ 2) ^ 2 * N2 (τ ^ 4) x y = N2 (10 ^ 4) x y + ((100 / τ ^ 2) ^ 2 - 1) * N2 0 x y
      simp only [N2]; field_simp; ring)).add m1).le n5).comp _).cg fun x => ?_
    --> x : V2
    --> ⊢ … = rho' c0 d (lst pf nf 0) (lst pJ (nu0 + nu0) 0 ++ lst pL nL 0) (q2 φ s✝ r x) - F (q2 φ s✝ r x) + ((ev G fun y => Jt (φ ka) (φ kb) cJ1 (q2 φ s✝ r x) y + Jt (φ ka) (φ kb) cJ2 (Prod.swap (q2 φ s✝ r x)) (Prod.swap y)) - ev (lst pJ (nu0 + nu0) 0) (SS (q2 φ s✝ r x)))
    have eJ : ∀ x, aJ e (φ ka) (φ kb) x = fun y => aF c0 x y + (Jt (φ ka) (φ kb) cJ1 x y + Jt (φ ka) (φ kb) cJ2 x.swap y.swap) := fun x => by
      --> ⊢ aJ e (φ ka) (φ kb) x = fun y => aF c0 x y + (Jt (φ ka) (φ kb) cJ1 x y + Jt (φ ka) (φ kb) cJ2 (Prod.swap x) (Prod.swap y))
      ext y; simp [aJ, aF, Jt, SS, he]; /-> y : V2  ⊢ (long) -/ ring
    simp only [rho', ev_app, hL, ← p4, eJ, ev_add]; ring
  --> hs : ON φ s✝
  --> hH : ∑ m ∈ s✝, (pn 1 1 pB nB pA nA m 0 0 + 1e-12) + ∑ m ∈ r, (pn 1 0 pB nB pA nA m 0 0 + 1e-12) ≤ H
  --> a1 : ∀ m ∈ s✝, m < 4 ∧ pn 0 1 pf nf pL nL m 0 0 ≤ 0.4
  --> hL : ∀ (x : V2), ev (lst pL nL 0) (SS (q2 φ s✝ r x)) = 0;  A1 : ∀ m ∈ s✝, …;  G : FS V2
  --> p1 : Sm SS (fun x => ev d (SS x) - ev G (SS x)) H
  --> p2 : Sm WW (fun x => ev d (WW x) - ev G (WW x)) (H * 3.75)
  --> p5 : |bil (aF c0) G G + 2 * bil WW (lst pf nf 0) G - … + ε' ^ 2| ≤ ε' ^ 2 + 2.5 * H + 410000 * H ^ 2
  --> p4 : ∀ (x : V2), ev d (aF c0 (q2 φ s✝ r x)) - ev G (aF c0 (q2 φ s✝ r x)) = F (q2 φ s✝ r x)
  --> s : Sm SS (fun x => ev d (SS x) - ev (lst pu nu0 0) (SS x) - (ev d (SS x) - ev G (SS x))) χ
  --> nG : nm SS (G ++ sm (-1) (lst pu nu0 0)) ≤ χ
  --> m1 : Sm (N2 (τ ^ 4)) (fun x => (ev G fun y => Jt (φ ka) (φ kb) cJ1 x y + Jt (φ ka) (φ kb) cJ2 (Prod.swap x) (Prod.swap y)) - ev (lst pJ (nu0 + nu0) 0) (SS x)) (m * χ * (1.42 / τ) + (eJ1 + eJ2 + (cJ1 + cJ2) * χ) / τ ^ 2)
  --> m2 : |bil (fun x y => Jt (φ ka) (φ kb) cJ1 x y + Jt (φ ka) (φ kb) cJ2 (Prod.swap x) (Prod.swap y)) G G - bil SS (lst pu nu0 0) (lst pJ (nu0 + nu0) 0)| ≤ (eJ1 + eJ2) * (13e-3 + 2 * χ) + 2 * χ * nm SS (lst pJ (nu0 + nu0) 0) + m ^ 2 * χ ^ 2
  --> ⊢ nm SS (G ++ sm (-1) (lst pu nu0 0)) ≤ χ
  · exact nG
  --> hs : ON φ s✝
  --> hH : ∑ m ∈ s✝, (pn 1 1 pB nB pA nA m 0 0 + 1e-12) + ∑ m ∈ r, (pn 1 0 pB nB pA nA m 0 0 + 1e-12) ≤ H
  --> a1 : ∀ m ∈ s✝, m < 4 ∧ pn 0 1 pf nf pL nL m 0 0 ≤ 0.4
  --> hL : ∀ (x : V2), ev (lst pL nL 0) (SS (q2 φ s✝ r x)) = 0;  A1 : ∀ m ∈ s✝, …;  G : FS V2
  --> p1 : Sm SS (fun x => ev d (SS x) - ev G (SS x)) H
  --> p2 : Sm WW (fun x => ev d (WW x) - ev G (WW x)) (H * 3.75)
  --> p5 : |bil (aF c0) G G + 2 * bil WW (lst pf nf 0) G - … + ε' ^ 2| ≤ ε' ^ 2 + 2.5 * H + 410000 * H ^ 2
  --> p4 : ∀ (x : V2), ev d (aF c0 (q2 φ s✝ r x)) - ev G (aF c0 (q2 φ s✝ r x)) = F (q2 φ s✝ r x)
  --> s : Sm SS (fun x => ev d (SS x) - ev (lst pu nu0 0) (SS x) - (ev d (SS x) - ev G (SS x))) χ
  --> nG : nm SS (G ++ sm (-1) (lst pu nu0 0)) ≤ χ
  --> m1 : Sm (N2 (τ ^ 4)) (fun x => (ev G fun y => Jt (φ ka) (φ kb) cJ1 x y + Jt (φ ka) (φ kb) cJ2 (Prod.swap x) (Prod.swap y)) - ev (lst pJ (nu0 + nu0) 0) (SS x)) (m * χ * (1.42 / τ) + (eJ1 + eJ2 + (cJ1 + cJ2) * χ) / τ ^ 2)
  --> m2 : |bil (fun x y => Jt (φ ka) (φ kb) cJ1 x y + Jt (φ ka) (φ kb) cJ2 (Prod.swap x) (Prod.swap y)) G G - bil SS (lst pu nu0 0) (lst pJ (nu0 + nu0) 0)| ≤ (eJ1 + eJ2) * (13e-3 + 2 * χ) + 2 * χ * nm SS (lst pJ (nu0 + nu0) 0) + m ^ 2 * χ ^ 2
  --> ⊢ |bil (aJ e (φ ka) (φ kb)) G G + 2 * bil WW (lst pf nf 0) G - L1| ≤ d1✝
  have e1 : bil (aJ e (φ ka) (φ kb)) G G = bil (aF c0) G G + bil (fun x y => Jt (φ ka) (φ kb) cJ1 x y + Jt (φ ka) (φ kb) cJ2 x.swap y.swap) G G := by
    rw [← bil_add]; /-> ⊢ bil (aJ e (φ ka) (φ kb)) G G = bil (fun x y => aF c0 x y + (Jt (φ ka) (φ kb) cJ1 x y + …)) G G -/ exact bil_congr fun x y => by simp [aJ, aF, Jt, SS, he]; ring
  have e2 := abs_le.1 ((dW.2 _).trans δ3); have e3 := abs_le.1 ((dS.2 _).trans δ4)
  --> e2 : (-1e-12 ≤ ev (lst pf nf 0) fun x => ev d (WW x) - ev g (kV id (ofV x))) ∧ (ev (lst pf nf 0) fun x => ev d (WW x) - ev g (kV id (ofV x))) ≤ 1e-12
  --> e3 : (-1e-12 ≤ ev (lst pL nL 0) fun x => ev d (SS x) - ev g (kS (ofV x))) ∧ (ev (lst pL nL 0) fun x => ev d (SS x) - ev g (kS (ofV x))) ≤ 1e-12
  have e4 := mul_le_mul_of_nonneg_left (nm_le hJ j0) s.1
  --> e4 : χ * nm SS (lst pJ (nu0 + nu0) 0) ≤ χ * nJ
  have e5 := abs_le.1 E.2; have e6 := abs_le.1 (le_refl |L0 - ε' ^ 2 - L1|)
  --> e5 : -dL ≤ bil (kF c0) g g + 2 * bil (kV id) (lift (lst pf nf 0)) g + 2 * bil kS (lift (lst pL nL 0)) g + bil SS (lst pu nu0 0) (lst pJ (nu0 + nu0) 0) - L0 ∧ bil (kF c0) g g + 2 * bil (kV id) (lift (lst pf nf 0)) g + 2 * bil kS (lift (lst pL nL 0)) g + bil SS (lst pu nu0 0) (lst pJ (nu0 + nu0) 0) - L0 ≤ dL
  --> e6 : -|L0 - ε' ^ 2 - L1| ≤ L0 - ε' ^ 2 - L1 ∧ L0 - ε' ^ 2 - L1 ≤ |L0 - ε' ^ 2 - L1|
  simp only [ev_sub, ← ev_lift _ fun x => ev g (kV id x), ← ev_lift _ fun x => ev g (kS x)] at e2 e3
  --> e2 : (-1e-12 ≤ (ev (lst pf nf 0) fun x => ev d (WW x)) - ev (lift (lst pf nf 0)) fun x => ev g (kV id x)) ∧ ((ev (lst pf nf 0) fun x => ev d (WW x)) - ev (lift (lst pf nf 0)) fun x => ev g (kV id x)) ≤ 1e-12
  --> e3 : (-1e-12 ≤ (ev (lst pL nL 0) fun x => ev d (SS x)) - ev (lift (lst pL nL 0)) fun x => ev g (kS x)) ∧ ((ev (lst pL nL 0) fun x => ev d (SS x)) - ev (lift (lst pL nL 0)) fun x => ev g (kS x)) ≤ 1e-12
  simp only [← bil.eq_1] at e2 e3
  --> e2 : -1e-12 ≤ bil WW (lst pf nf 0) d - bil (kV id) (lift (lst pf nf 0)) g ∧ bil WW (lst pf nf 0) d - bil (kV id) (lift (lst pf nf 0)) g ≤ 1e-12
  --> e3 : -1e-12 ≤ bil SS (lst pL nL 0) d - bil kS (lift (lst pL nL 0)) g ∧ bil SS (lst pL nL 0) d - bil kS (lift (lst pL nL 0)) g ≤ 1e-12
  rw [abs_le] at f2 p5 m2 ⊢
  --> f2 : -1e-12 ≤ … ∧ bil (fun x y => aF c0 x y) d d - bil (kF c0) g g ≤ 1e-12
  --> p5 : -(ε' ^ 2 + 2.5 * H + 410000 * H ^ 2) ≤ … ∧ bil (aF c0) G G + 2 * bil WW (lst pf nf 0) G - (bil (aF c0) d d + 2 * bil WW (lst pf nf 0) d + 2 * bil SS (lst pL nL 0) d) + ε' ^ 2 ≤ ε' ^ 2 + 2.5 * H + 410000 * H ^ 2
  --> m2 : -(… + m ^ 2 * χ ^ 2) ≤ bil (fun x y => Jt (φ ka) (φ kb) cJ1 x y + Jt (φ ka) (φ kb) cJ2 (Prod.swap x) (Prod.swap y)) G G - bil SS (lst pu nu0 0) (lst pJ (nu0 + nu0) 0) ∧ bil (fun x y => Jt (φ ka) (φ kb) cJ1 x y + Jt (φ ka) (φ kb) cJ2 (Prod.swap x) (Prod.swap y)) G G - bil SS (lst pu nu0 0) (lst pJ (nu0 + nu0) 0) ≤ (eJ1 + eJ2) * (13e-3 + 2 * χ) + 2 * χ * nm SS (lst pJ (nu0 + nu0) 0) + m ^ 2 * χ ^ 2
  --> ⊢ -d1✝ ≤ … ∧ bil (aJ e (φ ka) (φ kb)) G G + 2 * bil WW (lst pf nf 0) G - L1 ≤ d1✝
  constructor <;> linarith only [n6, e1, e4, e2.1, e2.2, e3.1, e3.2, e5.1, e5.2, e6.1, e6.2, f2.1, f2.2, p5.1, p5.2, m2.1, m2.2]

end Sol
end
end Chan


/-! ## Atoms -/
section Atoms
open MeasureTheory Filter Finset
noncomputable section
namespace Sol
open Numerics (tc ta tm mm sf jf kx pn ov ip er psd)

@[simp] lemma W_zero (a b c : V) : W 0 a b c = 0 ∧ W a 0 b c = 0 := ⟨by simpa using W_smul1 0 a b c 0, by simpa using W_smul2 0 a b c 0⟩
lemma tp_sig {t a b} (h : ta t 0 = a ∧ ta t 1 = b ∧ a < 4) : tp t 0 0 = (φ a, φ b) ∧ tp t 0 1 = (0, 0) := by
  have z : tm t = 0 := by rw [← mm_ta t 0, h.1, mm4 h.2.2]
  exact ⟨by simp [tp, h, φ], by ext x <;> simp [tp, ro1, z]⟩
lemma ref1 {p a b} (h : tc p = 1 ∧ ta p 0 = a ∧ ta p 1 = b ∧ a < 4) (x : V2) : ev (lst p 1 0) (WW x) = W x.1 (φ a) x.2 (φ b) := by
  simp [ev_lst, h.1, tp_sig h.2, WW]
lemma ref2 {p a b} (h : (tc p = 0.5 ∧ ta p 0 = a ∧ ta p 1 = b ∧ a < 4) ∧ tc (p + 1) = -0.5 ∧ ta (p + 1) 0 = b ∧ ta (p + 1) 1 = a ∧ b < 4) (x : V2) :
    ev (lst p 2 0) (WW x) = 1 / 2 * (W x.1 (φ a) x.2 (φ b) - W x.1 (φ b) x.2 (φ a)) := by
  simp [ev_lst, sum_range_succ, h.1.1, h.2.1, tp_sig h.1.2, tp_sig h.2.2, WW]; /-> ⊢ 0.5 * W x.1 (φ a) x.2 (φ b) + -(0.5 * W x.1 (φ b) x.2 (φ a)) = 2⁻¹ * … -/ ring
lemma anti_lst {p n} (h : ∀ t < n, tc (p + (2 * t + 1)) = -tc (p + 2 * t) ∧ ta (p + (2 * t + 1)) 0 = ta (p + 2 * t) 1 ∧ ta (p + (2 * t + 1)) 1 = ta (p + 2 * t) 0) :
    Anti (lst p (2 * n) 0) := fun F => by
  --> ⊢ (ev (lst p (2 * n) 0) fun x => F (Prod.swap x)) = -ev (lst p (2 * n) 0) F
  simp only [ev_lst]
  --> ⊢ ∑ t ∈ range (2 * n), tc (p + t) * (F (Prod.swap (tp (p + t) 0 0)) + F (Prod.swap (tp (p + t) 0 1))) = -∑ t ∈ range (2 * n), tc (p + t) * (F (tp (p + t) 0 0) + F (tp (p + t) 0 1))
  induction n with
  --> h : ∀ t < 0, tc (p + (2 * t + 1)) = -tc (p + 2 * t) ∧ ta (p + (2 * t + 1)) 0 = ta (p + 2 * t) 1 ∧ ta (p + (2 * t + 1)) 1 = ta (p + 2 * t) 0
  --> ⊢ ∑ t ∈ range (2 * 0), … = -∑ t ∈ range (2 * 0), …
  | zero => simp
  | succ n ih =>
    --> ih : (∀ t < n, tc (p + (2 * t + 1)) = -tc (p + 2 * t) ∧ ta (p + (2 * t + 1)) 0 = ta (p + 2 * t) 1 ∧ ta (p + (2 * t + 1)) 1 = ta (p + 2 * t) 0) → ∑ t ∈ range (2 * n), tc (p + t) * (F (Prod.swap (tp (p + t) 0 0)) + F (Prod.swap (tp (p + t) 0 1))) = -∑ t ∈ range (2 * n), tc (p + t) * (F (tp (p + t) 0 0) + F (tp (p + t) 0 1))
    --> h : ∀ t < n + 1, …  ⊢ ∑ t ∈ range (2 * (n + 1)), … = -∑ t ∈ range (2 * (n + 1)), …
    simp only [Nat.mul_succ, sum_range_succ, ih fun t _ => h t (by omega)]
    simp [tp, h n (by omega)]; ring
lemma lag_zero {s r p n} (hs : ON φ s) (hr : ON φ r) (h : ∀ t < n, (ta (p + t) 0 ∈ s ∨ ta (p + t) 1 ∈ r) ∧ tm (p + t) = 0) (x) :
    ev (lst p n 0) (SS (q2 φ s r x)) = 0 := (ev_lst ..).trans <| sum_eq_zero fun t i => by
  --> ⊢ tc (p + t) * (SS (q2 φ s r x) (tp (p + t) 0 0) + SS (q2 φ s r x) (tp (p + t) 0 1)) = 0
  obtain ⟨a, z⟩ := h t (mem_range.1 i)
  --> a : ta (p + t) 0 ∈ s ∨ ta (p + t) 1 ∈ r;  z : tm (p + t) = 0
  have : ro (ta (p + t) 0) 1 = 0 := by ext; /-> x✝ : Space  ⊢ (ro (ta (p + t) 0) 1).f x✝ = V.f 0 x✝ -/ simp [ro1, z]
  rcases a with a | a
  --> a : ta (p + t) 0 ∈ s
  · simp [SS, tp, this, q2, show ∀ f, S (qq φ s f) (ro _ 0) = 0 from hs.z' a]
  --> a : ta (p + t) 1 ∈ r
  · simp [SS, tp, this, q2, show ∀ f, S (qq φ r f) (ro _ 0) = 0 from hr.z' a]
lemma S_sig {k l} (a : mm k = 0) (b : mm l = 0) : S (φ k) (φ l) = ov k l := by simp [φ, S_ro, a, b, Numerics.an]
lemma o_sig {k l} (o) (a : mm k = 0) (b : mm l = 0) : oform o (φ k) (φ l) = ip o k l := by simp [φ, oform_ro, Numerics.rp, a, b, Numerics.an]
lemma T_sig [h : Ops] {k l} (a : mm k = 0) (b : mm l = 0) : T (φ k) (φ l) = ip 1 k l := by simp [← o_sig 1 a b, h.b.form]
lemma h_sig [h : Ops] {k l} (a : mm k = 0) (b : mm l = 0) : hh (φ k) (φ l) = ip 2 k l := by rw [← o_sig 2 a b, h.c.form, hh_eq]; /-> ⊢ (T (φ k)) (φ l) - 14 * ((Vn cA) (φ k)) (φ l) - 8 * ((Vn cB) (φ k)) (φ l) = 1 * (T (φ k)) (φ l) + -14 * ((Vn cA) (φ k)) (φ l) + -8 * ((Vn cB) (φ k)) (φ l) + 0 * (S (φ k)) (φ l) -/ ring
lemma Ap.near {x f v e} (a : Ap x f) (h : |f 0 - v| + f 1 ≤ e) : |x - v| ≤ e := (abs_sub_le _ (f 0) _).trans (by linarith [show _ ≤ _ from a])
lemma W_sig [Nodes] {a b c d v e} (h : |er 0 0 0 a b c d - v| + er 1 0 0 a b c d ≤ e) (l : a < 4 ∧ b < 4 ∧ c < 4 ∧ d < 4 := by decide) :
    |W (φ a) (φ b) (φ c) (φ d) - v| ≤ e := KW0 ▸ (er0 0 mm4 mm4 mm4 mm4).near h
lemma sqle {a b : ℝ} (h : a ≤ b ^ 2) (p : 0 ≤ b := by norm_num) : √a ≤ b := Real.sqrt_le_iff.2 ⟨p, h⟩
lemma a_hfit {o k f e ε} (h : IsOp o 1 (-14) (-8) e) (n : k < 4 ∧ mm f = 0 ∧ √(Numerics.hfit o k f) ≤ ε) :
    Sm OM (fun x => hh x (φ k) + e * S x (φ k) - S x (φ f)) ε :=
  ((sm_hfit o (mm4 n.1) n.2.1).le n.2.2).cg fun x => by simp only [h.form, hh_eq, φ]; /-> ⊢ (T x) (ro k 0) - 14 * ((Vn cA) x) (ro k 0) - 8 * ((Vn cB) x) (ro k 0) + e * (S x) (ro k 0) - (S x) (ro f 0) = 1 * (T x) (ro k 0) + -14 * ((Vn cA) x) (ro k 0) + -8 * ((Vn cB) x) (ro k 0) + e * (S x) (ro k 0) - (S x) (ro f 0) -/ ring
lemma a_wfit [Nodes] {p a b k f ε} (h : (tc p = 1 ∧ ta p 0 = a ∧ ta p 1 = b ∧ a < 4) ∧ k < 4 ∧ mm f = 0 ∧ pn 0 0 p 1 0 0 k f 1 ≤ ε) :
    Sm S1 (fun x => W x (φ a) (φ b) (φ k) - S x (φ f)) ε :=
  ((sm_pn (mm4 h.2.1) h.2.2.1 ..).le h.2.2.2).cg fun x => by simp [ev_lst, h.1.1, tp_sig h.1.2, KW0, W_sw x, φ]
lemma a_lin {i0 i1 i2 i3 i4 i5 i6 i7 i8 i9 x0 x1 x2 x3 x4 x5 x6 x7 x8 x9} {ε : ℝ} (h : mm i0 + mm i1 + mm i2 + mm i3 + mm i4 + mm i5 + mm i6 + mm i7 + mm i8 + mm i9 = 0 ∧
    √(Numerics.lin i0 i1 i2 i3 i4 i5 i6 i7 i8 i9 x0 x1 x2 x3 x4 x5 x6 x7 x8 x9) ≤ ε) :
    Sm S1 (fun x => x0 * S x (φ i0) + x1 * S x (φ i1) + x2 * S x (φ i2) + x3 * S x (φ i3) + x4 * S x (φ i4) + x5 * S x (φ i5) + x6 * S x (φ i6) +
      x7 * S x (φ i7) + x8 * S x (φ i8) + x9 * S x (φ i9)) ε := by
  have := sm_lin [(x0, i0), (x1, i1), (x2, i2), (x3, i3), (x4, i4), (x5, i5), (x6, i6), (x7, i7), (x8, i8), (x9, i9)] (by have := h.1; simp; /-> this : mm i0 + mm i1 + mm i2 + mm i3 + mm i4 + mm i5 + mm i6 + mm i7 + mm i8 + mm i9 = 0  ⊢ mm i0 = 0 ∧ mm i1 = 0 ∧ mm i2 = 0 ∧ mm i3 = 0 ∧ mm i4 = 0 ∧ mm i5 = 0 ∧ mm i6 = 0 ∧ mm i7 = 0 ∧ mm i8 = 0 ∧ mm i9 = 0 -/ omega)
  --> this : Sm S1 (fun x => ev [(x0, i0), (x1, i1), (x2, i2), (x3, i3), (x4, i4), (x5, i5), (x6, i6), (x7, i7), (x8, i8), (x9, i9)] fun k => (S x) (ro k 0)) √(quad 53 53 fun s e => (ev [(x0, i0), (x1, i1), (x2, i2), (x3, i3), (x4, i4), (x5, i5), (x6, i6), (x7, i7), (x8, i8), (x9, i9)] fun k => vF k s e) ^ 2)
  simp only [ev_cons, ev_nil, add_zero, ← add_assoc] at this
  exact this.le (le_of_eq_of_le (by simp only [Numerics.lin, v1_eq]; rfl) h.2)
def N1 (μ : ℝ) (f g : V) : ℝ := T f g + μ * S f g
lemma pN1 (τ : ℝ) : PSD (N1 (τ ^ 4)) := pT.add (pS.cmul (by positivity))
lemma Sm.s1 {F a} (p : Sm S1 F a) (τ : ℝ) (h : 0 < τ := by norm_num) : Sm (N1 (τ ^ 4)) F (a * (1 / τ ^ 2)) :=
  p.mon _ (by positivity) (pT.cmul (c := 1 / τ ^ 4) (by positivity)) fun x y => by simp only [N1]; field_simp; /-> ⊢ (T x) y + τ ^ 4 * (S x) y = τ ^ 4 * (S x) y + (T x) y -/ ring
lemma Sm.o1 {F a} (p : Sm OM F a) (τ : ℝ) (h : 0 < τ := by norm_num) : Sm (N1 (τ ^ 4)) F (a * (1.2 / τ)) :=
  p.mon _ (by positivity) ((((pKato cA (1.44 * τ ^ 2)).add (pKato cB (1.44 * τ ^ 2))).add (pT.cmul (c := 0.0736) (by norm_num))).cmul
    (c := 1 / (1.44 * τ ^ 2)) (by positivity)) fun x y => by simp only [N1, OM]; field_simp; /-> ⊢ 1.2 ^ 2 * ((T x) y + τ ^ 4 * (S x) y) * 1.44 * 2 = τ ^ 2 * (((Vn cA) x) y + ((Vn cB) x) y) * 1.44 * 2 + ((T x) y * 2 + τ ^ 4 * (S x) y * 1.44 ^ 2 - τ ^ 2 * ((Vn cA) x) y * 1.44 * 2 + ((T x) y * 2 + τ ^ 4 * (S x) y * 1.44 ^ 2 - τ ^ 2 * ((Vn cB) x) y * 1.44 * 2) + (T x) y * 2 * 736e-4) -/ ring
/-- The potential of orbital `m` is at most `t ^ 2`. -/
structure Sup (k : ℕ) (t : ℝ) : Prop where
  m : mm k = 0
  n : S (φ k) (φ k) = 1
  p : 0 ≤ t
  j : PSD fun a b => t ^ 2 * S a b - W a b (φ k) (φ k)
def Near (G : FS V2) (p n s : ℕ) (χ : ℝ) : Prop := nm SS (G ++ sm (-1) (lst p n s)) ≤ χ ∧ bil (N2 10) G G ≤ 1
variable {G G' : FS V2} {p n s q l r : ℕ} {χ χ' b b' τ : ℝ}
lemma Near.flp (h : Near G p n 0 χ) : Near (flp G) p n 1 χ :=
  ⟨by simpa [nm, bil, lst_flp, SS_sw] using h.1, by simpa [bil, N2, SS_sw, add_comm (TS (Prod.swap _) _)] using! h.2⟩
section
variable {σ ρ : Finset ℕ} {an : Prop} {ka kb pA nA pB nB : ℕ} {ref : FS V2} {e ε H L0 dL : ℝ}
  (h : Good σ ρ an ka kb ref (lst pA nA 0) (lst pB nB 0) (lst p n 0) e τ ε χ H L0 dL G)
include h
lemma Good.cg {F F' : V2 → ℝ} (e : ∀ a b, F (qq φ σ a, qq φ ρ b) = F' (qq φ σ a, qq φ ρ b)) : ev G F = ev G F' := by
  obtain ⟨g, rfl, -⟩ := h.virt; /-> g : FS V2;  h : Good σ ρ an ka kb ref (lst pA nA 0) (lst pB nB 0) (lst p n 0) e✝ τ ε χ H L0 dL (push g (fun x => 1) (q2 φ σ ρ))  ⊢ ev (push g (fun x => 1) (q2 φ σ ρ)) F = ev (push g (fun x => 1) (q2 φ σ ρ)) F' -/ simp [q2, e]
lemma Good.acg (a : an) (z : σ = ρ) {F F' : V2 → ℝ}
    (e : ∀ a b, F (qq φ σ a, qq φ σ b) - F (qq φ σ b, qq φ σ a) = F' (qq φ σ a, qq φ σ b) - F' (qq φ σ b, qq φ σ a)) : ev G F = ev G F' := by
  obtain ⟨g, rfl, -, k⟩ := h.virt; subst z
  --> g : FS V2;  k : an → Anti g
  --> h : Good σ σ an ka kb ref (lst pA nA 0) (lst pB nB 0) (lst p n 0) e✝ τ ε χ H L0 dL (push g (fun x => 1) (q2 φ σ σ))
  --> ⊢ ev (push g (fun x => 1) (q2 φ σ σ)) F = ev (push g (fun x => 1) (q2 φ σ σ)) F'
  have x := k a fun x => F (q2 φ σ σ x); have y := k a fun x => F' (q2 φ σ σ x); have w := ev_congr (d := g) fun x => e x.1 x.2
  --> x : (ev g fun x => F (q2 φ σ σ (Prod.swap x))) = -ev g fun x => F (q2 φ σ σ x)
  --> y : (ev g fun x => F' (q2 φ σ σ (Prod.swap x))) = -ev g fun x => F' (q2 φ σ σ x)
  --> w : (ev g fun x => F ((qq φ σ) x.1, (qq φ σ) x.2) - F ((qq φ σ) x.2, (qq φ σ) x.1)) = ev g fun x => F' ((qq φ σ) x.1, (qq φ σ) x.2) - F' ((qq φ σ) x.2, (qq φ σ) x.1)
  simp [q2, ev_sub] at x y w ⊢; linarith
lemma Good.kin [Ops] (u : sf 0 p n 0 p n 0 ≤ b ^ 2) (c : 0 ≤ b ∧ χ + b ≤ 1 / 80 ∧ 0 ≤ e ∧ ε ≤ 1 / 100 ∧ dL - L0 ≤ 1 / 20 ∧ τ ^ 4 ≤ 1000) : Near G p n 0 χ := by
  obtain ⟨b0, c1, e0, c2, c3, c4⟩ := c
  --> b0 : 0 ≤ b;  c1 : χ + b ≤ 1 / 80;  e0 : 0 ≤ e;  c2 : ε ≤ 1 / 100;  c3 : dL - L0 ≤ 1 / 20
  --> c4 : τ ^ 4 ≤ 1000
  have n := pSS.nm (e := G) (((((pSS.sm _).le h.near).add ((pSS.sm _).le (nm_le ((sf0 ..).trans_le u) b0))).le c1).cg (by simp))
  --> h : Good σ ρ an ka kb ref (lst pA nA 0) (lst pB nB 0) (lst p n✝ 0) e τ ε χ H L0 dL G
  --> u : sf 0 p n✝ 0 p n✝ 0 ≤ b ^ 2;  n : bil SS G G ≤ (1 / 80) ^ 2  ⊢ Near G p n✝ 0 χ
  have a := aF_ge e0 G; have j := ((pJt (φ ka) (φ kb)).add ((pJt (φ ka) (φ kb)).comp Prod.swap)).le (L := aJ e (φ ka) (φ kb)) (fun _ _ => rfl) G
  --> a : bil (N2 0) G G ≤ 2 * bil (aF e) G G + 1936 * bil SS G G
  --> j : bil (aF e) G G ≤ bil (aJ e (φ ka) (φ kb)) G G
  have en := (abs_le.1 h.en).1
  --> en : -dL ≤ bil (aJ e (φ ka) (φ kb)) G G + 2 * bil WW ref G - L0
  have : 0 ≤ -2 * (bil (aJ e (φ ka) (φ kb)) G G + bil WW G ref) + 1 / 50 * bil (N2 (τ ^ 4)) G G + (1 / 100) ^ 2 / (1 / 50) := by
    obtain ⟨g, rfl, -⟩ := h.virt
    --> g : FS V2
    --> h : Good σ ρ an ka kb ref (lst pA nA 0) (lst pB nB 0) (lst p n✝ 0) e τ ε χ H L0 dL (push g (fun x => 1) (q2 φ σ ρ))
    --> n : bil SS (push g (fun x => 1) (q2 φ σ ρ)) (push g (fun x => 1) (q2 φ σ ρ)) ≤ (1 / 80) ^ 2
    --> a : bil (N2 0) (push g (fun x => 1) (q2 φ σ ρ)) (push g (fun x => 1) (q2 φ σ ρ)) ≤ 2 * bil (aF e) (push g (fun x => 1) (q2 φ σ ρ)) (push g (fun x => 1) (q2 φ σ ρ)) + 1936 * bil SS (push g (fun x => 1) (q2 φ σ ρ)) (push g (fun x => 1) (q2 φ σ ρ))
    --> j : bil (aF e) (push g (fun x => 1) (q2 φ σ ρ)) (push g (fun x => 1) (q2 φ σ ρ)) ≤ bil (aJ e (φ ka) (φ kb)) (push g (fun x => 1) (q2 φ σ ρ)) (push g (fun x => 1) (q2 φ σ ρ))
    --> en : -dL ≤ bil (aJ e (φ ka) (φ kb)) (push g (fun x => 1) (q2 φ σ ρ)) (push g (fun x => 1) (q2 φ σ ρ)) + 2 * bil WW ref (push g (fun x => 1) (q2 φ σ ρ)) - L0
    --> ⊢ 0 ≤ -2 * (bil (aJ e (φ ka) (φ kb)) (push g (fun x => 1) (q2 φ σ ρ)) (push g (fun x => 1) (q2 φ σ ρ)) + bil WW (push g (fun x => 1) (q2 φ σ ρ)) ref) + 1 / 50 * bil (N2 (τ ^ 4)) (push g (fun x => 1) (q2 φ σ ρ)) (push g (fun x => 1) (q2 φ σ ρ)) + (1 / 100) ^ 2 / (1 / 50)
    have := (h.res.le c2).neg.lin ((pN2 (by positivity)).comp _) g (t := 1 / 50) (by norm_num)
    --> this : 0 ≤ (2 * ev g fun x => -(ev (push g (fun x => 1) (q2 φ σ ρ)) (aJ e (φ ka) (φ kb) (q2 φ σ ρ x)) + ev ref (WW (q2 φ σ ρ x)))) + 1 / 50 * bil (fun x y => N2 (τ ^ 4) (q2 φ σ ρ x) (q2 φ σ ρ y)) g g + (1 / 100) ^ 2 / (1 / 50)
    simp only [bil, ev_push, one_mul, ev_neg, ev_add] at this ⊢; linarith
  rw [N2_eq, bil_symm pWW.1] at this
  --> this : 0 ≤ -2 * (bil (aJ e (φ ka) (φ kb)) G G + bil WW ref G) + 1 / 50 * (bil (N2 0) G G + τ ^ 4 * bil SS G G) + (1 / 100) ^ 2 / (1 / 50)
  exact ⟨h.near, by rw [N2_eq]; /-> ⊢ bil (N2 0) G G + 10 * bil SS G G ≤ 1 -/ linarith [mul_le_mul_of_nonneg_right c4 (pSS.2 G)]⟩
lemma Good.s3 [Nodes] {m f t} (o : Sup m t) (s) (c : s ≤ 1 ∧ mm f = 0 ∧ pn 0 s pA nA pB nB m f 1 ≤ b) :
    Sm S1 (fun x => ev (if s = 0 then G else flp G) (WW (x, φ m)) - S x (φ f)) ((H * 3.75 + 1e-12) * t + b) := by
  obtain ⟨c0, c1, c2⟩ := c
  --> c0 : s ≤ 1;  c1 : mm f = 0;  c2 : pn 0 s pA nA pB nB m f 1 ≤ b
  refine ((((h.w.comp fun x => if s = 0 then (x, φ m) else (φ m, x)).mon t o.p o.j fun x y => ?_).add ((sm_pn o.m c1 ..).le c2)).cg fun x => ?_)
  --> x y : V
  --> ⊢ t ^ 2 * S1 x y = WW (if s = 0 then (x, φ m) else (φ m, x)) (if s = 0 then (y, φ m) else (φ m, y)) + (t ^ 2 * (S x) y - W x y (φ m) (φ m))
  · split_ifs <;> simp [WW, W_sw (φ m)]
  --> x : V
  --> ⊢ … = ev G (WW (if s = 0 then (x, φ m) else (φ m, x))) - ev (lst pA nA 0) (WW (if s = 0 then (x, φ m) else (φ m, x))) - ev (lst pB nB 0) (SS (if s = 0 then (x, φ m) else (φ m, x))) + (((ev (lst pA nA s) fun y => KW 0 y.2 (ro m 0) x y.1) + ev (lst pB nB s) fun y => (S x) y.1 * (S y.2) (ro m 0)) - 1 * (S x) (ro f 0))
  interval_cases s <;> simp only [lst_flp, ev_flp, KW0, one_ne_zero, reduceIte] <;> unfold WW SS φ <;>
    simp only [Prod.fst_swap, Prod.snd_swap, W_12 _ (ro m 0), W_sw (ro m 0), S_symm _ (ro m 0), mul_comm (S (ro m 0) _)] <;> ring
lemma Good.inv (a : ∀ m ∈ σ, m < 4) (b : ∀ m ∈ ρ, m < 4) : Inv G := by
  obtain ⟨g, rfl, i, -⟩ := h.virt
  --> g : FS V2
  --> h : Good σ ρ an ka kb ref (lst pA nA 0) (lst pB nB 0) (lst p n 0) e τ ε χ H L0 dL (push g (fun x => 1) (q2 φ σ ρ))
  --> i : Inv g  ⊢ Inv (push g (fun x => 1) (q2 φ σ ρ))
  have k : ∀ σ : Finset ℕ, (∀ m ∈ σ, m < 4) → ∀ g, Inv g → Inv (push g (fun _ => 1) fun x => (qq φ σ x.2, x.1)) := fun σ a g i R e θ y z => by
    --> a✝ : ∀ m ∈ σ✝, m < 4
    --> h : Good σ✝ ρ an ka kb ref (lst pA nA 0) (lst pB nB 0) (lst p n 0) e✝ τ ε χ H L0 dL (push g✝ (fun x => 1) (q2 φ σ✝ ρ))
    --> i✝ : Inv g✝;  R : Space ≃ₗᵢ[ℝ] Space;  θ : ℝ;  y : Sym R e θ;  z : P2
    --> ⊢ fn (push g (fun x => 1) fun x => ((qq φ σ) x.2, x.1)) (R z.1, R z.2) = fn (push g (fun x => 1) fun x => ((qq φ σ) x.2, x.1)) z
    have : ∀ z : P2, fn (push g (fun _ => 1) fun x => (qq φ σ x.2, x.1)) z = fn g (z.2, z.1) - ∑ m ∈ σ, (φ m).f z.1 * ∫ x, (φ m).f x * fn g (z.2, x) := fun z => by
      --> ⊢ … = fn g (z.2, z.1) - ∑ m ∈ σ, (φ m).f z.1 * ∫ (x : Space), (φ m).f x * fn g (z.2, x)
      simp only [fn, ← ev_mul ((φ _).f _), fun m => (ev_int g fun p => (((φ m).b.m00 (p.2.b.cmul (p.1 z.2)) 4).i0)).2, ev_push, ← ev_sum, ← ev_sub]
      --> ⊢ (ev g fun x => 1 * (((qq φ σ) x.2).f z.1 * x.1.f z.2)) = ev g fun x => x.1.f z.2 * x.2.f z.1 - ∑ i ∈ σ, (φ i).f z.1 * ∫ (a : Space), (φ i).f a * (x.1.f z.2 * x.2.f a)
      refine ev_congr fun p => ?_
      --> h : Good σ✝ ρ an ka kb ref (lst pA nA 0) (lst pB nB 0) (lst p✝ n 0) e✝ τ ε χ H L0 dL (push g✝ (fun x => 1) (q2 φ σ✝ ρ))
      --> p : V2
      --> ⊢ 1 * (((qq φ σ) p.2).f z.1 * p.1.f z.2) = p.1.f z.2 * p.2.f z.1 - ∑ i ∈ σ, (φ i).f z.1 * ∫ (a : Space), (φ i).f a * (p.1.f z.2 * p.2.f a)
      simp only [qq_eq, V.sub_f, V.sum_f, V.smul_f, mul_left_comm _ (p.1.f _), integral_const_mul, S_eq, one_mul, sub_mul, sum_mul]; /-> ⊢ p.2.f z.1 * p.1.f z.2 - ∑ i ∈ σ, (∫ (x : Space), (φ i).f x * p.2.f x) * (φ i).f z.1 * p.1.f z.2 = p.1.f z.2 * p.2.f z.1 - ∑ x ∈ σ, p.1.f z.2 * ((φ x).f z.1 * ∫ (a : Space), (φ x).f a * p.2.f a) -/ congr 1 <;> sring
    --> this : ∀ (z : P2), fn (push g (fun x => 1) fun x => ((qq φ σ) x.2, x.1)) z = fn g (z.2, z.1) - ∑ m ∈ σ, (φ m).f z.1 * ∫ (x : Space), (φ m).f x * fn g (z.2, x)
    rw [this, this, i R e θ y (z.2, z.1)]
    --> ⊢ fn g (z.2, z.1) - ∑ m ∈ σ, (φ m).f (R z.1, R z.2).1 * ∫ (x : Space), (φ m).f x * fn g ((R z.1, R z.2).2, x) = fn g (z.2, z.1) - ∑ m ∈ σ, (φ m).f z.1 * ∫ (x : Space), (φ m).f x * fn g (z.2, x)
    refine congrArg _ (sum_congr rfl fun m h => ?_)
    --> m : ℕ;  h : m ∈ σ
    --> ⊢ (φ m).f (R z.1, R z.2).1 * ∫ (x : Space), (φ m).f x * fn g ((R z.1, R z.2).2, x) = (φ m).f z.1 * ∫ (x : Space), (φ m).f x * fn g (z.2, x)
    rw [← R.measurePreserving.integral_comp R.toHomeomorph.measurableEmbedding]
    --> ⊢ (φ m).f (R z.1, R z.2).1 * ∫ (x : Space), (φ m).f (R x) * fn g ((R z.1, R z.2).2, R x) ∂volume = …
    simp only [y.sig (mm4 (a m h)), fun x => i R e θ y (z.2, x)]
  --> k : ∀ (σ : Finset ℕ), (∀ m ∈ σ, m < 4) → ∀ (g : FS V2), Inv g → Inv (push g (fun x => 1) fun x => ((qq φ σ) x.2, x.1))
  simpa [Inv, fn, q2] using k σ a _ (k ρ b g i)
end
variable [Ops] [Nodes]
lemma Near.S (h : Near G p n s χ) (u : √(sf 0 p n s p n s) ≤ b) : Sm SS (fun x => ev G (SS x)) (χ + b) :=
  (((pSS.sm _).le h.1).add ((pSS.sm (lst p n s)).le (by rwa [nm, sf0]))).cg (by simp)
def Jk (m k : ℕ) (x y : V2) : ℝ := W x.1 y.1 (φ m) (φ k) * S x.2 y.2
def Kk (m k : ℕ) (x y : V2) : ℝ := W x.1 (φ m) y.1 (φ k) * S x.2 y.2
section
variable {m k : ℕ} {t u : ℝ}
lemma pKk (m) : PSD (Kk m m) := (pCoul.comp fun x : V2 => (x.1, φ m)).mul (pS.comp _)
lemma sm_Kk (m k e) : Sm (Kk m m) (fun x => ev e (Kk m k x)) (nm (Kk k k) e) := by
  have := (((pCoul.comp fun x : V2 × V => (x.1.1, x.2)).mul (pS.comp fun x : V2 × V => x.1.2)).sm (push e (fun _ => 1) fun x => (x, φ k))).comp fun x => (x, φ m)
  simpa only [ev_push, one_mul, nm, bil_push] using! this
lemma pJK (m) : PSD fun f g => W f g (φ m) (φ m) - W f (φ m) g (φ m) := ⟨fun f g => by simp only [W_12 f g, W_sw f (φ m)], fun d => by
  --> ⊢ 0 ≤ bil (fun f g => W f g (φ m) (φ m) - W f (φ m) g (φ m)) d d
  have := pWW.2 (push d (fun _ => 1) (fun f => (f, φ m)) ++ push d (fun _ => -1) fun f => (φ m, f))
  --> this : 0 ≤ bil WW ((push d (fun x => 1) fun f => (f, φ m)) ++ push d (fun x => -1) fun f => (φ m, f)) ((push d (fun x => 1) fun f => (f, φ m)) ++ push d (fun x => -1) fun f => (φ m, f))
  simp only [bil_app_l, bil_app_r, bil_push, bil_mul, WW, W_sw (φ m) (φ m), W_34 _ (φ m) (φ m), W_12 (φ m)] at this
  --> this : 0 ≤ 1 * 1 * bil (fun x y => W x y (φ m) (φ m)) d d + -1 * 1 * bil (fun x y => W y (φ m) x (φ m)) d d + (1 * -1 * bil (fun x y => W x (φ m) y (φ m)) d d + -1 * -1 * bil (fun x y => W x y (φ m) (φ m)) d d)
  rw [bil_sub]; /-> ⊢ 0 ≤ bil (fun f g => W f g (φ m) (φ m)) d d - bil (fun f g => W f (φ m) g (φ m)) d d -/ linarith [bil_congr (d := d) (e := d) fun f g : V => W_sw g (φ m) f (φ m)]⟩
lemma Sup.K (o : Sup m t) (e) : nm (Kk m m) e ≤ t * nm SS e := nm_mono o.p <| by
  --> ⊢ bil (Kk m m) e e ≤ t ^ 2 * bil SS e e
  rw [← bil_mul]; /-> ⊢ bil (Kk m m) e e ≤ bil (fun x y => t ^ 2 * SS x y) e e -/ exact (((o.j.add (pJK m)).comp Prod.fst).mul (pS.comp Prod.snd)).le (fun x y => by simp only [SS, Kk]; ring) e
lemma Sup.Ku (o : Sup m t) (c : √(kx 0 p n s p n s m m + kx 1 p n s p n s m m) ≤ b) : nm (Kk m m) (lst p n s) ≤ b :=
  (Real.sqrt_le_sqrt (kx_ap o.m o.m ..).both.2).trans c
lemma Near.K (h : Near G p n s χ) (o : Sup k t) (c : √(kx 0 p n s p n s k k + kx 1 p n s p n s k k) ≤ b) (m) :
    Sm (Kk m m) (fun x => ev G (Kk m k x)) (t * χ + b) :=
  (((sm_Kk m k _).le ((o.K _).trans (mul_le_mul_of_nonneg_left h.1 o.p))).add ((sm_Kk m k _).le (o.Ku c))).cg (by simp)
lemma Sup.toN (o : Sup m t) {F} (h : Sm (Kk m m) F b) (τ : ℝ) (p : 0 < τ := by norm_num) : Sm (N2 (τ ^ 4)) F (b * (0.85 / τ)) :=
  h.mon _ (by positivity) (((((((pJ1 o.n (1.445 * τ ^ 2)).add (pT.cmul (c := 0.0440125) (by norm_num))).cmul (c := 1 / (1.445 * τ ^ 2)) (by positivity)).add
    (pJK m)).comp Prod.fst).mul (pS.comp Prod.snd)).add ((pTS.comp Prod.swap).cmul (sq_nonneg (0.85 / τ)))) fun x y => by
      --> ⊢ (0.85 / τ) ^ 2 * N2 (τ ^ 4) x y = Kk m m x y + ((1 / (1.445 * τ ^ 2) * ((T x.1) y.1 + (1.445 * τ ^ 2) ^ 2 / 2 * (S x.1) y.1 - 1.445 * τ ^ 2 * W x.1 y.1 (φ m) (φ m) + 440125e-7 * (T x.1) y.1) + (W x.1 y.1 (φ m) (φ m) - W x.1 (φ m) y.1 (φ m))) * (S x.2) y.2 + (0.85 / τ) ^ 2 * TS (Prod.swap x) (Prod.swap y))
      simp only [N2, Kk, TS, SS]; field_simp; ring
lemma near2 {K A : V2 → V2 → ℝ} {L} {u u' : FS V2} {x y a c v e : ℝ} (h1 : Sm K (fun x => ev G' (A x)) a) (h2 : nm K (G ++ sm (-1) u) ≤ x)
    (h3 : Sm L (fun y => ev u (A · y)) c) (h4 : nm L (G' ++ sm (-1) u') ≤ y) (h5 : |bil A u u' - v| ≤ e) : |bil A G G' - v| ≤ a * x + c * y + e :=
  le_of_eq_of_le (congrArg _ (by simp only [ev_app, ev_sm, bil, ← ev_comm u _ A, ev_add, ev_mul]; ring)) (abs_add_le' (abs_add_le' (h1.at h2) (h3.at h4)) h5)
lemma Near.eK (h : Near G p n s χ) (h' : Near G' q l r χ') (o : Sup m t) (o' : Sup k u) (c : √(kx 0 p n s p n s m m + kx 1 p n s p n s m m) ≤ b)
    (c' : √(kx 0 q l r q l r k k + kx 1 q l r q l r k k) ≤ b') {v e} (d : |kx 0 p n s q l r m k - v| + kx 1 p n s q l r m k ≤ e) :
    |bil (Kk m k) G G' - v| ≤ (u * χ' + b') * (t * χ) + b * (u * χ') + e :=
  near2 (h'.K o' c' m) ((o.K _).trans (mul_le_mul_of_nonneg_left h.1 o.p))
    (((sm_Kk k m _).le (o.Ku c)).cg fun y => ev_congr fun x => by simp only [Kk, W_sw x.1, S_symm x.2])
    ((o'.K _).trans (mul_le_mul_of_nonneg_left h'.1 o'.p)) ((kx_ap o.m o'.m ..).near d)
lemma Sup.Ju (o : Sup m t) (o' : Sup k u) {w : ℝ} (c : 0 < w ∧ √((er 0 0 0 m k m k + er 1 0 0 m k m k) * (sf 1 p n s p n s / w + w / 2 * sf 0 p n s p n s)) ≤ b) :
    Sm SS (fun x => ev (lst p n s) (Jk m k x)) b := by
  have l : W (φ m) (φ k) (φ m) (φ k) ≤ _ := KW0 ▸ (er0 0 o.m o'.m o.m o'.m).both.2
  --> l : W (φ m) (φ k) (φ m) (φ k) ≤ er 0 0 0 m k m k + er 1 0 0 m k m k
  obtain ⟨w0, c⟩ := c
  --> w0 : 0 < w
  --> c : √((er 0 0 0 m k m k + er 1 0 0 m k m k) * (sf 1 p n s p n s / w + w / 2 * sf 0 p n s p n s)) ≤ b
  generalize er 0 0 0 m k m k + er 1 0 0 m k m k = K at l c
  --> K : ℝ;  l : W (φ m) (φ k) (φ m) (φ k) ≤ K
  --> c : √(K * (sf 1 p n s p n s / w + w / 2 * sf 0 p n s p n s)) ≤ b
  have K0 := (pCoul.at (φ m, φ k)).trans l
  --> K0 : 0 ≤ K
  refine (ten S (K • (w⁻¹ • T + (w / 2) • S)) (JW (φ m) (φ k)) pS (((pT.cmul (by positivity)).add (pS.cmul (by positivity))).cmul K0) (fun x a => ?_) _).le
    (le_of_eq_of_le (congrArg Real.sqrt ?_) c)
  --> x a : V  ⊢ ((JW (φ m) (φ k)) x) a ^ 2 ≤ (S x) x * ((K • (w⁻¹ • T + (w / 2) • S)) a) a
  · have c1 := pCoul.cs [(1, (x, a))] [(1, (φ m, φ k))]; have c2 := pWW.2 [(1, (x, a)), (-1, (a, x))]; have c3 := (pKW w).at (a, x)
    --> c1 : bil (fun x y => W x.1 x.2 y.1 y.2) [(1, x, a)] [(1, φ m, φ k)] ^ 2 ≤ bil (fun x y => W x.1 x.2 y.1 y.2) [(1, x, a)] [(1, x, a)] * bil (fun x y => W x.1 x.2 y.1 y.2) [(1, φ m, φ k)] [(1, φ m, φ k)]
    --> c2 : 0 ≤ bil WW [(1, x, a), (-1, a, x)] [(1, x, a), (-1, a, x)]
    --> c3 : 0 ≤ TS (a, x) (a, x) + w ^ 2 / 2 * SS (a, x) (a, x) - w * WW (a, x) (a, x)
    simp [bil, WW, TS, SS, W_sw x x, W_12 a x, W_34 x a a x] at c1 c2 c3 ⊢
    --> c1 : W x a (φ m) (φ k) ^ 2 ≤ W x a x a * W (φ m) (φ k) (φ m) (φ k);  c2 : W x a x a ≤ W a a x x
    --> c3 : w * W a a x x ≤ (T a) a * (S x) x + w ^ 2 / 2 * ((S a) a * (S x) x)
    --> ⊢ W x a (φ m) (φ k) ^ 2 ≤ (S x) x * (K * (w⁻¹ * (T a) a) + K * (w / 2 * (S a) a))
    have : W x a x a ≤ S x x * (w⁻¹ * T a a + w / 2 * S a a) := by field_simp; /-> ⊢ W x a x a * w * 2 ≤ (S x) x * ((T a) a * 2 + w ^ 2 * (S a) a) -/ nlinarith
    linarith [mul_le_mul_of_nonneg_left l (pCoul.at (x, a)), mul_le_mul_of_nonneg_left this K0]
  --> ⊢ bil (fun x y => ((K • (w⁻¹ • T + (w / 2) • S)) x.1) y.1 * (S x.2) y.2) (lst p n s) (lst p n s) = K * (sf 1 p n s p n s / w + w / 2 * sf 0 p n s p n s)
  · simp only [← sf_eq, Ops.a.form, Ops.b.form, div_eq_inv_mul _ w, ← bil_mul, ← bil_add]; /-> ⊢ … = bil (fun x y => K * (w⁻¹ * ((1 * (T x.1) y.1 + 0 * ((Vn cA) x.1) y.1 + 0 * ((Vn cB) x.1) y.1 + 0 * (S x.1) y.1) * (S x.2) y.2) + w / 2 * ((0 * (T x.1) y.1 + 0 * ((Vn cA) x.1) y.1 + 0 * ((Vn cB) x.1) y.1 + 1 * (S x.1) y.1) * (S x.2) y.2))) (lst p n s) (lst p n s) -/ exact bil_congr fun x y => by simp; /-> x y : V2  ⊢ (K * (w⁻¹ * (T x.1) y.1) + K * (w / 2 * (S x.1) y.1)) * (S x.2) y.2 = K * (w⁻¹ * ((T x.1) y.1 * (S x.2) y.2) + w / 2 * ((S x.1) y.1 * (S x.2) y.2)) -/ ring
lemma Near.J (h : Near G p n s χ) (o : Sup m t) (o' : Sup k u) (c : Sm SS (fun x => ev (lst p n s) (Jk m k x)) b) :
    Sm SS (fun x => ev G (Jk m k x)) (t * u * χ + b) := by
  have z := mul_nonneg o.p o'.p
  --> z : 0 ≤ t * u
  refine (((ten Sol.S ((t * u) ^ 2 • Sol.S) (JW (φ m) (φ k)) pS (pS.cmul (sq_nonneg _)) (fun x a => ?_) _).le
    ((nm_mono z (by rw [← bil_mul]; exact (bil_congr fun _ _ => by simp [SS, mul_assoc]).le)).trans (mul_le_mul_of_nonneg_left h.1 z))).add c).cg (by unfold Jk; /-> ⊢ ∀ (x : V2), (ev G fun y => W x.1 y.1 (φ m) (φ k) * (Sol.S x.2) y.2) = (ev (G ++ sm (-1) (lst p n s)) fun y => ((JW (φ m) (φ k)) x.1) y.1 * (Sol.S x.2) y.2) + ev (lst p n s) fun y => W x.1 y.1 (φ m) (φ k) * (Sol.S x.2) y.2 -/ simp)
  --> x a : V  ⊢ ((JW (φ m) (φ k)) x) a ^ 2 ≤ (Sol.S x) x * (((t * u) ^ 2 • Sol.S) a) a
  have c1 := pWW.cs [(1, (x, φ m))] [(1, (a, φ k))]
  --> c1 : bil WW [(1, x, φ m)] [(1, a, φ k)] ^ 2 ≤ bil WW [(1, x, φ m)] [(1, x, φ m)] * bil WW [(1, a, φ k)] [(1, a, φ k)]
  simp [bil, WW] at c1 ⊢
  --> c1 : W x a (φ m) (φ k) ^ 2 ≤ W x x (φ m) (φ m) * W a a (φ k) (φ k)
  --> ⊢ W x a (φ m) (φ k) ^ 2 ≤ (Sol.S x) x * ((t * u) ^ 2 * (Sol.S a) a)
  linarith [mul_le_mul (sub_nonneg.1 (o.j.at x)) (sub_nonneg.1 (o'.j.at a)) ((pJ _).at a) (mul_nonneg (sq_nonneg t) (S_nn x))]
lemma Near.eJ (h : Near G p n s χ) (h' : Near G' q l r χ') (o : Sup m t) (o' : Sup k u) (c : Sm SS (fun x => ev (lst p n s) (Jk m k x)) b)
    (c' : Sm SS (fun x => ev G' (Jk m k x)) b') {v e} (d : |jf 0 0 p n s q l r m k - v| + jf 1 0 p n s q l r m k ≤ e) :
    |bil (Jk m k) G G' - v| ≤ b' * χ + b * χ' + e :=
  near2 c' h.1 (c.cg fun y => ev_congr fun x => by simp only [Jk, W_12 x.1, S_symm x.2]) h'.1
    (by simpa only [KW0, W_sw (ro m 0)] using! (jf_ap o.m o'.m ..).near d)
lemma Near.eS (h : Near G p n s χ) (h' : Near G' q l r χ') (c : √(sf 0 p n s p n s) ≤ b) (c' : Sm SS (fun x => ev G' (SS x)) b') {v e}
    (d : |sf 0 p n s q l r - v| ≤ e) : |bil SS G G' - v| ≤ b' * χ + b * χ' + e :=
  near2 c' h.1 (((pSS.sm (lst p n s)).le (by rwa [nm, sf0])).cg fun y => ev_congr fun x => pSS.1 ..) h'.1 (by rwa [sf0])
variable {X : Type}
def K3 (μ : ℝ) (f g h : X → V) (x y : X) : ℝ := N2 μ (f x, h x) (f y, h y) * S (g x) (g y) + SS (f x, h x) (f y, h y) * T (g x) (g y)
def Tk (k : ℕ) (a b c : V) (y : V2) : ℝ := W a y.1 c (φ k) * S b y.2
lemma Near.T (h : Near G p n s χ) (o : Sup k t) {f} {w nf : ℝ} (c : mm f = 0 ∧ √(ov f f) ≤ nf ∧
    √(jf 0 0 p n s p n s k k + jf 1 0 p n s p n s k k - 2 * (sf 0 p n s p n s * ov k f + w * sf 0 p n s q l s) + (jf 0 1 p n s p n s f f + jf 1 1 p n s p n s f f) +
      2 * (w * jf 0 1 p n s q l s f k + |w| * jf 1 1 p n s q l s f k) + w ^ 2 * (jf 0 1 q l s q l s k k + jf 1 1 q l s q l s k k)) ≤ b)
    (τ : ℝ) (A B C : X → V) (z : ∀ x, Sol.S (C x) (φ k) = 0) (τ0 : 0 < τ := by norm_num) :
    Sm (K3 (τ ^ 4) A B C) (fun x => ev G (Tk k (A x) (B x) (C x)) - ev G (SS (A x, B x)) * Sol.S (C x) (φ f)) ((b + t * χ) * (0.71 / τ) + χ * nf * (1 / τ ^ 2)) := by
  let U := fun (d : FS V2) k => push d (fun _ => 1) fun x => ((x.1, φ k), x.2)
  have s1 := (sm_raw (pS.comp (Prod.snd : V2 × V → V)) Prod.fst (U (lst p n s) k) (U (lst p n s) f ++ sm w (U (lst q l s) k))).le
    ((Real.sqrt_le_sqrt ?_).trans c.2.2)
  swap
  · have e1 := (jf_ap o.m o.m 0 p n s p n s).both.2; have e2 := (jf_ap c.1 c.1 1 p n s p n s).both.2
    --> e1 : bil (fun x y => KW 0 (ro k 0) (ro k 0) x.1 y.1 * (Sol.S x.2) y.2) (lst p n s) (lst p n s) ≤ jf 0 0 p n s p n s k k + jf 1 0 p n s p n s k k
    --> e2 : bil (fun x y => KW 1 (ro f 0) (ro f 0) x.1 y.1 * (Sol.S x.2) y.2) (lst p n s) (lst p n s) ≤ jf 0 1 p n s p n s f f + jf 1 1 p n s p n s f f
    --> ⊢ (long)
    have e3 := ((jf_ap c.1 o.m 1 p n s q l s).cmul w).both.2; have e4 := mul_le_mul_of_nonneg_left (jf_ap o.m o.m 1 q l s q l s).both.2 (sq_nonneg w)
    --> e3 : w * bil (fun x y => KW 1 (ro f 0) (ro k 0) x.1 y.1 * (Sol.S x.2) y.2) (lst p n s) (lst q l s) ≤ Numerics.sg 0 w * jf 0 1 p n s q l s f k + Numerics.sg 1 w * jf 1 1 p n s q l s f k
    --> e4 : w ^ 2 * bil (fun x y => KW 1 (ro k 0) (ro k 0) x.1 y.1 * (Sol.S x.2) y.2) (lst q l s) (lst q l s) ≤ w ^ 2 * (jf 0 1 q l s q l s k k + jf 1 1 q l s q l s k k)
    --> ⊢ (long)
    simp only [bil_app_l, bil_app_r, bil_sm_l, bil_sm_r]
    rw [bil_symm (fun x y : V2 × V => by simp only [RR]; rw [RW_12, RW_34, S_symm]) (U (lst q l s) k) (U (lst p n s) f)]
    simp only [U, bil_push, one_mul, WW, RR, SS, W_sw _ _ (φ _), RW_sw _ _ (φ _), mul_comm _ (Sol.S (φ _) _), mul_assoc (Sol.S (φ _) _), bil_mul, ← sf0, ← S_sig o.m c.1, o.n, mul_one]
    simp only [KW0, KW1, Numerics.sg, one_ne_zero, reduceIte, ← φ.eq_1] at e1 e2 e3 e4
    --> e1 : bil (fun x y => W (φ k) (φ k) x.1 y.1 * (Sol.S x.2) y.2) (lst p n s) (lst p n s) ≤ …
    --> e2 : bil (fun x y => RW (φ f) (φ f) x.1 y.1 * (Sol.S x.2) y.2) (lst p n s) (lst p n s) ≤ …
    --> e3 : w * bil (fun x y => RW (φ f) (φ k) x.1 y.1 * (Sol.S x.2) y.2) (lst p n s) (lst q l s) ≤ w * jf 0 1 p n s q l s f k + |w| * jf 1 1 p n s q l s f k
    --> e4 : w ^ 2 * bil (fun x y => RW (φ k) (φ k) x.1 y.1 * (Sol.S x.2) y.2) (lst q l s) (lst q l s) ≤ …
    --> ⊢ (long)
    unfold SS; linarith
  --> s1 : Sm (fun x y => WW x.1 y.1 * (Sol.S x.2) y.2) (fun x => (ev (U (lst p n s) k) fun y => WW x.1 y.1 * (Sol.S x.2) y.2) - ev (U (lst p n s) f ++ sm w (U (lst q l s) k)) fun y => SS x.1 y.1 * (Sol.S x.2) y.2) b
  have s2 := (((pWW.comp Prod.fst).mul (pS.comp Prod.snd)).sm (U (G ++ sm (-1) (lst p n s)) k)).le ((nm_mono o.p (L := fun x y => Sol.S x.1.1 y.1.1 * Sol.S x.2 y.2) (by
    --> ⊢ bil (fun x y => WW x.1 y.1 * (Sol.S x.2) y.2) (U (G ++ sm (-1) (lst p n s)) k) (U (G ++ sm (-1) (lst p n s)) k) ≤ t ^ 2 * bil (fun x y => (Sol.S x.1.1) y.1.1 * (Sol.S x.2) y.2) (U (G ++ sm (-1) (lst p n s)) k) (U (G ++ sm (-1) (lst p n s)) k)
    simp only [U, bil_push, one_mul]; rw [← bil_mul]; exact ((o.j.comp Prod.fst).mul (pS.comp Prod.snd)).le (fun x y => by simp only [WW]; ring) _)).trans
    (mul_le_mul_of_nonneg_left (show _ ≤ χ by simpa only [nm, U, bil_push, one_mul] using! h.1) o.p))
  --> s2 : Sm (fun x y => WW x.1 y.1 * (Sol.S x.2) y.2) (fun x => ev (U (G ++ sm (-1) (lst p n s)) k) fun y => WW x.1 y.1 * (Sol.S x.2) y.2) (t * χ)
  have s3 := (((pSS.sm _).le h.1).comp fun x => (A x, B x)).mul (((pS.sm [(1, φ f)]).le (b := nf) (by simpa [nm, bil, S_sig c.1 c.1] using c.2.1)).comp C) (pSS.comp _) (pS.comp _)
  --> s3 : Sm (fun x y => SS (A x, B x) (A y, B y) * (Sol.S (C x)) (C y)) (fun x => ev (G ++ sm (-1) (lst p n s)) (SS (A x, B x)) * ev [(1, φ f)] fun b => (Sol.S (C x)) b) (χ * nf)
  have pt := (pSS.comp fun x => (A x, C x)).mul (pT.comp B)
  --> pt : PSD fun x y => SS (A x, C x) (A y, C y) * (Sol.T (B x)) (B y)
  refine ((((s1.add s2).comp fun x => ((A x, C x), B x)).mon _ (by positivity)
    ((((((pW2 (τ ^ 2)).cmul (sq_nonneg (0.71 / τ))).add (pWW.cmul (c := 0.0082) (by norm_num))).comp fun x => (A x, C x)).mul (pS.comp B)).add
      (pt.cmul (sq_nonneg (0.71 / τ)))) fun x y => ?_).sub (s3.mon _ (by positivity)
    (((((pN2 le_rfl).comp fun x => (A x, C x)).mul (pS.comp B)).add pt).cmul (sq_nonneg (1 / τ ^ 2))) fun x y => ?_)).cg fun x => ?_
  --> x y : X
  --> ⊢ (0.71 / τ) ^ 2 * K3 (τ ^ 4) A B C x y = WW ((A x, C x), B x).1 ((A y, C y), B y).1 * (Sol.S ((A x, C x), B x).2) ((A y, C y), B y).2 + (((0.71 / τ) ^ 2 * (N2 ((τ ^ 2) ^ 2) (A x, C x) (A y, C y) - 2 * τ ^ 2 * WW (A x, C x) (A y, C y)) + 82e-4 * WW (A x, C x) (A y, C y)) * (Sol.S (B x)) (B y) + (0.71 / τ) ^ 2 * (SS (A x, C x) (A y, C y) * (Sol.T (B x)) (B y)))
  iterate 2 simp only [K3, N2, SS]; field_simp; ring
  --> x : X
  --> ⊢ … = (((ev (U (lst p n s) k) fun y => WW ((A x, C x), B x).1 y.1 * (Sol.S ((A x, C x), B x).2) y.2) - ev (U (lst p n s) f ++ sm w (U (lst q l s) k)) fun y => SS ((A x, C x), B x).1 y.1 * (Sol.S ((A x, C x), B x).2) y.2) + ev (U (G ++ sm (-1) (lst p n s)) k) fun y => WW ((A x, C x), B x).1 y.1 * (Sol.S ((A x, C x), B x).2) y.2) - ev (G ++ sm (-1) (lst p n s)) (SS (A x, B x)) * ev [(1, φ f)] fun b => (Sol.S (C x)) b
  unfold Tk SS; simp [U, WW, z, mul_right_comm _ (Sol.S (C x) _), ev_mul' (Sol.S (C x) _)]; ring
lemma Near.KT (h : Near G p n s χ) (o : Sup k t) {f} {w nf : ℝ} (c : mm f = 0 ∧ √(ov f f) ≤ nf ∧
    √(jf 0 0 p n s p n s k k + jf 1 0 p n s p n s k k - 2 * (sf 0 p n s p n s * ov k f + w * sf 0 p n s q l s) + (jf 0 1 p n s p n s f f + jf 1 1 p n s p n s f f) +
      2 * (w * jf 0 1 p n s q l s f k + |w| * jf 1 1 p n s q l s f k) + w ^ 2 * (jf 0 1 q l s q l s k k + jf 1 1 q l s q l s k k)) ≤ b)
    (τ : ℝ) (o' : Sup m u) (C B : X → V) (z : ∀ x, Sol.S (C x) (φ k) = 0) (g : ∀ b, ev G (SS (φ m, b)) = 0) (τ0 : 0 < τ := by norm_num) :
    Sm (fun x y => N2 (τ ^ 4) (C x, B x) (C y, B y)) (fun x => ev G (Kk k m (C x, B x))) ((b + t * χ) * (0.85 / τ) + χ * nf * (1 / τ ^ 2)) := by
  let U := fun (d : FS V2) k => push d (fun _ => 1) fun x => ((x.1, φ k), x.2)
  have s1 := (sm_raw (pS.comp (Prod.snd : V2 × V → V)) Prod.fst (U (lst p n s) k) (U (lst p n s) f ++ sm w (U (lst q l s) k))).le
    ((Real.sqrt_le_sqrt ?_).trans c.2.2)
  swap
  · have e1 := (jf_ap o.m o.m 0 p n s p n s).both.2; have e2 := (jf_ap c.1 c.1 1 p n s p n s).both.2
    --> e1 : bil (fun x y => KW 0 (ro k 0) (ro k 0) x.1 y.1 * (Sol.S x.2) y.2) (lst p n s) (lst p n s) ≤ jf 0 0 p n s p n s k k + jf 1 0 p n s p n s k k
    --> e2 : bil (fun x y => KW 1 (ro f 0) (ro f 0) x.1 y.1 * (Sol.S x.2) y.2) (lst p n s) (lst p n s) ≤ jf 0 1 p n s p n s f f + jf 1 1 p n s p n s f f
    --> ⊢ (long)
    have e3 := ((jf_ap c.1 o.m 1 p n s q l s).cmul w).both.2; have e4 := mul_le_mul_of_nonneg_left (jf_ap o.m o.m 1 q l s q l s).both.2 (sq_nonneg w)
    --> e3 : w * bil (fun x y => KW 1 (ro f 0) (ro k 0) x.1 y.1 * (Sol.S x.2) y.2) (lst p n s) (lst q l s) ≤ Numerics.sg 0 w * jf 0 1 p n s q l s f k + Numerics.sg 1 w * jf 1 1 p n s q l s f k
    --> e4 : w ^ 2 * bil (fun x y => KW 1 (ro k 0) (ro k 0) x.1 y.1 * (Sol.S x.2) y.2) (lst q l s) (lst q l s) ≤ w ^ 2 * (jf 0 1 q l s q l s k k + jf 1 1 q l s q l s k k)
    --> ⊢ (long)
    simp only [bil_app_l, bil_app_r, bil_sm_l, bil_sm_r]
    rw [bil_symm (fun x y : V2 × V => by simp only [RR]; rw [RW_12, RW_34, S_symm]) (U (lst q l s) k) (U (lst p n s) f)]
    simp only [U, bil_push, one_mul, WW, RR, SS, W_sw _ _ (φ _), RW_sw _ _ (φ _), mul_comm _ (Sol.S (φ _) _), mul_assoc (Sol.S (φ _) _), bil_mul, ← sf0, ← S_sig o.m c.1, o.n, mul_one]
    simp only [KW0, KW1, Numerics.sg, one_ne_zero, reduceIte, ← φ.eq_1] at e1 e2 e3 e4
    --> e1 : bil (fun x y => W (φ k) (φ k) x.1 y.1 * (Sol.S x.2) y.2) (lst p n s) (lst p n s) ≤ …
    --> e2 : bil (fun x y => RW (φ f) (φ f) x.1 y.1 * (Sol.S x.2) y.2) (lst p n s) (lst p n s) ≤ …
    --> e3 : w * bil (fun x y => RW (φ f) (φ k) x.1 y.1 * (Sol.S x.2) y.2) (lst p n s) (lst q l s) ≤ w * jf 0 1 p n s q l s f k + |w| * jf 1 1 p n s q l s f k
    --> e4 : w ^ 2 * bil (fun x y => RW (φ k) (φ k) x.1 y.1 * (Sol.S x.2) y.2) (lst q l s) (lst q l s) ≤ …
    --> ⊢ (long)
    unfold SS; linarith
  --> s1 : Sm (fun x y => WW x.1 y.1 * (Sol.S x.2) y.2) (fun x => (ev (U (lst p n s) k) fun y => WW x.1 y.1 * (Sol.S x.2) y.2) - ev (U (lst p n s) f ++ sm w (U (lst q l s) k)) fun y => SS x.1 y.1 * (Sol.S x.2) y.2) b
  have s2 := (((pWW.comp Prod.fst).mul (pS.comp Prod.snd)).sm (U (G ++ sm (-1) (lst p n s)) k)).le ((nm_mono o.p (L := fun x y => Sol.S x.1.1 y.1.1 * Sol.S x.2 y.2) (by
    --> ⊢ bil (fun x y => WW x.1 y.1 * (Sol.S x.2) y.2) (U (G ++ sm (-1) (lst p n s)) k) (U (G ++ sm (-1) (lst p n s)) k) ≤ t ^ 2 * bil (fun x y => (Sol.S x.1.1) y.1.1 * (Sol.S x.2) y.2) (U (G ++ sm (-1) (lst p n s)) k) (U (G ++ sm (-1) (lst p n s)) k)
    simp only [U, bil_push, one_mul]; rw [← bil_mul]; exact ((o.j.comp Prod.fst).mul (pS.comp Prod.snd)).le (fun x y => by simp only [WW]; ring) _)).trans
    (mul_le_mul_of_nonneg_left (show _ ≤ χ by simpa only [nm, U, bil_push, one_mul] using! h.1) o.p))
  --> s2 : Sm (fun x y => WW x.1 y.1 * (Sol.S x.2) y.2) (fun x => ev (U (G ++ sm (-1) (lst p n s)) k) fun y => WW x.1 y.1 * (Sol.S x.2) y.2) (t * χ)
  have s3 := (((pSS.sm _).le h.1).comp fun x => (φ m, B x)).mul (((pS.sm [(1, φ f)]).le (b := nf) (by simpa [nm, bil, S_sig c.1 c.1] using c.2.1)).comp C) (pSS.comp _) (pS.comp _)
  --> s3 : Sm (fun x y => SS (φ m, B x) (φ m, B y) * (Sol.S (C x)) (C y)) (fun x => ev (G ++ sm (-1) (lst p n s)) (SS (φ m, B x)) * ev [(1, φ f)] fun b => (Sol.S (C x)) b) (χ * nf)
  refine ((((s1.add s2).comp fun x => ((φ m, C x), B x)).mon _ (by positivity)
    ((((((pJ1 o'.n (1.445 * τ ^ 2)).add (pT.cmul (c := 0.0440125) (by norm_num))).cmul (c := 1 / (1.445 * τ ^ 2)) (by positivity)).comp C).mul (pS.comp B)).add
      ((pTS.comp fun x => (B x, C x)).cmul (sq_nonneg (0.85 / τ)))) fun x y => ?_).sub (s3.mon _ (by positivity)
    (((pN2 le_rfl).comp fun x => (C x, B x)).cmul (sq_nonneg (1 / τ ^ 2))) fun x y => ?_)).cg fun x => ?_
  --> x y : X
  --> ⊢ (0.85 / τ) ^ 2 * N2 (τ ^ 4) (C x, B x) (C y, B y) = WW ((φ m, C x), B x).1 ((φ m, C y), B y).1 * (Sol.S ((φ m, C x), B x).2) ((φ m, C y), B y).2 + (1 / (1.445 * τ ^ 2) * ((Sol.T (C x)) (C y) + (1.445 * τ ^ 2) ^ 2 / 2 * (Sol.S (C x)) (C y) - 1.445 * τ ^ 2 * W (C x) (C y) (φ m) (φ m) + 440125e-7 * (Sol.T (C x)) (C y)) * (Sol.S (B x)) (B y) + (0.85 / τ) ^ 2 * TS (B x, C x) (B y, C y))
  · simp only [N2, SS, TS, WW, W_sw (φ m), Prod.swap]; field_simp; ring
  --> x y : X
  --> ⊢ (1 / τ ^ 2) ^ 2 * N2 (τ ^ 4) (C x, B x) (C y, B y) = SS (φ m, B x) (φ m, B y) * (Sol.S (C x)) (C y) + (1 / τ ^ 2) ^ 2 * N2 0 (C x, B x) (C y, B y)
  · simp only [N2, SS, o'.n]; field_simp; /-> ⊢ TS (C x, B x) (C y, B y) + TS (C x, B x).swap (C y, B y).swap + τ ^ 4 * (Sol.S (C x)) (C y) * (Sol.S (B x)) (B y) = τ ^ 4 * (Sol.S (C x)) (C y) * (Sol.S (B x)) (B y) + (TS (C x, B x) (C y, B y) + TS (C x, B x).swap (C y, B y).swap + (Sol.S (C x)) (C y) * (Sol.S (B x)) (B y) * 0) -/ ring
  --> x : X  ⊢ (long)
  have := g (B x)
  --> this : ev G (SS (φ m, B x)) = 0  ⊢ (long)
  simp only [ev_app, this]
  unfold Kk SS; simp [U, WW, z, mul_right_comm _ (Sol.S (C x) _), ev_mul' (Sol.S (C x) _), W_sw (C x), W_12 _ (φ m)]; ring
lemma a_L {F : V → ℝ} (h : Sm SS (fun x => ev G (SS x)) b) (g : Sm (N1 (τ ^ 4)) F b') (A B C : X → V) :
    Sm (K3 (τ ^ 4) A B C) (fun x => ev G (SS (A x, B x)) * F (C x)) (b * b' * 1) :=
  ((h.comp fun x => (A x, B x)).mul (g.comp C) (pSS.comp _) ((pN1 τ).comp _)).mon 1 zero_le_one
    (((pN2 le_rfl).comp fun x => (A x, B x)).mul (pS.comp C)) fun x y => by simp [K3, N2, N1, TS, SS]; /-> ⊢ ((T (A x)) (A y) * (S (C x)) (C y) + (T (C x)) (C y) * (S (A x)) (A y) + τ ^ 4 * ((S (A x)) (A y) * (S (C x)) (C y))) * (S (B x)) (B y) + (S (A x)) (A y) * (S (C x)) (C y) * (T (B x)) (B y) = (S (A x)) (A y) * (S (B x)) (B y) * ((T (C x)) (C y) + τ ^ 4 * (S (C x)) (C y)) + ((T (A x)) (A y) * (S (B x)) (B y) + (T (B x)) (B y) * (S (A x)) (A y)) * (S (C x)) (C y) -/ ring
def K4 (μ : ℝ) (f g h k : X → V) (x y : X) : ℝ := SS (f x, g x) (f y, g y) * N2 μ (h x, k x) (h y, k y) + N2 0 (f x, g x) (f y, g y) * SS (h x, k x) (h y, k y)
lemma a_Q {σ ρ} {ref Lg : FS V2} (h : Sm SS (fun x => ev G (SS x)) b) (g : Sm WW (fun x => ev ref (WW x) - ev Lg (SS x)) b')
    (z : ∀ x, ev Lg (SS (q2 φ σ ρ x)) = 0) (τ : ℝ) (A B C D : X → V) (τ0 : 0 < τ := by norm_num) :
    Sm (K4 (τ ^ 4) A B (fun x => qq φ σ (C x)) fun x => qq φ ρ (D x)) (fun x => ev G (SS (A x, B x)) * ev ref (WW (qq φ σ (C x), qq φ ρ (D x)))) (b * (b' * (0.71 / τ)) * 1) :=
  (((h.comp fun x => (A x, B x)).mul ((g.ofW τ0).comp fun x => q2 φ σ ρ (C x, D x)) (pSS.comp _) ((pN2 (by positivity)).comp _)).mon 1 zero_le_one
    (((pN2 le_rfl).comp fun x => (A x, B x)).mul (pSS.comp fun x => q2 φ σ ρ (C x, D x))) fun x y => by simp [K4, q2]).cg fun x => by rw [z, sub_zero]; /-> ⊢ ev G (SS (A x, B x)) * ev ref (WW ((qq φ σ) (C x), (qq φ ρ) (D x))) = ev G (SS (A x, B x)) * ev ref (WW (q2 φ σ ρ (C x, D x))) -/ rfl
end

variable [hC : Occ]
@[simp] lemma zu (f) : (S (qu f) (φ 0) = 0 ∧ S (qu f) (φ 1) = 0 ∧ S (qu f) (φ 2) = 0 ∧ S (qd f) (φ 3) = 0) ∧
    S (φ 0) (qu f) = 0 ∧ S (φ 1) (qu f) = 0 ∧ S (φ 2) (qu f) = 0 ∧ S (φ 3) (qd f) = 0 := by
  simp [qu, qd, hC.u.z, hC.u.z', hC.d.z, hC.d.z']
@[simp] lemma zo : (S (φ 0) (φ 0) = 1 ∧ S (φ 1) (φ 1) = 1 ∧ S (φ 2) (φ 2) = 1 ∧ S (φ 3) (φ 3) = 1) ∧ S (φ 0) (φ 1) = 0 ∧ S (φ 0) (φ 2) = 0 ∧
    S (φ 1) (φ 0) = 0 ∧ S (φ 1) (φ 2) = 0 ∧ S (φ 2) (φ 0) = 0 ∧ S (φ 2) (φ 1) = 0 := by simp [hC.u.o, hC.d.o]
lemma fu : qq φ {0, 1, 2} = qu ∧ qq φ {3} = qd := ⟨rfl, rfl⟩
macro "slater" : tactic => `(tactic| simp only [alt, s01, s12, H4, k4, H1k, Sk, fu, zu, zo, mul_zero, zero_mul, mul_one, one_mul, add_zero, zero_add, sub_zero,
  SS, WW, Jk, Kk, Tk, aJ, aF, Jt, Prod.swap])
def det (f : V) : X4 := ⟨φ 0, φ 1, f, φ 3⟩
def con (δ : FS X4) (f : V) : ℝ := ev δ (k4 Sk Sk Sk Sk (det f))
lemma con_sq (δ f) : con δ f ^ 2 = N4 δ (P 0) (P 1) (fun a b => S f a * S f b) (P 3) := by
  rw [sq, con, ← bil_rank]; /-> ⊢ bil (fun x y => k4 Sk Sk Sk Sk (det f) x * k4 Sk Sk Sk Sk (det f) y) δ δ = … -/ exact bil_congr fun x y => by simp only [k4, det, Sk, P]; /-> x y : X4  ⊢ (S (φ 0)) x.a * (S (φ 1)) x.b * (S f) x.c * (S (φ 3)) x.d * ((S (φ 0)) y.a * (S (φ 1)) y.b * (S f) y.c * (S (φ 3)) y.d) = (S (φ 0)) x.a * (S (φ 0)) y.a * ((S (φ 1)) x.b * (S (φ 1)) y.b) * ((S f) x.c * (S f) y.c) * ((S (φ 3)) x.d * (S (φ 3)) y.d) -/ ring
lemma Alt.norm {δ} (h : Alt δ) : 6 * con δ (φ 2) ^ 2 ≤ N4 δ Sk Sk Sk Sk := by
  have k := pk4 pSk pSk pSk pSk
  --> k : PSD (k4 Sk Sk Sk Sk)
  have := k.cs δ (altS [(1, det (φ 2))])
  --> this : bil (k4 Sk Sk Sk Sk) δ (altS [(1, det (φ 2))]) ^ 2 ≤ bil (k4 Sk Sk Sk Sk) δ δ * bil (k4 Sk Sk Sk Sk) (altS [(1, det (φ 2))]) (altS [(1, det (φ 2))])
  rw [show bil _ (altS _) (altS _) = 6 by simp only [bil, ev_altS, ev_cons, ev_nil, det]; slater; /-> ⊢ 1 - (0 - 1) - (0 - 1) + 1 + 1 - (0 - 1) = 6 -/ norm_num,
    show bil _ δ (altS _) = 6 * con δ (φ 2) from .trans (ev_congr fun x => by
      --> this : bil (k4 Sk Sk Sk Sk) δ (altS [(1, det (φ 2))]) ^ 2 ≤ bil (k4 Sk Sk Sk Sk) δ δ * 6;  x : X4
      --> ⊢ ev (altS [(1, det (φ 2))]) (k4 Sk Sk Sk Sk x) = Sol.alt (k4 Sk Sk Sk Sk (det (φ 2))) x
      simp only [ev_altS, ev_cons, ev_nil, det]; slater; simp only [S_symm _ (φ _)]; ring) (h.alt _), ← N4] at this
  --> this : (6 * con δ (φ 2)) ^ 2 ≤ N4 δ Sk Sk Sk Sk * 6
  linarith
lemma H_alt {δ} (h : Alt δ) (E Φ) : bil (H4 E) δ (altS Φ) = 6 * ev δ fun x => ev Φ (H4 E x) := by
  rw [← h.alt]; refine ev_congr fun x => ?_
  --> x : X4  ⊢ ev (altS Φ) (H4 E x) = alt (fun x => ev Φ (H4 E x)) x
  rw [ev_altS]; simp only [alt, ← ev_sub, ← ev_add]; /-> ⊢ ev Φ (alt (H4 E x)) = ev Φ fun x_1 => H4 E x x_1 - H4 E (s01 x) x_1 - H4 E (s12 x) x_1 + H4 E (s01 (s12 x)) x_1 + H4 E (s12 (s01 x)) x_1 - H4 E (s01 (s12 (s01 x))) x_1 -/ exact ev_congr fun y => by simp only [alt, H4, k4, s01, s12, W_sw]; ring
lemma H_shift (E F δ) : bil (H4 F) δ δ = bil (H4 E) δ δ + (E - F) * N4 δ Sk Sk Sk Sk := by
  rw [N4, ← bil_mul, ← bil_add]; /-> ⊢ bil (H4 F) δ δ = bil (fun x y => H4 E x y + (E - F) * k4 Sk Sk Sk Sk x y) δ δ -/ exact bil_congr fun x y => by simp only [H4]; ring
theorem final {Φ : FS X4} {E e d Δ ε κ μ lo hi w : ℝ} {o : ℕ} (hΦ : ∀ f, con (altS Φ) f = S f (φ 2)) (iv : Inv4 Φ)
    (he : |ev Φ (alt fun x => ev Φ (H4 E x)) - e| ≤ d) (hq : ∀ a < n, a < 3 ∨ mm (Numerics.fr (q + a) 0) ≠ 0)
    (low : ∀ δ (α : ℝ), Alt δ → N4 δ (P 0) (P 1) (P 2) (P 3) = 0 →
      0 ≤ bil (H4 E) δ δ + 12 * α * (ev δ fun x => ev Φ (H4 E x)) + 6 * α ^ 2 * Δ + 6 * N4 δ (P 0) (P 1) (pos q n) (P 3))
    (l : Le1 ((-43 : ℝ) • Sk + (-77 : ℝ) • P 0) H1k) (ho : IsOp o 1.0625 (-14) (-8) 0)
    (sg : Sm (fun f g => N1 μ (qu f) (qu g)) (fun f => alt (fun x => ev Φ (H4 E x)) (det (qu f))) ε)
    (hw : hh (φ 0) (φ 0) + hh (φ 1) (φ 1) + hh (φ 3) (φ 3) + W (φ 0) (φ 0) (φ 1) (φ 1) + W (φ 0) (φ 0) (φ 3) (φ 3) + W (φ 1) (φ 1) (φ 3) (φ 3) - E + 1 ≤ w)
    (h1 : ∀ i < 7, mm i = 0 ∧ ∀ j < 7, er 1 0 0 i j 0 0 + er 1 0 0 i j 1 1 + er 1 0 0 i j 3 3 ≤ 0.00001)
    (h2 : psd 7 fun i j => (if i = j then -0.002 else 0) - (ip o i j + w * ov i j - 100 * (ov 0 i * ov 0 j + ov 1 i * ov 1 j + ov 2 i * ov 2 j) -
      (if i = 3 ∧ j = 3 then 1000 else 0) + (er 0 0 0 i j 0 0 + er 0 0 0 i j 1 1 + er 0 0 0 i j 3 3)))
    (nn : 0 < κ ∧ κ ≤ 1 / 16 ∧ 0 ≤ μ ∧ κ * μ ≤ 1 ∧ lo - 224 / 3 ≤ E ∧ lo - 224 / 3 ≤ E + e - d - Δ ∧ E + 1e-9 ≤ hi - 224 / 3 ∧
      E + e + d + ε ^ 2 / κ + 2e-9 ≤ hi - 224 / 3 ∧ hi - 224 / 3 ≤ -250) : Claim lo ∧ ¬Claim hi := by
  obtain ⟨k0, k1, m0, m1, l1, l2, u1, u2, u3⟩ := nn
  --> k0 : 0 < κ;  k1 : κ ≤ 1 / 16;  m0 : 0 ≤ μ;  m1 : κ * μ ≤ 1;  l1 : lo - 224 / 3 ≤ E
  --> l2 : lo - 224 / 3 ≤ E + e - d - Δ;  u1 : E + 1e-9 ≤ hi - 224 / 3
  --> u2 : E + e + d + ε ^ 2 / κ + 2e-9 ≤ hi - 224 / 3;  u3 : hi - 224 / 3 ≤ -250
  obtain ⟨e1, e2⟩ := abs_le.1 he
  --> e1 : -d ≤ ev Φ (alt fun x => ev Φ (H4 E x)) - e;  e2 : ev Φ (alt fun x => ev Φ (H4 E x)) - e ≤ d
  have aΨ := alt_altS Φ
  --> aΨ : Alt (altS Φ)
  have hΨ := H_alt aΨ E Φ; rw [ev_altS] at hΨ
  --> hΨ : bil (H4 E) (altS Φ) (altS Φ) = 6 * ev Φ (alt fun x => ev Φ (H4 E x))
  have L := fun U => low_level (E := lo - 224 / 3) (U := U) hq fun δ h => by
    --> U : ℝ;  δ : FS X4;  h : Alt δ
    --> ⊢ 0 ≤ bil (H4 (lo - 224 / 3)) δ δ + 6 * ∑ a ∈ range n, ev δ (k4 Sk Sk Sk Sk { a := φ 0, b := φ 1, c := qu (row (q + a)), d := φ 3 }) ^ 2
    have a : Alt (δ ++ sm (-con δ (φ 2)) (altS Φ)) := ⟨fun F => by simp [h.l F, aΨ.l F]; ring, fun F => by simp [h.r F, aΨ.r F]; /-> F : X4 → ℝ  ⊢ -ev δ F + con δ (φ 2) * ev (altS Φ) F = con δ (φ 2) * ev (altS Φ) F + -ev δ F -/ ring⟩
    have c : ∀ f, con (δ ++ sm (-con δ (φ 2)) (altS Φ)) f = con δ (qu f) := fun f => by
      --> f : V  ⊢ con (δ ++ sm (-con δ (φ 2)) (altS Φ)) f = con δ (qu f)
      rw [con, ev_app, ev_sm, ← con, ← con, hΦ]; simp only [con, neg_mul, ← ev_mul', ← ev_neg, ← ev_add]
      --> ⊢ (ev δ fun x => k4 Sk Sk Sk Sk (det f) x + -(k4 Sk Sk Sk Sk (det (φ 2)) x * (S f) (φ 2))) = ev δ (k4 Sk Sk Sk Sk (det (qu f)))
      exact h.eq fun x => by simp [alt, s01, s12, k4, Sk, det, qu_eq, S_symm f (φ 2)]; /-> x : X4  ⊢ (long) -/ ring
    have := low _ (con δ (φ 2)) a ((con_sq ..).symm.trans (by rw [c]; unfold con k4; /-> ⊢ (ev δ fun y => Sk (det (qu (φ 2))).a y.a * Sk (det (qu (φ 2))).b y.b * Sk (det (qu (φ 2))).c y.c * Sk (det (qu (φ 2))).d y.d) ^ 2 = 0 -/ simp [det, qu_eq, Sk]))
    --> this : 0 ≤ (bil (H4 E) (δ ++ sm (-con δ (φ 2)) (altS Φ)) (δ ++ sm (-con δ (φ 2)) (altS Φ)) + 12 * con δ (φ 2) * ev (δ ++ sm (-con δ (φ 2)) (altS Φ)) fun x => ev Φ (H4 E x)) + 6 * con δ (φ 2) ^ 2 * Δ + 6 * N4 (δ ++ sm (-con δ (φ 2)) (altS Φ)) (P 0) (P 1) (pos q n) (P 3)
    rw [show N4 _ _ _ (pos q n) _ = ∑ a ∈ range n, con δ (qu (row (q + a))) ^ 2 by
      simp only [← c, con_sq]; unfold N4 bil k4 pos; simp only [mul_sum, sum_mul, ev_sum]] at this
    --> this : 0 ≤ … + 6 * ∑ a ∈ range n, con δ (qu (row (q + a))) ^ 2
    simp only [bil_app_l, bil_app_r, bil_sm_l, bil_sm_r, bil_symm (H4_symm E) (altS Φ) δ, H_alt h, hΨ, ev_app, ev_sm, ev_altS] at this
    --> this : 0 ≤ bil (H4 E) δ δ + -con δ (φ 2) * (6 * ev δ fun x => ev Φ (H4 E x)) + -con δ (φ 2) * ((6 * ev δ fun x => ev Φ (H4 E x)) + -con δ (φ 2) * (6 * ev Φ (alt fun x => ev Φ (H4 E x)))) + 12 * con δ (φ 2) * ((ev δ fun x => ev Φ (H4 E x)) + -con δ (φ 2) * ev Φ (alt fun x => ev Φ (H4 E x))) + 6 * con δ (φ 2) ^ 2 * Δ + …
    rw [H_shift E]; change 0 ≤ _ + 6 * ∑ a ∈ range n, con δ (qu (row (q + a))) ^ 2
    --> ⊢ 0 ≤ bil (H4 E) δ δ + (E - (lo - 224 / 3)) * N4 δ Sk Sk Sk Sk + 6 * ∑ a ∈ range n, con δ (qu (row (q + a))) ^ 2
    linarith [mul_le_mul_of_nonneg_left h.norm (sub_nonneg.2 l1), mul_le_mul_of_nonneg_left e1 (sq_nonneg (con δ (φ 2))), mul_le_mul_of_nonneg_left l2 (sq_nonneg (con δ (φ 2)))]
  --> L : ∀ (U : ℝ) (ψ : Fin 4 → C4 → ℝ), (∀ (c : Fin 4 → ℝ), ∑ a, c a ^ 2 = 1 → states.IsState (∑ a, c a • ψ a) ∧ states.energy (∑ a, c a • ψ a) ≤ U) → lo - 224 / 3 + 224 / 3 ≤ U
  have ia : ∀ {δ}, Inv4 δ → Inv4 (altS δ) := fun {δ} h R e θ y x => by
    --> he : |ev Φ (alt fun x => ev Φ (H4 E x)) - e✝| ≤ d;  l2 : lo - 224 / 3 ≤ E + e✝ - d - Δ
    --> u2 : E + e✝ + d + ε ^ 2 / κ + 2e-9 ≤ hi - 224 / 3;  e1 : -d ≤ ev Φ (alt fun x => ev Φ (H4 E x)) - e✝
    --> e2 : ev Φ (alt fun x => ev Φ (H4 E x)) - e✝ ≤ d;  δ : FS X4;  h : Inv4 δ;  R : Space ≃ₗᵢ[ℝ] Space
    --> θ : ℝ;  y : Sym R e θ;  x : Fin 4 → Space  ⊢ F4 (altS δ) (⇑R ∘ x) = F4 (altS δ) x
    have : F4 (altS δ) = fun x => 6 * ac (F4 δ) x := by
      ext x; simp only [F4, ac, ev_altS, ← ev_mul, ← ev_add]; /-> x : C4  ⊢ ev δ (alt fun x_1 => pr4 x_1 x) = ev δ fun x_1 => 6 * (1 / 6 * (1 * (1 * pr4 x_1 x + -1 * pr4 x_1 (x ∘ ⇑(Equiv.swap 0 1))) + -1 * (1 * pr4 x_1 (x ∘ ⇑(Equiv.swap 1 2)) + -1 * pr4 x_1 ((x ∘ ⇑(Equiv.swap 1 2)) ∘ ⇑(Equiv.swap 0 1)))) + -(1 / 6) * (1 * pr4 x_1 (x ∘ ⇑(Equiv.swap 0 2)) + -1 * pr4 x_1 ((x ∘ ⇑(Equiv.swap 0 2)) ∘ ⇑(Equiv.swap 0 1)))) -/ exact ev_congr fun p => by simp [alt, s01, s12, pr4_eq, Equiv.swap_apply_def]; ring
    simp only [this, ac, Function.comp_assoc, h R e θ y]
  have m := fun i h => (h1 i h).1
  --> m : ∀ i < 7, mm i = 0
  have i7 : ∀ i < 7, Inv4 [(1, det (qu (φ i)))] := fun i h R e θ y x => by simp [F4, det, pr4_eq, qu_eq, y.sig, m, h]
  obtain ⟨ψ, hψ⟩ := up_level (E := hi - 224 / 3 - 1e-9) (η := 1e-9) (by linarith) (by norm_num) zo.1.1 l
    ![altS [(1, det (qu (φ 4)))], altS [(1, det (qu (φ 5)))], altS [(1, det (qu (φ 6)))], altS Φ] (fun i => by fin_cases i <;> exact alt_altS _)
    (fun i => by fin_cases i; exacts [ia (i7 4 (by omega)), ia (i7 5 (by omega)), ia (i7 6 (by omega)), ia iv]) fun c => by
    --> c : Fin 4 → ℝ
    --> ⊢ bil (H4 (hi - 224 / 3 - 1e-9)) (comb ![altS [(1, det (qu (φ 4)))], altS [(1, det (qu (φ 5)))], altS [(1, det (qu (φ 6)))], altS Φ] c) (comb ![altS [(1, det (qu (φ 4)))], altS [(1, det (qu (φ 5)))], altS [(1, det (qu (φ 6)))], altS Φ] c) ≤ -1e-9 * ∑ i, c i ^ 2
    obtain ⟨f, hf⟩ : ∃ f, f = c 0 • φ 4 + (c 1 • φ 5 + (c 2 • φ 6 + 0)) := ⟨_, rfl⟩
    obtain ⟨B, hB⟩ : ∃ B : LinearMap.BilinForm ℝ V, ∀ f g, B f g = hh f g + 1 / 16 * T f g + w * S f g - 100 * (P 0 f g + P 1 f g + P 2 f g) +
        (W f g (φ 0) (φ 0) + W f g (φ 1) (φ 1) + W f g (φ 3) (φ 3)) := ⟨let p := fun m => (S (φ m)).smulRight (S (φ m))
      hh + (1 / 16 : ℝ) • T + w • S - (100 : ℝ) • (p 0 + p 1 + p 2) + (JW (φ 0) (φ 0) + JW (φ 1) (φ 1) + JW (φ 3) (φ 3)), fun _ _ => rfl⟩
    have b : B (qu f) (qu f) ≤ -(1 / 1000) * (c 0 ^ 2 + c 1 ^ 2 + c 2 ^ 2) := by
      have := psd_ap (x := fun i j => B (φ i) (φ j) - if i = 3 ∧ j = 3 then 1000 else 0) (n := 7) (c := -0.002)
        (f := fun _ i j => ip o i j + w * ov i j - 100 * (ov 0 i * ov 0 j + ov 1 i * ov 1 j + ov 2 i * ov 2 j) -
          (if i = 3 ∧ j = 3 then 1000 else 0) + (er 0 0 0 i j 0 0 + er 0 0 0 i j 1 1 + er 0 0 0 i j 3 3)) (by omega) (fun i a j b => ?_) h2
        fun i => [-S (φ 0) f, -S (φ 1) f, -S (φ 2) f, 0, c 0, c 1, c 2].getD i 0
      --> this : ∑ i ∈ range 7, ∑ j ∈ range 7, [-(S (φ 0)) f, -(S (φ 1)) f, -(S (φ 2)) f, 0, c 0, c 1, c 2].getD i 0 * ((B (φ i)) (φ j) - if i = 3 ∧ j = 3 then 1000 else 0) * [-(S (φ 0)) f, -(S (φ 1)) f, -(S (φ 2)) f, 0, c 0, c 1, c 2].getD j 0 ≤ (-2e-3 + 1e-3) * ∑ i ∈ range 7, [-(S (φ 0)) f, -(S (φ 1)) f, -(S (φ 2)) f, 0, c 0, c 1, c 2].getD i 0 ^ 2
      · rw [qu_eq]; generalize S (φ 0) f = x, S (φ 1) f = y, S (φ 2) f = z at this
        --> x y z : ℝ
        --> this : ∑ i ∈ range 7, ∑ j ∈ range 7, [-x, -y, -z, 0, c 0, c 1, c 2].getD i 0 * … * [-x, -y, -z, 0, c 0, c 1, c 2].getD j 0 ≤ (-2e-3 + 1e-3) * ∑ i ∈ range 7, [-x, -y, -z, 0, c 0, c 1, c 2].getD i 0 ^ 2
        --> ⊢ (B (f - (x • φ 0 + (y • φ 1 + z • φ 2)))) (f - (x • φ 0 + (y • φ 1 + z • φ 2))) ≤ …
        simp [sum_range_succ, hf] at this ⊢; norm_num at this; linarith [sq_nonneg x, sq_nonneg y, sq_nonneg z]
      --> i : ℕ;  a : i < 7;  j : ℕ;  b : j < 7
      --> ⊢ |((B (φ i)) (φ j) - if i = 3 ∧ j = 3 then 1000 else 0) - ((ip o i j + w * ov i j - 100 * (ov 0 i * ov 0 j + ov 1 i * ov 1 j + ov 2 i * ov 2 j) - if i = 3 ∧ j = 3 then 1000 else 0) + (er 0 0 0 i j 0 0 + er 0 0 0 i j 1 1 + er 0 0 0 i j 3 3))| ≤ 1e-5
      have k := fun k (h : k < 7) => er0 0 (m i a) (m j b) (m k h) (m k h)
      --> k : ∀ k < 7, Ap (KW 0 (ro i 0) (ro j 0) (ro k 0) (ro k 0)) fun md => er md 0 0 i j k k
      refine le_of_eq_of_le (congrArg _ ?_) (le_trans (((k 0 (by omega)).add (k 1 (by omega))).add (k 3 (by omega))) ((h1 i a).2 j b))
      --> ⊢ … = KW 0 (ro i 0) (ro j 0) (ro 0 0) (ro 0 0) + KW 0 (ro i 0) (ro j 0) (ro 1 0) (ro 1 0) + KW 0 (ro i 0) (ro j 0) (ro 3 0) (ro 3 0) - (fun md => er md 0 0 i j 0 0 + er md 0 0 i j 1 1 + er md 0 0 i j 3 3) 0
      simp only [hB, ← o_sig o (m i a) (m j b), ho.form, hh_eq, P, KW0, ← φ.eq_1]; simp [S_sig, m, a, b]; ring
    have s := sg.neg.cmul (c 3) |>.lin ((pT.add (pS.cmul m0)).comp qu) [(1, f)] k0
    --> s : 0 ≤ (2 * ev [(1, f)] fun x => c 3 * -alt (fun x => ev Φ (H4 E x)) (det (qu x))) + κ * bil (fun f g => N1 μ (qu f) (qu g)) [(1, f)] [(1, f)] + (|c 3| * ε) ^ 2 / κ
    simp only [bil, ev_cons, ev_nil, one_mul, add_zero, mul_pow, sq_abs, N1] at s
    --> s : 0 ≤ 2 * (c 3 * -alt (fun x => ev Φ (H4 E x)) (det (qu f))) + κ * ((T (qu f)) (qu f) + μ * (S (qu f)) (qu f)) + c 3 ^ 2 * ε ^ 2 / κ
    have ml : ∀ {L}, Mul4 L → alt L (det (qu f)) = c 0 * alt L (det (qu (φ 4))) + c 1 * alt L (det (qu (φ 5))) + c 2 * alt L (det (qu (φ 6))) := fun {L} m => by
      --> L : X4 → ℝ;  m : Mul4 L
      --> ⊢ alt L (det (qu f)) = c 0 * alt L (det (qu (φ 4))) + c 1 * alt L (det (qu (φ 5))) + c 2 * alt L (det (qu (φ 6)))
      have a := m.a (-1) 0 0; have b := m.b (-1) 0 0; have c := m.c (-1) 0 0
      --> hf : f = c✝ 0 • φ 4 + (c✝ 1 • φ 5 + (c✝ 2 • φ 6 + 0))
      --> b✝ : (B (qu f)) (qu f) ≤ -(1 / 1000) * (c✝ 0 ^ 2 + c✝ 1 ^ 2 + c✝ 2 ^ 2)
      --> s : 0 ≤ 2 * (c✝ 3 * …) + … + c✝ 3 ^ 2 * ε ^ 2 / κ
      --> a : ∀ (b c d : V), L { a := -1 • 0 + 0, b := b, c := c, d := d } = -1 * L { a := 0, b := b, c := c, d := d } + L { a := 0, b := b, c := c, d := d }
      --> b : ∀ (b c d : V), L { a := b, b := -1 • 0 + 0, c := c, d := d } = -1 * L { a := b, b := 0, c := c, d := d } + L { a := b, b := 0, c := c, d := d }
      --> c : ∀ (b c d : V), L { a := b, b := c, c := -1 • 0 + 0, d := d } = -1 * L { a := b, b := c, c := 0, d := d } + L { a := b, b := c, c := 0, d := d }
      --> ⊢ alt L (det (qu f)) = c✝ 0 * alt L (det (qu (φ 4))) + c✝ 1 * alt L (det (qu (φ 5))) + c✝ 2 * alt L (det (qu (φ 6)))
      simp at a b c
      --> a : ∀ (b c d : V), L { a := 0, b := b, c := c, d := d } = 0
      --> b : ∀ (b c d : V), L { a := b, b := 0, c := c, d := d } = 0
      --> c : ∀ (b c d : V), L { a := b, b := c, c := 0, d := d } = 0
      simp only [hf, map_add, map_smul, map_zero, alt, s01, s12, det, m.a, m.b, m.c, a, b, c]; ring
    generalize hδ : comb _ c = δ
    --> δ : FS X4
    --> hδ : comb ![altS [(1, det (qu (φ 4)))], altS [(1, det (qu (φ 5)))], altS [(1, det (qu (φ 6)))], altS Φ] c = δ
    --> ⊢ bil (H4 (hi - 224 / 3 - 1e-9)) δ δ ≤ -1e-9 * ∑ i, c i ^ 2
    have al : Alt δ := by subst hδ; /-> ⊢ Alt (comb ![altS [(1, det (qu (φ 4)))], altS [(1, det (qu (φ 5)))], altS [(1, det (qu (φ 6)))], altS Φ] c) -/ constructor <;> intro F <;> simp [ev_comb, Fin.sum_univ_four, (alt_altS _).l F, (alt_altS _).r F] <;> ring
    have eq : ∀ {L}, Mul4 L → ev δ L = ev (altS [(1, det (qu f))] ++ sm (c 3) (altS Φ)) L := fun m => by
      --> L✝ : X4 → ℝ;  m : Mul4 L✝  ⊢ ev δ L✝ = ev (altS [(1, det (qu f))] ++ sm (c 3) (altS Φ)) L✝
      simp [← hδ, ev_comb, Fin.sum_univ_four, ev_altS [_], ml m]
    have c3 : con δ (φ 2) = c 3 := by
      have := hΦ (φ 2); simp only [con] at this
      --> this : ev (altS Φ) (k4 Sk Sk Sk Sk (det (φ 2))) = (S (φ 2)) (φ 2)
      simp [← hδ, con, ev_comb, Fin.sum_univ_four, ev_altS [_], this]; simp only [det]; /-> ⊢ c 0 * alt (k4 Sk Sk Sk Sk { a := φ 0, b := φ 1, c := φ 2, d := φ 3 }) { a := φ 0, b := φ 1, c := qu (φ 4), d := φ 3 } + c 1 * alt (k4 Sk Sk Sk Sk { a := φ 0, b := φ 1, c := φ 2, d := φ 3 }) { a := φ 0, b := φ 1, c := qu (φ 5), d := φ 3 } + c 2 * alt (k4 Sk Sk Sk Sk { a := φ 0, b := φ 1, c := φ 2, d := φ 3 }) { a := φ 0, b := φ 1, c := qu (φ 6), d := φ 3 } = 0 -/ slater
    have h3 : bil (H4 E) δ δ = bil (H4 E) (altS [(1, det (qu f))] ++ sm (c 3) (altS Φ)) (altS [(1, det (qu f))] ++ sm (c 3) (altS Φ)) :=
      (eq (mul4_H ..)).trans ((bil_symm (H4_symm E) ..).trans (eq (mul4_H ..)))
    have n := mul_le_mul_of_nonneg_left al.norm (show 0 ≤ hi - 224 / 3 - 1e-9 - E by linarith)
    --> hq : ∀ a < n✝, a < 3 ∨ mm (Numerics.fr (q + a) 0) ≠ 0
    --> low : ∀ (δ : FS X4) (α : ℝ), Alt δ → N4 δ (P 0) (P 1) (P 2) (P 3) = 0 → 0 ≤ … + 6 * N4 δ (P 0) (P 1) (pos q n✝) (P 3)
    --> n : (hi - 224 / 3 - 1e-9 - E) * (6 * con δ (φ 2) ^ 2) ≤ (hi - 224 / 3 - 1e-9 - E) * N4 δ Sk Sk Sk Sk
    have w0 := mul_le_mul_of_nonneg_left hw (S_nn (qu f))
    --> w0 : (S (qu f)) (qu f) * ((hh (φ 0)) (φ 0) + (hh (φ 1)) (φ 1) + (hh (φ 3)) (φ 3) + W (φ 0) (φ 0) (φ 1) (φ 1) + W (φ 0) (φ 0) (φ 3) (φ 3) + W (φ 1) (φ 1) (φ 3) (φ 3) - E + 1) ≤ (S (qu f)) (qu f) * w
    have h4 : bil (H4 E) (altS [(1, det (qu f))]) (altS [(1, det (qu f))]) ≤ 6 * (B (qu f) (qu f) - 1 / 16 * T (qu f) (qu f) - S (qu f) (qu f)) := by
      have x := pCoul.at (qu f, φ 0); have y := pCoul.at (qu f, φ 1); have z := mul_nonneg (pCoul.at (φ 0, φ 1)) (S_nn (qu f))
      --> x : 0 ≤ W (qu f, φ 0).1 (qu f, φ 0).2 (qu f, φ 0).1 (qu f, φ 0).2
      --> y : 0 ≤ W (qu f, φ 1).1 (qu f, φ 1).2 (qu f, φ 1).1 (qu f, φ 1).2
      --> z : 0 ≤ W (φ 0, φ 1).1 (φ 0, φ 1).2 (φ 0, φ 1).1 (φ 0, φ 1).2 * (S (qu f)) (qu f)
      rw [H_alt (alt_altS _)]; simp only [ev_altS, ev_cons, ev_nil, det, hB, P]; slater
      simp only [W_12, W_34, W_sw] at x y z w0 ⊢; /-> z : 0 ≤ W (φ 0) (φ 1) (φ 0) (φ 1) * (S (qu f)) (qu f);  x : 0 ≤ W (φ 0) (qu f) (φ 0) (qu f);  y : 0 ≤ W (φ 1) (qu f) (φ 1) (qu f)  ⊢ (long) -/ linarith
    rw [H_shift E, h3]; simp only [bil_app_l, bil_app_r, bil_sm_l, bil_sm_r, bil_symm (H4_symm E) (altS Φ) (altS [_]), hΨ, Fin.sum_univ_four]
    --> ⊢ bil (H4 E) (altS [(1, det (qu f))]) (altS [(1, det (qu f))]) + c 3 * bil (H4 E) (altS [(1, det (qu f))]) (altS Φ) + c 3 * (bil (H4 E) (altS [(1, det (qu f))]) (altS Φ) + c 3 * (6 * ev Φ (alt fun x => ev Φ (H4 E x)))) + (E - (hi - 224 / 3 - 1e-9)) * N4 δ Sk Sk Sk Sk ≤ -1e-9 * (c 0 ^ 2 + c 1 ^ 2 + c 2 ^ 2 + c 3 ^ 2)
    rw [H_alt (alt_altS _) E Φ, ev_altS, ev_cons, ev_nil]; rw [c3] at n
    --> n : (hi - 224 / 3 - 1e-9 - E) * (6 * c 3 ^ 2) ≤ (hi - 224 / 3 - 1e-9 - E) * N4 δ Sk Sk Sk Sk
    --> ⊢ … + c 3 * (6 * ((1, det (qu f)).1 * alt (fun x => ev Φ (H4 E x)) (1, det (qu f)).2 + 0)) + c 3 * (6 * ((1, det (qu f)).1 * alt (fun x => ev Φ (H4 E x)) (1, det (qu f)).2 + 0) + …) + … ≤ …
    have u := mul_le_mul_of_nonneg_left u2 (sq_nonneg (c 3))
    --> u : c 3 ^ 2 * (E + e + d + ε ^ 2 / κ + 2e-9) ≤ c 3 ^ 2 * (hi - 224 / 3)
    norm_num at n u ⊢
    --> n : (hi - 224 / 3 - 1 / 1000000000 - E) * (6 * c 3 ^ 2) ≤ (hi - 224 / 3 - 1 / 1000000000 - E) * N4 δ Sk Sk Sk Sk
    --> u : c 3 ^ 2 * (E + e + d + ε ^ 2 / κ + 1 / 500000000) ≤ c 3 ^ 2 * (hi - 224 / 3)
    --> ⊢ … + c 3 * (6 * alt (fun x => ev Φ (H4 E x)) (det (qu f))) + c 3 * (6 * alt (fun x => ev Φ (H4 E x)) (det (qu f)) + …) + (E - (hi - 224 / 3 - 1 / 1000000000)) * N4 δ Sk Sk Sk Sk ≤ -(1 / 1000000000 * …)
    linarith [mul_le_mul_of_nonneg_left e2 (sq_nonneg (c 3)), mul_le_mul_of_nonneg_left k1 (T_nn (qu f)), mul_le_mul_of_nonneg_left m1 (S_nn (qu f)),
      sq_nonneg (c 0), sq_nonneg (c 1), sq_nonneg (c 2), sq_nonneg (c 3), mul_div_assoc (c 3 ^ 2) (ε ^ 2) κ]
  --> ψ : Fin 4 → C4 → ℝ
  --> hψ : ∀ (c : Fin 4 → ℝ), ∑ a, c a ^ 2 = 1 → states.IsState (∑ a, c a • ψ a) ∧ states.energy (∑ a, c a • ψ a) ≤ hi - 224 / 3 - 1e-9 + 224 / 3
  simp only [sub_add_cancel] at L
  --> L : ∀ (U : ℝ) (ψ : Fin 4 → C4 → ℝ), … → lo ≤ U
  have u : quantity ≤ hi - 224 / 3 - 1e-9 + 224 / 3 := by unfold quantity Particles.level; /-> ⊢ sInf {E | ∃ ψ, ∀ (c : Fin (3 + 1) → ℝ), ∑ a, c a ^ 2 = 1 → states.IsState (∑ a, c a • ψ a) ∧ states.energy (∑ a, c a • ψ a) ≤ E} ≤ hi - 224 / 3 - 1e-9 + 224 / 3 -/ exact csInf_le ⟨lo, fun U ⟨ψ, h⟩ => L U ψ h⟩ ⟨ψ, hψ⟩
  refine ⟨?_, not_le.2 (u.trans_lt (by linarith only []))⟩
  --> ⊢ Claim lo
  unfold Claim quantity Particles.level; /-> ⊢ lo ≤ sInf {E | ∃ ψ, ∀ (c : Fin (3 + 1) → ℝ), ∑ a, c a ^ 2 = 1 → states.IsState (∑ a, c a • ψ a) ∧ states.energy (∑ a, c a • ψ a) ≤ E} -/ exact le_csInf ⟨_, ψ, hψ⟩ fun U ⟨ψ, h⟩ => L U ψ h

end Sol
end
end Atoms


/-! ## Pat2 -/
section Pat2
noncomputable section
namespace Sol
open Numerics (mm ov pn)
def inn {X : Type} (K : X → X → ℝ) (e : FS X) (x : X) : ℝ := ev e (K x)
lemma bil_inn {X : Type} (K : X → X → ℝ) (d e) : bil K d e = ev d fun x => inn K e x := rfl
lemma pat0 {δ} (z : N4 δ (P 0) (P 1) (P 2) (P 3) = 0) (L) : ev δ (patF L false false false false) = 0 := by
  have : (ev δ fun x => S (φ 0) x.a * S (φ 1) x.b * S (φ 2) x.c * S (φ 3) x.d) = 0 := by
    rw [← mul_self_eq_zero, ← bil_rank, ← z]; /-> ⊢ bil (fun x y => … * ((S (φ 0)) y.a * (S (φ 1)) y.b * (S (φ 2)) y.c * (S (φ 3)) y.d)) δ δ = N4 δ (P 0) (P 1) (P 2) (P 3) -/ exact bil_congr fun x y => by simp only [k4, P]; /-> x y : X4  ⊢ … = (S (φ 0)) x.a * (S (φ 0)) y.a * ((S (φ 1)) x.b * (S (φ 1)) y.b) * ((S (φ 2)) x.c * (S (φ 2)) y.c) * ((S (φ 3)) x.d * (S (φ 3)) y.d) -/ ring
  unfold patF; simp only [ex, ew, cond_false]; /-> ⊢ (ev δ fun x => (S (φ 0)) x.a * (S (φ 1)) x.b * (S (φ 2)) x.c * (S (φ 3)) x.d * alt L { a := φ 0, b := φ 1, c := φ 2, d := φ 3 }) = 0 -/ rw [ev_mul', this, zero_mul]
lemma near_le {x v e v' e' : ℝ} (h : |x - v| ≤ e) (c : v = v' ∧ e ≤ e') : |x - v'| ≤ e' := c.1 ▸ h.trans c.2
lemma Sm.scal {X} {K : X → X → ℝ} {F b e v r} (p : Sm K F b) (h : |e - v| ≤ r) : Sm K (fun x => F x * e) ((|v| + r) * b) :=
  ((p.cmul e).cg fun _ => mul_comm ..).le (mul_le_mul_of_nonneg_right (by linarith [abs_sub_abs_le_abs_sub e v]) p.1)
lemma Sm.part {K : K1} {F b c} {G : FS V2} (h : Sm K F b) (k : PSD K) (l : nm (fun x y => S x.1 y.1 * K x.2 y.2) G ≤ c) :
    Sm S1 (fun x => ev G fun p => S x p.1 * F p.2) (c * b) := ⟨mul_nonneg ((nm_nn ..).trans l) h.1, fun d => by
  --> ⊢ |ev d fun x => ev G fun p => (S x) p.1 * F p.2| ≤ c * b * nm S1 d
  have := (((pS.sm d).comp Prod.fst).mul (h.comp Prod.snd) (pS.comp _) (k.comp _)).at l
  --> this : |ev G fun x => (ev d fun b => (S x.1) b) * F x.2| ≤ nm (fun a b => (S a) b) d * b * c
  rw [ev_comm]; simp only [ev_mul', S_symm _ (Prod.fst _)]; /-> ⊢ |ev G fun y => ev d ⇑(S y.1) * F y.2| ≤ c * b * nm S1 d -/ exact this.trans_eq (by unfold S1; /-> ⊢ nm (fun a b => (S a) b) d * b * c = c * b * nm (fun a b => (S a) b) d -/ ring)⟩
lemma Near.s45 [Ops] [Nodes] {G p n s χ F b i j b1 b2} (h : Near G p n s χ) (a : Sm (N1 ((17 / 10) ^ 4)) F b) (c : mm j = 0 ∧ √(ov j j) ≤ b1)
    (d : mm i = 0 ∧ pn 0 s 0 0 p n j i 1 ≤ b2) : Sm S1 (fun x => ev G (fun p => Sol.S x p.1 * (F p.2 + Sol.S p.2 (φ j))) - Sol.S x (φ i)) (b + χ * b1 + b2) := by
  have s1 := a.part (pN1 _) (G := G) (c := 1) (nm_le (le_trans ((pTS.add (pSS.cmul (c := 10 - (17 / 10) ^ 4) (by norm_num))).le (L := N2 10)
    (fun x y => by simp [N2, N1, TS, SS]; ring) G) (by simpa using h.2)) zero_le_one)
  --> s1 : Sm S1 (fun x => ev G fun p => (Sol.S x) p.1 * F p.2) (1 * b)
  have s2 := ((pS.sm [(1, φ j)]).le (b := b1) (by simpa [nm, bil, S_sig c.1 c.1] using c.2)).part pS h.1
  --> s2 : Sm S1 (fun x => ev (G ++ sm (-1) (lst p n s)) fun p => (Sol.S x) p.1 * ev [(1, φ j)] fun b => (Sol.S p.2) b) (χ * b1)
  exact (((s1.add s2).add ((sm_pn c.1 d.1 ..).le d.2)).cg fun x => by simp [ev_lst 0 0, mul_add, ev_add, φ]; ring).le (by simp)
end Sol
end
end Pat2


/-! ## Chan2 -/
section Chan2
open MeasureTheory Filter Finset Topology
noncomputable section
namespace Sol
open Numerics (tc ta tm oc mm sf kf r2f pn jf)
lemma meanf2 {a b : V} (ha : S a a = 1) (hb : S b b = 1) {ta tb τ c1 c2 eJ χ m dJ : ℝ}
    (n : 0 < ta ∧ 0 < tb ∧ 0 < τ ∧ 0 ≤ m ∧ 2 * (ta + tb) ≤ m ^ 2 ∧ 0 ≤ c1 + c2 ∧ c1 + c2 ≤ m ^ 2) (la : T a a ≤ ta ^ 2 / 2) (lb : T b b ≤ tb ^ 2 / 2)
    {G u J : FS V2} (hχ : nm SS (G ++ sm (-1) u) ≤ χ) (h1 : |bil (fun x y => Jt a b c1 x y + Jt a b c2 x.swap y.swap) u u - bil SS u J| ≤ dJ)
    (hJ : Sm SS (fun x => ev u (fun y => Jt a b c1 x y + Jt a b c2 x.swap y.swap) - ev J (SS x)) eJ) :
    Sm (N2 (τ ^ 4)) (fun x => ev G (fun y => Jt a b c1 x y + Jt a b c2 x.swap y.swap) - ev J (SS x)) (m * χ * (1.42 / τ) + (eJ + (c1 + c2) * χ) / τ ^ 2) ∧
    |bil (fun x y => Jt a b c1 x y + Jt a b c2 x.swap y.swap) G G - bil SS u J| ≤ dJ + eJ * (2 * χ) + 2 * χ * nm SS J + m ^ 2 * χ ^ 2 := …  -- left out, as it's much like another proof
def OMB (s : Finset ℕ) (w μ : ℝ) : Prop := PSD fun f g => w * (T (qq φ s f) (qq φ s g) + μ * S (qq φ s f) (qq φ s g)) - OM (qq φ s f) (qq φ s g)
lemma omb {s K} {k m w μ : ℝ} (h : Le1 K H1k) (e : ∀ f g, K (qq φ s f) (qq φ s g) = k * T (qq φ s f) (qq φ s g) + m * S (qq φ s f) (qq φ s g))
    (n : 1 - k ≤ 8 * w ∧ -m ≤ 8 * w * μ) : OMB s w μ :=
  (((((PSD.add h ((pV cA).cmul (c := 6) (by norm_num))).add (pT.cmul (sub_nonneg.2 n.1))).add (pS.cmul (sub_nonneg.2 n.2))).cmul (c := 1 / 8) (by norm_num)).comp (qq φ s)).cg
    fun f g => by simp only [Pi.add_apply, Pi.smul_apply, smul_eq_mul, e, H1k, hh_eq, OM]; ring
lemma omb_u [Ops] [Nodes] [Occ] {a b c k m w μ : ℝ} (h : Le1 (a • P 0 + b • P 1 + c • P 2 + k • Tu + m • Qu) H1k) (n : 1 - k ≤ 8 * w ∧ -m ≤ 8 * w * μ) : OMB {0, 1, 2} w μ :=
  omb h (fun f g => by rw [fu.1]; simp [P, Tu, Qu, qu_eq (qu _)]) n
lemma omb_d [Ops] [Nodes] [Occ] {a k m w μ : ℝ} (h : Le1 (a • P 3 + k • Td + m • Qd) H1k) (n : 1 - k ≤ 8 * w ∧ -m ≤ 8 * w * μ) : OMB {3} w μ :=
  omb h (fun f g => by rw [fu.2]; simp [P, Td, Qd, qd_eq (qd _)]) n
variable [hO : Ops]
lemma jt_ap [Nodes] {a b} (ha : mm a = 0) (hb : mm b = 0) (p n) (c1 c2 : ℝ) :
    Ap (bil (fun x y => Jt (φ a) (φ b) c1 x y + Jt (φ a) (φ b) c2 x.swap y.swap) (lst p n 0) (lst p n 0) + (c1 + c2) * sf 0 p n 0 p n 0)
      fun md => jf md 0 p n 0 p n 0 a a + jf md 0 p n 0 p n 0 b b + jf md 0 p n 1 p n 1 a a + jf md 0 p n 1 p n 1 b b := by
  refine (congrArg (Ap · _) ?_).mp ((((jf_ap ha ha 0 p n 0 p n 0).add (jf_ap hb hb 0 p n 0 p n 0)).add (jf_ap ha ha 0 p n 1 p n 1)).add (jf_ap hb hb 0 p n 1 p n 1))
  --> ⊢ bil (fun x y => KW 0 (ro a 0) (ro a 0) x.1 y.1 * (S x.2) y.2) (lst p n 0) (lst p n 0) + bil (fun x y => KW 0 (ro b 0) (ro b 0) x.1 y.1 * (S x.2) y.2) (lst p n 0) (lst p n 0) + bil (fun x y => KW 0 (ro a 0) (ro a 0) x.1 y.1 * (S x.2) y.2) (lst p n 1) (lst p n 1) + bil (fun x y => KW 0 (ro b 0) (ro b 0) x.1 y.1 * (S x.2) y.2) (lst p n 1) (lst p n 1) = … + (c1 + c2) * sf 0 p n 0 p n 0
  simp only [lst_flp, flp, bil_push, ← sf0, ← bil_mul, ← bil_add]
  --> ⊢ bil (fun x y => … + … + 1 * 1 * (KW 0 (ro a 0) (ro a 0) (Prod.swap x).1 (Prod.swap y).1 * (S (Prod.swap x).2) (Prod.swap y).2) + 1 * 1 * (KW 0 (ro b 0) (ro b 0) (Prod.swap x).1 (Prod.swap y).1 * (S (Prod.swap x).2) (Prod.swap y).2)) (lst p n 0) (lst p n 0) = bil (fun x y => … + (c1 + c2) * SS x y) (lst p n 0) (lst p n 0)
  exact bil_congr fun x y => by simp only [KW0, Jt, SS, φ, W_sw (ro _ 0), Prod.swap]; ring
variable [Nodes] {pA nA pB nB pP nP pu nu0 pM nM nS n0 nL p1 n1 pf nf c D hK nK nA1 nB1 nS1 hN N oP oU oM oW oK oE ka kb : ℕ}
  {z Z Z4 cJ1 cJ2 eE eH eR eK eA eB eS eh chi eJ1 eJ2 nJ nU L0 dL c0 tw : ℝ}
variable (h : CF pA nA pB nB pP nP pu nu0 pM nM nS n0 nL p1 n1 pf nf c D hK nK nA1 nB1 nS1 hN N oP oU oM oW oK oE ka kb
  z Z Z4 cJ1 cJ2 eE eH eR eK eA eB eS eh chi eJ1 eJ2 nJ nU L0 dL) (co : CO c D oP oU oM oW oK oE z Z Z4 c0 tw)
  (pos : 0 ≤ eE ∧ 0 ≤ eH ∧ 0 ≤ eR ∧ 0 ≤ eK ∧ 0 ≤ eA ∧ 0 ≤ eB ∧ 0 ≤ eS ∧ 0 ≤ eh ∧ 0 ≤ chi)
include h co pos
lemma chan_res2 (τ cK cO : ℝ) {s r} (O0 : 0 ≤ cO) (O1 : OMB s ((cO / τ) ^ 2 / 2) (τ ^ 4 / 2)) (O2 : OMB r ((cO / τ) ^ 2 / 2) (τ ^ 4 / 2))
    (n : 0 < τ ∧ 0 ≤ cK ∧ 1.0625 ≤ cK ^ 2 ∧ Z4 ≤ cK ^ 2 * τ ^ 4) :
    Sm (fun x y => N2 (τ ^ 4) (q2 φ s r x) (q2 φ s r y)) (fun x => (fun x => ev (lift (lst pA nA 0) ++ bl pB nB 0) (kF c0 (ofV x)) + ev (lst pf nf 0) (WW x) +
      ev (lst (pM + nM + nS) (nu0 + nu0) 0 ++ lst (pM + nM + nS + nu0 + nu0 + n0) nL 0) (SS x)) (q2 φ s r x))
      (cK * (eK + eA + eB) + 2.83 * eH + (0.71 * eR + cO * eE + 1.74 * eh + cO * |22 - Z| * chi / tw) / τ +
        (eS + |c0 - Z ^ 2 - 1.375 * (22 - Z)| * chi) / τ ^ 2) := …  -- left out, as it's much like another proof

lemma chan2 {s r : Finset ℕ} (hs : ON φ s) (hr : ON φ r) (an : Prop) (ha : an → Anti (lst pA nA 0) ∧ Anti (lst pB nB 0))
    {ta tb : ℝ} (k : (mm ka = 0 ∧ S (φ ka) (φ ka) = 1 ∧ T (φ ka) (φ ka) ≤ ta ^ 2 / 2) ∧ mm kb = 0 ∧ S (φ kb) (φ kb) = 1 ∧ T (φ kb) (φ kb) ≤ tb ^ 2 / 2)
    (e τ cK ε ε' χ m H L1 d1 cO dJ : ℝ) (O0 : 0 ≤ cO) (O1 : OMB s ((cO / τ) ^ 2 / 2) (τ ^ 4 / 2)) (O2 : OMB r ((cO / τ) ^ 2 / 2) (τ ^ 4 / 2))
    (hd : (eJ1 + eJ2) * nU ≤ dJ ∨ |jf 0 0 pu nu0 0 pu nu0 0 ka ka + jf 0 0 pu nu0 0 pu nu0 0 kb kb + jf 0 0 pu nu0 1 pu nu0 1 ka ka + jf 0 0 pu nu0 1 pu nu0 1 kb kb - (cJ1 + cJ2) * sf 0 pu nu0 0 pu nu0 0 - sf 0 pu nu0 0 (pM + nM + nS) (nu0 + nu0) 0| + (jf 1 0 pu nu0 0 pu nu0 0 ka ka + jf 1 0 pu nu0 0 pu nu0 0 kb kb + jf 1 0 pu nu0 1 pu nu0 1 ka ka + jf 1 0 pu nu0 1 pu nu0 1 kb kb) ≤ dJ)
    (a1 : ∀ m ∈ s, m < 4 ∧ pn 0 1 pf nf (pM + nM + nS + nu0 + nu0 + n0) nL m 0 0 ≤ 0.4)
    (a2 : ∀ m ∈ r, m < 4 ∧ pn 0 0 pf nf (pM + nM + nS + nu0 + nu0 + n0) nL m 0 0 ≤ 0.4)
    (hH : ∑ m ∈ s, (pn 1 1 pB nB pA nA m 0 0 + 1e-12) + ∑ m ∈ r, (pn 1 0 pB nB pA nA m 0 0 + 1e-12) ≤ H)
    (hL : ∀ x, ev (lst (pM + nM + nS + nu0 + nu0 + n0) nL 0) (SS (q2 φ s r x)) = 0)
    (n : let E := fun τ cO : ℝ => cK * (eK + eA + eB) + 2.83 * eH + (0.71 * eR + cO * eE + 1.74 * eh + cO * |22 - Z| * chi / tw) / τ +
        (eS + |c0 - Z ^ 2 - 1.375 * (22 - Z)| * chi) / τ ^ 2
      (1 ≤ τ ∧ τ ≤ 10 ∧ 0 ≤ cK ∧ 1.0625 ≤ cK ^ 2 ∧ Z4 ≤ cK ^ 2 * τ ^ 4) ∧
      (0 < ta ∧ 0 < tb ∧ 0 < τ ∧ 0 ≤ m ∧ 2 * (ta + tb) ≤ m ^ 2 ∧ 0 ≤ cJ1 + cJ2 ∧ cJ1 + cJ2 ≤ m ^ 2) ∧
      (0 ≤ nJ ∧ nJ ^ 2 ≤ 0.1 ^ 2 ∧ 0 ≤ nU ∧ nU + χ ≤ 0.01224 ∧ chi + 1e-12 + H ≤ χ ∧ e = c0 - (cJ1 + cJ2)) ∧ E 30 2 + 1e-12 * 1 ≤ ε' ∧
      E τ cO + 1e-12 * 1 + H * 0.4 * (100 / τ ^ 2) + (m * χ * (1.42 / τ) + (eJ1 + eJ2 + (cJ1 + cJ2) * χ) / τ ^ 2) ≤ ε ∧
      |L0 - ε' ^ 2 - L1| + dL + 1e-11 + (ε' ^ 2 + 2.5 * H + 410000 * H ^ 2) + (dJ + (eJ1 + eJ2) * (2 * χ) + 2 * χ * nJ + m ^ 2 * χ ^ 2) ≤ d1) :
    ∃ G, Good s r an ka kb (lst pf nf 0) (lst pA nA 0) (lst pB nB 0) (lst pu nu0 0) e τ ε χ H L1 d1 G := …  -- left out, as it's much like another proof

end Sol
end
end Chan2


/-! ## Quad -/
section Quad
noncomputable section
namespace Sol
lemma Good.anti {σ an ka kb ref p n q l r m e τ ε χ H L0 dL G} (h : Good σ σ an ka kb ref (lst p n 0) (lst q l 0) (lst r m 0) e τ ε χ H L0 dL G) (a : an) : Anti G := fun F => by
  --> ⊢ (ev G fun x => F (Prod.swap x)) = -ev G F
  rw [← ev_neg]; /-> ⊢ (ev G fun x => F (Prod.swap x)) = ev G fun x => -F x -/ exact h.acg a rfl fun u v => by simp only [Prod.swap]; /-> u v : V  ⊢ F ((qq φ σ) v, (qq φ σ) u) - F ((qq φ σ) u, (qq φ σ) v) = -F ((qq φ σ) u, (qq φ σ) v) - -F ((qq φ σ) v, (qq φ σ) u) -/ ring
lemma wedge {G : FS V2} {L : K1} {f : V2 → ℝ} {b β} (an : Anti G) (h : Sm SS (fun x => ev G (SS x)) b) (l : PSD L) (g : Sm (fun x y => Sk x.1 y.1 * L x.2 y.2) f β) :
    Sm (k4 Sk Sk Sk L) (fun x => ev G (SS (x.a, x.b)) * f (x.c, x.d) - ev G (SS (x.a, x.c)) * f (x.b, x.d) + ev G (SS (x.b, x.c)) * f (x.a, x.d)) (1.733 * b * β) := by
  refine .of (by have := h.1; have := g.1; positivity) fun d => ?_
  --> d : FS X4  ⊢ (ev d fun x => …) ^ 2 ≤ (1.733 * b * β) ^ 2 * bil (k4 Sk Sk Sk L) d d
  have k := pk4 pSk pSk pSk l
  --> k : PSD (k4 Sk Sk Sk L)
  have a := (alt_altS d).fermi pSk l G an
  --> a : have w := fun y => ev G fun p => Sk p.1 y.a * Sk p.2 y.b; 3 * bil (fun x y => w x * w y * (Sk x.c y.c * L x.d y.d)) (altS d) (altS d) ≤ bil (fun p q => Sk p.1 q.1 * Sk p.2 q.2) G G * N4 (altS d) Sk Sk Sk L
  have e : ∀ u v, (ev G fun p => Sk p.1 u * Sk p.2 v) = ev G (SS (u, v)) := fun u v => ev_congr fun p => pSS.1 p (u, v)
  have s : ∀ u v, ev G (SS (v, u)) = -ev G (SS (u, v)) := fun u v => (ev_congr fun p => mul_comm ..).trans (an (SS (u, v)))
  have q := g.sq ((pSk.comp _).mul (l.comp _)) (push (altS d) (fun x => ev G (SS (x.a, x.b))) fun x => (x.c, x.d))
  --> q : ev (push (altS d) (fun x => ev G (SS (x.a, x.b))) fun x => (x.c, x.d)) f ^ 2 ≤ β ^ 2 * bil (fun x y => Sk x.1 y.1 * L x.2 y.2) (push (altS d) (fun x => ev G (SS (x.a, x.b))) fun x => (x.c, x.d)) (push (altS d) (fun x => ev G (SS (x.a, x.b))) fun x => (x.c, x.d))
  simp only [e] at a
  --> a : 3 * bil (fun x y => ev G (SS (x.a, x.b)) * ev G (SS (y.a, y.b)) * (Sk x.c y.c * L x.d y.d)) (altS d) (altS d) ≤ …
  rw [bil_push, ev_push, ev_altS, ev_congr (G := fun x => 2 * (ev G (SS (x.a, x.b)) * f (x.c, x.d) - ev G (SS (x.a, x.c)) * f (x.b, x.d) + ev G (SS (x.b, x.c)) * f (x.a, x.d)))
    fun x : X4 => by simp only [alt, s01, s12, s x.a x.b, s x.a x.c, s x.b x.c]; ring, ev_mul] at q
  --> q : (2 * ev d fun x => ev G (SS (x.a, x.b)) * f (x.c, x.d) - ev G (SS (x.a, x.c)) * f (x.b, x.d) + ev G (SS (x.b, x.c)) * f (x.a, x.d)) ^ 2 ≤ β ^ 2 * bil (fun x y => ev G (SS (x.a, x.b)) * ev G (SS (y.a, y.b)) * (Sk (x.c, x.d).1 (y.c, y.d).1 * L (x.c, x.d).2 (y.c, y.d).2)) (altS d) (altS d)
  have n : N4 (altS d) Sk Sk Sk L = 6 * bil (k4 Sk Sk Sk L) (altS d) d := by
    rw [N4, bil, bil, ← (alt_altS d).alt]; refine ev_congr fun x => ?_
    --> x : X4  ⊢ ev (altS d) (k4 Sk Sk Sk L x) = alt (fun x => ev d (k4 Sk Sk Sk L x)) x
    rw [ev_altS]; simp only [alt, ← ev_sub, ← ev_add]; /-> ⊢ ev d (alt (k4 Sk Sk Sk L x)) = ev d fun x_1 => k4 Sk Sk Sk L x x_1 - k4 Sk Sk Sk L (s01 x) x_1 - k4 Sk Sk Sk L (s12 x) x_1 + k4 Sk Sk Sk L (s01 (s12 x)) x_1 + k4 Sk Sk Sk L (s12 (s01 x)) x_1 - k4 Sk Sk Sk L (s01 (s12 (s01 x))) x_1 -/ exact ev_congr fun y => by simp only [alt, k4, s01, s12]; ring
  have c := k.cs (altS d) d; rw [← N4, n] at c
  --> c : bil (k4 Sk Sk Sk L) (altS d) d ^ 2 ≤ 6 * bil (k4 Sk Sk Sk L) (altS d) d * bil (k4 Sk Sk Sk L) d d
  have m : N4 (altS d) Sk Sk Sk L ≤ 36 * bil (k4 Sk Sk Sk L) d d := by by_contra z; /-> z : ¬N4 (altS d) Sk Sk Sk L ≤ 36 * bil (k4 Sk Sk Sk L) d d  ⊢ False -/ nlinarith only [z, n, c, k.2 d]
  have := mul_le_mul_of_nonneg_left (a.trans (mul_le_mul (pSS.nm h) m (k.2 _) (sq_nonneg b))) (sq_nonneg β)
  --> this : β ^ 2 * (3 * bil (fun x y => ev G (SS (x.a, x.b)) * ev G (SS (y.a, y.b)) * (Sk x.c y.c * L x.d y.d)) (altS d) (altS d)) ≤ β ^ 2 * (b ^ 2 * (36 * bil (k4 Sk Sk Sk L) d d))
  linarith only [this, q, mul_nonneg (sq_nonneg (b * β)) (k.2 d)]
lemma a_Q3 {G ref Lg : FS V2} {b β} (an : Anti G) (h : Sm SS (fun x => ev G (SS x)) b) (g : Sm WW (fun x => ev ref (WW x) - ev Lg (SS x)) β)
    (z : ∀ x, ev Lg (SS (q2 φ {0, 1, 2} {3} x)) = 0) (τ : ℝ) (τ0 : 0 < τ := by norm_num) :
    Sm (PK true true true true (τ ^ 4)) (fun x => ev G (SS (qu x.a, qu x.b)) * ev ref (WW (qu x.c, qd x.d)) - ev G (SS (qu x.a, qu x.c)) * ev ref (WW (qu x.b, qd x.d)) +
      ev G (SS (qu x.b, qu x.c)) * ev ref (WW (qu x.a, qd x.d))) (1.733 * b * (β * (0.85 / τ)) * 1) := by
  have w := wedge an h (pN1 τ) (g.mon (0.85 / τ) (by positivity)
    ((((pKW (1.445 * τ ^ 2)).add (pTS.cmul (c := 0.0440125) (by norm_num))).cmul (c := 1 / (1.445 * τ ^ 2)) (by positivity)).comp Prod.swap) fun x y => by
      --> x y : V2
      --> ⊢ (0.85 / τ) ^ 2 * (Sk x.1 y.1 * N1 (τ ^ 4) x.2 y.2) = WW x y + 1 / (1.445 * τ ^ 2) * (TS (Prod.swap x) (Prod.swap y) + (1.445 * τ ^ 2) ^ 2 / 2 * SS (Prod.swap x) (Prod.swap y) - 1.445 * τ ^ 2 * WW (Prod.swap x) (Prod.swap y) + 440125e-7 * TS (Prod.swap x) (Prod.swap y))
      simp only [WW_sw]; simp only [N1, Sk, TS, SS, Prod.swap]; field_simp; /-> ⊢ 0.85 ^ 2 * (S x.1) y.1 * ((T x.2) y.2 + τ ^ 4 * (S x.2) y.2) * 1.445 * 2 = τ ^ 2 * WW x y * 1.445 * 2 + ((S x.1) y.1 * ((T x.2) y.2 * 2 + τ ^ 4 * (S x.2) y.2 * 1.445 ^ 2) - τ ^ 2 * WW x y * 1.445 * 2 + (S x.1) y.1 * (T x.2) y.2 * 2 * 440125e-7) -/ ring)
  --> w : Sm (k4 Sk Sk Sk (N1 (τ ^ 4))) (fun x => ev G (SS (x.a, x.b)) * (ev ref (WW (x.c, x.d)) - ev Lg (SS (x.c, x.d))) - ev G (SS (x.a, x.c)) * (ev ref (WW (x.b, x.d)) - ev Lg (SS (x.b, x.d))) + ev G (SS (x.b, x.c)) * (ev ref (WW (x.a, x.d)) - ev Lg (SS (x.a, x.d)))) (1.733 * b * (β * (0.85 / τ)))
  refine ((w.comp fun x : X4 => X4.mk (qu x.a) (qu x.b) (qu x.c) (qd x.d)).mon 1 zero_le_one
    (((pk4 pTu pQu pQu pQd).add (pk4 pQu pTu pQu pQd)).add (pk4 pQu pQu pTu pQd)) (by kern; simp only [Sk, N1, Tu, Qu, Qd]; ring)).cg fun x => ?_
  --> x : X4  ⊢ (long)
  simp only [show ∀ u v, ev Lg (SS (qu u, qd v)) = 0 from fun u v => z (u, v), sub_zero]
end Sol
end
end Quad


/-! ## Meta -/
section Meta
namespace Sol
open Lean Elab Meta Command
/-- A theorem whose statement is inferred from its proof. -/
elab "inferred " n:ident " := " t:term : command => runTermElabM fun xs => do
  let name := (← getCurrNamespace) ++ n.getId
  Term.withDeclName name do
    let e ← Term.elabTermAndSynthesize t none
    let type ← instantiateMVars (← mkForallFVars xs (← Core.betaReduce (← instantiateMVars (← inferType e))))
    addDecl (.thmDecl {name, levelParams := [], type, value := ← instantiateMVars (← mkLambdaFVars xs e)})
/-- Names the conjuncts of the facts `fa0`, `fa1`, ... -/
elab "conjuncts " t:term : command => runTermElabM fun xs => do
  let mut e ← Term.elabTermAndSynthesize t none
  let mut ty ← whnf (← inferType e)
  let env ← getEnv
  let mut i := 0
  while ty.isAppOfArity ``And 2 do
    let s := ty.appFn!.appArg!.replace fun
      | .const n@(.str `Numerics s) _ => if s.startsWith "u" && s.endsWith "x" then (env.find? n).bind (·.value?) else none
      | _ => none
    addDecl (.thmDecl {name := .str `Sol s!"fa{i}", levelParams := [], type := ← mkForallFVars xs s, value := ← mkLambdaFVars xs (.proj ``And 0 e)})
    e := .proj ``And 1 e; ty := ty.appArg!; i := i + 1
end Sol
end Meta


/-! ## Glue -/
section Glue
open Finset
noncomputable section
namespace Sol
open Numerics (mm)
class Fx : Prop where
  h : Facts
variable [hF : Fx]
include hF
conjuncts hF.h
instance : Nodes := ⟨fa0, fa1, fa2, fa3⟩
instance : GS := ⟨fa4⟩
instance : Ops := ⟨(by have := fa5; norm_num [IsOp] at this ⊢; exact this), (by have := fa6; norm_num [IsOp] at this ⊢; exact this), (by have := fa7; norm_num [IsOp] at this ⊢; /-> this : Numerics.oc 2 0 = 1 ∧ Numerics.oc 2 1 = -14 ∧ Numerics.oc 2 2 = -8 ∧ Numerics.oc 2 3 = 0 ∧ Numerics.oc 2 4 = 0 ∧ Numerics.oc 2 5 = 0  ⊢ Numerics.oc 2 0 = 1 ∧ Numerics.oc 2 1 = -14 ∧ Numerics.oc 2 2 = -8 ∧ Numerics.oc 2 3 = 0 ∧ Numerics.oc 2 4 = 0 ∧ Numerics.oc 2 5 = 0 -/ exact this)⟩
theorem kin0 : mm 0 = 0 ∧ S (φ 0) (φ 0) = 1 ∧ T (φ 0) (φ 0) ≤ (137/10) ^ 2 / 2 := ⟨mm4, ortho.1 _ (by decide), (T_sig mm4 mm4).trans_le fa8⟩
theorem sup0 : Sup 0 (371/100) := ⟨kin0.1, kin0.2.1, by norm_num, ((pJ2 kin0.2.1 (by norm_num) kin0.2.2).add (pS.cmul (c := (641/10000)) (by norm_num))).cg fun _ _ => by ring⟩
inferred z0 := a_hfit (e := (413/4)) (by have := fa9; norm_num [IsOp] at this ⊢; exact this) fa10
theorem eig0 : ∃ e f, Sm OM (fun x => hh x (φ 0) + e * S x (φ 0) - S x f) 0.1 ∧ S f f ≤ 100 := ⟨_, _, z0.le (by norm_num), (S_sig fa11 fa11).trans_le fa12⟩
theorem kin1 : mm 1 = 0 ∧ S (φ 1) (φ 1) = 1 ∧ T (φ 1) (φ 1) ≤ (399/50) ^ 2 / 2 := ⟨mm4, ortho.1 _ (by decide), (T_sig mm4 mm4).trans_le fa13⟩
theorem sup1 : Sup 1 (283/100) := …  -- left out, as it's much like another proof
inferred z1 := a_hfit (e := (331/8)) (by have := fa14; norm_num [IsOp] at this ⊢; exact this) fa15
theorem eig1 : ∃ e f, Sm OM (fun x => hh x (φ 1) + e * S x (φ 1) - S x f) 0.1 ∧ S f f ≤ 100 := ⟨_, _, z1.le (by norm_num), (S_sig fa16 fa16).trans_le fa17⟩
theorem kin2 : mm 2 = 0 ∧ S (φ 2) (φ 2) = 1 ∧ T (φ 2) (φ 2) ≤ (77/20) ^ 2 / 2 := ⟨mm4, ortho.1 _ (by decide), (T_sig mm4 mm4).trans_le fa18⟩
theorem sup2 : Sup 2 (197/100) := …  -- left out, as it's much like another proof
inferred z2 := a_hfit (e := (127/8)) (by have := fa19; norm_num [IsOp] at this ⊢; exact this) fa20
theorem eig2 : ∃ e f, Sm OM (fun x => hh x (φ 2) + e * S x (φ 2) - S x f) 0.1 ∧ S f f ≤ 100 := ⟨_, _, z2.le (by norm_num), (S_sig fa21 fa21).trans_le fa22⟩
theorem kin3 : mm 3 = 0 ∧ S (φ 3) (φ 3) = 1 ∧ T (φ 3) (φ 3) ≤ (137/10) ^ 2 / 2 := ⟨mm4, ortho.1 _ (by decide), (T_sig mm4 mm4).trans_le fa23⟩
theorem sup3 : Sup 3 (371/100) := …  -- left out, as it's much like another proof
inferred z3 := a_hfit (e := (413/4)) (by have := fa24; norm_num [IsOp] at this ⊢; exact this) fa25
theorem eig3 : ∃ e f, Sm OM (fun x => hh x (φ 3) + e * S x (φ 3) - S x f) 0.1 ∧ S f f ≤ 100 := ⟨_, _, z3.le (by norm_num), (S_sig fa26 fa26).trans_le fa27⟩
theorem occ (s : Finset ℕ) (a : ∀ i ∈ s, i < 4 ∧ ∀ j ∈ s, i = j ∨ i < 3 ∧ j < 3) (b : s.card ≤ 3) : ON φ s := by
  refine ⟨fun i x j y => ?_, fun i x => ?_, b, fun i x => ?_⟩ <;> have l := (a i x).1
  --> i : ℕ;  x : i ∈ s;  j : ℕ;  y : j ∈ s;  l : i < 4  ⊢ (S (φ i)) (φ j) = if i = j then 1 else 0
  · have := (a i x).2 j y
    --> this : i = j ∨ i < 3 ∧ j < 3
    split_ifs with e; /-> e : i = j  ⊢ (S (φ i)) (φ j) = 1 -/ exacts [e ▸ ortho.1 i l, ortho.2 i (by omega) j (by omega) e]
  --> i : ℕ;  x : i ∈ s;  l : i < 4  ⊢ (T (φ i)) (φ i) ≤ 98
  · interval_cases i; /-> x : 0 ∈ s;  l : 0 < 4  ⊢ (T (φ 0)) (φ 0) ≤ 98 -/ exacts [kin0.2.2.trans (by norm_num), kin1.2.2.trans (by norm_num), kin2.2.2.trans (by norm_num), kin3.2.2.trans (by norm_num)]
  --> i : ℕ;  x : i ∈ s;  l : i < 4
  --> ⊢ ∃ e f, Sm OM (fun x => (hh x) (φ i) + e * (S x) (φ i) - (S x) f) 0.1 ∧ (S f) f ≤ 100
  · interval_cases i; /-> x : 0 ∈ s;  l : 0 < 4  ⊢ ∃ e f, Sm OM (fun x => (hh x) (φ 0) + e * (S x) (φ 0) - (S x) f) 0.1 ∧ (S f) f ≤ 100 -/ exacts [eig0, eig1, eig2, eig3]
instance : Occ := ⟨occ _ (by decide) (by decide), occ _ (by decide) (by decide)⟩
inferred ref03 := ref1 fa28
inferred z4 := sm_raw2 fa29 (by norm_num)
inferred z5 := (lag_zero (p := 1) (n := 2) Occ.u Occ.d fun t h => by have := fa30 t h; simp only [Finset.mem_insert, Finset.mem_singleton]; omega)
inferred ref12 := ref2 fa31
inferred z6 := sm_raw2 fa32 (by norm_num)
inferred z7 := (lag_zero (p := 5) (n := 4) Occ.u Occ.u fun t h => by have := fa33 t h; simp only [Finset.mem_insert, Finset.mem_singleton]; omega)
inferred ref23 := ref1 fa34
inferred z8 := sm_raw2 fa35 (by norm_num)
inferred z9 := (lag_zero (p := 10) (n := 2) Occ.u Occ.d fun t h => by have := fa36 t h; simp only [Finset.mem_insert, Finset.mem_singleton]; omega)
inferred ref02 := ref2 fa37
inferred z10 := sm_raw2 fa38 (by norm_num)
inferred z11 := (lag_zero (p := 14) (n := 4) Occ.u Occ.u fun t h => by have := fa39 t h; simp only [Finset.mem_insert, Finset.mem_singleton]; omega)
inferred ref01 := ref2 fa40
inferred z12 := sm_raw2 fa41 (by norm_num)
inferred z13 := (lag_zero (p := 20) (n := 4) Occ.u Occ.u fun t h => by have := fa42 t h; simp only [Finset.mem_insert, Finset.mem_singleton]; omega)
inferred ref13 := ref1 fa43
inferred z14 := sm_raw2 fa44 (by norm_num)
inferred z15 := (lag_zero (p := 25) (n := 2) Occ.u Occ.d fun t h => by have := fa45 t h; simp only [Finset.mem_insert, Finset.mem_singleton]; omega)
inferred z16 := a_wfit fa46
inferred z17 := a_wfit fa47
theorem rowe : row 0 = φ 3632 := by simp only [row, fa620, φ]
inferred rq := row_q (e := row 0) (a := (123/100)) (by rw [rowe, S_sig fa621 fa621]; exact fa622) (by norm_num) (by norm_num) (by rw [rowe, S_sig mm4 fa621, S_sig mm4 fa621, S_sig mm4 fa621]; exact fa623)
inferred z456 := echeck (o := 38) (p := 54) (q := 0) (n := 0) (c := 0) (j := 1653) (l := 3) (ka := (707/4096)) (gm := (0)) (x0 := (4251/64)) (x1 := (339/128)) (x2 := (-(5311/256))) (k := 8) (μ := (39677/1024)) (ε := (81/50)) (t := (13)) (by decide) (by have := fa624; norm_num [IsOp] at this ⊢; exact this) (by have := fa625; norm_num [IsOp] at this ⊢; exact this) (by have := fa626; norm_num [IsOp] at this ⊢; exact this) (by norm_num) fa628 fa629 fa627 fa630
theorem z457 : Le1 (((-(107693/1024)) : ℝ) • P 0 + ((-(42389/1024)) : ℝ) • P 1 + ((-(18433/1024)) : ℝ) • P 2 + ((707/4096) : ℝ) • Tu + ((-(39677/1024)) : ℝ) • Qu) H1k := z456.cg fun f g => by
  --> ⊢ (H1k + -1 • (-(107693 / 1024) • P 0 + -(42389 / 1024) • P 1 + -(18433 / 1024) • P 2 + (707 / 4096) • Tu + -(39677 / 1024) • Qu)) f g = (hh f) g + 39677 / 1024 * (S f) g + 0 * Jx 0 (fun f => (S f) (φ 1653)) f g + pos 0 0 f g + 4251 / 64 * P 0 f g + if 0 = 0 then 339 / 128 * P 1 f g + -(5311 / 256) * P 2 f g - 707 / 4096 * (T (qu f)) (qu g) else -(707 / 4096) * (T (qd f)) (qd g)
  simp only [pos_one, Pi.add_apply, Pi.smul_apply, smul_eq_mul, Q_eq, Tu, Td, H1k, Jx, Nat.reduceEqDiff, reduceIte]; /-> ⊢ (hh f) g + -1 * (-(107693 / 1024) * P 0 f g + -(42389 / 1024) * P 1 f g + -(18433 / 1024) * P 2 f g + 707 / 4096 * (T (qu f)) (qu g) + -(39677 / 1024) * ((S f) g - (P 0 f g + P 1 f g + P 2 f g))) = (hh f) g + 39677 / 1024 * (S f) g + 0 * ((S (φ 0)) f * (S g) (φ 1653) + (S f) (φ 1653) * (S (φ 0)) g) + 0 + 4251 / 64 * P 0 f g + (… - 707 / 4096 * (T (qu f)) (qu g)) -/ ring
inferred z458 := echeck (o := 41) (p := 122) (q := 0) (n := 0) (c := 0) (j := 1653) (l := 3) (ka := (525/4096)) (gm := (0)) (x0 := (5391/32)) (x1 := (839/128)) … (much like another command)
theorem z459 : Le1 (((-(208165/1024)) : ℝ) • P 0 + ((-(42365/1024)) : ℝ) • P 1 + ((-(18821/1024)) : ℝ) • P 2 + ((525/4096) : ℝ) • Tu + ((-(35653/1024)) : ℝ) • Qu) H1k := …  -- left out, as it's much like another proof
inferred z460 := echeck (o := 44) (p := 190) (q := 0) (n := 0) (c := 0) (j := 1653) (l := 3) (ka := (351/2048)) (gm := (1)) (x0 := (12599/256)) (x1 := … (much like another command)
theorem z461 : Le1 (((-(690023609/8000000)) : ℝ) • P 0 + ((-(331179859/8000000)) : ℝ) • P 1 + ((-(148554859/8000000)) : ℝ) • P 2 + ((351/2048) : ℝ) • Tu + ((-(296304859/8000000)) : ℝ) • Qu) (H1k + Jx 0 fun f => W f (φ 0) (φ 3) (φ 3)) := (z460.add (cross_psd ((pS.sm1 (y := φ 0) (c := 1) (by simp) zero_le_one).cg fun f => S_symm _ f) z16)).cg fun f g => by
  simp only [pos_one, Pi.add_apply, Pi.smul_apply, smul_eq_mul, Q_eq, Tu, Td, H1k, Jx, Nat.reduceEqDiff, reduceIte]; ring
inferred z462 := echeck (o := 47) (p := 258) (q := 0) (n := 0) (c := 3) (j := 1654) (l := 1) (ka := (525/4096)) (gm := (1)) (x0 := (2571/64)) (x1 := (0)) (x2 … (much like another command)
theorem z463 : Le1 (((-(344988367/4000000)) : ℝ) • P 3 + ((525/4096) : ℝ) • Td + ((-(184300867/4000000)) : ℝ) • Qd) (H1k + Jx 3 fun f => W f (φ 3) (φ 0) (φ 0)) := (z462.add (cross_psd ((pS.sm1 (y := φ 3) (c := 1) (by simp) zero_le_one).cg fun f => S_symm _ f) z17)).cg fun f g => by
  simp only [pos_one, Pi.add_apply, Pi.smul_apply, smul_eq_mul, Q_eq, Tu, Td, H1k, Jx, Nat.reduceEqDiff, reduceIte]; ring
inferred z464 := echeck (o := 50) (p := 326) (q := 0) (n := 0) (c := 3) (j := 1654) (l := 1) (ka := (1459/4096)) (gm := (0)) (x0 := (11829/256)) (x1 := (0)) … (much like another command)
theorem z465 : Le1 (((-(108285/1024)) : ℝ) • P 3 + ((1459/4096) : ℝ) • Td + ((-(60969/1024)) : ℝ) • Qd) H1k := …  -- left out, as it's much like another proof
inferred z466 := echeck (o := 53) (p := 394) (q := 1) (n := 53) (c := 0) (j := 1653) (l := 3) (ka := (1/1024)) (gm := (0)) (x0 := (12001/64)) (x1 := (5601/64)) (x2 := (1121/64)) (k := 5) (μ := (12789/1024)) (ε := (29/100)) (t := (51/10)) (by decide) (by have := fa659; norm_num [IsOp] at this ⊢; exact this) (by have := fa660; norm_num [IsOp] at this ⊢; exact this) (by have := fa661; norm_num [IsOp] at this ⊢; exact this) (by norm_num) fa663 fa664 fa662 fa665
theorem z467 : Le1 ((((-(204805/1024)) : ℝ) • P 0 + ((-(102405/1024)) : ℝ) • P 1 + ((-(30725/1024)) : ℝ) • P 2 + ((1/1024) : ℝ) • Tu + ((-(12789/1024)) : ℝ) • Qu) + (-1 : ℝ) • pos 39 15) (H1k + pos 1 14 + pos 15 15 + pos 30 9) := z466.cg fun f g => by
  simp only [pos_cat 1 14 15 15 29, pos_cat 1 29 30 9 38, pos_cat 1 38 39 15 53, pos_one, Pi.add_apply, Pi.smul_apply, smul_eq_mul, Q_eq, Tu, Td, H1k, Jx, Nat.reduceEqDiff, reduceIte]; ring
inferred z468 := echeck (o := 56) (p := 462) (q := 0) (n := 30) (c := 0) (j := 1653) (l := 3) (ka := (15/512)) (gm := (0)) (x0 := (44899/256)) (x1 := … (much like another command)
theorem z469 : Le1 ((((-(640015657/3200000)) : ℝ) • P 0 + ((-(128115657/3200000)) : ℝ) • P 1 + ((-(57353157/3200000)) : ℝ) • P 2 + ((15/512) : ℝ) • Tu + ((-(78778157/3200000)) : ℝ) • Qu) + (-1 : ℝ) • (fun f g => S (qu f) (row 0) * S (qu g) (row 0))) (H1k + pos 1 14 + pos 15 15) := (z468.add rq.2).cg fun f g => by
  simp only [pos_cat 0 1 1 14 15, pos_cat 0 15 15 15 30, pos_one, Pi.add_apply, Pi.smul_apply, smul_eq_mul, Q_eq, Tu, Td, H1k, Jx, Nat.reduceEqDiff, reduceIte]; ring
theorem z470 : Scr 0 1 (pos 1 14) := by simpa using scr_of (screen (k := 0) (x := 1) (q := 1) (n := 14) mm4 (by decide) (by decide) fa673 fa674)
theorem z471 : Scr 3 0 (pos 15 15) := …  -- left out, as it's much like another proof
theorem z472 : Scr 1 1 (pos 30 9) := …  -- left out, as it's much like another proof
inferred leA := z457
inferred leB := z459
inferred leC := z461
inferred leD := z463
inferred leE := z465
inferred le1 := z467
inferred le2 := z469
theorem z18 : CF … (34 numbers)  (16) (14) (200) (14487181721/10000000000) (2897435453/2000000000) (147/250000) (623/100000000) (69/50000) (169/200000) (79/250000) (469/100000000) (367/500000000) (423/1000000) (149/500000) (41/62500) (41/62500) (31/20000) (117/10000) (-(459243219/10000000000)) (221/1000000000000) := ⟨fa54, fa55, fa56, fa57, fa58, fa59, fa60, fa61, fa62, fa63, fa64, fa65, fa66, fa67, fa68, fa69, fa70, fa71, fa72, fa73, fa74, fa75, fa76, fa77, fa78⟩
theorem z19 : CO 0 13 8 9 7 10 11 12 (16) (14) (200) (3323302319/16777216) (2) := ⟨.inl ⟨rfl, rfl, (by have := fa49; norm_num [IsOp] at this ⊢; exact this), (by have := fa50; norm_num [IsOp] at this ⊢; exact this), (by have := fa51; norm_num [IsOp] at this ⊢; exact this)⟩, ⟨(by have := fa48; norm_num [IsOp] at this ⊢; exact this), (by have := fa52; norm_num [IsOp] at this ⊢; exact this), (by have := fa53; norm_num [IsOp] at this ⊢; exact this)⟩, by norm_num⟩
theorem z20 : ∃ G, Good {0, 1, 2} {3} False 1 2 (lst 0 1 0) (lst 29 48 0) (lst 77 3 0) (lst 146 90 0) (31979408311357751/163840000000000) (433/100) (317/100000) (299/1000000) (399/500000000) (-(459262819/10000000000)) (161/20000000) G := chan2 z18 z19 (by norm_num) Occ.u Occ.d _ (False.elim) ⟨kin1, kin2⟩ _ _ (1031/1000) _ (7/5000) _ (487/100) _ _ _ (197/100) (101/100000000000) (by norm_num) (omb_u leA (by norm_num)) (omb_d leE (by norm_num)) (.inr fa87) (by simp only [Finset.forall_mem_insert, Finset.mem_singleton, forall_eq]; exact ⟨⟨by decide, fa79⟩, ⟨by decide, fa80⟩, ⟨by decide, fa81⟩⟩) (by simp only [Finset.forall_mem_insert, Finset.mem_singleton, forall_eq]; /-> ⊢ 3 < 4 ∧ Numerics.pn 0 0 0 1 (256 + 76 + 42 + 90 + 90 + 18) 4 3 0 0 ≤ 0.4 -/ exact ⟨by decide, fa85⟩)
  (by simp only [Finset.sum_insert (show 0 ∉ ({1, 2} : Finset ℕ) by decide), Finset.sum_pair (show 1 ≠ 2 by decide), Finset.sum_singleton, show (1e-12 : ℝ) = 1 / 1000000000000 by norm_num]; /-> ⊢ Numerics.pn 1 1 77 3 29 48 0 0 0 + 1 / 1000000000000 + (Numerics.pn 1 1 77 3 29 48 1 0 0 + 1 / 1000000000000 + (Numerics.pn 1 1 77 3 29 48 2 0 0 + 1 / 1000000000000)) + (Numerics.pn 1 0 77 3 29 48 3 0 0 + 1 / 1000000000000) ≤ 399 / 500000000 -/ linarith only [show Numerics.pn 1 1 77 3 29 48 0 0 0 ≤ _ from fa82, show Numerics.pn 1 1 77 3 29 48 1 0 0 ≤ _ from fa83, show Numerics.pn 1 1 77 3 29 48 2 0 0 ≤ _ from fa84, show Numerics.pn 1 0 77 3 29 48 3 0 0 ≤ _ from fa86])
  (lag_zero (p := 572) (n := 4) Occ.u Occ.d fun t h => by have := fa88 t h; simp only [Finset.mem_insert, Finset.mem_singleton]; omega) (by norm_num [abs_of_nonneg, abs_of_neg])
def G03 : FS V2 := z20.choose
theorem g03 : Good {0, 1, 2} {3} False 1 2 (lst 0 1 0) (lst 29 48 0) (lst 77 3 0) (lst 146 90 0) (31979408311357751/163840000000000) (433/100) (317/100000) (299/1000000) (399/500000000) (-(459262819/10000000000)) (161/20000000) G03 := z20.choose_spec
attribute [irreducible] G03
inferred nr030 := g03.kin z18.fnU (by norm_num)
inferred nr031 := nr030.flp
theorem z21 : CF … (34 numbers)  (83/10) (8) (68) (14487179493/10000000000) (14487179493/10000000000) (583/1000000) (19/1000000) (51/50000) (13/100000) (143/1000000) (91/5000000) (67/500000) (237/2500000) (227/5000000) (21/2000000) (21/2000000) (73/12500) (557/100000) (-(2613087/2000000000)) (17/40000000000) := …  -- left out, as it's much like another proof
theorem z22 : CO 1 12 13 14 7 15 16 17 (83/10) (8) (68) (234714107/4194304) (2) := ⟨.inr ⟨rfl, rfl, (by have := fa89; norm_num [IsOp] at this ⊢; exact this), (by have := fa90; norm_num [IsOp] at this ⊢; exact this), (by have := fa91; norm_num [IsOp] at this ⊢; exact this)⟩, ⟨(by have := fa48; norm_num [IsOp] at this ⊢; exact this), (by have := fa92; norm_num [IsOp] at this ⊢; exact this), (by have := fa93; norm_num [IsOp] at this ⊢; exact this)⟩, by norm_num⟩
theorem z23 : ∃ G, Good {0, 1, 2} {0, 1, 2} True 0 3 (lst 3 2 0) (lst 576 78 0) (lst 654 4 0) (lst 774 124 0) (2173450976765219/40960000000000) (141/50) (151/100000) (459/10000000) (453/1000000000) (-(13067433/10000000000)) (219/100000000) G := chan2 z21 z22 (by norm_num) Occ.u Occ.u _ (fun _ => ⟨anti_lst (n := 39) fa131, anti_lst (n := 2) fa132⟩) ⟨kin0, kin3⟩ _ _ (1037/1000) _ (447/1000000) _ (741/100) _ _ _ (37/25) (117/1000000000) (by norm_num) (omb_u leB (by norm_num)) (omb_u leB (by norm_num)) (.inl (by norm_num)) (by simp only [Finset.forall_mem_insert, Finset.mem_singleton, forall_eq]; exact ⟨⟨by decide, fa119⟩, ⟨by decide, fa120⟩, ⟨by decide, fa121⟩⟩) (by simp only [Finset.forall_mem_insert, Finset.mem_singleton, forall_eq]; /-> ⊢ (0 < 4 ∧ Numerics.pn 0 0 3 2 (938 + 126 + 46 + 124 + 124 + 36) 6 0 0 0 ≤ 0.4) ∧ (1 < 4 ∧ Numerics.pn 0 0 3 2 (938 + 126 + 46 + 124 + 124 + 36) 6 1 0 0 ≤ 0.4) ∧ 2 < 4 ∧ Numerics.pn 0 0 3 2 (938 + 126 + 46 + 124 + 124 + 36) 6 2 0 0 ≤ 0.4 -/ exact ⟨⟨by decide, fa125⟩, ⟨by decide, fa126⟩, ⟨by decide, fa127⟩⟩)
  (by simp only [Finset.sum_insert (show 0 ∉ ({1, 2} : Finset ℕ) by decide), Finset.sum_pair (show 1 ≠ 2 by decide), Finset.sum_singleton, show (1e-12 : ℝ) = 1 / 1000000000000 by norm_num]; /-> ⊢ Numerics.pn 1 1 654 4 576 78 0 0 0 + 1 / 1000000000000 + (Numerics.pn 1 1 654 4 576 78 1 0 0 + 1 / 1000000000000 + (Numerics.pn 1 1 654 4 576 78 2 0 0 + 1 / 1000000000000)) + (Numerics.pn 1 0 654 4 576 78 0 0 0 + 1 / 1000000000000 + (Numerics.pn 1 0 654 4 576 78 1 0 0 + 1 / 1000000000000 + (Numerics.pn 1 0 654 4 576 78 2 0 0 + 1 / 1000000000000))) ≤ 453 / 1000000000 -/ linarith only [show Numerics.pn 1 1 654 4 576 78 0 0 0 ≤ _ from fa122, show Numerics.pn 1 1 654 4 576 78 1 0 0 ≤ _ from fa123, show Numerics.pn 1 1 654 4 576 78 2 0 0 ≤ _ from fa124, show Numerics.pn 1 0 654 4 576 78 0 0 0 ≤ _ from fa128, show Numerics.pn 1 0 654 4 576 78 1 0 0 ≤ _ from fa129, show Numerics.pn 1 0 654 4 576 78 2 0 0 ≤ _ from fa130])
  (lag_zero (p := 1394) (n := 6) Occ.u Occ.u fun t h => by have := fa133 t h; simp only [Finset.mem_insert, Finset.mem_singleton]; omega) (by norm_num [abs_of_nonneg, abs_of_neg])

-- Left out here: 22 repetitive declarations (G12, g12, z24, …, g13).
def Φ : FS X4 := [(1, ⟨φ 0, φ 1, φ 2, φ 3⟩)] ++ push G03 (fun _ => 1) (fun p => ⟨p.1, φ 1, φ 2, p.2⟩) ++ push G12 (fun _ => 1) (fun p => ⟨φ 0, p.1, p.2, φ 3⟩) ++ push G23 (fun _ => 1) (fun p => ⟨φ 0, φ 1, p.1, p.2⟩) ++ push G02 (fun _ => 1) (fun p => ⟨p.1, φ 1, p.2, φ 3⟩) ++ push G01 (fun _ => 1) (fun p => ⟨p.1, p.2, φ 2, φ 3⟩) ++ push G13 (fun _ => 1) (fun p => ⟨φ 0, p.1, φ 2, p.2⟩)
def res (x : X4) : ℝ := ev Φ (H4 (-(2510921/10000)) x)
theorem r_alt (X) : alt res X = alt (H4 (-(2510921/10000)) · ⟨φ 0, φ 1, φ 2, φ 3⟩) X + ev G03 (fun p => alt (H4 (-(2510921/10000)) · ⟨p.1, φ 1, φ 2, p.2⟩) X) + ev G12 (fun p => alt (H4 (-(2510921/10000)) · ⟨φ 0, p.1, p.2, φ 3⟩) X) + ev G23 (fun p => alt (H4 (-(2510921/10000)) · ⟨φ 0, φ 1, p.1, p.2⟩) X) + ev G02 (fun p => alt (H4 (-(2510921/10000)) · ⟨p.1, φ 1, p.2, φ 3⟩) X) + ev G01 (fun p => alt (H4 (-(2510921/10000)) · ⟨p.1, p.2, φ 2, φ 3⟩) X) + ev G13 (fun p => alt (H4 (-(2510921/10000)) · ⟨φ 0, p.1, φ 2, p.2⟩) X) := by
  simp only [alt, res, Φ, ev_app, ev_push, ev_cons, ev_nil, one_mul, ev_add, ev_sub]; ring
macro "refs" : tactic => `(tactic| try simp only [ref03, ref12, ref23, ref02, ref01, ref13])
macro "fin" : tactic => `(tactic| (refs; slater; all_goals ((try simp only [W_12, W_34, W_sw, hh_symm, S_symm]); all_goals ring)))
theorem z36 : Sm S1 (fun x => ev G03 (WW (x, φ 3)) - S x (φ 3534)) (637/10000000) := (g03.s3 sup3 0 fa304).le (by norm_num)
inferred z37 := a_wfit fa305
inferred z38 := a_wfit fa306
theorem z39 : Sm (N1 ((17/10) ^ 4)) (fun x => ((1) * hh x (φ 3) + (1) * W x (φ 3) (φ 1) (φ 1) + (1) * W x (φ 3) (φ 2) (φ 2) + (101829671091/1000000000) * S x (φ 3) + (-(1)) * S x (φ 3537))) (51/250000) := ((((((z3.o1 (17/10)).cmul (1)).add ((z37.s1 (17/10)).cmul (1))).add ((z38.s1 (17/10)).cmul (1))).add (((a_lin fa307).s1 (17/10)).cmul (1))).cg fun x => by ring).le (by norm_num)
inferred z40 := a_wfit fa310
inferred z41 := a_wfit fa311
theorem z42 : Sm (N1 ((17/10) ^ 4)) (fun x => ((-(2)) * W x (φ 2) (φ 0) (φ 1) + (2) * W x (φ 1) (φ 0) (φ 2) + (719063/1000000000) * S x (φ 1) + (-(62509/1000000000)) * S x (φ 2) + (-(1)) * S x (φ 3541))) (943/100000000000) := (((((z40.s1 (17/10)).cmul (-(2))).add ((z41.s1 (17/10)).cmul (2))).add (((a_lin fa312).s1 (17/10)).cmul (1))).cg fun x => by ring).le (by norm_num)
inferred z43 := a_wfit fa315
theorem z44 : Sm (N1 ((17/10) ^ 4)) (fun x => ((-(1)) * W x (φ 3) (φ 0) (φ 2) + (158031367/1000000000) * S x (φ 3) + (-(1)) * S x (φ 3544))) (637/100000000) := …  -- left out, as it's much like another proof
theorem z45 : Sm S1 (fun x => ev G02 (WW (x, φ 2)) - S x (φ 3546)) (279/1000000000) := (g02.s3 sup2 0 fa319).le (by norm_num)
inferred z46 := a_wfit fa320
inferred z47 := a_wfit fa321
inferred z48 := a_wfit fa322
theorem z49 : Sm (N1 ((17/10) ^ 4)) (fun x => ((2) * hh x (φ 2) + (2) * W x (φ 2) (φ 1) (φ 1) + (2) * W x (φ 2) (φ 3) (φ 3) + (-(2)) * W x (φ 1) (φ 1) (φ 2) + (-(1379/250000000)) * S x (φ 0) + (-(25308569/500000000)) * S x (φ 1) + (27541821203/1000000000) * S x (φ 2) + (-(1)) * S x (φ 3550))) (7/40000) := (((((((z2.o1 (17/10)).cmul (2)).add ((z46.s1 (17/10)).cmul (2))).add ((z47.s1 (17/10)).cmul (2))).add ((z48.s1 (17/10)).cmul (-(2)))).add (((a_lin fa323).s1 (17/10)).cmul (1))).cg fun x => by ring).le (by norm_num)
theorem z50 : Sm S1 (fun x => ev G01 (WW (x, φ 1)) - S x (φ 3552)) (333/5000000000) := (g01.s3 sup1 0 fa326).le (by norm_num)
inferred z51 := a_wfit fa327
inferred z52 := a_wfit fa328
inferred z53 := a_wfit fa329
theorem z54 : Sm (N1 ((17/10) ^ 4)) (fun x => ((2) * hh x (φ 1) + (2) * W x (φ 1) (φ 2) (φ 2) + (2) * W x (φ 1) (φ 3) (φ 3) + (-(2)) * W x (φ 2) (φ 1) (φ 2) + (647/500000000) * S x (φ 0) + (15742037343/200000000) * S x (φ 1) + (-(25308733/500000000)) * S x (φ 2) + (-(1)) * S x (φ 3556))) (197/100000000) := …  -- left out, as it's much like another proof
inferred z55 := a_wfit fa333
theorem z56 : Sm (N1 ((17/10) ^ 4)) (fun x => ((-(1)) * W x (φ 3) (φ 0) (φ 1) + (-(1348703/1000000000)) * S x (φ 3) + (-(1)) * S x (φ 3559))) (693/10000000000) := …  -- left out, as it's much like another proof
inferred z57 := a_wfit fa337
inferred z58 := a_wfit fa338
inferred z59 := a_wfit fa339
inferred z60 := a_wfit fa340
inferred z61 := ((((((((((((((((((z0.o1 (409/100)).cmul (1)).add ((z36.s1 (409/100)).cmul (1))).add (((nr030.s45 z39 fa308 fa309).s1 (409/100)).cmul (1))).add … (much like another command)
theorem z62 : ∀ x : X4, ev G03 (fun p => alt (H4 (-(2510921/10000)) · ⟨p.1, φ 1, φ 2, p.2⟩) ⟨(qu x.a), φ 1, φ 2, φ 3⟩) = (1) * (ev G03 (WW ((qu x.a), φ 3))) + (1) * (ev G03 (fun p => S (qu x.a) p.1 * (((1) * hh p.2 (φ 3) + (1) * W p.2 (φ 3) (φ 1) (φ 1) + (1) * W p.2 (φ 3) (φ 2) (φ 2) + (101829671091/1000000000) * S p.2 (φ 3) + (-(1)) * S p.2 (φ 3537)) + S p.2 (φ 3537)))) := fun x => by
  --> ⊢ (ev G03 fun p => alt (fun x => H4 (-(2510921 / 10000)) x { a := p.1, b := φ 1, c := φ 2, d := p.2 }) { a := qu x.a, b := φ 1, c := φ 2, d := φ 3 }) = 1 * ev G03 (WW (qu x.a, φ 3)) + 1 * ev G03 fun p => (S (qu x.a)) p.1 * (1 * (hh p.2) (φ 3) + 1 * W p.2 (φ 3) (φ 1) (φ 1) + 1 * W p.2 (φ 3) (φ 2) (φ 2) + 101829671091 / 1000000000 * (S p.2) (φ 3) + -1 * (S p.2) (φ 3537) + (S p.2) (φ 3537))
  refs
  try simp only [ev_flp]
  try simp only [← ev_mul, ← ev_mul', ← ev_add, ← ev_sub]
  --> ⊢ … = ev G03 fun x_1 => 1 * WW (qu x.a, φ 3) x_1 + 1 * ((S (qu x.a)) x_1.1 * (1 * (hh x_1.2) (φ 3) + 1 * W x_1.2 (φ 3) (φ 1) (φ 1) + 1 * W x_1.2 (φ 3) (φ 2) (φ 2) + 101829671091 / 1000000000 * (S x_1.2) (φ 3) + -1 * (S x_1.2) (φ 3537) + (S x_1.2) (φ 3537)))
  exact g03.cg fun u v => by fin
theorem z63 : ∀ x : X4, ev G12 (fun p => alt (H4 (-(2510921/10000)) · ⟨φ 0, p.1, p.2, φ 3⟩) ⟨(qu x.a), φ 1, φ 2, φ 3⟩) = (1) * (ev G12 (fun p => S (qu x.a) p.1 * (((-(2)) * W p.2 (φ 2) (φ 0) (φ 1) + (2) * W p.2 (φ 1) (φ 0) (φ 2) + (719063/1000000000) * S p.2 (φ 1) + (-(62509/1000000000)) * S p.2 (φ 2) + (-(1)) * S p.2 (φ 3541)) + S p.2 (φ 3541)))) := fun x => by
  --> ⊢ (ev G12 fun p => alt (fun x => H4 (-(2510921 / 10000)) x { a := φ 0, b := p.1, c := p.2, d := φ 3 }) { a := qu x.a, b := φ 1, c := φ 2, d := φ 3 }) = 1 * ev G12 fun p => (S (qu x.a)) p.1 * (-2 * W p.2 (φ 2) (φ 0) (φ 1) + 2 * W p.2 (φ 1) (φ 0) (φ 2) + 719063 / 1000000000 * (S p.2) (φ 1) + -(62509 / 1000000000) * (S p.2) (φ 2) + -1 * (S p.2) (φ 3541) + (S p.2) (φ 3541))
  refs
  try simp only [ev_flp]
  try simp only [← ev_mul, ← ev_mul', ← ev_add, ← ev_sub]
  --> ⊢ … = ev G12 fun x_1 => 1 * ((S (qu x.a)) x_1.1 * (-2 * W x_1.2 (φ 2) (φ 0) (φ 1) + 2 * W x_1.2 (φ 1) (φ 0) (φ 2) + 719063 / 1000000000 * (S x_1.2) (φ 1) + -(62509 / 1000000000) * (S x_1.2) (φ 2) + -1 * (S x_1.2) (φ 3541) + (S x_1.2) (φ 3541)))
  exact g12.acg trivial rfl fun u v => by fin
theorem z64 : ∀ x : X4, ev G23 (fun p => alt (H4 (-(2510921/10000)) · ⟨φ 0, φ 1, p.1, p.2⟩) ⟨(qu x.a), φ 1, φ 2, φ 3⟩) = (1) * (ev G23 (fun p => S (qu x.a) p.1 * (((-(1)) * W p.2 (φ 3) (φ 0) (φ 2) + (158031367/1000000000) * S p.2 (φ 3) + (-(1)) * S p.2 (φ 3544)) + S p.2 (φ 3544)))) := …  -- left out, as it's much like another proof
theorem z65 : ∀ x : X4, ev G02 (fun p => alt (H4 (-(2510921/10000)) · ⟨p.1, φ 1, p.2, φ 3⟩) ⟨(qu x.a), φ 1, φ 2, φ 3⟩) = (2) * (ev G02 (WW ((qu x.a), φ 2))) + (1) * (ev G02 (fun p => S (qu x.a) p.1 * (((2) * hh p.2 (φ 2) + (2) * W p.2 (φ 2) (φ 1) (φ 1) + (2) * W p.2 (φ 2) (φ 3) (φ 3) + (-(2)) * W p.2 (φ 1) (φ 1) (φ 2) + (-(1379/250000000)) * S p.2 (φ 0) + (-(25308569/500000000)) * S p.2 (φ 1) + (27541821203/1000000000) * S p.2 (φ 2) + (-(1)) * S p.2 (φ 3550)) + S p.2 (φ 3550)))) := …  -- left out, as it's much like another proof
theorem z66 : ∀ x : X4, ev G01 (fun p => alt (H4 (-(2510921/10000)) · ⟨p.1, p.2, φ 2, φ 3⟩) ⟨(qu x.a), φ 1, φ 2, φ 3⟩) = (2) * (ev G01 (WW ((qu x.a), φ 1))) + (1) * (ev G01 (fun p => S (qu x.a) p.1 * (((2) * hh p.2 (φ 1) + (2) * W p.2 (φ 1) (φ 2) (φ 2) + (2) * W p.2 (φ 1) (φ 3) (φ 3) + (-(2)) * W p.2 (φ 2) (φ 1) (φ 2) + (647/500000000) * S p.2 (φ 0) + (15742037343/200000000) * S p.2 (φ 1) + (-(25308733/500000000)) * S p.2 (φ 2) + (-(1)) * S p.2 (φ 3556)) + S p.2 (φ 3556)))) := …  -- left out, as it's much like another proof
theorem z67 : ∀ x : X4, ev G13 (fun p => alt (H4 (-(2510921/10000)) · ⟨φ 0, p.1, φ 2, p.2⟩) ⟨(qu x.a), φ 1, φ 2, φ 3⟩) = (1) * (ev G13 (fun p => S (qu x.a) p.1 * (((-(1)) * W p.2 (φ 3) (φ 0) (φ 1) + (-(1348703/1000000000)) * S p.2 (φ 3) + (-(1)) * S p.2 (φ 3559)) + S p.2 (φ 3559)))) := …  -- left out, as it's much like another proof
theorem z68 : ∀ x : X4, alt res ⟨(qu x.a), φ 1, φ 2, φ 3⟩ = (1) * (((1) * hh (qu x.a) (φ 0) + (1) * W (qu x.a) (φ 0) (φ 1) (φ 1) + (1) * W (qu x.a) (φ 0) (φ 2) (φ 2) + (1) * W (qu x.a) (φ 0) (φ 3) (φ 3) + (-(1)) * W (qu x.a) (φ 1) (φ 0) (φ 1) + (-(1)) * W (qu x.a) (φ 2) (φ 0) (φ 2) + (93354010333/1000000000) * S (qu x.a) (φ 0) + (-(2347/500000000)) * S (qu x.a) (φ 1) + (147259/125000000) * S (qu x.a) (φ 2))) + (1) * (ev G03 (WW ((qu x.a), φ 3))) + (1) * (ev G03 (fun p => S (qu x.a) p.1 * (((1) * hh p.2 (φ 3) + (1) * W p.2 (φ 3) (φ 1) (φ 1) + (1) * W p.2 (φ 3) (φ 2) (φ 2) + (101829671091/1000000000) * S p.2 (φ 3) + (-(1)) * S p.2 (φ 3537)) + S p.2 (φ 3537)))) + (1) * (ev G12 (fun p => S (qu x.a) p.1 * (((-(2)) * W p.2 (φ 2) (φ 0) (φ 1) + (2) * W p.2 (φ 1) (φ 0) (φ 2) + (719063/1000000000) * S p.2 (φ 1) + (-(62509/1000000000)) * S p.2 (φ 2) + (-(1)) * S p.2 (φ 3541)) + S p.2 (φ 3541)))) + (1) * (ev G23 (fun p => S (qu x.a) p.1 * (((-(1)) * W p.2 (φ 3) (φ 0) (φ 2) + (158031367/1000000000) * S p.2 (φ 3) + (-(1)) * S p.2 (φ 3544)) + S p.2 (φ 3544)))) + (2) * (ev G02 (WW ((qu x.a), φ 2))) + (1) * (ev G02 (fun p => S (qu x.a) p.1 * (((2) * hh p.2 (φ 2) + (2) * W p.2 (φ 2) (φ 1) (φ 1) + (2) * W p.2 (φ 2) (φ 3) (φ 3) + (-(2)) * W p.2 (φ 1) (φ 1) (φ 2) + (-(1379/250000000)) * S p.2 (φ 0) + (-(25308569/500000000)) * S p.2 (φ 1) + (27541821203/1000000000) * S p.2 (φ 2) + (-(1)) * S p.2 (φ 3550)) + S p.2 (φ 3550)))) + (2) * (ev G01 (WW ((qu x.a), φ 1))) + (1) * (ev G01 (fun p => S (qu x.a) p.1 * (((2) * hh p.2 (φ 1) + (2) * W p.2 (φ 1) (φ 2) (φ 2) + (2) * W p.2 (φ 1) (φ 3) (φ 3) + (-(2)) * W p.2 (φ 2) (φ 1) (φ 2) + (647/500000000) * S p.2 (φ 0) + (15742037343/200000000) * S p.2 (φ 1) + (-(25308733/500000000)) * S p.2 (φ 2) + (-(1)) * S p.2 (φ 3556)) + S p.2 (φ 3556)))) + (1) * (ev G13 (fun p => S (qu x.a) p.1 * (((-(1)) * W p.2 (φ 3) (φ 0) (φ 1) + (-(1348703/1000000000)) * S p.2 (φ 3) + (-(1)) * S p.2 (φ 3559)) + S p.2 (φ 3559)))) := fun x => by
  rw [r_alt, z62 x, z63 x, z64 x, z65 x, z66 x, z67 x, show alt _ _ = (1) * (((1) * hh (qu x.a) (φ 0) + (1) * W (qu x.a) (φ 0) (φ 1) (φ 1) + (1) * W (qu x.a) (φ 0) (φ 2) (φ 2) + (1) * W (qu x.a) (φ 0) (φ 3) (φ 3) + (-(1)) * W (qu x.a) (φ 1) (φ 0) (φ 1) + (-(1)) * W (qu x.a) (φ 2) (φ 0) (φ 2) + (93354010333/1000000000) * S (qu x.a) (φ 0) + (-(2347/500000000)) * S (qu x.a) (φ 1) + (147259/125000000) * S (qu x.a) (φ 2))) by fin]
  try simp only [ev_zero]
  all_goals ring
theorem z69 : Sm (PK true false false false ((409/100) ^ 4)) (fun x => alt res ⟨(qu x.a), φ 1, φ 2, φ 3⟩) (277/1000000) := (((Sm.ck (L := PK true false false false ((409/100) ^ 4)) (z61.comp (fun x : X4 => (qu x.a))) (by kern; simp only [N1, N2, K3, K4, TS, SS, q2, fu, Prod.swap]; ring)).cmul (1)).cg fun x => by rw [z68]; (try simp only [q2, fu]); all_goals ring).le (by norm_num [abs_of_nonneg, abs_of_neg])

-- Left out here: 10 repetitive declarations (z70, z71, z74, …, z86).
theorem z87 : ∀ x : X4, ev G12 (fun p => alt (H4 (-(2510921/10000)) · ⟨φ 0, p.1, p.2, φ 3⟩) ⟨φ 0, (qu x.b), φ 2, φ 3⟩) = (2) * (ev G12 (WW ((qu x.b), φ 2))) + (1) * (ev G12 (fun p => S (qu x.b) p.1 * (((2) * hh p.2 (φ 2) + (2) * W p.2 (φ 2) (φ 0) (φ 0) + (2) * W p.2 (φ 2) (φ 3) (φ 3) + (-(2)) * W p.2 (φ 0) (φ 0) (φ 2) + (-(724579/1000000000)) * S p.2 (φ 0) + (5939/500000000) * S p.2 (φ 1) + (28656718021/1000000000) * S p.2 (φ 2) + (-(1)) * S p.2 (φ 3571)) + S p.2 (φ 3571)))) := fun x => by
  refs
  try simp only [ev_flp]
  try simp only [← ev_mul, ← ev_mul', ← ev_add, ← ev_sub]
  exact g12.acg trivial rfl fun u v => by fin
theorem z88 : ∀ x : X4, ev G23 (fun p => alt (H4 (-(2510921/10000)) · ⟨φ 0, φ 1, p.1, p.2⟩) ⟨φ 0, (qu x.b), φ 2, φ 3⟩) = (1) * (ev G23 (fun p => S (qu x.b) p.1 * (((-(1)) * W p.2 (φ 3) (φ 1) (φ 2) + (-(6339199/250000000)) * S p.2 (φ 3) + (-(1)) * S p.2 (φ 3574)) + S p.2 (φ 3574)))) := …  -- left out, as it's much like another proof
theorem z89 : ∀ x : X4, ev G02 (fun p => alt (H4 (-(2510921/10000)) · ⟨p.1, φ 1, p.2, φ 3⟩) ⟨φ 0, (qu x.b), φ 2, φ 3⟩) = (1) * (ev G02 (fun p => S (qu x.b) p.1 * (((2) * W p.2 (φ 0) (φ 1) (φ 2) + (-(2)) * W p.2 (φ 2) (φ 0) (φ 1) + (50629017/1000000000) * S p.2 (φ 0) + (-(62509/1000000000)) * S p.2 (φ 2) + (-(1)) * S p.2 (φ 3577)) + S p.2 (φ 3577)))) := …  -- left out, as it's much like another proof
theorem z90 : ∀ x : X4, ev G01 (fun p => alt (H4 (-(2510921/10000)) · ⟨p.1, p.2, φ 2, φ 3⟩) ⟨φ 0, (qu x.b), φ 2, φ 3⟩) = (-(2)) * (ev G01 (WW ((qu x.b), φ 0))) + (1) * (ev G01 (fun p => S (qu x.b) p.1 * (((-(2)) * hh p.2 (φ 0) + (-(2)) * W p.2 (φ 0) (φ 2) (φ 2) + (-(2)) * W p.2 (φ 0) (φ 3) (φ 3) + (2) * W p.2 (φ 2) (φ 0) (φ 2) + (-(93977925949/500000000)) * S p.2 (φ 0) + (-(2361/200000000)) * S p.2 (φ 1) + (28937/40000000) * S p.2 (φ 2) + (-(1)) * S p.2 (φ 3580)) + S p.2 (φ 3580)))) := fun x => by
  refs
  try simp only [ev_flp]
  try simp only [← ev_mul, ← ev_mul', ← ev_add, ← ev_sub]
  exact g01.acg trivial rfl fun u v => by fin
theorem z91 : ∀ x : X4, ev G13 (fun p => alt (H4 (-(2510921/10000)) · ⟨φ 0, p.1, φ 2, p.2⟩) ⟨φ 0, (qu x.b), φ 2, φ 3⟩) = (1) * (ev G13 (WW ((qu x.b), φ 3))) + (1) * (ev G13 (fun p => S (qu x.b) p.1 * (((1) * hh p.2 (φ 3) + (1) * W p.2 (φ 3) (φ 0) (φ 0) + (1) * W p.2 (φ 3) (φ 2) (φ 2) + (93972100447/1000000000) * S p.2 (φ 3) + (-(1)) * S p.2 (φ 3583)) + S p.2 (φ 3583)))) := …  -- left out, as it's much like another proof
theorem z92 : ∀ x : X4, alt res ⟨φ 0, (qu x.b), φ 2, φ 3⟩ = (1) * (((1) * hh (qu x.b) (φ 1) + (1) * W (qu x.b) (φ 1) (φ 0) (φ 0) + (1) * W (qu x.b) (φ 1) (φ 2) (φ 2) + (1) * W (qu x.b) (φ 1) (φ 3) (φ 3) + (-(1)) * W (qu x.b) (φ 2) (φ 1) (φ 2) + (-(1)) * W (qu x.b) (φ 0) (φ 0) (φ 1) + (-(13463/1000000000)) * S (qu x.b) (φ 0) + (19343871061/500000000) * S (qu x.b) (φ 1) + (3373/1000000000) * S (qu x.b) (φ 2))) + (1) * (ev G03 (fun p => S (qu x.b) p.1 * (((-(1)) * W p.2 (φ 3) (φ 0) (φ 1) + (-(1348703/1000000000)) * S p.2 (φ 3) + (-(1)) * S p.2 (φ 3566)) + S p.2 (φ 3566)))) + (2) * (ev G12 (WW ((qu x.b), φ 2))) + (1) * (ev G12 (fun p => S (qu x.b) p.1 * (((2) * hh p.2 (φ 2) + (2) * W p.2 (φ 2) (φ 0) (φ 0) + (2) * W p.2 (φ 2) (φ 3) (φ 3) + (-(2)) * W p.2 (φ 0) (φ 0) (φ 2) + (-(724579/1000000000)) * S p.2 (φ 0) + (5939/500000000) * S p.2 (φ 1) + (28656718021/1000000000) * S p.2 (φ 2) + (-(1)) * S p.2 (φ 3571)) + S p.2 (φ 3571)))) + (1) * (ev G23 (fun p => S (qu x.b) p.1 * (((-(1)) * W p.2 (φ 3) (φ 1) (φ 2) + (-(6339199/250000000)) * S p.2 (φ 3) + (-(1)) * S p.2 (φ 3574)) + S p.2 (φ 3574)))) + (1) * (ev G02 (fun p => S (qu x.b) p.1 * (((2) * W p.2 (φ 0) (φ 1) (φ 2) + (-(2)) * W p.2 (φ 2) (φ 0) (φ 1) + (50629017/1000000000) * S p.2 (φ 0) + (-(62509/1000000000)) * S p.2 (φ 2) + (-(1)) * S p.2 (φ 3577)) + S p.2 (φ 3577)))) + (-(2)) * (ev G01 (WW ((qu x.b), φ 0))) + (1) * (ev G01 (fun p => S (qu x.b) p.1 * (((-(2)) * hh p.2 (φ 0) + (-(2)) * W p.2 (φ 0) (φ 2) (φ 2) + (-(2)) * W p.2 (φ 0) (φ 3) (φ 3) + (2) * W p.2 (φ 2) (φ 0) (φ 2) + (-(93977925949/500000000)) * S p.2 (φ 0) + (-(2361/200000000)) * S p.2 (φ 1) + (28937/40000000) * S p.2 (φ 2) + (-(1)) * S p.2 (φ 3580)) + S p.2 (φ 3580)))) + (1) * (ev G13 (WW ((qu x.b), φ 3))) + (1) * (ev G13 (fun p => S (qu x.b) p.1 * (((1) * hh p.2 (φ 3) + (1) * W p.2 (φ 3) (φ 0) (φ 0) + (1) * W p.2 (φ 3) (φ 2) (φ 2) + (93972100447/1000000000) * S p.2 (φ 3) + (-(1)) * S p.2 (φ 3583)) + S p.2 (φ 3583)))) := fun x => by
  rw [r_alt, z86 x, z87 x, z88 x, z89 x, z90 x, z91 x, show alt _ _ = (1) * (((1) * hh (qu x.b) (φ 1) + (1) * W (qu x.b) (φ 1) (φ 0) (φ 0) + (1) * W (qu x.b) (φ 1) (φ 2) (φ 2) + (1) * W (qu x.b) (φ 1) (φ 3) (φ 3) + (-(1)) * W (qu x.b) (φ 2) (φ 1) (φ 2) + (-(1)) * W (qu x.b) (φ 0) (φ 0) (φ 1) + (-(13463/1000000000)) * S (qu x.b) (φ 0) + (19343871061/500000000) * S (qu x.b) (φ 1) + (3373/1000000000) * S (qu x.b) (φ 2))) by fin]
  try simp only [ev_zero]
  all_goals ring
theorem z93 : Sm (PK false true false false ((413/100) ^ 4)) (fun x => alt res ⟨φ 0, (qu x.b), φ 2, φ 3⟩) (33/400000) := (((Sm.ck (L := PK false true false false ((413/100) ^ 4)) (z85.comp (fun x : X4 => (qu x.b))) (by kern; simp only [N1, N2, K3, K4, TS, SS, q2, fu, Prod.swap]; ring)).cmul (1)).cg fun x => by rw [z92]; (try simp only [q2, fu]); all_goals ring).le (by norm_num [abs_of_nonneg, abs_of_neg])

-- Left out here: 9 repetitive declarations (z94, z95, z96, …, z102).
theorem z104 : ∀ x : X4, ev G03 (fun p => alt (H4 (-(2510921/10000)) · ⟨p.1, φ 1, φ 2, p.2⟩) ⟨φ 0, φ 1, (qu x.c), φ 3⟩) = (1) * (ev G03 (fun p => S (qu x.c) p.1 * (((-(1)) * W p.2 (φ 3) (φ 0) (φ 2) + (158031367/1000000000) * S p.2 (φ 3) + (-(1)) * S p.2 (φ 3588)) + S p.2 (φ 3588)))) := fun x => by
  --> ⊢ (ev G03 fun p => alt (fun x => H4 (-(2510921 / 10000)) x { a := p.1, b := φ 1, c := φ 2, d := p.2 }) { a := φ 0, b := φ 1, c := qu x.c, d := φ 3 }) = 1 * ev G03 fun p => (S (qu x.c)) p.1 * (-1 * W p.2 (φ 3) (φ 0) (φ 2) + 158031367 / 1000000000 * (S p.2) (φ 3) + -1 * (S p.2) (φ 3588) + (S p.2) (φ 3588))
  refs
  try simp only [ev_flp]
  try simp only [← ev_mul, ← ev_mul', ← ev_add, ← ev_sub]
  --> ⊢ … = ev G03 fun x_1 => 1 * ((S (qu x.c)) x_1.1 * (-1 * W x_1.2 (φ 3) (φ 0) (φ 2) + 158031367 / 1000000000 * (S x_1.2) (φ 3) + -1 * (S x_1.2) (φ 3588) + (S x_1.2) (φ 3588)))
  exact g03.cg fun u v => by fin
theorem z105 : ∀ x : X4, ev G12 (fun p => alt (H4 (-(2510921/10000)) · ⟨φ 0, p.1, p.2, φ 3⟩) ⟨φ 0, φ 1, (qu x.c), φ 3⟩) = (-(2)) * (ev G12 (WW ((qu x.c), φ 1))) + (1) * (ev G12 (fun p => S (qu x.c) p.1 * (((-(2)) * hh p.2 (φ 1) + (-(2)) * W p.2 (φ 1) (φ 0) (φ 0) + (-(2)) * W p.2 (φ 1) (φ 3) (φ 3) + (2) * W p.2 (φ 0) (φ 0) (φ 1) + (12243/200000000) * S p.2 (φ 0) + (-(80031376147/1000000000)) * S p.2 (φ 1) + (-(231/20000000)) * S p.2 (φ 2) + (-(1)) * S p.2 (φ 3591)) + S p.2 (φ 3591)))) := …  -- left out, as it's much like another proof
theorem z106 : ∀ x : X4, ev G23 (fun p => alt (H4 (-(2510921/10000)) · ⟨φ 0, φ 1, p.1, p.2⟩) ⟨φ 0, φ 1, (qu x.c), φ 3⟩) = (1) * (ev G23 (WW ((qu x.c), φ 3))) + (1) * (ev G23 (fun p => S (qu x.c) p.1 * (((1) * hh p.2 (φ 3) + (1) * W p.2 (φ 3) (φ 0) (φ 0) + (1) * W p.2 (φ 3) (φ 1) (φ 1) + (9408088679/100000000) * S p.2 (φ 3) + (-(1)) * S p.2 (φ 3594)) + S p.2 (φ 3594)))) := …  -- left out, as it's much like another proof
theorem z107 : ∀ x : X4, ev G02 (fun p => alt (H4 (-(2510921/10000)) · ⟨p.1, φ 1, p.2, φ 3⟩) ⟨φ 0, φ 1, (qu x.c), φ 3⟩) = (-(2)) * (ev G02 (WW ((qu x.c), φ 0))) + (1) * (ev G02 (fun p => S (qu x.c) p.1 * (((-(2)) * hh p.2 (φ 0) + (-(2)) * W p.2 (φ 0) (φ 1) (φ 1) + (-(2)) * W p.2 (φ 0) (φ 3) (φ 3) + (2) * W p.2 (φ 1) (φ 0) (φ 1) + (-(188162144513/1000000000)) * S p.2 (φ 0) + (3169/62500000) * S p.2 (φ 1) + (4363/1000000000) * S p.2 (φ 2) + (-(1)) * S p.2 (φ 3597)) + S p.2 (φ 3597)))) := …  -- left out, as it's much like another proof
theorem z108 : ∀ x : X4, ev G01 (fun p => alt (H4 (-(2510921/10000)) · ⟨p.1, p.2, φ 2, φ 3⟩) ⟨φ 0, φ 1, (qu x.c), φ 3⟩) = (1) * (ev G01 (fun p => S (qu x.c) p.1 * (((2) * W p.2 (φ 0) (φ 1) (φ 2) + (-(2)) * W p.2 (φ 1) (φ 0) (φ 2) + (50629017/1000000000) * S p.2 (φ 0) + (-(719063/1000000000)) * S p.2 (φ 1) + (-(1)) * S p.2 (φ 3599)) + S p.2 (φ 3599)))) := …  -- left out, as it's much like another proof
theorem z109 : ∀ x : X4, ev G13 (fun p => alt (H4 (-(2510921/10000)) · ⟨φ 0, p.1, φ 2, p.2⟩) ⟨φ 0, φ 1, (qu x.c), φ 3⟩) = (1) * (ev G13 (fun p => S (qu x.c) p.1 * (((-(1)) * W p.2 (φ 3) (φ 1) (φ 2) + (-(6339199/250000000)) * S p.2 (φ 3) + (-(1)) * S p.2 (φ 3601)) + S p.2 (φ 3601)))) := …  -- left out, as it's much like another proof
theorem z110 : ∀ x : X4, alt res ⟨φ 0, φ 1, (qu x.c), φ 3⟩ = (1) * (((1) * hh (qu x.c) (φ 2) + (1) * W (qu x.c) (φ 2) (φ 0) (φ 0) + (1) * W (qu x.c) (φ 2) (φ 1) (φ 1) + (1) * W (qu x.c) (φ 2) (φ 3) (φ 3) + (-(1)) * W (qu x.c) (φ 1) (φ 1) (φ 2) + (-(1)) * W (qu x.c) (φ 0) (φ 0) (φ 2) + (131681/100000000) * S (qu x.c) (φ 0) + (729/250000000) * S (qu x.c) (φ 1) + (1625098823/125000000) * S (qu x.c) (φ 2))) + (1) * (ev G03 (fun p => S (qu x.c) p.1 * (((-(1)) * W p.2 (φ 3) (φ 0) (φ 2) + (158031367/1000000000) * S p.2 (φ 3) + (-(1)) * S p.2 (φ 3588)) + S p.2 (φ 3588)))) + (-(2)) * (ev G12 (WW ((qu x.c), φ 1))) + (1) * (ev G12 (fun p => S (qu x.c) p.1 * (((-(2)) * hh p.2 (φ 1) + (-(2)) * W p.2 (φ 1) (φ 0) (φ 0) + (-(2)) * W p.2 (φ 1) (φ 3) (φ 3) + (2) * W p.2 (φ 0) (φ 0) (φ 1) + (12243/200000000) * S p.2 (φ 0) + (-(80031376147/1000000000)) * S p.2 (φ 1) + (-(231/20000000)) * S p.2 (φ 2) + (-(1)) * S p.2 (φ 3591)) + S p.2 (φ 3591)))) + (1) * (ev G23 (WW ((qu x.c), φ 3))) + (1) * (ev G23 (fun p => S (qu x.c) p.1 * (((1) * hh p.2 (φ 3) + (1) * W p.2 (φ 3) (φ 0) (φ 0) + (1) * W p.2 (φ 3) (φ 1) (φ 1) + (9408088679/100000000) * S p.2 (φ 3) + (-(1)) * S p.2 (φ 3594)) + S p.2 (φ 3594)))) + (-(2)) * (ev G02 (WW ((qu x.c), φ 0))) + (1) * (ev G02 (fun p => S (qu x.c) p.1 * (((-(2)) * hh p.2 (φ 0) + (-(2)) * W p.2 (φ 0) (φ 1) (φ 1) + (-(2)) * W p.2 (φ 0) (φ 3) (φ 3) + (2) * W p.2 (φ 1) (φ 0) (φ 1) + (-(188162144513/1000000000)) * S p.2 (φ 0) + (3169/62500000) * S p.2 (φ 1) + (4363/1000000000) * S p.2 (φ 2) + (-(1)) * S p.2 (φ 3597)) + S p.2 (φ 3597)))) + (1) * (ev G01 (fun p => S (qu x.c) p.1 * (((2) * W p.2 (φ 0) (φ 1) (φ 2) + (-(2)) * W p.2 (φ 1) (φ 0) (φ 2) + (50629017/1000000000) * S p.2 (φ 0) + (-(719063/1000000000)) * S p.2 (φ 1) + (-(1)) * S p.2 (φ 3599)) + S p.2 (φ 3599)))) + (1) * (ev G13 (fun p => S (qu x.c) p.1 * (((-(1)) * W p.2 (φ 3) (φ 1) (φ 2) + (-(6339199/250000000)) * S p.2 (φ 3) + (-(1)) * S p.2 (φ 3601)) + S p.2 (φ 3601)))) := fun x => by
  rw [r_alt, z104 x, z105 x, z106 x, z107 x, z108 x, z109 x, show alt _ _ = (1) * (((1) * hh (qu x.c) (φ 2) + (1) * W (qu x.c) (φ 2) (φ 0) (φ 0) + (1) * W (qu x.c) (φ 2) (φ 1) (φ 1) + (1) * W (qu x.c) (φ 2) (φ 3) (φ 3) + (-(1)) * W (qu x.c) (φ 1) (φ 1) (φ 2) + (-(1)) * W (qu x.c) (φ 0) (φ 0) (φ 2) + (131681/100000000) * S (qu x.c) (φ 0) + (729/250000000) * S (qu x.c) (φ 1) + (1625098823/125000000) * S (qu x.c) (φ 2))) by fin]
  try simp only [ev_zero]
  all_goals ring
theorem z111 : Sm (PK false false true false ((78/25) ^ 4)) (fun x => alt res ⟨φ 0, φ 1, (qu x.c), φ 3⟩) (177/1000000) := (((Sm.ck (L := PK false false true false ((78/25) ^ 4)) (z103.comp (fun x : X4 => (qu x.c))) (by kern; simp only [N1, N2, K3, K4, TS, SS, q2, fu, Prod.swap]; ring)).cmul (1)).cg fun x => by rw [z110]; (try simp only [q2, fu]); all_goals ring).le (by norm_num [abs_of_nonneg, abs_of_neg])
theorem z112 : Sm (fun f g => N1 ((78/25) ^ 4) (qu f) (qu g)) (fun f => alt res (det (qu f))) (177/1000000) := (z111.comp det).ck (by kern; simp only [N1, det]; /-> x✝ y✝ : V  ⊢ (T (qu x✝)) (qu y✝) + (78 / 25) ^ 4 * (S (qu x✝)) (qu y✝) = 0 * 1 * (S (qu x✝)) (qu y✝) * 1 + 1 * 0 * (S (qu x✝)) (qu y✝) * 1 + 1 * 1 * (T (qu x✝)) (qu y✝) * 1 + 1 * 1 * (S (qu x✝)) (qu y✝) * 0 + (78 / 25) ^ 4 * (1 * 1 * (S (qu x✝)) (qu y✝) * 1) -/ ring)
theorem z113 : Sm S1 (fun x => ev (flp G03) (WW (x, φ 0)) - S x (φ 3604)) (637/10000000) := (g03.s3 sup0 1 fa395).le (by norm_num)

-- Left out here: 6 repetitive declarations (z114, z115, z116, …, z120).
theorem z121 : ∀ x : X4, ev G12 (fun p => alt (H4 (-(2510921/10000)) · ⟨φ 0, p.1, p.2, φ 3⟩) ⟨φ 0, φ 1, φ 2, (qd x.d)⟩) = ev G12 (fun _ => 0) := fun x => by
  --> ⊢ (ev G12 fun p => alt (fun x => H4 (-(2510921 / 10000)) x { a := φ 0, b := p.1, c := p.2, d := φ 3 }) { a := φ 0, b := φ 1, c := φ 2, d := qd x.d }) = ev G12 fun x => 0
  refs
  try simp only [ev_flp]
  try simp only [← ev_mul, ← ev_mul', ← ev_add, ← ev_sub]
  exact g12.acg trivial rfl fun u v => by fin
theorem z122 : ∀ x : X4, ev G23 (fun p => alt (H4 (-(2510921/10000)) · ⟨φ 0, φ 1, p.1, p.2⟩) ⟨φ 0, φ 1, φ 2, (qd x.d)⟩) = (1) * (ev (flp G23) (WW ((qd x.d), φ 2))) + (1) * (ev (flp G23) (fun p => S (qd x.d) p.1 * (((1) * hh p.2 (φ 2) + (1) * W p.2 (φ 2) (φ 0) (φ 0) + (1) * W p.2 (φ 2) (φ 1) (φ 1) + (-(1)) * W p.2 (φ 1) (φ 1) (φ 2) + (-(1)) * W p.2 (φ 0) (φ 0) (φ 2) + (158028609/1000000000) * S p.2 (φ 0) + (-(25350857/1000000000)) * S p.2 (φ 1) + (13776551063/1000000000) * S p.2 (φ 2) + (-(1)) * S p.2 (φ 3608)) + S p.2 (φ 3608)))) := …  -- left out, as it's much like another proof
theorem z123 : ∀ x : X4, ev G02 (fun p => alt (H4 (-(2510921/10000)) · ⟨p.1, φ 1, p.2, φ 3⟩) ⟨φ 0, φ 1, φ 2, (qd x.d)⟩) = ev G02 (fun _ => 0) := …  -- left out, as it's much like another proof
theorem z124 : ∀ x : X4, ev G01 (fun p => alt (H4 (-(2510921/10000)) · ⟨p.1, p.2, φ 2, φ 3⟩) ⟨φ 0, φ 1, φ 2, (qd x.d)⟩) = ev G01 (fun _ => 0) := …  -- left out, as it's much like another proof
theorem z125 : ∀ x : X4, ev G13 (fun p => alt (H4 (-(2510921/10000)) · ⟨φ 0, p.1, φ 2, p.2⟩) ⟨φ 0, φ 1, φ 2, (qd x.d)⟩) = (1) * (ev (flp G13) (WW ((qd x.d), φ 1))) + (1) * (ev (flp G13) (fun p => S (qd x.d) p.1 * (((1) * hh p.2 (φ 1) + (1) * W p.2 (φ 1) (φ 0) (φ 0) + (1) * W p.2 (φ 1) (φ 2) (φ 2) + (-(1)) * W p.2 (φ 2) (φ 1) (φ 2) + (-(1)) * W p.2 (φ 0) (φ 0) (φ 1) + (-(168507/125000000)) * S p.2 (φ 0) + (39355093783/1000000000) * S p.2 (φ 1) + (-(25351021/1000000000)) * S p.2 (φ 2) + (-(1)) * S p.2 (φ 3611)) + S p.2 (φ 3611)))) := …  -- left out, as it's much like another proof
theorem z126 : ∀ x : X4, alt res ⟨φ 0, φ 1, φ 2, (qd x.d)⟩ = (1) * (((1) * hh (qd x.d) (φ 3) + (1) * W (qd x.d) (φ 3) (φ 0) (φ 0) + (1) * W (qd x.d) (φ 3) (φ 1) (φ 1) + (1) * W (qd x.d) (φ 3) (φ 2) (φ 2) + (46674156641/500000000) * S (qd x.d) (φ 3))) + (1) * (ev (flp G03) (WW ((qd x.d), φ 0))) + (1) * (ev (flp G03) (fun p => S (qd x.d) p.1 * (((1) * hh p.2 (φ 0) + (1) * W p.2 (φ 0) (φ 1) (φ 1) + (1) * W p.2 (φ 0) (φ 2) (φ 2) + (-(1)) * W p.2 (φ 1) (φ 0) (φ 1) + (-(1)) * W p.2 (φ 2) (φ 0) (φ 2) + (50917748509/500000000) * S p.2 (φ 0) + (-(1342801/1000000000)) * S p.2 (φ 1) + (79014593/500000000) * S p.2 (φ 2) + (-(1)) * S p.2 (φ 3605)) + S p.2 (φ 3605)))) + (1) * (ev (flp G23) (WW ((qd x.d), φ 2))) + (1) * (ev (flp G23) (fun p => S (qd x.d) p.1 * (((1) * hh p.2 (φ 2) + (1) * W p.2 (φ 2) (φ 0) (φ 0) + (1) * W p.2 (φ 2) (φ 1) (φ 1) + (-(1)) * W p.2 (φ 1) (φ 1) (φ 2) + (-(1)) * W p.2 (φ 0) (φ 0) (φ 2) + (158028609/1000000000) * S p.2 (φ 0) + (-(25350857/1000000000)) * S p.2 (φ 1) + (13776551063/1000000000) * S p.2 (φ 2) + (-(1)) * S p.2 (φ 3608)) + S p.2 (φ 3608)))) + (1) * (ev (flp G13) (WW ((qd x.d), φ 1))) + (1) * (ev (flp G13) (fun p => S (qd x.d) p.1 * (((1) * hh p.2 (φ 1) + (1) * W p.2 (φ 1) (φ 0) (φ 0) + (1) * W p.2 (φ 1) (φ 2) (φ 2) + (-(1)) * W p.2 (φ 2) (φ 1) (φ 2) + (-(1)) * W p.2 (φ 0) (φ 0) (φ 1) + (-(168507/125000000)) * S p.2 (φ 0) + (39355093783/1000000000) * S p.2 (φ 1) + (-(25351021/1000000000)) * S p.2 (φ 2) + (-(1)) * S p.2 (φ 3611)) + S p.2 (φ 3611)))) := fun x => by
  rw [r_alt, z120 x, z121 x, z122 x, z123 x, z124 x, z125 x, show alt _ _ = (1) * (((1) * hh (qd x.d) (φ 3) + (1) * W (qd x.d) (φ 3) (φ 0) (φ 0) + (1) * W (qd x.d) (φ 3) (φ 1) (φ 1) + (1) * W (qd x.d) (φ 3) (φ 2) (φ 2) + (46674156641/500000000) * S (qd x.d) (φ 3))) by fin]
  try simp only [ev_zero]
  all_goals ring
theorem z127 : Sm (PK false false false true ((21/5) ^ 4)) (fun x => alt res ⟨φ 0, φ 1, φ 2, (qd x.d)⟩) (13/50000) := (((Sm.ck (L := PK false false false true ((21/5) ^ 4)) (z119.comp (fun x : X4 => (qd x.d))) (by kern; simp only [N1, N2, K3, K4, TS, SS, q2, fu, Prod.swap]; ring)).cmul (1)).cg fun x => by rw [z126]; (try simp only [q2, fu]); all_goals ring).le (by norm_num [abs_of_nonneg, abs_of_neg])
theorem z128 : Sm (N1 ((15/4) ^ 4)) (fun x => ((2) * hh x (φ 0) + (2) * W x (φ 0) (φ 3) (φ 3) + (4) * S x (φ 3614) + (186617968709/1000000000) * S x (φ 0) + (-(5447/31250000)) * S x (φ 1) + (-(28419/1000000000)) * S x (φ 2))) (69/50000) := …  -- left out, as it's much like another proof
inferred z129 := nr120.S fa411
theorem z130 : Sm (N1 ((15/4) ^ 4)) (fun x => ((-(2)) * hh x (φ 0) + (-(2)) * W x (φ 0) (φ 3) (φ 3) + (-(4)) * S x (φ 3614) + (-(186617968709/1000000000)) * S x (φ 0) + (5447/31250000) * S x (φ 1) + (28419/1000000000) * S x (φ 2))) (69/50000) := (((((z0.o1 (15/4)).cmul (-(2))).add ((z16.s1 (15/4)).cmul (-(2)))).add (((a_lin fa412).s1 (15/4)).cmul (1))).cg fun x => by ring).le (by norm_num)

-- Left out here: 7 repetitive declarations (z131, z132, z134, …, z139).
theorem z140 : ∀ x : X4, ev G03 (fun p => alt (H4 (-(2510921/10000)) · ⟨p.1, φ 1, φ 2, p.2⟩) ⟨(qu x.a), (qu x.b), (qu x.c), φ 3⟩) = ev G03 (fun _ => 0) := fun x => by
  --> ⊢ (ev G03 fun p => alt (fun x => H4 (-(2510921 / 10000)) x { a := p.1, b := φ 1, c := φ 2, d := p.2 }) { a := qu x.a, b := qu x.b, c := qu x.c, d := φ 3 }) = ev G03 fun x => 0
  refs
  try simp only [ev_flp]
  try simp only [← ev_mul, ← ev_mul', ← ev_add, ← ev_sub]
  exact g03.cg fun u v => by fin
theorem z141 : ∀ x : X4, ev G12 (fun p => alt (H4 (-(2510921/10000)) · ⟨φ 0, p.1, p.2, φ 3⟩) ⟨(qu x.a), (qu x.b), (qu x.c), φ 3⟩) = (2) * (ev G12 (Tk 0 (qu x.b) (qu x.c) (qu x.a)) - ev G12 (SS ((qu x.b), (qu x.c))) * S (qu x.a) (φ 3614)) + (-(2)) * (ev G12 (Tk 0 (qu x.c) (qu x.b) (qu x.a)) - ev G12 (SS ((qu x.c), (qu x.b))) * S (qu x.a) (φ 3614)) + (1) * (ev G12 (SS ((qu x.b), (qu x.c))) * ((2) * hh (qu x.a) (φ 0) + (2) * W (qu x.a) (φ 0) (φ 3) (φ 3) + (4) * S (qu x.a) (φ 3614) + (186617968709/1000000000) * S (qu x.a) (φ 0) + (-(5447/31250000)) * S (qu x.a) (φ 1) + (-(28419/1000000000)) * S (qu x.a) (φ 2))) + (-(2)) * (ev G12 (Tk 0 (qu x.a) (qu x.c) (qu x.b)) - ev G12 (SS ((qu x.a), (qu x.c))) * S (qu x.b) (φ 3614)) + (2) * (ev G12 (Tk 0 (qu x.c) (qu x.a) (qu x.b)) - ev G12 (SS ((qu x.c), (qu x.a))) * S (qu x.b) (φ 3614)) + (1) * (ev G12 (SS ((qu x.a), (qu x.c))) * ((-(2)) * hh (qu x.b) (φ 0) + (-(2)) * W (qu x.b) (φ 0) (φ 3) (φ 3) + (-(4)) * S (qu x.b) (φ 3614) + (-(186617968709/1000000000)) * S (qu x.b) (φ 0) + (5447/31250000) * S (qu x.b) (φ 1) + (28419/1000000000) * S (qu x.b) (φ 2))) + (2) * (ev G12 (Tk 0 (qu x.a) (qu x.b) (qu x.c)) - ev G12 (SS ((qu x.a), (qu x.b))) * S (qu x.c) (φ 3614)) + (-(2)) * (ev G12 (Tk 0 (qu x.b) (qu x.a) (qu x.c)) - ev G12 (SS ((qu x.b), (qu x.a))) * S (qu x.c) (φ 3614)) + (1) * (ev G12 (SS ((qu x.a), (qu x.b))) * ((2) * hh (qu x.c) (φ 0) + (2) * W (qu x.c) (φ 0) (φ 3) (φ 3) + (4) * S (qu x.c) (φ 3614) + (186617968709/1000000000) * S (qu x.c) (φ 0) + (-(5447/31250000)) * S (qu x.c) (φ 1) + (-(28419/1000000000)) * S (qu x.c) (φ 2))) := fun x => by
  refs
  try simp only [ev_flp]
  try simp only [← ev_mul, ← ev_mul', ← ev_add, ← ev_sub]
  exact g12.acg trivial rfl fun u v => by fin
theorem z142 : ∀ x : X4, ev G23 (fun p => alt (H4 (-(2510921/10000)) · ⟨φ 0, φ 1, p.1, p.2⟩) ⟨(qu x.a), (qu x.b), (qu x.c), φ 3⟩) = ev G23 (fun _ => 0) := …  -- left out, as it's much like another proof
theorem z143 : ∀ x : X4, ev G02 (fun p => alt (H4 (-(2510921/10000)) · ⟨p.1, φ 1, p.2, φ 3⟩) ⟨(qu x.a), (qu x.b), (qu x.c), φ 3⟩) = (2) * (ev G02 (Tk 1 (qu x.a) (qu x.c) (qu x.b)) - ev G02 (SS ((qu x.a), (qu x.c))) * S (qu x.b) (φ 3615)) + (-(2)) * (ev G02 (Tk 1 (qu x.c) (qu x.a) (qu x.b)) - ev G02 (SS ((qu x.c), (qu x.a))) * S (qu x.b) (φ 3615)) + (1) * (ev G02 (SS ((qu x.a), (qu x.c))) * ((2) * hh (qu x.b) (φ 1) + (2) * W (qu x.b) (φ 1) (φ 3) (φ 3) + (4) * S (qu x.b) (φ 3615) + (36891/200000000) * S (qu x.b) (φ 0) + (78722932621/1000000000) * S (qu x.b) (φ 1) + (27317433/1000000000) * S (qu x.b) (φ 2))) + (-(2)) * (ev G02 (Tk 1 (qu x.a) (qu x.b) (qu x.c)) - ev G02 (SS ((qu x.a), (qu x.b))) * S (qu x.c) (φ 3615)) + (2) * (ev G02 (Tk 1 (qu x.b) (qu x.a) (qu x.c)) - ev G02 (SS ((qu x.b), (qu x.a))) * S (qu x.c) (φ 3615)) + (1) * (ev G02 (SS ((qu x.a), (qu x.b))) * ((-(2)) * hh (qu x.c) (φ 1) + (-(2)) * W (qu x.c) (φ 1) (φ 3) (φ 3) + (-(4)) * S (qu x.c) (φ 3615) + (-(36891/200000000)) * S (qu x.c) (φ 0) + (-(78722932621/1000000000)) * S (qu x.c) (φ 1) + (-(27317433/1000000000)) * S (qu x.c) (φ 2))) + (-(2)) * (ev G02 (Tk 1 (qu x.b) (qu x.c) (qu x.a)) - ev G02 (SS ((qu x.b), (qu x.c))) * S (qu x.a) (φ 3615)) + (2) * (ev G02 (Tk 1 (qu x.c) (qu x.b) (qu x.a)) - ev G02 (SS ((qu x.c), (qu x.b))) * S (qu x.a) (φ 3615)) + (1) * (ev G02 (SS ((qu x.b), (qu x.c))) * ((-(2)) * hh (qu x.a) (φ 1) + (-(2)) * W (qu x.a) (φ 1) (φ 3) (φ 3) + (-(4)) * S (qu x.a) (φ 3615) + (-(36891/200000000)) * S (qu x.a) (φ 0) + (-(78722932621/1000000000)) * S (qu x.a) (φ 1) + (-(27317433/1000000000)) * S (qu x.a) (φ 2))) := …  -- left out, as it's much like another proof
theorem z144 : ∀ x : X4, ev G01 (fun p => alt (H4 (-(2510921/10000)) · ⟨p.1, p.2, φ 2, φ 3⟩) ⟨(qu x.a), (qu x.b), (qu x.c), φ 3⟩) = (2) * (ev G01 (Tk 2 (qu x.a) (qu x.b) (qu x.c)) - ev G01 (SS ((qu x.a), (qu x.b))) * S (qu x.c) (φ 3616)) + (-(2)) * (ev G01 (Tk 2 (qu x.b) (qu x.a) (qu x.c)) - ev G01 (SS ((qu x.b), (qu x.a))) * S (qu x.c) (φ 3616)) + (1) * (ev G01 (SS ((qu x.a), (qu x.b))) * ((2) * hh (qu x.c) (φ 2) + (2) * W (qu x.c) (φ 2) (φ 3) (φ 3) + (4) * S (qu x.c) (φ 3616) + (-(5148687/500000000)) * S (qu x.c) (φ 0) + (142315707/1000000000) * S (qu x.c) (φ 1) + (5393855363/200000000) * S (qu x.c) (φ 2))) + (-(2)) * (ev G01 (Tk 2 (qu x.a) (qu x.c) (qu x.b)) - ev G01 (SS ((qu x.a), (qu x.c))) * S (qu x.b) (φ 3616)) + (2) * (ev G01 (Tk 2 (qu x.c) (qu x.a) (qu x.b)) - ev G01 (SS ((qu x.c), (qu x.a))) * S (qu x.b) (φ 3616)) + (1) * (ev G01 (SS ((qu x.a), (qu x.c))) * ((-(2)) * hh (qu x.b) (φ 2) + (-(2)) * W (qu x.b) (φ 2) (φ 3) (φ 3) + (-(4)) * S (qu x.b) (φ 3616) + (5148687/500000000) * S (qu x.b) (φ 0) + (-(142315707/1000000000)) * S (qu x.b) (φ 1) + (-(5393855363/200000000)) * S (qu x.b) (φ 2))) + (2) * (ev G01 (Tk 2 (qu x.b) (qu x.c) (qu x.a)) - ev G01 (SS ((qu x.b), (qu x.c))) * S (qu x.a) (φ 3616)) + (-(2)) * (ev G01 (Tk 2 (qu x.c) (qu x.b) (qu x.a)) - ev G01 (SS ((qu x.c), (qu x.b))) * S (qu x.a) (φ 3616)) + (1) * (ev G01 (SS ((qu x.b), (qu x.c))) * ((2) * hh (qu x.a) (φ 2) + (2) * W (qu x.a) (φ 2) (φ 3) (φ 3) + (4) * S (qu x.a) (φ 3616) + (-(5148687/500000000)) * S (qu x.a) (φ 0) + (142315707/1000000000) * S (qu x.a) (φ 1) + (5393855363/200000000) * S (qu x.a) (φ 2))) := …  -- left out, as it's much like another proof
theorem z145 : ∀ x : X4, ev G13 (fun p => alt (H4 (-(2510921/10000)) · ⟨φ 0, p.1, φ 2, p.2⟩) ⟨(qu x.a), (qu x.b), (qu x.c), φ 3⟩) = ev G13 (fun _ => 0) := …  -- left out, as it's much like another proof
theorem z146 : ∀ x : X4, alt res ⟨(qu x.a), (qu x.b), (qu x.c), φ 3⟩ = (2) * (ev G12 (Tk 0 (qu x.b) (qu x.c) (qu x.a)) - ev G12 (SS ((qu x.b), (qu x.c))) * S (qu x.a) (φ 3614)) + (-(2)) * (ev G12 (Tk 0 (qu x.c) (qu x.b) (qu x.a)) - ev G12 (SS ((qu x.c), (qu x.b))) * S (qu x.a) (φ 3614)) + (1) * (ev G12 (SS ((qu x.b), (qu x.c))) * ((2) * hh (qu x.a) (φ 0) + (2) * W (qu x.a) (φ 0) (φ 3) (φ 3) + (4) * S (qu x.a) (φ 3614) + (186617968709/1000000000) * S (qu x.a) (φ 0) + (-(5447/31250000)) * S (qu x.a) (φ 1) + (-(28419/1000000000)) * S (qu x.a) (φ 2))) + (-(2)) * (ev G12 (Tk 0 (qu x.a) (qu x.c) (qu … (3887 more characters)
 := …  -- left out, as it's much like another proof
theorem z147 : Sm (PK true true true false ((15/4) ^ 4)) (fun x => alt res ⟨(qu x.a), (qu x.b), (qu x.c), φ 3⟩) (11/6250) := (((((((((((((((((((((((((((((Sm.ck (L := PK true true true false ((15/4) ^ 4)) (nr120.T sup0 fa409 (15/4) (fun x : X4 => (qu x.b)) (fun x : X4 => (qu x.c)) (fun x : X4 => (qu x.a)) fun _ => by simp only [zu]) (by kern; simp only [N1, N2, K3, K4, TS, SS, q2, fu, Prod.swap]; ring)).cmul (2)).add ((Sm.ck (L := PK true true true false ((15/4) ^ 4)) (nr120.T sup0 fa409 (15/4) (fun x : X4 => (qu x.c)) (fun x : X4 => (qu x.b)) (fun x : X4 => (qu x.a)) fun _ => by simp only [zu] … (6599 more characters)
theorem z148 : Sm (N1 ((219/50) ^ 4)) (fun x => ((1) * hh x (φ 1) + (1) * W x (φ 1) (φ 2) (φ 2) + (-(1)) * W x (φ 2) (φ 1) (φ 2) + (1) * S x (φ 3617) + (1) * S x (φ 3618) + (71973/1000000000) * S x (φ 0) + (19344736769/500000000) * S x (φ 1) + (-(377041/500000000)) * S x (φ 2))) (127/2500000) := …  -- left out, as it's much like another proof
inferred z149 := nr030.S fa427
theorem z150 : Sm (N1 ((219/50) ^ 4)) (fun x => ((-(1)) * hh x (φ 1) + (-(1)) * W x (φ 1) (φ 2) (φ 2) + (1) * W x (φ 2) (φ 1) (φ 2) + (-(1)) * S x (φ 3617) + (-(1)) * S x (φ 3618) + (-(71973/1000000000)) * S x (φ 0) + (-(19344736769/500000000)) * S x (φ 1) + (377041/500000000) * S x (φ 2))) (127/2500000) := …  -- left out, as it's much like another proof
theorem z151 : Sm (N1 ((219/50) ^ 4)) (fun x => ((2) * W x (φ 3) (φ 0) (φ 2) + (-(158031367/500000000)) * S x (φ 3))) (21/2000) := ((((z43.s1 (219/50)).cmul (2)).add (((a_lin fa429).s1 (219/50)).cmul (1))).cg fun x => by ring).le (by norm_num)

-- Left out here: 6 repetitive declarations (z152, z154, z155, …, z159).
theorem z160 : ∀ x : X4, ev G03 (fun p => alt (H4 (-(2510921/10000)) · ⟨p.1, φ 1, φ 2, p.2⟩) ⟨(qu x.a), (qu x.b), φ 2, (qd x.d)⟩) = (1) * (ev G03 (Tk 1 (qu x.a) (qd x.d) (qu x.b)) - ev G03 (SS ((qu x.a), (qd x.d))) * S (qu x.b) (φ 3617)) + (1) * (ev (flp G03) (Tk 1 (qd x.d) (qu x.a) (qu x.b)) - ev (flp G03) (SS ((qd x.d), (qu x.a))) * S (qu x.b) (φ 3618)) + (1) * (ev G03 (SS ((qu x.a), (qd x.d))) * ((1) * hh (qu x.b) (φ 1) + (1) * W (qu x.b) (φ 1) (φ 2) (φ 2) + (-(1)) * W (qu x.b) (φ 2) (φ 1) (φ 2) + (1) * S (qu x.b) (φ 3617) + (1) * S (qu x.b) (φ 3618) + (71973/1000000000) * S (qu x.b) (φ 0) + (19344736769/500000000) * S (qu x.b) (φ 1) + (-(377041/500000000)) * S (qu x.b) (φ 2))) + (-(1)) * (ev G03 (Tk 1 (qu x.b) (qd x.d) (qu x.a)) - ev G03 (SS ((qu x.b), (qd x.d))) * S (qu x.a) (φ 3617)) + (-(1)) * (ev (flp G03) (Tk 1 (qd x.d) (qu x.b) (qu x.a)) - ev (flp G03) (SS ((qd x.d), (qu x.b))) * S (qu x.a) (φ 3618)) + (1) * (ev G03 (SS ((qu x.b), (qd x.d))) * ((-(1)) * hh (qu x.a) (φ 1) + (-(1)) * W (qu x.a) (φ 1) (φ 2) (φ 2) + (1) * W (qu x.a) (φ 2) (φ 1) (φ 2) + (-(1)) * S (qu x.a) (φ 3617) + (-(1)) * S (qu x.a) (φ 3618) + (-(71973/1000000000)) * S (qu x.a) (φ 0) + (-(19344736769/500000000)) * S (qu x.a) (φ 1) + (377041/500000000) * S (qu x.a) (φ 2))) := fun x => by
  refs
  try simp only [ev_flp]
  try simp only [← ev_mul, ← ev_mul', ← ev_add, ← ev_sub]
  exact g03.cg fun u v => by fin
theorem z161 : ∀ x : X4, ev G12 (fun p => alt (H4 (-(2510921/10000)) · ⟨φ 0, p.1, p.2, φ 3⟩) ⟨(qu x.a), (qu x.b), φ 2, (qd x.d)⟩) = (1) * (ev G12 (SS ((qu x.a), (qu x.b))) * ((2) * W (qd x.d) (φ 3) (φ 0) (φ 2) + (-(158031367/500000000)) * S (qd x.d) (φ 3))) := fun x => by
  --> ⊢ (ev G12 fun p => alt (fun x => H4 (-(2510921 / 10000)) x { a := φ 0, b := p.1, c := p.2, d := φ 3 }) { a := qu x.a, b := qu x.b, c := φ 2, d := qd x.d }) = 1 * (ev G12 (SS (qu x.a, qu x.b)) * (2 * W (qd x.d) (φ 3) (φ 0) (φ 2) + -(158031367 / 500000000) * (S (qd x.d)) (φ 3)))
  refs
  try simp only [ev_flp]
  try simp only [← ev_mul, ← ev_mul', ← ev_add, ← ev_sub]
  --> ⊢ … = ev G12 fun x_1 => 1 * (SS (qu x.a, qu x.b) x_1 * …)
  exact g12.acg trivial rfl fun u v => by fin
theorem z162 : ∀ x : X4, ev G23 (fun p => alt (H4 (-(2510921/10000)) · ⟨φ 0, φ 1, p.1, p.2⟩) ⟨(qu x.a), (qu x.b), φ 2, (qd x.d)⟩) = (1) * (ev G23 (SS ((qu x.b), (qd x.d))) * ((-(1)) * W (qu x.a) (φ 0) (φ 1) (φ 2) + (1) * W (qu x.a) (φ 1) (φ 0) (φ 2) + (-(6328627/250000000)) * S (qu x.a) (φ 0) + (359531/1000000000) * S (qu x.a) (φ 1))) + (1) * (ev G23 (SS ((qu x.a), (qd x.d))) * ((1) * W (qu x.b) (φ 0) (φ 1) (φ 2) + (-(1)) * W (qu x.b) (φ 1) (φ 0) (φ 2) + (6328627/250000000) * S (qu x.b) (φ 0) + (-(359531/1000000000)) * S (qu x.b) (φ 1))) := …  -- left out, as it's much like another proof
theorem z163 : ∀ x : X4, ev G02 (fun p => alt (H4 (-(2510921/10000)) · ⟨p.1, φ 1, p.2, φ 3⟩) ⟨(qu x.a), (qu x.b), φ 2, (qd x.d)⟩) = (1) * (ev G02 (SS ((qu x.a), (qu x.b))) * ((-(2)) * W (qd x.d) (φ 3) (φ 1) (φ 2) + (-(6339199/125000000)) * S (qd x.d) (φ 3))) := …  -- left out, as it's much like another proof
theorem z164 : ∀ x : X4, ev G01 (fun p => alt (H4 (-(2510921/10000)) · ⟨p.1, p.2, φ 2, φ 3⟩) ⟨(qu x.a), (qu x.b), φ 2, (qd x.d)⟩) = (2) * (ev G01 (Tk 3 (qu x.a) (qu x.b) (qd x.d)) - ev G01 (SS ((qu x.a), (qu x.b))) * S (qd x.d) (φ 3619)) + (-(2)) * (ev G01 (Tk 3 (qu x.b) (qu x.a) (qd x.d)) - ev G01 (SS ((qu x.b), (qu x.a))) * S (qd x.d) (φ 3619)) + (1) * (ev G01 (SS ((qu x.a), (qu x.b))) * ((2) * hh (qd x.d) (φ 3) + (2) * W (qd x.d) (φ 3) (φ 2) (φ 2) + (4) * S (qd x.d) (φ 3619) + (6249658891/31250000) * S (qd x.d) (φ 3))) := fun x => by
  refs
  try simp only [ev_flp]
  try simp only [← ev_mul, ← ev_mul', ← ev_add, ← ev_sub]
  exact g01.acg trivial rfl fun u v => by fin
theorem z165 : ∀ x : X4, ev G13 (fun p => alt (H4 (-(2510921/10000)) · ⟨φ 0, p.1, φ 2, p.2⟩) ⟨(qu x.a), (qu x.b), φ 2, (qd x.d)⟩) = (1) * (ev G13 (Tk 0 (qu x.b) (qd x.d) (qu x.a)) - ev G13 (SS ((qu x.b), (qd x.d))) * S (qu x.a) (φ 3620)) + (1) * (ev (flp G13) (Tk 0 (qd x.d) (qu x.b) (qu x.a)) - ev (flp G13) (SS ((qd x.d), (qu x.b))) * S (qu x.a) (φ 3621)) + (1) * (ev G13 (SS ((qu x.b), (qd x.d))) * ((1) * hh (qu x.a) (φ 0) + (1) * W (qu x.a) (φ 0) (φ 2) (φ 2) + (-(1)) * W (qu x.a) (φ 2) (φ 0) (φ 2) + (1) * S (qu x.a) (φ 3620) + (1) * S (qu x.a) (φ 3621) + (97599761649/1000000000) * S (qu x.a) (φ 0) + (-(1547321/500000000)) * S (qu x.a) (φ 1) + (20822951/250000000) * S (qu x.a) (φ 2))) + (-(1)) * (ev G13 (Tk 0 (qu x.a) (qd x.d) (qu x.b)) - ev G13 (SS ((qu x.a), (qd x.d))) * S (qu x.b) (φ 3620)) + (-(1)) * (ev (flp G13) (Tk 0 (qd x.d) (qu x.a) (qu x.b)) - ev (flp G13) (SS ((qd x.d), (qu x.a))) * S (qu x.b) (φ 3621)) + (1) * (ev G13 (SS ((qu x.a), (qd x.d))) * ((-(1)) * hh (qu x.b) (φ 0) + (-(1)) * W (qu x.b) (φ 0) (φ 2) (φ 2) + (1) * W (qu x.b) (φ 2) (φ 0) (φ 2) + (-(1)) * S (qu x.b) (φ 3620) + (-(1)) * S (qu x.b) (φ 3621) + (-(97599761649/1000000000)) * S (qu x.b) (φ 0) + (1547321/500000000) * S (qu x.b) (φ 1) + (-(20822951/250000000)) * S (qu x.b) (φ 2))) := …  -- left out, as it's much like another proof
theorem z166 : ∀ x : X4, alt res ⟨(qu x.a), (qu x.b), φ 2, (qd x.d)⟩ = (1) * (ev G03 (Tk 1 (qu x.a) (qd x.d) (qu x.b)) - ev G03 (SS ((qu x.a), (qd x.d))) * S (qu x.b) (φ 3617)) + (1) * (ev (flp G03) (Tk 1 (qd x.d) (qu x.a) (qu x.b)) - ev (flp G03) (SS ((qd x.d), (qu x.a))) * S (qu x.b) (φ 3618)) + (1) * (ev G03 (SS ((qu x.a), (qd x.d))) * ((1) * hh (qu x.b) (φ 1) + (1) * W (qu x.b) (φ 1) (φ 2) (φ 2) + (-(1)) * W (qu x.b) (φ 2) (φ 1) (φ 2) + (1) * S (qu x.b) (φ 3617) + (1) * S (qu x.b) (φ 3618) + (71973/1000000000) * S (qu x.b) (φ 0) + (19344736769/500000000) * S (qu x.b) (φ 1) + (-(377041/5000 … (2821 more characters)
 := …  -- left out, as it's much like another proof
theorem z167 : Sm (PK true true false true ((219/50) ^ 4)) (fun x => alt res ⟨(qu x.a), (qu x.b), φ 2, (qd x.d)⟩) (29/25000) := (((((((((((((((((((((Sm.ck (L := PK true true false true ((219/50) ^ 4)) (nr030.T sup1 fa424 (219/50) (fun x : X4 => (qu x.a)) (fun x : X4 => (qd x.d)) (fun x : X4 => (qu x.b)) fun _ => by simp only [zu]) (by kern; simp only [N1, N2, K3, K4, TS, SS, q2, fu, Prod.swap]; ring)).cmul (1)).add ((Sm.ck (L := PK true true false true ((219/50) ^ 4)) (nr031.T sup1 fa425 (219/50) (fun x : X4 => (qd x.d)) (fun x : X4 => (qu x.a)) (fun x : X4 => (qu x.b)) fun _ => by simp only [ … (4488 more characters)

-- Left out here: 9 repetitive declarations (z168, z169, z170, …, z176).
theorem z177 : ∀ x : X4, ev G03 (fun p => alt (H4 (-(2510921/10000)) · ⟨p.1, φ 1, φ 2, p.2⟩) ⟨(qu x.a), φ 1, (qu x.c), (qd x.d)⟩) = (1) * (ev G03 (Tk 2 (qu x.a) (qd x.d) (qu x.c)) - ev G03 (SS ((qu x.a), (qd x.d))) * S (qu x.c) (φ 3622)) + (1) * (ev (flp G03) (Tk 2 (qd x.d) (qu x.a) (qu x.c)) - ev (flp G03) (SS ((qd x.d), (qu x.a))) * S (qu x.c) (φ 3623)) + (1) * (ev G03 (SS ((qu x.a), (qd x.d))) * ((1) * hh (qu x.c) (φ 2) + (1) * W (qu x.c) (φ 2) (φ 1) (φ 1) + (-(1)) * W (qu x.c) (φ 1) (φ 1) (φ 2) + (1) * S (qu x.c) (φ 3622) + (1) * S (qu x.c) (φ 3623) + (-(1006917/200000000)) * S (qu x.c) (φ 0) + (-(197659/250000000)) * S (qu x.c) (φ 1) + (6506054777/500000000) * S (qu x.c) (φ 2))) + (-(1)) * (ev G03 (Tk 2 (qu x.c) (qd x.d) (qu x.a)) - ev G03 (SS ((qu x.c), (qd x.d))) * S (qu x.a) (φ 3622)) + (-(1)) * (ev (flp G03) (Tk 2 (qd x.d) (qu x.c) (qu x.a)) - ev (flp G03) (SS ((qd x.d), (qu x.c))) * S (qu x.a) (φ 3623)) + (1) * (ev G03 (SS ((qu x.c), (qd x.d))) * ((1) * W (qu x.a) (φ 1) (φ 1) (φ 2) + (-(1)) * hh (qu x.a) (φ 2) + (-(1)) * W (qu x.a) (φ 2) (φ 1) (φ 1) + (-(1)) * S (qu x.a) (φ 3622) + (-(1)) * S (qu x.a) (φ 3623) + (1006917/200000000) * S (qu x.a) (φ 0) + (197659/250000000) * S (qu x.a) (φ 1) + (-(6506054777/500000000)) * S (qu x.a) (φ 2))) := fun x => by
  refs
  try simp only [ev_flp]
  try simp only [← ev_mul, ← ev_mul', ← ev_add, ← ev_sub]
  exact g03.cg fun u v => by fin

-- Left out here: 19 repetitive declarations (z178, z179, z180, …, z196).
theorem z197 : ∀ x : X4, ev G02 (fun p => alt (H4 (-(2510921/10000)) · ⟨p.1, φ 1, p.2, φ 3⟩) ⟨φ 0, (qu x.b), (qu x.c), (qd x.d)⟩) = (1) * (ev G02 (SS ((qu x.b), (qu x.c))) * ((-(2)) * W (qd x.d) (φ 3) (φ 0) (φ 1) + (-(2697407/1000000000)) * S (qd x.d) (φ 3))) := fun x => by
  --> ⊢ (ev G02 fun p => alt (fun x => H4 (-(2510921 / 10000)) x { a := p.1, b := φ 1, c := p.2, d := φ 3 }) { a := φ 0, b := qu x.b, c := qu x.c, d := qd x.d }) = 1 * (ev G02 (SS (qu x.b, qu x.c)) * (-2 * W (qd x.d) (φ 3) (φ 0) (φ 1) + -(2697407 / 1000000000) * (S (qd x.d)) (φ 3)))
  refs
  try simp only [ev_flp]
  try simp only [← ev_mul, ← ev_mul', ← ev_add, ← ev_sub]
  --> ⊢ … = ev G02 fun x_1 => 1 * (SS (qu x.b, qu x.c) x_1 * …)
  exact g02.acg trivial rfl fun u v => by fin
theorem z198 : ∀ x : X4, ev G01 (fun p => alt (H4 (-(2510921/10000)) · ⟨p.1, p.2, φ 2, φ 3⟩) ⟨φ 0, (qu x.b), (qu x.c), (qd x.d)⟩) = (1) * (ev G01 (SS ((qu x.b), (qu x.c))) * ((2) * W (qd x.d) (φ 3) (φ 0) (φ 2) + (-(158031367/500000000)) * S (qd x.d) (φ 3))) := …  -- left out, as it's much like another proof
theorem z199 : ∀ x : X4, ev G13 (fun p => alt (H4 (-(2510921/10000)) · ⟨φ 0, p.1, φ 2, p.2⟩) ⟨φ 0, (qu x.b), (qu x.c), (qd x.d)⟩) = (1) * (ev G13 (Tk 2 (qu x.b) (qd x.d) (qu x.c)) - ev G13 (SS ((qu x.b), (qd x.d))) * S (qu x.c) (φ 3630)) + (1) * (ev (flp G13) (Tk 2 (qd x.d) (qu x.b) (qu x.c)) - ev (flp G13) (SS ((qd x.d), (qu x.b))) * S (qu x.c) (φ 3631)) + (1) * (ev G13 (SS ((qu x.b), (qd x.d))) * ((1) * hh (qu x.c) (φ 2) + (1) * W (qu x.c) (φ 2) (φ 0) (φ 0) + (-(1)) * W (qu x.c) (φ 0) (φ 0) (φ 2) + (1) * S (qu x.c) (φ 3630) + (1) * S (qu x.c) (φ 3631) + (59487369/500000000) * S (qu x.c) (φ 0) + (29569461/250000000) * S (qu x.c) (φ 1) + (13273620591/1000000000) * S (qu x.c) (φ 2))) + (-(1)) * (ev G13 (Tk 2 (qu x.c) (qd x.d) (qu x.b)) - ev G13 (SS ((qu x.c), (qd x.d))) * S (qu x.b) (φ 3630)) + (-(1)) * (ev (flp G13) (Tk 2 (qd x.d) (qu x.c) (qu x.b)) - ev (flp G13) (SS ((qd x.d), (qu x.c))) * S (qu x.b) (φ 3631)) + (1) * (ev G13 (SS ((qu x.c), (qd x.d))) * ((-(1)) * hh (qu x.b) (φ 2) + (-(1)) * W (qu x.b) (φ 2) (φ 0) (φ 0) + (1) * W (qu x.b) (φ 0) (φ 0) (φ 2) + (-(1)) * S (qu x.b) (φ 3630) + (-(1)) * S (qu x.b) (φ 3631) + (-(59487369/500000000)) * S (qu x.b) (φ 0) + (-(29569461/250000000)) * S (qu x.b) (φ 1) + (-(13273620591/1000000000)) * S (qu x.b) (φ 2))) := …  -- left out, as it's much like another proof
theorem z200 : ∀ x : X4, alt res ⟨φ 0, (qu x.b), (qu x.c), (qd x.d)⟩ = (1) * (ev G03 (SS ((qu x.b), (qd x.d))) * ((-(1)) * W (qu x.c) (φ 2) (φ 0) (φ 1) + (1) * W (qu x.c) (φ 1) (φ 0) (φ 2) + (359531/1000000000) * S (qu x.c) (φ 1) + (-(6251/200000000)) * S (qu x.c) (φ 2))) + (1) * (ev G03 (SS ((qu x.c), (qd x.d))) * ((1) * W (qu x.b) (φ 2) (φ 0) (φ 1) + (-(1)) * W (qu x.b) (φ 1) (φ 0) (φ 2) + (-(359531/1000000000)) * S (qu x.b) (φ 1) + (6251/200000000) * S (qu x.b) (φ 2))) + (2) * (ev G12 (Tk 3 (qu x.b) (qu x.c) (qd x.d)) - ev G12 (SS ((qu x.b), (qu x.c))) * S (qd x.d) (φ 3627)) + (-(2)) * (ev  … (2830 more characters)
 := …  -- left out, as it's much like another proof
theorem z201 : Sm (PK false true true true ((391/100) ^ 4)) (fun x => alt res ⟨φ 0, (qu x.b), (qu x.c), (qd x.d)⟩) (323/500000) := …  -- left out, as it's much like another proof
theorem z202 : ∀ x : X4, ev G03 (fun p => alt (H4 (-(2510921/10000)) · ⟨p.1, φ 1, φ 2, p.2⟩) ⟨(qu x.a), (qu x.b), (qu x.c), (qd x.d)⟩) = (2) * (ev G03 (SS ((qu x.a), (qd x.d))) * ev (lst 3 2 0) (WW ((qu x.b), (qu x.c)))) + (-(2)) * (ev G03 (SS ((qu x.b), (qd x.d))) * ev (lst 3 2 0) (WW ((qu x.a), (qu x.c)))) + (2) * (ev G03 (SS ((qu x.c), (qd x.d))) * ev (lst 3 2 0) (WW ((qu x.a), (qu x.b)))) := fun x => by
  --> ⊢ (ev G03 fun p => alt (fun x => H4 (-(2510921 / 10000)) x { a := p.1, b := φ 1, c := φ 2, d := p.2 }) { a := qu x.a, b := qu x.b, c := qu x.c, d := qd x.d }) = 2 * (ev G03 (SS (qu x.a, qd x.d)) * ev (lst 3 2 0) (WW (qu x.b, qu x.c))) + -2 * (ev G03 (SS (qu x.b, qd x.d)) * ev (lst 3 2 0) (WW (qu x.a, qu x.c))) + 2 * (ev G03 (SS (qu x.c, qd x.d)) * ev (lst 3 2 0) (WW (qu x.a, qu x.b)))
  refs
  --> ⊢ … = 2 * (ev G03 (SS (qu x.a, qd x.d)) * (1 / 2 * (W (qu x.b) (φ 1) (qu x.c) (φ 2) - W (qu x.b) (φ 2) (qu x.c) (φ 1)))) + -2 * (ev G03 (SS (qu x.b, qd x.d)) * (1 / 2 * (W (qu x.a) (φ 1) (qu x.c) (φ 2) - W (qu x.a) (φ 2) (qu x.c) (φ 1)))) + 2 * (ev G03 (SS (qu x.c, qd x.d)) * (1 / 2 * (W (qu x.a) (φ 1) (qu x.b) (φ 2) - W (qu x.a) (φ 2) (qu x.b) (φ 1))))
  try simp only [ev_flp]
  try simp only [← ev_mul, ← ev_mul', ← ev_add, ← ev_sub]
  --> ⊢ … = ev G03 fun x_1 => 2 * (SS (qu x.a, qd x.d) x_1 * …) + -2 * (SS (qu x.b, qd x.d) x_1 * …) + 2 * (SS (qu x.c, qd x.d) x_1 * …)
  exact g03.cg fun u v => by fin
theorem z203 : ∀ x : X4, ev G12 (fun p => alt (H4 (-(2510921/10000)) · ⟨φ 0, p.1, p.2, φ 3⟩) ⟨(qu x.a), (qu x.b), (qu x.c), (qd x.d)⟩) = (2) * (ev G12 (SS ((qu x.b), (qu x.c))) * ev (lst 0 1 0) (WW ((qu x.a), (qd x.d)))) + (-(2)) * (ev G12 (SS ((qu x.a), (qu x.c))) * ev (lst 0 1 0) (WW ((qu x.b), (qd x.d)))) + (2) * (ev G12 (SS ((qu x.a), (qu x.b))) * ev (lst 0 1 0) (WW ((qu x.c), (qd x.d)))) := fun x => by
  --> ⊢ (ev G12 fun p => alt (fun x => H4 (-(2510921 / 10000)) x { a := φ 0, b := p.1, c := p.2, d := φ 3 }) { a := qu x.a, b := qu x.b, c := qu x.c, d := qd x.d }) = 2 * (ev G12 (SS (qu x.b, qu x.c)) * ev (lst 0 1 0) (WW (qu x.a, qd x.d))) + -2 * (ev G12 (SS (qu x.a, qu x.c)) * ev (lst 0 1 0) (WW (qu x.b, qd x.d))) + 2 * (ev G12 (SS (qu x.a, qu x.b)) * ev (lst 0 1 0) (WW (qu x.c, qd x.d)))
  refs
  --> ⊢ … = 2 * (ev G12 (SS (qu x.b, qu x.c)) * W (qu x.a) (φ 0) (qd x.d) (φ 3)) + -2 * (ev G12 (SS (qu x.a, qu x.c)) * W (qu x.b) (φ 0) (qd x.d) (φ 3)) + 2 * (ev G12 (SS (qu x.a, qu x.b)) * W (qu x.c) (φ 0) (qd x.d) (φ 3))
  try simp only [ev_flp]
  try simp only [← ev_mul, ← ev_mul', ← ev_add, ← ev_sub]
  --> ⊢ … = ev G12 fun x_1 => 2 * (SS (qu x.b, qu x.c) x_1 * W (qu x.a) (φ 0) (qd x.d) (φ 3)) + -2 * (SS (qu x.a, qu x.c) x_1 * W (qu x.b) (φ 0) (qd x.d) (φ 3)) + 2 * (SS (qu x.a, qu x.b) x_1 * W (qu x.c) (φ 0) (qd x.d) (φ 3))
  exact g12.acg trivial rfl fun u v => by fin
theorem z204 : ∀ x : X4, ev G23 (fun p => alt (H4 (-(2510921/10000)) · ⟨φ 0, φ 1, p.1, p.2⟩) ⟨(qu x.a), (qu x.b), (qu x.c), (qd x.d)⟩) = (2) * (ev G23 (SS ((qu x.c), (qd x.d))) * ev (lst 18 2 0) (WW ((qu x.a), (qu x.b)))) + (-(2)) * (ev G23 (SS ((qu x.b), (qd x.d))) * ev (lst 18 2 0) (WW ((qu x.a), (qu x.c)))) + (2) * (ev G23 (SS ((qu x.a), (qd x.d))) * ev (lst 18 2 0) (WW ((qu x.b), (qu x.c)))) := …  -- left out, as it's much like another proof
theorem z205 : ∀ x : X4, ev G02 (fun p => alt (H4 (-(2510921/10000)) · ⟨p.1, φ 1, p.2, φ 3⟩) ⟨(qu x.a), (qu x.b), (qu x.c), (qd x.d)⟩) = (2) * (ev G02 (SS ((qu x.a), (qu x.c))) * ev (lst 24 1 0) (WW ((qu x.b), (qd x.d)))) + (-(2)) * (ev G02 (SS ((qu x.a), (qu x.b))) * ev (lst 24 1 0) (WW ((qu x.c), (qd x.d)))) + (-(2)) * (ev G02 (SS ((qu x.b), (qu x.c))) * ev (lst 24 1 0) (WW ((qu x.a), (qd x.d)))) := …  -- left out, as it's much like another proof
theorem z206 : ∀ x : X4, ev G01 (fun p => alt (H4 (-(2510921/10000)) · ⟨p.1, p.2, φ 2, φ 3⟩) ⟨(qu x.a), (qu x.b), (qu x.c), (qd x.d)⟩) = (2) * (ev G01 (SS ((qu x.a), (qu x.b))) * ev (lst 9 1 0) (WW ((qu x.c), (qd x.d)))) + (-(2)) * (ev G01 (SS ((qu x.a), (qu x.c))) * ev (lst 9 1 0) (WW ((qu x.b), (qd x.d)))) + (2) * (ev G01 (SS ((qu x.b), (qu x.c))) * ev (lst 9 1 0) (WW ((qu x.a), (qd x.d)))) := …  -- left out, as it's much like another proof
theorem z207 : ∀ x : X4, ev G13 (fun p => alt (H4 (-(2510921/10000)) · ⟨φ 0, p.1, φ 2, p.2⟩) ⟨(qu x.a), (qu x.b), (qu x.c), (qd x.d)⟩) = (2) * (ev G13 (SS ((qu x.b), (qd x.d))) * ev (lst 12 2 0) (WW ((qu x.a), (qu x.c)))) + (-(2)) * (ev G13 (SS ((qu x.c), (qd x.d))) * ev (lst 12 2 0) (WW ((qu x.a), (qu x.b)))) + (-(2)) * (ev G13 (SS ((qu x.a), (qd x.d))) * ev (lst 12 2 0) (WW ((qu x.b), (qu x.c)))) := …  -- left out, as it's much like another proof
theorem z208 : ∀ x : X4, alt res ⟨(qu x.a), (qu x.b), (qu x.c), (qd x.d)⟩ = (2) * (ev G03 (SS ((qu x.a), (qd x.d))) * ev (lst 3 2 0) (WW ((qu x.b), (qu x.c)))) + (-(2)) * (ev G03 (SS ((qu x.b), (qd x.d))) * ev (lst 3 2 0) (WW ((qu x.a), (qu x.c)))) + (2) * (ev G03 (SS ((qu x.c), (qd x.d))) * ev (lst 3 2 0) (WW ((qu x.a), (qu x.b)))) + (2) * (ev G12 (SS ((qu x.b), (qu x.c))) * ev (lst 0 1 0) (WW ((qu x.a), (qd x.d)))) + (-(2)) * (ev G12 (SS ((qu x.a), (qu x.c))) * ev (lst 0 1 0) (WW ((qu x.b), (qd x.d)))) + (2) * (ev G12 (SS ((qu x.a), (qu x.b))) * ev (lst 0 1 0) (WW ((qu x.c), (qd x.d)))) + (2) * (ev G23 (SS ((qu x.c), (qd x.d))) * ev (lst 18 2 0) (WW ((qu x.a), (qu x.b)))) + (-(2)) * (ev G23 (SS ((qu x.b), (qd x.d))) * ev (lst 18 2 0) (WW ((qu x.a), (qu x.c)))) + (2) * (ev G23 (SS ((qu x.a), (qd x.d))) * ev (lst 18 2 0) (WW ((qu x.b), (qu x.c)))) + (2) * (ev G02 (SS ((qu x.a), (qu x.c))) * ev (lst 24 1 0) (WW ((qu x.b), (qd x.d)))) + (-(2)) * (ev G02 (SS ((qu x.a), (qu x.b))) * ev (lst 24 1 0) (WW ((qu x.c), (qd x.d)))) + (-(2)) * (ev G02 (SS ((qu x.b), (qu x.c))) * ev (lst 24 1 0) (WW ((qu x.a), (qd x.d)))) + (2) * (ev G01 (SS ((qu x.a), (qu x.b))) * ev (lst 9 1 0) (WW ((qu x.c), (qd x.d)))) + (-(2)) * (ev G01 (SS ((qu x.a), (qu x.c))) * ev (lst 9 1 0) (WW ((qu x.b), (qd x.d)))) + (2) * (ev G01 (SS ((qu x.b), (qu x.c))) * ev (lst 9 1 0) (WW ((qu x.a), (qd x.d)))) + (2) * (ev G13 (SS ((qu x.b), (qd x.d))) * ev (lst 12 2 0) (WW ((qu x.a), (qu x.c)))) + (-(2)) * (ev G13 (SS ((qu x.c), (qd x.d))) * ev (lst 12 2 0) (WW ((qu x.a), (qu x.b)))) + (-(2)) * (ev G13 (SS ((qu x.a), (qd x.d))) * ev (lst 12 2 0) (WW ((qu x.b), (qu x.c)))) := fun x => by
  rw [r_alt, z202 x, z203 x, z204 x, z205 x, z206 x, z207 x, show alt _ _ = 0 by fin]
  try simp only [ev_zero]
  all_goals ring
theorem z209 : Sm (PK true true true true ((397/100) ^ 4)) (fun x => alt res ⟨(qu x.a), (qu x.b), (qu x.c), (qd x.d)⟩) (699/100000) := ((((((((((((((Sm.ck (L := PK true true true true ((397/100) ^ 4)) (a_Q z149 z6 z7 (397/100) (fun x : X4 => (qu x.a)) (fun x : X4 => (qd x.d)) X4.b X4.c) (by kern; simp only [N1, N2, K3, K4, TS, SS, q2, fu, Prod.swap]; ring)).cmul (2)).add ((Sm.ck (L := PK true true true true ((397/100) ^ 4)) (a_Q z149 z6 z7 (397/100) (fun x : X4 => (qu x.b)) (fun x : X4 => (qd x.d)) X4.a X4.c) (by kern; simp only [N1, N2, K3, K4, TS, SS, q2, fu, Prod.swap]; ring)).cmul (-(2)))).add ((Sm.ck (L := PK true true true true ((397/100) ^ 4)) (a_Q z149 z6 z7 (397/100) (fun x : X4 => (qu x.c)) (fun x : X4 => (qd x.d)) X4.a X4.b) (by kern; simp only [N1, N2, K3, K4, TS, SS, q2, fu, Prod.swap]; ring)).cmul (2))).add ((a_Q3 (g12.anti trivial) z129 z4 z5 (397/100)).cmul (2))).add ((Sm.ck (L := PK true true true true ((397/100) ^ 4)) (a_Q z153 z12 z13 (397/100) (fun x : X4 => (qu x.c)) (fun x : X4 => (qd x.d)) X4.a X4.b) (by kern; simp only [N1, N2, K3, K4, TS, SS, q2, fu, Prod.swap]; ring)).cmul (2))).add ((Sm.ck (L := PK true true true true ((397/100) ^ 4)) (a_Q z153 z12 z13 (397/100) (fun x : X4 => (qu x.b)) (fun x : X4 => (qd x.d)) X4.a X4.c) (by kern; simp only [N1, N2, K3, K4, TS, SS, q2, fu, Prod.swap]; ring)).cmul (-(2)))).add ((Sm.ck (L := PK true true true true ((397/100) ^ 4)) (a_Q z153 z12 z13 (397/100) (fun x : X4 => (qu x.a)) (fun x : X4 => (qd x.d)) X4.b X4.c) (by kern; simp only [N1, N2, K3, K4, TS, SS, q2, fu, Prod.swap]; ring)).cmul (2))).add ((a_Q3 (g02.anti trivial) z133 z14 z15 (397/100)).cmul (-(2)))).add ((a_Q3 (g01.anti trivial) z137 z8 z9 (397/100)).cmul (2))).add ((Sm.ck (L := PK true true true true ((397/100) ^ 4)) (a_Q z158 z10 z11 (397/100) (fun x : X4 => (qu x.b)) (fun x : X4 => (qd x.d)) X4.a X4.c) (by kern; simp only [N1, N2, K3, K4, TS, SS, q2, fu, Prod.swap]; ring)).cmul (2))).add ((Sm.ck (L := PK true true true true ((397/100) ^ 4)) (a_Q z158 z10 z11 (397/100) (fun x : X4 => (qu x.c)) (fun x : X4 => (qd x.d)) X4.a X4.b) (by kern; simp only [N1, N2, K3, K4, TS, SS, q2, fu, Prod.swap]; ring)).cmul (-(2)))).add ((Sm.ck (L := PK true true true true ((397/100) ^ 4)) (a_Q z158 z10 z11 (397/100) (fun x : X4 => (qu x.a)) (fun x : X4 => (qd x.d)) X4.b X4.c) (by kern; simp only [N1, N2, K3, K4, TS, SS, q2, fu, Prod.swap]; ring)).cmul (-(2)))).cg fun x => by rw [z208]; (try simp only [q2, fu]); all_goals ring).le (by norm_num [abs_of_nonneg, abs_of_neg])
inferred z210 := sup2.Ju sup0 fa469
inferred z211 := nr120.J sup2 sup0 z210
theorem z212 : |hh (φ 0) (φ 2) - (-(197085349/1250000000))| ≤ 1 / 100000000 := by rw [h_sig mm4 mm4]; /-> ⊢ |Numerics.ip 2 0 2 - -(197085349 / 1250000000)| ≤ 1 / 100000000 -/ exact fa470
inferred z213 := W_sig fa471
theorem z214 : |((2) * hh (φ 0) (φ 2) + (2) * W (φ 0) (φ 2) (φ 3) (φ 3) : ℝ) - (1815439/2500000000)| ≤ (1/25000000) := by rw [abs_le]; /-> ⊢ -(1 / 25000000) ≤ … ∧ 2 * (hh (φ 0)) (φ 2) + 2 * W (φ 0) (φ 2) (φ 3) (φ 3) - 1815439 / 2500000000 ≤ 1 / 25000000 -/ constructor <;> linarith only [(abs_le.1 z212).1, (abs_le.1 z212).2, (abs_le.1 z213).1, (abs_le.1 z213).2]
inferred z215 := sup2.Ju sup1 fa473
inferred z216 := nr020.J sup2 sup1 z215
theorem z217 : |hh (φ 1) (φ 2) - (101331063/2000000000)| ≤ 1 / 100000000 := by rw [h_sig mm4 mm4]; /-> ⊢ |Numerics.ip 2 1 2 - 101331063 / 2000000000| ≤ 1 / 100000000 -/ exact fa474
inferred z218 := W_sig fa475
theorem z219 : |((-(2)) * hh (φ 1) (φ 2) + (-(2)) * W (φ 1) (φ 2) (φ 3) (φ 3) : ℝ) - (-(126543677/2500000000))| ≤ (1/25000000) := by rw [abs_le]; /-> ⊢ -(1 / 25000000) ≤ … ∧ -2 * (hh (φ 1)) (φ 2) + -2 * W (φ 1) (φ 2) (φ 3) (φ 3) - -(126543677 / 2500000000) ≤ 1 / 25000000 -/ constructor <;> linarith only [(abs_le.1 z217).1, (abs_le.1 z217).2, (abs_le.1 z218).1, (abs_le.1 z218).2]
theorem z220 : |hh (φ 2) (φ 2) - (-(79401113043/5000000000))| ≤ 1 / 100000000 := by rw [h_sig mm4 mm4]; exact fa477
theorem z221 : |hh (φ 3) (φ 3) - (-(516391708189/5000000000))| ≤ 1 / 100000000 := by rw [h_sig mm4 mm4]; exact fa478
inferred z222 := W_sig fa479
theorem z223 : |((4848837108008281/20480000000000) + (2) * hh (φ 2) (φ 2) + (2) * hh (φ 3) (φ 3) + (2) * W (φ 2) (φ 2) (φ 3) (φ 3) : ℝ) - (-(187047/20480000000000))| ≤ (3/50000000) := …  -- left out, as it's much like another proof
theorem z224 : ∀ x : X4, ev G03 (fun p => alt (H4 (-(2510921/10000)) · ⟨p.1, φ 1, φ 2, p.2⟩) ⟨(qu x.a), (qu x.b), φ 2, φ 3⟩) = (1) * (ev (flp G03) (Kk 1 3 ((qu x.b), (qu x.a)))) + (-(1)) * (ev (flp G03) (Kk 1 3 ((qu x.a), (qu x.b)))) := fun x => by
  --> ⊢ (ev G03 fun p => alt (fun x => H4 (-(2510921 / 10000)) x { a := p.1, b := φ 1, c := φ 2, d := p.2 }) { a := qu x.a, b := qu x.b, c := φ 2, d := φ 3 }) = 1 * ev (flp G03) (Kk 1 3 (qu x.b, qu x.a)) + -1 * ev (flp G03) (Kk 1 3 (qu x.a, qu x.b))
  refs
  try simp only [ev_flp]
  --> ⊢ … = (1 * ev G03 fun p => Kk 1 3 (qu x.b, qu x.a) (Prod.swap p)) + -1 * ev G03 fun p => Kk 1 3 (qu x.a, qu x.b) (Prod.swap p)
  try simp only [← ev_mul, ← ev_mul', ← ev_add, ← ev_sub]
  --> ⊢ … = ev G03 fun x_1 => 1 * Kk 1 3 (qu x.b, qu x.a) (Prod.swap x_1) + -1 * Kk 1 3 (qu x.a, qu x.b) (Prod.swap x_1)
  exact g03.cg fun u v => by fin
theorem z225 : ∀ x : X4, ev G12 (fun p => alt (H4 (-(2510921/10000)) · ⟨φ 0, p.1, p.2, φ 3⟩) ⟨(qu x.a), (qu x.b), φ 2, φ 3⟩) = (-(2)) * (ev G12 (Kk 0 2 ((qu x.a), (qu x.b)))) + (2) * (ev G12 (Kk 0 2 ((qu x.b), (qu x.a)))) + (2) * (ev G12 (Jk 2 0 ((qu x.a), (qu x.b)))) + (-(2)) * (ev G12 (Jk 2 0 ((qu x.b), (qu x.a)))) + (1) * (ev G12 (SS ((qu x.a), (qu x.b))) * ((2) * hh (φ 0) (φ 2) + (2) * W (φ 0) (φ 2) (φ 3) (φ 3))) := fun x => by
  --> ⊢ (ev G12 fun p => alt (fun x => H4 (-(2510921 / 10000)) x { a := φ 0, b := p.1, c := p.2, d := φ 3 }) { a := qu x.a, b := qu x.b, c := φ 2, d := φ 3 }) = -2 * ev G12 (Kk 0 2 (qu x.a, qu x.b)) + 2 * ev G12 (Kk 0 2 (qu x.b, qu x.a)) + 2 * ev G12 (Jk 2 0 (qu x.a, qu x.b)) + -2 * ev G12 (Jk 2 0 (qu x.b, qu x.a)) + 1 * (ev G12 (SS (qu x.a, qu x.b)) * (2 * (hh (φ 0)) (φ 2) + 2 * W (φ 0) (φ 2) (φ 3) (φ 3)))
  refs
  try simp only [ev_flp]
  try simp only [← ev_mul, ← ev_mul', ← ev_add, ← ev_sub]
  --> ⊢ … = ev G12 fun x_1 => -2 * Kk 0 2 (qu x.a, qu x.b) x_1 + 2 * Kk 0 2 (qu x.b, qu x.a) x_1 + 2 * Jk 2 0 (qu x.a, qu x.b) x_1 + -2 * Jk 2 0 (qu x.b, qu x.a) x_1 + 1 * (SS (qu x.a, qu x.b) x_1 * …)
  exact g12.acg trivial rfl fun u v => by fin
theorem z226 : ∀ x : X4, ev G23 (fun p => alt (H4 (-(2510921/10000)) · ⟨φ 0, φ 1, p.1, p.2⟩) ⟨(qu x.a), (qu x.b), φ 2, φ 3⟩) = ev G23 (fun _ => 0) := fun x => by
  --> ⊢ (ev G23 fun p => alt (fun x => H4 (-(2510921 / 10000)) x { a := φ 0, b := φ 1, c := p.1, d := p.2 }) { a := qu x.a, b := qu x.b, c := φ 2, d := φ 3 }) = ev G23 fun x => 0
  refs
  try simp only [ev_flp]
  try simp only [← ev_mul, ← ev_mul', ← ev_add, ← ev_sub]
  exact g23.cg fun u v => by fin
theorem z227 : ∀ x : X4, ev G02 (fun p => alt (H4 (-(2510921/10000)) · ⟨p.1, φ 1, p.2, φ 3⟩) ⟨(qu x.a), (qu x.b), φ 2, φ 3⟩) = (-(2)) * (ev G02 (Kk 1 2 ((qu x.b), (qu x.a)))) + (-(2)) * (ev G02 (Jk 2 1 ((qu x.a), (qu x.b)))) + (2) * (ev G02 (Jk 2 1 ((qu x.b), (qu x.a)))) + (2) * (ev G02 (Kk 1 2 ((qu x.a), (qu x.b)))) + (1) * (ev G02 (SS ((qu x.a), (qu x.b))) * ((-(2)) * hh (φ 1) (φ 2) + (-(2)) * W (φ 1) (φ 2) (φ 3) (φ 3))) := …  -- left out, as it's much like another proof
theorem z228 : ∀ x : X4, ev G01 (fun p => alt (H4 (-(2510921/10000)) · ⟨p.1, p.2, φ 2, φ 3⟩) ⟨(qu x.a), (qu x.b), φ 2, φ 3⟩) = (1) * (ev G01 (aJ (5435895307991719/40960000000000) (φ 2) (φ 3) ((qu x.a), (qu x.b)))) + (-(1)) * (ev G01 (aJ (5435895307991719/40960000000000) (φ 2) (φ 3) ((qu x.b), (qu x.a)))) + (2) * (ev G01 (Kk 2 2 ((qu x.b), (qu x.a)))) + (-(2)) * (ev G01 (Kk 2 2 ((qu x.a), (qu x.b)))) + (1) * (ev G01 (SS ((qu x.a), (qu x.b))) * ((4848837108008281/20480000000000) + (2) * hh (φ 2) (φ 2) + (2) * hh (φ 3) (φ 3) + (2) * W (φ 2) (φ 2) (φ 3) (φ 3))) := fun x => by
  refs
  try simp only [ev_flp]
  try simp only [← ev_mul, ← ev_mul', ← ev_add, ← ev_sub]
  exact g01.acg trivial rfl fun u v => by fin
theorem z229 : ∀ x : X4, ev G13 (fun p => alt (H4 (-(2510921/10000)) · ⟨φ 0, p.1, φ 2, p.2⟩) ⟨(qu x.a), (qu x.b), φ 2, φ 3⟩) = (1) * (ev (flp G13) (Kk 0 3 ((qu x.a), (qu x.b)))) + (-(1)) * (ev (flp G13) (Kk 0 3 ((qu x.b), (qu x.a)))) := …  -- left out, as it's much like another proof
theorem z230 : ∀ x : X4, alt res ⟨(qu x.a), (qu x.b), φ 2, φ 3⟩ = (1) * (ev (lst 18 2 0) (WW ((qu x.a), (qu x.b)))) + (-(1)) * (ev (lst 18 2 0) (WW ((qu x.b), (qu x.a)))) + (1) * (ev (flp G03) (Kk 1 3 ((qu x.b), (qu x.a)))) + (-(1)) * (ev (flp G03) (Kk 1 3 ((qu x.a), (qu x.b)))) + (-(2)) * (ev G12 (Kk 0 2 ((qu x.a), (qu x.b)))) + (2) * (ev G12 (Kk 0 2 ((qu x.b), (qu x.a)))) + (2) * (ev G12 (Jk 2 0 ((qu x.a), (qu x.b)))) + (-(2)) * (ev G12 (Jk 2 0 ((qu x.b), (qu x.a)))) + (1) * (ev G12 (SS ((qu x.a), (qu x.b))) * ((2) * hh (φ 0) (φ 2) + (2) * W (φ 0) (φ 2) (φ 3) (φ 3))) + (-(2)) * (ev G02 (Kk 1 2 ((qu x.b), (qu x.a)))) + (-(2)) * (ev G02 (Jk 2 1 ((qu x.a), (qu x.b)))) + (2) * (ev G02 (Jk 2 1 ((qu x.b), (qu x.a)))) + (2) * (ev G02 (Kk 1 2 ((qu x.a), (qu x.b)))) + (1) * (ev G02 (SS ((qu x.a), (qu x.b))) * ((-(2)) * hh (φ 1) (φ 2) + (-(2)) * W (φ 1) (φ 2) (φ 3) (φ 3))) + (1) * (ev G01 (aJ (5435895307991719/40960000000000) (φ 2) (φ 3) ((qu x.a), (qu x.b)))) + (-(1)) * (ev G01 (aJ (5435895307991719/40960000000000) (φ 2) (φ 3) ((qu x.b), (qu x.a)))) + (2) * (ev G01 (Kk 2 2 ((qu x.b), (qu x.a)))) + (-(2)) * (ev G01 (Kk 2 2 ((qu x.a), (qu x.b)))) + (1) * (ev G01 (SS ((qu x.a), (qu x.b))) * ((4848837108008281/20480000000000) + (2) * hh (φ 2) (φ 2) + (2) * hh (φ 3) (φ 3) + (2) * W (φ 2) (φ 2) (φ 3) (φ 3))) + (1) * (ev (flp G13) (Kk 0 3 ((qu x.a), (qu x.b)))) + (-(1)) * (ev (flp G13) (Kk 0 3 ((qu x.b), (qu x.a)))) := fun x => by
  rw [r_alt, z224 x, z225 x, z226 x, z227 x, z228 x, z229 x, show alt _ _ = (1) * (ev (lst 18 2 0) (WW ((qu x.a), (qu x.b)))) + (-(1)) * (ev (lst 18 2 0) (WW ((qu x.b), (qu x.a)))) by fin]
  try simp only [ev_zero]
  all_goals ring
theorem z231 : Sm (PK true true false false ((209/50) ^ 4)) (fun x => alt res ⟨(qu x.a), (qu x.b), φ 2, φ 3⟩) (37/20000) := (((((((((((((((((((((Sm.ck (L := PK true true false false ((209/50) ^ 4)) (nr031.KT sup1 fa425 (209/50) sup3 (fun x : X4 => (qu x.b)) (fun x : X4 => (qu x.a)) (fun _ => by simp only [zu]) (fun _ => by (try rw [ev_flp]); exact (g03.cg (F' := fun _ => 0) fun u v => by slater).trans ev_zero)) (by kern; simp only [N1, N2, K3, K4, TS, SS, q2, fu, Prod.swap]; ring)).cmul (1)).add ((Sm.ck (L := PK true true false false ((209/50) ^ 4)) (nr031.KT sup1 fa425 (209/50) sup3 (fun x :  … (4448 more characters)
inferred z232 := sup2.Ju sup0 fa488
inferred z233 := nr010.J sup2 sup0 z232
inferred z234 := sup2.Ju sup1 fa492
inferred z235 := nr010.J sup2 sup1 z234
theorem z236 : ev G01 (fun p => alt res ⟨p.1, p.2, φ 2, φ 3⟩) = 2 * (bil (aJ (5435895307991719/40960000000000) (φ 2) (φ 3)) G01 G01 + bil WW G01 (lst 18 2 0)) + (-(2)) * (bil (Kk 1 3) G01 (flp G03)) + (-(4)) * (bil (Kk 0 2) G01 G12) + (4) * (bil (Jk 2 0) G01 G12) + (1) * (bil SS G01 G12 * ((2) * hh (φ 0) (φ 2) + (2) * W (φ 0) (φ 2) (φ 3) (φ 3))) + (4) * (bil (Kk 1 2) G01 G02) + (-(4)) * (bil (Jk 2 1) G01 G02) + (1) * (bil SS G01 G02 * ((-(2)) * hh (φ 1) (φ 2) + (-(2)) * W (φ 1) (φ 2) (φ 3) (φ 3))) + (-(4)) * (bil (Kk 2 2) G01 G01) + (1) * (bil SS G01 G01 * ((4848837108008281/20480000000000) + (2) * hh (φ 2) (φ 2) + (2) * hh (φ 3) (φ 3) + (2) * W (φ 2) (φ 2) (φ 3) (φ 3))) + (2) * (bil (Kk 0 3) G01 (flp G13)) := by
  simp only [bil_inn, ev_flp]
  simp only [← ev_mul, ← ev_mul', ← ev_add]
  --> ⊢ … = ev G01 fun x => 2 * (inn … G01 x + inn WW (lst 18 2 0) x) + -2 * inn (Kk 1 3) (flp G03) x + -4 * inn (Kk 0 2) G12 x + 4 * inn (Jk 2 0) G12 x + 1 * (inn SS G12 x * …) + 4 * inn (Kk 1 2) G02 x + -4 * inn (Jk 2 1) G02 x + 1 * (inn SS G02 x * …) + -4 * inn (Kk 2 2) G01 x + 1 * (inn SS G01 x * …) + 2 * inn (Kk 0 3) (flp G13) x
  refine g01.acg trivial rfl fun u v => ?_
  --> u v : V  ⊢ (long)
  simp only [fu, Prod.swap]
  rw [z230 ⟨u, v, φ 2, φ 3⟩, z230 ⟨v, u, φ 2, φ 3⟩]
  simp only [inn]; ring
theorem z237 : |bil (Kk 1 3) G01 (flp G03) - (-(217/250000000000))| ≤ (323/10000000000) := near_le (nr010.eK nr031 sup1 sup3 fa482 fa483 fa481) (by norm_num [abs_of_nonneg, abs_of_neg])
theorem z238 : |bil (Kk 0 2) G01 G12 - (-(567/500000000000))| ≤ (213/50000000000) := near_le (nr010.eK nr120 sup0 sup2 fa485 fa486 fa484) (by norm_num [abs_of_nonneg, abs_of_neg])
theorem z239 : |bil (Jk 2 0) G01 G12 - (7/500000000000)| ≤ (393/500000000000) := near_le (nr010.eJ nr120 sup2 sup0 z232 z211 fa487) (by norm_num [abs_of_nonneg, abs_of_neg])
theorem z240 : |bil SS G01 G12 * ((2) * hh (φ 0) (φ 2) + (2) * W (φ 0) (φ 2) (φ 3) (φ 3)) - (3451149539/500000000000000000000)| ≤ (117/50000000000000) := near_le (prod_err (nr010.eS nr120 fa421 z129 fa489) z214 le_rfl le_rfl) (by norm_num [abs_of_nonneg, abs_of_neg])
theorem z241 : |bil (Kk 1 2) G01 G02 - (97/250000000000)| ≤ (11/10000000000) := near_le (nr010.eK nr020 sup1 sup2 fa482 fa472 fa490) (by norm_num [abs_of_nonneg, abs_of_neg])
theorem z242 : |bil (Jk 2 1) G01 G02 - (337/1000000000000)| ≤ (59/50000000000) := near_le (nr010.eJ nr020 sup2 sup1 z234 z216 fa491) (by norm_num [abs_of_nonneg, abs_of_neg])
theorem z243 : |bil SS G01 G02 * ((-(2)) * hh (φ 1) (φ 2) + (-(2)) * W (φ 1) (φ 2) (φ 3) (φ 3)) - (144386335457/625000000000000000000)| ≤ (1/16000000000) := …  -- left out, as it's much like another proof
theorem z244 : |bil (Kk 2 2) G01 G01 - (7/62500000000)| ≤ (109/10000000000000) := near_le (nr010.eK nr010 sup2 sup2 fa476 fa476 fa494) (by norm_num [abs_of_nonneg, abs_of_neg])
theorem z245 : |bil SS G01 G01 * ((4848837108008281/20480000000000) + (2) * hh (φ 2) (φ 2) + (2) * hh (φ 3) (φ 3) + (2) * W (φ 2) (φ 2) (φ 3) (φ 3)) - (-(184989483/10240000000000000000000000))| ≤ (101/1000000000000000) := near_le (prod_err (nr010.eS nr010 fa421 z137 fa495) z223 le_rfl le_rfl) (by norm_num [abs_of_nonneg, abs_of_neg])
theorem z246 : |bil (Kk 0 3) G01 (flp G13) - (271/200000000000)| ≤ (63/1000000000000) := near_le (nr010.eK nr131 sup0 sup3 fa485 fa480 fa496) (by norm_num [abs_of_nonneg, abs_of_neg])

-- Left out here: 8 repetitive declarations (z249, z251, z252, …, z260).
theorem z261 : ∀ x : X4, ev G02 (fun p => alt (H4 (-(2510921/10000)) · ⟨p.1, φ 1, p.2, φ 3⟩) ⟨(qu x.a), φ 1, (qu x.c), φ 3⟩) = (1) * (ev G02 (aJ (8775934363998691/81920000000000) (φ 1) (φ 3) ((qu x.a), (qu x.c)))) + (-(1)) * (ev G02 (aJ (8775934363998691/81920000000000) (φ 1) (φ 3) ((qu x.c), (qu x.a)))) + (2) * (ev G02 (Kk 1 1 ((qu x.c), (qu x.a)))) + (-(2)) * (ev G02 (Kk 1 1 ((qu x.a), (qu x.c)))) + (1) * (ev G02 (SS ((qu x.a), (qu x.c))) * ((11793530468001309/40960000000000) + (2) * hh (φ 1) (φ 1) + (2) * hh (φ 3) (φ 3) + (2) * W (φ 1) (φ 1) (φ 3) (φ 3))) := fun x => by
  refs
  try simp only [ev_flp]
  try simp only [← ev_mul, ← ev_mul', ← ev_add, ← ev_sub]
  exact g02.acg trivial rfl fun u v => by fin
theorem z262 : ∀ x : X4, ev G01 (fun p => alt (H4 (-(2510921/10000)) · ⟨p.1, p.2, φ 2, φ 3⟩) ⟨(qu x.a), φ 1, (qu x.c), φ 3⟩) = (-(2)) * (ev G01 (Kk 2 1 ((qu x.c), (qu x.a)))) + (-(2)) * (ev G01 (Jk 1 2 ((qu x.a), (qu x.c)))) + (2) * (ev G01 (Jk 1 2 ((qu x.c), (qu x.a)))) + (2) * (ev G01 (Kk 2 1 ((qu x.a), (qu x.c)))) + (1) * (ev G01 (SS ((qu x.a), (qu x.c))) * ((-(2)) * hh (φ 1) (φ 2) + (-(2)) * W (φ 1) (φ 2) (φ 3) (φ 3))) := …  -- left out, as it's much like another proof
theorem z263 : ∀ x : X4, ev G13 (fun p => alt (H4 (-(2510921/10000)) · ⟨φ 0, p.1, φ 2, p.2⟩) ⟨(qu x.a), φ 1, (qu x.c), φ 3⟩) = ev G13 (fun _ => 0) := …  -- left out, as it's much like another proof
theorem z264 : ∀ x : X4, alt res ⟨(qu x.a), φ 1, (qu x.c), φ 3⟩ = (1) * (ev (lst 12 2 0) (WW ((qu x.a), (qu x.c)))) + (-(1)) * (ev (lst 12 2 0) (WW ((qu x.c), (qu x.a)))) + (1) * (ev (flp G03) (Kk 2 3 ((qu x.c), (qu x.a)))) + (-(1)) * (ev (flp G03) (Kk 2 3 ((qu x.a), (qu x.c)))) + (2) * (ev G12 (Kk 0 1 ((qu x.a), (qu x.c)))) + (-(2)) * (ev G12 (Jk 1 0 ((qu x.a), (qu x.c)))) + (2) * (ev G12 (Jk 1 0 ((qu x.c), (qu x.a)))) + (-(2)) * (ev G12 (Kk 0 1 ((qu x.c), (qu x.a)))) + (1) * (ev G12 (SS ((qu x.a), (qu x.c))) * ((-(2)) * hh (φ 0) (φ 1) + (-(2)) * W (φ 0) (φ 1) (φ 3) (φ 3))) + (1) * (ev (flp G23) (Kk 0 3 ((qu x.a), (qu x.c)))) + (-(1)) * (ev (flp G23) (Kk 0 3 ((qu x.c), (qu x.a)))) + (1) * (ev G02 (aJ (8775934363998691/81920000000000) (φ 1) (φ 3) ((qu x.a), (qu x.c)))) + (-(1)) * (ev G02 (aJ (8775934363998691/81920000000000) (φ 1) (φ 3) ((qu x.c), (qu x.a)))) + (2) * (ev G02 (Kk 1 1 ((qu x.c), (qu x.a)))) + (-(2)) * (ev G02 (Kk 1 1 ((qu x.a), (qu x.c)))) + (1) * (ev G02 (SS ((qu x.a), (qu x.c))) * ((11793530468001309/40960000000000) + (2) * hh (φ 1) (φ 1) + (2) * hh (φ 3) (φ 3) + (2) * W (φ 1) (φ 1) (φ 3) (φ 3))) + (-(2)) * (ev G01 (Kk 2 1 ((qu x.c), (qu x.a)))) + (-(2)) * (ev G01 (Jk 1 2 ((qu x.a), (qu x.c)))) + (2) * (ev G01 (Jk 1 2 ((qu x.c), (qu x.a)))) + (2) * (ev G01 (Kk 2 1 ((qu x.a), (qu x.c)))) + (1) * (ev G01 (SS ((qu x.a), (qu x.c))) * ((-(2)) * hh (φ 1) (φ 2) + (-(2)) * W (φ 1) (φ 2) (φ 3) (φ 3))) := …  -- left out, as it's much like another proof
theorem z265 : Sm (PK true false true false ((363/100) ^ 4)) (fun x => alt res ⟨(qu x.a), φ 1, (qu x.c), φ 3⟩) (527/100000) := (((((((((((((((((((((Sm.ck (L := PK true false true false ((363/100) ^ 4)) (nr031.KT sup2 fa442 (363/100) sup3 (fun x : X4 => (qu x.c)) (fun x : X4 => (qu x.a)) (fun _ => by simp only [zu]) (fun _ => by (try rw [ev_flp]); exact (g03.cg (F' := fun _ => 0) fun u v => by slater).trans ev_zero)) (by kern; simp only [N1, N2, K3, K4, TS, SS, q2, fu, Prod.swap]; ring)).cmul (1)).add ((Sm.ck (L := PK true false true false ((363/100) ^ 4)) (nr031.KT sup2 fa442 (363/100) sup3 (f … (4487 more characters)
inferred z266 := sup1.Ju sup0 fa510
inferred z267 := nr020.J sup1 sup0 z266
inferred z268 := sup1.Ju sup2 fa517
inferred z269 := nr020.J sup1 sup2 z268
theorem z270 : ev G02 (fun p => alt res ⟨p.1, φ 1, p.2, φ 3⟩) = 2 * (bil (aJ (8775934363998691/81920000000000) (φ 1) (φ 3)) G02 G02 + bil WW G02 (lst 12 2 0)) + (-(2)) * (bil (Kk 2 3) G02 (flp G03)) + (4) * (bil (Kk 0 1) G02 G12) + (-(4)) * (bil (Jk 1 0) G02 G12) + (1) * (bil SS G02 G12 * ((-(2)) * hh (φ 0) (φ 1) + (-(2)) * W (φ 0) (φ 1) (φ 3) (φ 3))) + (2) * (bil (Kk 0 3) G02 (flp G23)) + (-(4)) * (bil (Kk 1 1) G02 G02) + (1) * (bil SS G02 G02 * ((11793530468001309/40960000000000) + (2) * hh (φ 1) (φ 1) + (2) * hh (φ 3) (φ 3) + (2) * W (φ 1) (φ 1) (φ 3) (φ 3))) + (4) * (bil (Kk 2 1) G02 G01) + (-(4)) * (bil (Jk 1 2) G02 G01) + (1) * (bil SS G02 G01 * ((-(2)) * hh (φ 1) (φ 2) + (-(2)) * W (φ 1) (φ 2) (φ 3) (φ 3))) := …  -- left out, as it's much like another proof
theorem z271 : |bil (Kk 2 3) G02 (flp G03) - (-(70859/250000000000))| ≤ (913/1000000000) := near_le (nr020.eK nr031 sup2 sup3 fa472 fa483 fa505) (by norm_num [abs_of_nonneg, abs_of_neg])
theorem z272 : |bil (Kk 0 1) G02 G12 - (663/500000000000)| ≤ (389/1000000000) := near_le (nr020.eK nr120 sup0 sup1 fa507 fa508 fa506) (by norm_num [abs_of_nonneg, abs_of_neg])
theorem z273 : |bil (Jk 1 0) G02 G12 - (-(7/1000000000000))| ≤ (3/250000000) := near_le (nr020.eJ nr120 sup1 sup0 z266 z248 fa509) (by norm_num [abs_of_nonneg, abs_of_neg])

-- Left out here: 12 repetitive declarations (z274, z275, z276, …, z299).
theorem z300 : ∀ x : X4, ev G23 (fun p => alt (H4 (-(2510921/10000)) · ⟨φ 0, φ 1, p.1, p.2⟩) ⟨(qu x.a), φ 1, φ 2, (qd x.d)⟩) = (1) * (ev G23 (Kk 0 2 ((qu x.a), (qd x.d)))) + (-(1)) * (ev G23 (Jk 2 0 ((qu x.a), (qd x.d)))) + (-(1)) * (ev (flp G23) (Jk 2 0 ((qd x.d), (qu x.a)))) + (1) * (ev G23 (SS ((qu x.a), (qd x.d))) * ((1) * W (φ 0) (φ 1) (φ 1) (φ 2) + (-(1)) * hh (φ 0) (φ 2) + (-(1)) * W (φ 0) (φ 2) (φ 1) (φ 1))) := fun x => by
  --> ⊢ (ev G23 fun p => alt (fun x => H4 (-(2510921 / 10000)) x { a := φ 0, b := φ 1, c := p.1, d := p.2 }) { a := qu x.a, b := φ 1, c := φ 2, d := qd x.d }) = 1 * ev G23 (Kk 0 2 (qu x.a, qd x.d)) + -1 * ev G23 (Jk 2 0 (qu x.a, qd x.d)) + -1 * ev (flp G23) (Jk 2 0 (qd x.d, qu x.a)) + 1 * (ev G23 (SS (qu x.a, qd x.d)) * (1 * W (φ 0) (φ 1) (φ 1) (φ 2) + -1 * (hh (φ 0)) (φ 2) + -1 * W (φ 0) (φ 2) (φ 1) (φ 1)))
  refs
  try simp only [ev_flp]
  --> ⊢ … = (… + -1 * ev G23 fun p => Jk 2 0 (qd x.d, qu x.a) (Prod.swap p)) + …
  try simp only [← ev_mul, ← ev_mul', ← ev_add, ← ev_sub]
  --> ⊢ … = ev G23 fun x_1 => 1 * Kk 0 2 (qu x.a, qd x.d) x_1 + -1 * Jk 2 0 (qu x.a, qd x.d) x_1 + -1 * Jk 2 0 (qd x.d, qu x.a) (Prod.swap x_1) + 1 * (SS (qu x.a, qd x.d) x_1 * …)
  exact g23.cg fun u v => by fin
theorem z301 : ∀ x : X4, ev G02 (fun p => alt (H4 (-(2510921/10000)) · ⟨p.1, φ 1, p.2, φ 3⟩) ⟨(qu x.a), φ 1, φ 2, (qd x.d)⟩) = (-(2)) * (ev G02 (Kk 3 2 ((qd x.d), (qu x.a)))) := fun x => by
  --> ⊢ (ev G02 fun p => alt (fun x => H4 (-(2510921 / 10000)) x { a := p.1, b := φ 1, c := p.2, d := φ 3 }) { a := qu x.a, b := φ 1, c := φ 2, d := qd x.d }) = -2 * ev G02 (Kk 3 2 (qd x.d, qu x.a))
  refs
  try simp only [ev_flp]
  try simp only [← ev_mul, ← ev_mul', ← ev_add, ← ev_sub]
  --> ⊢ … = ev G02 fun x_1 => -2 * Kk 3 2 (qd x.d, qu x.a) x_1
  exact g02.acg trivial rfl fun u v => by fin
theorem z302 : ∀ x : X4, ev G01 (fun p => alt (H4 (-(2510921/10000)) · ⟨p.1, p.2, φ 2, φ 3⟩) ⟨(qu x.a), φ 1, φ 2, (qd x.d)⟩) = (-(2)) * (ev G01 (Kk 3 1 ((qd x.d), (qu x.a)))) := …  -- left out, as it's much like another proof
theorem z303 : ∀ x : X4, ev G13 (fun p => alt (H4 (-(2510921/10000)) · ⟨φ 0, p.1, φ 2, p.2⟩) ⟨(qu x.a), φ 1, φ 2, (qd x.d)⟩) = (1) * (ev G13 (Kk 0 1 ((qu x.a), (qd x.d)))) + (-(1)) * (ev G13 (Jk 1 0 ((qu x.a), (qd x.d)))) + (-(1)) * (ev (flp G13) (Jk 1 0 ((qd x.d), (qu x.a)))) + (1) * (ev G13 (SS ((qu x.a), (qd x.d))) * ((-(1)) * hh (φ 0) (φ 1) + (-(1)) * W (φ 0) (φ 1) (φ 2) (φ 2) + (1) * W (φ 0) (φ 2) (φ 1) (φ 2))) := …  -- left out, as it's much like another proof
theorem z304 : ∀ x : X4, alt res ⟨(qu x.a), φ 1, φ 2, (qd x.d)⟩ = (1) * (ev (lst 0 1 0) (WW ((qu x.a), (qd x.d)))) + (1) * (ev G03 (aJ (31979408311357751/163840000000000) (φ 1) (φ 2) ((qu x.a), (qd x.d)))) + (-(1)) * (ev G03 (Kk 1 1 ((qu x.a), (qd x.d)))) + (-(1)) * (ev G03 (Kk 2 2 ((qu x.a), (qd x.d)))) + (1) * (ev G03 (SS ((qu x.a), (qd x.d))) * ((9159521352642249/163840000000000) + (1) * hh (φ 1) (φ 1) + (1) * hh (φ 2) (φ 2) + (1) * W (φ 1) (φ 1) (φ 2) (φ 2) + (-(1)) * W (φ 1) (φ 2) (φ 1) (φ 2))) + (1) * (ev G23 (Kk 0 2 ((qu x.a), (qd x.d)))) + (-(1)) * (ev G23 (Jk 2 0 ((qu x.a), (qd x.d)))) + (-(1)) * (ev (flp G23) (Jk 2 0 ((qd x.d), (qu x.a)))) + (1) * (ev G23 (SS ((qu x.a), (qd x.d))) * ((1) * W (φ 0) (φ 1) (φ 1) (φ 2) + (-(1)) * hh (φ 0) (φ 2) + (-(1)) * W (φ 0) (φ 2) (φ 1) (φ 1))) + (-(2)) * (ev G02 (Kk 3 2 ((qd x.d), (qu x.a)))) + (-(2)) * (ev G01 (Kk 3 1 ((qd x.d), (qu x.a)))) + (1) * (ev G13 (Kk 0 1 ((qu x.a), (qd x.d)))) + (-(1)) * (ev G13 (Jk 1 0 ((qu x.a), (qd x.d)))) + (-(1)) * (ev (flp G13) (Jk 1 0 ((qd x.d), (qu x.a)))) + (1) * (ev G13 (SS ((qu x.a), (qd x.d))) * ((-(1)) * hh (φ 0) (φ 1) + (-(1)) * W (φ 0) (φ 1) (φ 2) (φ 2) + (1) * W (φ 0) (φ 2) (φ 1) (φ 2))) := …  -- left out, as it's much like another proof
theorem z305 : Sm (PK true false false true ((433/100) ^ 4)) (fun x => alt res ⟨(qu x.a), φ 1, φ 2, (qd x.d)⟩) (197/50000) := …  -- left out, as it's much like another proof
inferred z306 := sup2.Ju sup0 fa538
inferred z307 := nr030.J sup2 sup0 z306
inferred z308 := sup2.Ju sup0 fa540
inferred z309 := nr031.J sup2 sup0 z308
inferred z310 := sup1.Ju sup0 fa547
inferred z311 := nr030.J sup1 sup0 z310
inferred z312 := sup1.Ju sup0 fa549
inferred z313 := nr031.J sup1 sup0 z312
theorem z314 : ev G03 (fun p => alt res ⟨p.1, φ 1, φ 2, p.2⟩) = 1 * (bil (aJ (31979408311357751/163840000000000) (φ 1) (φ 2)) G03 G03 + bil WW G03 (lst 0 1 0)) + (-(1)) * (bil (Kk 1 1) G03 G03) + (-(1)) * (bil (Kk 2 2) G03 G03) + (1) * (bil SS G03 G03 * ((9159521352642249/163840000000000) + (1) * hh (φ 1) (φ 1) + (1) * hh (φ 2) (φ 2) + (1) * W (φ 1) (φ 1) (φ 2) (φ 2) + (-(1)) * W (φ 1) (φ 2) (φ 1) (φ 2))) + (1) * (bil (Kk 0 2) G03 G23) + (-(1)) * (bil (Jk 2 0) G03 G23) + (-(1)) * (bil (Jk 2 0) (flp G03) (flp G23)) + (1) * (bil SS G03 G23 * ((1) * W (φ 0) (φ 1) (φ 1) (φ 2) + (-(1)) * hh (φ 0) (φ 2) + (-(1)) * W (φ 0) (φ 2) (φ 1) (φ 1))) + (-(2)) * (bil (Kk 3 2) (flp G03) G02) + (-(2)) * (bil (Kk 3 1) (flp G03) G01) + (1) * (bil (Kk 0 1) G03 G13) + (-(1)) * (bil (Jk 1 0) G03 G13) + (-(1)) * (bil (Jk 1 0) (flp G03) (flp G13)) + (1) * (bil SS G03 G13 * ((-(1)) * hh (φ 0) (φ 1) + (-(1)) * W (φ 0) (φ 1) (φ 2) (φ 2) + (1) * W (φ 0) (φ 2) (φ 1) (φ 2))) := by
  simp only [bil_inn, ev_flp]
  simp only [← ev_mul, ← ev_mul', ← ev_add]
  refine g03.cg fun u v => ?_
  --> u v : V  ⊢ (long)
  simp only [fu, Prod.swap]
  rw [z304 ⟨u, φ 1, φ 2, v⟩]
  simp only [inn]; ring
theorem z315 : |bil (Kk 1 1) G03 G03 - (5239/250000000000)| ≤ (481/500000000) := near_le (nr030.eK nr030 sup1 sup1 fa519 fa519 fa532) (by norm_num [abs_of_nonneg, abs_of_neg])
theorem z316 : |bil (Kk 2 2) G03 G03 - (1051523/1000000000000)| ≤ (157/100000000) := near_le (nr030.eK nr030 sup2 sup2 fa520 fa520 fa533) (by norm_num [abs_of_nonneg, abs_of_neg])
theorem z317 : |bil SS G03 G03 * ((9159521352642249/163840000000000) + (1) * hh (φ 1) (φ 1) + (1) * hh (φ 2) (φ 2) + (1) * W (φ 1) (φ 1) (φ 2) (φ 2) + (-(1)) * W (φ 1) (φ 2) (φ 1) (φ 2)) - (465657791967589/163840000000000000000000000)| ≤ (147/25000000000000) := …  -- left out, as it's much like another proof
theorem z318 : |bil (Kk 0 2) G03 G23 - (276839/250000000000)| ≤ (1/781250) := near_le (nr030.eK nr230 sup0 sup2 fa536 fa523 fa535) (by norm_num [abs_of_nonneg, abs_of_neg])
theorem z319 : |bil (Jk 2 0) G03 G23 - (82731/125000000000)| ≤ (73/250000000) := near_le (nr030.eJ nr230 sup2 sup0 z306 z285 fa537) (by norm_num [abs_of_nonneg, abs_of_neg])
theorem z320 : |bil (Jk 2 0) (flp G03) (flp G23) - (252853/500000000000)| ≤ (3/10000000) := near_le (nr031.eJ nr231 sup2 sup0 z308 z287 fa539) (by norm_num [abs_of_nonneg, abs_of_neg])
theorem z321 : |bil SS G03 G23 * ((1) * W (φ 0) (φ 1) (φ 1) (φ 2) + (-(1)) * hh (φ 0) (φ 2) + (-(1)) * W (φ 0) (φ 2) (φ 1) (φ 1)) - (1649517201075337/5000000000000000000000)| ≤ (127/1000000000) := …  -- left out, as it's much like another proof
theorem z322 : |bil (Kk 3 2) (flp G03) G02 - (-(70859/250000000000))| ≤ (913/1000000000) := near_le (nr031.eK nr020 sup3 sup2 fa483 fa472 fa542) (by norm_num [abs_of_nonneg, abs_of_neg])

-- Left out here: 38 repetitive declarations (z323, z324, z325, …, z381).
theorem z382 : Sm (PK false true false true ((109/25) ^ 4)) (fun x => alt res ⟨φ 0, (qu x.b), φ 2, (qd x.d)⟩) (121/100000) := ((((((((((((((((Sm.ck (L := PK false true false true ((109/25) ^ 4)) (nr030.KT sup1 fa424 (109/25) sup0 (fun x : X4 => (qu x.b)) (fun x : X4 => (qd x.d)) (fun _ => by simp only [zu]) (fun _ => by (try rw [ev_flp]); exact (g03.cg (F' := fun _ => 0) fun u v => by slater).trans ev_zero)) (by kern; simp only [N1, N2, K3, K4, TS, SS, q2, fu, Prod.swap]; ring)).cmul (1)).add ((Sm.ck (L := PK false true false true ((109/25) ^ 4)) ((z361.ofS (τ := (109/25)) (by norm_num)).comp  … (3220 more characters)

-- Left out here: 10 repetitive declarations (z391, z392, z393, …, z400).
theorem z401 : |bil (Kk 3 0) (flp G13) G01 - (271/200000000000)| ≤ (63/1000000000000) := near_le (nr131.eK nr010 sup3 sup0 fa480 fa485 fa591) (by norm_num [abs_of_nonneg, abs_of_neg])

-- Left out here: 7 repetitive declarations (z402, z403, z404, …, z418).
theorem z419 : ∀ x : X4, ev G12 (fun p => alt (H4 (-(2510921/10000)) · ⟨φ 0, p.1, p.2, φ 3⟩) ⟨φ 0, φ 1, (qu x.c), (qd x.d)⟩) = (2) * (ev G12 (Kk 3 1 ((qd x.d), (qu x.c)))) := fun x => by
  --> ⊢ (ev G12 fun p => alt (fun x => H4 (-(2510921 / 10000)) x { a := φ 0, b := p.1, c := p.2, d := φ 3 }) { a := φ 0, b := φ 1, c := qu x.c, d := qd x.d }) = 2 * ev G12 (Kk 3 1 (qd x.d, qu x.c))
  refs
  try simp only [ev_flp]
  try simp only [← ev_mul, ← ev_mul', ← ev_add, ← ev_sub]
  --> ⊢ … = ev G12 fun x_1 => 2 * Kk 3 1 (qd x.d, qu x.c) x_1
  exact g12.acg trivial rfl fun u v => by fin

-- Left out here: 21 repetitive declarations (z420, z421, z422, …, z448).
theorem z449 : ∀ x : X4, ev G03 (fun p => alt (H4 (-(2510921/10000)) · ⟨p.1, φ 1, φ 2, p.2⟩) ⟨φ 0, φ 1, φ 2, φ 3⟩) = (1) * (ev G03 (fun p => ev (lst 0 1 0) (WW p))) := fun x => by
  --> ⊢ (ev G03 fun p => alt (fun x => H4 (-(2510921 / 10000)) x { a := p.1, b := φ 1, c := φ 2, d := p.2 }) { a := φ 0, b := φ 1, c := φ 2, d := φ 3 }) = 1 * ev G03 fun p => ev (lst 0 1 0) (WW p)
  refs
  --> ⊢ … = 1 * ev G03 fun p => W p.1 (φ 0) p.2 (φ 3)
  try simp only [ev_flp]
  try simp only [← ev_mul, ← ev_mul', ← ev_add, ← ev_sub]
  --> ⊢ … = ev G03 fun x => 1 * W x.1 (φ 0) x.2 (φ 3)
  exact g03.cg fun u v => by fin
theorem z450 : ∀ x : X4, ev G12 (fun p => alt (H4 (-(2510921/10000)) · ⟨φ 0, p.1, p.2, φ 3⟩) ⟨φ 0, φ 1, φ 2, φ 3⟩) = (2) * (ev G12 (fun p => ev (lst 3 2 0) (WW p))) := …  -- left out, as it's much like another proof
theorem z451 : ∀ x : X4, ev G23 (fun p => alt (H4 (-(2510921/10000)) · ⟨φ 0, φ 1, p.1, p.2⟩) ⟨φ 0, φ 1, φ 2, φ 3⟩) = (1) * (ev G23 (fun p => ev (lst 9 1 0) (WW p))) := …  -- left out, as it's much like another proof
theorem z452 : ∀ x : X4, ev G02 (fun p => alt (H4 (-(2510921/10000)) · ⟨p.1, φ 1, p.2, φ 3⟩) ⟨φ 0, φ 1, φ 2, φ 3⟩) = (2) * (ev G02 (fun p => ev (lst 12 2 0) (WW p))) := …  -- left out, as it's much like another proof
theorem z453 : ∀ x : X4, ev G01 (fun p => alt (H4 (-(2510921/10000)) · ⟨p.1, p.2, φ 2, φ 3⟩) ⟨φ 0, φ 1, φ 2, φ 3⟩) = (2) * (ev G01 (fun p => ev (lst 18 2 0) (WW p))) := …  -- left out, as it's much like another proof
theorem z454 : ∀ x : X4, ev G13 (fun p => alt (H4 (-(2510921/10000)) · ⟨φ 0, p.1, φ 2, p.2⟩) ⟨φ 0, φ 1, φ 2, φ 3⟩) = (1) * (ev G13 (fun p => ev (lst 24 1 0) (WW p))) := …  -- left out, as it's much like another proof
theorem z455 : ∀ x : X4, alt res ⟨φ 0, φ 1, φ 2, φ 3⟩ = (1) * (((2510921/10000) + (1) * hh (φ 0) (φ 0) + (1) * hh (φ 1) (φ 1) + (1) * hh (φ 2) (φ 2) + (1) * hh (φ 3) (φ 3) + (1) * W (φ 0) (φ 0) (φ 1) (φ 1) + (1) * W (φ 0) (φ 0) (φ 2) (φ 2) + (1) * W (φ 0) (φ 0) (φ 3) (φ 3) + (1) * W (φ 1) (φ 1) (φ 2) (φ 2) + (1) * W (φ 1) (φ 1) (φ 3) (φ 3) + (1) * W (φ 2) (φ 2) (φ 3) (φ 3) + (-(1)) * W (φ 1) (φ 2) (φ 1) (φ 2) + (-(1)) * W (φ 0) (φ 1) (φ 0) (φ 1) + (-(1)) * W (φ 0) (φ 2) (φ 0) (φ 2))) + (1) * (ev G03 (fun p => ev (lst 0 1 0) (WW p))) + (2) * (ev G12 (fun p => ev (lst 3 2 0) (WW p))) + (1) * (ev G23 (fun p => ev (lst 9 1 0) (WW p))) + (2) * (ev G02 (fun p => ev (lst 12 2 0) (WW p))) + (2) * (ev G01 (fun p => ev (lst 18 2 0) (WW p))) + (1) * (ev G13 (fun p => ev (lst 24 1 0) (WW p))) := fun x => by
  rw [r_alt, z449 x, z450 x, z451 x, z452 x, z453 x, z454 x, show alt _ _ = (1) * (((2510921/10000) + (1) * hh (φ 0) (φ 0) + (1) * hh (φ 1) (φ 1) + (1) * hh (φ 2) (φ 2) + (1) * hh (φ 3) (φ 3) + (1) * W (φ 0) (φ 0) (φ 1) (φ 1) + (1) * W (φ 0) (φ 0) (φ 2) (φ 2) + (1) * W (φ 0) (φ 0) (φ 3) (φ 3) + (1) * W (φ 1) (φ 1) (φ 2) (φ 2) + (1) * W (φ 1) (φ 1) (φ 3) (φ 3) + (1) * W (φ 2) (φ 2) (φ 3) (φ 3) + (-(1)) * W (φ 1) (φ 2) (φ 1) (φ 2) + (-(1)) * W (φ 0) (φ 1) (φ 0) (φ 1) + (-(1)) * W (φ 0) (φ 2) (φ 0) (φ 2))) by fin]
  try simp only [ev_zero]
  all_goals ring
theorem energy : |ev Φ (alt res) - (11865110504066964430433/32768000000000000000000000)| ≤ (1012567587/31250000000000) := by
  have a := z455 ⟨0, 0, 0, 0⟩
  simp only [← bil.eq_1] at a
  simp only [Φ, ev_app, ev_push, ev_cons, ev_nil, one_mul]
  rw [a, z236, z270, z314, z349, z391, z434, abs_le]
  simp only [bil_symm pWW.1 _ (lst _ _ _)]
  constructor <;> linarith only [(abs_le.1 z448).1, (abs_le.1 z448).2, (abs_le.1 z237).1, (abs_le.1 z237).2, (abs_le.1 z238).1, (abs_le.1 z238).2, (abs_le.1 z239).1, (abs_le.1 z239).2, (abs_le.1 z240).1, (abs_le.1 z240).2, (abs_le.1 z241).1, (abs_le.1 z241).2, (abs_le.1 z242).1, (abs_le.1 z242).2, (abs_le.1 z243).1, (abs_le.1 z243).2, (abs_le.1 z244).1, (abs_le.1 z244).2, (abs_le.1 z245).1, (abs_le.1 z245).2, (abs_le.1 z246).1, (abs_le.1 z246).2, (abs_le.1 g01.en).1, (abs_le.1 g01.en).2, (abs_le.1 z271).1, (abs_le.1 z271).2, (abs_le.1 z272).1, (abs_le.1 z272).2, (abs_le.1 z273).1, (abs_le.1 z273).2, (abs_le.1 z274).1, (abs_le.1 z274).2, (abs_le.1 z275).1, (abs_le.1 z275).2, (abs_le.1 z276).1, (abs_le.1 z276).2, (abs_le.1 z277).1, (abs_le.1 z277).2, (abs_le.1 z278).1, (abs_le.1 z278).2, (abs_le.1 z279).1, (abs_le.1 z279).2, (abs_le.1 z280).1, (abs_le.1 z280).2, (abs_le.1 g02.en).1, (abs_le.1 g02.en).2, (abs_le.1 z315).1, (abs_le.1 z315).2, (abs_le.1 z316).1, (abs_le.1 z316).2, (abs_le.1 z317).1, (abs_le.1 z317).2, (abs_le.1 z318).1, (abs_le.1 z318).2, (abs_le.1 z319).1, (abs_le.1 z319).2, (abs_le.1 z320).1, (abs_le.1 z320).2, (abs_le.1 z321).1, (abs_le.1 z321).2, (abs_le.1 z322).1, (abs_le.1 z322).2, (abs_le.1 z323).1, (abs_le.1 z323).2, (abs_le.1 z324).1, (abs_le.1 z324).2, (abs_le.1 z325).1, (abs_le.1 z325).2, (abs_le.1 z326).1, (abs_le.1 z326).2, (abs_le.1 z327).1, (abs_le.1 z327).2, (abs_le.1 g03.en).1, (abs_le.1 g03.en).2, (abs_le.1 z350).1, (abs_le.1 z350).2, (abs_le.1 z351).1, (abs_le.1 z351).2, (abs_le.1 z352).1, (abs_le.1 z352).2, (abs_le.1 z353).1, (abs_le.1 z353).2, (abs_le.1 z354).1, (abs_le.1 z354).2, (abs_le.1 z355).1, (abs_le.1 z355).2, (abs_le.1 z356).1, (abs_le.1 z356).2, (abs_le.1 z357).1, (abs_le.1 z357).2, (abs_le.1 z358).1, (abs_le.1 z358).2, (abs_le.1 z359).1, (abs_le.1 z359).2, (abs_le.1 g12.en).1, (abs_le.1 g12.en).2, (abs_le.1 z392).1, (abs_le.1 z392).2, (abs_le.1 z393).1, (abs_le.1 z393).2, (abs_le.1 z394).1, (abs_le.1 z394).2, (abs_le.1 z395).1, (abs_le.1 z395).2, (abs_le.1 z396).1, (abs_le.1 z396).2, (abs_le.1 z397).1, (abs_le.1 z397).2, (abs_le.1 z398).1, (abs_le.1 z398).2, (abs_le.1 z399).1, (abs_le.1 z399).2, (abs_le.1 z400).1, (abs_le.1 z400).2, (abs_le.1 z401).1, (abs_le.1 z401).2, (abs_le.1 z402).1, (abs_le.1 z402).2, (abs_le.1 z403).1, (abs_le.1 z403).2, (abs_le.1 z404).1, (abs_le.1 z404).2, (abs_le.1 g13.en).1, (abs_le.1 g13.en).2, (abs_le.1 z435).1, (abs_le.1 z435).2, (abs_le.1 z436).1, (abs_le.1 z436).2, (abs_le.1 z437).1, (abs_le.1 z437).2, (abs_le.1 z438).1, (abs_le.1 z438).2, (abs_le.1 z439).1, (abs_le.1 z439).2, (abs_le.1 z440).1, (abs_le.1 z440).2, (abs_le.1 z441).1, (abs_le.1 z441).2, (abs_le.1 z442).1, (abs_le.1 z442).2, (abs_le.1 z443).1, (abs_le.1 z443).2, (abs_le.1 z444).1, (abs_le.1 z444).2, (abs_le.1 z445).1, (abs_le.1 z445).2, (abs_le.1 z446).1, (abs_le.1 z446).2, (abs_le.1 z447).1, (abs_le.1 z447).2, (abs_le.1 g23.en).1, (abs_le.1 g23.en).2]
theorem HQ : Sm (fun x y : V2 => WW (ru x.1, qd x.2) (ru y.1, qd y.2)) (fun x => W (ru x.1) (φ 0) (qd x.2) (φ 3)) (29/25) :=
  (z4.comp fun x : V2 => (ru x.1, qd x.2)).cg fun x => by
    --> ⊢ W (ru x.1) (φ 0) (qd x.2) (φ 3) = ev (lst 0 1 0) (WW (ru x.1, qd x.2)) - ev (lst 1 2 0) (SS (ru x.1, qd x.2))
    have := lag_zero (p := 1) (n := 2) (occ {0} (by decide) (by decide)) Occ.d (fun t h => by
      --> t : ℕ;  h : t < 2
      --> ⊢ (Numerics.ta (1 + t) 0 ∈ {0} ∨ Numerics.ta (1 + t) 1 ∈ {3}) ∧ Numerics.tm (1 + t) = 0
      rcases fa679 t h with e | e <;> exact ⟨by simp [e], by rw [← mm_ta, e]; exact mm4⟩) x
    --> this : ev (lst 1 2 0) (SS (q2 φ {0} {3} x)) = 0
    rw [q2, show qq φ {0} x.1 = ru x.1 by simp [qq_eq, ru], fu.2] at this
    --> this : ev (lst 1 2 0) (SS (ru x.1, qd x.2)) = 0
    rw [this, ref03, sub_zero]
theorem low (δ) (α : ℝ) (h : Alt δ) (z : N4 δ (P 0) (P 1) (P 2) (P 3) = 0) :
    0 ≤ bil (H4 (-(2510921/10000))) δ δ + 12 * α * ev δ res + 6 * α ^ 2 * (73197/100000000) + 6 * N4 δ (P 0) (P 1) (pos 39 15) (P 3) := by
  have r := rough (E := (-(2510921/10000))) (t := (9377/500)) (ℓ := (391/1000)) h (by norm_num) (by norm_num) HQ z470 z471 z472 z457 z459 z461 z463 z465 z467 z469
  have p := h.pauli rq.1 (pP 0) (pP 3) (by norm_num)
  --> p : 2 * N4 δ (P 0) Qu (fun f g => (S (qu f)) (row 0) * (S (qu g)) (row 0)) (P 3) ≤ (123 / 100) ^ 2 * N4 δ (P 0) Qu Qu (P 3)
  have p2 := N4_nn δ (pP 0) (pP 2) rq.1.psd' (pP 3)
  --> p2 : 0 ≤ N4 δ (P 0) (P 2) ((123 / 100) ^ 2 • Qu + -1 • fun f g => (S (qu f)) (row 0) * (S (qu g)) (row 0)) (P 3)
  have w := mul_le_mul_of_nonneg_right (show W (φ 0) (φ 0) (φ 3) (φ 3) ≤ (8527539/1000000) by linarith only [(abs_le.1 z329).2]) (N4_nn δ pRu pRu (pP 0) (pP 3))
  --> w : W (φ 0) (φ 0) (φ 3) (φ 3) * N4 δ Ru Ru (P 0) (P 3) ≤ 8527539 / 1000000 * N4 δ Ru Ru (P 0) (P 3)
  have a0 := pat_lin z69 δ ((6) * α) (25707/25000)
  have b0 := And.intro (N4_nn δ pQu (pP 1) (pP 2) (pP 3)) (And.intro (N4_nn δ pTu (pP 1) (pP 2) (pP 3)) (N4_nn δ pTu (pP 1) (pP 2) (pP 3)))
  --> b0 : 0 ≤ N4 δ Qu (P 1) (P 2) (P 3) ∧ 0 ≤ N4 δ Tu (P 1) (P 2) (P 3) ∧ 0 ≤ N4 δ Tu (P 1) (P 2) (P 3)
  have a1 := pat_lin z93 δ ((6) * α) (8787/50000)
  have b1 := And.intro (N4_nn δ (pP 0) pQu (pP 2) (pP 3)) (And.intro (N4_nn δ (pP 0) pTu (pP 2) (pP 3)) (N4_nn δ (pP 0) pTu (pP 2) (pP 3)))
  --> b1 : 0 ≤ N4 δ (P 0) Qu (P 2) (P 3) ∧ 0 ≤ N4 δ (P 0) Tu (P 2) (P 3) ∧ 0 ≤ N4 δ (P 0) Tu (P 2) (P 3)
  have a2 := pat_lin z111 δ ((6) * α) (291/50000)
  have b2 := And.intro (N4_nn δ (pP 0) (pP 1) pQu (pP 3)) (And.intro (N4_nn δ (pP 0) (pP 1) pTu (pP 3)) (N4_nn δ (pP 0) (pP 1) pTu (pP 3)))
  --> b2 : 0 ≤ N4 δ (P 0) (P 1) Qu (P 3) ∧ 0 ≤ N4 δ (P 0) (P 1) Tu (P 3) ∧ 0 ≤ N4 δ (P 0) (P 1) Tu (P 3)
  have a3 := pat_lin z127 δ ((6) * α) (38451/50000)
  have b3 := And.intro (N4_nn δ (pP 0) (pP 1) (pP 2) pQd) (And.intro (N4_nn δ (pP 0) (pP 1) (pP 2) pTd) (N4_nn δ (pP 0) (pP 1) (pP 2) pTd))
  --> b3 : 0 ≤ N4 δ (P 0) (P 1) (P 2) Qd ∧ 0 ≤ N4 δ (P 0) (P 1) (P 2) Td ∧ 0 ≤ N4 δ (P 0) (P 1) (P 2) Td
  have a4 := pat_lin z231 δ ((3) * α) (25707/50000)
  have b4 := And.intro (N4_nn δ pQu pQu (pP 2) (pP 3)) (And.intro (N4_nn δ pTu pQu (pP 2) (pP 3)) (N4_nn δ pQu pTu (pP 2) (pP 3)))
  --> b4 : 0 ≤ N4 δ Qu Qu (P 2) (P 3) ∧ 0 ≤ N4 δ Tu Qu (P 2) (P 3) ∧ 0 ≤ N4 δ Qu Tu (P 2) (P 3)
  have a5 := pat_lin z265 δ ((3) * α) (25707/50000)
  have b5 := And.intro (N4_nn δ pQu (pP 1) pQu (pP 3)) (And.intro (N4_nn δ pTu (pP 1) pQu (pP 3)) (N4_nn δ pQu (pP 1) pTu (pP 3)))
  --> b5 : 0 ≤ N4 δ Qu (P 1) Qu (P 3) ∧ 0 ≤ N4 δ Tu (P 1) Qu (P 3) ∧ 0 ≤ N4 δ Qu (P 1) Tu (P 3)
  have a6 := pat_lin z305 δ ((6) * α) (2589/2500)
  have b6 := And.intro (N4_nn δ pQu (pP 1) (pP 2) pQd) (And.intro (N4_nn δ pTu (pP 1) (pP 2) pQd) (N4_nn δ pQu (pP 1) (pP 2) pTd))
  --> b6 : 0 ≤ N4 δ Qu (P 1) (P 2) Qd ∧ 0 ≤ N4 δ Tu (P 1) (P 2) Qd ∧ 0 ≤ N4 δ Qu (P 1) (P 2) Td
  have a7 := pat_lin z344 δ ((3) * α) (8787/100000)
  have b7 := And.intro (N4_nn δ (pP 0) pQu pQu (pP 3)) (And.intro (N4_nn δ (pP 0) pTu pQu (pP 3)) (N4_nn δ (pP 0) pQu pTu (pP 3)))
  --> b7 : 0 ≤ N4 δ (P 0) Qu Qu (P 3) ∧ 0 ≤ N4 δ (P 0) Tu Qu (P 3) ∧ 0 ≤ N4 δ (P 0) Qu Tu (P 3)
  have a8 := pat_lin z382 δ ((6) * α) (38451/50000)
  have b8 := And.intro (N4_nn δ (pP 0) pQu (pP 2) pQd) (And.intro (N4_nn δ (pP 0) pTu (pP 2) pQd) (N4_nn δ (pP 0) pQu (pP 2) pTd))
  --> b8 : 0 ≤ N4 δ (P 0) Qu (P 2) Qd ∧ 0 ≤ N4 δ (P 0) Tu (P 2) Qd ∧ 0 ≤ N4 δ (P 0) Qu (P 2) Td
  have a9 := pat_lin z425 δ ((6) * α) (38451/50000)
  have b9 := And.intro (N4_nn δ (pP 0) (pP 1) pQu pQd) (And.intro (N4_nn δ (pP 0) (pP 1) pTu pQd) (N4_nn δ (pP 0) (pP 1) pQu pTd))
  --> b9 : 0 ≤ N4 δ (P 0) (P 1) Qu Qd ∧ 0 ≤ N4 δ (P 0) (P 1) Tu Qd ∧ 0 ≤ N4 δ (P 0) (P 1) Qu Td
  have a10 := pat_lin z147 δ ((1) * α) (8569/50000)
  --> a10 : 0 ≤ 2 * (1 * α) * ev δ (patF res true true true false) + 8569 / 50000 * (N4 δ (pt true 0) (pq true 1) (pq true 2) (pq false 3) + N4 δ (pq true 0) (pt true 1) (pq true 2) (pq false 3) + N4 δ (pq true 0) (pq true 1) (pt true 2) (pq false 3) + N4 δ (pq true 0) (pq true 1) (pq true 2) (pt false 3) + (15 / 4) ^ 4 * N4 δ (pq true 0) (pq true 1) (pq true 2) (pq false 3)) + (1 * α) ^ 2 * (11 / 6250) ^ 2 / (8569 / 50000)
  have b10 := And.intro (N4_nn δ pQu pQu pQu (pP 3)) (And.intro (N4_nn δ pTu pQu pQu (pP 3)) (N4_nn δ pQu pQu pTu (pP 3)))
  --> b10 : 0 ≤ N4 δ Qu Qu Qu (P 3) ∧ 0 ≤ N4 δ Tu Qu Qu (P 3) ∧ 0 ≤ N4 δ Qu Qu Tu (P 3)
  have a11 := pat_lin z167 δ ((3) * α) (2589/5000)
  --> a11 : 0 ≤ 2 * (3 * α) * ev δ (patF res true true false true) + 2589 / 5000 * (N4 δ (pt true 0) (pq true 1) (pq false 2) (pq true 3) + N4 δ (pq true 0) (pt true 1) (pq false 2) (pq true 3) + N4 δ (pq true 0) (pq true 1) (pt false 2) (pq true 3) + N4 δ (pq true 0) (pq true 1) (pq false 2) (pt true 3) + (219 / 50) ^ 4 * N4 δ (pq true 0) (pq true 1) (pq false 2) (pq true 3)) + (3 * α) ^ 2 * (29 / 25000) ^ 2 / (2589 / 5000)
  have b11 := And.intro (N4_nn δ pQu pQu (pP 2) pQd) (And.intro (N4_nn δ pTu pQu (pP 2) pQd) (N4_nn δ pQu pQu (pP 2) pTd))
  --> b11 : 0 ≤ N4 δ Qu Qu (P 2) Qd ∧ 0 ≤ N4 δ Tu Qu (P 2) Qd ∧ 0 ≤ N4 δ Qu Qu (P 2) Td
  have a12 := pat_lin z184 δ ((3) * α) (2589/5000)
  --> a12 : 0 ≤ 2 * (3 * α) * ev δ (patF res true false true true) + 2589 / 5000 * (N4 δ (pt true 0) (pq false 1) (pq true 2) (pq true 3) + N4 δ (pq true 0) (pt false 1) (pq true 2) (pq true 3) + N4 δ (pq true 0) (pq false 1) (pt true 2) (pq true 3) + N4 δ (pq true 0) (pq false 1) (pq true 2) (pt true 3) + (391 / 100) ^ 4 * N4 δ (pq true 0) (pq false 1) (pq true 2) (pq true 3)) + (3 * α) ^ 2 * (329 / 100000) ^ 2 / (2589 / 5000)
  have b12 := And.intro (N4_nn δ pQu (pP 1) pQu pQd) (And.intro (N4_nn δ pTu (pP 1) pQu pQd) (N4_nn δ pQu (pP 1) pQu pTd))
  --> b12 : 0 ≤ N4 δ Qu (P 1) Qu Qd ∧ 0 ≤ N4 δ Tu (P 1) Qu Qd ∧ 0 ≤ N4 δ Qu (P 1) Qu Td
  have a13 := pat_lin z201 δ ((3) * α) (38451/100000)
  have b13 := And.intro (N4_nn δ (pP 0) pQu pQu pQd) (And.intro (N4_nn δ (pP 0) pTu pQu pQd) (N4_nn δ (pP 0) pQu pQu pTd))
  --> b13 : 0 ≤ N4 δ (P 0) Qu Qu Qd ∧ 0 ≤ N4 δ (P 0) Tu Qu Qd ∧ 0 ≤ N4 δ (P 0) Qu Qu Td
  have a14 := pat_lin z209 δ ((1) * α) (863/5000)
  --> a14 : 0 ≤ 2 * (1 * α) * ev δ (patF res true true true true) + 863 / 5000 * (N4 δ (pt true 0) (pq true 1) (pq true 2) (pq true 3) + N4 δ (pq true 0) (pt true 1) (pq true 2) (pq true 3) + N4 δ (pq true 0) (pq true 1) (pt true 2) (pq true 3) + N4 δ (pq true 0) (pq true 1) (pq true 2) (pt true 3) + (397 / 100) ^ 4 * N4 δ (pq true 0) (pq true 1) (pq true 2) (pq true 3)) + (1 * α) ^ 2 * (699 / 100000) ^ 2 / (863 / 5000)
  have b14 := And.intro (N4_nn δ pQu pQu pQu pQd) (And.intro (N4_nn δ pTu pQu pQu pQd) (N4_nn δ pQu pQu pQu pTd))
  --> b14 : 0 ≤ N4 δ Qu Qu Qu Qd ∧ 0 ≤ N4 δ Tu Qu Qu Qd ∧ 0 ≤ N4 δ Qu Qu Qu Td
  rw [h.pat (L := res) (mul4_H ..), Fintype.sum_bool, pat0 z]
  simp only [pq, pt, cond_true, cond_false, Nat.reduceEqDiff, reduceIte, Fintype.sum_bool, Ru, N4_add, N4_smul, h.zP, z, h.c1 (P 1) (P 0), h.c2 _ (P 1) (P 0), h.c1 (P 2) (P 0), h.c2 _ (P 2) (P 0), h.c1 Qu (P 0), h.c2 _ Qu (P 0), h.c1 Tu (P 0), h.c2 _ Tu (P 0), h.c1 (P 2) (P 1), h.c2 _ (P 2) (P 1), h.c1 Qu (P 1), h.c2 _ Qu (P 1), h.c1 Tu (P 1), h.c2 _ Tu (P 1), h.c1 Qu (P 2), h.c2 _ Qu (P 2), h.c1 Tu (P 2), h.c2 _ Tu (P 2), h.c1 Tu Qu, h.c2 _ Tu Qu] at r p p2 w a0 b0 a1 b1 a2 b2 a3 b3 a4 b4 a5 b5 a6 b6 a7 b7 a8 b8 a9 b9 a10 b10 a11 b11 a12 b12 a13 b13 a14 b14 ⊢
  --> p2 : 0 ≤ (123 / 100) ^ 2 * N4 δ (P 0) (P 2) Qu (P 3) + -1 * N4 δ (P 0) (P 2) (fun f g => …) (P 3)
  --> w : W (φ 0) (φ 0) (φ 3) (φ 3) * (0 + 0 + N4 δ (P 0) (P 1) Qu (P 3) + (0 + 0 + N4 δ (P 0) (P 2) Qu (P 3)) + (N4 δ (P 0) (P 1) Qu (P 3) + N4 δ (P 0) (P 2) Qu (P 3) + N4 δ (P 0) Qu Qu (P 3))) ≤ 8527539 / 1000000 * (0 + 0 + N4 δ (P 0) (P 1) Qu (P 3) + (0 + 0 + N4 δ (P 0) (P 2) Qu (P 3)) + (N4 δ (P 0) (P 1) Qu (P 3) + N4 δ (P 0) (P 2) Qu (P 3) + N4 δ (P 0) Qu Qu (P 3)))
  --> a0 : 0 ≤ 2 * (6 * α) * ev δ (patF res true false false false) + 25707 / 25000 * (N4 δ (P 1) (P 2) Tu (P 3) + 0 * N4 δ (P 1) (P 2) Qu (P 3) + 0 * N4 δ (P 1) (P 2) Qu (P 3) + 0 * N4 δ (P 1) (P 2) Qu (P 3) + (409 / 100) ^ 4 * N4 δ (P 1) (P 2) Qu (P 3)) + (6 * α) ^ 2 * (277 / 1000000) ^ 2 / (25707 / 25000)
  --> b0 : 0 ≤ N4 δ (P 1) (P 2) Qu (P 3) ∧ 0 ≤ N4 δ (P 1) (P 2) Tu (P 3) ∧ 0 ≤ N4 δ (P 1) (P 2) Tu (P 3)
  --> a1 : 0 ≤ 2 * (6 * α) * ev δ (patF res false true false false) + 8787 / 50000 * (0 * N4 δ (P 0) (P 2) Qu (P 3) + N4 δ (P 0) (P 2) Tu (P 3) + 0 * N4 δ (P 0) (P 2) Qu (P 3) + 0 * N4 δ (P 0) (P 2) Qu (P 3) + (413 / 100) ^ 4 * N4 δ (P 0) (P 2) Qu (P 3)) + (6 * α) ^ 2 * (33 / 400000) ^ 2 / (8787 / 50000)
  --> b1 : 0 ≤ N4 δ (P 0) (P 2) Qu (P 3) ∧ 0 ≤ N4 δ (P 0) (P 2) Tu (P 3) ∧ 0 ≤ N4 δ (P 0) (P 2) Tu (P 3)
  --> a2 : 0 ≤ 2 * (6 * α) * ev δ (patF res false false true false) + 291 / 50000 * (0 * N4 δ (P 0) (P 1) Qu (P 3) + 0 * N4 δ (P 0) (P 1) Qu (P 3) + N4 δ (P 0) (P 1) Tu (P 3) + 0 * N4 δ (P 0) (P 1) Qu (P 3) + (78 / 25) ^ 4 * N4 δ (P 0) (P 1) Qu (P 3)) + (6 * α) ^ 2 * (177 / 1000000) ^ 2 / (291 / 50000)
  --> a3 : 0 ≤ 2 * (6 * α) * ev δ (patF res false false false true) + 38451 / 50000 * (0 * N4 δ (P 0) (P 1) (P 2) Qd + 0 * N4 δ (P 0) (P 1) (P 2) Qd + 0 * N4 δ (P 0) (P 1) (P 2) Qd + N4 δ (P 0) (P 1) (P 2) Td + (21 / 5) ^ 4 * N4 δ (P 0) (P 1) (P 2) Qd) + (6 * α) ^ 2 * (13 / 50000) ^ 2 / (38451 / 50000)
  --> a4 : 0 ≤ 2 * (3 * α) * ev δ (patF res true true false false) + 25707 / 50000 * (N4 δ (P 2) Qu Tu (P 3) + N4 δ (P 2) Qu Tu (P 3) + 0 * N4 δ (P 2) Qu Qu (P 3) + 0 * N4 δ (P 2) Qu Qu (P 3) + (209 / 50) ^ 4 * N4 δ (P 2) Qu Qu (P 3)) + (3 * α) ^ 2 * (37 / 20000) ^ 2 / (25707 / 50000)
  --> b4 : 0 ≤ N4 δ (P 2) Qu Qu (P 3) ∧ 0 ≤ N4 δ (P 2) Qu Tu (P 3) ∧ 0 ≤ N4 δ (P 2) Qu Tu (P 3)
  --> a5 : 0 ≤ 2 * (3 * α) * ev δ (patF res true false true false) + 25707 / 50000 * (N4 δ (P 1) Qu Tu (P 3) + 0 * N4 δ (P 1) Qu Qu (P 3) + N4 δ (P 1) Qu Tu (P 3) + 0 * N4 δ (P 1) Qu Qu (P 3) + (363 / 100) ^ 4 * N4 δ (P 1) Qu Qu (P 3)) + (3 * α) ^ 2 * (527 / 100000) ^ 2 / (25707 / 50000)
  --> b5 : 0 ≤ N4 δ (P 1) Qu Qu (P 3) ∧ 0 ≤ N4 δ (P 1) Qu Tu (P 3) ∧ 0 ≤ N4 δ (P 1) Qu Tu (P 3)
  --> a6 : 0 ≤ 2 * (6 * α) * ev δ (patF res true false false true) + 2589 / 2500 * (N4 δ (P 1) (P 2) Tu Qd + 0 * N4 δ (P 1) (P 2) Qu Qd + 0 * N4 δ (P 1) (P 2) Qu Qd + N4 δ (P 1) (P 2) Qu Td + (433 / 100) ^ 4 * N4 δ (P 1) (P 2) Qu Qd) + (6 * α) ^ 2 * (197 / 50000) ^ 2 / (2589 / 2500)
  --> b6 : 0 ≤ N4 δ (P 1) (P 2) Qu Qd ∧ 0 ≤ N4 δ (P 1) (P 2) Tu Qd ∧ 0 ≤ N4 δ (P 1) (P 2) Qu Td
  --> a7 : 0 ≤ 2 * (3 * α) * ev δ (patF res false true true false) + 8787 / 100000 * (0 * N4 δ (P 0) Qu Qu (P 3) + N4 δ (P 0) Qu Tu (P 3) + N4 δ (P 0) Qu Tu (P 3) + 0 * N4 δ (P 0) Qu Qu (P 3) + (141 / 50) ^ 4 * N4 δ (P 0) Qu Qu (P 3)) + (3 * α) ^ 2 * (103 / 25000) ^ 2 / (8787 / 100000)
  --> b7 : 0 ≤ N4 δ (P 0) Qu Qu (P 3) ∧ 0 ≤ N4 δ (P 0) Qu Tu (P 3) ∧ 0 ≤ N4 δ (P 0) Qu Tu (P 3)
  --> a8 : 0 ≤ 2 * (6 * α) * ev δ (patF res false true false true) + 38451 / 50000 * (0 * N4 δ (P 0) (P 2) Qu Qd + N4 δ (P 0) (P 2) Tu Qd + 0 * N4 δ (P 0) (P 2) Qu Qd + N4 δ (P 0) (P 2) Qu Td + (109 / 25) ^ 4 * N4 δ (P 0) (P 2) Qu Qd) + (6 * α) ^ 2 * (121 / 100000) ^ 2 / (38451 / 50000)
  --> b8 : 0 ≤ N4 δ (P 0) (P 2) Qu Qd ∧ 0 ≤ N4 δ (P 0) (P 2) Tu Qd ∧ 0 ≤ N4 δ (P 0) (P 2) Qu Td
  --> a9 : 0 ≤ 2 * (6 * α) * ev δ (patF res false false true true) + 38451 / 50000 * (0 * N4 δ (P 0) (P 1) Qu Qd + 0 * N4 δ (P 0) (P 1) Qu Qd + N4 δ (P 0) (P 1) Tu Qd + N4 δ (P 0) (P 1) Qu Td + (92 / 25) ^ 4 * N4 δ (P 0) (P 1) Qu Qd) + (6 * α) ^ 2 * (407 / 100000) ^ 2 / (38451 / 50000)
  --> a10 : 0 ≤ … + 8569 / 50000 * (N4 δ Qu Qu Tu (P 3) + N4 δ Qu Qu Tu (P 3) + N4 δ Qu Qu Tu (P 3) + 0 * N4 δ Qu Qu Qu (P 3) + (15 / 4) ^ 4 * N4 δ Qu Qu Qu (P 3)) + …
  --> b10 : 0 ≤ N4 δ Qu Qu Qu (P 3) ∧ 0 ≤ N4 δ Qu Qu Tu (P 3) ∧ 0 ≤ N4 δ Qu Qu Tu (P 3)
  --> a11 : 0 ≤ … + 2589 / 5000 * (N4 δ (P 2) Qu Tu Qd + N4 δ (P 2) Qu Tu Qd + 0 * N4 δ (P 2) Qu Qu Qd + N4 δ (P 2) Qu Qu Td + (219 / 50) ^ 4 * N4 δ (P 2) Qu Qu Qd) + …
  --> b11 : 0 ≤ N4 δ (P 2) Qu Qu Qd ∧ 0 ≤ N4 δ (P 2) Qu Tu Qd ∧ 0 ≤ N4 δ (P 2) Qu Qu Td
  --> a12 : 0 ≤ … + 2589 / 5000 * (N4 δ (P 1) Qu Tu Qd + 0 * N4 δ (P 1) Qu Qu Qd + N4 δ (P 1) Qu Tu Qd + N4 δ (P 1) Qu Qu Td + (391 / 100) ^ 4 * N4 δ (P 1) Qu Qu Qd) + …
  --> b12 : 0 ≤ N4 δ (P 1) Qu Qu Qd ∧ 0 ≤ N4 δ (P 1) Qu Tu Qd ∧ 0 ≤ N4 δ (P 1) Qu Qu Td
  --> a13 : 0 ≤ 2 * (3 * α) * ev δ (patF res false true true true) + 38451 / 100000 * (0 * N4 δ (P 0) Qu Qu Qd + N4 δ (P 0) Qu Tu Qd + N4 δ (P 0) Qu Tu Qd + N4 δ (P 0) Qu Qu Td + (391 / 100) ^ 4 * N4 δ (P 0) Qu Qu Qd) + (3 * α) ^ 2 * (323 / 500000) ^ 2 / (38451 / 100000)
  --> b13 : 0 ≤ N4 δ (P 0) Qu Qu Qd ∧ 0 ≤ N4 δ (P 0) Qu Tu Qd ∧ 0 ≤ N4 δ (P 0) Qu Qu Td
  --> a14 : 0 ≤ … + 863 / 5000 * (N4 δ Qu Qu Tu Qd + N4 δ Qu Qu Tu Qd + N4 δ Qu Qu Tu Qd + N4 δ Qu Qu Qu Td + (397 / 100) ^ 4 * N4 δ Qu Qu Qu Qd) + …
  --> b14 : 0 ≤ N4 δ Qu Qu Qu Qd ∧ 0 ≤ N4 δ Qu Qu Tu Qd ∧ 0 ≤ N4 δ Qu Qu Qu Td  ⊢ (long)
  linarith only [r, p, p2, w, sq_nonneg α, a0, b0.1, b0.2.1, b0.2.2, a1, b1.1, b1.2.1, b1.2.2, a2, b2.1, b2.2.1, b2.2.2, a3, b3.1, b3.2.1, b3.2.2, a4, b4.1, b4.2.1, b4.2.2, a5, b5.1, b5.2.1, b5.2.2, a6, b6.1, b6.2.1, b6.2.2, a7, b7.1, b7.2.1, b7.2.2, a8, b8.1, b8.2.1, b8.2.2, a9, b9.1, b9.2.1, b9.2.2, a10, b10.1, b10.2.1, b10.2.2, a11, b11.1, b11.2.1, b11.2.2, a12, b12.1, b12.2.1, b12.2.2, a13, b13.1, b13.2.1, b13.2.2, a14, b14.1, b14.2.1, b14.2.2]
theorem z473 : |((1) * hh (φ 0) (φ 0) + (1) * hh (φ 1) (φ 1) + (1) * hh (φ 3) (φ 3) + (1) * W (φ 0) (φ 0) (φ 1) (φ 1) + (1) * W (φ 0) (φ 0) (φ 3) (φ 3) + (1) * W (φ 1) (φ 1) (φ 3) (φ 3) : ℝ) - (-(476090039289/2000000000))| ≤ (3/50000000) := …  -- left out, as it's much like another proof
theorem bounds : Claim (-176.42583562) ∧ ¬Claim (-176.42503570) := by
  refine final (Φ := Φ) (κ := (1/100)) (w := (141/10)) (o := 59) (q := 39) (n := 15) (fun f => ?_) (fun R e θ y x => ?_) energy fa681 low
    ((PSD.add z457 ((((((pP 0).cmul (c := (15187/1024)) (by norm_num)).add ((pP 1).cmul (c := (1643/1024)) (by norm_num))).add ((pP 2).cmul (c := (25599/1024)) (by norm_num))).add (pTu.cmul (c := (707/4096)) (by norm_num))).add (pQu.cmul (c := (4355/1024)) (by norm_num)))).cg fun f g => by simp only [Pi.add_apply, Pi.smul_apply, smul_eq_mul, Q_eq, Sk]; ring) (by have := fa680; norm_num [IsOp] at this ⊢; exact this) z112 (by linarith only [(abs_le.1 z473).2]) fa682 fa683 (by norm_num)
  --> f : V  ⊢ con (altS Φ) f = (S f) (φ 2)
  · simp only [con, ev_altS, Φ, ev_app, ev_push, ev_cons, ev_nil, det]
    rw [g03.cg (F' := fun _ => 0) (fun u v => by slater), g12.cg (F' := fun _ => 0) (fun u v => by slater), g23.cg (F' := fun _ => 0) (fun u v => by slater), g02.cg (F' := fun _ => 0) (fun u v => by slater), g01.cg (F' := fun _ => 0) (fun u v => by slater), g13.cg (F' := fun _ => 0) (fun u v => by slater)]
    --> ⊢ ((((((1 * alt (k4 Sk Sk Sk Sk { a := φ 0, b := φ 1, c := f, d := φ 3 }) { a := φ 0, b := φ 1, c := φ 2, d := φ 3 } + 0 + ev G03 fun x => 0) + ev G12 fun x => 0) + ev G23 fun x => 0) + ev G02 fun x => 0) + ev G01 fun x => 0) + ev G13 fun x => 0) = (S f) (φ 2)
    simp only [ev_zero]; /-> ⊢ … + 0 + 0 + 0 + 0 + 0 + 0 = (S f) (φ 2) -/ slater
  --> R : Space ≃ₗᵢ[ℝ] Space;  e θ : ℝ;  y : Sym R e θ;  x : Fin 4 → Space  ⊢ F4 Φ (⇑R ∘ x) = F4 Φ x
  · have k : ∀ G i j (c : ℝ) (F : V2 → X4), Inv G → (∀ p, pr4 (F p) (R ∘ x) = c * (p.1 (R (x i)) * p.2 (R (x j))) ∧ pr4 (F p) x = c * (p.1 (x i) * p.2 (x j))) →
        (ev G fun p => pr4 (F p) (R ∘ x)) = ev G fun p => pr4 (F p) x := fun G i j c F a b => by
      --> G : FS V2;  i j : Fin 4;  c : ℝ;  F : V2 → X4;  a : Inv G
      --> b : ∀ (p : V2), pr4 (F p) (⇑R ∘ x) = c * (p.1.f (R (x i)) * p.2.f (R (x j))) ∧ pr4 (F p) x = c * (p.1.f (x i) * p.2.f (x j))
      --> ⊢ (ev G fun p => pr4 (F p) (⇑R ∘ x)) = ev G fun p => pr4 (F p) x
      simp only [b, ev_mul c]; /-> ⊢ (c * ev G fun x_1 => x_1.1.f (R (x i)) * x_1.2.f (R (x j))) = c * ev G fun x_1 => x_1.1.f (x i) * x_1.2.f (x j) -/ exact congrArg _ (a R e θ y (x i, x j))
    have s := fun k h => y.sig (mm4 (k := k) h)
    --> s : ∀ k < 4, ∀ (x : Space), (φ k).f (R x) = (φ k).f x
    simp only [F4, Φ, ev_app, ev_push, ev_cons, ev_nil, one_mul]
    rw [k G03 0 3 ((φ 1).f (x 1) * (φ 2).f (x 2)) (fun p => ⟨p.1, φ 1, φ 2, p.2⟩) (g03.inv (by decide) (by decide)) (fun p => by constructor <;> simp [pr4_eq, s] <;> ring), k G12 1 2 ((φ 0).f (x 0) * (φ 3).f (x 3)) (fun p => ⟨φ 0, p.1, p.2, φ 3⟩) (g12.inv (by decide) (by decide)) (fun p => by constructor <;> simp [pr4_eq, s] <;> ring), k G23 2 3 ((φ 0).f (x 0) * (φ 1).f (x 1)) (fun p => ⟨φ 0, φ 1, p.1, p.2⟩) (g23.inv (by decide) (by decide)) (fun p => by constructor <;> simp [pr4_eq, s] <;> ring), k G02 0 2 ((φ 1).f (x 1) * (φ 3).f (x 3)) (fun p => ⟨p.1, φ 1, p.2, φ 3⟩) (g02.inv (by decide) (by decide)) (fun p => by constructor <;> simp [pr4_eq, s] <;> ring), k G01 0 1 ((φ 2).f (x 2) * (φ 3).f (x 3)) (fun p => ⟨p.1, p.2, φ 2, φ 3⟩) (g01.inv (by decide) (by decide)) (fun p => by constructor <;> simp [pr4_eq, s] <;> ring), k G13 1 3 ((φ 0).f (x 0) * (φ 2).f (x 2)) (fun p => ⟨φ 0, p.1, φ 2, p.2⟩) (g13.inv (by decide) (by decide)) (fun p => by constructor <;> simp [pr4_eq, s] <;> ring)]
    simp [pr4_eq, s]
end Sol
end

end Glue

theorem main : Facts → Claim (-176.42583562) ∧ ¬Claim (-176.42503570) :=
  fun h => @Sol.bounds ⟨h⟩
```
